# First-order transition point of a 30-state Potts model in three dimensions: bounds proved in Lean

## Problem

Each site of the cubic lattice has one of 30 colours, and a configuration has weight exp(β A), where A is the number of bonds whose ends have the same colour. The model is ordered at β if, when all sites outside the cube [−n, n]³ have the first colour, the probability that the origin has that colour stays bounded away from 1/30 as n grows. The number is the transition point: the infimum of the β ≥ 0 at which the model is ordered. It is less than 2.

## Result

The exact value is between 1.20033072203000 and 1.20033072274000. The gap is 5.9e-10 of its size. This result is probabilistic: some of the numerical facts use random numbers, and the proof shows that the chance of a false bound passing is at most 10⁻⁹.

## The claim in Lean 4

```lean
import Mathlib

namespace Problem

noncomputable section

abbrev Site := Fin 3 → ℤ

def box (n : ℕ) : Finset Site := Fintype.piFinset fun _ => Finset.Icc (-(n : ℤ)) n

def colour {n : ℕ} (σ : box n → Fin 30) (x : Site) : Fin 30 :=
  if h : x ∈ box n then σ ⟨x, h⟩ else 0

/-- The sum includes every bond that touches `box n`. -/
def weight (β : ℝ) (n : ℕ) (σ : box n → Fin 30) : ℝ :=
  Real.exp (∑ x ∈ box (n + 1), ∑ i : Fin 3,
    if colour σ x = colour σ (x + Pi.single i 1) then β else 0)

/-- The probability that the origin has the colour of the sites outside `box n`. -/
def sameColour (β : ℝ) (n : ℕ) : ℝ :=
  (∑ σ : box n → Fin 30, if colour σ 0 = 0 then weight β n σ else 0)
    / ∑ σ : box n → Fin 30, weight β n σ

def Ordered (β : ℝ) : Prop := ∃ c : ℝ, 1 / 30 < c ∧ ∀ n, c ≤ sameColour β n

end

end Problem

noncomputable def value : ℝ :=
  sInf (insert 2 {β : ℝ | 0 ≤ β ∧ Problem.Ordered β})

def Lower (b : ℝ) : Prop := b ≤ value

def Upper (b : ℝ) : Prop := value ≤ b
```

## Numerical facts for the lower bound

The proof assumes some finite numerical facts, as the proposition `Facts`, with their definitions in the namespace `Numerics`. They were checked in ball arithmetic by a generated program, which isn't shown.

Some assertions are random. `Passes d` says that those hold for a draw `d` of independent uniform numbers, whose law is `Chance.law`. Of them, `Facts` says only that they hold with probability above 10⁻⁹.

## Proof for the lower bound

Comments that start with `-->` or `/->` are Lean's own output: what is new in the first goal and its hypotheses before the next tactic, apart from very long entries. In them, … is a subterm that hasn't changed since that goal or hypothesis was last shown.

```lean
section -- P.Fs

noncomputable section
namespace P
class Hyp : Prop where h : Facts
theorem f_side [Hyp] : (Numerics.«side» < (2 : ℕ)) := Hyp.h.2.1
theorem f_nb [Hyp] : (((Numerics.«nb» (0 : ℕ)) = (0 : ℕ)) ∧ ((40000000000000000 : ℕ) ≤ (Numerics.«nb» (Numerics.«nJ»)))) := Hyp.h.2.2.1

-- Left out here: 38 repetitive declarations (f_JG, f_KT, f_GS, …, DH).
open Finset Function
open scoped Classical
variable {V S V' S' X ι : Type} [DecidableEq V] [Fintype S] [Inhabited S] [DecidableEq V'] [Fintype S'] [Inhabited S']

def cfgs (H : Finset V) : Finset (V → S) :=
  univ.image fun (f : H → S) x => if h : x ∈ H then f ⟨x, h⟩ else default

lemma mem_cfgs {H : Finset V} {σ : V → S} : σ ∈ cfgs H ↔ ∀ x ∉ H, σ x = default := by
  simp only [cfgs, mem_image, mem_univ, true_and]
  refine ⟨?_, fun h => ⟨fun x => σ x, by grind⟩⟩
  rintro ⟨f, rfl⟩ x hx; simp [hx]

def Ex (μ : V → S → ℝ) (H : Finset V) (f : (V → S) → ℝ) : ℝ := ∑ σ ∈ cfgs H, (∏ x ∈ H, μ x (σ x)) * f σ

def Dep (H : Finset V) (f : (V → X) → ℝ) : Prop := ∀ σ τ, (∀ x ∈ H, σ x = τ x) → f σ = f τ

variable {μ ν : V → S → ℝ} {H A B : Finset V} {f g : (V → S) → ℝ} {x : V}

@[simp] lemma Ex_empty : Ex μ ∅ f = f fun _ => default := by
  have : (cfgs ∅ : Finset (V → S)) = {fun _ => default} := by ext; /-> a✝ : V → S  ⊢ a✝ ∈ cfgs ∅ ↔ a✝ ∈ {fun x => default} -/ simp [mem_cfgs, funext_iff]
  --> this : cfgs ∅ = {fun x => default}
  simp [Ex, this]

lemma Ex_univ [Fintype V] : Ex μ univ f = ∑ σ : V → S, (∏ x, μ x (σ x)) * f σ := by
  unfold Ex; congr 1; ext; /-> a✝ : V → S  ⊢ a✝ ∈ cfgs univ ↔ a✝ ∈ univ -/ simp [mem_cfgs]

lemma Ex_insert (h : x ∉ H) : Ex μ (insert x H) f = Ex μ H fun σ => ∑ a, μ x a * f (update σ x a) := by
  simp only [Ex, mul_sum, ← sum_product']
  --> ⊢ ∑ σ ∈ cfgs (insert x H), (∏ x ∈ insert x H, μ x (σ x)) * f σ = ∑ x_1 ∈ cfgs H ×ˢ univ, (∏ x ∈ H, μ x (x_1.1 x)) * (μ x x_1.2 * f (update x_1.1 x x_1.2))
  refine sum_nbij' (fun σ => (update σ x default, σ x)) (fun p => update p.1 x p.2) ?_ ?_ (by simp) ?_ ?_
  --> ⊢ ∀ a ∈ cfgs (insert x H), (update a x default, a x) ∈ cfgs H ×ˢ univ
  · simp [mem_cfgs]; /-> ⊢ ∀ (a : V → S), (∀ (x_1 : V), ¬x_1 = x → x_1 ∉ H → a x_1 = default) → ∀ x_1 ∉ H, update a x default x_1 = default -/ grind
  --> ⊢ ∀ a ∈ cfgs H ×ˢ univ, update a.1 x a.2 ∈ cfgs (insert x H)
  · simp [mem_cfgs]; /-> ⊢ ∀ (a : V → S) (b : S), (∀ x ∉ H, a x = default) → ∀ (x_1 : V), ¬x_1 = x → x_1 ∉ H → update a x b x_1 = default -/ grind
  --> ⊢ ∀ a ∈ cfgs H ×ˢ univ, (update (update a.1 x a.2) x default, update a.1 x a.2 x) = a
  · simp [mem_cfgs]; /-> ⊢ ∀ (a : V → S), (∀ x ∉ H, a x = default) → default = a x -/ grind
  --> ⊢ ∀ a ∈ cfgs (insert x H), (∏ x ∈ insert x H, μ x (a x)) * f a = (∏ x_1 ∈ H, μ x_1 ((update a x default, a x).1 x_1)) * (μ x (update a x default, a x).2 * f (update (update a x default, a x).1 x (update a x default, a x).2))
  · intro σ _
    --> σ : V → S;  a✝ : σ ∈ cfgs (insert x H)
    --> ⊢ (∏ x ∈ insert x H, μ x (σ x)) * f σ = (∏ x_1 ∈ H, μ x_1 ((update σ x default, σ x).1 x_1)) * (μ x (update σ x default, σ x).2 * f (update (update σ x default, σ x).1 x (update σ x default, σ x).2))
    rw [prod_insert h, prod_congr rfl (g := fun y => μ y (update σ x default y)) (by grind)]
    --> ⊢ (μ x (σ x) * ∏ y ∈ H, μ y (update σ x default y)) * f σ = …
    simp; /-> ⊢ … = (∏ y ∈ H, μ y (update σ x default y)) * (μ x (σ x) * f σ) -/ ring

lemma Ex_congr (h : ∀ σ, f σ = g σ) : Ex μ H f = Ex μ H g := by rw [funext h]
lemma Ex_congr' (h : ∀ σ, (∀ x ∉ H, σ x = default) → f σ = g σ) : Ex μ H f = Ex μ H g :=
  sum_congr rfl fun σ hσ => by rw [h σ (mem_cfgs.1 hσ)]
lemma Ex_congr_mu (h : ∀ x ∈ H, μ x = ν x) : Ex μ H f = Ex ν H f :=
  sum_congr rfl fun σ _ => by rw [prod_congr rfl fun x hx => congrFun (h x hx) _]
lemma Ex_add : Ex μ H (fun σ => f σ + g σ) = Ex μ H f + Ex μ H g := by simp [Ex, mul_add, sum_add_distrib]
lemma Ex_sub : Ex μ H (fun σ => f σ - g σ) = Ex μ H f - Ex μ H g := by simp [Ex, mul_sub]
lemma Ex_cmul (c : ℝ) : Ex μ H (fun σ => c * f σ) = c * Ex μ H f := by simp [Ex, mul_sum, mul_left_comm]
lemma Ex_mulc (c : ℝ) : Ex μ H (fun σ => f σ * c) = Ex μ H f * c := by simp [Ex, sum_mul, mul_assoc]
@[simp] lemma Ex_zero : Ex μ H (fun _ => 0) = 0 := by simp [Ex]
lemma Ex_sum (s : Finset ι) (f : ι → (V → S) → ℝ) : Ex μ H (fun σ => ∑ i ∈ s, f i σ) = ∑ i ∈ s, Ex μ H (f i) := by
  simp only [Ex, mul_sum]; /-> ⊢ ∑ x ∈ cfgs H, ∑ i ∈ s, (∏ x_1 ∈ H, μ x_1 (x x_1)) * f i x = ∑ i ∈ s, ∑ σ ∈ cfgs H, (∏ x ∈ H, μ x (σ x)) * f i σ -/ exact sum_comm
lemma Ex_comm (ν : V' → S' → ℝ) (B : Finset V') (f : (V → S) → (V' → S') → ℝ) :
    Ex μ H (fun σ => Ex ν B (f σ)) = Ex ν B fun τ => Ex μ H (f · τ) := by
  simp only [Ex.eq_1 ν, Ex_sum, Ex_cmul]
lemma Ex_mono' (hμ : ∀ x a, 0 ≤ μ x a) (h : ∀ σ, (∀ x ∉ H, σ x = default) → f σ ≤ g σ) : Ex μ H f ≤ Ex μ H g :=
  sum_le_sum fun σ hσ => mul_le_mul_of_nonneg_left (h σ (mem_cfgs.1 hσ)) (prod_nonneg fun _ _ => hμ _ _)
lemma Ex_mono (hμ : ∀ x a, 0 ≤ μ x a) (h : ∀ σ, f σ ≤ g σ) : Ex μ H f ≤ Ex μ H g := Ex_mono' hμ fun σ _ => h σ
lemma Ex_nonneg (hμ : ∀ x a, 0 ≤ μ x a) (h : ∀ σ, 0 ≤ f σ) : 0 ≤ Ex μ H f := by
  simpa using Ex_mono (H := H) hμ h
lemma Ex_insert' (h : x ∉ H) : Ex μ (insert x H) f = ∑ a, μ x a * Ex μ H fun σ => f (update σ x a) := by
  simp only [Ex_insert h, Ex_sum, Ex_cmul]
lemma Ex_weight (φ : V → S → ℝ) : Ex (fun x a => μ x a * φ x a) H f = Ex μ H fun σ => (∏ x ∈ H, φ x (σ x)) * f σ := by
  simp [Ex, prod_mul_distrib, mul_assoc]

lemma Ex_prod (φ : V → S → ℝ) : Ex μ H (fun σ => ∏ x ∈ H, φ x (σ x)) = ∏ x ∈ H, ∑ a, μ x a * φ x a := by
  induction H using Finset.induction with
  --> ⊢ (Ex μ ∅ fun σ => ∏ x ∈ ∅, φ x (σ x)) = ∏ x ∈ ∅, ∑ a, μ x a * φ x a
  | empty => simp
  | insert x H h ih =>
    --> x : V;  h : x ∉ H;  ih : (Ex μ H fun σ => ∏ x ∈ H, φ x (σ x)) = ∏ x ∈ H, ∑ a, μ x a * φ x a
    --> ⊢ (Ex μ (insert x H) fun σ => ∏ x ∈ insert x H, φ x (σ x)) = ∏ x ∈ insert x H, ∑ a, μ x a * φ x a
    have (σ : V → S) (a) : ∏ y ∈ H, φ y (update σ x a y) = ∏ y ∈ H, φ y (σ y) := prod_congr rfl (by grind)
    simp [Ex_insert' h, prod_insert h, this, Ex_cmul, ih, sum_mul, mul_assoc]

lemma Ex_const (h1 : ∀ x, ∑ a, μ x a = 1) (c : ℝ) : Ex μ H (fun _ => c) = c := by
  have := Ex_prod (μ := μ) (H := H) fun _ _ => 1
  --> this : (Ex μ H fun σ => ∏ x ∈ H, 1) = ∏ x ∈ H, ∑ a, μ x a * 1
  simp [h1] at this
  --> this : (Ex μ H fun σ => 1) = 1
  simpa [this] using Ex_cmul (μ := μ) (H := H) (f := fun _ => 1) c

lemma Ex_union (h : Disjoint A B) : Ex μ (A ∪ B) f = Ex μ A fun σ => Ex μ B fun τ => f fun x => if x ∈ A then σ x else τ x := by
  induction A using Finset.induction generalizing f with
  --> h : Disjoint ∅ B
  --> ⊢ Ex μ (∅ ∪ B) f = Ex μ ∅ fun σ => Ex μ B fun τ => f fun x => if x ∈ ∅ then σ x else τ x
  | empty => simp
  | insert x A hx ih =>
    --> x : V;  hx : x ∉ A
    --> ih : ∀ {f : (V → S) → ℝ}, Disjoint A B → Ex μ (A ∪ B) f = Ex μ A fun σ => Ex μ B fun τ => f fun x => if x ∈ A then σ x else τ x
    --> h : Disjoint (insert x A) B
    --> ⊢ Ex μ (insert x A ∪ B) f = Ex μ (insert x A) fun σ => Ex μ B fun τ => f fun x_1 => if x_1 ∈ insert x A then σ x_1 else τ x_1
    rw [disjoint_insert_left] at h
    --> h : x ∉ B ∧ Disjoint A B
    rw [insert_union, Ex_insert' (by grind), Ex_insert' hx]
    --> ⊢ (∑ a, μ x a * Ex μ (A ∪ B) fun σ => f (update σ x a)) = ∑ a, μ x a * Ex μ A fun σ => Ex μ B fun τ => f fun x_1 => if x_1 ∈ insert x A then update σ x a x_1 else τ x_1
    simp only [ih h.2]
    --> ⊢ (∑ x_1, μ x x_1 * Ex μ A fun σ => Ex μ B fun τ => f (update (fun x => if x ∈ A then σ x else τ x) x x_1)) = …
    congr! 8; /-> x✝³ : S;  a✝ : x✝³ ∈ univ;  x✝² x✝¹ : V → S  ⊢ update (fun x => if x ∈ A then x✝² x else x✝¹ x) x x✝³ x✝ = if x✝ ∈ insert x A then update x✝² x x✝³ x✝ else x✝¹ x✝ -/ grind

lemma Ex_indep (h : Disjoint A B) (hf : Dep A f) (hg : Dep B g) : Ex μ (A ∪ B) (fun σ => f σ * g σ) = Ex μ A f * Ex μ B g := by
  rw [Ex_union h, ← Ex_mulc]
  --> ⊢ (Ex μ A fun σ => Ex μ B fun τ => (f fun x => if x ∈ A then σ x else τ x) * g fun x => if x ∈ A then σ x else τ x) = Ex μ A fun σ => f σ * Ex μ B g
  refine Ex_congr fun σ => ?_
  --> σ : V → S  ⊢ (Ex μ B …) = f σ * Ex μ B g
  rw [← Ex_cmul]
  --> ⊢ … = Ex μ B fun σ_1 => f σ * g σ_1
  refine Ex_congr fun τ => ?_
  --> τ : V → S
  --> ⊢ ((f fun x => if x ∈ A then σ x else τ x) * g fun x => if x ∈ A then σ x else τ x) = f σ * g τ
  rw [hf _ σ (by grind), hg _ τ (by grind [disjoint_left])]

lemma Ex_subset (h1 : ∀ x, ∑ a, μ x a = 1) (h : A ⊆ H) (hf : Dep A f) : Ex μ H f = Ex μ A f := by
  have := Ex_indep (μ := μ) (B := H \ A) (g := fun _ => 1) disjoint_sdiff hf fun _ _ _ => rfl
  --> this : (Ex μ (A ∪ H \ A) fun σ => f σ * 1) = Ex μ A f * Ex μ (H \ A) fun x => 1
  simpa only [union_sdiff_of_subset h, Ex_const h1, mul_one] using this

lemma Dep.update {f : (V → X) → ℝ} (h : Dep (insert x H) f) (a) : Dep H fun σ => f (update σ x a) :=
  fun σ τ e => h _ _ (by grind)
lemma Dep.mono {f : (V → X) → ℝ} (h : Dep A f) (s : A ⊆ H) : Dep H f := fun σ τ e => h _ _ (by grind)
lemma dep_univ [Fintype V] {f : (V → X) → ℝ} : Dep univ f := fun σ τ e => by congr; /-> ⊢ σ = τ -/ grind

lemma Ex_push (ν : V → S' → ℝ) (κ : S → X) (κ' : S' → X) (h : ∀ x (φ : X → ℝ), ∑ a, μ x a * φ (κ a) = ∑ a, ν x a * φ (κ' a))
    (f : (V → X) → ℝ) (hf : Dep H f) : Ex μ H (fun σ => f (κ ∘ σ)) = Ex ν H fun σ => f (κ' ∘ σ) := by
  induction H using Finset.induction generalizing f with
  --> hf : Dep ∅ f  ⊢ (Ex μ ∅ fun σ => f (κ ∘ σ)) = Ex ν ∅ fun σ => f (κ' ∘ σ)
  | empty => simp only [Ex_empty]; /-> ⊢ f (κ ∘ fun x => default) = f (κ' ∘ fun x => default) -/ exact hf _ _ (by simp)
  | insert x A hx ih =>
    --> x : V;  A : Finset V;  hx : x ∉ A
    --> ih : ∀ (f : (V → X) → ℝ), Dep A f → (Ex μ A fun σ => f (κ ∘ σ)) = Ex ν A fun σ => f (κ' ∘ σ)
    --> hf : Dep (insert x A) f
    --> ⊢ (Ex μ (insert x A) fun σ => f (κ ∘ σ)) = Ex ν (insert x A) fun σ => f (κ' ∘ σ)
    simp only [Ex_insert' hx, comp_update, fun a => ih _ (hf.update a)]
    --> ⊢ (∑ x_1, μ x x_1 * Ex ν A fun σ => f (update (κ' ∘ σ) x (κ x_1))) = ∑ x_1, ν x x_1 * Ex ν A fun σ => f (update (κ' ∘ σ) x (κ' x_1))
    exact h x fun a => Ex ν A fun σ => f (update (κ' ∘ σ) x a)

lemma Ex_image (μ : V' → S → ℝ) (φ : V → V') (h : Set.InjOn φ H) (hf : Dep H f) :
    Ex μ (H.image φ) (fun σ => f (σ ∘ φ)) = Ex (fun x => μ (φ x)) H f := by
  induction H using Finset.induction generalizing f with
  --> h : Set.InjOn φ ↑∅;  hf : Dep ∅ f
  --> ⊢ (Ex μ (image φ ∅) fun σ => f (σ ∘ φ)) = Ex (fun x => μ (φ x)) ∅ f
  | empty => simp only [image_empty, Ex_empty]; /-> ⊢ f ((fun x => default) ∘ φ) = f fun x => default -/ exact hf _ _ (by simp)
  | insert x A hx ih =>
    --> x : V;  A : Finset V;  hx : x ∉ A
    --> ih : ∀ {f : (V → S) → ℝ}, Set.InjOn φ ↑A → Dep A f → (Ex μ (image φ A) fun σ => f (σ ∘ φ)) = Ex (fun x => μ (φ x)) A f
    --> h : Set.InjOn φ ↑(insert x A);  hf : Dep (insert x A) f
    --> ⊢ (Ex μ (image φ (insert x A)) fun σ => f (σ ∘ φ)) = Ex (fun x => μ (φ x)) (insert x A) f
    rw [coe_insert, Set.injOn_insert hx] at h
    --> h : Set.InjOn φ ↑A ∧ φ x ∉ φ '' ↑A
    have h2 : φ x ∉ A.image φ := by simpa using h.2
    rw [image_insert, Ex_insert' hx, Ex_insert' h2]
    --> ⊢ (∑ a, μ (φ x) a * Ex μ (image φ A) fun σ => f (update σ (φ x) a ∘ φ)) = ∑ a, μ (φ x) a * Ex (fun x => μ (φ x)) A fun σ => f (update σ x a)
    congr! 2 with a
    --> a : S;  a✝ : a ∈ univ
    --> ⊢ (Ex μ (image φ A) fun σ => f (update σ (φ x) a ∘ φ)) = Ex (fun x => μ (φ x)) A fun σ => f (update σ x a)
    rw [← ih h.1 (hf.update a)]
    --> ⊢ (Ex μ (image φ A) fun σ => f (update σ (φ x) a ∘ φ)) = Ex μ (image φ A) fun σ => f (update (σ ∘ φ) x a)
    exact Ex_congr fun σ => hf _ _ (by grind)

lemma Ex_pair (ν : V → S' → ℝ) (f : (V → S × S') → ℝ) :
    Ex (fun x a => μ x a.1 * ν x a.2) H f = Ex μ H fun σ => Ex ν H fun τ => f fun x => (σ x, τ x) := by
  simp only [Ex, mul_sum, ← sum_product']
  --> ⊢ ∑ x ∈ cfgs H, (∏ x_1 ∈ H, μ x_1 (x x_1).1 * ν x_1 (x x_1).2) * f x = ∑ x ∈ cfgs H ×ˢ cfgs H, (∏ x_1 ∈ H, μ x_1 (x.1 x_1)) * ((∏ x_1 ∈ H, ν x_1 (x.2 x_1)) * f fun x_1 => (x.1 x_1, x.2 x_1))
  refine sum_nbij' (fun σ => (fun x => (σ x).1, fun x => (σ x).2)) (fun p x => (p.1 x, p.2 x)) ?_ ?_ (by simp) (by simp) ?_
  --> ⊢ ∀ a ∈ cfgs H, (fun x => (a x).1, fun x => (a x).2) ∈ cfgs H ×ˢ cfgs H
  · simp +contextual [mem_cfgs, default]
  --> ⊢ ∀ a ∈ cfgs H ×ˢ cfgs H, (fun x => (a.1 x, a.2 x)) ∈ cfgs H
  · simp +contextual [mem_cfgs, default]
  --> ⊢ ∀ a ∈ cfgs H, (∏ x ∈ H, μ x (a x).1 * ν x (a x).2) * f a = (∏ x ∈ H, μ x ((fun x => (a x).1, fun x => (a x).2).1 x)) * ((∏ x ∈ H, ν x ((fun x => (a x).1, fun x => (a x).2).2 x)) * f fun x => ((fun x => (a x).1, fun x => (a x).2).1 x, (fun x => (a x).1, fun x => (a x).2).2 x))
  · simp [prod_mul_distrib, mul_assoc]

lemma amgm1 {k : ℕ} (hk : 0 < k) (J : Finset ι) (y : ι → ℝ) (hy : ∀ j, 0 ≤ y j) (hJ : #J ≤ k) :
    ∏ j ∈ J, y j ≤ 1 - #J * (k : ℝ)⁻¹ + ∑ j ∈ J, (k : ℝ)⁻¹ * y j ^ k := by
  have := Real.geom_mean_le_arith_mean_weighted J.insertNone (fun o => o.elim (1 - #J * (k : ℝ)⁻¹) fun _ => (k : ℝ)⁻¹)
    (fun o => o.elim 1 fun j => y j ^ k) ?_ (by simp) ?_
  --> this : (∏ i ∈ insertNone J, (i.elim 1 fun j => y j ^ k) ^ i.elim (1 - ↑(#J) * (↑k)⁻¹) fun x => (↑k)⁻¹) ≤ ∑ i ∈ insertNone J, (i.elim (1 - ↑(#J) * (↑k)⁻¹) fun x => (↑k)⁻¹) * i.elim 1 fun j => y j ^ k
  · simpa [Real.pow_rpow_inv_natCast (hy _) hk.ne'] using this
  --> ⊢ ∀ i ∈ insertNone J, 0 ≤ i.elim (1 - ↑(#J) * (↑k)⁻¹) fun x => (↑k)⁻¹
  · rintro (_ | j) _ <;> simp
    --> a✝ : none ∈ insertNone J  ⊢ ↑(#J) * (↑k)⁻¹ ≤ 1
    exact mul_inv_le_one_of_le₀ (mod_cast hJ) (by positivity)
  --> ⊢ ∀ i ∈ insertNone J, 0 ≤ i.elim 1 fun j => y j ^ k
  · rintro (_ | j) _ <;> simp [hy]

lemma holder1 {k : ℕ} (hk : 0 < k) (p : S → ℝ) (hp : ∀ a, 0 ≤ p a) (h1 : ∑ a, p a = 1) (J : Finset ι) (y : ι → S → ℝ)
    (hy : ∀ j a, 0 ≤ y j a) (hJ : #J ≤ k) (N : ι → ℝ) (hN : ∀ j, 0 ≤ N j) (h : ∀ j, ∑ a, p a * y j a ^ k = N j ^ k) :
    ∑ a, p a * ∏ j ∈ J, y j a ≤ ∏ j ∈ J, N j := by
  by_cases h0 : ∃ j ∈ J, N j = 0
  --> h0 : ∃ j ∈ J, N j = 0
  · obtain ⟨j, hj, e⟩ := h0
    --> j : ι;  hj : j ∈ J;  e : N j = 0
    have := h j
    --> this : ∑ a, p a * y j a ^ k = N j ^ k
    rw [e, zero_pow hk.ne', sum_eq_zero_iff_of_nonneg fun a _ => mul_nonneg (hp a) (pow_nonneg (hy j a) _)] at this
    --> this : ∀ i ∈ univ, p i * y j i ^ k = 0
    rw [prod_eq_zero hj e, sum_eq_zero]
    --> ⊢ ∀ x ∈ univ, p x * ∏ j ∈ J, y j x = 0
    intro a ha
    --> a : S;  ha : a ∈ univ  ⊢ p a * ∏ j ∈ J, y j a = 0
    have := this a ha
    --> this : p a * y j a ^ k = 0
    simp [prod_eq_zero_iff] at this ⊢; /-> this : p a = 0 ∨ y j a = 0 ∧ ¬k = 0  ⊢ p a = 0 ∨ ∃ a_1 ∈ J, y a_1 a = 0 -/ grind
  --> h0 : ¬∃ j ∈ J, N j = 0
  have h0 : ∀ j ∈ J, 0 < N j := by grind
  rw [← div_le_one (prod_pos h0), sum_div]
  --> ⊢ ∑ i, (p i * ∏ j ∈ J, y j i) / ∏ i ∈ J, N i ≤ 1
  simp only [mul_div_assoc, ← prod_div_distrib]
  --> ⊢ ∑ x, p x * ∏ x_1 ∈ J, y x_1 x / N x_1 ≤ 1
  refine (sum_le_sum fun a _ => mul_le_mul_of_nonneg_left (amgm1 hk J _ (fun j => div_nonneg (hy j a) (hN j)) hJ) (hp a)).trans ?_
  --> ⊢ ∑ i, p i * (1 - ↑(#J) * (↑k)⁻¹ + ∑ j ∈ J, (↑k)⁻¹ * (y j i / N j) ^ k) ≤ 1
  simp only [mul_add, sum_add_distrib, ← sum_mul, h1, mul_sum]
  --> ⊢ 1 * (1 - ↑(#J) * (↑k)⁻¹) + ∑ x, ∑ i ∈ J, p x * ((↑k)⁻¹ * (y i x / N i) ^ k) ≤ 1
  rw [sum_comm, sum_congr rfl (g := fun _ => (k : ℝ)⁻¹)]
  --> ⊢ 1 * (1 - ↑(#J) * (↑k)⁻¹) + ∑ x ∈ J, (↑k)⁻¹ ≤ 1
  · simp
  --> ⊢ ∀ x ∈ J, ∑ x_1, p x_1 * ((↑k)⁻¹ * (y x x_1 / N x) ^ k) = (↑k)⁻¹
  intro j hj
  --> j : ι;  hj : j ∈ J  ⊢ ∑ x, p x * ((↑k)⁻¹ * (y j x / N j) ^ k) = (↑k)⁻¹
  simp only [mul_left_comm (p _), ← mul_sum]
  --> ⊢ (↑k)⁻¹ * ∑ i, p i * (y j i / N j) ^ k = (↑k)⁻¹
  simp [div_pow, ← mul_div_assoc, ← sum_div, h, (h0 j hj).ne']

lemma finner {k : ℕ} (hk : 0 < k) (hμ : ∀ x a, 0 ≤ μ x a) (h1 : ∀ x, ∑ a, μ x a = 1) (J : Finset ι) (s : V → Finset ι)
    (hs : ∀ x, #(s x) ≤ k) (f : ι → (V → S) → ℝ) (hf : ∀ j σ, 0 ≤ f j σ)
    (hd : ∀ x, ∀ j ∉ s x, ∀ σ a, f j (update σ x a) = f j σ) (N : ι → ℝ) (hN : ∀ j, 0 ≤ N j)
    (h : ∀ j ∈ J, Ex μ H (fun σ => f j σ ^ k) ≤ N j ^ k) : Ex μ H (fun σ => ∏ j ∈ J, f j σ) ≤ ∏ j ∈ J, N j := by
  induction H using Finset.induction generalizing f with
  | empty =>
    --> h : ∀ j ∈ J, (Ex μ ∅ fun σ => f j σ ^ k) ≤ N j ^ k  ⊢ (Ex μ ∅ fun σ => ∏ j ∈ J, f j σ) ≤ ∏ j ∈ J, N j
    simp only [Ex_empty] at h ⊢
    --> h : ∀ j ∈ J, (f j fun x => default) ^ k ≤ N j ^ k  ⊢ (∏ j ∈ J, f j fun x => default) ≤ ∏ j ∈ J, N j
    exact prod_le_prod (fun _ _ => hf _ _) fun j hj => le_of_pow_le_pow_left₀ hk.ne' (hN j) (h j hj)
  | insert x H hx ih =>
    --> x : V;  hx : x ∉ H
    --> ih : ∀ (f : ι → (V → S) → ℝ), (∀ (j : ι) (σ : V → S), 0 ≤ f j σ) → (∀ (x : V), ∀ j ∉ s x, ∀ (σ : V → S) (a : S), f j (update σ x a) = f j σ) → (∀ j ∈ J, (Ex μ H fun σ => f j σ ^ k) ≤ N j ^ k) → (Ex μ H fun σ => ∏ j ∈ J, f j σ) ≤ ∏ j ∈ J, N j
    --> h : ∀ j ∈ J, (Ex μ (insert x H) fun σ => f j σ ^ k) ≤ N j ^ k
    --> ⊢ (Ex μ (insert x H) fun σ => ∏ j ∈ J, f j σ) ≤ ∏ j ∈ J, N j
    simp only [Ex_insert hx] at h ⊢
    --> h : ∀ j ∈ J, (Ex μ H fun σ => ∑ a, μ x a * f j (update σ x a) ^ k) ≤ N j ^ k
    --> ⊢ (Ex μ H fun σ => ∑ a, μ x a * ∏ j ∈ J, f j (update σ x a)) ≤ ∏ j ∈ J, N j
    have p (j σ) : 0 ≤ ∑ a, μ x a * f j (update σ x a) ^ k := sum_nonneg fun a _ => mul_nonneg (hμ _ _) (pow_nonneg (hf _ _) _)
    let g (j σ) := (∑ a, μ x a * f j (update σ x a) ^ k) ^ (k : ℝ)⁻¹
    have g0 (j σ) : 0 ≤ g j σ := Real.rpow_nonneg (p j σ) _
    have gk (j σ) : ∑ a, μ x a * f j (update σ x a) ^ k = g j σ ^ k := (Real.rpow_inv_natCast_pow (p j σ) hk.ne').symm
    refine (Ex_mono hμ fun σ => ?_).trans (ih g g0 ?_ (by simpa only [gk] using h))
    --> σ : V → S  ⊢ ∑ a, μ x a * ∏ j ∈ J, f j (update σ x a) ≤ ∏ j ∈ J, g j σ
    · have e1 (a) : ∏ j ∈ J \ s x, f j (update σ x a) = ∏ j ∈ J \ s x, g j σ := prod_congr rfl fun j hj => by
        --> a : S;  j : ι;  hj : j ∈ J \ s x  ⊢ f j (update σ x a) = g j σ
        simp [g, hd x j (mem_sdiff.1 hj).2, ← sum_mul, h1, Real.pow_rpow_inv_natCast (hf _ _) hk.ne']
      simp only [← prod_inter_mul_prod_diff J (s x), e1, ← mul_assoc, ← sum_mul]
      --> ⊢ (∑ i, μ x i * ∏ j ∈ J ∩ s x, f j (update σ x i)) * ∏ j ∈ J \ s x, g j σ ≤ (∏ j ∈ J ∩ s x, g j σ) * ∏ j ∈ J \ s x, g j σ
      exact mul_le_mul_of_nonneg_right (holder1 hk _ (hμ x) (h1 x) _ _ (fun _ _ => hf _ _)
        ((card_le_card inter_subset_right).trans (hs x)) _ (g0 · σ) (gk · σ)) (prod_nonneg fun _ _ => g0 _ _)
    --> ⊢ ∀ (x : V), ∀ j ∉ s x, ∀ (σ : V → S) (a : S), g j (update σ x a) = g j σ
    · intro y j hj σ a
      --> y : V;  j : ι;  hj : j ∉ s y;  σ : V → S;  a : S  ⊢ g j (update σ y a) = g j σ
      by_cases e : y = x
      --> e : y = x
      · simp [g, e]
      --> e : ¬y = x
      · simp [g, update_comm e, hd y j hj]

def ind (p : Prop) : ℝ := if p then 1 else 0
@[simp] lemma ind_true : ind True = 1 := by simp [ind]
@[simp] lemma ind_false : ind False = 0 := by simp [ind]
lemma ind_pos {p : Prop} (h : p) : ind p = 1 := by simp [h]
lemma ind_neg {p : Prop} (h : ¬p) : ind p = 0 := by simp [h]
@[simp] lemma ind_nonneg (p : Prop) : 0 ≤ ind p := by by_cases h : p <;> simp [h]
@[simp] lemma ind_le (p : Prop) : ind p ≤ 1 := by by_cases h : p <;> simp [h]
lemma ind_and (p q : Prop) : ind (p ∧ q) = ind p * ind q := by by_cases h : p <;> simp [h]
lemma ind_not (p : Prop) : ind (¬p) = 1 - ind p := by by_cases h : p <;> simp [h]
lemma ind_mono {p q : Prop} (i : p → q) : ind p ≤ ind q := by by_cases h : p <;> simp [h, i]
lemma ind_eq (p : Prop) [Decidable p] : ind p = if p then 1 else 0 := by by_cases h : p <;> simp [h]
lemma prod_ind (s : Finset ι) (p : ι → Prop) : ∏ i ∈ s, ind (p i) = ind (∀ i ∈ s, p i) := by
  simp only [ind_eq, prod_boole]
lemma ind_le_sum {q : Prop} (s : Finset ι) (p : ι → Prop) (h : q → ∃ i ∈ s, p i) : ind q ≤ ∑ i ∈ s, ind (p i) := by
  by_cases hq : q
  --> hq : q
  · obtain ⟨i, hi, e⟩ := h hq
    --> i : ι;  hi : i ∈ s;  e : p i
    exact (ind_mono fun _ => e).trans (single_le_sum (fun i _ => ind_nonneg (p i)) hi)
  --> hq : ¬q
  · simp [hq, sum_nonneg]

open Lean Meta Qq Mathlib.Meta.Positivity in
@[positivity ind _] meta def evalInd : PositivityExt where eval {u α} _ p e :=
  match p with | none => pure .none | some _ => do
  match u, α, e with
  | 0, ~q(ℝ), ~q(ind $a) => assertInstancesCommute; pure (.nonnegative q(ind_nonneg $a))
  | _, _, _ => throwError "not ind"

def Psd (K : X → X → ℝ) : Prop := (∀ a b, K a b = K b a) ∧
  ∀ (ι : Type) [Fintype ι] (x : ι → X) (c : ι → ℝ), 0 ≤ ∑ i, c i * ∑ j, K (x i) (x j) * c j

variable {K K' : X → X → ℝ}
lemma Psd.of (h : Psd K) (e : ∀ a b, K' a b = K a b) : Psd K' := by rwa [funext₂ e]
lemma Psd.sq (F : X → ℝ) : Psd fun a b => F a * F b := ⟨fun _ _ => mul_comm _ _, fun ι _ x c => by
  --> ⊢ 0 ≤ ∑ i, c i * ∑ j, (fun a b => F a * F b) (x i) (x j) * c j
  refine (mul_self_nonneg (∑ i, c i * F (x i))).trans_eq ?_
  --> ⊢ (∑ i, c i * F (x i)) * ∑ i, c i * F (x i) = ∑ i, c i * ∑ j, (fun a b => F a * F b) (x i) (x j) * c j
  rw [sum_mul]; simp only [mul_sum]; congr! 2; /-> x✝¹ : ι;  a✝¹ : x✝¹ ∈ univ;  x✝ : ι;  a✝ : x✝ ∈ univ  ⊢ c x✝¹ * F (x x✝¹) * (c x✝ * F (x x✝)) = c x✝¹ * (F (x x✝¹) * F (x x✝) * c x✝) -/ ring⟩
lemma Psd.const {c : ℝ} (h : 0 ≤ c) : Psd fun _ _ : X => c := (Psd.sq fun _ => √c).of (by simp [h])
lemma Psd.comp (h : Psd K) (φ : ι → X) : Psd fun a b => K (φ a) (φ b) := ⟨fun _ _ => h.1 _ _, fun ι _ x => h.2 ι _⟩
lemma Psd.add (h : Psd K) (h' : Psd K') : Psd fun a b => K a b + K' a b := ⟨fun a b => by simp [h.1 a, h'.1 a], fun ι _ x c => by
  --> ⊢ 0 ≤ ∑ i, c i * ∑ j, (fun a b => K a b + K' a b) (x i) (x j) * c j
  simpa only [add_mul, mul_add, sum_add_distrib] using add_nonneg (h.2 ι x c) (h'.2 ι x c)⟩
lemma Psd.mul (h : Psd K) (h' : Psd K') : Psd fun a b => K a b * K' a b := ⟨fun a b => by simp [h.1 a, h'.1 a], fun ι _ x c => by
  --> ⊢ 0 ≤ ∑ i, c i * ∑ j, (fun a b => K a b * K' a b) (x i) (x j) * c j
  have {K} (h : Psd K) : (Matrix.of fun i j => K (x i) (x j)).PosSemidef :=
    Matrix.posSemidef_iff_dotProduct_mulVec.2 ⟨by ext; exact h.1 _ _, h.2 ι x⟩
  exact ((this h).hadamard (this h')).dotProduct_mulVec_nonneg c⟩
lemma Psd.sum (s : Finset ι) {K : ι → X → X → ℝ} (h : ∀ i ∈ s, Psd (K i)) : Psd fun a b => ∑ i ∈ s, K i a b :=
  (sum_induction K Psd (fun _ _ => .add) (.const le_rfl) h).of (by simp)
lemma Psd.prod (s : Finset ι) {K : ι → X → X → ℝ} (h : ∀ i ∈ s, Psd (K i)) : Psd fun a b => ∏ i ∈ s, K i a b :=
  (prod_induction K Psd (fun _ _ => .mul) (.const zero_le_one) h).of (by simp)
lemma Psd.exp (h : Psd K) : Psd fun a b => Real.exp (K a b) := ⟨fun a b => by simp [h.1 a], fun ι _ x c => by
  --> ⊢ 0 ≤ ∑ i, c i * ∑ j, (fun a b => Real.exp (K a b)) (x i) (x j) * c j
  have e (y : ℝ) : HasSum (fun n : ℕ => y ^ n / n.factorial) (Real.exp y) := by
    rw [Real.exp_eq_exp_ℝ]; /-> ⊢ HasSum (fun n => y ^ n / ↑n.factorial) (NormedSpace.exp y) -/ exact NormedSpace.expSeries_div_hasSum_exp y
  refine (hasSum_sum fun i _ => (hasSum_sum fun j _ => (e _).mul_right _).mul_left _).nonneg fun n => ?_
  --> n : ℕ  ⊢ 0 ≤ ∑ i, c i * ∑ i_1, K (x i) (x i_1) ^ n / ↑n.factorial * c i_1
  simpa [div_eq_mul_inv] using ((Psd.prod (range n) fun _ _ => h).mul (.const (c := (n.factorial : ℝ)⁻¹) (by positivity))).2 ι x c⟩
lemma Psd.gauss {J : ℝ} (h : 0 ≤ J) : Psd fun a b : ℝ => Real.exp (-J * (a - b) ^ 2) :=
  ((Psd.sq fun a => Real.exp (-J * a ^ 2)).mul ((Psd.const (c := 2 * J) (by positivity)).mul (.sq id)).exp).of fun a b => by
    --> ⊢ Real.exp (-J * (a - b) ^ 2) = Real.exp (-J * a ^ 2) * Real.exp (-J * b ^ 2) * Real.exp (2 * J * (id a * id b))
    simp only [← Real.exp_add, id]; congr 1; /-> ⊢ -J * (a - b) ^ 2 = -J * a ^ 2 + -J * b ^ 2 + 2 * J * (a * b) -/ ring
lemma Psd.cs (h : Psd K) (s : Finset ι) (c : Bool → ι → ℝ) (x : Bool → ι → X) (Z : Bool → Bool → ℝ)
    (hZ : ∀ a b, Z a b = ∑ i ∈ s, c a i * ∑ j ∈ s, c b j * K (x a i) (x b j)) :
    0 ≤ Z true true ∧ Z true false ^ 2 ≤ Z true true * Z false false := by
  have e : Z false true = Z true false := by
    simp only [hZ, mul_sum]; rw [sum_comm]; congr! 2; rw [h.1]; /-> x✝¹ : ι;  a✝¹ : x✝¹ ∈ s;  x✝ : ι;  a✝ : x✝ ∈ s  ⊢ c false x✝ * (c true x✝¹ * K (x true x✝¹) (x false x✝)) = c true x✝¹ * (c false x✝ * K (x true x✝¹) (x false x✝)) -/ ring
  have p (t : Bool → ℝ) : 0 ≤ ∑ a, ∑ b, t a * t b * Z a b := by
    convert h.2 (Bool × s) (fun p => x p.1 p.2) (fun p => t p.1 * c p.1 p.2) using 1
    --> ⊢ ∑ a, ∑ b, t a * t b * Z a b = ∑ i, t i.1 * c i.1 ↑i.2 * ∑ j, K (x i.1 ↑i.2) (x j.1 ↑j.2) * (t j.1 * c j.1 ↑j.2)
    simp only [Fintype.sum_prod_type, hZ, mul_sum, ← sum_coe_sort s]
    --> ⊢ ∑ x_1, ∑ x_2, ∑ x_3, ∑ i, t x_1 * t x_2 * (c x_1 ↑x_3 * (c x_2 ↑i * K (x x_1 ↑x_3) (x x_2 ↑i))) = ∑ x_1, ∑ x_2, ∑ x_3, ∑ x_4, t x_1 * c x_1 ↑x_2 * (K (x x_1 ↑x_2) (x x_3 ↑x_4) * (t x_3 * c x_3 ↑x_4))
    congr! 1; rw [sum_comm]; congr! 3; /-> x✝³ : Bool;  a✝³ : x✝³ ∈ univ;  x✝² : ↥s;  a✝² : x✝² ∈ univ;  x✝¹ : Bool;  a✝¹ : x✝¹ ∈ univ;  x✝ : ↥s;  a✝ : x✝ ∈ univ  ⊢ t x✝³ * t x✝¹ * (c x✝³ ↑x✝² * (c x✝¹ ↑x✝ * K (x x✝³ ↑x✝²) (x x✝¹ ↑x✝))) = t x✝³ * c x✝³ ↑x✝² * (K (x x✝³ ↑x✝²) (x x✝¹ ↑x✝) * (t x✝¹ * c x✝¹ ↑x✝)) -/ ring
  refine ⟨by simpa using p fun b => if b then 1 else 0, ?_⟩
  --> ⊢ Z true false ^ 2 ≤ Z true true * Z false false
  have := discrim_le_zero (a := Z true true) (b := 2 * Z true false) (c := Z false false) fun t => by
    --> t : ℝ  ⊢ 0 ≤ Z true true * (t * t) + 2 * Z true false * t + Z false false
    have := p fun b => if b then t else 1
    --> this : 0 ≤ ∑ a, ∑ b, ((if a = true then t else 1) * if b = true then t else 1) * Z a b
    simp [e] at this; /-> this : 0 ≤ t * t * Z true true + t * Z true false + (t * Z true false + Z false false) -/ linarith
  --> this : discrim (Z true true) (2 * Z true false) (Z false false) ≤ 0
  unfold discrim at this; /-> this : (2 * Z true false) ^ 2 - 4 * Z true true * Z false false ≤ 0 -/ linarith
lemma Psd.Ex {K : (V → S) → (V → S) → ℝ} (h : Psd K) : 0 ≤ Ex μ H fun u => Ex μ H (K u) :=
  (h.cs (cfgs H) (fun _ σ => ∏ x ∈ H, μ x (σ x)) (fun _ => id) _ fun _ _ => rfl).1

end P
end
end

section -- P.Chess

noncomputable section
namespace P
open Finset Function
open scoped Classical
set_option autoImplicit false
abbrev Pt (R : Type) := Fin 3 → R
abbrev Site := Pt ℤ
abbrev Dir := Fin 3 × Bool
abbrev Tor (L : ℕ) := Pt (ZMod L)
variable {R V D S X Y : Type} [CommRing R] [Fintype S] [Inhabited S]
def ee (i : Fin 3) : Pt R := Pi.single i 1
def dv (d : Dir) : Pt R := if d.2 then ee d.1 else -ee d.1
@[simp] lemma dv_true (i) : (dv (i, true) : Pt R) = ee i := rfl
@[simp] lemma dv_false (i) : (dv (i, false) : Pt R) = -ee i := rfl
lemma ee_apply (i j) : (ee i : Pt R) j = if j = i then 1 else 0 := Pi.single_apply ..

def Zt [Fintype V] [DecidableEq V] (B : (V → Y) → ℝ) (τ : V → S → ℝ × Y) : ℝ :=
  Ex (fun x a => (τ x a).1) univ fun σ => B fun x => (τ x (σ x)).2

def glue [DecidableEq V] (A : Finset V) (θ : V → V) (u v : V → Y) (x : V) : Y := if x ∈ A then u x else v (θ x)

section
variable [Fintype V] [DecidableEq V] [Fintype D] {A : Finset V} {θ : V → V} (hθ : Involutive θ) (hA : ∀ x, θ x ∈ A ↔ x ∉ A)
include hθ hA
lemma half_split : Disjoint A (A.image θ) ∧ univ = A ∪ A.image θ := by
  refine ⟨by grind [disjoint_left], ?_⟩
  --> ⊢ univ = A ∪ image θ A
  ext x; /-> x : V  ⊢ x ∈ univ ↔ x ∈ A ∪ image θ A -/ simp [hθ.eq_iff, hA, em]

lemma rp_psd (nb : V → D → V) (k : V → D → Y → Y → ℝ) (δ : D → D) (hδ : Involutive δ)
    (h1 : ∀ x d, nb (θ x) (δ d) = θ (nb x d)) (h2 : ∀ x d, k (θ x) (δ d) = k x d)
    (h3 : ∀ x ∈ A, ∀ d, nb x d ∉ A → θ (nb x d) = x) (h4 : ∀ x d, Psd fun a b => k x d a b * k x d b a) :
    Psd fun u v => ∏ x, ∏ d, k x d (glue A θ u v x) (glue A θ u v (nb x d)) := by
  obtain ⟨a, b⟩ := half_split hθ hA
  --> a : Disjoint A (image θ A);  b : univ = A ∪ image θ A
  simp only [b, prod_union a, prod_image hθ.injective.injOn]
  --> ⊢ Psd fun u v => (∏ x ∈ A, …) * ∏ x ∈ A, ∏ d, k (θ x) d (glue A θ u v (θ x)) (glue A θ u v (nb (θ x) d))
  simp only [← prod_mul_distrib (s := A)]
  --> ⊢ Psd fun u v => ∏ x ∈ A, (∏ d, …) * …
  refine .prod _ fun x hx => ?_
  --> x : V;  hx : x ∈ A  ⊢ Psd fun u v => …
  have e (f g : D → ℝ) : (∏ d, f d) * ∏ d, g d = ∏ d, f d * g (δ d) := by rw [prod_mul_distrib, hδ.bijective.prod_comp]
  simp only [e, h1, h2]
  --> ⊢ Psd fun u v => ∏ x_1, k x x_1 (glue A θ u v x) (glue A θ u v (nb x x_1)) * k x x_1 (glue A θ u v (θ x)) (glue A θ u v (θ (nb x x_1)))
  refine .prod _ fun d _ => ?_
  --> d : D;  x✝ : d ∈ univ
  --> ⊢ Psd fun u v => k x d (glue A θ u v x) (glue A θ u v (nb x d)) * k x d (glue A θ u v (θ x)) (glue A θ u v (θ (nb x d)))
  by_cases h : nb x d ∈ A
  --> h : nb x d ∈ A
  · exact (Psd.sq fun u : V → Y => k x d (u x) (u (nb x d))).of (by simp [glue, hA, hx, h, hθ _])
  --> h : nb x d ∉ A
  · exact ((h4 x d).comp fun u : V → Y => u x).of (by simp [glue, hA, hx, h, hθ _, h3 x hx d h])

lemma rp_cs {B : (V → Y) → ℝ} (hB : Psd fun u v => B (glue A θ u v)) (τ : V → S → ℝ × Y) :
    0 ≤ Zt B (τ ∘ glue A θ id id) ∧ Zt B τ ^ 2 ≤ Zt B (τ ∘ glue A θ id id) * Zt B (τ ∘ glue A θ θ θ) := by
  obtain ⟨a, b⟩ := half_split hθ hA
  --> a : Disjoint A (image θ A);  b : univ = A ∪ image θ A
  let t (b : Bool) : V → V := if b then id else θ
  have := hB.cs (cfgs A) (fun b σ => ∏ x ∈ A, (τ (t b x) (σ x)).1) (fun b σ x => (τ (t b x) (σ x)).2)
    (fun a b => Zt B (τ ∘ glue A θ (t a) (t b))) fun p q => by
      --> p q : Bool
      --> ⊢ Zt B (τ ∘ glue A θ (t p) (t q)) = ∑ i ∈ cfgs A, (∏ x ∈ A, (τ (t p x) (i x)).1) * ∑ j ∈ cfgs A, (∏ x ∈ A, (τ (t q x) (j x)).1) * B (glue A θ (fun x => (τ (t p x) (i x)).2) fun x => (τ (t q x) (j x)).2)
      refine Eq.trans (b := Ex (fun x a => (τ (t p x) a).1) A fun u => Ex (fun x a => (τ (t q x) a).1) A fun v =>
        B (glue A θ (fun x => (τ (t p x) (u x)).2) fun x => (τ (t q x) (v x)).2)) ?_ rfl
      --> ⊢ Zt B (τ ∘ glue A θ (t p) (t q)) = Ex (fun x a => (τ (t p x) a).1) A fun u => Ex (fun x a => (τ (t q x) a).1) A fun v => B (glue A θ (fun x => (τ (t p x) (u x)).2) fun x => (τ (t q x) (v x)).2)
      rw [Zt, b, Ex_union a]
      --> ⊢ (Ex (fun x a => ((τ ∘ glue A θ (t p) (t q)) x a).1) A fun σ => Ex (fun x a => ((τ ∘ glue A θ (t p) (t q)) x a).1) (image θ A) fun τ_1 => B fun x => ((τ ∘ glue A θ (t p) (t q)) x ((fun x => if x ∈ A then σ x else τ_1 x) x)).2) = …
      refine (Ex_congr fun u => ?_).trans (Ex_congr_mu (by simp +contextual [glue]))
      --> u : V → S
      --> ⊢ (Ex … (image θ A) fun τ_1 => B fun x => ((τ ∘ glue A θ (t p) (t q)) x ((fun x => if x ∈ A then u x else τ_1 x) x)).2) = …
      refine ((Ex_congr fun v => ?_).trans (Ex_image _ θ hθ.injective.injOn fun v w h => ?_)).trans
        (Ex_congr_mu (by simp +contextual [glue, hA, hθ _]))
      --> v : V → S
      --> ⊢ (B fun x => ((τ ∘ glue A θ (t p) (t q)) x ((fun x => if x ∈ A then u x else v x) x)).2) = B (glue A θ (fun x => (τ (t p x) (u x)).2) fun x => (τ (t q x) ((v ∘ θ) x)).2)
      all_goals refine congrArg B (funext fun x => ?_); by_cases hx : x ∈ A <;> simp [glue, hx, hθ _]
      --> w : V → S;  h : ∀ x ∈ A, v x = w x;  x : V;  hx : x ∉ A
      --> ⊢ (τ (t q (θ x)) (v (θ x))).2 = (τ (t q (θ x)) (w (θ x))).2
      rw [h _ ((hA x).2 hx)]
  --> this : 0 ≤ Zt B (τ ∘ glue A θ (t true) (t true)) ∧ Zt B (τ ∘ glue A θ (t true) (t false)) ^ 2 ≤ Zt B (τ ∘ glue A θ (t true) (t true)) * Zt B (τ ∘ glue A θ (t false) (t false))
  have e : glue A θ id θ = id := by ext; /-> x✝ : V  ⊢ glue A θ id θ x✝ = id x✝ -/ simp [glue, hθ _]
  simpa [t, e] using this
end

variable {L : ℕ} [NeZero L]

lemma prod_dir (f : Tor L → Dir → ℝ) : ∏ x, ∏ d, f x d = ∏ x, ∏ i, f x (i, true) * f (x + ee i) (i, false) := by
  simp only [Fintype.prod_prod_type, Fintype.prod_bool, prod_mul_distrib]
  --> ⊢ (∏ x, ∏ x_1, f x (x_1, true)) * ∏ x, ∏ x_1, f x (x_1, false) = (∏ x, ∏ x_1, f x (x_1, true)) * ∏ x, ∏ x_1, f (x + ee x_1) (x_1, false)
  congr 1; rw [prod_comm, prod_comm (γ := Tor L)]
  --> ⊢ ∏ y, ∏ x, f x (y, false) = ∏ y, ∏ x, f (x + ee y) (y, false)
  exact prod_congr rfl fun i _ => (Equiv.prod_comp (Equiv.addRight (ee i)) _).symm

lemma exists_par (hL : Even L) : ∃ p : ZMod L → Bool, (∀ c, p (c + 1) = !p c) ∧ ∀ j c, p (j + j - 1 - c) = !p c := by
  let f := ZMod.castHom hL.two_dvd (ZMod 2)
  refine ⟨fun c => f c == 0, fun c => ?_, fun j c => ?_⟩ <;> simp only [map_add, map_sub, map_one] <;> generalize f c = a
  --> c : ZMod L;  a : ZMod 2  ⊢ (a + 1 == 0) = !a == 0
  · revert a; /-> ⊢ ∀ (a : ZMod 2), (a + 1 == 0) = !a == 0 -/ decide
  --> j c : ZMod L;  a : ZMod 2  ⊢ (f j + f j - 1 - a == 0) = !a == 0
  · generalize f j = b; revert a b; /-> ⊢ ∀ (a b : ZMod 2), (b + b - 1 - a == 0) = !a == 0 -/ decide

lemma zmod_rep (j c : ZMod L) : ∃ k < L, c = j + k := ⟨(c - j).val, ZMod.val_lt _, by simp⟩
lemma val_of {c : ZMod L} (k : ℕ) (h : k < L) (e : c = k) : c.val = k := e ▸ ZMod.val_cast_of_lt h

def fold1 (j c : ZMod L) : ZMod L := if 2 * (c - j).val < L then c else j + j - 1 - c

lemma fold_const (hL : Even L) (Q : (ZMod L → ZMod L) → Prop) (h0 : Q id) (h : ∀ φ j, Q φ → Q (φ ∘ fold1 j)) : Q fun _ => 0 := by
  obtain ⟨n, hn⟩ := hL
  --> n : ℕ;  hn : L = n + n
  have z : (n + n : ZMod L) = 0 := by norm_cast; /-> ⊢ ↑(n + n) = 0 -/ simp [← hn]
  have (k) (hk : k < L) : ∃ φ, Q φ ∧ ∀ c ≤ k, φ (c : ℕ) = 0 := by
    induction k with
    --> hk : 0 < L  ⊢ ∃ φ, Q φ ∧ ∀ c ≤ 0, φ ↑c = 0
    | zero => exact ⟨id, h0, by simp⟩
    | succ k ih =>
      --> ih : k < L → ∃ φ, Q φ ∧ ∀ c ≤ k, φ ↑c = 0;  hk : k + 1 < L  ⊢ ∃ φ, Q φ ∧ ∀ c ≤ k + 1, φ ↑c = 0
      obtain ⟨φ, q, e⟩ := ih (by omega)
      --> φ : ZMod L → ZMod L;  q : Q φ;  e : ∀ c ≤ k, φ ↑c = 0
      obtain ⟨b, hb⟩ : ∃ b, b = min (k + 1) n := ⟨_, rfl⟩
      refine ⟨_, h φ (b - n) q, fun c hc => ?_⟩
      --> c : ℕ;  hc : c ≤ k + 1  ⊢ (φ ∘ fold1 (↑b - ↑n)) ↑c = 0
      rw [comp, fold1, val_of (c + n - b) (by omega) (by rw [Nat.cast_sub (by omega)]; push_cast; /-> ⊢ ↑c - (↑b - ↑n) = ↑c + ↑n - ↑b -/ ring)]
      --> ⊢ φ (if 2 * (c + n - b) < L then ↑c else ↑b - ↑n + (↑b - ↑n) - 1 - ↑c) = 0
      split_ifs
      --> h✝ : 2 * (c + n - b) < L  ⊢ φ ↑c = 0
      · exact e _ (by omega)
      --> h✝ : ¬2 * (c + n - b) < L  ⊢ φ (↑b - ↑n + (↑b - ↑n) - 1 - ↑c) = 0
      · rw [← e (b + b - (1 + c)) (by omega), Nat.cast_sub (by omega)]; congr 1; push_cast; /-> ⊢ ↑b - ↑n + (↑b - ↑n) - 1 - ↑c = ↑b + ↑b - (1 + ↑c) -/ linear_combination -z
  obtain ⟨φ, q, e⟩ := this (L - 1) (by have := NeZero.pos L; /-> this : 0 < L  ⊢ L - 1 < L -/ omega)
  --> φ : ZMod L → ZMod L;  q : Q φ;  e : ∀ c ≤ L - 1, φ ↑c = 0
  rwa [show φ = fun _ => 0 from funext fun c => by simpa using e c.val (by have := c.val_lt; omega)] at q

lemma half_facts (hL : Even L) (j c : ZMod L) : (2 * (j + j - 1 - c - j).val < L ↔ ¬2 * (c - j).val < L) ∧
    ((2 * (c - j).val < L ↔ 2 * (c + 1 - j).val < L) ∨ j + j - 1 - c = c + 1) := by
  obtain ⟨n, hn⟩ := hL
  --> n : ℕ;  hn : L = n + n
  obtain ⟨k, hk, rfl⟩ := zmod_rep j c
  --> k : ℕ;  hk : k < L
  --> ⊢ (2 * (j + j - 1 - (j + ↑k) - j).val < L ↔ ¬2 * (j + ↑k - j).val < L) ∧ ((2 * (j + ↑k - j).val < L ↔ 2 * (j + ↑k + 1 - j).val < L) ∨ j + j - 1 - (j + ↑k) = j + ↑k + 1)
  rw [val_of (L - (k + 1)) (by omega) (by rw [Nat.cast_sub hk]; simp; ring), val_of k hk (by ring)]
  --> ⊢ (2 * (L - (k + 1)) < L ↔ ¬2 * k < L) ∧ ((2 * k < L ↔ 2 * (j + ↑k + 1 - j).val < L) ∨ j + j - 1 - (j + ↑k) = j + ↑k + 1)
  refine ⟨by omega, ?_⟩
  --> ⊢ (2 * k < L ↔ 2 * (j + ↑k + 1 - j).val < L) ∨ j + j - 1 - (j + ↑k) = j + ↑k + 1
  by_cases h : k + 1 = L ∨ 2 * k + 2 = L
  --> h : k + 1 = L ∨ 2 * k + 2 = L
  · right; rcases h with h | h <;> have := congrArg (Nat.cast (R := ZMod L)) h <;> simp at this
    --> h : k + 1 = L;  this : ↑k + 1 = 0  ⊢ j + j - 1 - (j + ↑k) = j + ↑k + 1
    · linear_combination -2 * this
    --> h : 2 * k + 2 = L;  this : 2 * ↑k + 2 = 0  ⊢ j + j - 1 - (j + ↑k) = j + ↑k + 1
    · linear_combination -this
  --> h : ¬(k + 1 = L ∨ 2 * k + 2 = L)
  · left; rw [val_of (k + 1) (by omega) (by push_cast; ring)]; /-> ⊢ 2 * k < L ↔ 2 * (k + 1) < L -/ omega

lemma chess1 (hL : Even L) (p : ZMod L → Bool) (p1 : ∀ j c, p (j + j - 1 - c) = !p c)
    (k : Dir → Y → Y → ℝ) (hk : ∀ d, Psd fun a b => k d a b * k d b a) (B : (Tor L → Y) → ℝ)
    (hB : ∀ y, B y = ∏ x, ∏ d : Dir, k (d.1, p (x d.1) == d.2) (y x) (y (x + dv d)))
    (τ : Tor L → S → ℝ × Y) {M : ℝ} (hM : 0 ≤ M) (h : ∀ x, Zt B (fun _ => τ x) ≤ M) : Zt B τ ≤ M := by
  obtain ⟨g0, mx⟩ := Finite.exists_max fun g : Tor L → Tor L => Zt B (τ ∘ g)
  --> g0 : Tor L → Tor L;  mx : ∀ (x : Tor L → Tor L), Zt B (τ ∘ x) ≤ Zt B (τ ∘ g0)
  refine (mx id).trans ?_
  --> ⊢ Zt B (τ ∘ g0) ≤ M
  generalize e0 : Zt B (τ ∘ g0) = N at mx
  --> N : ℝ;  e0 : Zt B (τ ∘ g0) = N;  mx : ∀ (x : Tor L → Tor L), Zt B (τ ∘ x) ≤ N  ⊢ N ≤ M
  by_contra! hN
  --> hN : M < N  ⊢ False
  have st (g : Tor L → Tor L) (i j) (hg : N ≤ Zt B (τ ∘ g)) : N ≤ Zt B (τ ∘ fun x => g (update x i (fold1 j (x i)))) := by
    let θ (x : Tor L) := update x i (j + j - 1 - x i)
    let A : Finset (Tor L) := {x | 2 * (x i - j).val < L}
    have hθ : Involutive θ := fun x => by simp [θ]
    have hA (x) : θ x ∈ A ↔ x ∉ A := by simpa [A, θ] using (half_facts hL j (x i)).1
    have := rp_psd hθ hA (fun x d => x + dv d) (fun x d => k (d.1, p (x d.1) == d.2))
      (fun d => (d.1, if d.1 = i then !d.2 else d.2)) (fun ⟨a, b⟩ => by by_cases h : a = i <;> simp [h]) ?_ ?_ ?_ (fun _ _ => hk _)
    --> this : Psd fun u v => ∏ x, ∏ d, k (d.1, p (x d.1) == d.2) (glue A θ u v x) (glue A θ u v (x + dv d))
    · obtain ⟨a, b⟩ := rp_cs hθ hA (B := B) (this.of fun _ _ => hB _) (τ ∘ g)
      --> a : 0 ≤ Zt B ((τ ∘ g) ∘ glue A θ id id)
      --> b : Zt B (τ ∘ g) ^ 2 ≤ Zt B ((τ ∘ g) ∘ glue A θ id id) * Zt B ((τ ∘ g) ∘ glue A θ θ θ)
      have c := mul_le_mul_of_nonneg_left (mx (g ∘ glue A θ θ θ)) a
      --> c : Zt B ((τ ∘ g) ∘ glue A θ id id) * Zt B (τ ∘ g ∘ glue A θ θ θ) ≤ Zt B ((τ ∘ g) ∘ glue A θ id id) * N
      refine le_trans (b := Zt B ((τ ∘ g) ∘ glue A θ id id)) (by nlinarith [b.trans c]) (le_of_eq ?_)
      --> ⊢ Zt B ((τ ∘ g) ∘ glue A θ id id) = Zt B (τ ∘ fun x => g (update x i (fold1 j (x i))))
      congr 1; funext x; simp only [comp, glue, A, fold1, mem_filter_univ]; /-> x : Tor L  ⊢ τ (g (if 2 * (x i - j).val < L then id x else id (θ x))) = τ (g (update x i (if 2 * (x i - j).val < L then x i else j + j - 1 - x i))) -/ split_ifs <;> simp [θ]
    --> ⊢ ∀ (x : Tor L) (d : Dir), θ x + dv (d.1, if d.1 = i then !d.2 else d.2) = θ (x + dv d)
    · rintro x ⟨a, b⟩; ext c
      --> x : Tor L;  a : Fin 3;  b : Bool;  c : Fin 3
      --> ⊢ (θ x + dv ((a, b).1, if (a, b).1 = i then !(a, b).2 else (a, b).2)) c = θ (x + dv (a, b)) c
      by_cases h : a = i <;> cases b <;> simp [θ, h, update_apply, ee_apply] <;> grind
    --> ⊢ ∀ (x : Tor L) (d : Dir), k ((d.1, if d.1 = i then !d.2 else d.2).1, p (θ x (d.1, if d.1 = i then !d.2 else d.2).1) == (d.1, if d.1 = i then !d.2 else d.2).2) = k (d.1, p (x d.1) == d.2)
    · rintro x ⟨a, b⟩
      --> x : Tor L;  a : Fin 3;  b : Bool
      --> ⊢ k (((a, b).1, if (a, b).1 = i then !(a, b).2 else (a, b).2).1, p (θ x ((a, b).1, if (a, b).1 = i then !(a, b).2 else (a, b).2).1) == ((a, b).1, if (a, b).1 = i then !(a, b).2 else (a, b).2).2) = k ((a, b).1, p (x (a, b).1) == (a, b).2)
      by_cases h : a = i <;> cases b <;> simp [θ, h, p1]
    --> ⊢ ∀ x ∈ A, ∀ (d : Dir), x + dv d ∉ A → θ (x + dv d) = x
    · rintro x hx ⟨a, b⟩ hy
      --> x : Tor L;  hx : x ∈ A;  a : Fin 3;  b : Bool;  hy : x + dv (a, b) ∉ A  ⊢ θ (x + dv (a, b)) = x
      have := (half_facts hL j (x i)).2
      --> this : (2 * (x i - j).val < L ↔ 2 * (x i + 1 - j).val < L) ∨ j + j - 1 - x i = x i + 1
      have := (half_facts hL j (x i + -1)).2
      --> this : (2 * (x i + -1 - j).val < L ↔ 2 * (x i + -1 + 1 - j).val < L) ∨ j + j - 1 - (x i + -1) = x i + -1 + 1
      rw [neg_add_cancel_right] at this
      --> this : (2 * (x i + -1 - j).val < L ↔ 2 * (x i - j).val < L) ∨ j + j - 1 - (x i + -1) = x i
      simp only [A, mem_filter_univ] at hx hy
      --> hx : 2 * (x i - j).val < L;  hy : ¬2 * ((x + dv (a, b)) i - j).val < L
      ext c
      --> c : Fin 3  ⊢ θ (x + dv (a, b)) c = x c
      by_cases h : i = a <;> cases b <;> simp [θ, ee_apply, update_apply] at hy ⊢ <;> grind
  have ax (g : Tor L → Tor L) (i) (hg : N ≤ Zt B (τ ∘ g)) : N ≤ Zt B (τ ∘ fun x => g (update x i 0)) :=
    fold_const hL (fun φ => N ≤ Zt B (τ ∘ fun x => g (update x i (φ (x i))))) (by simpa) fun φ j h => by simpa using st _ i j h
  refine hN.not_ge ((ax _ 0 (ax _ 1 (ax _ 2 e0.ge))).trans (le_of_eq_of_le ?_ (h (g0 0))))
  --> ⊢ Zt B (τ ∘ fun x => g0 (update (update (update x 0 0) 1 0) 2 0)) = Zt B fun x => τ (g0 0)
  congr 1; funext x; simp only [comp]; congr 2; ext i; /-> x : Tor L;  i : Fin 3  ⊢ update (update (update x 0 0) 1 0) 2 0 i = 0 i -/ fin_cases i <;> simp

theorem chess (hL : Even L) {J : ℝ} (hJ : 0 ≤ J) {κ : X → X → ℝ} (hκ : Psd κ) (κ0 : ∀ a b, 0 ≤ κ a b)
    (w n : Tor L → S → ℝ) (ℓ : Tor L → S → Dir → X) (a : Tor L → Fin 3 → ℝ) (z : Tor L → ℝ) (hz : ∀ x, 0 < z x)
    {Z : ℝ} (hZ : 0 ≤ Z) (h : ∀ x (φ : Tor L → Fin 3 → Bool), (∀ y i, φ (y + ee i) i = !φ y i) →
      Ex (fun _ => w x) univ (fun σ => ∏ y, ∏ i, Real.exp (-J * (n x (σ y) - n x (σ (y + ee i))) ^ 2) *
        κ (ℓ x (σ y) (i, φ y i)) (ℓ x (σ (y + ee i)) (i, φ y i))) ≤ (∏ _ : Tor L, z x) * Z) :
    Ex w univ (fun σ => ∏ y, ∏ i, Real.exp (-J * (n y (σ y) - a y i - n (y + ee i) (σ (y + ee i))) ^ 2) *
      κ (ℓ y (σ y) (i, true)) (ℓ (y + ee i) (σ (y + ee i)) (i, false))) ≤ (∏ x, z x) * Z := by
  obtain ⟨p, p0, p1⟩ := exists_par hL
  --> p : ZMod L → Bool;  p0 : ∀ (c : ZMod L), p (c + 1) = !p c
  --> p1 : ∀ (j c : ZMod L), p (j + j - 1 - c) = !p c
  let k (d : Dir) (u v : Dir → ℝ × X) := Real.exp (-J * ((u d).1 - (v d).1) ^ 2) * κ (u d).2 (v d).2
  have hk (d) : Psd (k d) := ((Psd.gauss hJ).comp _).mul (hκ.comp _)
  have sq (d u v) : √(k d u v) * √(k d v u) = k d u v := by
    rw [(hk d).1 v, Real.mul_self_sqrt (mul_nonneg (by positivity) (κ0 _ _))]
  have sc (z : Tor L → ℝ) (w : Tor L → S → ℝ) (f) : Ex (fun x a => w x a * (z x)⁻¹) univ f = (∏ x, z x)⁻¹ * Ex w univ f := by
    rw [Ex_weight, Ex_cmul, prod_inv_distrib]
  have := chess1 hL p p1 (fun d u v => √(k d u v)) (fun d => (hk d).of (sq d))
    (fun y => ∏ x, ∏ i, k (i, p (x i)) (y x) (y (x + ee i))) (fun y => by simp [prod_dir, ee_apply, p0, sq])
    (fun x s => (w x s * (z x)⁻¹, fun d => (n x s - if p (x d.1) == d.2 then a x d.1 else 0, ℓ x s (d.1, p (x d.1) == d.2))))
    hZ fun x => by
      --> x : Tor L
      --> ⊢ (Zt (fun y => ∏ x, ∏ i, k (i, p (x i)) (y x) (y (x + ee i))) fun x_1 s => (w x s * (z x)⁻¹, fun d => (n x s - if (p (x d.1) == d.2) = true then a x d.1 else 0, ℓ x s (d.1, p (x d.1) == d.2)))) ≤ Z
      rw [Zt, sc, inv_mul_le_iff₀ (prod_pos fun _ _ => hz _)]
      --> ⊢ (Ex (fun x_1 => w x) univ fun σ => ∏ x_1, ∏ i, k (i, p (x_1 i)) ((fun x_2 => (w x (σ x_2) * (z x)⁻¹, fun d => (n x (σ x_2) - …, ℓ x (σ x_2) (d.1, p (x d.1) == d.2))).2) x_1) ((fun x_2 => (w x (σ x_2) * (z x)⁻¹, fun d => (n x (σ x_2) - if (p (x d.1) == d.2) = true then a x d.1 else 0, ℓ x (σ x_2) (d.1, p (x d.1) == d.2))).2) (x_1 + ee i))) ≤ (∏ i, z x) * Z
      simpa [k] using h x (fun y i => p (x i) == p (y i)) (fun y i => by cases p (x i) <;> simp [ee_apply, p0])
  --> this : (Zt (fun y => ∏ x, ∏ i, k (i, p (x i)) (y x) (y (x + ee i))) fun x s => (w x s * (z x)⁻¹, fun d => (n x s - if (p (x d.1) == d.2) = true then a x d.1 else 0, ℓ x s (d.1, p (x d.1) == d.2)))) ≤ Z
  rw [Zt, sc, inv_mul_le_iff₀ (prod_pos fun _ _ => hz _)] at this
  --> this : (Ex w univ fun σ => ∏ x, ∏ i, k (i, p (x i)) ((fun x => (w x (σ x) * (z x)⁻¹, fun d => (n x (σ x) - …, ℓ x (σ x) (d.1, p (x d.1) == d.2))).2) x) ((fun x => (w x (σ x) * (z x)⁻¹, fun d => (n x (σ x) - if (p (x d.1) == d.2) = true then a x d.1 else 0, ℓ x (σ x) (d.1, p (x d.1) == d.2))).2) (x + ee i))) ≤ (∏ i, z i) * Z
  simpa [k, ee_apply, p0] using this

end P
end
end

section -- P.Poly

noncomputable section
namespace P
open Finset Function
open scoped Classical
set_option autoImplicit false
variable {V S V' S' X ι : Type} [DecidableEq V] [Fintype S] [Inhabited S] [DecidableEq V'] [Fintype S'] [Inhabited S']

lemma Ex_push' {μ : V → S → ℝ} {H} (ν : V → S' → ℝ) (κ : S' → S) (h0 : κ default = default)
    (h : ∀ x (φ : S → ℝ), ∑ a, μ x a * φ a = ∑ a, ν x a * φ (κ a)) (f : (V → S) → ℝ) :
    Ex μ H f = Ex ν H fun σ => f fun x => κ (σ x) := by
  refine (Ex_congr' ?_).trans ((Ex_push ν id κ h (fun σ => f fun x => if x ∈ H then σ x else default) ?_).trans (Ex_congr' ?_))
  --> ⊢ ∀ (σ : V → S), (∀ x ∉ H, σ x = default) → f σ = f fun x => if x ∈ H then (id ∘ σ) x else default
  · intro σ h; congr; /-> σ : V → S;  h : ∀ x ∉ H, σ x = default  ⊢ σ = fun x => if x ∈ H then (id ∘ σ) x else default -/ grind
  --> ⊢ Dep H fun σ => f fun x => if x ∈ H then σ x else default
  · intro σ τ h; /-> σ τ : V → S;  h : ∀ x ∈ H, σ x = τ x  ⊢ (fun σ => …) σ = (fun σ => f fun x => if x ∈ H then σ x else default) τ -/ simp +contextual [h]
  --> ⊢ ∀ (σ : V → S'), (∀ x ∉ H, σ x = default) → (f fun x => if x ∈ H then (κ ∘ σ) x else default) = f fun x => κ (σ x)
  · intro σ h; congr; /-> σ : V → S';  h : ∀ x ∉ H, σ x = default  ⊢ (fun x => if x ∈ H then (κ ∘ σ) x else default) = fun x => κ (σ x) -/ grind

def eds (r : V → V → Prop) (H : Finset V) : Finset (V × V) := (H ×ˢ H).filter fun e => r e.1 e.2
@[grind =] lemma mem_eds {r : V → V → Prop} {H e} : e ∈ eds r H ↔ e.1 ∈ H ∧ e.2 ∈ H ∧ r e.1 e.2 := by simp [eds, and_assoc]
def PK (K : X → X → ℝ) (G : Finset (V × V)) (σ : V → X) : ℝ := ∏ e ∈ G, K (σ e.1) (σ e.2)
def Zg (μ : S → ℝ) (K : S → S → ℝ) (r : V → V → Prop) (H : Finset V) : ℝ := Ex (fun _ => μ) H (PK K (eds r H))
def wG (μ : S → ℝ) (K : S → S → ℝ) (H : Finset V) (G : Finset (V × V)) : ℝ := Ex (fun _ => μ) H (PK (K · · - 1) G)
def Lk (G : Finset (V × V)) (x y : V) : Prop := ∀ s : V → Prop, (∀ e ∈ G, s e.1 ↔ s e.2) → (s x ↔ s y)
def Conn (A : Finset V) (G : Finset (V × V)) : Prop := ∀ x ∈ A, ∀ y ∈ A, Lk G x y
def Wg (μ : S → ℝ) (K : S → S → ℝ) (r : V → V → Prop) (A : Finset V) : ℝ :=
  ∑ G ∈ (eds r A).powerset, ind (Conn A G) * wG μ K A G
def On (H : Finset V) (G : Finset (V × V)) : Prop := ∀ e ∈ G, e.1 ∈ H ∧ e.2 ∈ H

variable {μ : S → ℝ} {K : S → S → ℝ} {r : V → V → Prop} {H A : Finset V} {G G' : Finset (V × V)} {x y z : V}
lemma Lk.rfl : Lk G x x := fun _ _ => Iff.rfl
lemma Lk.symm (h : Lk G x y) : Lk G y x := fun s e => (h s e).symm
lemma Lk.trans (h : Lk G x y) (k : Lk G y z) : Lk G x z := fun s e => (h s e).trans (k s e)
lemma Lk.edge {e} (h : e ∈ G) : Lk G e.1 e.2 := fun _ k => k e h
lemma Lk.mono (h : Lk G x y) (i : G ⊆ G') : Lk G' x y := fun s k => h s fun e he => k e (i he)
lemma Lk.eq (h : Lk G x y) (f : V → X) (k : ∀ e ∈ G, f e.1 = f e.2) : f x = f y := (h (f · = f y) (by grind)).2 (Eq.refl _)
lemma Lk.step {e} (h : e ∈ G) : Lk G x e.1 ↔ Lk G x e.2 := ⟨(·.trans (.edge h)), (·.trans (Lk.edge h).symm)⟩
lemma on_eds (h : G ⊆ eds r H) : On H G := fun e he => by have := h he; /-> this : e ∈ eds r H  ⊢ e.1 ∈ H ∧ e.2 ∈ H -/ grind
lemma PK_dep (K : X → X → ℝ) (h : On H G) : Dep H (PK K G) := fun σ τ k => prod_congr rfl fun e he => by
  --> ⊢ K (σ e.1) (σ e.2) = K (τ e.1) (τ e.2)
  rw [k _ (h e he).1, k _ (h e he).2]
lemma PK_expand (K : X → X → ℝ) (σ : V → X) : PK K G σ = ∑ G ∈ G.powerset, PK (K · · - 1) G σ := by
  simp [PK, ← prod_one_add]
lemma Zg_expand : Zg μ K r H = ∑ G ∈ (eds r H).powerset, wG μ K H G := (Ex_congr (PK_expand K)).trans (Ex_sum _ _)
@[simp] lemma Zg_empty : Zg μ K r ∅ = 1 := by simp [Zg, PK, eds]
lemma sum_ind (s : Finset ι) (p : ι → Prop) [DecidablePred p] (f : ι → ℝ) : ∑ i ∈ s, ind (p i) * f i = ∑ i ∈ s with p i, f i := by
  simp [ind_eq, sum_filter]

lemma Wg_mul (hx : x ∈ A) (hA : A ⊆ H) :
    Wg μ K r A * Zg μ K r (H \ A) = ∑ G ∈ (eds r H).powerset with H.filter (Lk G x) = A, wG μ K H G := by
  rw [Wg, Zg_expand, sum_ind, sum_mul_sum, ← sum_product']
  --> ⊢ ∑ x ∈ {i ∈ (eds r A).powerset | Conn A i} ×ˢ (eds r (H \ A)).powerset, wG μ K A x.1 * wG μ K (H \ A) x.2 = …
  have cl (G) (h : G ⊆ eds r H) (k : H.filter (Lk G x) = A) (e) (he : e ∈ G) : e.1 ∈ A ↔ e.2 ∈ A := by
    simp [← k, on_eds h e he, Lk.step he]
  refine sum_nbij' (fun p => p.1 ∪ p.2) (fun G => (G ∩ eds r A, G \ eds r A)) ?_ ?_ ?_ (by grind) ?_
  --> ⊢ ∀ a ∈ …, a.1 ∪ a.2 ∈ {G ∈ (eds r H).powerset | filter (Lk G x) H = A}
  all_goals simp only [mem_product, mem_filter, mem_powerset, Prod.forall, and_imp]
  --> ⊢ ∀ (a b : Finset (V × V)), a ⊆ eds r A → Conn A a → b ⊆ eds r (H \ A) → a ∪ b ⊆ eds r H ∧ {x_1 ∈ H | Lk (a ∪ b) x x_1} = A
  · intro G G' a c b
    --> G G' : Finset (V × V);  a : G ⊆ eds r A;  c : Conn A G;  b : G' ⊆ eds r (H \ A)
    --> ⊢ G ∪ G' ⊆ eds r H ∧ {x_1 ∈ H | Lk (G ∪ G') x x_1} = A
    refine ⟨by grind, ?_⟩
    --> ⊢ {x_1 ∈ H | Lk (G ∪ G') x x_1} = A
    ext y; rw [mem_filter]
    --> y : V  ⊢ y ∈ H ∧ Lk (G ∪ G') x y ↔ y ∈ A
    exact ⟨fun h => (h.2 (· ∈ A) (by grind)).1 hx, fun h => ⟨hA h, (c x hx y h).mono subset_union_left⟩⟩
  --> ⊢ ∀ a ⊆ eds r H, filter (Lk a x) H = A → (a ∩ eds r A ⊆ eds r A ∧ Conn A (a ∩ eds r A)) ∧ a \ eds r A ⊆ eds r (H \ A)
  · intro G h k
    --> G : Finset (V × V);  h : G ⊆ eds r H;  k : filter (Lk G x) H = A
    --> ⊢ (G ∩ eds r A ⊆ eds r A ∧ Conn A (G ∩ eds r A)) ∧ G \ eds r A ⊆ eds r (H \ A)
    have c := cl G h k
    --> c : ∀ e ∈ G, e.1 ∈ A ↔ e.2 ∈ A
    have this (y) (hy : y ∈ A) : Lk (G ∩ eds r A) x y :=
      ((mem_filter.1 (k ▸ hy)).2 (fun y => y ∈ A → Lk (G ∩ eds r A) x y) fun e he =>
        imp_congr_ctx (c e he) fun _ => Lk.step (by grind)).1 (fun _ => .rfl) hy
    exact ⟨⟨inter_subset_right, fun y hy z hz => (this y hy).symm.trans (this z hz)⟩, by clear k cl; /-> ⊢ G \ eds r A ⊆ eds r (H \ A) -/ grind⟩
  --> ⊢ ∀ (a b : Finset (V × V)), a ⊆ eds r A → Conn A a → b ⊆ eds r (H \ A) → ((a ∪ b) ∩ eds r A, (a ∪ b) \ eds r A) = (a, b)
  · intro G G' a c b; /-> G G' : Finset (V × V);  a : G ⊆ eds r A;  c : Conn A G;  b : G' ⊆ eds r (H \ A)  ⊢ ((G ∪ G') ∩ eds r A, (G ∪ G') \ eds r A) = (G, G') -/ congr 1 <;> grind
  --> ⊢ ∀ (a b : Finset (V × V)), a ⊆ eds r A → Conn A a → b ⊆ eds r (H \ A) → wG μ K A a * wG μ K (H \ A) b = wG μ K H (a ∪ b)
  · intro G G' a c b
    --> G G' : Finset (V × V);  a : G ⊆ eds r A;  c : Conn A G;  b : G' ⊆ eds r (H \ A)
    --> ⊢ wG μ K A G * wG μ K (H \ A) G' = wG μ K H (G ∪ G')
    rw [wG, wG, ← Ex_indep disjoint_sdiff (PK_dep _ (on_eds a)) (PK_dep _ (on_eds b)), union_sdiff_of_subset hA]
    --> ⊢ (Ex (fun x => μ) H fun σ => PK (fun x1 x2 => K x1 x2 - 1) G σ * PK (fun x1 x2 => K x1 x2 - 1) G' σ) = wG μ K H (G ∪ G')
    exact Ex_congr fun σ => (prod_union (by grind [disjoint_left])).symm

lemma Wg_sum (p : Finset V → Prop) (hp : ∀ A, p A → x ∈ A) : ∑ A ∈ H.powerset, ind (p A) * (Wg μ K r A * Zg μ K r (H \ A)) =
    ∑ G ∈ (eds r H).powerset, ind (p (H.filter (Lk G x))) * wG μ K H G := by
  rw [← sum_fiberwise_of_maps_to (g := fun G => H.filter (Lk G x)) (t := H.powerset) (by simp)]
  --> ⊢ … = ∑ j ∈ H.powerset, ∑ i ∈ (eds r H).powerset with filter (Lk i x) H = j, ind (p (filter (Lk i x) H)) * wG μ K H i
  refine sum_congr rfl fun A hA => ?_
  --> A : Finset V;  hA : A ∈ H.powerset  ⊢ … = ∑ i ∈ (eds r H).powerset with filter (Lk i x) H = A, …
  rw [sum_congr rfl fun G hG => by rw [(mem_filter.1 hG).2], ← mul_sum]
  --> ⊢ … = ind (p A) * ∑ i ∈ (eds r H).powerset with filter (Lk i x) H = A, wG μ K H i
  by_cases h : p A
  --> h : p A
  · rw [Wg_mul (hp A h) (mem_powerset.1 hA)]
  --> h : ¬p A
  · simp [h]

lemma Zg_rec (hx : x ∈ H) : Zg μ K r H = ∑ A ∈ H.powerset, ind (x ∈ A) * (Wg μ K r A * Zg μ K r (H \ A)) := by
  rw [Wg_sum (x ∈ ·) fun _ => id, Zg_expand]; /-> ⊢ ∑ G ∈ (eds r H).powerset, wG μ K H G = ∑ G ∈ (eds r H).powerset, ind (x ∈ filter (Lk G x) H) * wG μ K H G -/ simp [hx, Lk.rfl]

lemma Wg_single (h1 : ∑ a, μ a = 1) (hr : ¬r x x) : Wg μ K r {x} = 1 := by
  have : eds r {x} = ∅ := by grind
  simp [Wg, this, Conn, Lk.rfl]; /-> ⊢ wG μ K {x} ∅ = 1 -/ exact Ex_const (fun _ => h1) 1

def Emb (r : V → V → Prop) (r' : V' → V' → Prop) (φ : V → V') (H : Finset V) : Prop :=
  ∀ x ∈ H, ∀ y ∈ H, (φ x = φ y → x = y) ∧ (r' (φ x) (φ y) ↔ r x y)
variable {r' : V' → V' → Prop} {φ : V → V'}
lemma Emb.mono (h : Emb r r' φ H) (s : A ⊆ H) : Emb r r' φ A := fun x hx y hy => h x (s hx) y (s hy)
lemma Emb.inj (h : Emb r r' φ H) : Set.InjOn φ H := fun x hx y hy => (h x hx y hy).1
lemma Zg_image (h : Emb r r' φ H) : Zg μ K r' (H.image φ) = Zg μ K r H := by
  rw [Zg, Zg, ← Ex_image (fun _ => μ) φ h.inj (PK_dep _ (on_eds Subset.rfl))]
  --> ⊢ Ex (fun x => μ) (image φ H) (PK K (eds r' (image φ H))) = Ex (fun x => μ) (image φ H) fun σ => PK K (eds r H) (σ ∘ φ)
  refine Ex_congr fun σ => (prod_bij (fun e _ => (φ e.1, φ e.2)) ?_ ?_ ?_ fun _ _ => rfl).symm
  --> σ : V' → S  ⊢ ∀ a ∈ eds r H, (φ a.1, φ a.2) ∈ eds r' (image φ H)
  all_goals unfold Emb at h; simp only [Prod.forall, Prod.exists, mem_eds, mem_image, Prod.mk.injEq]; grind
lemma sum_powerset_image (h : Set.InjOn φ H) (f : Finset V' → ℝ) :
    ∑ A ∈ (H.image φ).powerset, f A = ∑ A ∈ H.powerset, f (A.image φ) := by
  rw [powerset_image, sum_image (image_injOn_powerset_of_injOn h)]
lemma mem_image_of_injOn (h : Set.InjOn φ H) (hA : A ⊆ H) (hx : x ∈ H) : φ x ∈ A.image φ ↔ x ∈ A := by
  simpa using h.mem_image_iff hA hx
lemma Wg_image (h : Emb r r' φ H) : Wg μ K r' (H.image φ) = Wg μ K r H := by
  induction H using Finset.strongInduction with | _ H ih
  --> ih : ∀ t ⊂ H, Emb r r' φ t → Wg μ K r' (image φ t) = Wg μ K r t
  obtain rfl | ⟨x, hx⟩ := H.eq_empty_or_nonempty
  --> ih : ∀ t ⊂ ∅, Emb r r' φ t → Wg μ K r' (image φ t) = Wg μ K r t;  h : Emb r r' φ ∅
  --> ⊢ Wg μ K r' (image φ ∅) = Wg μ K r ∅
  · simp [Wg, eds, Conn, wG, PK]
  --> x : V;  hx : x ∈ H
  have := Zg_image (μ := μ) (K := K) h
  --> this : Zg μ K r' (image φ H) = Zg μ K r H
  rw [Zg_rec hx, Zg_rec (mem_image_of_mem φ hx), sum_powerset_image h.inj, ← sub_eq_zero, ← sum_sub_distrib, sum_eq_single H] at this
  --> this : ind (φ x ∈ image φ H) * (Wg μ K r' (image φ H) * Zg μ K r' (image φ H \ image φ H)) - ind (x ∈ H) * (Wg μ K r H * Zg μ K r (H \ H)) = 0
  · simpa only [hx, mem_image_of_mem φ hx, ind_true, one_mul, Finset.sdiff_self, Zg_empty, mul_one, sub_eq_zero] using this
  --> this : ∑ x_1 ∈ H.powerset, (ind (φ x ∈ image φ x_1) * (Wg μ K r' (image φ x_1) * Zg μ K r' (image φ H \ image φ x_1)) - ind (x ∈ x_1) * (Wg μ K r x_1 * Zg μ K r (H \ x_1))) = 0
  --> ⊢ ∀ b ∈ H.powerset, b ≠ H → ind (φ x ∈ image φ b) * (Wg μ K r' (image φ b) * Zg μ K r' (image φ H \ image φ b)) - ind (x ∈ b) * (Wg μ K r b * Zg μ K r (H \ b)) = 0
  · intro A hA n
    --> A : Finset V;  hA : A ∈ H.powerset;  n : A ≠ H
    --> ⊢ ind (φ x ∈ image φ A) * (Wg μ K r' (image φ A) * Zg μ K r' (image φ H \ image φ A)) - ind (x ∈ A) * (Wg μ K r A * Zg μ K r (H \ A)) = 0
    rw [mem_powerset] at hA
    --> hA : A ⊆ H
    rw [ih A (hA.ssubset_of_ne n) (h.mono hA), ← image_sdiff_of_injOn h.inj hA, Zg_image (h.mono sdiff_subset),
      mem_image_of_injOn h.inj hA hx, sub_self]
  --> this : ∑ x_1 ∈ H.powerset, (ind (φ x ∈ image φ x_1) * (Wg μ K r' (image φ x_1) * Zg μ K r' (image φ H \ image φ x_1)) - ind (x ∈ x_1) * (Wg μ K r x_1 * Zg μ K r (H \ x_1))) = 0
  --> ⊢ H ∉ H.powerset → ind (φ x ∈ image φ H) * (Wg μ K r' (image φ H) * Zg μ K r' (image φ H \ image φ H)) - ind (x ∈ H) * (Wg μ K r H * Zg μ K r (H \ H)) = 0
  · simp

def deg (G : Finset (V × V)) (x : V) : ℕ := ∑ e ∈ G, ((if e.1 = x then 1 else 0) + if e.2 = x then 1 else 0)
lemma prod_deg (h : On H G) (f : V → ℝ) : ∏ e ∈ G, f e.1 * f e.2 = ∏ x ∈ H, f x ^ deg G x := by
  simp only [deg, ← prod_pow_eq_pow_sum]
  --> ⊢ ∏ e ∈ G, f e.1 * f e.2 = ∏ x ∈ H, ∏ i ∈ G, f x ^ ((if i.1 = x then 1 else 0) + if i.2 = x then 1 else 0)
  rw [prod_comm]
  --> ⊢ ∏ e ∈ G, f e.1 * f e.2 = ∏ y ∈ G, ∏ x ∈ H, f x ^ ((if y.1 = x then 1 else 0) + if y.2 = x then 1 else 0)
  refine prod_congr rfl fun e he => ?_
  --> e : V × V;  he : e ∈ G
  --> ⊢ f e.1 * f e.2 = ∏ x ∈ H, f x ^ ((if e.1 = x then 1 else 0) + if e.2 = x then 1 else 0)
  simp only [pow_add, prod_mul_distrib]; /-> ⊢ f e.1 * f e.2 = (∏ x ∈ H, f x ^ if e.1 = x then 1 else 0) * ∏ x ∈ H, f x ^ if e.2 = x then 1 else 0 -/ simp [h e he]

def Zm (μ : S → ℝ) (d : V → ℕ) (f : (V → S) → ℝ) : Prop :=
  ∀ x σ, (d x = 0 → ∀ a, f (update σ x a) = f σ) ∧ (d x = 1 → ∑ a, μ a * f (update σ x a) = 0)
variable {d d' : V → ℕ} {f g : (V → S) → ℝ}
lemma Zm.mul (h : Zm μ d f) (k : Zm μ d' g) : Zm μ (fun x => d x + d' x) fun σ => f σ * g σ := fun x σ => by
  --> ⊢ ((fun x => d x + d' x) x = 0 → ∀ (a : S), (fun σ => f σ * g σ) (update σ x a) = (fun σ => f σ * g σ) σ) ∧ ((fun x => d x + d' x) x = 1 → ∑ a, μ a * (fun σ => f σ * g σ) (update σ x a) = 0)
  refine ⟨by simp +contextual [(h x σ).1, (k x σ).1], fun e => ?_⟩
  --> e : (fun x => d x + d' x) x = 1  ⊢ ∑ a, μ a * (fun σ => f σ * g σ) (update σ x a) = 0
  obtain e | e := Nat.add_eq_one_iff.1 e
  --> e : d x = 0 ∧ d' x = 1
  · simp [(h x σ).1 e.1, mul_left_comm (μ _), ← mul_sum, (k x σ).2 e.2]
  --> e : d x = 1 ∧ d' x = 0
  · simp [(k x σ).1 e.2, ← mul_assoc, ← sum_mul, (h x σ).2 e.1]
lemma Zm.edge (hs : ∀ a b, K a b = K b a) (h : ∀ b, ∑ a, μ a * K a b = 0) (x y : V) :
    Zm μ (fun z => (if x = z then 1 else 0) + if y = z then 1 else 0) fun σ => K (σ x) (σ y) := fun z σ => by
  --> ⊢ ((fun z => (if x = z then 1 else 0) + if y = z then 1 else 0) z = 0 → ∀ (a : S), (fun σ => K (σ x) (σ y)) (update σ z a) = (fun σ => K (σ x) (σ y)) σ) ∧ ((fun z => (if x = z then 1 else 0) + if y = z then 1 else 0) z = 1 → ∑ a, μ a * (fun σ => K (σ x) (σ y)) (update σ z a) = 0)
  by_cases a : x = z <;> by_cases b : y = z <;> simp [a, b, h]
  --> a : ¬x = z;  b : y = z  ⊢ ∑ x_1, μ x_1 * K (σ x) x_1 = 0
  simp [hs (σ x), h]
lemma Zm.PK (hs : ∀ a b, K a b = K b a) (h : ∀ b, ∑ a, μ a * K a b = 0) (G : Finset (V × V)) : Zm μ (deg G) (PK K G) := by
  unfold deg P.PK
  --> ⊢ Zm μ (fun x => ∑ e ∈ G, ((if e.1 = x then 1 else 0) + if e.2 = x then 1 else 0)) fun σ => ∏ e ∈ G, K (σ e.1) (σ e.2)
  induction G using Finset.induction with
  --> ⊢ Zm μ (fun x => ∑ e ∈ ∅, …) fun σ => ∏ e ∈ ∅, K (σ e.1) (σ e.2)
  | empty => simp [Zm]
  --> e : V × V;  he : e ∉ G
  --> ih : Zm μ (fun x => ∑ e ∈ G, ((if e.1 = x then 1 else 0) + if e.2 = x then 1 else 0)) fun σ => ∏ e ∈ G, K (σ e.1) (σ e.2)
  --> ⊢ Zm μ (fun x => ∑ e ∈ insert e G, …) fun σ => ∏ e ∈ insert e G, K (σ e.1) (σ e.2)
  | insert e G he ih => simpa only [sum_insert he, prod_insert he] using (Zm.edge hs h e.1 e.2).mul ih
lemma Zm.zero (h : Zm μ d f) (hx : x ∈ H) (e : d x = 1) : Ex (fun _ => μ) H f = 0 := by
  rw [← insert_erase hx, Ex_insert (by simp)]; /-> ⊢ (Ex (fun x => μ) (H.erase x) fun σ => ∑ a, μ a * f (update σ x a)) = 0 -/ simp [fun σ => (h x σ).2 e]

variable {m : ℕ} [NeZero m]
def CC (c c' : ZMod m) : ℝ := m * ind (c = c') - 1
lemma CC_comm (c c' : ZMod m) : CC c c' = CC c' c := by simp [CC, eq_comm]
@[simp] lemma CC_sum (c' : ZMod m) : ∑ c, CC c c' = 0 := by simp [CC, ind_eq]
def dvg (G : Finset (V × V)) (f : V × V → ZMod m) (x : V) : ZMod m :=
  ∑ e ∈ G, ((if e.1 = x then f e else 0) - if e.2 = x then f e else 0)
def NF (m : ℕ) [NeZero m] (H : Finset V) (G : Finset (V × V)) (b : V → ZMod m) : ℝ :=
  Ex (fun _ j => ind (j ≠ 0)) G fun f => ind (∀ x ∈ H, b x + dvg G f x = 0)
lemma NF_nonneg (b) : 0 ≤ NF m H G b := Ex_nonneg (by simp) (by simp)
lemma NF_empty (b) : NF m H ∅ b = ind (∀ x ∈ H, b x = 0) := by simp [NF, dvg]
lemma NF_insert {e} (h : e ∉ G) (b) : NF m H (insert e G) b =
    ∑ j, ind (j ≠ 0) * NF m H G fun x => b x + ((if e.1 = x then j else 0) - if e.2 = x then j else 0) := by
  simp only [NF, Ex_insert' h, dvg, sum_insert h, update_self, add_assoc]
  congr! 12 <;> grind

lemma flow_formula (h : On H G) : Ex (fun _ (_ : ZMod m) => (m : ℝ)⁻¹) H (PK CC G) = NF m H G 0 := by
  obtain ⟨ψ, p0, p1⟩ : ∃ ψ : ZMod m → ℝ, ψ 0 = 1 ∧ ∀ u c, ∑ j, ψ (u + j * c) = ψ u * (m * ind (c = 0)) := by
    refine ⟨fun u => (ZMod.stdAddChar u).re, by simp, fun u c => ?_⟩
    --> u c : ZMod m
    --> ⊢ ∑ j, (fun u => (ZMod.stdAddChar u).re) (u + j * c) = (fun u => (ZMod.stdAddChar u).re) u * (↑m * ind (c = 0))
    simp only [← Complex.re_sum, AddChar.map_add_eq_mul, ← mul_sum, AddChar.sum_mulShift _ (ZMod.isPrimitive_stdAddChar m)]
    --> ⊢ (ZMod.stdAddChar u * ↑(if c = 0 then Fintype.card (ZMod m) else 0)).re = (ZMod.stdAddChar u).re * (↑m * ind (c = 0))
    by_cases h : c = 0 <;> simp [h]
  suffices ∀ b, Ex (fun _ _ => (m : ℝ)⁻¹) H (fun c => ψ (∑ x ∈ H, c x * b x) * PK CC G c) = NF m H G b by simpa [p0] using this 0
  --> ⊢ ∀ (b : V → ZMod m), (Ex (fun x x_1 => (↑m)⁻¹) H fun c => ψ (∑ x ∈ H, c x * b x) * PK CC G c) = NF m H G b
  intro b
  --> b : V → ZMod m
  induction G using Finset.induction generalizing b with
  | empty =>
    --> h : On H ∅  ⊢ (Ex (fun x x_1 => (↑m)⁻¹) H fun c => ψ (∑ x ∈ H, c x * b x) * PK CC ∅ c) = NF m H ∅ b
    simp only [NF_empty, PK, prod_empty, mul_one]
    --> ⊢ (Ex (fun x x_1 => (↑m)⁻¹) H fun c => ψ (∑ x ∈ H, c x * b x)) = ind (∀ x ∈ H, b x = 0)
    clear h
    induction H using Finset.induction with
    --> ⊢ (Ex (fun x x_1 => (↑m)⁻¹) ∅ fun c => ψ (∑ x ∈ ∅, c x * b x)) = ind (∀ x ∈ ∅, b x = 0)
    | empty => simp [p0]
    | insert x H hx ih =>
      --> x : V;  hx : x ∉ H
      --> ih : (Ex (fun x x_1 => (↑m)⁻¹) H fun c => ψ (∑ x ∈ H, c x * b x)) = ind (∀ x ∈ H, b x = 0)
      --> ⊢ (Ex (fun x x_1 => (↑m)⁻¹) (insert x H) fun c => ψ (∑ x ∈ insert x H, c x * b x)) = ind (∀ x_1 ∈ insert x H, b x_1 = 0)
      rw [Ex_insert hx, forall_mem_insert, ind_and, ← ih, ← Ex_cmul]
      --> ⊢ (Ex (fun x x_1 => (↑m)⁻¹) H fun σ => ∑ a, (↑m)⁻¹ * ψ (∑ x_1 ∈ insert x H, update σ x a x_1 * b x_1)) = Ex (fun x x_1 => (↑m)⁻¹) H fun σ => ind (b x = 0) * ψ (∑ x ∈ H, σ x * b x)
      refine Ex_congr fun c => ?_
      --> c : V → ZMod m
      --> ⊢ ∑ a, (↑m)⁻¹ * ψ (∑ x_1 ∈ insert x H, update c x a x_1 * b x_1) = ind (b x = 0) * ψ (∑ x ∈ H, c x * b x)
      have this (a) : ∑ y ∈ H, update c x a y * b y = ∑ y ∈ H, c y * b y := sum_congr rfl (by grind)
      simp only [sum_insert hx, this, update_self, ← mul_sum, add_comm (_ * b x), p1]
      --> ⊢ (↑m)⁻¹ * (ψ (∑ y ∈ H, c y * b y) * (↑m * ind (b x = 0))) = ind (b x = 0) * ψ (∑ y ∈ H, c y * b y)
      field_simp [NeZero.ne]
  | insert e G he ih =>
    --> e : V × V;  he : e ∉ G
    --> ih : On H G → ∀ (b : V → ZMod m), (Ex (fun x x_1 => (↑m)⁻¹) H fun c => ψ (∑ x ∈ H, c x * b x) * PK CC G c) = NF m H G b
    --> h : On H (insert e G)
    --> ⊢ (Ex (fun x x_1 => (↑m)⁻¹) H fun c => ψ (∑ x ∈ H, c x * b x) * PK CC (insert e G) c) = NF m H (insert e G) b
    rw [On, forall_mem_insert] at h
    --> h : (e.1 ∈ H ∧ e.2 ∈ H) ∧ ∀ x ∈ G, x.1 ∈ H ∧ x.2 ∈ H
    simp only [NF_insert he, ← ih h.2, ← Ex_cmul, ← Ex_sum]
    --> ⊢ … = Ex (fun x x_1 => (↑m)⁻¹) H fun σ => ∑ i, ind (i ≠ 0) * (ψ (∑ x ∈ H, σ x * (b x + ((if e.1 = x then i else 0) - if e.2 = x then i else 0))) * PK CC G σ)
    refine Ex_congr fun c => ?_
    --> c : V → ZMod m  ⊢ … = ∑ i, ind (i ≠ 0) * (ψ (∑ x ∈ H, c x * …) * PK CC G c)
    have this (j) : ∑ x ∈ H, c x * (b x + ((if e.1 = x then j else 0) - if e.2 = x then j else 0)) =
        ∑ x ∈ H, c x * b x + j * (c e.1 - c e.2) := by simp [mul_add, mul_sub, sum_add_distrib, h.1]; /-> ⊢ c e.1 * j - c e.2 * j = j * c e.1 - j * c e.2 -/ ring
    simp only [this, ← mul_assoc, ← sum_mul, ind_not, sub_mul, sum_sub_distrib, one_mul, p1]
    --> ⊢ … = ψ (∑ x ∈ H, c x * b x) * ↑m * ind (c e.1 - c e.2 = 0) * PK CC G c - (∑ i, ind (i = 0) * ψ (∑ x ∈ H, c x * b x + i * (c e.1 - c e.2))) * PK CC G c
    simp [PK, he, CC, sub_eq_zero, ind_eq (_ = (0 : ZMod m))]; /-> ⊢ ψ (∑ x ∈ H, c x * b x) * ((↑m * ind (c e.1 = c e.2) - 1) * ∏ e ∈ G, (↑m * ind (c e.1 = c e.2) - 1)) = ψ (∑ x ∈ H, c x * b x) * ↑m * ind (c e.1 = c e.2) * ∏ e ∈ G, (↑m * ind (c e.1 = c e.2) - 1) - ψ (∑ x ∈ H, c x * b x) * ∏ e ∈ G, (↑m * ind (c e.1 = c e.2) - 1) -/ ring

structure Model (m : ℕ) where (ρ η a t : ℝ)
abbrev St (m : ℕ) := Bool × ZMod m
def nn (b : Bool) : ℝ := if b then 1 else 0
@[simp] lemma nn_true : nn true = 1 := rfl
@[simp] lemma nn_false : nn false = 0 := rfl
@[simp] lemma nn_nonneg (b) : 0 ≤ nn b := by cases b <;> simp
namespace Model
variable (M : Model m)
def nu (b : Bool) : ℝ := if b then M.ρ else 1 - M.ρ
def s (b : Bool) : ℝ := if b then 1 else -M.η
def b : ℝ := (1 + M.a) * M.t
def mu (σ : St m) : ℝ := M.nu σ.1 * (m : ℝ)⁻¹
def k (σ τ : St m) : ℝ := 1 + (M.a * (M.s σ.1 * M.s τ.1) + M.b * (nn σ.1 * nn τ.1) * CC σ.2 τ.2)
def IsDis : Prop := M.ρ = 1 ∧ M.η = 0 ∧ M.a = 0
def IsOrd : Prop := (1 - M.ρ) * M.η = M.ρ ∧ 2 ≤ M.a
structure OK : Prop where
  (ρ0 : 0 ≤ M.ρ) (ρ1 : M.ρ ≤ 1) (η0 : 0 ≤ M.η) (η1 : M.η ≤ 1 / 20) (a0 : 0 ≤ M.a) (a1 : M.a ≤ 3)
  (t0 : 0 ≤ M.t) (t1 : M.t ≤ 1 / 10) (ph : M.IsDis ∨ M.IsOrd)
lemma mu_sum : ∑ a, M.mu a = 1 := by simp [Fintype.sum_prod_type, mu, nu]; field_simp [NeZero.ne]; /-> ⊢ M.ρ + (1 - M.ρ) = 1 -/ ring
lemma k_comm (σ τ) : M.k σ τ = M.k τ σ := by rw [k, k, CC_comm]; /-> ⊢ 1 + (M.a * (M.s σ.1 * M.s τ.1) + M.b * (nn σ.1 * nn τ.1) * CC τ.2 σ.2) = 1 + (M.a * (M.s τ.1 * M.s σ.1) + M.b * (nn τ.1 * nn σ.1) * CC τ.2 σ.2) -/ ring
def site (i j : ℕ) (φ : Bool → ℝ) : ℝ := ∑ n, M.nu n * (φ n * M.s n ^ i * nn n ^ j)

lemma expand (h : On H G) (φ : V → Bool → ℝ) : Ex (fun _ => M.mu) H (fun σ => (∏ x ∈ H, φ x (σ x).1) * PK (M.k · · - 1) G σ) =
    ∑ G' ∈ G.powerset, M.a ^ #G' * M.b ^ #(G \ G') * ((∏ x ∈ H, M.site (deg G' x) (deg (G \ G') x) (φ x)) * NF m H (G \ G') 0) := by
  simp only [PK, k, add_sub_cancel_left, prod_add, mul_sum, Ex_sum]
  --> ⊢ (∑ i ∈ G.powerset, Ex (fun x => M.mu) H fun σ => (∏ x ∈ H, φ x (σ x).1) * ((∏ i ∈ i, M.a * (M.s (σ i.1).1 * M.s (σ i.2).1)) * ∏ i ∈ G \ i, M.b * (nn (σ i.1).1 * nn (σ i.2).1) * CC (σ i.1).2 (σ i.2).2)) = …
  refine sum_congr rfl fun G' hG => ?_
  --> G' : Finset (V × V);  hG : G' ∈ G.powerset
  --> ⊢ (Ex (fun x => M.mu) H fun σ => (∏ x ∈ H, φ x (σ x).1) * ((∏ i ∈ G', …) * ∏ i ∈ G \ G', …)) = …
  have h1 : On H G' := fun e he => h e (mem_powerset.1 hG he)
  have h2 : On H (G \ G') := fun e he => h e (sdiff_subset he)
  refine (Ex_pair (μ := fun _ => M.nu) (fun _ (_ : ZMod m) => (m : ℝ)⁻¹) _).trans ?_
  --> ⊢ (Ex (fun x => M.nu) H fun σ => Ex (fun x x_1 => (↑m)⁻¹) H fun τ => (∏ x ∈ H, φ x ((fun x => (σ x, τ x)) x).1) * ((∏ i ∈ G', M.a * (M.s ((fun x => (σ x, τ x)) i.1).1 * M.s ((fun x => (σ x, τ x)) i.2).1)) * ∏ i ∈ G \ G', M.b * (nn ((fun x => (σ x, τ x)) i.1).1 * nn ((fun x => (σ x, τ x)) i.2).1) * CC ((fun x => (σ x, τ x)) i.1).2 ((fun x => (σ x, τ x)) i.2).2)) = …
  unfold site
  --> ⊢ … = M.a ^ #G' * M.b ^ #(G \ G') * ((∏ x ∈ H, ∑ n, M.nu n * (φ x n * M.s n ^ deg G' x * nn n ^ deg (G \ G') x)) * NF m H (G \ G') 0)
  rw [← flow_formula h2, ← Ex_prod (μ := fun _ => M.nu), ← Ex_mulc]
  --> ⊢ … = M.a ^ #G' * M.b ^ #(G \ G') * Ex (fun x => M.nu) H fun σ => (∏ x ∈ H, φ x (σ x) * M.s (σ x) ^ deg G' x * nn (σ x) ^ deg (G \ G') x) * Ex (fun x x_1 => (↑m)⁻¹) H (PK CC (G \ G'))
  simp only [← Ex_cmul]
  --> ⊢ (Ex (fun x => M.nu) H fun σ => Ex (fun x x_1 => (↑m)⁻¹) H fun τ => (∏ x ∈ H, φ x (σ x)) * ((∏ x ∈ G', M.a * (M.s (σ x.1) * M.s (σ x.2))) * ∏ x ∈ G \ G', M.b * (nn (σ x.1) * nn (σ x.2)) * CC (τ x.1) (τ x.2))) = Ex (fun x => M.nu) H fun σ => Ex (fun x x_1 => (↑m)⁻¹) H fun σ_1 => M.a ^ #G' * M.b ^ #(G \ G') * (… * PK CC (G \ G') σ_1)
  refine Ex_congr fun n => Ex_congr fun c => ?_
  --> n : V → Bool;  c : V → ZMod m
  --> ⊢ (∏ x ∈ H, φ x (n x)) * ((∏ x ∈ G', M.a * (M.s (n x.1) * M.s (n x.2))) * ∏ x ∈ G \ G', M.b * (nn (n x.1) * nn (n x.2)) * CC (c x.1) (c x.2)) = M.a ^ #G' * M.b ^ #(G \ G') * ((∏ x ∈ H, φ x (n x) * M.s (n x) ^ deg G' x * nn (n x) ^ deg (G \ G') x) * PK CC (G \ G') c)
  simp only [prod_mul_distrib, ← prod_deg h1, ← prod_deg h2, PK, prod_const]; /-> ⊢ (∏ x ∈ H, φ x (n x)) * (M.a ^ #G' * ((∏ x ∈ G', M.s (n x.1)) * ∏ x ∈ G', M.s (n x.2)) * (M.b ^ #(G \ G') * ((∏ x ∈ G \ G', nn (n x.1)) * ∏ x ∈ G \ G', nn (n x.2)) * ∏ x ∈ G \ G', CC (c x.1) (c x.2))) = M.a ^ #G' * M.b ^ #(G \ G') * ((∏ x ∈ H, φ x (n x)) * ((∏ x ∈ G', M.s (n x.1)) * ∏ x ∈ G', M.s (n x.2)) * ((∏ x ∈ G \ G', nn (n x.1)) * ∏ x ∈ G \ G', nn (n x.2)) * ∏ x ∈ G \ G', CC (c x.1) (c x.2)) -/ ring

variable {M} (ok : M.OK)
include ok
lemma OK.mu0 (σ) : 0 ≤ M.mu σ := mul_nonneg (by cases σ.1 <;> simp [nu, ok.ρ0, ok.ρ1]) (by positivity)
lemma OK.b0 : 0 ≤ M.b := by have := ok.a0; have := ok.t0; unfold b; /-> this✝ : 0 ≤ M.a;  this : 0 ≤ M.t  ⊢ 0 ≤ (1 + M.a) * M.t -/ positivity
lemma OK.b1 : M.b ≤ 2 / 5 := by cases ok; unfold b; /-> ρ0✝ : 0 ≤ M.ρ;  ρ1✝ : M.ρ ≤ 1;  η0✝ : 0 ≤ M.η;  η1✝ : M.η ≤ 1 / 20;  a0✝ : 0 ≤ M.a;  a1✝ : M.a ≤ 3;  t0✝ : 0 ≤ M.t;  t1✝ : M.t ≤ 1 / 10;  ph✝ : M.IsDis ∨ M.IsOrd  ⊢ (1 + M.a) * M.t ≤ 2 / 5 -/ nlinarith
lemma OK.k_sum (τ) : ∑ σ, M.mu σ * (M.k σ τ - 1) = 0 := by
  simp [Fintype.sum_prod_type, mu, k, ← mul_sum, sum_add_distrib, nu, s.eq_1 M true, s.eq_1 M false]
  --> ⊢ M.ρ * (↑m)⁻¹ * (↑m * (M.a * M.s τ.1)) + -((1 - M.ρ) * (↑m)⁻¹ * (↑m * (M.a * (M.η * M.s τ.1)))) = 0
  obtain h | h := ok.ph
  --> h : M.IsDis
  · simp [h.2.2]
  --> h : M.IsOrd
  · linear_combination -(m * (m : ℝ)⁻¹ * M.a * M.s τ.1) * h.1
lemma OK.k_ge (σ τ) : 1 / 2 ≤ M.k σ τ := by
  have : -1 ≤ CC σ.2 τ.2 := by simp [CC]; /-> ⊢ 0 ≤ ↑m * ind (σ.2 = τ.2) -/ positivity
  have := ok.b0; have := ok.b1
  --> this✝ : 0 ≤ M.b;  this : M.b ≤ 2 / 5
  cases ok; unfold k; /-> ρ0✝ : 0 ≤ M.ρ;  ρ1✝ : M.ρ ≤ 1;  η0✝ : 0 ≤ M.η;  η1✝ : M.η ≤ 1 / 20;  a0✝ : 0 ≤ M.a;  a1✝ : M.a ≤ 3;  t0✝ : 0 ≤ M.t;  t1✝ : M.t ≤ 1 / 10;  ph✝ : M.IsDis ∨ M.IsOrd  ⊢ 1 / 2 ≤ 1 + (M.a * (M.s σ.1 * M.s τ.1) + M.b * (nn σ.1 * nn τ.1) * CC σ.2 τ.2) -/ cases σ.1 <;> cases τ.1 <;> simp [s] <;> nlinarith [mul_self_nonneg M.η]
lemma OK.k0 (σ τ) : 0 ≤ M.k σ τ := by linarith [ok.k_ge σ τ]
lemma OK.pow_le (i j k : ℕ) (h : k ≤ i + j) : |(-M.η) ^ i * 0 ^ j| ≤ M.η ^ k := by
  have := ok.η0
  --> this : 0 ≤ M.η
  refine le_trans ?_ (pow_le_pow_of_le_one this (by linarith [ok.η1]) h)
  --> ⊢ |(-M.η) ^ i * 0 ^ j| ≤ M.η ^ (i + j)
  simp only [abs_mul, abs_pow, abs_neg, abs_zero, abs_of_nonneg this, pow_add]; /-> ⊢ M.η ^ i * 0 ^ j ≤ M.η ^ i * M.η ^ j -/ gcongr
lemma OK.site0 (i j) : 0 ≤ M.site i j fun _ => 1 := by
  by_cases h : i + j = 0
  --> h : i + j = 0
  · simp_all [site, nu]
  --> h : ¬i + j = 0
  have := (abs_le.1 (ok.pow_le i j 1 (by omega))).1
  --> this : -M.η ^ 1 ≤ (-M.η) ^ i * 0 ^ j
  simp [site, nu, s]
  --> ⊢ 0 ≤ M.ρ + (1 - M.ρ) * ((-M.η) ^ i * 0 ^ j)
  obtain h | h := ok.ph
  --> h : M.IsDis
  · simp [h.1]
  --> h : M.IsOrd
  · nlinarith [h.1, ok.ρ1]
lemma OK.wG0 (h : On H G) : 0 ≤ wG M.mu M.k H G := by
  have := M.expand h fun _ _ => 1
  --> this : (Ex (fun x => M.mu) H fun σ => (∏ x ∈ H, 1) * PK (fun x1 x2 => M.k x1 x2 - 1) G σ) = ∑ G' ∈ G.powerset, M.a ^ #G' * M.b ^ #(G \ G') * ((∏ x ∈ H, M.site (deg G' x) (deg (G \ G') x) fun x => 1) * NF m H (G \ G') 0)
  simp only [prod_const_one, one_mul] at this
  --> this : (Ex (fun x => M.mu) H fun σ => PK (fun x1 x2 => M.k x1 x2 - 1) G σ) = …
  exact this.ge.trans' (sum_nonneg fun _ _ => mul_nonneg (mul_nonneg (pow_nonneg ok.a0 _) (pow_nonneg ok.b0 _))
    (mul_nonneg (prod_nonneg fun _ _ => ok.site0 _ _) (NF_nonneg _)))
lemma OK.Wg0 : 0 ≤ Wg M.mu M.k r H := sum_nonneg fun G h => mul_nonneg (by simp) (ok.wG0 (on_eds (mem_powerset.1 h)))
lemma OK.wG_zero (hx : x ∈ H) (h : deg G x = 1) : wG M.mu M.k H G = 0 :=
  (Zm.PK (by simp [M.k_comm]) ok.k_sum G).zero hx h
lemma OK.Zg_mono (h : A ⊆ H) : Zg M.mu M.k r A ≤ Zg M.mu M.k r H := by
  rw [Zg_expand, Zg_expand]
  --> ⊢ ∑ G ∈ (eds r A).powerset, wG M.mu M.k A G ≤ ∑ G ∈ (eds r H).powerset, wG M.mu M.k H G
  refine le_trans ?_ (sum_le_sum_of_subset_of_nonneg (s := (eds r A).powerset) (powerset_mono.2 (by grind))
    fun G h _ => ok.wG0 (on_eds (mem_powerset.1 h)))
  --> ⊢ ∑ G ∈ (eds r A).powerset, wG M.mu M.k A G ≤ ∑ i ∈ (eds r A).powerset, wG M.mu M.k H i
  exact sum_le_sum fun G hG => (Ex_subset (fun _ => M.mu_sum) h (PK_dep _ (on_eds (mem_powerset.1 hG)))).ge
lemma OK.Zg1 : 1 ≤ Zg M.mu M.k r H := by simpa using ok.Zg_mono (r := r) (empty_subset H)
lemma OK.Zg0 : 0 < Zg M.mu M.k r H := one_pos.trans_le ok.Zg1
lemma OK.wG_pin (o : M.IsOrd) (h : On H G) (hA : A ⊆ H) (hd : ∀ x ∈ A, 2 ≤ deg G x) :
    wG M.mu M.k H G ≤ (1 + M.η) ^ #A * Ex (fun _ => M.mu) H fun σ => (∏ x ∈ A, nn (σ x).1) * PK (M.k · · - 1) G σ := by
  have a := M.expand h fun _ _ => 1
  --> a : (Ex (fun x => M.mu) H fun σ => (∏ x ∈ H, 1) * PK (fun x1 x2 => M.k x1 x2 - 1) G σ) = ∑ G' ∈ G.powerset, M.a ^ #G' * M.b ^ #(G \ G') * ((∏ x ∈ H, M.site (deg G' x) (deg (G \ G') x) fun x => 1) * NF m H (G \ G') 0)
  have b := M.expand h fun x n => if x ∈ A then (1 + M.η) * nn n else 1
  --> b : (Ex (fun x => M.mu) H fun σ => (∏ x ∈ H, if x ∈ A then (1 + M.η) * nn (σ x).1 else 1) * PK (fun x1 x2 => M.k x1 x2 - 1) G σ) = ∑ G' ∈ G.powerset, M.a ^ #G' * M.b ^ #(G \ G') * ((∏ x ∈ H, M.site (deg G' x) (deg (G \ G') x) fun n => if x ∈ A then (1 + M.η) * nn n else 1) * NF m H (G \ G') 0)
  simp only [prod_const_one, one_mul] at a
  --> a : (Ex (fun x => M.mu) H fun σ => PK (fun x1 x2 => M.k x1 x2 - 1) G σ) = …
  simp only [prod_ite_mem, inter_eq_right.2 hA, prod_mul_distrib, prod_const, mul_assoc (_ ^ #A), Ex_cmul] at b
  --> b : ((1 + M.η) ^ #A * Ex (fun x => M.mu) H fun σ => (∏ x ∈ A, nn (σ x).1) * PK (fun x1 x2 => M.k x1 x2 - 1) G σ) = …
  rw [b]; refine a.trans_le (sum_le_sum fun G' hG => ?_)
  --> G' : Finset (V × V);  hG : G' ∈ G.powerset
  --> ⊢ M.a ^ #G' * M.b ^ #(G \ G') * ((∏ x ∈ H, M.site (deg G' x) (deg (G \ G') x) fun x => 1) * NF m H (G \ G') 0) ≤ M.a ^ #G' * M.b ^ #(G \ G') * ((∏ x ∈ H, M.site (deg G' x) (deg (G \ G') x) fun n => if x ∈ A then (1 + M.η) * nn n else 1) * NF m H (G \ G') 0)
  have := ok.a0; have := ok.b0
  --> this✝ : 0 ≤ M.a;  this : 0 ≤ M.b
  gcongr with x
  --> ⊢ 0 ≤ NF m H (G \ G') 0
  · exact NF_nonneg _
  --> ⊢ ∀ i ∈ H, 0 ≤ M.site (deg G' i) (deg (G \ G') i) fun x => 1
  · exact fun _ _ => ok.site0 _ _
  --> x : V;  a✝ : x ∈ H  ⊢ (M.site (deg G' x) (deg (G \ G') x) fun x => 1) ≤ …
  by_cases hx : x ∈ A <;> simp [hx, site, nu, s]
  --> hx : x ∈ A  ⊢ M.ρ + (1 - M.ρ) * ((-M.η) ^ deg G' x * 0 ^ deg (G \ G') x) ≤ M.ρ * (1 + M.η)
  have := (abs_le.1 (ok.pow_le (deg G' x) (deg (G \ G') x) 2 ((hd x hx).trans (by
    --> ⊢ deg G x ≤ deg G' x + deg (G \ G') x
    rw [add_comm]; exact (sum_sdiff (mem_powerset.1 hG)).ge)))).2
  --> this : (-M.η) ^ deg G' x * 0 ^ deg (G \ G') x ≤ M.η ^ 2
  nlinarith [o.1, ok.ρ1, ok.η0]
end Model

end P
end
end

section -- P.GD


noncomputable section
namespace P
open Finset Function
open scoped Classical
set_option autoImplicit false
variable {R V S X ι : Type} [CommRing R] [Fintype S] [Inhabited S] [DecidableEq V]

lemma Ex_inj [Fintype ι] [DecidableEq ι] {μ : S → ℝ} (h1 : ∑ a, μ a = 1) {H : Finset V} {φ : ι → V} (h : Injective φ) (s : ∀ i, φ i ∈ H)
    (f : (ι → S) → ℝ) : Ex (fun _ => μ) H (fun σ => f fun i => σ (φ i)) = Ex (fun _ => μ) univ f :=
  (Ex_subset (fun _ => h1) (A := univ.image φ) (by grind) fun σ τ e => by simp at e; simp [e]).trans (Ex_image _ φ h.injOn dep_univ)
lemma Ex_one {μ : V → S → ℝ} {H} : Ex μ H (fun _ => 1) = ∏ x ∈ H, ∑ a, μ x a := by simpa using Ex_prod (μ := μ) (H := H) fun _ _ => 1
lemma Ex_out [Fintype V] {μ : V → S → ℝ} {H f} (h : Dep H f) : Ex μ univ f = Ex μ H f * ∏ x ∈ Hᶜ, ∑ a, μ x a := by
  simpa [Ex_one] using Ex_indep (μ := μ) (g := fun _ => 1) disjoint_compl_right h fun _ _ _ => rfl
lemma Ex_ae {μ : V → S → ℝ} {H f g} (hμ : ∀ x a, 0 ≤ μ x a) (h : ∀ σ : V → S, (∀ x ∈ H, μ x (σ x) ≠ 0) → f σ ≤ g σ) : Ex μ H f ≤ Ex μ H g :=
  sum_le_sum fun σ _ => by
    --> ⊢ (∏ x ∈ H, μ x (σ x)) * f σ ≤ (∏ x ∈ H, μ x (σ x)) * g σ
    by_cases e : ∏ x ∈ H, μ x (σ x) = 0
    --> e : ∏ x ∈ H, μ x (σ x) = 0
    · simp [e]
    --> e : ¬∏ x ∈ H, μ x (σ x) = 0
    · exact mul_le_mul_of_nonneg_left (h σ (prod_ne_zero_iff.1 e)) (prod_nonneg fun _ _ => hμ _ _)

abbrev Ed (R : Type) := Pt R × Fin 3
abbrev Pat := Dir → Bool
def tg (e : Ed R) : Pt R := e.1 + ee e.2
def leg (x : Pt R) (d : Dir) : Ed R := (if d.2 then x else x - ee d.1, d.1)
lemma ee_ne [Nontrivial R] (i) : (ee i : Pt R) ≠ 0 := by simp [ee]
lemma ee_inj [Nontrivial R] : Injective (ee : _ → Pt R) := fun i j h => by
  --> ⊢ i = j
  by_contra e; /-> e : ¬i = j  ⊢ False -/ simpa [ee_apply, e] using congrFun h i
lemma leg_inj [Nontrivial R] (x : Pt R) : Injective (leg x) := by
  rintro ⟨i, _ | _⟩ ⟨j, _ | _⟩ <;> simp [leg, ee_ne, eq_comm (a := x)]
lemma dv_inj (h2 : (2 : R) ≠ 0) : Injective (dv : _ → Pt R) := by
  have : (1 : R) ≠ 0 := fun h => h2 (by linear_combination 2 * h)
  have := neg_ne_zero.2 this
  --> this : -1 ≠ 0
  have : (-1 : R) ≠ 1 := fun h => h2 (by linear_combination -h)
  rintro ⟨i, _ | _⟩ ⟨j, _ | _⟩ h <;> have := congrFun h i <;> simp [ee_apply] at this <;> grind
def gau (J a b : ℝ) : ℝ := Real.exp (-J * (a - b) ^ 2)
@[simp] lemma gau0 (J a b) : 0 ≤ gau J a b := (Real.exp_pos _).le
@[simp] lemma gau_self (J a) : gau J a a = 1 := by simp [gau]
lemma gau_comm (J a b) : gau J a b = gau J b a := by unfold gau; /-> ⊢ Real.exp (-J * (a - b) ^ 2) = Real.exp (-J * (b - a) ^ 2) -/ ring_nf
lemma gau1 {J} (h : 0 ≤ J) (a b) : gau J a b ≤ 1 := by simp [gau]; /-> ⊢ 0 ≤ J * (a - b) ^ 2 -/ positivity
def bern (p : ℝ) (b : Bool) : ℝ := if b then p else 1 - p
lemma bern_sum (p) : ∑ b, bern p b = 1 := by simp [bern]
lemma bern0 {p} (h : 0 ≤ p) (k : p ≤ 1) (b) : 0 ≤ bern p b := by cases b <;> simpa [bern]
def Pr (p : ℝ) (ok : Pat → Prop) : ℝ := Ex (fun _ => bern p) univ fun b => ind (ok b)

class Lg (L : ℕ) : Prop where (ev : Even L) (big : 200 ≤ L)
variable {L : ℕ} [hL : Lg L]
instance lgFact : Fact (1 < L) := ⟨by have := hL.big; /-> this : 200 ≤ L  ⊢ 1 < L -/ omega⟩
lemma two_ne : (2 : ZMod L) ≠ 0 := fun h => by
  --> ⊢ False
  have := val_of (L := L) 2 (by have := hL.big; omega) h.symm; /-> this : ZMod.val 0 = 2 -/ simp at this

lemma prod_leg (f : Tor L → Dir → ℝ) : ∏ x, ∏ d, f x d = ∏ e : Ed (ZMod L), f e.1 (e.2, true) * f (tg e) (e.2, false) := by
  rw [prod_dir, Fintype.prod_prod_type]; /-> ⊢ ∏ x, ∏ i, f x (i, true) * f (x + ee i) (i, false) = ∏ x, ∏ y, f (x, y).1 ((x, y).2, true) * f (tg (x, y)) ((x, y).2, false) -/ rfl
lemma prod_six (f : Tor L → ℝ) : ∏ x, f x ^ 6 = ∏ e : Ed (ZMod L), f e.1 * f (tg e) := by simpa using prod_leg fun x _ => f x

lemma pat_finner {p : ℝ} (p0 : 0 ≤ p) (p1 : p ≤ 1) (I : Finset (Tor L)) (ok : Tor L → Pat → Prop) :
    Ex (fun _ => bern p) univ (fun ω => ∏ x ∈ I, ind (ok x fun d => ω (leg x d))) ≤ ∏ x ∈ I, √(Pr p (ok x)) := by
  refine finner two_pos (fun _ => bern0 p0 p1) (fun _ => bern_sum p) I (fun e => {e.1, tg e}) (fun _ => card_le_two) _ (by simp) ?_ _ (by simp) ?_
  --> ⊢ ∀ (x : Ed (ZMod L)), ∀ j ∉ {x.1, tg x}, ∀ (σ : Ed (ZMod L) → Bool) (a : Bool), ind (ok j fun d => update σ x a (leg j d)) = ind (ok j fun d => σ (leg j d))
  · intro e x h ω a
    --> e : Ed (ZMod L);  x : Tor L;  h : x ∉ {e.1, tg e};  ω : Ed (ZMod L) → Bool;  a : Bool
    --> ⊢ ind (ok x fun d => update ω e a (leg x d)) = ind (ok x fun d => ω (leg x d))
    congr 2; ext d; apply update_of_ne; rintro rfl; revert h; /-> d : Dir  ⊢ x ∉ {(leg x d).1, tg (leg x d)} → False -/ rcases d with ⟨i, _ | _⟩ <;> simp [leg, tg]
  --> ⊢ ∀ j ∈ I, (Ex (fun x => bern p) univ fun σ => ind (ok j fun d => σ (leg j d)) ^ 2) ≤ √(Pr p (ok j)) ^ 2
  · intro x _
    --> x : Tor L;  a✝ : x ∈ I
    --> ⊢ (Ex (fun x => bern p) univ fun σ => ind (ok x fun d => σ (leg x d)) ^ 2) ≤ √(Pr p (ok x)) ^ 2
    rw [Pr, Real.sq_sqrt (Ex_nonneg (fun _ => bern0 p0 p1) (by simp)), ← Ex_inj (bern_sum p) (leg_inj x) fun _ => mem_univ _]
    --> ⊢ … ≤ Ex (fun x => bern p) univ fun σ => ind (ok x fun i => σ (leg x i))
    exact (Ex_congr fun _ => by simp [sq, ← ind_and]).le

def K4 (ν : S → ℝ) (k : S → S → ℝ) (D : ℕ) : ℝ := Ex (fun _ : Fin 4 => ν) univ fun c => (∑ a, ν a * ∏ j, k (c j) a) ^ D

lemma low_degree {ν : S → ℝ} (h0 : ∀ a, 0 ≤ ν a) (h1 : ∑ a, ν a = 1) {k : S → S → ℝ} (k0 : ∀ a b, 0 ≤ k a b) (ks : ∀ a b, k a b = k b a)
    (ω : Ed (ZMod L) → Bool) {N : ℝ} (N0 : 0 ≤ N) (h : ∀ x, #{d | ω (leg x d)} ≤ 4 ∧ K4 ν k #{d | ω (leg x d)} ≤ N ^ 8) :
    Ex (fun _ => ν) univ (fun σ => ∏ e, if ω e then k (σ e.1) (σ (tg e)) else 1) ≤ ∏ _ : Tor L, N := by
  set Z := Ex (fun _ : Tor L => ν) univ _
  --> ⊢ Z ≤ ∏ x, N
  have key (A : Finset (Tor L)) (hA : ∀ x i, x + ee i ∈ A ↔ x ∉ A) : Z ≤ ∏ _ ∈ A, N ^ 2 := by
    have hB (x d) : x + dv d ∈ A ↔ x ∉ A := by
      rcases d with ⟨i, _ | _⟩
      --> i : Fin 3  ⊢ x + dv (i, false) ∈ A ↔ x ∉ A
      · have := hA (x + -ee i) i; rw [neg_add_cancel_right] at this; /-> this : x ∈ A ↔ x + -ee i ∉ A -/ simp [this]
      --> i : Fin 3  ⊢ x + dv (i, true) ∈ A ↔ x ∉ A
      · exact hA ..
    let f (x) (τ : Tor L → S) := ∑ a, ν a * ∏ d with ω (leg x d), k a (τ (x + dv d))
    refine le_of_eq_of_le ?_ (finner (H := Aᶜ) four_pos (fun _ => h0) (fun _ => h1) A (fun y => image (y + dv ·) {d | ω (leg y d)})
      (fun y => card_image_le.trans (h y).1) f (fun _ _ => sum_nonneg fun _ _ => mul_nonneg (h0 _) (prod_nonneg fun _ _ => k0 ..)) ?_ _ (fun _ => sq_nonneg N) ?_)
    --> ⊢ Z = Ex (fun x => ν) Aᶜ fun σ => ∏ j ∈ A, f j σ
    · unfold Z f; rw [← union_compl A, union_comm, Ex_union disjoint_compl_left]
      --> ⊢ (Ex (fun x => ν) Aᶜ fun σ => Ex (fun x => ν) A fun τ => ∏ e, if ω e = true then k ((fun x => if x ∈ Aᶜ then σ x else τ x) e.1) ((fun x => if x ∈ Aᶜ then σ x else τ x) (tg e)) else 1) = Ex (fun x => ν) Aᶜ fun σ => ∏ j ∈ A, ∑ a, ν a * ∏ d with ω (leg j d) = true, k a (σ (j + dv d))
      refine Ex_congr fun τ => ?_
      --> τ : Tor L → S
      --> ⊢ (Ex (fun x => ν) A fun τ_1 => ∏ e, if ω e = true then k ((fun x => if x ∈ Aᶜ then τ x else τ_1 x) e.1) ((fun x => if x ∈ Aᶜ then τ x else τ_1 x) (tg e)) else 1) = ∏ j ∈ A, ∑ a, ν a * ∏ d with ω (leg j d) = true, k a (τ (j + dv d))
      rw [← Ex_prod (μ := fun _ => ν)]
      --> ⊢ … = Ex (fun x => ν) A fun σ => ∏ x ∈ A, ∏ d with ω (leg x d) = true, k (σ x) (τ (x + dv d))
      refine Ex_congr fun σ => Eq.trans ?_ ((prod_leg fun x d => if x ∈ A then if ω (leg x d) then k (σ x) (τ (x + dv d)) else 1 else 1).symm.trans (by simp [prod_filter]))
      --> σ : Tor L → S
      --> ⊢ (∏ e, if ω e = true then k ((fun x => if x ∈ Aᶜ then τ x else σ x) e.1) ((fun x => if x ∈ Aᶜ then τ x else σ x) (tg e)) else 1) = ∏ e, (if e.1 ∈ A then if ω (leg e.1 (e.2, true)) = true then k (σ e.1) (τ (e.1 + dv (e.2, true))) else 1 else 1) * if tg e ∈ A then if ω (leg (tg e) (e.2, false)) = true then k (σ (tg e)) (τ (tg e + dv (e.2, false))) else 1 else 1
      refine prod_congr rfl fun e _ => ?_
      --> e : Ed (ZMod L);  x✝ : e ∈ univ  ⊢ (if ω e = true then … else 1) = …
      by_cases h : e.1 ∈ A <;> simp [h, tg, hA, leg, ks (τ _)]
    --> ⊢ ∀ (x j : Tor L), j ∉ image (fun x_1 => x + dv x_1) {d | ω (leg x d) = true} → ∀ (σ : Tor L → S) (a : S), f j (update σ x a) = f j σ
    · intro y x hx τ a
      --> y x : Tor L;  hx : x ∉ image (fun x => y + dv x) {d | ω (leg y d) = true};  τ : Tor L → S;  a : S
      --> ⊢ f x (update τ y a) = f x τ
      unfold f; congr! 4 with _ _ d hd
      --> a✝ : x✝ ∈ univ;  d : Dir;  hd : d ∈ {d | ω (leg x d) = true}
      --> ⊢ update τ y a (x + dv d) = τ (x + dv d)
      apply update_of_ne; rintro rfl
      --> hx : x ∉ image (fun x_1 => x + dv d + dv x_1) {d_1 | ω (leg (x + dv d) d_1) = true}  ⊢ False
      refine hx (mem_image.2 ⟨(d.1, !d.2), ?_⟩)
      --> ⊢ (d.1, !d.2) ∈ {d_1 | ω (leg (x + dv d) d_1) = true} ∧ x + dv d + dv (d.1, !d.2) = x
      rcases d with ⟨i, _ | _⟩ <;> simpa [leg, sub_eq_add_neg] using hd
    --> ⊢ ∀ j ∈ A, (Ex (fun x => ν) Aᶜ fun σ => f j σ ^ 4) ≤ (N ^ 2) ^ 4
    · intro x hx
      --> x : Tor L;  hx : x ∈ A  ⊢ (Ex (fun x => ν) Aᶜ fun σ => f x σ ^ 4) ≤ (N ^ 2) ^ 4
      rw [← pow_mul]; refine le_of_eq_of_le ?_ (h x).2
      --> ⊢ (Ex (fun x => ν) Aᶜ fun σ => f x σ ^ 4) = K4 ν k #{d | ω (leg x d) = true}
      rw [Ex_inj h1 (φ := (x + dv ·)) ((add_right_injective x).comp (dv_inj two_ne)) (fun d => by simp [hB, hx])
        fun τ => (∑ a, ν a * ∏ d with ω (leg x d), k a (τ d)) ^ 4]
      --> ⊢ (Ex (fun x => ν) univ fun τ => (∑ a, ν a * ∏ d with ω (leg x d) = true, k a (τ d)) ^ 4) = K4 ν k #{d | ω (leg x d) = true}
      simp only [← Fin.prod_const 4, ← Ex_prod (μ := fun _ : Fin 4 => ν)]
      --> ⊢ (Ex (fun x => ν) univ fun τ => Ex (fun x => ν) univ fun σ => ∏ x_1, ∏ d with ω (leg x d) = true, k (σ x_1) (τ d)) = K4 ν k #{d | ω (leg x d) = true}
      rw [Ex_comm]
      --> ⊢ (Ex (fun x => ν) univ fun τ => Ex (fun x => ν) univ fun x_1 => ∏ x_2, ∏ d with ω (leg x d) = true, k (τ x_2) (x_1 d)) = K4 ν k #{d | ω (leg x d) = true}
      refine Ex_congr fun c => Eq.trans (Ex_congr fun τ => by rw [prod_comm, prod_filter]) ((Ex_prod fun d a => if ω (leg x d) then ∏ j, k (c j) a else 1).trans ?_)
      --> c : Fin 4 → S
      --> ⊢ (∏ x_1, ∑ a, ν a * if ω (leg x x_1) = true then ∏ j, k (c j) a else 1) = (∑ a, ν a * ∏ j, k (c j) a) ^ #{d | ω (leg x d) = true}
      simp [h1, ← prod_filter]
  --> key : ∀ (A : Finset (Tor L)), (∀ (x : Tor L) (i : Fin 3), x + ee i ∈ A ↔ x ∉ A) → Z ≤ ∏ x ∈ A, N ^ 2
  let A : Finset (Tor L) := {x | ZMod.castHom hL.ev.two_dvd (ZMod 2) (∑ i, x i) = 0}
  have hA (x i) : x + ee i ∈ A ↔ x ∉ A := by
    simp only [A, mem_filter_univ, Pi.add_apply, sum_add_distrib, ee, Fintype.sum_pi_single', map_add, map_one]
    --> ⊢ (ZMod.castHom ⋯ (ZMod 2)) (∑ x_1, x x_1) + 1 = 0 ↔ ¬(ZMod.castHom ⋯ (ZMod 2)) (∑ x_1, x x_1) = 0
    generalize ZMod.castHom _ (ZMod 2) _ = a; revert a; /-> ⊢ ∀ (a : ZMod 2), a + 1 = 0 ↔ ¬a = 0 -/ decide
  have z : 0 ≤ Z := Ex_nonneg (fun _ => h0) fun _ => prod_nonneg fun _ _ => ite_nonneg (k0 ..) zero_le_one
  have := mul_le_mul (key A hA) (key Aᶜ (by simp [hA])) z (by positivity)
  --> this : Z * Z ≤ (∏ x ∈ A, N ^ 2) * ∏ x ∈ Aᶜ, N ^ 2
  rw [prod_mul_prod_compl, prod_pow, ← sq] at this
  --> this : Z ^ 2 ≤ (∏ x, N) ^ 2
  exact le_of_sq_le_sq this (by positivity)

def OKs (ok : Tor L → Pat → Prop) (ω : Ed (ZMod L) → Bool) : ℝ := ∏ x, ind (ok x fun d => ω (leg x d))
lemma OKs0 (ok : Tor L → _) (ω) : 0 ≤ OKs ok ω := by simp only [OKs, prod_ind, ind_nonneg]
lemma OKs1 (ok : Tor L → _) (ω) : OKs ok ω ≤ 1 := by simp only [OKs, prod_ind, ind_le]

lemma pat_sum (φ : Tor L → Fin 3 → Bool) (ok : Tor L → Pat → Prop) (u : Ed (ZMod L) → Bool → ℝ) :
    Ex (fun x b => ind (ok x b)) univ (fun b => ∏ e : Ed _, ind (b e.1 (e.2, φ e.1 e.2) = b (tg e) (e.2, !φ (tg e) e.2)) * u e (b e.1 (e.2, φ e.1 e.2))) =
      Ex u univ (OKs fun x b => ok x fun d => b (d.1, φ x d.1 == d.2)) := by
  rw [Ex_univ, Ex_univ]; symm
  --> ⊢ ∑ σ, (∏ x, u x (σ x)) * OKs (fun x b => …) σ = ∑ σ, (∏ x, ind (ok x (σ x))) * ∏ e, ind (σ e.1 (e.2, φ e.1 e.2) = σ (tg e) (e.2, !φ (tg e) e.2)) * u e (σ e.1 (e.2, φ e.1 e.2))
  refine Fintype.sum_of_injective (fun ω x d => ω (leg x (d.1, φ x d.1 == d.2))) ?_ _ _ ?_ ?_
  --> ⊢ Injective fun ω x d => ω (leg x (d.1, φ x d.1 == d.2))
  · intro ω ω' h; ext e; /-> ω ω' : Ed (ZMod L) → Bool;  h : (fun ω x d => ω (leg x (d.1, φ x d.1 == d.2))) ω = (fun ω x d => ω (leg x (d.1, φ x d.1 == d.2))) ω';  e : Ed (ZMod L)  ⊢ ω e = ω' e -/ simpa [leg] using congrFun₂ h e.1 (e.2, φ e.1 e.2)
  --> ⊢ ∀ i ∉ Set.range fun ω x d => ω (leg x (d.1, φ x d.1 == d.2)), (∏ x, ind (ok x (i x))) * ∏ e, ind (i e.1 (e.2, φ e.1 e.2) = i (tg e) (e.2, !φ (tg e) e.2)) * u e (i e.1 (e.2, φ e.1 e.2)) = 0
  · intro b h
    --> b : Tor L → Pat;  h : b ∉ Set.range fun ω x d => ω (leg x (d.1, φ x d.1 == d.2))
    --> ⊢ (∏ x, ind (ok x (b x))) * ∏ e, ind (b e.1 (e.2, φ e.1 e.2) = b (tg e) (e.2, !φ (tg e) e.2)) * u e (b e.1 (e.2, φ e.1 e.2)) = 0
    rw [prod_mul_distrib, prod_ind (ι := Ed _), ind_neg]; /-> ⊢ (∏ x, ind (ok x (b x))) * (0 * ∏ x, u x (b x.1 (x.2, φ x.1 x.2))) = 0 -/ simp
    --> ⊢ ¬∀ i ∈ univ, b i.1 (i.2, φ i.1 i.2) = b (tg i) (i.2, !φ (tg i) i.2)
    refine fun k => h ⟨fun e => b e.1 (e.2, φ e.1 e.2), ?_⟩
    --> k : ∀ i ∈ univ, b i.1 (i.2, φ i.1 i.2) = b (tg i) (i.2, !φ (tg i) i.2)
    --> ⊢ ((fun ω x d => ω (leg x (d.1, φ x d.1 == d.2))) fun e => b e.1 (e.2, φ e.1 e.2)) = b
    ext x ⟨i, s⟩
    --> x : Pt (ZMod L);  i : Fin 3;  s : Bool
    --> ⊢ (fun ω x d => ω (leg x (d.1, φ x d.1 == d.2))) (fun e => b e.1 (e.2, φ e.1 e.2)) x (i, s) = b x (i, s)
    have := k (x - ee i, i) (mem_univ _)
    --> this : b (x - ee i, i).1 ((x - ee i, i).2, φ (x - ee i, i).1 (x - ee i, i).2) = b (tg (x - ee i, i)) ((x - ee i, i).2, !φ (tg (x - ee i, i)) (x - ee i, i).2)
    simp only [tg, sub_add_cancel] at this
    --> this : b (x - ee i) (i, φ (x - ee i) i) = b x (i, !φ x i)
    cases e : φ x i <;> cases s <;> simp [leg, e, this]
  --> ⊢ ∀ (i : Ed (ZMod L) → Bool), (∏ x, u x (i x)) * OKs … i = (∏ x, ind (ok x ((fun x d => i (leg x (d.1, φ x d.1 == d.2))) x))) * ∏ e, ind ((fun x d => i (leg x (d.1, φ x d.1 == d.2))) e.1 (e.2, φ e.1 e.2) = (fun x d => i (leg x (d.1, φ x d.1 == d.2))) (tg e) (e.2, !φ (tg e) e.2)) * u e ((fun x d => i (leg x (d.1, φ x d.1 == d.2))) e.1 (e.2, φ e.1 e.2))
  · intro ω; rw [mul_comm]; congr 1; /-> ω : Ed (ZMod L) → Bool  ⊢ ∏ x, u x (ω x) = ∏ e, ind ((fun x d => ω (leg x (d.1, φ x d.1 == d.2))) e.1 (e.2, φ e.1 e.2) = (fun x d => ω (leg x (d.1, φ x d.1 == d.2))) (tg e) (e.2, !φ (tg e) e.2)) * u e ((fun x d => ω (leg x (d.1, φ x d.1 == d.2))) e.1 (e.2, φ e.1 e.2)) -/ simp [leg, tg]

theorem chess2 {J : ℝ} (hJ : 0 ≤ J) {κ : Bool → X → X → ℝ} (hκ : ∀ g, Psd (κ g)) (κ0 : ∀ g a b, 0 ≤ κ g a b)
    (w n : Tor L → S → ℝ) (ℓ : Tor L → S → Dir → X) (ok : Tor L → Pat → Prop) (a : Ed (ZMod L) → ℝ) (z : Tor L → ℝ) (hz : ∀ x, 0 < z x)
    {Z : ℝ} (hZ : 0 ≤ Z) (h : ∀ x (φ : Tor L → Fin 3 → Bool), (∀ y i, φ (y + ee i) i = !φ y i) →
      Ex (fun _ => w x) univ (fun σ => Ex (fun e g => gau J (n x (σ e.1)) (n x (σ (tg e))) *
        κ g (ℓ x (σ e.1) (e.2, φ e.1 e.2)) (ℓ x (σ (tg e)) (e.2, φ e.1 e.2))) univ (OKs fun y b => ok x fun d => b (d.1, φ y d.1 == d.2))) ≤ (∏ _ : Tor L, z x) * Z) :
    Ex w univ (fun σ => Ex (fun e g => gau J (n e.1 (σ e.1) - a e) (n (tg e) (σ (tg e))) *
      κ g (ℓ e.1 (σ e.1) (e.2, true)) (ℓ (tg e) (σ (tg e)) (e.2, false))) univ (OKs ok)) ≤ (∏ x, z x) * Z := by
  refine le_of_eq_of_le ?_ (chess (S := S × Pat) hL.ev hJ (κ := fun a b : Bool × X => ind (a.1 = b.1) * κ a.1 a.2 b.2) ?_
    (fun _ _ => mul_nonneg (by simp) (κ0 ..)) (fun x s => w x s.1 * ind (ok x s.2)) (fun x s => n x s.1) (fun x s d => (s.2 d, ℓ x s.1 d))
    (fun x i => a (x, i)) z hz hZ fun x φ e => le_of_eq_of_le ?_ (h x φ e))
  · rw [Ex_pair (μ := w) fun x b => ind (ok x b)]
    refine Ex_congr fun σ => Eq.trans (by simp; rfl) ((pat_sum (fun _ _ => true) ok _).symm.trans (Ex_congr fun b => ?_))
    --> σ : Tor L → S;  b : Tor L → Pat  ⊢ (long)
    rw [Fintype.prod_prod_type]; exact prod_congr rfl fun _ _ => prod_congr rfl fun _ _ => mul_left_comm ..
  --> ⊢ Psd fun a b => ind (a.1 = b.1) * κ a.1 a.2 b.2
  · refine (Psd.sum univ fun g _ => (Psd.sq fun a : Bool × X => ind (a.1 = g)).mul ((hκ g).comp Prod.snd)).of ?_
    --> ⊢ ∀ (a b : Bool × X), ind (a.1 = b.1) * κ a.1 a.2 b.2 = ∑ i, ind (a.1 = i) * ind (b.1 = i) * κ i a.2 b.2
    simp
  --> x : Tor L;  φ : Tor L → Fin 3 → Bool;  e : ∀ (y : Tor L) (i : Fin 3), φ (y + ee i) i = !φ y i
  --> ⊢ (long)
  · rw [Ex_pair (μ := fun _ => w x) fun _ b => ind (ok x b)]
    refine Ex_congr fun σ => Eq.trans (Ex_congr fun b => ?_) (pat_sum φ (fun _ => ok x) _)
    --> σ : Tor L → S;  b : Tor L → Pat  ⊢ (long)
    simp only [tg, e, Bool.not_not]
    rw [Fintype.prod_prod_type]; exact prod_congr rfl fun _ _ => prod_congr rfl fun _ _ => mul_left_comm ..

def sh (a : Ed (ZMod L) → ℝ) (n : Tor L → ℝ) : ℝ := ∑ e, (2 * a e * (n e.1 - n (tg e)) - a e ^ 2)

structure GF (K : S → S → ℝ) where
  (n γ : S → ℝ) (J : ℝ) (C : S → S → ℝ) (J0 : 0 ≤ J) (γ0 : ∀ a, 0 ≤ γ a) (psd : Psd C) (C0 : ∀ a b, -1 / 2 ≤ C a b)
  (eq : ∀ a b, K a b = γ a * γ b * (gau J (n a) (n b) * (1 + C a b)))
def TK (K : S → S → ℝ) (σ : Tor L → S) : ℝ := ∏ e : Ed (ZMod L), K (σ e.1) (σ (tg e))
def uu (K : S → S → ℝ) (H : Finset (Tor L)) (σ : Tor L → S) (e : Ed (ZMod L)) (g : Bool) : ℝ :=
  if g then ind (e.1 ∈ H ∧ tg e ∈ H) * (K (σ e.1) (σ (tg e)) - 1) else 1

namespace GF
variable {μ : S → ℝ} {K : S → S → ℝ} (F : GF K) {p : ℝ}
def kap (p : ℝ) (g : Bool) (a b : Bool × S) : ℝ := if g then p + nn a.1 * nn b.1 * F.C a.2 b.2 else 1 - p
lemma kap0 (p0 : 1 / 2 ≤ p) (p1 : p ≤ 1) (g a b) : 0 ≤ F.kap p g a b := by
  unfold kap; /-> ⊢ 0 ≤ if g = true then p + nn a.1 * nn b.1 * F.C a.2 b.2 else 1 - p -/ cases g <;> cases a.1 <;> cases b.1 <;> simp <;> linarith [F.C0 a.2 b.2]
def Rem (ev : S → Prop) (x0 γs κ : ℝ) : Prop := 1 ≤ γs ∧ ∀ a, 1 ≤ γs * F.γ a * gau F.J x0 (F.n a) ∧ (ev a → κ ≤ γs * F.γ a * gau F.J x0 (F.n a))
def Low (w : S → ℝ) (p : ℝ) (ok : Pat → Prop) (D : ℕ) (z : ℝ) : Prop :=
  D ≤ 4 ∧ ∃ (W N : ℝ) (ν : S → ℝ), 0 ≤ W ∧ 0 ≤ N ∧ (∀ a, 0 ≤ ν a) ∧ ∑ a, ν a = 1 ∧ w = (fun a => ν a * W) ∧
    (∀ j ≤ D, K4 ν (1 + F.C · · / p) j ≤ N ^ 8) ∧ W * (√(Pr p ok) * N) ≤ z

lemma low (p0 : 1 / 2 ≤ p) (p1 : p ≤ 1) {w ok z} (l : Pat) (h : F.Low w p ok #{d | l d} z) (φ : Tor L → Fin 3 → Bool) (hφ : ∀ y i, φ (y + ee i) i = !φ y i) :
    Ex (fun _ => w) univ (fun σ => Ex (fun e g => F.kap p g (l (e.2, φ e.1 e.2), σ e.1) (l (e.2, φ e.1 e.2), σ (tg e))) univ
      (OKs fun y b => ok fun d => b (d.1, φ y d.1 == d.2))) ≤ ∏ _ : Tor L, z := by
  obtain ⟨D, W, N, ν, W0, N0, n0, n1, rfl, k, hz⟩ := h
  --> D : #{d | l d = true} ≤ 4;  W N : ℝ;  ν : S → ℝ;  W0 : 0 ≤ W;  N0 : 0 ≤ N;  n0 : ∀ (a : S), 0 ≤ ν a
  --> n1 : ∑ a, ν a = 1;  k : ∀ j ≤ #{d | l d = true}, K4 ν (fun x1 x2 => 1 + F.C x1 x2 / p) j ≤ N ^ 8
  --> hz : W * (√(Pr p ok) * N) ≤ z  ⊢ (Ex (fun x a => ν a * W) univ …) ≤ ∏ x, z
  have p2 : 0 < p := by linarith
  refine le_trans ?_ (prod_le_prod (fun _ _ => by positivity) fun _ _ => hz)
  --> ⊢ … ≤ ∏ i, W * (√(Pr p ok) * N)
  rw [Ex_weight (μ := fun _ => ν), Ex_cmul, prod_mul_distrib, prod_mul_distrib]; gcongr
  --> ⊢ (Ex (fun x => ν) univ …) ≤ (∏ x, √(Pr p ok)) * ∏ x, N
  have inv (y) : Involutive fun d : Dir => (d.1, φ y d.1 == d.2) := fun d => by simp
  set O := OKs (L := L) _
  --> ⊢ (Ex (fun x => ν) univ fun σ => Ex … univ O) ≤ (∏ x, √(Pr p ok)) * ∏ x, N
  have : Ex (fun _ => bern p) univ O ≤ ∏ _ : Tor L, √(Pr p ok) := (pat_finner p2.le p1 univ fun y b => ok fun d => b (d.1, φ y d.1 == d.2)).trans_eq
    (prod_congr rfl fun y _ => congrArg _ (Ex_inj (bern_sum p) (inv y).injective (by simp) fun b => ind (ok b)))
  --> this : Ex (fun x => bern p) univ O ≤ ∏ x, √(Pr p ok)
  grw [← this]
  --> ⊢ … ≤ Ex (fun x => bern p) univ O * ∏ x, N
  rw [← Ex_mulc, Ex_congr (g := fun σ => Ex (fun _ => bern p) univ fun ω => (∏ e, if ω e && l (e.2, φ e.1 e.2) then 1 + F.C (σ e.1) (σ (tg e)) / p else 1) * O ω), Ex_comm]
  --> ⊢ (Ex (fun x => bern p) univ fun τ => Ex (fun x => ν) univ fun x => (∏ e, if (τ e && l (e.2, φ e.1 e.2)) = true then 1 + F.C (x e.1) (x (tg e)) / p else 1) * O τ) ≤ Ex (fun x => bern p) univ fun σ => O σ * ∏ x, N
  · refine Ex_mono (fun _ => bern0 p2.le p1) fun ω => ?_
    --> ω : Ed (ZMod L) → Bool
    --> ⊢ (Ex (fun x => ν) univ fun x => (∏ e, if (ω e && l (e.2, φ e.1 e.2)) = true then 1 + F.C (x e.1) (x (tg e)) / p else 1) * O ω) ≤ O ω * ∏ x, N
    rw [Ex_mulc, mul_comm]
    --> ⊢ (O ω * Ex (fun x => ν) univ fun x => ∏ e, …) ≤ O ω * ∏ x, N
    refine mul_le_mul_of_nonneg_left (low_degree n0 n1 (k := (1 + F.C · · / p)) (fun a b => ?_) (fun a b => by rw [F.psd.1]) _ N0 fun y => ?_) (OKs0 ..)
    --> a b : S  ⊢ 0 ≤ 1 + F.C a b / p
    · have := F.C0 a b; field_simp; /-> this : -1 / 2 ≤ F.C a b  ⊢ 0 * p ≤ p + F.C a b -/ linarith
    --> y : Pt (ZMod L)
    --> ⊢ #{d | (ω (leg y d) && l ((leg y d).2, φ (leg y d).1 (leg y d).2)) = true} ≤ 4 ∧ K4 ν (fun x1 x2 => 1 + F.C x1 x2 / p) #{d | (ω (leg y d) && l ((leg y d).2, φ (leg y d).1 (leg y d).2)) = true} ≤ N ^ 8
    suffices h : _ ≤ #{d | l d} from ⟨h.trans D, k _ h⟩
    --> ⊢ #{d | (ω (leg y d) && l ((leg y d).2, φ (leg y d).1 (leg y d).2)) = true} ≤ #{d | l d = true}
    refine card_le_card_of_injOn _ ?_ (inv y).injective.injOn
    --> ⊢ Set.MapsTo (fun d => (d.1, φ y d.1 == d.2)) ↑… ↑{d | l d = true}
    rintro ⟨i, s⟩
    --> i : Fin 3;  s : Bool  ⊢ (i, s) ∈ … → (fun d => (d.1, φ y d.1 == d.2)) (i, s) ∈ ↑{d | l d = true}
    have := hφ (y - ee i) i
    --> this : φ (y - ee i + ee i) i = !φ (y - ee i) i
    rw [sub_add_cancel] at this
    --> this : φ y i = !φ (y - ee i) i
    cases s <;> simp [leg, this]
  --> ⊢ ∀ (σ : Pt (ZMod L) → S), … = Ex (fun x => bern p) univ fun ω => (∏ e, if (ω e && l (e.2, φ e.1 e.2)) = true then 1 + F.C (σ e.1) (σ (tg e)) / p else 1) * O ω
  · intro σ
    --> σ : Pt (ZMod L) → S
    rw [← Ex_weight fun (e : Ed _) g => if g && l (e.2, φ e.1 e.2) then 1 + F.C (σ e.1) (σ (tg e)) / p else 1]
    --> ⊢ … = Ex (fun x a => bern p a * if (a && l (x.2, φ x.1 x.2)) = true then 1 + F.C (σ x.1) (σ (tg x)) / p else 1) univ O
    congr; ext e g; cases g <;> cases l _ <;> simp [kap, bern]; /-> e : Ed (ZMod L)  ⊢ p + F.C (σ e.1) (σ (tg e)) = p * (1 + F.C (σ e.1) (σ (tg e)) / p) -/ field_simp

def nO (O : Finset (Tor L)) (x0 : ℝ) (x : Tor L) (s : S) : ℝ := if x ∈ O then x0 else F.n s

theorem gd (μ0 : ∀ a, 0 ≤ μ a) (μ1 : ∑ a, μ a = 1) (Z1 : 1 ≤ Ex (fun _ : Tor L => μ) univ (TK K)) (p0 : 1 / 2 ≤ p) (p1 : p ≤ 1)
    {x0 γs κ : ℝ} (κ0 : 0 ≤ κ) (ev) (I O Lw : Finset (Tor L)) (hγ : ∀ x ∈ O, F.Rem ev x0 γs κ) (hI : ∀ x ∈ O, x ∉ I) (ok : Tor L → Pat → Prop) (E) (hE : Dep E (OKs ok))
    (hp : ∀ e ∈ E, e.1 ∈ I ∧ tg e ∈ I ∧ ∀ a b, ev a → ev b → F.γ a * F.γ b * gau F.J (F.n a) (F.n b) * (1 - p) = 1)
    (z : Tor L → ℝ) (z0 : ∀ x, 0 < z x) (hw : ∀ x ∈ Lw, x ∈ I ∧ F.Low (fun a => μ a * (ind (ev a) * F.γ a ^ 6)) p (ok x) #{d | x + dv d ∉ O} (z x))
    (hz : ∀ x ∈ I, x ∉ Lw → 1 ≤ z x ∨ (∀ a b, ev a → F.C a b = 0) ∧ ∑ a, μ a * (ind (ev a) * F.γ a ^ 6) ≤ z x) (a : Ed (ZMod L) → ℝ) :
    (∏ x, ∏ d, if x ∈ I ∧ x + dv d ∈ O then κ else 1) * Ex (fun _ => μ) univ (fun σ => ind (∀ x ∈ I, ev (σ x)) * Ex (uu K Oᶜ σ) univ (OKs ok) * Real.exp (F.J * sh a fun x => F.nO O x0 x (σ x))) ≤
      (γs ^ 6) ^ #O * (∏ x ∈ I, z x) * Ex (fun _ : Tor L => μ) univ (TK K) := by
  let γ (x s) := if x ∈ O then γs else F.γ s
  let l (x d) : Bool := x ∉ O ∧ (x ∈ Lw → x + dv d ∉ O)
  have γ0 (x s) : 0 ≤ γ x s := by unfold γ; split_ifs with h; linarith [(hγ x h).1]; /-> h : x ∉ O  ⊢ 0 ≤ F.γ s -/ exact F.γ0 s
  have k0 := F.kap0 p0 p1
  --> k0 : ∀ (g : Bool) (a b : Bool × S), 0 ≤ F.kap p g a b
  have w0 (x s) : 0 ≤ μ s * (ind (x ∈ I → ev s) * γ x s ^ 6) := mul_nonneg (μ0 s) (by positivity)
  refine le_trans ?_ ((chess2 F.J0 (κ := F.kap p) ?_ k0 (fun x s => μ s * (ind (x ∈ I → ev s) * γ x s ^ 6)) (F.nO O x0) (fun x s d => (l x d, s)) ok a
    (fun x => (if x ∈ O then γs ^ 6 else 1) * if x ∈ I then z x else 1) (fun x => ?_) (zero_le_one.trans Z1) fun x φ hφ => ?_).trans_eq
    (by rw [prod_mul_distrib]; /-> ⊢ ((∏ x, if x ∈ O then γs ^ 6 else 1) * ∏ x, if x ∈ I then z x else 1) * Ex (fun x => μ) univ (TK K) = … -/ simp))
  --> ⊢ … ≤ Ex (fun x s => μ s * (ind (x ∈ I → ev s) * γ x s ^ 6)) univ fun σ => Ex (fun e g => gau F.J (F.nO O x0 e.1 (σ e.1) - a e) (F.nO O x0 (tg e) (σ (tg e))) * F.kap p g (l e.1 (e.2, true), σ e.1) (l (tg e) (e.2, false), σ (tg e))) univ (OKs ok)
  · rw [Ex_weight (μ := fun _ => μ), ← Ex_cmul, prod_leg]
    --> ⊢ (Ex (fun x => μ) univ fun σ => (∏ e, (if e.1 ∈ I ∧ e.1 + dv (e.2, true) ∈ O then κ else 1) * if tg e ∈ I ∧ tg e + dv (e.2, false) ∈ O then κ else 1) * (… * …)) ≤ Ex (fun x => μ) univ fun σ => (∏ x, ind (x ∈ I → ev (σ x)) * γ x (σ x) ^ 6) * …
    refine Ex_mono (fun _ => μ0) fun σ => ?_
    --> σ : Tor L → S  ⊢ (long)
    rw [prod_mul_distrib (f := fun _ => ind _), prod_ind, prod_six]; simp only [mem_univ, true_implies]
    --> ⊢ … ≤ (ind (∀ x ∈ I, ev (σ x)) * ∏ e, γ e.1 (σ e.1) * γ (tg e) (σ (tg e))) * …
    by_cases h : ∀ x ∈ I, ev (σ x); swap; /-> h : ¬∀ x ∈ I, ev (σ x) -/ simp [ind_neg h]
    --> h : ∀ x ∈ I, ev (σ x)
    have e (u v c k) : gau F.J (u - c) v * k = gau F.J u v * k * Real.exp (F.J * (2 * c * (u - v) - c ^ 2)) := by
      rw [mul_right_comm, gau, gau, ← Real.exp_add]; /-> ⊢ Real.exp (-F.J * (u - c - v) ^ 2) * k = Real.exp (-F.J * (u - v) ^ 2 + F.J * (2 * c * (u - v) - c ^ 2)) * k -/ ring_nf
    have t (e : Ed (ZMod L)) : e.1 + ee e.2 = tg e ∧ tg e + -ee e.2 = e.1 := by simp [tg]
    simp only [ind_pos h, one_mul, e]
    --> ⊢ … * (Ex (uu K Oᶜ σ) univ (OKs ok) * …) ≤ (∏ e, γ e.1 (σ e.1) * γ (tg e) (σ (tg e))) * Ex (fun e g => gau F.J (F.nO O x0 e.1 (σ e.1)) (F.nO O x0 (tg e) (σ (tg e))) * … * Real.exp (F.J * (2 * a e * (F.nO O x0 e.1 (σ e.1) - F.nO O x0 (tg e) (σ (tg e))) - a e ^ 2))) univ (OKs ok)
    rw [Ex_weight fun _ _ => Real.exp _, Ex_cmul, ← Real.exp_sum, ← mul_sum, ← mul_assoc, mul_comm, mul_left_comm _ (Real.exp _), sh]
    refine mul_le_mul_of_nonneg_left ?_ (Real.exp_pos _).le
    --> ⊢ … * Ex (uu K Oᶜ σ) univ (OKs ok) ≤ … * Ex (fun e g => …) univ (OKs ok)
    have this (c : Ed (ZMod L) → ℝ) (u) : (∏ e, c e) * Ex u univ (OKs ok) = Ex (fun e g => u e g * c e) univ (OKs ok) := by rw [Ex_weight, Ex_cmul]
    rw [this, this, Ex_out hE, Ex_out hE]
    refine mul_le_mul (Ex_congr_mu fun e he => ?_).le (prod_le_prod ?pos0 fun e _ => ?_) (prod_nonneg ?pos0)
      (Ex_nonneg (fun _ _ => by apply_rules [mul_nonneg, gau0]) (OKs0 _))
    --> e : Ed (ZMod L);  he : e ∈ E
    --> ⊢ (fun g => uu K Oᶜ σ e g * (… * …)) = fun g => … * (γ e.1 (σ e.1) * γ (tg e) (σ (tg e)))
    · obtain ⟨a, b, c⟩ := hp e he
      --> a : e.1 ∈ I;  b : tg e ∈ I
      --> c : ∀ (a b : S), ev a → ev b → F.γ a * F.γ b * gau F.J (F.n a) (F.n b) * (1 - p) = 1
      have := c _ _ (h _ a) (h _ b)
      --> this : F.γ (σ e.1) * F.γ (σ (tg e)) * gau F.J (F.n (σ e.1)) (F.n (σ (tg e))) * (1 - p) = 1
      ext g; /-> g : Bool  ⊢ uu K Oᶜ σ e g * ((if e.1 ∈ I ∧ e.1 + dv (e.2, true) ∈ O then κ else 1) * if tg e ∈ I ∧ tg e + dv (e.2, false) ∈ O then κ else 1) = gau F.J (F.nO O x0 e.1 (σ e.1)) (F.nO O x0 (tg e) (σ (tg e))) * F.kap p g (l e.1 (e.2, true), σ e.1) (l (tg e) (e.2, false), σ (tg e)) * (γ e.1 (σ e.1) * γ (tg e) (σ (tg e))) -/ cases g <;> simp [uu, γ, nO, kap, l, t, mt (hI _) (not_not.2 a), mt (hI _) (not_not.2 b), F.eq] <;> linarith
    --> ⊢ ∀ i ∈ Eᶜ, 0 ≤ ∑ a, uu K Oᶜ σ i a * ((if i.1 ∈ I ∧ i.1 + dv (i.2, true) ∈ O then κ else 1) * if tg i ∈ I ∧ tg i + dv (i.2, false) ∈ O then κ else 1)
    · intro e _
      --> e : Ed (ZMod L);  a✝ : e ∈ Eᶜ
      --> ⊢ 0 ≤ ∑ a, uu K Oᶜ σ e a * ((if e.1 ∈ I ∧ e.1 + dv (e.2, true) ∈ O then κ else 1) * if tg e ∈ I ∧ tg e + dv (e.2, false) ∈ O then κ else 1)
      have : 0 ≤ K (σ e.1) (σ (tg e)) := by rw [F.eq]; apply_rules [mul_nonneg, gau0, F.γ0]; /-> ⊢ 0 ≤ 1 + F.C (σ e.1) (σ (tg e)) -/ linarith [F.C0 (σ e.1) (σ (tg e))]
      rw [← sum_mul]; refine mul_nonneg ?_ (by positivity); simp [uu, ind_eq]; /-> ⊢ 0 ≤ (if e.1 ∉ O ∧ tg e ∉ O then K (σ e.1) (σ (tg e)) - 1 else 0) + 1 -/ split_ifs <;> linarith
    --> e : Ed (ZMod L);  x✝ : e ∈ Eᶜ
    --> ⊢ ∑ a, uu K Oᶜ σ e a * (… * …) ≤ ∑ a, … * F.kap p a (l e.1 (e.2, true), σ e.1) (l (tg e) (e.2, false), σ (tg e)) * (γ e.1 (σ e.1) * γ (tg e) (σ (tg e)))
    · by_cases a : e.1 ∈ O <;> by_cases b : tg e ∈ O <;> simp [uu, γ, nO, kap, l, t, a, b, F.eq, gau_comm _ _ x0, hI]
      --> a : e.1 ∈ O;  b : tg e ∈ O  ⊢ 1 ≤ p * (γs * γs) + (1 - p) * (γs * γs)
      · nlinarith [(hγ _ a).1]
      --> a : e.1 ∈ O;  b : tg e ∉ O
      --> ⊢ (if tg e ∈ I then κ else 1) ≤ gau F.J x0 (F.n (σ (tg e))) * p * (γs * F.γ (σ (tg e))) + gau F.J x0 (F.n (σ (tg e))) * (1 - p) * (γs * F.γ (σ (tg e)))
      · have := (hγ _ a).2 (σ (tg e)); split_ifs with i; linarith [this.2 (h _ i)]; /-> this : 1 ≤ γs * F.γ (σ (tg e)) * gau F.J x0 (F.n (σ (tg e))) ∧ (ev (σ (tg e)) → κ ≤ γs * F.γ (σ (tg e)) * gau F.J x0 (F.n (σ (tg e))));  i : tg e ∉ I  ⊢ 1 ≤ gau F.J x0 (F.n (σ (tg e))) * p * (γs * F.γ (σ (tg e))) + gau F.J x0 (F.n (σ (tg e))) * (1 - p) * (γs * F.γ (σ (tg e))) -/ linarith
      --> a : e.1 ∉ O;  b : tg e ∈ O
      --> ⊢ (if e.1 ∈ I then κ else 1) ≤ gau F.J x0 (F.n (σ e.1)) * p * (F.γ (σ e.1) * γs) + gau F.J x0 (F.n (σ e.1)) * (1 - p) * (F.γ (σ e.1) * γs)
      · have := (hγ _ b).2 (σ e.1); split_ifs with i; linarith [this.2 (h _ i)]; /-> this : 1 ≤ γs * F.γ (σ e.1) * gau F.J x0 (F.n (σ e.1)) ∧ (ev (σ e.1) → κ ≤ γs * F.γ (σ e.1) * gau F.J x0 (F.n (σ e.1)));  i : e.1 ∉ I  ⊢ 1 ≤ gau F.J x0 (F.n (σ e.1)) * p * (F.γ (σ e.1) * γs) + gau F.J x0 (F.n (σ e.1)) * (1 - p) * (F.γ (σ e.1) * γs) -/ linarith
      --> a : e.1 ∉ O;  b : tg e ∉ O
      --> ⊢ F.γ (σ e.1) * F.γ (σ (tg e)) * (gau F.J (F.n (σ e.1)) (F.n (σ (tg e))) * (1 + F.C (σ e.1) (σ (tg e)))) ≤ gau F.J (F.n (σ e.1)) (F.n (σ (tg e))) * (p + F.C (σ e.1) (σ (tg e))) * (F.γ (σ e.1) * F.γ (σ (tg e))) + gau F.J (F.n (σ e.1)) (F.n (σ (tg e))) * (1 - p) * (F.γ (σ e.1) * F.γ (σ (tg e)))
      · linarith
  --> ⊢ ∀ (g : Bool), Psd (F.kap p g)
  · rintro (_ | _)
    --> ⊢ Psd (F.kap p false)
    · exact .const (sub_nonneg.2 p1)
    --> ⊢ Psd (F.kap p true)
    · exact .add (.const (by linarith)) ((Psd.sq _).mul (F.psd.comp _))
  --> x : Tor L  ⊢ 0 < (if x ∈ O then γs ^ 6 else 1) * if x ∈ I then z x else 1
  · refine mul_pos ?_ (ite_pos (z0 x) one_pos)
    --> ⊢ 0 < if x ∈ O then γs ^ 6 else 1
    split_ifs with h; exact pow_pos (by linarith [(hγ x h).1]) _; /-> h : x ∉ O  ⊢ 0 < 1 -/ simp
  --> x : Tor L;  φ : Tor L → Fin 3 → Bool;  hφ : ∀ (y : Tor L) (i : Fin 3), φ (y + ee i) i = !φ y i
  --> ⊢ (Ex (fun x_1 s => μ s * (ind (x ∈ I → ev s) * γ x s ^ 6)) univ fun σ => Ex (fun e g => gau F.J (F.nO O x0 x (σ e.1)) (F.nO O x0 x (σ (tg e))) * F.kap p g (l x (e.2, φ e.1 e.2), σ e.1) (l x (e.2, φ e.1 e.2), σ (tg e))) univ (OKs fun y b => ok x fun d => b (d.1, φ y d.1 == d.2))) ≤ (∏ x_1, (if x ∈ O then γs ^ 6 else 1) * if x ∈ I then z x else 1) * Ex (fun x => μ) univ (TK K)
  simp only [mul_comm (gau ..), Ex_weight fun _ (_ : Bool) => gau .., Ex_cmul]
  --> ⊢ (Ex … univ fun σ => (∏ x_1, gau F.J (F.nO O x0 x (σ x_1.1)) (F.nO O x0 x (σ (tg x_1)))) * Ex (fun x_1 a => F.kap p a (l x (x_1.2, φ x_1.1 x_1.2), σ x_1.1) (l x (x_1.2, φ x_1.1 x_1.2), σ (tg x_1))) univ …) ≤ …
  have g1 (f g : Ed (ZMod L) → ℝ) : ∏ e, gau F.J (f e) (g e) ≤ 1 := prod_le_one (by simp) fun _ _ => gau1 F.J0 ..
  by_cases h : x ∈ Lw
  --> h : x ∈ Lw
  · obtain ⟨i, k⟩ := hw x h
    --> i : x ∈ I;  k : F.Low (fun a => μ a * (ind (ev a) * F.γ a ^ 6)) p (ok x) (#{d | x + dv d ∉ O}) (z x)
    have o := mt (hI _) (not_not.2 i)
    --> o : x ∉ O
    refine (Ex_mono (fun _ => w0 x) fun σ => mul_le_of_le_one_left (Ex_nonneg (fun _ _ => k0 ..) (OKs0 _)) (g1 ..)).trans ((F.low p0 p1 (z := z x) (l x) ?_ φ hφ).trans
      (by simpa [o, i] using le_mul_of_one_le_right (pow_nonneg (z0 x).le (L ^ 3)) Z1))
    --> ⊢ F.Low (fun a => μ a * (ind (x ∈ I → ev a) * γ x a ^ 6)) p (ok x) (#{d | l x d = true}) (z x)
    simpa [γ, l, h, i, o] using k
  --> h : x ∉ Lw
  refine (Ex_mono (fun _ => w0 x) fun σ => mul_le_mul_of_nonneg_left (Ex_mono (fun _ _ => k0 ..) (OKs1 _)) (prod_nonneg (by simp))).trans ?_
  --> ⊢ (Ex (fun x_1 a => μ a * (ind (x ∈ I → ev a) * γ x a ^ 6)) univ fun σ => (∏ i, gau F.J (F.nO O x0 x (σ i.1)) (F.nO O x0 x (σ (tg i)))) * Ex (fun x_1 x_2 => F.kap p x_2 … …) univ fun σ => 1) ≤ …
  have e (a b) : ∑ g, F.kap p g a b = 1 + nn a.1 * nn b.1 * F.C a.2 b.2 := by simp [kap]; /-> ⊢ p + nn a.1 * nn b.1 * F.C a.2 b.2 + (1 - p) = 1 + nn a.1 * nn b.1 * F.C a.2 b.2 -/ ring
  simp only [Ex_one, e]
  --> ⊢ (Ex … univ fun σ => … * ∏ x_1, (1 + nn (l x (x_1.2, φ x_1.1 x_1.2)) * nn (l x (x_1.2, φ x_1.1 x_1.2)) * F.C (σ x_1.1) (σ (tg x_1)))) ≤ …
  by_cases o : x ∈ O
  --> o : x ∈ O
  · simp [l, γ, nO, o, hI x o, Ex_one, ← sum_mul, μ1]
    --> ⊢ (γs ^ 6) ^ L ^ 3 ≤ (γs ^ 6) ^ L ^ 3 * Ex (fun x => μ) univ (TK K)
    exact le_mul_of_one_le_right (by positivity) Z1
  --> o : x ∉ O
  by_cases z1 : 1 ≤ if x ∈ I then z x else 1
  --> z1 : 1 ≤ if x ∈ I then z x else 1
  · refine le_trans ?_ (le_mul_of_one_le_left (by linarith) (one_le_prod fun _ _ => by rwa [if_neg o, one_mul]))
    --> ⊢ … ≤ Ex (fun x => μ) univ (TK K)
    rw [Ex_weight (μ := fun _ => μ)]
    --> ⊢ (Ex (fun x => μ) univ fun σ => (∏ x_1, ind (x ∈ I → ev (σ x_1)) * γ x (σ x_1) ^ 6) * (… * …)) ≤ Ex (fun x => μ) univ (TK K)
    refine Ex_mono (fun _ => μ0) fun σ => ?_
    --> σ : Pt (ZMod L) → S
    --> ⊢ (∏ x_1, ind (x ∈ I → ev (σ x_1)) * γ x (σ x_1) ^ 6) * ((∏ i, gau F.J (F.nO O x0 x (σ i.1)) (F.nO O x0 x (σ (tg i)))) * ∏ x_1, (1 + nn (l x (x_1.2, φ x_1.1 x_1.2)) * nn (l x (x_1.2, φ x_1.1 x_1.2)) * F.C (σ x_1.1) (σ (tg x_1)))) ≤ TK K σ
    have : 0 ≤ TK K σ := prod_nonneg fun e _ => by rw [F.eq]; apply_rules [mul_nonneg, gau0, F.γ0]; /-> e : Ed (ZMod L);  x✝ : e ∈ univ  ⊢ 0 ≤ 1 + F.C (σ e.1) (σ (tg e)) -/ linarith [F.C0 (σ e.1) (σ (tg e))]
    rw [prod_mul_distrib, prod_ind, prod_six, mul_assoc]
    --> ⊢ ind (∀ i ∈ univ, x ∈ I → ev (σ i)) * ((∏ e, γ x (σ e.1) * γ x (σ (tg e))) * …) ≤ TK K σ
    refine le_of_eq_of_le (congrArg _ ?_) (mul_le_of_le_one_left this (ind_le _))
    --> ⊢ (∏ e, γ x (σ e.1) * γ x (σ (tg e))) * … = TK K σ
    simp [TK, F.eq, prod_mul_distrib, l, γ, nO, o, h]
  --> z1 : ¬1 ≤ if x ∈ I then z x else 1
  have i : x ∈ I := by grind
  obtain ⟨c, s⟩ := (hz x i h).resolve_left (by grind)
  --> c : ∀ (a b : S), ev a → F.C a b = 0;  s : ∑ a, μ a * (ind (ev a) * F.γ a ^ 6) ≤ z x
  refine le_trans ?_ (le_mul_of_one_le_right (by simp [o, i, (z0 x).le]) Z1)
  --> ⊢ … ≤ ∏ x_1, …
  refine (Ex_ae (fun _ => w0 x) fun σ hσ => ?_).trans (Ex_one.trans_le (prod_le_prod (fun _ _ => sum_nonneg fun _ _ => w0 ..) fun _ _ => by simpa [γ, o, i] using s))
  --> σ : Pt (ZMod L) → S;  hσ : ∀ x_1 ∈ univ, μ (σ x_1) * (ind (x ∈ I → ev (σ x_1)) * γ x (σ x_1) ^ 6) ≠ 0
  --> ⊢ (∏ i, gau F.J (F.nO O x0 x (σ i.1)) (F.nO O x0 x (σ (tg i)))) * ∏ x_1, (1 + nn (l x (x_1.2, φ x_1.1 x_1.2)) * nn (l x (x_1.2, φ x_1.1 x_1.2)) * F.C (σ x_1.1) (σ (tg x_1))) ≤ 1
  have this (y b) : F.C (σ y) b = 0 := c _ _ (by by_contra e; /-> y : Pt (ZMod L);  b : S;  e : ¬ev (σ y)  ⊢ False -/ simpa [i, e] using hσ y)
  simp [this, g1]
end GF

end P
end
end

section -- P.GKS

noncomputable section
namespace P
open Finset Function
open scoped Classical
set_option autoImplicit false
variable {V S ι : Type} [DecidableEq V] [Fintype S] [Inhabited S] {m : ℕ} [NeZero m]

structure IsCone (μ : S → ℝ) (H : Finset V) (Q : ((V → S × S) → ℝ) → Prop) : Prop where
  const : ∀ c, 0 ≤ c → Q fun _ => c
  add : ∀ {f g}, Q f → Q g → Q fun σ => f σ + g σ
  mul : ∀ {f g}, Q f → Q g → Q fun σ => f σ * g σ
  pos : ∀ {f}, Q f → 0 ≤ Ex (fun _ a => μ a.1 * μ a.2) H f

lemma of_ext {Q : (ι → ℝ) → Prop} {f g} (h : Q f) (e : ∀ σ, g σ = f σ) : Q g := by rwa [funext e]
abbrev two (op : ℝ → ℝ → ℝ) (f : (V → S) → ℝ) (σ : V → S × S) : ℝ := op (f fun x => (σ x).1) (f fun x => (σ x).2)
def HG (Q : ((V → S × S) → ℝ) → Prop) (f : (V → S) → ℝ) : Prop := Q (two (· + ·) f) ∧ Q (two (· - ·) f)

namespace IsCone
variable {μ : S → ℝ} {H : Finset V} {Q} (h : IsCone μ H Q) {f g W : (V → S) → ℝ}
include h
lemma hconst {c : ℝ} (p : 0 ≤ c) : HG Q fun _ => c := ⟨h.const _ (add_nonneg p p), h.const _ (sub_self c).ge⟩
lemma hadd (a : HG Q f) (b : HG Q g) : HG Q fun σ => f σ + g σ :=
  ⟨of_ext (h.add a.1 b.1) fun _ => by simp only [two]; ring, of_ext (h.add a.2 b.2) fun _ => by simp only [two]; /-> ⊢ ((f fun x => (x✝ x).1) + g fun x => (x✝ x).1) - ((f fun x => (x✝ x).2) + g fun x => (x✝ x).2) = ((f fun x => (x✝ x).1) - f fun x => (x✝ x).2) + ((g fun x => (x✝ x).1) - g fun x => (x✝ x).2) -/ ring⟩
lemma hmul (a : HG Q f) (b : HG Q g) : HG Q fun σ => f σ * g σ :=
  have c := h.const (1 / 2) (by simp)
  ⟨of_ext (h.mul c (h.add (h.mul a.1 b.1) (h.mul a.2 b.2))) fun _ => by simp only [two]; /-> ⊢ (((f fun x => (x✝ x).1) * g fun x => (x✝ x).1) + (f fun x => (x✝ x).2) * g fun x => (x✝ x).2) = 1 / 2 * (((f fun x => (x✝ x).1) + f fun x => (x✝ x).2) * ((g fun x => (x✝ x).1) + g fun x => (x✝ x).2) + ((f fun x => (x✝ x).1) - f fun x => (x✝ x).2) * ((g fun x => (x✝ x).1) - g fun x => (x✝ x).2)) -/ ring,
   of_ext (h.mul c (h.add (h.mul a.1 b.2) (h.mul a.2 b.1))) fun _ => by simp only [two]; /-> ⊢ (((f fun x => (x✝ x).1) * g fun x => (x✝ x).1) - (f fun x => (x✝ x).2) * g fun x => (x✝ x).2) = 1 / 2 * (((f fun x => (x✝ x).1) + f fun x => (x✝ x).2) * ((g fun x => (x✝ x).1) - g fun x => (x✝ x).2) + ((f fun x => (x✝ x).1) - f fun x => (x✝ x).2) * ((g fun x => (x✝ x).1) + g fun x => (x✝ x).2)) -/ ring⟩
lemma hprod (s : Finset ι) {f : ι → (V → S) → ℝ} (a : ∀ i ∈ s, HG Q (f i)) : HG Q fun σ => ∏ i ∈ s, f i σ :=
  of_ext (prod_induction f (HG Q) (fun _ _ => h.hmul) (h.hconst zero_le_one) a) (by simp)
lemma hsum (s : Finset ι) {f : ι → (V → S) → ℝ} (a : ∀ i ∈ s, HG Q (f i)) : HG Q fun σ => ∑ i ∈ s, f i σ :=
  of_ext (sum_induction f (HG Q) (fun _ _ => h.hadd) (h.hconst le_rfl) a) (by simp)
lemma wprod (s : Finset ι) {f : ι → (V → S) → ℝ} (a : ∀ i ∈ s, Q (two (· * ·) (f i))) : Q (two (· * ·) fun σ => ∏ i ∈ s, f i σ) :=
  of_ext (prod_induction _ Q (fun _ _ => h.mul) (h.const 1 zero_le_one) a) (by simp [prod_mul_distrib])
lemma gks (w : Q (two (· * ·) W)) (a : HG Q f) (b : HG Q g) :
    Ex (fun _ => μ) H (fun σ => W σ * f σ) * Ex (fun _ => μ) H (fun σ => W σ * g σ) ≤
      Ex (fun _ => μ) H (fun σ => W σ * f σ * g σ) * Ex (fun _ => μ) H W := by
  have := h.pos (h.mul w (h.mul a.2 b.2))
  --> this : 0 ≤ Ex (fun x a => μ a.1 * μ a.2) H fun σ => two (fun x1 x2 => x1 * x2) W σ * (two (fun x1 x2 => x1 - x2) f σ * two (fun x1 x2 => x1 - x2) g σ)
  have e (σ τ) : W σ * W τ * ((f σ - f τ) * (g σ - g τ)) =
    W σ * f σ * g σ * W τ + W σ * (W τ * f τ * g τ) - W σ * f σ * (W τ * g τ) - W σ * g σ * (W τ * f τ) := by ring
  rw [Ex_pair (μ := fun _ => μ) fun _ => μ] at this
  --> this : 0 ≤ Ex (fun x => μ) H fun σ => Ex (fun x => μ) H fun τ => (two (fun x1 x2 => x1 * x2) W fun x => (σ x, τ x)) * ((two (fun x1 x2 => x1 - x2) f fun x => (σ x, τ x)) * two (fun x1 x2 => x1 - x2) g fun x => (σ x, τ x))
  simp only [two, e, Ex_add, Ex_sub, Ex_cmul, Ex_mulc] at this
  linarith
end IsCone

def CP (P : (V → ZMod m × ZMod m) → ℝ) : Prop := ∀ c : V → ZMod m, Psd fun u w : V → ZMod m => P fun x => (u x - w x, u x + w x + c x)

lemma cp_cone (H : Finset V) : IsCone (fun _ : ZMod m => (m : ℝ)⁻¹) H CP where
  const _ h _ := .const h
  add a b c := (a c).add (b c)
  mul a b c := (a c).mul (b c)
  pos {f} h := by
    --> ⊢ 0 ≤ Ex (fun x a => (↑m)⁻¹ * (↑m)⁻¹) H f
    rw [Ex_push' (fun _ _ => (m : ℝ)⁻¹ * ((m : ℝ)⁻¹ * (m : ℝ)⁻¹))
      (fun p : ZMod m × ZMod m × ZMod m => (p.2.1 - p.2.2, p.2.1 + p.2.2 + p.1)) (by simp [default])]
    --> ⊢ 0 ≤ Ex (fun x x_1 => (↑m)⁻¹ * ((↑m)⁻¹ * (↑m)⁻¹)) H fun σ => f fun x => ((σ x).2.1 - (σ x).2.2, (σ x).2.1 + (σ x).2.2 + (σ x).1)
    · rw [Ex_pair (μ := fun _ _ => (m : ℝ)⁻¹) fun _ _ => (m : ℝ)⁻¹ * (m : ℝ)⁻¹]
      --> ⊢ 0 ≤ Ex (fun x x_1 => (↑m)⁻¹) H fun σ => Ex (fun x x_1 => (↑m)⁻¹ * (↑m)⁻¹) H fun τ => f fun x => (((fun x => (σ x, τ x)) x).2.1 - ((fun x => (σ x, τ x)) x).2.2, ((fun x => (σ x, τ x)) x).2.1 + ((fun x => (σ x, τ x)) x).2.2 + ((fun x => (σ x, τ x)) x).1)
      refine Ex_nonneg (by simp) fun c => ?_
      --> c : V → ZMod m
      --> ⊢ 0 ≤ Ex (fun x x_1 => (↑m)⁻¹ * (↑m)⁻¹) H fun τ => f fun x => (((fun x => (c x, τ x)) x).2.1 - ((fun x => (c x, τ x)) x).2.2, ((fun x => (c x, τ x)) x).2.1 + ((fun x => (c x, τ x)) x).2.2 + ((fun x => (c x, τ x)) x).1)
      rw [Ex_pair (μ := fun _ _ => (m : ℝ)⁻¹) fun _ _ => (m : ℝ)⁻¹]
      --> ⊢ 0 ≤ Ex (fun x x_1 => (↑m)⁻¹) H fun σ => Ex (fun x x_1 => (↑m)⁻¹) H fun τ => f fun x => (((fun x => (c x, (fun x => (σ x, τ x)) x)) x).2.1 - ((fun x => (c x, (fun x => (σ x, τ x)) x)) x).2.2, ((fun x => (c x, (fun x => (σ x, τ x)) x)) x).2.1 + ((fun x => (c x, (fun x => (σ x, τ x)) x)) x).2.2 + ((fun x => (c x, (fun x => (σ x, τ x)) x)) x).1)
      exact (h c).Ex
    --> ⊢ ∀ (x : V) (φ : ZMod m × ZMod m → ℝ), ∑ a, (↑m)⁻¹ * (↑m)⁻¹ * φ a = ∑ a, (↑m)⁻¹ * ((↑m)⁻¹ * (↑m)⁻¹) * φ (a.2.1 - a.2.2, a.2.1 + a.2.2 + a.1)
    · intro _ φ
      --> x✝ : V;  φ : ZMod m × ZMod m → ℝ
      simp only [← mul_sum, Fintype.sum_prod_type_right]
      --> ⊢ (↑m)⁻¹ * (↑m)⁻¹ * ∑ y, ∑ x, φ (x, y) = (↑m)⁻¹ * ((↑m)⁻¹ * (↑m)⁻¹) * ∑ x, ∑ x_1, ∑ x_2, φ (x_1 - x, x_1 + x + x_2)
      have a (u v) : ∑ c, φ (u, v + c) = ∑ c, φ (u, c) := Equiv.sum_comp (.addLeft v) fun c => φ (u, c)
      have b (v) : ∑ u, ∑ c, φ (u - v, c) = ∑ c, ∑ u, φ (u, c) := (Equiv.sum_comp (.subRight v) fun u => ∑ c, φ (u, c)).trans sum_comm
      simp [a, b]; /-> ⊢ (↑m)⁻¹ * (↑m)⁻¹ * ∑ y, ∑ x, φ (x, y) = (↑m)⁻¹ * ((↑m)⁻¹ * (↑m)⁻¹) * (↑m * ∑ c, ∑ u, φ (u, c)) -/ field_simp [NeZero.ne]

lemma psd_CC (c : ZMod m) : (Psd fun a b : ZMod m => CC a b + CC (-c - a) b) ∧ (Psd fun a b : ZMod m => CC a b - CC (-c - a) b) ∧
    Psd fun a b : ZMod m => (CC a b + 1) * (CC (-c - a) b + 1) := by
  have e (a b : ZMod m) : ∑ j, CC a j * CC b j = m * CC a b := by
    simp [CC, ind_eq, mul_sub, sub_mul, eq_comm]
  have e1 (a b : ZMod m) : CC (-c - a) (-c - b) = CC a b := by simp [CC]
  have e2 (a b : ZMod m) : CC a (-c - b) = CC (-c - a) b := by rw [← e1, sub_sub_cancel]
  have p (k : ℝ) (hk : k * k = 1) : Psd fun a b : ZMod m => CC a b + k * CC (-c - a) b :=
    ((Psd.const (c := (2 * m : ℝ)⁻¹) (by positivity)).mul (.sum univ fun j _ => .sq fun a => CC a j + k * CC (-c - a) j)).of fun a b => by
      --> k : ℝ;  hk : k * k = 1;  a b : ZMod m
      --> ⊢ CC a b + k * CC (-c - a) b = (2 * ↑m)⁻¹ * ∑ i, (CC a i + k * CC (-c - a) i) * (CC b i + k * CC (-c - b) i)
      simp only [mul_add, add_mul, sum_add_distrib, mul_assoc k, mul_left_comm (CC _ _) k, ← mul_sum, e, e2, sub_sub_cancel]
      --> ⊢ CC a b + k * CC (-c - a) b = (2 * ↑m)⁻¹ * (↑m * CC a b) + (2 * ↑m)⁻¹ * (k * (↑m * CC (-c - a) b)) + ((2 * ↑m)⁻¹ * (k * (↑m * CC (-c - a) b)) + (2 * ↑m)⁻¹ * (k * (k * (↑m * CC a b))))
      field_simp [NeZero.ne]; /-> ⊢ (CC a b + k * CC (-c - a) b) * 2 = CC a b + k * CC (-c - a) b + k * (CC (-c - a) b + CC a b * k) -/ linear_combination -CC a b * hk
  refine ⟨(p 1 (by simp)).of (by simp), (p (-1) (by simp)).of fun _ _ => by ring, ?_⟩
  --> ⊢ Psd fun a b => (CC a b + 1) * (CC (-c - a) b + 1)
  refine (Psd.sum univ fun j _ => .sq fun a => if a = j then m * ind (-c - a = a) else 0).of fun a b => ?_
  --> a b : ZMod m
  --> ⊢ (CC a b + 1) * (CC (-c - a) b + 1) = ∑ i, (if a = i then ↑m * ind (-c - a = a) else 0) * if b = i then ↑m * ind (-c - b = b) else 0
  by_cases h : a = b <;> simp [CC, h, ind_eq]
  --> h : a = b  ⊢ ¬-c - b = b → -c - b = b → m = 0
  tauto

lemma cp_CC (x y : V) (k : ZMod m) : HG CP (fun θ => CC (θ x) (k * θ y)) ∧ CP (two (· * ·) fun θ => CC (θ x) (k * θ y) + 1) := by
  have e (u w c : V → ZMod m) : CC (u x - w x) (k * (u y - w y)) = CC (u x - k * u y) (w x - k * w y) ∧
      CC (u x + w x + c x) (k * (u y + w y + c y)) = CC (-(c x - k * c y) - (u x - k * u y)) (w x - k * w y) := by
    constructor <;> unfold CC <;> congr 3 <;> grind
  have p (c : V → ZMod m) := psd_CC (c x - k * c y)
  --> p : ∀ (c : V → ZMod m), (Psd fun a b => CC a b + CC (-(c x - k * c y) - a) b) ∧ (Psd fun a b => CC a b - CC (-(c x - k * c y) - a) b) ∧ Psd fun a b => (CC a b + 1) * (CC (-(c x - k * c y) - a) b + 1)
  let l (u : V → ZMod m) := u x - k * u y
  refine ⟨⟨fun c => ((p c).1.comp l).of ?_, fun c => ((p c).2.1.comp l).of ?_⟩, fun c => ((p c).2.2.comp l).of ?_⟩ <;>
    intro u w <;> simp only [two, e u w c, l]

abbrev B2 := Bool × Bool
abbrev n2 (a : St m × St m) : B2 := (a.1.1, a.2.1)
abbrev c2 (σ : V → St m × St m) (x : V) : ZMod m × ZMod m := ((σ x).1.2, (σ x).2.2)
variable (M : Model m) (H : Finset V)
def Mo (k : ℕ) (φ : B2 → ℝ) : Prop := 0 ≤ φ (true, true) ∧ (M.ρ ≠ 1 → |φ (false, true)| ≤ φ (true, false) ∧
  0 ≤ (-1) ^ k * φ (false, false) ∧ (-1) ^ k * φ (false, false) ≤ (2 * M.η) ^ k * φ (true, true))
inductive Cone (d : V → ℕ) : ((V → St m × St m) → ℝ) → Prop
  | base (φ : V → B2 → ℝ) {P} : (∀ x, Mo M (d x) (φ x)) → CP P → Cone d fun σ => (∏ x ∈ H, φ x (n2 (σ x))) * P (c2 σ)
  | add {f g} : Cone d f → Cone d g → Cone d fun σ => f σ + g σ
inductive Big : ((V → St m × St m) → ℝ) → Prop
  | base {d f} : Cone M H d f → (M.ρ ≠ 1 → Zm (fun a => M.mu a.1 * M.mu a.2) d f) → Big f
  | add {f g} : Big f → Big g → Big fun σ => f σ + g σ
variable {M H} {d d' : V → ℕ} {f g : (V → St m × St m) → ℝ} {x y : V}

lemma Mo.mul {k l φ ψ} (a : Mo M k φ) (b : Mo M l ψ) : Mo M (k + l) fun n => φ n * ψ n := ⟨mul_nonneg a.1 b.1, fun h => by
  --> ⊢ |(fun n => φ n * ψ n) (false, true)| ≤ (fun n => φ n * ψ n) (true, false) ∧ 0 ≤ (-1) ^ (k + l) * (fun n => φ n * ψ n) (false, false) ∧ (-1) ^ (k + l) * (fun n => φ n * ψ n) (false, false) ≤ (2 * M.η) ^ (k + l) * (fun n => φ n * ψ n) (true, true)
  obtain ⟨a1, a2, a3⟩ := a.2 h
  --> a1 : |φ (false, true)| ≤ φ (true, false);  a2 : 0 ≤ (-1) ^ k * φ (false, false)
  --> a3 : (-1) ^ k * φ (false, false) ≤ (2 * M.η) ^ k * φ (true, true)
  obtain ⟨b1, b2, b3⟩ := b.2 h
  --> b1 : |ψ (false, true)| ≤ ψ (true, false);  b2 : 0 ≤ (-1) ^ l * ψ (false, false)
  --> b3 : (-1) ^ l * ψ (false, false) ≤ (2 * M.η) ^ l * ψ (true, true)
  simp only [abs_mul, pow_add, mul_mul_mul_comm (_ ^ k) (_ ^ l)]
  --> ⊢ |φ (false, true)| * |ψ (false, true)| ≤ φ (true, false) * ψ (true, false) ∧ 0 ≤ (-1) ^ k * φ (false, false) * ((-1) ^ l * ψ (false, false)) ∧ (-1) ^ k * φ (false, false) * ((-1) ^ l * ψ (false, false)) ≤ (2 * M.η) ^ k * φ (true, true) * ((2 * M.η) ^ l * ψ (true, true))
  exact ⟨mul_le_mul a1 b1 (abs_nonneg _) ((abs_nonneg _).trans a1), mul_nonneg a2 b2, mul_le_mul a3 b3 b2 (a2.trans a3)⟩⟩
lemma Cone.mul (a : Cone M H d f) (b : Cone M H d' g) : Cone M H (fun x => d x + d' x) fun σ => f σ * g σ := by
  induction a with
  --> a✝¹ : Cone M H d f✝;  a✝ : Cone M H d g✝;  p : Cone M H (fun x => d x + d' x) fun σ => f✝ σ * g σ
  --> q : Cone M H (fun x => d x + d' x) fun σ => g✝ σ * g σ
  --> ⊢ Cone M H (fun x => d x + d' x) fun σ => (fun σ => f✝ σ + g✝ σ) σ * g σ
  | add _ _ p q => exact of_ext (p.add q) fun _ => add_mul ..
  --> φ : V → B2 → ℝ;  P✝ : (V → ZMod m × ZMod m) → ℝ;  a : ∀ (x : V), Mo M (d x) (φ x);  p : CP P✝
  --> ⊢ Cone M H (fun x => d x + d' x) fun σ => (fun σ => (∏ x ∈ H, φ x (n2 (σ x))) * P✝ (c2 σ)) σ * g σ
  | base φ a p => induction b with
    --> a✝¹ : Cone M H d' f✝;  a✝ : Cone M H d' g✝
    --> p : Cone M H (fun x => d x + d' x) fun σ => (fun σ => (∏ x ∈ H, φ x (n2 (σ x))) * P✝ (c2 σ)) σ * f✝ σ
    --> q : Cone M H (fun x => d x + d' x) fun σ => (fun σ => (∏ x ∈ H, φ x (n2 (σ x))) * P✝ (c2 σ)) σ * g✝ σ
    --> ⊢ Cone M H (fun x => d x + d' x) fun σ => … * (fun σ => f✝ σ + g✝ σ) σ
    | add _ _ p q => exact of_ext (p.add q) fun _ => mul_add ..
    --> p : CP P✝¹;  ψ : V → B2 → ℝ;  b : ∀ (x : V), Mo M (d' x) (ψ x);  q : CP P✝
    --> ⊢ Cone M H (fun x => d x + d' x) fun σ => (fun σ => (∏ x ∈ H, φ x (n2 (σ x))) * P✝¹ (c2 σ)) σ * (fun σ => (∏ x ∈ H, ψ x (n2 (σ x))) * P✝ (c2 σ)) σ
    | base ψ b q => exact of_ext (Cone.base _ (fun x => (a x).mul (b x)) ((cp_cone H).mul p q)) fun _ => by rw [prod_mul_distrib]; /-> x✝ : V → St m × St m  ⊢ … x✝ * … x✝ = ((∏ x ∈ H, φ x (n2 (x✝ x))) * ∏ x ∈ H, ψ x (n2 (x✝ x))) * (P✝¹ (c2 x✝) * P✝ (c2 x✝)) -/ ring
lemma Cone.cp {P} (h : CP P) : Cone M H (fun _ => 0) fun σ => P (c2 σ) :=
  of_ext (Cone.base (fun _ _ => 1) (by simp [Mo]) h) (by simp)
lemma Cone.one {k φ} (hx : x ∈ H) (h : Mo M k φ) : Cone M H (fun z => if x = z then k else 0) fun σ => φ (n2 (σ x)) :=
  of_ext (Cone.base (fun z n => if x = z then φ n else 1) (fun z => by split_ifs; exact h; /-> h✝ : ¬x = z  ⊢ Mo M 0 fun n => 1 -/ simp [Mo])
    ((cp_cone H).const 1 zero_le_one)) (by simp [hx])
lemma Cone.edge {φ ψ P} (hx : x ∈ H) (hy : y ∈ H) (a : Mo M 1 φ) (b : Mo M 1 ψ) (h : CP P) :
    Cone M H (fun z => (if x = z then 1 else 0) + if y = z then 1 else 0) fun σ => φ (n2 (σ x)) * ψ (n2 (σ y)) * P (c2 σ) :=
  ((Cone.one hx a).mul (.one hy b)).mul (.cp h)

namespace Model.OK
variable (ok : M.OK)
include ok
lemma mo_pos {k φ} (h : Mo M k φ) (k1 : M.ρ ≠ 1 → k ≠ 1) : 0 ≤ ∑ n : B2, M.nu n.1 * M.nu n.2 * φ n := by
  simp [Fintype.sum_prod_type, nu]
  --> ⊢ 0 ≤ M.ρ * M.ρ * φ (true, true) + M.ρ * (1 - M.ρ) * φ (true, false) + ((1 - M.ρ) * M.ρ * φ (false, true) + (1 - M.ρ) * (1 - M.ρ) * φ (false, false))
  by_cases e : M.ρ = 1
  --> e : M.ρ = 1
  · simp [e, h.1]
  --> e : ¬M.ρ = 1
  obtain ⟨a, b, c⟩ := h.2 e
  --> a : |φ (false, true)| ≤ φ (true, false);  b : 0 ≤ (-1) ^ k * φ (false, false)
  --> c : (-1) ^ k * φ (false, false) ≤ (2 * M.η) ^ k * φ (true, true)
  have := ok.η0; have := h.1
  --> this✝ : 0 ≤ M.η;  this : 0 ≤ φ (true, true)
  have p : 0 ≤ φ (false, false) + M.η ^ 2 * φ (true, true) := by
    obtain v | v := k.even_or_odd <;> rw [v.neg_one_pow] at b c
    --> b : 0 ≤ 1 * φ (false, false);  c : 1 * φ (false, false) ≤ (2 * M.η) ^ k * φ (true, true);  v : Even k
    · nlinarith [sq_nonneg M.η]
    --> b : 0 ≤ -1 * φ (false, false);  c : -1 * φ (false, false) ≤ (2 * M.η) ^ k * φ (true, true);  v : Odd k
    have : (2 * M.η) ^ k ≤ (2 * M.η) ^ 3 := pow_le_pow_of_le_one (by positivity) (by linarith [ok.η1]) (by have := k1 e; cases v; /-> this : k ≠ 1;  h✝ : k = 2 * w✝ + 1  ⊢ 3 ≤ k -/ omega)
    have : (2 * M.η) ^ k ≤ M.η ^ 2 := by nlinarith [ok.η1, sq_nonneg M.η]
    nlinarith
  have q : 0 ≤ φ (false, true) + φ (true, false) := by linarith [(abs_le.1 a).1]
  have o := (ok.ph.resolve_left fun h => e h.1).1
  --> o : (1 - M.ρ) * M.η = M.ρ
  generalize 1 - M.ρ = u at o
  --> u : ℝ;  o : u * M.η = M.ρ
  --> ⊢ 0 ≤ M.ρ * M.ρ * φ (true, true) + M.ρ * u * φ (true, false) + (u * M.ρ * φ (false, true) + u * u * φ (false, false))
  rw [← o]; /-> ⊢ 0 ≤ u * M.η * (u * M.η) * φ (true, true) + u * M.η * u * φ (true, false) + (u * (u * M.η) * φ (false, true) + u * u * φ (false, false)) -/ nlinarith [mul_nonneg (sq_nonneg u) (add_nonneg p (mul_nonneg ok.η0 q))]

lemma cone_pos (h : Cone M H d f) (k : M.ρ ≠ 1 → ∀ x ∈ H, d x ≠ 1) : 0 ≤ Ex (fun _ a => M.mu a.1 * M.mu a.2) H f := by
  induction h with
  --> a✝¹ : Cone M H d f✝;  a✝ : Cone M H d g✝;  p : 0 ≤ Ex (fun x a => M.mu a.1 * M.mu a.2) H f✝
  --> q : 0 ≤ Ex (fun x a => M.mu a.1 * M.mu a.2) H g✝
  --> ⊢ 0 ≤ Ex (fun x a => M.mu a.1 * M.mu a.2) H fun σ => f✝ σ + g✝ σ
  | add _ _ p q => rw [Ex_add]; /-> ⊢ 0 ≤ Ex (fun x a => M.mu a.1 * M.mu a.2) H f✝ + Ex (fun x a => M.mu a.1 * M.mu a.2) H g✝ -/ positivity
  | base φ a p =>
    --> φ : V → B2 → ℝ;  P✝ : (V → ZMod m × ZMod m) → ℝ;  a : ∀ (x : V), Mo M (d x) (φ x);  p : CP P✝
    --> ⊢ 0 ≤ Ex (fun x a => M.mu a.1 * M.mu a.2) H fun σ => (∏ x ∈ H, φ x (n2 (σ x))) * P✝ (c2 σ)
    rw [Ex_push' (fun _ p => M.nu p.1.1 * M.nu p.1.2 * ((m : ℝ)⁻¹ * (m : ℝ)⁻¹))
      (fun p : B2 × ZMod m × ZMod m => ((p.1.1, p.2.1), p.1.2, p.2.2)) rfl]
    --> ⊢ 0 ≤ Ex (fun x p => M.nu p.1.1 * M.nu p.1.2 * ((↑m)⁻¹ * (↑m)⁻¹)) H fun σ => (∏ x ∈ H, φ x (n2 ((fun x => (((σ x).1.1, (σ x).2.1), (σ x).1.2, (σ x).2.2)) x))) * P✝ (c2 fun x => (((σ x).1.1, (σ x).2.1), (σ x).1.2, (σ x).2.2))
    · rw [Ex_pair (μ := fun _ (n : B2) => M.nu n.1 * M.nu n.2) fun _ _ => (m : ℝ)⁻¹ * (m : ℝ)⁻¹]
      --> ⊢ 0 ≤ Ex (fun x n => M.nu n.1 * M.nu n.2) H fun σ => Ex (fun x x_1 => (↑m)⁻¹ * (↑m)⁻¹) H fun τ => (∏ x ∈ H, φ x (n2 ((fun x => ((((fun x => (σ x, τ x)) x).1.1, ((fun x => (σ x, τ x)) x).2.1), ((fun x => (σ x, τ x)) x).1.2, ((fun x => (σ x, τ x)) x).2.2)) x))) * P✝ (c2 fun x => ((((fun x => (σ x, τ x)) x).1.1, ((fun x => (σ x, τ x)) x).2.1), ((fun x => (σ x, τ x)) x).1.2, ((fun x => (σ x, τ x)) x).2.2))
      unfold c2 n2
      simp only [Ex_cmul, Ex_mulc, Prod.mk.eta, Ex_prod]
      --> ⊢ 0 ≤ (∏ x ∈ H, ∑ a, M.nu a.1 * M.nu a.2 * φ x a) * Ex (fun x x_1 => (↑m)⁻¹ * (↑m)⁻¹) H fun σ => P✝ fun x => σ x
      exact mul_nonneg (prod_nonneg fun x hx => ok.mo_pos (a x) (k · x hx)) ((cp_cone H).pos p)
    --> ⊢ ∀ (x : V) (φ : (Bool × ZMod m) × Bool × ZMod m → ℝ), ∑ a, M.mu a.1 * M.mu a.2 * φ a = ∑ a, M.nu a.1.1 * M.nu a.1.2 * ((↑m)⁻¹ * (↑m)⁻¹) * φ ((a.1.1, a.2.1), a.1.2, a.2.2)
    · intro _ ψ
      --> x✝ : V;  ψ : (Bool × ZMod m) × Bool × ZMod m → ℝ
      --> ⊢ ∑ a, M.mu a.1 * M.mu a.2 * ψ a = ∑ a, … * ψ ((a.1.1, a.2.1), a.1.2, a.2.2)
      simp only [Fintype.sum_prod_type, mu]
      --> ⊢ ∑ x, ∑ x_1, ∑ x_2, ∑ x_3, M.nu x * (↑m)⁻¹ * (M.nu x_2 * (↑m)⁻¹) * ψ ((x, x_1), x_2, x_3) = ∑ x, ∑ x_1, ∑ x_2, ∑ x_3, M.nu x * M.nu x_1 * ((↑m)⁻¹ * (↑m)⁻¹) * ψ ((x, x_2), x_1, x_3)
      congr! 1; rw [sum_comm]; congr! 3; /-> x✝³ : Bool;  a✝³ : x✝³ ∈ univ;  x✝² : Bool;  a✝² : x✝² ∈ univ;  x✝¹ : ZMod m;  a✝¹ : x✝¹ ∈ univ;  x✝ : ZMod m;  a✝ : x✝ ∈ univ  ⊢ M.nu x✝³ * (↑m)⁻¹ * (M.nu x✝² * (↑m)⁻¹) * ψ ((x✝³, x✝¹), x✝², x✝) = M.nu x✝³ * M.nu x✝² * ((↑m)⁻¹ * (↑m)⁻¹) * ψ ((x✝³, x✝¹), x✝², x✝) -/ ring

lemma cone : IsCone M.mu H (Big M H) where
  const c h := .base (.cp ((cp_cone H).const c h)) (by simp [Zm])
  add := .add
  mul a b := by
    --> ⊢ Big M H fun σ => f✝ σ * g✝ σ
    induction a with
    --> b : Big M H g✝¹;  p : Big M H fun σ => f✝ σ * g✝¹ σ;  q : Big M H fun σ => g✝ σ * g✝¹ σ
    --> ⊢ Big M H fun σ => (fun σ => f✝ σ + g✝ σ) σ * g✝¹ σ
    | add _ _ p q => exact of_ext (p.add q) fun _ => add_mul ..
    --> d✝ : V → ℕ;  a : Cone M H d✝ f✝;  p : M.ρ ≠ 1 → Zm (fun a => M.mu a.1 * M.mu a.2) d✝ f✝
    | base a p => induction b with
      --> a : Cone M H d✝ f✝¹;  p✝ : M.ρ ≠ 1 → Zm (fun a => M.mu a.1 * M.mu a.2) d✝ f✝¹
      --> p : Big M H fun σ => f✝¹ σ * f✝ σ;  q : Big M H fun σ => f✝¹ σ * g✝ σ
      --> ⊢ Big M H fun σ => f✝¹ σ * (fun σ => f✝ σ + g✝ σ) σ
      | add _ _ p q => exact of_ext (p.add q) fun _ => mul_add ..
      --> a : Cone M H d✝¹ f✝¹;  p : M.ρ ≠ 1 → Zm (fun a => M.mu a.1 * M.mu a.2) d✝¹ f✝¹;  b : Cone M H d✝ f✝
      --> q : M.ρ ≠ 1 → Zm (fun a => M.mu a.1 * M.mu a.2) d✝ f✝  ⊢ Big M H fun σ => f✝¹ σ * f✝ σ
      | base b q => exact .base (a.mul b) fun h => (p h).mul (q h)
  pos a := by
    --> ⊢ 0 ≤ Ex (fun x a => M.mu a.1 * M.mu a.2) H f✝
    induction a with
    --> a✝ : Big M H g✝;  p : 0 ≤ Ex (fun x a => M.mu a.1 * M.mu a.2) H f✝
    --> q : 0 ≤ Ex (fun x a => M.mu a.1 * M.mu a.2) H g✝
    --> ⊢ 0 ≤ Ex (fun x a => M.mu a.1 * M.mu a.2) H fun σ => f✝ σ + g✝ σ
    | add _ _ p q => rw [Ex_add]; positivity
    --> d✝ : V → ℕ;  a : Cone M H d✝ f✝;  p : M.ρ ≠ 1 → Zm (fun a => M.mu a.1 * M.mu a.2) d✝ f✝
    | base a p => by_contra h; /-> h : ¬0 ≤ Ex (fun x a => M.mu a.1 * M.mu a.2) H f✝  ⊢ False -/ exact h (ok.cone_pos a fun e x hx k => h ((p e).zero hx k).ge)

lemma hg_nn (hx : x ∈ H) {ψ : ZMod m → ℝ} (h : HG CP fun θ : V → _ => ψ (θ x)) : HG (Big M H) fun σ => nn (σ x).1 * ψ (σ x).2 := by
  have a := Cone.one (M := M) (k := 2) (φ := fun n => (nn n.1 + nn n.2) / 2) hx (by norm_num [Mo, sq_nonneg])
  --> a : Cone M H (fun z => if x = z then 2 else 0) fun σ => (nn (n2 (σ x)).1 + nn (n2 (σ x)).2) / 2
  have b := Cone.one (M := M) (k := 2) (φ := fun n => (nn n.1 - nn n.2) / 2) hx (by norm_num [Mo])
  --> b : Cone M H (fun z => if x = z then 2 else 0) fun σ => (nn (n2 (σ x)).1 - nn (n2 (σ x)).2) / 2
  refine ⟨.base (of_ext ((a.mul (.cp h.1)).add (b.mul (.cp h.2))) fun _ => by simp only [two]; ring) ?_,
    .base (of_ext ((a.mul (.cp h.2)).add (b.mul (.cp h.1))) fun _ => by simp only [two]; ring) ?_⟩ <;>
    intro _ z σ <;> by_cases e : x = z <;> simp [e, two]

lemma hg_k1 (hx : x ∈ H) (hy : y ∈ H) : HG (Big M H) fun σ => M.k (σ x) (σ y) - 1 := by
  have := ok.η0; have := ok.η1; have := ok.a0; have := ok.b0
  --> this✝² : 0 ≤ M.η;  this✝¹ : M.η ≤ 1 / 20;  this✝ : 0 ≤ M.a;  this : 0 ≤ M.b
  obtain ⟨s, s', n, n'⟩ : Mo M 1 (fun n => M.s n.1 + M.s n.2) ∧ Mo M 1 (fun n => M.s n.1 - M.s n.2) ∧
      Mo M 1 (fun n => nn n.1 + nn n.2) ∧ Mo M 1 (fun n => nn n.1 - nn n.2) := by simp [Mo, s, abs_le]; /-> ⊢ (¬M.ρ = 1 → |-M.η + 1| + M.η ≤ 1 ∧ 0 ≤ M.η ∧ M.η + M.η ≤ 2 * M.η * (1 + 1)) ∧ (¬M.ρ = 1 → -M.η ≤ 1 + M.η + 1) ∧ (¬M.ρ = 1 → 0 ≤ M.η) -/ grind
  have C := cp_cone (m := m) H
  --> C : IsCone (fun x => (↑m)⁻¹) H CP
  have a := C.const (M.a / 2) (by positivity)
  --> a : CP fun x => M.a / 2
  obtain ⟨c, c'⟩ := C.hmul (C.hconst (show 0 ≤ M.b / 4 by positivity)) (cp_CC x y 1).1
  --> c : CP (two (fun x1 x2 => x1 + x2) fun σ => M.b / 4 * CC (σ x) (1 * σ y))
  --> c' : CP (two (fun x1 x2 => x1 - x2) fun σ => M.b / 4 * CC (σ x) (1 * σ y))
  have E {φ ψ P} := Cone.edge (M := M) (φ := φ) (ψ := ψ) (P := P) hx hy
  --> E : ∀ {φ ψ : B2 → ℝ} {P : (V → ZMod m × ZMod m) → ℝ}, Mo M 1 φ → Mo M 1 ψ → CP P → Cone M H (fun z => (if x = z then 1 else 0) + if y = z then 1 else 0) fun σ => φ (n2 (σ x)) * ψ (n2 (σ y)) * P (c2 σ)
  have Z (k : ℝ) := Zm.edge (μ := fun a => M.mu a.1 * M.mu a.2) (K := fun a b : St m × St m => (M.k a.1 b.1 - 1) + k * (M.k a.2 b.2 - 1))
    (by simp [M.k_comm]) (fun b => by
      --> k : ℝ;  b : St m × St m  ⊢ ∑ a, M.mu a.1 * M.mu a.2 * (M.k a.1 b.1 - 1 + k * (M.k a.2 b.2 - 1)) = 0
      have e (p q u v : ℝ) : p * q * (u + k * v) = p * u * q + k * p * (q * v) := by ring
      rw [Fintype.sum_prod_type]; simp only [e, sum_add_distrib, ← mul_sum, ← sum_mul, ok.k_sum]; simp) x y
  --> Z : ∀ (k : ℝ), Zm (fun a => M.mu a.1 * M.mu a.2) (fun z => (if x = z then 1 else 0) + if y = z then 1 else 0) fun σ => M.k (σ x).1 (σ y).1 - 1 + k * (M.k (σ x).2 (σ y).2 - 1)
  exact ⟨.base (of_ext ((((E s s a).add (E s' s' a)).add ((E n n c).add (E n' n' c))).add ((E n n' c').add (E n' n c')))
      fun _ => by simp only [two, k, one_mul]; ring) fun _ => of_ext (Z 1) (by simp),
    .base (of_ext ((((E s s' a).add (E s' s a)).add ((E n n c').add (E n' n' c'))).add ((E n n' c).add (E n' n c)))
      fun _ => by simp only [two, k, one_mul]; ring) fun _ => of_ext (Z (-1)) fun _ => by simp only [two]; /-> x✝¹ : M.ρ ≠ 1;  x✝ : V → St m × St m  ⊢ M.k (x✝ x).1 (x✝ y).1 - 1 - (M.k (x✝ x).2 (x✝ y).2 - 1) = M.k (x✝ x).1 (x✝ y).1 - 1 + -1 * (M.k (x✝ x).2 (x✝ y).2 - 1) -/ ring⟩

lemma big_k (hx : x ∈ H) (hy : y ∈ H) : Big M H (two (· * ·) fun σ => M.k (σ x) (σ y)) := by
  have h0 := ok.η0; have := ok.η1; have := ok.a0; have := ok.a1; have := ok.b0; have := ok.b1
  --> h0 : 0 ≤ M.η;  this✝³ : M.η ≤ 1 / 20;  this✝² : 0 ≤ M.a;  this✝¹ : M.a ≤ 3;  this✝ : 0 ≤ M.b
  --> this : M.b ≤ 2 / 5
  have C := cp_cone (m := m) H
  --> C : IsCone (fun x => (↑m)⁻¹) H CP
  obtain ⟨⟨c, c'⟩, cc⟩ := cp_CC x y (1 : ZMod m)
  --> cc : CP (two (fun x1 x2 => x1 * x2) fun θ => CC (θ x) (1 * θ y) + 1)
  --> c : CP (two (fun x1 x2 => x1 + x2) fun θ => CC (θ x) (1 * θ y))
  --> c' : CP (two (fun x1 x2 => x1 - x2) fun θ => CC (θ x) (1 * θ y))
  have E {φ ψ P} := Cone.edge (M := M) (φ := φ) (ψ := ψ) (P := P) hx hy
  --> E : ∀ {φ ψ : B2 → ℝ} {P : (V → ZMod m × ZMod m) → ℝ}, Mo M 1 φ → Mo M 1 ψ → CP P → Cone M H (fun z => (if x = z then 1 else 0) + if y = z then 1 else 0) fun σ => φ (n2 (σ x)) * ψ (n2 (σ y)) * P (c2 σ)
  obtain ⟨g, B, U, D⟩ : Mo M 1 (fun n => nn n.1 * nn n.2 - 2 * M.η * ((1 - nn n.1) * (1 - nn n.2))) ∧ Mo M 1 (fun n => nn n.1 * nn n.2) ∧
      Mo M 1 (fun n => (nn n.1 - nn n.2) ^ 2) ∧ Mo M 1 (fun n => nn n.1 - nn n.2) := by simp [Mo, h0]
  have F {φ ψ P} (a : Mo M 1 φ) (b : Mo M 1 ψ) (p : CP P) (k) (h : 0 ≤ k) := (E a b (C.mul (C.const k h) p)).add (E b a (C.mul (C.const k h) p))
  --> F : ∀ {φ ψ : B2 → ℝ} {P : (V → ZMod m × ZMod m) → ℝ}, Mo M 1 φ → Mo M 1 ψ → CP P → ∀ (k : ℝ), 0 ≤ k → Cone M H (fun z => (if x = z then 1 else 0) + if y = z then 1 else 0) fun σ => φ (n2 (σ x)) * ψ (n2 (σ y)) * (k * P (c2 σ)) + ψ (n2 (σ x)) * φ (n2 (σ y)) * (k * P (c2 σ))
  have o := C.const 1 zero_le_one
  --> o : CP fun x => 1
  have p0 : M.a * M.η ≤ 1 / 5 := by nlinarith
  have p1 : 0 ≤ 1 - M.a * M.η := by linarith
  have p2 : 0 ≤ 1 - M.η := by linarith
  have p3 : 0 ≤ 1 + M.a - M.b := by linarith
  have p4 : 0 ≤ 1 - M.a * M.η * (1 + M.η / 2) := by nlinarith
  have p5 : 0 ≤ 1 - M.η - M.a * M.η * (2 + M.η) := by nlinarith
  have R (r : ℝ) (h : 0 ≤ M.a / 2 + r - M.b ^ 2) : Cone M H (fun z => (if x = z then 1 else 0) + if y = z then 1 else 0) fun σ =>
      M.k (σ x).1 (σ y).1 * M.k (σ x).2 (σ y).2 - 1 + r * (nn (σ x).1.1 * nn (σ x).2.1) * (nn (σ y).1.1 * nn (σ y).2.1) := by
    refine of_ext (F g g o (M.a / 4 + (M.a * M.η) ^ 2 / 8) (by positivity)
      |>.add (F g B o (M.a / 2 * (1 - M.a * M.η * (1 + M.η / 2))) (by positivity))
      |>.add (F g U o (M.a / 2 * (1 - M.η + M.a * M.η ^ 2)) (by positivity))
      |>.add (F B B o ((M.a / 2 + r - M.b ^ 2 + (M.a * (1 + M.η / 2)) ^ 2) / 2) (by positivity))
      |>.add (F B U o (M.a / 2 * (1 - M.η - M.a * M.η * (2 + M.η))) (by positivity))
      |>.add (F U U o (M.a / 4 * (1 - M.η) ^ 2 + (M.a * M.η) ^ 2 / 2) (by positivity))
      |>.add (F D D o (M.a / 4 * (1 + M.η) ^ 2) (by positivity))
      |>.add (F B B cc (M.b ^ 2 / 2) (by positivity))
      |>.add (F B B c (M.b / 2 * (1 + M.a - M.b)) (by positivity))
      |>.add (F B U c (M.b / 2 * (1 - M.a * M.η)) (by positivity))
      |>.add (F B D c' (M.b / 2 * (1 - M.a * M.η)) (by positivity))
      |>.add (F U U c (M.b / 8 * (1 + M.a * M.η ^ 2)) (by positivity))
      |>.add (F D D c (M.b / 8 * (1 + M.a * M.η ^ 2)) (by positivity))
      |>.add (F U D c' (M.b / 4 * (1 + M.a * M.η ^ 2)) (by positivity))) fun σ => ?_
    --> σ : V → St m × St m  ⊢ (long)
    simp only [two, k, one_mul]
    cases (σ x).1.1 <;> cases (σ x).2.1 <;> cases (σ y).1.1 <;> cases (σ y).2.1 <;>
      simp only [s, nn, Bool.false_eq_true, ↓reduceIte] <;> ring
  obtain h | h := ok.ph
  --> h : M.IsDis
  · have N : Mo M 1 fun n => 1 - nn n.1 * nn n.2 := by simp [Mo, h.1]
    have O : Mo M 1 fun n => 1 := by simp [Mo, h.1]
    exact .base (of_ext ((R 1 (by nlinarith)).add ((E N O o).add (E B N o))) fun _ => by simp only [two]; ring) (absurd h.1)
  --> h : M.IsOrd
  refine of_ext ((Big.base (R 0 (by nlinarith [h.2])) fun _ => of_ext (Zm.edge (K := fun a b : St m × St m => M.k a.1 b.1 * M.k a.2 b.2 - 1)
    (by simp [M.k_comm]) (fun b => ?_) x y) (by simp)).add (ok.cone.const 1 zero_le_one)) (by simp)
  --> x✝ : M.ρ ≠ 1;  b : St m × St m  ⊢ ∑ a, M.mu a.1 * M.mu a.2 * (M.k a.1 b.1 * M.k a.2 b.2 - 1) = 0
  have e (p q u v : ℝ) : p * q * (u * v - 1) = p * (u - 1) * q + u * p * (q * (v - 1)) := by ring
  rw [Fintype.sum_prod_type]; simp only [e, sum_add_distrib, ← mul_sum, ← sum_mul, ok.k_sum]; /-> ⊢ 0 * ∑ i, M.mu i + (∑ i, M.k i b.1 * M.mu i) * 0 = 0 -/ simp

variable {G E0 E1 E2 E3 : Finset (V × V)} {f : (V → St m) → ℝ}
lemma hg_PK (h : On H G) : HG (Big M H) (PK M.k G) := ok.cone.hprod _ fun e he =>
  of_ext (ok.cone.hadd (ok.hg_k1 (h e he).1 (h e he).2) (ok.cone.hconst zero_le_one)) (by simp)
lemma PK1 (h : On H G) : 1 ≤ Ex (fun _ => M.mu) H (PK M.k G) := by
  rw [Ex_congr (PK_expand _), Ex_sum]
  --> ⊢ 1 ≤ ∑ i ∈ G.powerset, Ex (fun x => M.mu) H (PK (fun x1 x2 => M.k x1 x2 - 1) i)
  exact (Ex_const (fun _ => M.mu_sum) 1).ge.trans
    (single_le_sum (f := wG M.mu M.k H) (fun G' s => ok.wG0 fun e he => h e (mem_powerset.1 s he)) (empty_mem_powerset G))
lemma hg_pos (h : HG (Big M H) f) : 0 ≤ Ex (fun _ => M.mu) H f := by
  have := ok.cone.pos h.1
  --> this : 0 ≤ Ex (fun x a => M.mu a.1 * M.mu a.2) H (two (fun x1 x2 => x1 + x2) f)
  rw [Ex_pair (μ := fun _ => M.mu) fun _ => M.mu] at this
  --> this : 0 ≤ Ex (fun x => M.mu) H fun σ => Ex (fun x => M.mu) H fun τ => two (fun x1 x2 => x1 + x2) f fun x => (σ x, τ x)
  simp only [two, Ex_add, Ex_const fun _ => M.mu_sum] at this; /-> this : 0 ≤ (Ex (fun x => M.mu) H fun σ => f fun x => σ x) + Ex (fun x => M.mu) H fun σ => f fun x => σ x -/ linarith
lemma PK_mono (h : On H E3) (s : G ⊆ E3) (hf : HG (Big M H) f) :
    Ex (fun _ => M.mu) H (fun σ => PK M.k G σ * f σ) ≤ Ex (fun _ => M.mu) H fun σ => PK M.k E3 σ * f σ := by
  have a := ok.cone.hmul (ok.hg_PK fun e he => h e (s he)) hf
  --> a : HG (Big M H) fun σ => PK M.k G σ * f σ
  have b : On H (E3 \ G) := fun e he => h e (sdiff_subset he)
  have := ok.cone.gks (W := fun _ => 1) (ok.cone.const (1 * 1) (by simp)) (ok.hg_PK b) a
  --> this : ((Ex (fun x => M.mu) H fun σ => 1 * PK M.k (E3 \ G) σ) * Ex (fun x => M.mu) H fun σ => 1 * (PK M.k G σ * f σ)) ≤ (Ex (fun x => M.mu) H fun σ => 1 * PK M.k (E3 \ G) σ * (PK M.k G σ * f σ)) * Ex (fun x => M.mu) H fun x => 1
  simp only [one_mul, Ex_const fun _ => M.mu_sum, mul_one] at this
  --> this : ((Ex (fun x => M.mu) H fun σ => PK M.k (E3 \ G) σ) * Ex (fun x => M.mu) H fun σ => PK M.k G σ * f σ) ≤ Ex (fun x => M.mu) H fun σ => PK M.k (E3 \ G) σ * (PK M.k G σ * f σ)
  refine ((le_mul_of_one_le_left (ok.hg_pos a) (ok.PK1 b)).trans this).trans_eq ?_
  --> ⊢ (Ex (fun x => M.mu) H fun σ => PK M.k (E3 \ G) σ * (PK M.k G σ * f σ)) = …
  simp only [PK, ← mul_assoc, prod_sdiff s]
theorem gks (h0 : On H E0) (h : On H E3) (s0 : E2 ∩ E1 ⊆ E0) (s : E2 ∪ E1 ⊆ E3) (hf : HG (Big M H) f) :
    Ex (fun _ => M.mu) H (fun σ => PK M.k E2 σ * f σ) * Ex (fun _ => M.mu) H (PK M.k E1) ≤
      Ex (fun _ => M.mu) H (fun σ => PK M.k E3 σ * f σ) * Ex (fun _ => M.mu) H (PK M.k E0) := by
  have o (G) (k : G ⊆ E2 ∪ E1) : On H G := fun e he => h e (s (k he))
  have o1 := o (E2 ∩ E1) inter_subset_union
  --> o1 : On H (E2 ∩ E1)
  have := ok.cone.gks (ok.cone.wprod _ fun e he => ok.big_k (o1 e he).1 (o1 e he).2)
    (ok.cone.hmul (ok.hg_PK (o (E2 \ E1) (by grind))) hf) (ok.hg_PK (o (E1 \ E2) (by grind)))
  --> this : ((Ex (fun x => M.mu) H fun σ => (∏ i ∈ E2 ∩ E1, M.k (σ i.1) (σ i.2)) * (PK M.k (E2 \ E1) σ * f σ)) * Ex (fun x => M.mu) H fun σ => (∏ i ∈ E2 ∩ E1, M.k (σ i.1) (σ i.2)) * PK M.k (E1 \ E2) σ) ≤ (Ex (fun x => M.mu) H fun σ => (∏ i ∈ E2 ∩ E1, M.k (σ i.1) (σ i.2)) * (PK M.k (E2 \ E1) σ * f σ) * PK M.k (E1 \ E2) σ) * Ex (fun x => M.mu) H fun σ => ∏ i ∈ E2 ∩ E1, M.k (σ i.1) (σ i.2)
  simp only [PK, ← mul_assoc, prod_inter_mul_prod_diff] at this
  --> this : ((Ex (fun x => M.mu) H fun σ => (∏ i ∈ E2, M.k (σ i.1) (σ i.2)) * f σ) * Ex (fun x => M.mu) H fun σ => … * ∏ i ∈ E1 \ E2, M.k (σ i.1) (σ i.2)) ≤ (Ex (fun x => M.mu) H fun σ => (∏ i ∈ E2, M.k (σ i.1) (σ i.2)) * f σ * ∏ i ∈ E1 \ E2, M.k (σ i.1) (σ i.2)) * …
  refine le_trans (le_trans (le_of_eq ?_) (this.trans_eq ?_)) (mul_le_mul (ok.PK_mono h s hf)
    (by simpa using ok.PK_mono h0 s0 (ok.cone.hconst zero_le_one)) (ok.hg_pos (ok.hg_PK o1)) (ok.hg_pos (ok.cone.hmul (ok.hg_PK h) hf)))
  --> ⊢ … = (Ex (fun x => M.mu) H fun σ => (∏ i ∈ E2, M.k (σ i.1) (σ i.2)) * f σ) * Ex (fun x => M.mu) H fun σ => (∏ i ∈ E2 ∩ E1, M.k (σ i.1) (σ i.2)) * ∏ i ∈ E1 \ E2, M.k (σ i.1) (σ i.2)
  · simp only [inter_comm E2, prod_inter_mul_prod_diff]; /-> ⊢ … = … * Ex (fun x => M.mu) H fun σ => ∏ x ∈ E1, M.k (σ x.1) (σ x.2) -/ rfl
  --> ⊢ ((Ex (fun x => M.mu) H fun σ => (∏ i ∈ E2, M.k (σ i.1) (σ i.2)) * f σ * ∏ i ∈ E1 \ E2, M.k (σ i.1) (σ i.2)) * Ex (fun x => M.mu) H fun σ => ∏ i ∈ E2 ∩ E1, M.k (σ i.1) (σ i.2)) = (Ex (fun x => M.mu) H fun σ => PK M.k (E2 ∪ E1) σ * f σ) * Ex (fun x => M.mu) H (PK M.k (E2 ∩ E1))
  · simp only [mul_right_comm _ (f _), ← prod_union disjoint_sdiff, union_sdiff_self_eq_union]; /-> ⊢ ((Ex (fun x => M.mu) H fun σ => (∏ i ∈ E2 ∪ E1, M.k (σ i.1) (σ i.2)) * f σ) * …) = … -/ rfl

variable {r : V → V → Prop} {A B : Finset V}
lemma Zg_eq (h : A ⊆ H) : Ex (fun _ => M.mu) H (PK M.k (eds r A)) = Zg M.mu M.k r A :=
  Ex_subset (fun _ => M.mu_sum) h (PK_dep _ (on_eds Subset.rfl))
theorem supmod {C} (h0 : A ∩ B ⊆ C) (h : A ∪ B ⊆ H) : Zg M.mu M.k r A * Zg M.mu M.k r B ≤ Zg M.mu M.k r H * Zg M.mu M.k r C := by
  have := ok.gks (H := H ∪ C) (E0 := eds r C) (E1 := eds r B) (E2 := eds r A) (E3 := eds r H)
    (on_eds (r := r) (by grind)) (on_eds (r := r) (by grind)) (by grind) (by grind) (ok.cone.hconst zero_le_one)
  --> this : (Ex (fun x => M.mu) (H ∪ C) fun σ => PK M.k (eds r A) σ * 1) * Ex (fun x => M.mu) (H ∪ C) (PK M.k (eds r B)) ≤ (Ex (fun x => M.mu) (H ∪ C) fun σ => PK M.k (eds r H) σ * 1) * Ex (fun x => M.mu) (H ∪ C) (PK M.k (eds r C))
  simp only [mul_one] at this
  --> this : (Ex (fun x => M.mu) (H ∪ C) fun σ => PK M.k (eds r A) σ) * … ≤ (Ex (fun x => M.mu) (H ∪ C) fun σ => PK M.k (eds r H) σ) * …
  rwa [ok.Zg_eq, ok.Zg_eq, ok.Zg_eq, ok.Zg_eq] at this <;> grind
lemma remove {c : ℝ} (hc : 0 ≤ c) (h : ∀ x, Zg M.mu M.k r H ≤ c * Zg M.mu M.k r (H \ {x})) (s : A ⊆ H) :
    Zg M.mu M.k r A ≤ c ^ #B * Zg M.mu M.k r (A \ B) := by
  induction B using Finset.induction with
  --> ⊢ Zg M.mu M.k r A ≤ c ^ #∅ * Zg M.mu M.k r (A \ ∅)
  | empty => simp
  | insert x B hx ih =>
    --> x : V;  hx : x ∉ B;  ih : Zg M.mu M.k r A ≤ c ^ #B * Zg M.mu M.k r (A \ B)
    --> ⊢ Zg M.mu M.k r A ≤ c ^ #(insert x B) * Zg M.mu M.k r (A \ insert x B)
    rw [card_insert_of_notMem hx, pow_succ, mul_assoc]
    --> ⊢ Zg M.mu M.k r A ≤ c ^ #B * (c * Zg M.mu M.k r (A \ insert x B))
    refine ih.trans ?_; gcongr
    --> ⊢ Zg M.mu M.k r (A \ B) ≤ c * Zg M.mu M.k r (A \ insert x B)
    have := ok.supmod (r := r) (A := A \ B) (B := H \ {x}) (H := H) (C := A \ insert x B) (by grind) (by grind)
    --> this : Zg M.mu M.k r (A \ B) * Zg M.mu M.k r (H \ {x}) ≤ Zg M.mu M.k r H * Zg M.mu M.k r (A \ insert x B)
    nlinarith [h x, ok.Zg0 (r := r) (H := H \ {x}), ok.Zg0 (r := r) (H := A \ insert x B)]
end Model.OK

end P
end
end

section -- P.AP1


noncomputable section
namespace P
open Finset Function
open scoped Classical
set_option autoImplicit false
variable {R V S ι : Type} [CommRing R] [DecidableEq R] [Fintype S] [Inhabited S] [DecidableEq V] {m L : ℕ} [NeZero m] [Lg L]

def adj (x y : Pt R) : Prop := ∃ i, y = x + ee i
def ed (e : Ed R) : Pt R × Pt R := (e.1, tg e)
lemma ed_inj [Nontrivial R] : Injective (ed (R := R)) := by
  rintro ⟨x, i⟩ ⟨y, j⟩; /-> x : Pt R;  i : Fin 3;  y : Pt R;  j : Fin 3  ⊢ ed (x, i) = ed (y, j) → (x, i) = (y, j) -/ simp +contextual [ed, tg, ee_inj.eq_iff]
@[simp] lemma ed_mem {H} {e : Ed R} : ed e ∈ eds adj H ↔ e.1 ∈ H ∧ tg e ∈ H := by simp [mem_eds, ed, adj, tg]
lemma ed_surj {H} {e : Pt R × Pt R} (h : e ∈ eds adj H) : ∃ f, ed f = e := by
  obtain ⟨_, _, i, h⟩ := mem_eds.1 h; /-> left✝¹ : e.1 ∈ H;  left✝ : e.2 ∈ H;  i : Fin 3;  h : e.2 = e.1 + ee i -/ exact ⟨(e.1, i), by simp [ed, tg, ← h]⟩
lemma adj_irrefl [Nontrivial R] (x : Pt R) : ¬adj x x := by simp [adj, ee_ne]
abbrev Model.Z (M : Model m) (H : Finset (Pt R)) : ℝ := Zg M.mu M.k adj H
abbrev Model.W (M : Model m) (H : Finset (Pt R)) : ℝ := Wg M.mu M.k adj H
def Model.w (M : Model m) (A : Finset (Pt R)) : ℝ := ind (1 < #A) * M.W A
def Model.val (M : Model m) (H I O : Finset (Pt R)) : ℝ := ∑ A ∈ H.powerset, ind (I ⊆ A ∧ Disjoint O A) * (M.w A * (M.Z (H \ A) / M.Z H))
def ty (I O : Finset (Pt R)) (x : Pt R) (d : Dir) : ℕ :=
  if x + dv d ∈ O then 0 else if x + dv d ∈ I then if 4 ≤ #{f | x + dv d + dv f ∈ O} then 2 else 1 else 3
def okt (u : ℕ) (t : Dir → ℕ) (b : Pat) : Prop := (∀ d, t d = 2 → b d) ∧ 2 ≤ #{d | t d ≠ 0 ∧ (b d ∨ t d = u)}
lemma okt_mono {u t} {b b' : Pat} (h : okt u t b) (k : ∀ d, t d = 2 ∨ t d ≠ 0 ∧ t d ≠ u → b d → b' d) : okt u t b' :=
  ⟨fun d e => k d (.inl e) (h.1 d e), h.2.trans (card_le_card (by grind))⟩

lemma deg_le {H G} (h : G ⊆ eds adj H) (x : Pt R) : deg G x ≤ #{d | ed (leg x d) ∈ G} := by
  rw [card_filter, Fintype.sum_prod_type_right, Fintype.sum_bool, deg, sum_add_distrib]
  --> ⊢ ((∑ x_1 ∈ G, if x_1.1 = x then 1 else 0) + ∑ x_1 ∈ G, if x_1.2 = x then 1 else 0) ≤ (∑ x_1, if ed (leg x (x_1, true)) ∈ G then 1 else 0) + ∑ x_1, if ed (leg x (x_1, false)) ∈ G then 1 else 0
  simp only [← card_filter]
  --> ⊢ #({i ∈ G | i.1 = x}) + #({i ∈ G | i.2 = x}) ≤ #{i | ed (leg x (i, true)) ∈ G} + #{i | ed (leg x (i, false)) ∈ G}
  refine add_le_add (card_le_card_of_surjOn (fun i => ed (leg x (i, true))) ?_) (card_le_card_of_surjOn (fun i => ed (leg x (i, false))) ?_)
  --> ⊢ Set.SurjOn (fun i => ed (leg x (i, true))) ↑{i | ed (leg x (i, true)) ∈ G} ↑({i ∈ G | i.1 = x})
  all_goals
    intro e he
    obtain ⟨k, rfl⟩ := mem_filter.1 he
    obtain ⟨f, rfl⟩ := ed_surj (h k)
    exact ⟨f.2, by simpa [leg, ed, tg] using k⟩

lemma okt_of {H I O : Finset (Pt R)} {G} (h : G ⊆ eds adj H) (hO : ∀ x ∈ H, x ∉ O) (hd : ∀ x ∈ I, 2 ≤ deg G x) {x} (hx : x ∈ I) (u) :
    okt u (ty I O x) fun d => ed (leg x d) ∈ G := by
  have k (x d) (k : ed (leg x d) ∈ G) : x + dv d ∉ O := by
    have := ed_mem.1 (h k)
    --> this : (leg x d).1 ∈ H ∧ tg (leg x d) ∈ H
    rcases d with ⟨i, _ | _⟩ <;> simp [leg, tg, sub_eq_add_neg] at this ⊢ <;> grind
  refine ⟨fun d e => ?_, ((hd x hx).trans (deg_le h x)).trans (card_le_card fun d e => ?_)⟩
  --> d : Dir;  e : ty I O x d = 2  ⊢ (fun d => decide (ed (leg x d) ∈ G)) d = true
  · obtain ⟨a, b⟩ : x + dv d ∈ I ∧ 4 ≤ #{f | x + dv d + dv f ∈ O} := by unfold ty at e; /-> e : (if x + dv d ∈ O then 0 else if x + dv d ∈ I then if 4 ≤ #{f | x + dv d + dv f ∈ O} then 2 else 1 else 3) = 2 -/ grind
    have c := (hd _ a).trans (deg_le h _)
    --> c : 2 ≤ #{d_1 | ed (leg (x + dv d) d_1) ∈ G}
    have : ({f | x + dv d + dv f ∈ O} : Finset Dir) ∪ ({f | ed (leg (x + dv d) f) ∈ G} : Finset Dir) = univ :=
      eq_of_subset_of_card_le (subset_univ _) (by rw [card_union_of_disjoint (disjoint_filter.2 fun f _ a b => k _ _ b a)]; simp; /-> ⊢ 6 ≤ #{f | x + dv d + dv f ∈ O} + #{f | ed (leg (x + dv d) f) ∈ G} -/ omega)
    have := eq_univ_iff_forall.1 this (d.1, !d.2)
    --> this : (d.1, !d.2) ∈ {f | x + dv d + dv f ∈ O} ∪ {f | ed (leg (x + dv d) f) ∈ G}
    simp only [mem_union, mem_filter_univ] at this
    --> this : x + dv d + dv (d.1, !d.2) ∈ O ∨ ed (leg (x + dv d) (d.1, !d.2)) ∈ G
    obtain ⟨e, he, p⟩ := exists_ne_zero_of_sum_ne_zero (show deg G x ≠ 0 by grind)
    --> e : Pt R × Pt R;  he : e ∈ G;  p : ((if e.1 = x then 1 else 0) + if e.2 = x then 1 else 0) ≠ 0
    have o : x ∉ O := hO x (by have := on_eds h e he; clear * - this p; /-> this : e.1 ∈ H ∧ e.2 ∈ H  ⊢ x ∈ H -/ grind)
    rcases d with ⟨i, _ | _⟩ <;> simpa [leg, o, sub_eq_add_neg] using this
  --> d : Dir;  e : d ∈ {d | ed (leg x d) ∈ G}
  --> ⊢ d ∈ {d | ty I O x d ≠ 0 ∧ ((fun d => decide (ed (leg x d) ∈ G)) d = true ∨ ty I O x d = u)}
  · simp at e ⊢; have := k _ _ e; simp [e, ty, this]; /-> e : ed (leg x d) ∈ G;  this : x + dv d ∉ O  ⊢ ¬(if x + dv d ∈ I then if 4 ≤ #{f | x + dv d + dv f ∈ O} then 2 else 1 else 3) = 0 -/ grind

variable {M : Model m} (ok : M.OK) {H I O : Finset (Pt R)}
section
include ok
lemma Model.OK.w0 (A : Finset (Pt R)) : 0 ≤ M.w A := mul_nonneg (by simp) ok.Wg0
lemma Model.OK.val_le {x} (hx : x ∈ I) : M.val H I O ≤
    (∑ G ∈ (eds adj (H \ O)).powerset, ind (I ⊆ H \ O ∧ Conn I G ∧ ∀ x ∈ I, 2 ≤ deg G x) * wG M.mu M.k (H \ O) G) / M.Z (H \ O) := by
  trans M.val (H \ O) I O
  --> ⊢ M.val H I O ≤ M.val (H \ O) I O
  · rw [val, ← sum_subset (powerset_mono.2 (sdiff_subset (t := O))) fun A a b => by rw [ind_neg (by grind [disjoint_left]), zero_mul]]
    --> ⊢ ∑ x ∈ (H \ O).powerset, ind (I ⊆ x ∧ Disjoint O x) * (M.w x * (M.Z (H \ x) / M.Z H)) ≤ M.val (H \ O) I O
    refine sum_le_sum fun A _ => ?_
    --> A : Finset (Pt R);  x✝ : A ∈ (H \ O).powerset
    --> ⊢ ind (I ⊆ A ∧ Disjoint O A) * (M.w A * (M.Z (H \ A) / M.Z H)) ≤ ind (I ⊆ A ∧ Disjoint O A) * (M.w A * (M.Z ((H \ O) \ A) / M.Z (H \ O)))
    have := ok.w0 A
    --> this : 0 ≤ M.w A
    gcongr _ * (_ * ?_)
    --> ⊢ M.Z (H \ A) / M.Z H ≤ M.Z ((H \ O) \ A) / M.Z (H \ O)
    rw [div_le_div_iff₀ ok.Zg0 ok.Zg0, mul_comm _ (M.Z H)]
    --> ⊢ M.Z (H \ A) * Zg M.mu M.k adj (H \ O) ≤ M.Z H * M.Z ((H \ O) \ A)
    exact ok.supmod (by grind) (by grind)
  --> ⊢ M.val (H \ O) I O ≤ …
  generalize H \ O = H
  --> ⊢ M.val H I O ≤ (∑ G ∈ (eds adj H).powerset, ind (I ⊆ H ∧ Conn I G ∧ ∀ x ∈ I, 2 ≤ deg G x) * wG M.mu M.k H G) / M.Z H
  simp only [val, ← mul_div_assoc, ← sum_div]
  --> ⊢ (∑ i ∈ H.powerset, ind (I ⊆ i ∧ Disjoint O i) * (M.w i * M.Z (H \ i))) / M.Z H ≤ …
  refine div_le_div_of_nonneg_right (le_of_eq_of_le (Eq.trans ?_ (Wg_sum (μ := M.mu) (K := M.k) (x := x)
    (fun A => (I ⊆ A ∧ Disjoint O A) ∧ 1 < #A) fun A h => h.1.1 hx)) (sum_le_sum fun G hG => ?_)) ok.Zg0.le
  --> ⊢ ∑ i ∈ H.powerset, … = ∑ A ∈ H.powerset, ind ((I ⊆ A ∧ Disjoint O A) ∧ 1 < #A) * (Wg M.mu M.k adj A * Zg M.mu M.k adj (H \ A))
  · simp only [w, ind_and, mul_assoc]
  --> G : Finset (Pt R × Pt R);  hG : G ∈ (eds adj H).powerset
  --> ⊢ ind ((I ⊆ filter (Lk G x) H ∧ Disjoint O (filter (Lk G x) H)) ∧ 1 < #(filter (Lk G x) H)) * wG M.mu M.k H G ≤ …
  by_cases z : wG M.mu M.k H G = 0; /-> z : wG M.mu M.k H G = 0 -/ simp [z]
  --> z : ¬wG M.mu M.k H G = 0
  refine mul_le_mul_of_nonneg_right (ind_mono fun ⟨⟨a, _⟩, b⟩ => ?_) (ok.wG0 (on_eds (mem_powerset.1 hG)))
  --> x✝ : (I ⊆ filter (Lk G x) H ∧ Disjoint O (filter (Lk G x) H)) ∧ 1 < #(filter (Lk G x) H)
  --> a : I ⊆ filter (Lk G x) H;  right✝ : Disjoint O (filter (Lk G x) H);  b : 1 < #(filter (Lk G x) H)
  --> ⊢ I ⊆ H ∧ Conn I G ∧ ∀ x ∈ I, 2 ≤ deg G x
  have a (y) (h : y ∈ I) := mem_filter.1 (a h)
  --> a : ∀ y ∈ I, y ∈ H ∧ Lk G x y
  refine ⟨fun y h => (a y h).1, fun y h z k => (a y h).2.symm.trans (a z k).2, fun y h => ?_⟩
  --> y : Pt R;  h : y ∈ I  ⊢ 2 ≤ deg G y
  have := mt (ok.wG_zero (a y h).1) z
  --> this : ¬deg G y = 1
  suffices deg G y ≠ 0 by omega
  obtain ⟨u, k, n⟩ := exists_mem_ne b y
  --> u : Pt R;  k : u ∈ filter (Lk G x) H;  n : u ≠ y
  refine fun e => n ((((a y h).2.symm.trans (mem_filter.1 k).2) (· = y) fun f hf => ?_).1 rfl)
  --> e : deg G y = 0;  f : Pt R × Pt R;  hf : f ∈ G  ⊢ f.1 = y ↔ f.2 = y
  have := sum_eq_zero_iff.1 e f hf
  --> this : ((if f.1 = y then 1 else 0) + if f.2 = y then 1 else 0) = 0
  simp at this; /-> this : ¬f.1 = y ∧ ¬f.2 = y -/ simp [this]
end

def gr (ω : Ed (ZMod L) → Bool) : Finset (Tor L × Tor L) := image ed {e | ω e}
@[simp] lemma mem_gr {ω} {e : Ed (ZMod L)} : ed e ∈ gr ω ↔ ω e := by rw [gr, ed_inj.mem_finset_image]; /-> ⊢ e ∈ {e | ω e = true} ↔ ω e = true -/ simp
lemma PK_gr (K : S → S → ℝ) (ω) (σ : Tor L → S) : PK K (gr ω) σ = ∏ e, if ω e then K (σ e.1) (σ (tg e)) else 1 := by
  rw [PK, gr, prod_image ed_inj.injOn, prod_filter]; /-> ⊢ (∏ a, if ω a = true then K (σ (ed a).1) (σ (ed a).2) else 1) = … -/ rfl
variable {H I O : Finset (Tor L)}
lemma gr_mem {G} (h : G ⊆ eds adj H) : gr (ed · ∈ G) = G := by
  ext e; simp only [gr, mem_image, mem_filter_univ, decide_eq_true_eq]
  --> e : Tor L × Tor L  ⊢ (∃ a, ed a ∈ G ∧ ed a = e) ↔ e ∈ G
  exact ⟨by grind, fun k => by have := ed_surj (h k); /-> k : e ∈ G;  this : ∃ f, ed f = e  ⊢ ∃ a, ed a ∈ G ∧ ed a = e -/ grind⟩
lemma PK_uu (K : S → S → ℝ) (σ) : PK K (eds adj H) σ = ∏ e, ∑ g, uu K H σ e g := by
  rw [← gr_mem (H := H) Subset.rfl, PK_gr]
  --> ⊢ (∏ e, if decide (ed e ∈ eds adj H) = true then K (σ e.1) (σ (tg e)) else 1) = ∏ e, ∑ g, uu K H σ e g
  refine prod_congr rfl fun e _ => ?_
  --> e : Ed (ZMod L);  x✝ : e ∈ univ
  --> ⊢ (if decide (ed e ∈ eds adj H) = true then K (σ e.1) (σ (tg e)) else 1) = ∑ g, uu K H σ e g
  simp [uu, ind_eq]; /-> ⊢ (if e.1 ∈ H ∧ tg e ∈ H then K (σ e.1) (σ (tg e)) else 1) = (if e.1 ∈ H ∧ tg e ∈ H then K (σ e.1) (σ (tg e)) - 1 else 0) + 1 -/ split_ifs <;> simp
lemma PK_TK (K : S → S → ℝ) : PK K (eds adj univ) = TK (L := L) K := by ext; /-> x✝ : Pt (ZMod L) → S  ⊢ PK K (eds adj univ) x✝ = TK K x✝ -/ simp [PK_uu, uu, TK]
lemma sum_uu (K : S → S → ℝ) (σ) (F) : ∑ G ∈ (eds adj H).powerset, F (ed · ∈ G) * PK (K · · - 1) G σ = Ex (uu K H σ) univ F := by
  rw [Ex_univ]
  --> ⊢ … = ∑ σ_1, (∏ x, uu K H σ x (σ_1 x)) * F σ_1
  refine sum_of_injOn (fun G e => ed e ∈ G) (fun G a G' b e => ?_) (by simp) (fun ω _ h => ?_) fun G h => ?_
  --> G : Finset (Pt (ZMod L) × Pt (ZMod L));  a : G ∈ ↑(eds adj H).powerset
  --> G' : Finset (Pt (ZMod L) × Pt (ZMod L));  b : G' ∈ ↑(eds adj H).powerset
  --> e : (fun G e => decide (ed e ∈ G)) G = (fun G e => decide (ed e ∈ G)) G'  ⊢ G = G'
  · rw [← gr_mem (mem_powerset.1 a), ← gr_mem (mem_powerset.1 b)]; /-> ⊢ (gr fun x => decide (ed x ∈ G)) = gr fun x => decide (ed x ∈ G') -/ exact congrArg gr e
  --> ω : Ed (ZMod L) → Bool;  x✝ : ω ∈ univ
  --> h : ω ∉ (fun G e => decide (ed e ∈ G)) '' ↑(eds adj H).powerset  ⊢ (∏ x, uu K H σ x (ω x)) * F ω = 0
  · by_contra k
    --> k : ¬(∏ x, uu K H σ x (ω x)) * F ω = 0  ⊢ False
    refine h ⟨gr ω, mem_powerset.2 (image_subset_iff.2 fun e he => ed_mem.2 ?_), by simp⟩
    --> e : Ed (ZMod L);  he : e ∈ {e | ω e = true}  ⊢ e.1 ∈ H ∧ tg e ∈ H
    by_contra n
    --> n : ¬(e.1 ∈ H ∧ tg e ∈ H)  ⊢ False
    rw [prod_eq_zero (mem_univ e) (by simp at he; simp [uu, he, ind_neg n])] at k; /-> k : ¬0 * F ω = 0 -/ simp at k
  --> G : Finset (Pt (ZMod L) × Pt (ZMod L));  h : G ∈ (eds adj H).powerset
  --> ⊢ … = (∏ x, uu K H σ x ((fun e => decide (ed e ∈ G)) x)) * F fun e => decide (ed e ∈ G)
  · rw [mem_powerset] at h
    --> h : G ⊆ eds adj H
    rw [mul_comm]; congr 1
    --> ⊢ PK (fun x1 x2 => K x1 x2 - 1) G σ = ∏ x, uu K H σ x ((fun e => decide (ed e ∈ G)) x)
    conv_lhs => rw [← gr_mem h, PK_gr]
    --> ⊢ (∏ e, if decide (ed e ∈ G) = true then K (σ e.1) (σ (tg e)) - 1 else 1) = …
    refine prod_congr rfl fun e _ => ?_
    --> e : Ed (ZMod L);  x✝ : e ∈ univ
    --> ⊢ (if decide (ed e ∈ G) = true then K (σ e.1) (σ (tg e)) - 1 else 1) = uu K H σ e ((fun e => decide (ed e ∈ G)) e)
    by_cases k : ed e ∈ G <;> simp [uu, k]; /-> k : ed e ∈ G  ⊢ K (σ e.1) (σ (tg e)) - 1 = ind (e.1 ∈ H ∧ tg e ∈ H) * (K (σ e.1) (σ (tg e)) - 1) -/ simp [ed_mem.1 (h k)]

include ok in
lemma Model.OK.sum_le (p : _ → Prop) (F) (h : ∀ G ⊆ eds adj H, ind (p G) ≤ F (ed · ∈ G)) :
    ∑ G ∈ (eds adj H).powerset, ind (p G) * wG M.mu M.k H G ≤ Ex (fun _ => M.mu) univ fun σ => Ex (uu M.k H σ) univ F := by
  simp only [← sum_uu, Ex_sum, Ex_cmul]
  --> ⊢ … ≤ ∑ x ∈ (eds adj H).powerset, (F fun x_1 => decide (ed x_1 ∈ x)) * Ex (fun x => M.mu) univ (PK (fun x1 x2 => M.k x1 x2 - 1) x)
  refine sum_le_sum fun G k => ?_
  --> G : Finset (Pt (ZMod L) × Pt (ZMod L));  k : G ∈ (eds adj H).powerset
  --> ⊢ ind (p G) * wG M.mu M.k H G ≤ (F fun x => decide (ed x ∈ G)) * Ex (fun x => M.mu) univ (PK (fun x1 x2 => M.k x1 x2 - 1) G)
  rw [mem_powerset] at k
  --> k : G ⊆ eds adj H
  rw [Ex_subset (fun _ => M.mu_sum) (subset_univ H) (PK_dep _ (on_eds k))]
  --> ⊢ ind (p G) * wG M.mu M.k H G ≤ (F fun x => decide (ed x ∈ G)) * Ex (fun x => M.mu) H (PK (fun x1 x2 => M.k x1 x2 - 1) G)
  exact mul_le_mul_of_nonneg_right (h G k) (ok.wG0 (on_eds k))

lemma dom [Fintype V] (u v : V → Bool → ℝ) (h : ∀ e, ∑ g, u e g = ∑ g, v e g) (F) : Ex v univ F - Ex u univ F =
    Ex (fun e (o : Option Bool) => o.elim (v e false) fun b => if b then u e true else u e false - v e false) univ
      fun τ => F (fun e => (τ e).isSome) - F fun e => (τ e).getD false := by
  simp at h
  --> h : ∀ (e : V), u e true + u e false = v e true + v e false
  rw [Ex_sub]; congr 1
  --> ⊢ Ex v univ F = Ex … univ fun τ => F fun e => (τ e).isSome
  · exact Ex_push' _ Option.isSome rfl (fun e φ => by simp; linear_combination -φ true * h e) F
  --> ⊢ Ex u univ F = Ex … univ fun τ => F fun e => (τ e).getD false
  · exact Ex_push' _ (Option.getD · false) rfl (fun e φ => by simp; ring) F
lemma dom0 {F : (V → Bool) → ℝ} (h : Monotone F) (τ : V → Option Bool) : 0 ≤ F (fun e => (τ e).isSome) - F fun e => (τ e).getD false :=
  sub_nonneg.2 (h fun e => by dsimp only; /-> ⊢ (τ e).getD false ≤ (τ e).isSome -/ cases τ e <;> simp)

def oks (low : (Dir → ℕ) → Prop) (I O : Finset (Tor L)) (x : Tor L) (b : Pat) : Prop := x ∈ I → low (ty I O x) → okt 3 (ty I O x) b
def Model.Step3 (M : Model m) (L) [Lg L] (ev : St m → Prop) (low : (Dir → ℕ) → Prop) (pref : ℝ) (φ : (Dir → ℕ) → ℝ) : Prop :=
  (∀ x : Tor L, HG (Big M univ) fun σ => ind (ev (σ x))) ∧ ∀ H I O : Finset (Tor L), I.Nonempty → I ⊆ H → (∀ x ∈ H, x ∉ O) →
    ∑ G ∈ (eds adj H).powerset, ind (Conn I G ∧ ∀ x ∈ I, 2 ≤ deg G x) * wG M.mu M.k H G ≤
      pref * (∏ x ∈ I, φ (ty I O x)) * Ex (fun _ => M.mu) univ fun σ => ind (∀ x ∈ I, ev (σ x)) * Ex (uu M.k H σ) univ (OKs (oks low I O))

include ok
lemma Model.OK.step3_ord (o : M.IsOrd) (low) : M.Step3 L (·.1) low 1 fun _ => 1 + M.η := by
  have e (b : Bool) : ind b = nn b := by cases b <;> simp
  refine ⟨fun x => by simpa [e] using ok.hg_nn (mem_univ x) (ψ := fun _ => 1) ((cp_cone ∅).hconst zero_le_one), fun H I O _ hI hO => ?_⟩
  --> H I O : Finset (Tor L);  x✝ : I.Nonempty;  hI : I ⊆ H;  hO : ∀ x ∈ H, x ∉ O
  --> ⊢ ∑ G ∈ (eds adj H).powerset, ind (Conn I G ∧ ∀ x ∈ I, 2 ≤ deg G x) * wG M.mu M.k H G ≤ (1 * ∏ x ∈ I, (fun x => 1 + M.η) (ty I O x)) * Ex (fun x => M.mu) univ fun σ => ind (∀ x ∈ I, (fun x => x.1 = true) (σ x)) * Ex (uu M.k H σ) univ (OKs (oks low I O))
  simp only [← sum_uu, mul_sum, Ex_sum, one_mul, prod_const, mul_left_comm _ (OKs ..), Ex_cmul]
  --> ⊢ … ≤ ∑ x ∈ (eds adj H).powerset, (OKs (oks low I O) fun x_1 => decide (ed x_1 ∈ x)) * ((1 + M.η) ^ #I * Ex (fun x => M.mu) univ fun σ => ind (∀ x ∈ I, (σ x).1 = true) * PK (fun x1 x2 => M.k x1 x2 - 1) x σ)
  refine sum_le_sum fun G k => ?_
  --> G : Finset (Pt (ZMod L) × Pt (ZMod L));  k : G ∈ (eds adj H).powerset
  --> ⊢ … ≤ (OKs (oks low I O) fun x => decide (ed x ∈ G)) * ((1 + M.η) ^ #I * Ex (fun x => M.mu) univ fun σ => ind (∀ x ∈ I, (σ x).1 = true) * PK (fun x1 x2 => M.k x1 x2 - 1) G σ)
  rw [mem_powerset] at k
  --> k : G ⊆ eds adj H
  simp only [← prod_ind, e]
  --> ⊢ … ≤ … * ((1 + M.η) ^ #I * Ex (fun x => M.mu) univ fun σ => (∏ x ∈ I, nn (σ x).1) * PK (fun x1 x2 => M.k x1 x2 - 1) G σ)
  by_cases h : ∀ x ∈ I, 2 ≤ deg G x
  --> h : ∀ x ∈ I, 2 ≤ deg G x
  · rw [show OKs (oks low I O) (ed · ∈ G) = 1 from prod_eq_one fun x _ => ind_pos fun a _ => okt_of k hO h a _]
    --> ⊢ ind (Conn I G ∧ ∀ x ∈ I, 2 ≤ deg G x) * wG M.mu M.k H G ≤ 1 * ((1 + M.η) ^ #I * Ex (fun x => M.mu) univ fun σ => (∏ x ∈ I, nn (σ x).1) * PK (fun x1 x2 => M.k x1 x2 - 1) G σ)
    refine mul_le_mul (by simp) (le_of_eq_of_le ?_ (ok.wG_pin o (by simp [On]) (subset_univ _) h)) (ok.wG0 (on_eds k)) zero_le_one
    --> ⊢ wG M.mu M.k H G = wG M.mu M.k univ G
    exact (Ex_subset (fun _ => M.mu_sum) (subset_univ H) (PK_dep _ (on_eds k))).symm
  --> h : ¬∀ x ∈ I, 2 ≤ deg G x
  rw [ind_neg fun k => h k.2, zero_mul]
  --> ⊢ 0 ≤ (OKs (oks low I O) fun x => decide (ed x ∈ G)) * ((1 + M.η) ^ #I * Ex (fun x => M.mu) univ fun σ => (∏ x ∈ I, nn (σ x).1) * PK (fun x1 x2 => M.k x1 x2 - 1) G σ)
  refine mul_nonneg (OKs0 ..) (mul_nonneg (by have := ok.η0; positivity) (ok.hg_pos (ok.cone.hmul (ok.cone.hprod _ fun x _ => ?_)
    (ok.cone.hprod _ fun _ _ => ok.hg_k1 (by simp) (by simp)))))
  --> x : Tor L;  x✝ : x ∈ I  ⊢ HG (Big M univ) fun σ => nn (σ x).1
  simpa using ok.hg_nn (mem_univ x) (ψ := fun _ => 1) ((cp_cone ∅).hconst zero_le_one)

lemma Model.OK.step3_dis (o : M.IsDis) {p : ℝ} (p0 : 0 ≤ p) (p1 : p ≤ 1) (hp : (1 - p) * (1 + M.t * (m - 1)) ≤ 1 - M.t) :
    M.Step3 L (· = (true, 0)) (fun _ => False) m fun t => √(Pr p (okt 4 t)) := by
  have C := cp_cone (m := m) (∅ : Finset (Tor L))
  --> C : IsCone (fun x => (↑m)⁻¹) ∅ CP
  refine ⟨fun x => of_ext (ok.hg_nn (mem_univ x) (ψ := fun c => (m : ℝ)⁻¹ * (CC c (0 * c) + 1))
    (C.hmul (C.hconst (by positivity)) (C.hadd (cp_CC x x 0).1 (C.hconst zero_le_one)))) fun σ => ?_, fun H I O ⟨x0, h0⟩ hI hO => ?_⟩
  --> x : Tor L;  σ : Tor L → St m
  --> ⊢ ind ((fun x => x = (true, 0)) (σ x)) = nn (σ x).1 * ((↑m)⁻¹ * (CC (σ x).2 (0 * (σ x).2) + 1))
  · rcases σ x with ⟨_ | _, c⟩ <;> simp [CC, NeZero.ne]
  --> H I O : Finset (Tor L);  x✝ : I.Nonempty;  hI : I ⊆ H;  hO : ∀ x ∈ H, x ∉ O;  x0 : Tor L;  h0 : x0 ∈ I
  --> ⊢ ∑ G ∈ (eds adj H).powerset, ind (Conn I G ∧ ∀ x ∈ I, 2 ≤ deg G x) * wG M.mu M.k H G ≤ (↑m * ∏ x ∈ I, (fun t => √(Pr p (okt 4 t))) (ty I O x)) * Ex (fun x => M.mu) univ fun σ => ind (∀ x ∈ I, (fun x => x = (true, 0)) (σ x)) * Ex (uu M.k H σ) univ (OKs (oks (fun x => False) I O))
  have t0 := ok.t0; have t1 := ok.t1
  --> t0 : 0 ≤ M.t;  t1 : M.t ≤ 1 / 10
  let F (ω : Ed (ZMod L) → Bool) := ∏ x ∈ I, ind (okt 4 (ty I O x) fun d => ω (leg x d))
  have F0 (ω) : 0 ≤ F ω := prod_nonneg (by simp)
  have F1 : Monotone F := fun a b h => prod_le_prod (by simp) fun x _ => ind_mono (okt_mono · fun _ _ => Bool.le_iff_imp.1 (h _))
  have F2 : Monotone fun ω => ind (Conn I (gr ω)) * F ω := fun a b h => mul_le_mul (ind_mono fun k x hx y hy => (k x hx y hy).mono
    (image_subset_image fun e => by simpa using Bool.le_iff_imp.1 (h e))) (F1 h) (F0 _) (by simp)
  refine (ok.sum_le _ (fun ω => ind (Conn I (gr ω)) * F ω) fun G k => ?_).trans ?_
  --> G : Finset (Pt (ZMod L) × Pt (ZMod L));  k : G ⊆ eds adj H
  --> ⊢ … ≤ ind (Conn I (gr fun x => decide (ed x ∈ G))) * F fun x => decide (ed x ∈ G)
  · simp only [gr_mem k, F, prod_ind, ← ind_and]
    --> ⊢ … ≤ ind (Conn I G ∧ ∀ i ∈ I, okt 4 (ty I O i) fun d => decide (ed (leg i d) ∈ G))
    exact ind_mono fun h => ⟨h.1, fun x a => okt_of k hO h.2 a _⟩
  --> ⊢ (Ex (fun x => M.mu) univ fun σ => Ex (uu M.k H σ) univ fun ω => ind (Conn I (gr ω)) * F ω) ≤ …
  let v (σ e g) := uu M.k H σ e g + (if g then 1 else -1) * ind (e.1 ∈ H ∧ tg e ∈ H) * M.t
  trans Ex (fun _ => M.mu) univ fun σ => Ex (v σ) univ fun ω => ind (Conn I (gr ω)) * F ω
  --> ⊢ … ≤ Ex (fun x => M.mu) univ fun σ => Ex (v σ) univ fun ω => ind (Conn I (gr ω)) * F ω
  · rw [← sub_nonneg, ← Ex_sub, Ex_congr fun σ => (dom _ _ (fun e => by simp [v]; ring) _).trans Ex_univ, Ex_sum]
    --> ⊢ 0 ≤ ∑ i, Ex (fun x => M.mu) univ fun σ => (∏ x, (i x).elim (v σ x false) fun b => if b = true then uu M.k H σ x true else uu M.k H σ x false - v σ x false) * ((ind (Conn I (gr fun e => (i e).isSome)) * F fun e => (i e).isSome) - ind (Conn I (gr fun e => (i e).getD false)) * F fun e => (i e).getD false)
    refine sum_nonneg fun τ _ => ?_
    --> τ : Ed (ZMod L) → Option Bool;  x✝ : τ ∈ univ
    --> ⊢ 0 ≤ Ex (fun x => M.mu) univ fun σ => (∏ x, (τ x).elim (v σ x false) …) * ((ind (Conn I (gr fun e => (τ e).isSome)) * F fun e => (τ e).isSome) - ind (Conn I (gr fun e => (τ e).getD false)) * F fun e => (τ e).getD false)
    rw [Ex_mulc]
    --> ⊢ 0 ≤ (Ex (fun x => M.mu) univ fun σ => ∏ x, …) * …
    refine mul_nonneg ?_ (dom0 F2 τ)
    --> ⊢ 0 ≤ Ex (fun x => M.mu) univ …
    rw [Ex_congr (g := fun σ => (∏ e, let h := ind (e.1 ∈ H ∧ tg e ∈ H); (τ e).elim (1 - h * M.t) fun b => if b then h else h * M.t) *
      PK (M.k · · - 1) (gr fun e => (τ e).getD false) σ), Ex_cmul]
    --> ⊢ 0 ≤ (∏ e, let h := ind (e.1 ∈ H ∧ tg e ∈ H); (τ e).elim (1 - h * M.t) fun b => if b = true then h else h * M.t) * Ex (fun x => M.mu) univ (PK (fun x1 x2 => M.k x1 x2 - 1) (gr fun e => (τ e).getD false))
    · refine mul_nonneg (prod_nonneg fun e _ => ?_) (ok.wG0 (by simp [On]))
      --> e : Ed (ZMod L);  x✝ : e ∈ univ
      --> ⊢ 0 ≤ let h := ind (e.1 ∈ H ∧ tg e ∈ H); (τ e).elim (1 - h * M.t) fun b => if b = true then h else h * M.t
      rcases τ e with _ | _ | _ <;> simp [ind_eq] <;> split_ifs <;> linarith
    --> ⊢ ∀ (σ : Tor L → St m), (∏ x, …) = (∏ e, let h := ind (e.1 ∈ H ∧ tg e ∈ H); (τ e).elim (1 - h * M.t) fun b => if b = true then h else h * M.t) * PK (fun x1 x2 => M.k x1 x2 - 1) (gr fun e => (τ e).getD false) σ
    intro σ
    --> σ : Tor L → St m
    rw [PK_gr, ← prod_mul_distrib]
    --> ⊢ … = ∏ x, (let h := ind (x.1 ∈ H ∧ tg x ∈ H); (τ x).elim (1 - h * M.t) …) * if (τ x).getD false = true then M.k (σ x.1) (σ (tg x)) - 1 else 1
    exact prod_congr rfl fun e _ => by rcases τ e with _ | _ | _ <;> simp [v, uu, sub_eq_add_neg]
  --> ⊢ (Ex (fun x => M.mu) univ fun σ => Ex (v σ) univ fun ω => ind (Conn I (gr ω)) * F ω) ≤ …
  trans Ex (fun _ => M.mu) univ fun σ => (∑ j, ind (∀ x ∈ I, σ x = (true, j))) * (PK M.k (eds adj H) σ * ∏ x ∈ I, √(Pr p (okt 4 (ty I O x))))
  --> ⊢ … ≤ Ex (fun x => M.mu) univ fun σ => (∑ j, ind (∀ x ∈ I, σ x = (true, j))) * (PK M.k (eds adj H) σ * ∏ x ∈ I, √(Pr p (okt 4 (ty I O x))))
  · refine Ex_ae (fun _ => ok.mu0) fun σ h => ?_
    --> σ : Tor L → St m;  h : ∀ x ∈ univ, M.mu (σ x) ≠ 0
    --> ⊢ (Ex (v σ) univ fun ω => ind (Conn I (gr ω)) * F ω) ≤ …
    have n (x) : (σ x).1 := by by_contra e; /-> e : ¬(σ x).1 = true  ⊢ False -/ simpa [mu, nu, e, o.1] using h x
    have K (x y) : M.k (σ x) (σ y) = 1 + M.t * (m * ind ((σ x).2 = (σ y).2) - 1) := by simp [k, n, b, o.2.2, CC]
    have m0 : 0 ≤ M.t * m := by positivity
    have v0 (e g) : 0 ≤ v σ e g := by cases g <;> simp [v, uu, K, ind_eq] <;> split_ifs <;> linarith
    refine (Ex_ae v0 fun ω h => mul_le_mul_of_nonneg_right (ind_le_sum univ (fun j => ∀ x ∈ I, σ x = (true, j)) fun c => ?_) (F0 ω)).trans ?_
    --> ω : Ed (ZMod L) → Bool;  h : ∀ x ∈ univ, v σ x (ω x) ≠ 0;  c : Conn I (gr ω)
    --> ⊢ ∃ i ∈ univ, ∀ x ∈ I, σ x = (true, i)
    · refine ⟨(σ x0).2, by simp, fun x hx => Prod.ext (n x) ((c x hx x0 h0).eq (fun x => (σ x).2) (forall_mem_image.2 fun e he => ?_))⟩
      --> x : Tor L;  hx : x ∈ I;  e : Ed (ZMod L);  he : e ∈ {e | ω e = true}
      --> ⊢ (σ (ed e).1).2 = (σ (ed e).2).2
      by_contra k; simp [ed] at he k; /-> k : ¬(σ e.1).2 = (σ (tg e)).2;  he : ω e = true  ⊢ False -/ simpa [v, uu, he, K, k] using h e
    --> ⊢ (Ex (v σ) univ fun ω => (∑ i, ind (∀ x ∈ I, σ x = (true, i))) * F ω) ≤ …
    rw [Ex_cmul]; gcongr
    --> ⊢ Ex (v σ) univ F ≤ PK M.k (eds adj H) σ * ∏ x ∈ I, √(Pr p (okt 4 (ty I O x)))
    have : 0 ≤ PK M.k (eds adj H) σ := prod_nonneg fun _ _ => ok.k0 ..
    grw [← pat_finner p0 p1]
    --> ⊢ Ex (v σ) univ F ≤ PK M.k (eds adj H) σ * Ex (fun x => bern p) univ fun ω => ∏ x ∈ I, ind (okt 4 (ty I O x) fun d => ω (leg x d))
    rw [← Ex_cmul, PK_uu, ← Ex_weight fun e _ => ∑ g, uu M.k H σ e g, ← sub_nonneg, dom _ _ fun e => by simp [v, bern]; /-> e : Ed (ZMod L)  ⊢ uu M.k H σ e true + ind (e.1 ∈ H ∧ tg e ∈ H) * M.t + (uu M.k H σ e false + -(ind (e.1 ∈ H ∧ tg e ∈ H) * M.t)) = p * (uu M.k H σ e true + uu M.k H σ e false) + (1 - p) * (uu M.k H σ e true + uu M.k H σ e false) -/ ring]
    --> ⊢ 0 ≤ Ex (fun e o => o.elim (bern p false * ∑ g, uu M.k H σ e g) fun b => if b = true then v σ e true else v σ e false - bern p false * ∑ g, uu M.k H σ e g) univ fun τ => ∏ x ∈ I, ind (okt 4 (ty I O x) fun d => (fun e => (τ e).isSome) (leg x d)) - ∏ x ∈ I, ind (okt 4 (ty I O x) fun d => (fun e => (τ e).getD false) (leg x d))
    refine Ex_nonneg (fun e a => ?_) (dom0 F1)
    --> e : Ed (ZMod L);  a : Option Bool  ⊢ 0 ≤ a.elim … …
    rcases a with _ | _ | _ <;> simp [v, uu, K, ind_eq, bern] <;> split_ifs <;> nlinarith
  --> ⊢ (Ex (fun x => M.mu) univ fun σ => (∑ j, ind (∀ x ∈ I, σ x = (true, j))) * (PK M.k (eds adj H) σ * ∏ x ∈ I, √(Pr p (okt 4 (ty I O x))))) ≤ …
  simp only [← mul_assoc, Ex_mulc]
  --> ⊢ (Ex (fun x => M.mu) univ fun σ => … * PK M.k (eds adj H) σ) * ∏ x ∈ I, √(Pr p (okt 4 (ty I O x))) ≤ (↑m * ∏ x ∈ I, √(Pr p (okt 4 (ty I O x)))) * Ex (fun x => M.mu) univ fun σ => ind (∀ x ∈ I, σ x = (true, 0)) * …
  rw [mul_right_comm]; gcongr
  --> ⊢ (Ex (fun x => M.mu) univ fun σ => (∑ j, ind (∀ x ∈ I, σ x = (true, j))) * PK M.k (eds adj H) σ) ≤ ↑m * Ex (fun x => M.mu) univ fun σ => ind (∀ x ∈ I, σ x = (true, 0)) * Ex (uu M.k H σ) univ (OKs (oks (fun x => False) I O))
  simp only [sum_mul, Ex_sum]
  --> ⊢ (∑ i, Ex (fun x => M.mu) univ fun σ => ind (∀ x ∈ I, σ x = (true, i)) * PK M.k (eds adj H) σ) ≤ …
  refine (sum_le_card_nsmul _ _ _ fun j _ => le_of_eq ?_).trans_eq (by rw [nsmul_eq_mul, card_univ, ZMod.card])
  --> j : ZMod m;  x✝ : j ∈ univ
  --> ⊢ (Ex (fun x => M.mu) univ fun σ => ind (∀ x ∈ I, σ x = (true, j)) * PK M.k (eds adj H) σ) = …
  refine (Ex_push (fun _ => M.mu) id (fun a => (a.1, a.2 + j)) (fun _ φ => by exact ((Equiv.prodCongr (.refl _) (.addRight j)).sum_comp fun a => M.mu a * φ a).symm)
    (fun σ => ind (∀ x ∈ I, σ x = (true, j)) * PK M.k (eds adj H) σ) dep_univ).trans (Ex_congr fun σ => ?_)
  --> σ : Tor L → St m
  --> ⊢ ind (∀ x ∈ I, ((fun a => (a.1, a.2 + j)) ∘ σ) x = (true, j)) * PK M.k (eds adj H) ((fun a => (a.1, a.2 + j)) ∘ σ) = …
  unfold OKs
  --> ⊢ … = ind (∀ x ∈ I, σ x = (true, 0)) * Ex (uu M.k H σ) univ fun ω => ∏ x, ind (oks (fun x => False) I O x fun d => ω (leg x d))
  simp only [oks, false_implies, implies_true, ind_true, prod_const_one, Ex_one, ← PK_uu]
  --> ⊢ … = ind (∀ x ∈ I, σ x = (true, 0)) * PK M.k (eds adj H) σ
  simp [PK, k, CC, Prod.ext_iff]

end P
end
end

section -- P.AP2

noncomputable section
namespace P
open Finset Function
open scoped Classical
set_option autoImplicit false
set_option maxHeartbeats 400000
variable {V S ι : Type} [Fintype S] [Inhabited S] [DecidableEq V] {m L : ℕ} [NeZero m] [hL : Lg L]

def Rare (μ : S → ℝ) (K : S → S → ℝ) (bad : (Tor L → S) → Prop) (δ : ℝ) : Prop :=
  Ex (fun _ => μ) univ (fun σ => TK K σ * ind (bad σ)) ≤ δ * Ex (fun _ : Tor L => μ) univ (TK K)

def inE (low : (Dir → ℕ) → Prop) (I : Finset (Tor L)) : Finset (Tor L) := if ∃ t, low t then I else ∅
lemma oks_dep (low) (I O : Finset (Tor L)) : Dep {e | ed e ∈ eds adj (inE low I)} (OKs (oks low I O)) := by
  suffices ∀ a b : Ed (ZMod L) → Bool, (∀ e, ed e ∈ eds adj (inE low I) → a e = b e) → OKs (oks low I O) a ≤ OKs (oks low I O) b from
    fun a b h => le_antisymm (this _ _ fun e k => h e (by simpa using k)) (this _ _ fun e k => (h e (by simpa using k)).symm)
  --> ⊢ ∀ (a b : Ed (ZMod L) → Bool), (∀ (e : Ed (ZMod L)), ed e ∈ eds adj (inE low I) → a e = b e) → OKs (oks low I O) a ≤ OKs (oks low I O) b
  refine fun a b h => prod_le_prod (by simp) fun x _ => ind_mono fun k i l => okt_mono (k i l) fun d e => ?_
  --> a b : Ed (ZMod L) → Bool;  h : ∀ (e : Ed (ZMod L)), ed e ∈ eds adj (inE low I) → a e = b e;  x : Tor L
  --> x✝ : x ∈ univ;  k : oks low I O x fun d => a (leg x d);  i : x ∈ I;  l : low (ty I O x);  d : Dir
  --> e : ty I O x d = 2 ∨ ty I O x d ≠ 0 ∧ ty I O x d ≠ 3  ⊢ a (leg x d) = true → b (leg x d) = true
  have : x + dv d ∈ I := by unfold ty at e; clear * - e; /-> e : (if x + dv d ∈ O then 0 else if x + dv d ∈ I then if 4 ≤ #{f | x + dv d + dv f ∈ O} then 2 else 1 else 3) = 2 ∨ (if x + dv d ∈ O then 0 else if x + dv d ∈ I then if 4 ≤ #{f | x + dv d + dv f ∈ O} then 2 else 1 else 3) ≠ 0 ∧ (if x + dv d ∈ O then 0 else if x + dv d ∈ I then if 4 ≤ #{f | x + dv d + dv f ∈ O} then 2 else 1 else 3) ≠ 3 -/ grind
  rw [h]; /-> ⊢ b (leg x d) = true → b (leg x d) = true -/ exact id
  --> ⊢ ed (leg x d) ∈ eds adj (inE low I)
  rw [inE, if_pos ⟨_, l⟩]
  --> ⊢ ed (leg x d) ∈ eds adj I
  rcases d with ⟨j, _ | _⟩ <;> simpa [leg, tg, i, sub_eq_add_neg] using this

lemma uu_out {K : S → S → ℝ} {A H : Finset (Tor L)} {F} (h : Dep {e | ed e ∈ eds adj A} F) (s : A ⊆ H) (σ) :
    Ex (uu K H σ) univ F = Ex (uu K univ σ) {e | ed e ∈ eds adj A} F * PK K (eds adj H \ eds adj A) σ := by
  rw [Ex_out h]; congr 1
  --> ⊢ Ex (uu K H σ) {e | ed e ∈ eds adj A} F = Ex (uu K univ σ) {e | ed e ∈ eds adj A} F
  · exact Ex_congr_mu fun e k => by simp at k; ext; /-> e : Ed (ZMod L);  k : e.1 ∈ A ∧ tg e ∈ A;  x✝ : Bool  ⊢ uu K H σ e x✝ = uu K univ σ e x✝ -/ simp [uu, s k.1, s k.2]
  --> ⊢ ∏ x ∈ {e | ed e ∈ eds adj A}ᶜ, ∑ a, uu K H σ x a = PK K (eds adj H \ eds adj A) σ
  rw [← gr_mem (H := H) sdiff_subset, PK_gr, compl_filter, prod_filter]
  --> ⊢ (∏ a, if ed a ∉ eds adj A then ∑ a_1, uu K H σ a a_1 else 1) = ∏ e, if decide (ed e ∈ eds adj H \ eds adj A) = true then K (σ e.1) (σ (tg e)) else 1
  refine prod_congr rfl fun e _ => ?_
  --> e : Ed (ZMod L);  x✝ : e ∈ univ  ⊢ (if ed e ∉ eds adj A then ∑ a, uu K H σ e a else 1) = …
  simp [uu, ind_eq]; /-> ⊢ (if e.1 ∈ A → tg e ∉ A then (if e.1 ∈ H ∧ tg e ∈ H then K (σ e.1) (σ (tg e)) - 1 else 0) + 1 else 1) = if (e.1 ∈ H ∧ tg e ∈ H) ∧ (e.1 ∉ A ∨ tg e ∉ A) then K (σ e.1) (σ (tg e)) else 1 -/ grind

lemma uu_le {K : S → S → ℝ} (hK : ∀ a b, 1 / 2 ≤ K a b) (low) (I O : Finset (Tor L)) (σ : Tor L → S) (h : ∀ x ∈ I, ∀ y ∈ I, 1 ≤ K (σ x) (σ y)) :
    0 ≤ Ex (uu K Oᶜ σ) univ (OKs (oks low I O)) ∧ Ex (uu K Oᶜ σ) univ (OKs (oks low I O)) ≤ 64 ^ #O * TK K σ := by
  rw [Ex_out (oks_dep low I O)]
  --> ⊢ 0 ≤ Ex (uu K Oᶜ σ) {e | ed e ∈ eds adj (inE low I)} (OKs (oks low I O)) * ∏ x ∈ {e | ed e ∈ eds adj (inE low I)}ᶜ, ∑ a, uu K Oᶜ σ x a ∧ Ex (uu K Oᶜ σ) {e | ed e ∈ eds adj (inE low I)} (OKs (oks low I O)) * ∏ x ∈ {e | ed e ∈ eds adj (inE low I)}ᶜ, ∑ a, uu K Oᶜ σ x a ≤ 64 ^ #O * TK K σ
  set E : Finset (Ed (ZMod L)) := {e | ed e ∈ eds adj (inE low I)}
  --> ⊢ 0 ≤ Ex (uu K Oᶜ σ) E (OKs (oks low I O)) * ∏ x ∈ Eᶜ, ∑ a, uu K Oᶜ σ x a ∧ Ex (uu K Oᶜ σ) E (OKs (oks low I O)) * ∏ x ∈ Eᶜ, ∑ a, uu K Oᶜ σ x a ≤ 64 ^ #O * TK K σ
  have a (e) : 0 ≤ ∑ g, uu K Oᶜ σ e g := by simp [uu, ind_eq]; split_ifs <;> linarith [hK (σ e.1) (σ (tg e))]
  have b (ω : _ → Bool) : 0 ≤ ∏ e ∈ E, uu K Oᶜ σ e (ω e) := prod_nonneg fun e k => by
    --> ω : Ed (ZMod L) → Bool;  e : Ed (ZMod L);  k : e ∈ E  ⊢ 0 ≤ uu K Oᶜ σ e (ω e)
    simp only [E, mem_filter_univ, ed_mem] at k
    --> k : e.1 ∈ inE low I ∧ tg e ∈ inE low I
    have : inE low I ⊆ I := by unfold inE; /-> ⊢ (if ∃ t, low t then I else ∅) ⊆ I -/ split_ifs <;> simp
    exact ite_nonneg (mul_nonneg (by simp) (sub_nonneg.2 (h _ (this k.1) _ (this k.2)))) zero_le_one
  refine ⟨mul_nonneg (sum_nonneg fun _ _ => mul_nonneg (b _) (OKs0 ..)) (prod_nonneg fun _ _ => a _), ?_⟩
  --> ⊢ Ex (uu K Oᶜ σ) E (OKs (oks low I O)) * ∏ x ∈ Eᶜ, ∑ a, uu K Oᶜ σ x a ≤ 64 ^ #O * TK K σ
  refine (mul_le_mul_of_nonneg_right (show _ ≤ Ex (uu K Oᶜ σ) E fun _ => 1 from
    sum_le_sum fun _ _ => mul_le_mul_of_nonneg_left (OKs1 ..) (b _)) (prod_nonneg fun _ _ => a _)).trans ?_
  --> ⊢ (Ex (uu K Oᶜ σ) E fun x => 1) * ∏ i ∈ Eᶜ, ∑ g, uu K Oᶜ σ i g ≤ 64 ^ #O * TK K σ
  rw [Ex_one, prod_mul_prod_compl, show (64 : ℝ) ^ #O = ∏ x, (if x ∈ O then 2 else 1) ^ 6 by norm_num, prod_six, TK, ← prod_mul_distrib]
  --> ⊢ ∏ i, ∑ a, uu K Oᶜ σ i a ≤ ∏ x, ((if x.1 ∈ O then 2 else 1) * if tg x ∈ O then 2 else 1) * K (σ x.1) (σ (tg x))
  refine prod_le_prod (fun _ _ => a _) fun e _ => ?_
  --> e : Ed (ZMod L);  x✝ : e ∈ univ
  --> ⊢ ∑ a, uu K Oᶜ σ e a ≤ ((if e.1 ∈ O then 2 else 1) * if tg e ∈ O then 2 else 1) * K (σ e.1) (σ (tg e))
  by_cases a : e.1 ∈ O <;> by_cases b : tg e ∈ O <;> simp [uu, a, b] <;> linarith [hK (σ e.1) (σ (tg e))]

structure Rep (M : Model m) (μ : S → ℝ) (K : S → S → ℝ) (κ : St m → S) : Prop where
  push : ∀ φ : S → ℝ, ∑ a, M.mu a * φ (κ a) = ∑ a, μ a * φ a
  eq : ∀ a b, M.mu a ≠ 0 → M.mu b ≠ 0 → M.k a b = K (κ a) (κ b)
  mu0 : ∀ a, 0 ≤ μ a
  half : ∀ a b, 1 / 2 ≤ K a b
  ok : M.OK

namespace Rep
variable {M : Model m} {μ : S → ℝ} {K κ} (r : Rep M μ K κ)
include r
lemma tr {H : Finset V} {f g} (d : Dep H g) (h : ∀ σ : V → St m, (∀ x ∈ H, M.mu (σ x) ≠ 0) → f σ = g (κ ∘ σ)) :
    Ex (fun _ => M.mu) H f = Ex (fun _ => μ) H g :=
  (le_antisymm (Ex_ae (fun _ => r.ok.mu0) fun σ k => (h σ k).le) (Ex_ae (fun _ => r.ok.mu0) fun σ k => (h σ k).ge)).trans
    (Ex_push _ κ id (fun _ => r.push) g d)
lemma Zg (s) (H : Finset V) : Zg M.mu M.k s H = Zg μ K s H := r.tr (PK_dep _ (on_eds Subset.rfl)) fun σ h =>
  prod_congr rfl fun e k => r.eq _ _ (h _ (mem_eds.1 k).1) (h _ (mem_eds.1 k).2.1)
lemma Z : Ex (fun _ : Tor L => μ) univ (TK K) = M.Z (univ : Finset (Tor L)) := by rw [← PK_TK]; /-> ⊢ Ex (fun x => μ) univ (PK K (eds adj univ)) = M.Z univ -/ exact (r.Zg ..).symm
end Rep

structure APH (M : Model m) (L) [Lg L] (μ : S → ℝ) {K : S → S → ℝ} (F : GF K) (ev : S → Prop) (x0 γs kp pref : ℝ) (od : Prop) (φ z : (Dir → ℕ) → ℝ) where
  (κ : St m → S) (r : Rep M μ K κ) (ev' : St m → Prop) (low : (Dir → ℕ) → Prop) (p : ℝ)
  hev : ∀ a, M.mu a ≠ 0 → (ev' a ↔ ev (κ a))
  s3 : M.Step3 L ev' low pref φ
  (p0 : 1 / 2 ≤ p) (p1 : p ≤ 1) (k0 : 0 < kp) (k1 : kp ≤ 1) (ho : ∀ t, low t → od) (rem : F.Rem ev x0 γs kp⁻¹) (z0 : ∀ t, 0 < z t) (pref0 : 0 ≤ pref) (φ0 : ∀ t, 0 ≤ φ t)
  K1 : ∀ a b, ev a → ev b → 1 ≤ K a b
  hp : (∃ t, low t) → ∀ a b, ev a → ev b → F.γ a * F.γ b * gau F.J (F.n a) (F.n b) * (1 - p) = 1
  hw : ∀ t, low t → F.Low (fun a => μ a * (ind (ev a) * F.γ a ^ 6)) p (okt 3 t) #{d | t d ≠ 0} (z t)
  hz : ∀ t, ¬low t → 1 ≤ z t ∨ (∀ a b, ev a → F.C a b = 0) ∧ ∑ a, μ a * (ind (ev a) * F.γ a ^ 6) ≤ z t

def Model.Rho (M : Model m) (L) [Lg L] (c : ℝ) : Prop := ∀ x : Tor L, M.Z (univ : Finset (Tor L)) ≤ c * M.Z (univ \ {x})

theorem APH.bound {M : Model m} {μ : S → ℝ} {K} {F : GF K} {ev x0 γs kp pref od φ z} (h : APH M L μ F ev x0 γs kp pref od φ z) {c c' δ g : ℝ} (c1 : 1 ≤ c) (c2 : 1 ≤ c') (c3 : od → c' = c) (δ0 : 0 ≤ δ)
    (hc : M.Rho L c) {bad} (hb : Rare μ K bad δ) (H I O : Finset (Tor L)) (ne : I.Nonempty) (hI : ∀ x ∈ O, x ∉ I) (a)
    (hg : ∀ σ : Tor L → S, ¬bad σ → (∀ x ∈ I, ev (σ x)) → g ≤ sh a fun x => F.nO O x0 x (σ x)) :
    M.val H I O ≤ pref * (∏ x ∈ I, φ (ty I O x)) * (((γs ^ 6) ^ #O * (∏ x ∈ I, z (ty I O x) * kp ^ (6 - #{d | ty I O x d ≠ 0})) * Real.exp (-F.J * g) + 64 ^ #O * δ) * (c' ^ #I * c ^ #O)) := by
  have c0 := zero_le_one.trans c1; have k0 := h.k0
  --> c0 : 0 ≤ c;  k0 : 0 < kp
  have ok := h.r.ok
  --> ok : M.OK
  have P0 := mul_nonneg h.pref0 (prod_nonneg fun x (_ : x ∈ I) => h.φ0 (ty I O x))
  --> P0 : 0 ≤ pref * ∏ i ∈ I, φ (ty I O i)
  set U := _ + 64 ^ #O * δ
  --> ⊢ M.val H I O ≤ (pref * ∏ x ∈ I, φ (ty I O x)) * (U * (c' ^ #I * c ^ #O))
  have U0 : 0 ≤ U := by have := prod_pos fun x (_ : x ∈ I) => mul_pos (h.z0 (ty I O x)) (pow_pos k0 (6 - #{d | ty I O x d ≠ 0})); /-> this : 0 < ∏ i ∈ I, z (ty I O i) * kp ^ (6 - #{d | ty I O i d ≠ 0}) -/ positivity
  refine (ok.val_le ne.choose_spec).trans ?_
  --> ⊢ (∑ G ∈ (eds adj (H \ O)).powerset, ind (I ⊆ H \ O ∧ Conn I G ∧ ∀ x ∈ I, 2 ≤ deg G x) * wG M.mu M.k (H \ O) G) / M.Z (H \ O) ≤ …
  by_cases s : I ⊆ H \ O; swap; simp [s]; /-> s : ¬I ⊆ H \ O  ⊢ 0 ≤ (pref * ∏ x ∈ I, φ (ty I O x)) * (U * (c' ^ #I * c ^ #O)) -/ positivity
  --> s : I ⊆ H \ O
  simp only [s, true_and]
  --> ⊢ (∑ x ∈ (eds adj (H \ O)).powerset, ind (Conn I x ∧ ∀ x_1 ∈ I, 2 ≤ deg x x_1) * wG M.mu M.k (H \ O) x) / M.Z (H \ O) ≤ …
  rw [div_le_iff₀ ok.Zg0, mul_assoc]
  --> ⊢ ∑ x ∈ (eds adj (H \ O)).powerset, … ≤ (pref * ∏ x ∈ I, φ (ty I O x)) * (U * (c' ^ #I * c ^ #O) * Zg M.mu M.k adj (H \ O))
  refine (h.s3.2 _ I O ne s (by simp)).trans (mul_le_mul_of_nonneg_left ?_ P0)
  --> ⊢ (Ex (fun x => M.mu) univ fun σ => ind (∀ x ∈ I, h.ev' (σ x)) * Ex (uu M.k (H \ O) σ) univ (OKs (oks h.low I O))) ≤ U * (c' ^ #I * c ^ #O) * Zg M.mu M.k adj (H \ O)
  have sI : inE h.low I ⊆ I := by unfold inE; /-> ⊢ (if ∃ t, h.low t then I else ∅) ⊆ I -/ split_ifs <;> simp
  let A (H) := Ex (fun _ => M.mu) univ fun σ => ind (∀ x ∈ I, h.ev' (σ x)) * Ex (uu M.k H σ) univ (OKs (oks h.low I O))
  have a1 : A (H \ O) * M.Z (univ \ (inE h.low I ∪ O)) ≤ A Oᶜ * M.Z (H \ O) := by
    have e (H) (s : I ⊆ H) : A H = Ex (fun _ => M.mu) univ fun σ => PK M.k (eds adj H \ eds adj (inE h.low I)) σ *
        (ind (∀ x ∈ I, h.ev' (σ x)) * Ex (uu M.k univ σ) {e | ed e ∈ eds adj (inE h.low I)} (OKs (oks h.low I O))) :=
      Ex_congr fun σ => by rw [uu_out (oks_dep h.low I O) (sI.trans s)]; /-> s✝ : I ⊆ H✝ \ O;  s : I ⊆ H;  σ : Tor L → St m  ⊢ ind (∀ x ∈ I, h.ev' (σ x)) * (Ex (uu M.k univ σ) {e | ed e ∈ eds adj (inE h.low I)} (OKs (oks h.low I O)) * PK M.k (eds adj H \ eds adj (inE h.low I)) σ) = PK M.k (eds adj H \ eds adj (inE h.low I)) σ * (ind (∀ x ∈ I, h.ev' (σ x)) * Ex (uu M.k univ σ) {e | ed e ∈ eds adj (inE h.low I)} (OKs (oks h.low I O))) -/ ring
    --> e : ∀ (H : Finset (Tor L)), I ⊆ H → A H = Ex (fun x => M.mu) univ fun σ => PK M.k (eds adj H \ eds adj (inE h.low I)) σ * (ind (∀ x ∈ I, h.ev' (σ x)) * Ex (uu M.k univ σ) {e | ed e ∈ eds adj (inE h.low I)} (OKs (oks h.low I O)))
    rw [e _ s, e Oᶜ fun x i => mem_compl.2 (hI x · i), Model.Z, Model.Z, ← ok.Zg_eq (subset_univ _), ← ok.Zg_eq (subset_univ _)]
    refine ok.gks (H := univ) (by simp [On]) (by simp [On]) (by grind) (by rw [compl_eq_univ_sdiff]; clear * - sI; grind) (ok.cone.hmul ?_ ?_)
    --> ⊢ HG (Big M univ) fun σ => ind (∀ x ∈ I, h.ev' (σ x))
    · simpa only [prod_ind] using ok.cone.hprod I fun x _ => h.s3.1 x
    --> ⊢ HG (Big M univ) fun σ => Ex (uu M.k univ σ) {e | ed e ∈ eds adj (inE h.low I)} (OKs (oks h.low I O))
    refine ok.cone.hsum _ fun ω _ => ?_
    --> ω : Ed (ZMod L) → Bool;  x✝ : ω ∈ cfgs {e | ed e ∈ eds adj (inE h.low I)}
    --> ⊢ HG (Big M univ) fun σ => (∏ x with ed x ∈ eds adj (inE h.low I), uu M.k univ σ x (ω x)) * OKs (oks h.low I O) ω
    refine ok.cone.hmul (ok.cone.hprod _ fun e _ => ?_) (ok.cone.hconst (OKs0 ..))
    --> e : Ed (ZMod L);  x✝ : e ∈ {e | ed e ∈ eds adj (inE h.low I)}
    --> ⊢ HG (Big M univ) fun σ => uu M.k univ σ e (ω e)
    cases ω e
    --> ⊢ HG (Big M univ) fun σ => uu M.k univ σ e false
    · exact ok.cone.hconst zero_le_one
    --> ⊢ HG (Big M univ) fun σ => uu M.k univ σ e true
    · simpa [uu] using ok.hg_k1 (mem_univ e.1) (mem_univ (tg e))
  have a2 : A Oᶜ ≤ U * M.Z (univ : Finset (Tor L)) := by
    refine (h.r.tr (g := fun σ => ind (∀ x ∈ I, ev (σ x)) * Ex (uu K Oᶜ σ) univ (OKs (oks h.low I O))) dep_univ fun σ k => ?_).trans_le ?_
    --> σ : Tor L → St m;  k : ∀ x ∈ univ, M.mu (σ x) ≠ 0
    --> ⊢ ind (∀ x ∈ I, h.ev' (σ x)) * Ex (uu M.k Oᶜ σ) univ (OKs (oks h.low I O)) = ind (∀ x ∈ I, ev ((h.κ ∘ σ) x)) * Ex (uu K Oᶜ (h.κ ∘ σ)) univ (OKs (oks h.low I O))
    · have k (x) := k x (mem_univ _)
      --> k : ∀ (x : Tor L), M.mu (σ x) ≠ 0
      unfold uu; /-> ⊢ ind (∀ x ∈ I, h.ev' (σ x)) * Ex (fun e g => if g = true then ind (e.1 ∈ Oᶜ ∧ tg e ∈ Oᶜ) * (M.k (σ e.1) (σ (tg e)) - 1) else 1) univ (OKs (oks h.low I O)) = ind (∀ x ∈ I, ev ((h.κ ∘ σ) x)) * Ex (fun e g => if g = true then ind (e.1 ∈ Oᶜ ∧ tg e ∈ Oᶜ) * (K ((h.κ ∘ σ) e.1) ((h.κ ∘ σ) (tg e)) - 1) else 1) univ (OKs (oks h.low I O)) -/ simp only [h.hev _ (k _), h.r.eq _ _ (k _) (k _), comp]
    --> ⊢ (Ex (fun x => μ) univ fun σ => ind (∀ x ∈ I, ev (σ x)) * Ex (uu K Oᶜ σ) univ (OKs (oks h.low I O))) ≤ U * M.Z univ
    have := F.gd h.r.mu0 (by simpa [M.mu_sum] using (h.r.push 1).symm) (ok.Zg1.trans_eq h.r.Z.symm) h.p0 h.p1 (inv_pos.2 k0).le ev I O {x ∈ I | h.low (ty I O x)}
      (fun _ _ => h.rem) hI _ _ (oks_dep h.low I O) (fun e k => by
        --> e : Ed (ZMod L);  k : e ∈ {e | ed e ∈ eds adj (inE h.low I)}
        --> ⊢ e.1 ∈ I ∧ tg e ∈ I ∧ ∀ (a b : S), ev a → ev b → F.γ a * F.γ b * gau F.J (F.n a) (F.n b) * (1 - h.p) = 1
        simp at k; exact ⟨sI k.1, sI k.2, h.hp (by by_contra n; simp [inE, n] at k)⟩) (fun x => z (ty I O x)) (fun _ => h.z0 _)
      (fun x k => by
        --> x : Tor L;  k : x ∈ {x ∈ I | h.low (ty I O x)}
        --> ⊢ x ∈ I ∧ F.Low (fun a => μ a * (ind (ev a) * F.γ a ^ 6)) h.p (oks h.low I O x) (#{d | x + dv d ∉ O}) (z (ty I O x))
        rw [mem_filter] at k; refine ⟨k.1, ?_⟩
        --> k : x ∈ I ∧ h.low (ty I O x)
        --> ⊢ F.Low (fun a => μ a * (ind (ev a) * F.γ a ^ 6)) h.p (oks h.low I O x) (#{d | x + dv d ∉ O}) (z (ty I O x))
        convert h.hw _ k.2 using 3
        --> ⊢ oks h.low I O x = okt 3 (ty I O x)
        · ext; /-> x✝ : Pat  ⊢ oks h.low I O x x✝ ↔ okt 3 (ty I O x) x✝ -/ simp [oks, k]
        --> x✝ : Dir;  a✝ : x✝ ∈ univ  ⊢ x + dv x✝ ∉ O ↔ ty I O x x✝ ≠ 0
        · unfold ty; clear * -; grind) (fun x i k => h.hz _ (by simpa [i] using k)) a
    --> this : ((∏ x, ∏ d, if x ∈ I ∧ x + dv d ∈ O then kp⁻¹ else 1) * Ex (fun x => μ) univ fun σ => ind (∀ x ∈ I, ev (σ x)) * Ex (uu K Oᶜ σ) univ (OKs (oks h.low I O)) * Real.exp (F.J * sh a fun x => F.nO O x0 x (σ x))) ≤ ((γs ^ 6) ^ #O * ∏ x ∈ I, z (ty I O x)) * Ex (fun x => μ) univ (TK K)
    rw [show ∏ x, ∏ d : Dir, _ = (∏ x ∈ I, kp ^ (6 - #{d | ty I O x d ≠ 0}))⁻¹ by
      rw [← prod_subset (subset_univ I) (by simp +contextual), ← prod_inv_distrib]; congr! 1 with x i
      --> x : Tor L;  i : x ∈ I
      --> ⊢ (∏ d, if x ∈ I ∧ x + dv d ∈ O then kp⁻¹ else 1) = (kp ^ (6 - #{d | ty I O x d ≠ 0}))⁻¹
      rw [← prod_filter, prod_const, inv_pow, show 6 = Fintype.card Dir from rfl, ← card_compl]; congr 3; ext; simp [ty, i]; /-> a✝ : Dir  ⊢ x + dv a✝ ∈ O ↔ x + dv a✝ ∉ O → (if x + dv a✝ ∈ I then if 4 ≤ #{f | x + dv a✝ + dv f ∈ O} then 2 else 1 else 3) = 0 -/ split_ifs <;> simp,
      inv_mul_le_iff₀' (by positivity), mul_right_comm, mul_assoc (_ ^ _), ← prod_mul_distrib] at this
    --> this : (Ex (fun x => μ) univ …) ≤ ((γs ^ 6) ^ #O * ∏ x ∈ I, z (ty I O x) * kp ^ (6 - #{d | ty I O x d ≠ 0})) * Ex (fun x => μ) univ (TK K)
    have := add_le_add (mul_le_mul_of_nonneg_right this (Real.exp_pos (-F.J * g)).le) (mul_le_mul_of_nonneg_left hb (show (0 : ℝ) ≤ 64 ^ #O by positivity))
    --> this : (… * Real.exp (-F.J * g) + 64 ^ #O * Ex (fun x => μ) univ fun σ => TK K σ * ind (bad σ)) ≤ … * Real.exp (-F.J * g) + 64 ^ #O * (δ * Ex (fun x => μ) univ (TK K))
    rw [← Ex_mulc, ← Ex_cmul, ← Ex_add, h.r.Z] at this
    --> this : (Ex (fun x => μ) univ fun σ => … * Real.exp (-F.J * g) + 64 ^ #O * (TK K σ * ind (bad σ))) ≤ … * M.Z univ * Real.exp (-F.J * g) + 64 ^ #O * (δ * M.Z univ)
    refine (Ex_mono (fun _ => h.r.mu0) fun σ => ?_).trans (this.trans_eq (by ring))
    --> σ : Tor L → S
    --> ⊢ … ≤ ind (∀ x ∈ I, ev (σ x)) * Ex (uu K Oᶜ σ) univ (OKs (oks h.low I O)) * Real.exp (F.J * sh a fun x => F.nO O x0 x (σ x)) * Real.exp (-F.J * g) + 64 ^ #O * (TK K σ * ind (bad σ))
    have T0 : 0 ≤ TK K σ := prod_nonneg fun _ _ => le_trans (by simp) (h.r.half ..)
    by_cases e : ∀ x ∈ I, ev (σ x); swap; simp [ind_neg e]; /-> e : ¬∀ x ∈ I, ev (σ x)  ⊢ 0 ≤ TK K σ * ind (bad σ) -/ positivity
    --> e : ∀ x ∈ I, ev (σ x)
    obtain ⟨u0, u1⟩ := uu_le h.r.half h.low I O σ fun x i y j => h.K1 _ _ (e x i) (e y j)
    --> u0 : 0 ≤ Ex (uu K Oᶜ σ) univ (OKs (oks h.low I O))
    --> u1 : Ex (uu K Oᶜ σ) univ (OKs (oks h.low I O)) ≤ 64 ^ #O * TK K σ
    rw [ind_pos e, one_mul]
    --> ⊢ … ≤ … * … * Real.exp (-F.J * g) + 64 ^ #O * (TK K σ * ind (bad σ))
    by_cases b : bad σ
    --> b : bad σ
    · rw [ind_pos b, mul_one]; /-> ⊢ … ≤ … + 64 ^ #O * TK K σ -/ exact le_add_of_nonneg_of_le (by positivity) u1
    --> b : ¬bad σ
    rw [mul_assoc, ← Real.exp_add]
    --> ⊢ … ≤ … * Real.exp (… + -F.J * g) + 64 ^ #O * (TK K σ * ind (bad σ))
    exact le_add_of_le_of_nonneg (le_mul_of_one_le_right u0 (Real.one_le_exp (by nlinarith [hg σ b e, F.J0]))) (by positivity)
  have a3 := a2.trans (mul_le_mul_of_nonneg_left (ok.remove (B := inE h.low I ∪ O) c0 hc Subset.rfl |>.trans (mul_le_mul_of_nonneg_right (c := c' ^ #I * c ^ #O) (by
    --> ⊢ c ^ #(inE h.low I ∪ O) ≤ c' ^ #I * c ^ #O
    grw [pow_le_pow_right₀ c1 (card_union_le ..), pow_add, inE]; gcongr ?_ * _; split_ifs with e; rw [c3 (e.elim h.ho)]; exact one_le_pow₀ c2) ok.Zg0.le)) U0)
  --> a3 : A Oᶜ ≤ U * (c' ^ #I * c ^ #O * Zg M.mu M.k adj (univ \ (inE h.low I ∪ O)))
  exact le_of_mul_le_mul_right (a1.trans ((mul_le_mul_of_nonneg_right a3 ok.Zg0.le).trans_eq (by unfold Model.Z; ring))) ok.Zg0

omit hL
def pr : Site →+ Tor L := (Int.castAddHom _).compLeft _
@[simp] lemma pr_apply (x : Site) (i) : (pr x : Tor L) i = x i := rfl
@[simp] lemma pr_ee (i) : (pr (ee i) : Tor L) = ee i := by ext; /-> ⊢ pr (ee i) x✝ = ee i x✝ -/ simp [ee_apply]
@[simp] lemma pr_dv (d) : (pr (dv d) : Tor L) = dv d := by unfold dv; /-> ⊢ pr (if d.2 = true then ee d.1 else -ee d.1) = if d.2 = true then ee d.1 else -ee d.1 -/ split_ifs <;> simp
lemma pr_inj {x y : Site} (h : ∀ i, |y i - x i| < L) : (pr x : Tor L) = pr y ↔ x = y := ⟨fun e => funext fun i => by
  --> ⊢ x i = y i
  have := Int.eq_zero_of_abs_lt_dvd ((ZMod.intCast_eq_intCast_iff_dvd_sub ..).1 (congrFun e i)) (h i); omega, congrArg _⟩
def Win (r : ℤ) (x : Site) : Prop := ∀ i, -r ≤ x i ∧ x i ≤ 30 + r
lemma Win.mono {r s x} (h : Win r x) (k : r ≤ s := by omega) : Win s x := fun i => by have := h i; /-> this : -r ≤ x i ∧ x i ≤ 30 + r  ⊢ -s ≤ x i ∧ x i ≤ 30 + s -/ omega
lemma Win.step {r x} (h : Win r x) (d) : Win (r + 1) (x + dv d) := fun i => by
  --> ⊢ -(r + 1) ≤ (x + dv d) i ∧ (x + dv d) i ≤ 30 + (r + 1)
  have := h i; /-> this : -r ≤ x i ∧ x i ≤ 30 + r -/ rcases d with ⟨j, _ | _⟩ <;> simp [ee_apply] <;> omega
lemma Win.inj {r x y} (h : Win r x) (k : Win r y) (l : 2 * r + 30 < L) : (pr x : Tor L) = pr y ↔ x = y :=
  pr_inj fun i => by have := h i; have := k i; rw [abs_lt]; /-> this✝ : -r ≤ x i ∧ x i ≤ 30 + r;  this : -r ≤ y i ∧ y i ≤ 30 + r  ⊢ -↑L < y i - x i ∧ y i - x i < ↑L -/ omega
lemma pr_emb {r H} (h : ∀ x ∈ H, Win r x) (l : 2 * r + 32 < L) : Emb adj adj (pr (L := L)) H := fun x a y b =>
  ⟨((h x a).inj (h y b) (by omega)).1, exists_congr fun i => by simpa using Win.inj (L := L) (h y b).mono ((h x a).step (i, true)) (by omega)⟩
variable {L : ℕ} [hL : Lg L]
lemma pr_mem {D : Finset Site} (h : ∀ x ∈ D, Win 0 x) {x} (k : Win 9 x) : (pr x : Tor L) ∈ D.image pr ↔ x ∈ D :=
  ⟨fun e => by
    --> ⊢ x ∈ D
    obtain ⟨y, a, b⟩ := mem_image.1 e
    --> y : Site;  a : y ∈ D;  b : pr y = pr x
    rwa [(k.inj (h y a).mono (by have := hL.big; omega)).1 b.symm], mem_image_of_mem _⟩

def c0 : Site := fun _ => 15
structure Node (I O : Finset Site) : Prop where
  (dis : Disjoint I O) (root : c0 ∈ I) (wI : ∀ x ∈ I, Win 0 x) (wO : ∀ x ∈ O, Win 0 x) (card : #I + #O ≤ 600)
lemma Node.ty {I O} (h : Node I O) {x} (i : x ∈ I) : ty (I.image pr) (O.image pr) (pr x : Tor L) = ty I O x := by
  ext d
  --> d : Dir  ⊢ P.ty (image (⇑pr) I) (image (⇑pr) O) (pr x) d = P.ty I O x d
  have a := (h.wI x i).step d
  --> a : Win (0 + 1) (x + dv d)
  simp only [P.ty, ← pr_dv, ← map_add, pr_mem h.wO a.mono, pr_mem h.wI a.mono, fun f => pr_mem (L := L) h.wO (a.step f).mono]

def avg (n : Tor L → ℝ) : ℝ := (∑ x, n x) / L ^ 3
def QF (Kf : V → V → ℝ) (D : Finset V) (q : V → ℝ) : ℝ := ∑ x ∈ D, ∑ y ∈ D, q x * q y * Kf x y
def TorOK (Kf : Site → Site → ℝ) (L) [Lg L] : Prop := ∀ D : Finset Site, (∀ x ∈ D, Win 0 x) → #D ≤ 600 → ∀ q, ∃ a, ∀ n : Tor L → ℝ,
  2 * ∑ x ∈ D, q x * (n (pr x) - avg n) - QF Kf D q ≤ sh a n
structure Md where
  (Kf : Site → Site → ℝ) (J x0 lo hi cap pref zo : ℝ) (zi : (Dir → ℕ) → ℝ)
def Md.Cert (m : Md) (I O : Finset Site) (g : ℝ) : Prop := ∃ q : Site → ℝ, ∀ u, m.lo ≤ u → u ≤ m.hi →
  g ≤ 2 * ∑ x ∈ I ∪ O, q x * ((if x ∈ I then 1 else m.x0) - u) - QF m.Kf (I ∪ O) q
def Md.U (m : Md) (I O : Finset Site) (g : ℝ) : ℝ := m.pref * m.zo ^ #O * (∏ x ∈ I, m.zi (ty I O x)) * Real.exp (-m.J * g)
def Md.Bound (m : Md) (val : Finset Site → Finset Site → ℝ) : Prop :=
  ∀ I O g, Node I O → 0 ≤ g → g ≤ m.cap * #I → m.Cert I O g → val I O ≤ m.U I O g + Real.exp (-600)
def Md.bad (m : Md) (n : S → ℝ) (σ : Tor L → S) : Prop := avg (n ∘ σ) ∉ Set.Icc (m.lo + 1e-4) (m.hi - 1e-4)
def delta : ℝ := Real.exp (-600) / (30 * 256 ^ 600)
lemma delta0 : 0 < delta := by unfold delta; /-> ⊢ 0 < Real.exp (-600) / (30 * 256 ^ 600) -/ positivity

lemma Node.gain {I O} (h : Node I O) {m : Md} (k : TorOK m.Kf L) {g} (c : m.Cert I O g) : ∃ a, ∀ n : Tor L → ℝ,
    (∀ x ∈ I, n (pr x) = 1) → (∀ x ∈ O, n (pr x) = m.x0) → m.lo ≤ avg n → avg n ≤ m.hi → g ≤ sh a n := by
  obtain ⟨q, c⟩ := c
  --> q : Site → ℝ
  --> c : ∀ (u : ℝ), m.lo ≤ u → u ≤ m.hi → g ≤ 2 * ∑ x ∈ I ∪ O, q x * ((if x ∈ I then 1 else m.x0) - u) - QF m.Kf (I ∪ O) q
  obtain ⟨a, k⟩ := k (I ∪ O) (forall_mem_union.2 ⟨h.wI, h.wO⟩) ((card_union_le ..).trans h.card) q
  --> a : Ed (ZMod L) → ℝ
  --> k : ∀ (n : Tor L → ℝ), 2 * ∑ x ∈ I ∪ O, q x * (n (pr x) - avg n) - QF m.Kf (I ∪ O) q ≤ sh a n
  exact ⟨a, fun n i o l u => (c _ l u).trans (le_of_eq_of_le (by congr! 5 with x e; clear * - i o e; grind) (k n))⟩

theorem APH.win {M : Model m} {μ : S → ℝ} {K} {F : GF K} {ev γs kp od φ z} {md : Md} (h : APH M L μ F ev md.x0 γs kp md.pref od φ z) {c : ℝ} (c') (c1 : 1 ≤ c ∧ c ≤ 2 ∧ 1 ≤ c' ∧ c' ≤ 2 ∧ (od → c' = c))
    (hc : M.Rho L c) {bad} (hb : Rare (L := L) μ K bad delta) (k : TorOK md.Kf L) (hn : ∀ a, F.n a = ind (ev a))
    (hbad : ∀ σ, ¬bad σ → (md.lo = 0 ∨ md.lo + 1e-4 ≤ avg (F.n ∘ σ)) ∧ avg (F.n ∘ σ) ≤ md.hi - 1e-4)
    (x0 : 0 ≤ md.x0) (x1 : md.x0 ≤ 1) (pf : md.pref ≤ 30) (φ2 : ∀ t, φ t ≤ 2) (zo : γs ^ 6 * c ≤ md.zo)
    (e : ℝ) (e0 : 0 ≤ e) (e1 : (md.J - F.J) * md.cap ≤ e) (zi : ∀ t, (∀ d, t d < 4) → φ t * z t * (c' * kp ^ (6 - #{d | t d ≠ 0})) * Real.exp e ≤ md.zi t) (H : Finset (Tor L)) :
    md.Bound fun I O => M.val H (I.image pr) (O.image pr) := by
  intro I O g N g0 g1 C
  --> I O : Finset Site;  g : ℝ;  N : Node I O;  g0 : 0 ≤ g;  g1 : g ≤ md.cap * ↑(#I);  C : md.Cert I O g
  --> ⊢ (fun I O => M.val H (image (⇑pr) I) (image (⇑pr) O)) I O ≤ md.U I O g + Real.exp (-600)
  obtain ⟨a, ha⟩ := N.gain k C
  --> a : Ed (ZMod L) → ℝ
  --> ha : ∀ (n : Tor L → ℝ), (∀ x ∈ I, n (pr x) = 1) → (∀ x ∈ O, n (pr x) = md.x0) → md.lo ≤ avg n → avg n ≤ md.hi → g ≤ sh a n
  have big := hL.big; have k0 := h.k0; obtain ⟨c1, c2, c3, c4, c5⟩ := c1
  --> big : 200 ≤ L;  k0 : 0 < kp;  c1 : 1 ≤ c;  c2 : c ≤ 2;  c3 : 1 ≤ c';  c4 : c' ≤ 2;  c5 : od → c' = c
  have iI := (pr_emb (L := L) N.wI (by omega)).inj
  --> iI : Set.InjOn ⇑pr ↑I
  have iO := (pr_emb (L := L) N.wO (by omega)).inj
  --> iO : Set.InjOn ⇑pr ↑O
  have dj : ∀ x ∈ O.image (pr (L := L)), x ∉ I.image pr := forall_mem_image.2 fun x o => by
    --> x : Site;  o : x ∈ O  ⊢ pr x ∉ image (⇑pr) I
    rw [pr_mem N.wI (N.wO x o).mono]; /-> ⊢ x ∉ I -/ exact disjoint_right.1 N.dis o
  refine (h.bound (g := g) c1 c3 c5 delta0.le hc hb H _ _ (.image ⟨_, N.root⟩ _) dj a fun σ b i => ?_).trans ?_
  --> σ : Tor L → S;  b : ¬bad σ;  i : ∀ x ∈ image (⇑pr) I, ev (σ x)
  --> ⊢ g ≤ sh a fun x => F.nO (image (⇑pr) O) md.x0 x (σ x)
  · have : |avg (fun x => F.nO (O.image pr) md.x0 x (σ x)) - avg (F.n ∘ σ)| ≤ 600 / 200 ^ 3 := by
      rw [avg, avg, ← sub_div, ← sum_sub_distrib, abs_div, abs_pow, Nat.abs_cast]
      --> ⊢ |∑ x, (F.nO (image (⇑pr) O) md.x0 x (σ x) - (F.n ∘ σ) x)| / ↑L ^ 3 ≤ 600 / 200 ^ 3
      gcongr; swap; /-> ⊢ 200 ≤ ↑L -/ norm_cast
      --> ⊢ |∑ x, (F.nO (image (⇑pr) O) md.x0 x (σ x) - (F.n ∘ σ) x)| ≤ 600
      refine (abs_sum_le_sum_abs ..).trans ((sum_le_sum (g := fun x => if x ∈ O.image pr then 1 else 0) fun x _ => ?_).trans ?_)
      --> x : Tor L;  x✝ : x ∈ univ
      --> ⊢ |F.nO (image (⇑pr) O) md.x0 x (σ x) - (F.n ∘ σ) x| ≤ if x ∈ image (⇑pr) O then 1 else 0
      · unfold GF.nO; split_ifs <;> simp [hn, abs_le, ind_eq]; /-> h✝ : x ∈ image (⇑pr) O  ⊢ (if ev (σ x) then 1 else 0) ≤ md.x0 + 1 ∧ md.x0 ≤ 1 + if ev (σ x) then 1 else 0 -/ split_ifs <;> constructor <;> linarith
      --> ⊢ (∑ i, if i ∈ image (⇑pr) O then 1 else 0) ≤ 600
      · rw [sum_ite_mem]; simp [card_image_of_injOn iO]; /-> ⊢ #O ≤ 600 -/ linarith [N.card]
    rw [abs_le] at this
    --> this : -(600 / 200 ^ 3) ≤ … ∧ (avg fun x => F.nO (image (⇑pr) O) md.x0 x (σ x)) - avg (F.n ∘ σ) ≤ 600 / 200 ^ 3
    refine ha _ (fun x k => ?_) (fun x k => if_pos (mem_image_of_mem _ k)) ?_ (by linarith [(hbad σ b).2])
    --> x : Site;  k : x ∈ I  ⊢ F.nO (image (⇑pr) O) md.x0 (pr x) (σ (pr x)) = 1
    · have k := mem_image_of_mem (pr (L := L)) k
      --> k : pr x ∈ image (⇑pr) I
      rw [GF.nO, if_neg (dj _ · k), hn, ind_pos (i _ k)]
    --> ⊢ md.lo ≤ avg fun x => F.nO (image (⇑pr) O) md.x0 x (σ x)
    obtain e | e := (hbad σ b).1; swap; /-> e0 : 0 ≤ e✝;  e1 : (md.J - F.J) * md.cap ≤ e✝;  zi : ∀ (t : Dir → ℕ), (∀ (d : Dir), t d < 4) → φ t * z t * (c' * kp ^ (6 - #{d | t d ≠ 0})) * Real.exp e✝ ≤ md.zi t;  e : md.lo + 1e-4 ≤ avg (F.n ∘ σ) -/ linarith
    --> e0 : 0 ≤ e✝;  e1 : (md.J - F.J) * md.cap ≤ e✝
    --> zi : ∀ (t : Dir → ℕ), (∀ (d : Dir), t d < 4) → φ t * z t * (c' * kp ^ (6 - #{d | t d ≠ 0})) * Real.exp e✝ ≤ md.zi t
    --> e : md.lo = 0
    rw [e]; /-> ⊢ 0 ≤ avg fun x => F.nO (image (⇑pr) O) md.x0 x (σ x) -/ exact div_nonneg (sum_nonneg fun _ _ => ite_nonneg x0 (by simp [hn])) (by positivity)
  --> ⊢ (md.pref * ∏ x ∈ image (⇑pr) I, φ (ty (image (⇑pr) I) (image (⇑pr) O) x)) * ((((γs ^ 6) ^ #(image (⇑pr) O) * ∏ x ∈ image (⇑pr) I, z (ty (image (⇑pr) I) (image (⇑pr) O) x) * kp ^ (6 - #{d | ty (image (⇑pr) I) (image (⇑pr) O) x d ≠ 0})) * Real.exp (-F.J * g) + 64 ^ #(image (⇑pr) O) * delta) * (c' ^ #(image (⇑pr) I) * c ^ #(image (⇑pr) O))) ≤ md.U I O g + Real.exp (-600)
  rw [prod_image iI, prod_image iI, card_image_of_injOn iI, card_image_of_injOn iO]
  --> ⊢ (md.pref * ∏ x ∈ I, φ (ty (image (⇑pr) I) (image (⇑pr) O) (pr x))) * ((((γs ^ 6) ^ #O * ∏ x ∈ I, z (ty (image (⇑pr) I) (image (⇑pr) O) (pr x)) * kp ^ (6 - #{d | ty (image (⇑pr) I) (image (⇑pr) O) (pr x) d ≠ 0})) * Real.exp (-F.J * g) + 64 ^ #O * delta) * (c' ^ #I * c ^ #O)) ≤ md.U I O g + Real.exp (-600)
  simp +contextual only [N.ty]
  --> ⊢ (md.pref * ∏ x ∈ I, φ (ty I O x)) * ((((γs ^ 6) ^ #O * ∏ x ∈ I, z (ty I O x) * kp ^ (6 - #{x_1 | ty I O x x_1 ≠ 0})) * Real.exp (-F.J * g) + 64 ^ #O * delta) * (c' ^ #I * c ^ #O)) ≤ md.U I O g + Real.exp (-600)
  have := h.pref0; have := delta0
  --> this✝ : 0 ≤ md.pref;  this : 0 < delta
  have p0 (t) : 0 ≤ φ t * z t * (c' * kp ^ (6 - #{d | t d ≠ 0})) * Real.exp e := by have := h.φ0 t; have := h.z0 t; /-> this✝ : 0 ≤ φ t;  this : 0 < z t -/ positivity
  have := prod_nonneg fun x (_ : x ∈ I) => p0 (ty I O x)
  --> this : 0 ≤ ∏ i ∈ I, φ (ty I O i) * z (ty I O i) * (c' * kp ^ (6 - #{d | ty I O i d ≠ 0})) * Real.exp e
  have zi (x) := zi (ty I O x) (by unfold ty; intro; /-> x : Pt ℤ;  d✝ : Dir  ⊢ (if x + dv d✝ ∈ O then 0 else if x + dv d✝ ∈ I then if 4 ≤ #{f | x + dv d✝ + dv f ∈ O} then 2 else 1 else 3) < 4 -/ split_ifs <;> simp)
  --> zi : ∀ (x : Pt ℤ), φ (ty I O x) * z (ty I O x) * (c' * kp ^ (6 - #{d | ty I O x d ≠ 0})) * Real.exp e ≤ md.zi (ty I O x)
  have := prod_nonneg fun x (_ : x ∈ I) => (p0 _).trans (zi x)
  --> this : 0 ≤ ∏ i ∈ I, md.zi (ty I O i)
  have : 0 ≤ md.zo := le_trans (by positivity) zo
  calc _ = md.pref * (γs ^ 6 * c) ^ #O * (∏ x ∈ I, φ (ty I O x) * z (ty I O x) * (c' * kp ^ (6 - #{d | ty I O x d ≠ 0})) * Real.exp e) * Real.exp (-F.J * g - #I * e) +
        md.pref * ((∏ x ∈ I, φ (ty I O x) * c') * (64 * c) ^ #O) * delta := by
        simp only [prod_mul_distrib, prod_const, Real.exp_sub, Real.exp_nat_mul, mul_pow, pow_add]; field_simp
    _ ≤ md.U I O g + 30 * ((∏ x ∈ I, 256) * 256 ^ #O) * delta := by
      have p (x) (_ : x ∈ I) : 0 ≤ φ (ty I O x) * c' := mul_nonneg (h.φ0 _) (by positivity)
      have := prod_nonneg p
      --> this : 0 ≤ ∏ i ∈ I, φ (ty I O i) * c'
      unfold Md.U; gcongr _ * ?_ ^ _ * ?_ * Real.exp ?_ + ?_ * (?_ * ?_ ^ _) * _
      --> ⊢ … ≤ ∏ x ∈ I, md.zi (ty I O x)
      · exact prod_le_prod (fun _ _ => p0 _) fun _ _ => zi _
      --> ⊢ -F.J * g - ↑(#I) * e ≤ -md.J * g
      · have : (0 : ℝ) ≤ #I := by simp
        rcases le_total md.J F.J with _ | _ <;> nlinarith
      --> ⊢ ∏ x ∈ I, φ (ty I O x) * c' ≤ ∏ x ∈ I, 256
      · exact prod_le_prod p fun x _ => by nlinarith [φ2 (ty I O x)]
      --> ⊢ 64 * c ≤ 256
      · linarith
    _ ≤ _ := by
      rw [prod_const, ← pow_add]; grw [N.card]
      --> ⊢ md.U I O g + 30 * 256 ^ 600 * delta ≤ md.U I O g + Real.exp (-600)
      · rw [delta, mul_div_cancel₀ _ (by positivity)]
      --> ⊢ 1 ≤ 256
      · simp

end P
end
end

section -- P.Potts

noncomputable section
namespace P
open Finset Function
open scoped Classical
set_option autoImplicit false
set_option maxHeartbeats 400000
open Filter Topology Problem
attribute [local irreducible] Ex Finset.sum Finset.prod
variable {R V S ι : Type} [CommRing R] [DecidableEq R] [DecidableEq V] [Fintype S] [Inhabited S] {L : ℕ} [hL : Lg L]
abbrev Col := ZMod 30
def Ky (y : ℝ) (a b : Col) : ℝ := if a = b then y else 1
lemma Ky1 {y} (h : 1 ≤ y) (a b) : 1 ≤ Ky y a b := by unfold Ky; /-> ⊢ 1 ≤ if a = b then y else 1 -/ grind
@[simp] lemma Ky_one (a b) : Ky 1 a b = 1 := by simp [Ky]
lemma Ky_mul (y z a b) : Ky (y * z) a b = Ky y a b * Ky z a b := by unfold Ky; /-> ⊢ (if a = b then y * z else 1) = (if a = b then y else 1) * if a = b then z else 1 -/ grind
@[simp] lemma zmod_default {m} : (default : ZMod m) = 0 := rfl
def Gd (f : (V → Col) → ℝ) : Prop := HG CP f ∧ CP (two (· * ·) f)
variable {f g W : (V → Col) → ℝ} {y h : ℝ}
lemma Gd.mul (a : Gd f) (b : Gd g) : Gd fun σ => f σ * g σ :=
  ⟨(cp_cone ∅).hmul a.1 b.1, of_ext ((cp_cone ∅).mul a.2 b.2) fun _ => mul_mul_mul_comm ..⟩
lemma Gd.prod (s : Finset ι) {f : ι → (V → Col) → ℝ} (a : ∀ i, Gd (f i)) : Gd fun σ => ∏ i ∈ s, f i σ :=
  ⟨(cp_cone ∅).hprod _ fun i _ => (a i).1, (cp_cone ∅).wprod _ fun i _ => (a i).2⟩
lemma Gd.ite (x z : V) (k : Col) {u v : ℝ} (v0 : 0 ≤ v) (h : v ≤ u) : Gd fun σ => if σ x = k * σ z then u else v := by
  have C := cp_cone (m := 30) (∅ : Finset V)
  --> C : IsCone (fun x => (↑30)⁻¹) ∅ CP
  obtain ⟨a, b⟩ := cp_CC x z k
  --> a : HG CP fun θ => CC (θ x) (k * θ z)
  --> b : CP (two (fun x1 x2 => x1 * x2) fun θ => CC (θ x) (k * θ z) + 1)
  have c : 0 ≤ (u - v) / 30 := by linarith
  have a := C.hmul (C.hconst c) (C.hadd a (C.hconst zero_le_one))
  --> a : HG CP fun σ => (u - v) / 30 * (CC (σ x) (k * σ z) + 1)
  have e (a b : Col) : (if a = b then u else v) = v + (u - v) / 30 * (CC a b + 1) := by split_ifs with h <;> simp [CC, h]
  simp only [e]
  --> ⊢ Gd fun σ => v + (u - v) / 30 * (CC (σ x) (k * σ z) + 1)
  exact ⟨C.hadd (C.hconst v0) a, of_ext (C.add (C.mul (C.const v v0) (C.add (C.const v v0) a.1)) (C.mul (C.const _ (mul_nonneg c c)) b))
    fun _ => by simp only [two]; /-> x✝ : V → ZMod 30 × ZMod 30  ⊢ (v + (u - v) / 30 * (CC (x✝ x).1 (k * (x✝ z).1) + 1)) * (v + (u - v) / 30 * (CC (x✝ x).2 (k * (x✝ z).2) + 1)) = v * (v + ((u - v) / 30 * (CC (x✝ x).1 (k * (x✝ z).1) + 1) + (u - v) / 30 * (CC (x✝ x).2 (k * (x✝ z).2) + 1))) + (u - v) / 30 * ((u - v) / 30) * ((CC (x✝ x).1 (k * (x✝ z).1) + 1) * (CC (x✝ x).2 (k * (x✝ z).2) + 1)) -/ ring⟩
lemma Gd.del (x : V) : Gd fun σ => ind (σ x = 0) := by simpa [ind_eq] using Gd.ite x x 0 le_rfl zero_le_one
abbrev pin (P : Finset V) (σ : V → Col) : ℝ := ∏ x ∈ P, ind (σ x = 0)
lemma Gd.pin (P : Finset V) : Gd (pin P) := .prod _ .del
def pot (y : ℝ) (E : Finset (Ed R)) (σ : Pt R → Col) : ℝ := ∏ e ∈ E, Ky y (σ e.1) (σ (tg e))
lemma pot1 (y1 : 1 ≤ y) (E : Finset (Ed R)) (σ) : 1 ≤ pot y E σ := one_le_prod fun _ _ => Ky1 y1 ..
lemma Gd.pot (y1 : 1 ≤ y) (E : Finset (Ed R)) : Gd (pot y E) := .prod _ fun e => by simpa [Ky] using Gd.ite e.1 (tg e) 1 zero_le_one y1
abbrev E1 (H : Finset V) (f : (V → Col) → ℝ) : ℝ := Ex (fun _ _ => 1) H f
lemma E1_pos {H} (h : ∀ σ, 1 ≤ f σ) : 0 < E1 H f := (Ex_mono (by simp) h).trans_lt' (by simp [Ex_one])
lemma Gd.gks (w : Gd W) (a : Gd f) (b : Gd g) (H) :
    E1 H (fun σ => W σ * f σ) * E1 H (fun σ => W σ * g σ) ≤ E1 H (fun σ => W σ * f σ * g σ) * E1 H W := by
  have := (cp_cone H).gks w.2 a.1 b.1
  --> this : ((Ex (fun x x_1 => (↑30)⁻¹) H fun σ => W σ * f σ) * Ex (fun x x_1 => (↑30)⁻¹) H fun σ => W σ * g σ) ≤ (Ex (fun x x_1 => (↑30)⁻¹) H fun σ => W σ * f σ * g σ) * Ex (fun x x_1 => (↑30)⁻¹) H W
  have e (c : ℝ) (f) : Ex (fun _ _ => c) H f = c ^ #H * E1 H f := by simp [Ex, mul_sum]
  --> e : ∀ (c : ℝ) (f : (V → Col) → ℝ), Ex (fun x x_1 => c) H f = c ^ #H * E1 H f
  simp only [e (_)⁻¹, mul_mul_mul_comm (_ ^ #H) (E1 ..)] at this
  --> this : (↑30)⁻¹ ^ #H * (↑30)⁻¹ ^ #H * ((E1 H fun σ => W σ * f σ) * E1 H fun σ => W σ * g σ) ≤ (↑30)⁻¹ ^ #H * (↑30)⁻¹ ^ #H * ((E1 H fun σ => W σ * f σ * g σ) * E1 H W)
  exact le_of_mul_le_mul_left this (by positivity)
lemma E1_pin {A H : Finset V} (s : A ⊆ H) : E1 H (fun σ => f σ * pin (H \ A) σ) = E1 A f := by
  simp only [Ex, prod_const_one, one_mul, prod_ind, mul_comm (f _), sum_ind]
  --> ⊢ ∑ i ∈ cfgs H with ∀ i_1 ∈ H \ A, i i_1 = 0, f i = ∑ i ∈ cfgs A, f i
  congr 1; ext; simp [mem_cfgs]; /-> a✝ : V → Col  ⊢ ((∀ x ∉ H, a✝ x = 0) ∧ ∀ i ∈ H, i ∉ A → a✝ i = 0) ↔ ∀ x ∉ A, a✝ x = 0 -/ grind

def tch (A : Finset (Pt R)) : Finset (Ed R) := (A ×ˢ univ).image fun p => leg p.1 p.2
lemma mem_tch {A} {e : Ed R} : e ∈ tch A ↔ e.1 ∈ A ∨ tg e ∈ A := by
  simp [tch, leg, tg, Prod.ext_iff, sub_eq_iff_eq_add]; /-> ⊢ (∃ a ∈ A, a = e.1 + ee e.2 ∨ a = e.1) ↔ e.1 ∈ A ∨ e.1 + ee e.2 ∈ A -/ grind
def mag (y : ℝ) (A : Finset (Pt R)) (x : Pt R) : ℝ := E1 A (fun σ => pot y (tch A) σ * ind (σ x = 0)) / E1 A (pot y (tch A))
lemma mag_eq (y1 : 1 ≤ y) {A E} (s : tch A ⊆ E) (x : Pt R) : mag y A x = E1 A (fun σ => pot y E σ * ind (σ x = 0)) / E1 A (pot y E) := by
  have e (f : _ → ℝ) : E1 A (fun σ => pot y E σ * f σ) = y ^ #(E \ tch A) * E1 A fun σ => pot y (tch A) σ * f σ := by
    rw [← Ex_cmul]; refine Ex_congr' fun σ k => ?_
    --> σ : Pt R → Col;  k : ∀ x ∉ A, σ x = default
    --> ⊢ pot y E σ * f σ = y ^ #(E \ tch A) * (pot y (tch A) σ * f σ)
    rw [pot, ← prod_sdiff s, mul_assoc]; congr 1
    --> ⊢ ∏ x ∈ E \ tch A, Ky y (σ x.1) (σ (tg x)) = y ^ #(E \ tch A)
    exact prod_eq_pow_card (by simp +contextual [mem_tch, k, Ky])
  have := e fun _ => 1
  --> this : (E1 A fun σ => pot y E σ * 1) = y ^ #(E \ tch A) * E1 A fun σ => pot y (tch A) σ * 1
  simp only [mul_one] at this
  --> this : (E1 A fun σ => pot y E σ) = y ^ #(E \ tch A) * E1 A fun σ => pot y (tch A) σ
  rw [e, this, mul_div_mul_left _ _ (by positivity)]; /-> ⊢ mag y A x = (E1 A fun σ => pot y (tch A) σ * ind (σ x = 0)) / E1 A fun σ => pot y (tch A) σ -/ rfl
lemma mag_mono (y1 : 1 ≤ y) {A H} (s : A ⊆ H) (x : Pt R) : mag y H x ≤ mag y A x := by
  rw [mag, mag_eq y1 (E := tch H) (by grind [mem_tch]), div_le_div_iff₀ (E1_pos (pot1 y1 _)) (E1_pos (pot1 y1 _))]
  --> ⊢ (E1 H fun σ => pot y (tch H) σ * ind (σ x = 0)) * E1 A (pot y (tch H)) ≤ (E1 A fun σ => pot y (tch H) σ * ind (σ x = 0)) * E1 H (pot y (tch H))
  simpa only [E1_pin s] using (Gd.pot y1 (tch H)).gks (.del x) (.pin (H \ A)) H
lemma mag_mono' (y1 : 1 ≤ y) {z} (s : y ≤ z) (A) (x : Pt R) : mag y A x ≤ mag z A x := by
  rw [mag, mag, div_le_div_iff₀ (E1_pos (pot1 y1 _)) (E1_pos (pot1 (y1.trans s) _))]
  --> ⊢ (E1 A fun σ => pot y (tch A) σ * ind (σ x = 0)) * E1 A (pot z (tch A)) ≤ (E1 A fun σ => pot z (tch A) σ * ind (σ x = 0)) * E1 A (pot y (tch A))
  have e (σ) : pot y (tch A) σ * pot (z / y) (tch A) σ = pot z (tch A) σ := by
    simp only [pot, ← prod_mul_distrib, ← Ky_mul]; /-> ⊢ ∏ x ∈ tch A, Ky (y * (z / y)) (σ x.1) (σ (tg x)) = ∏ e ∈ tch A, Ky z (σ e.1) (σ (tg e)) -/ field_simp
  simpa only [mul_right_comm _ (ind _), e] using (Gd.pot y1 (tch A)).gks (.del x) (.pot ((one_le_div (by positivity)).2 s) (tch A)) A
lemma mag_one {A} {x : Pt R} (i : x ∈ A) : mag 1 A x = 1 / 30 := by
  rw [mag, ← insert_erase i]; simp [Ex_insert, pot, ind_eq]
  --> ⊢ ((Ex (fun x x_1 => 1) (A.erase x) fun σ => 1) / Ex (fun x x_1 => 1) (A.erase x) fun σ => 30) = 30⁻¹
  rw [Ex_congr fun _ => (mul_one (30 : ℝ)).symm, Ex_cmul]; simp [Ex_one]; /-> ⊢ 30 ^ #(A.erase x) / (30 * 30 ^ #(A.erase x)) = 30⁻¹ -/ field_simp
lemma mag_le (y1 : 1 ≤ y) (A) (x : Pt R) : mag y A x ≤ 1 := div_le_one_of_le₀
  (Ex_mono (by simp) fun _ => mul_le_of_le_one_right (zero_le_one.trans (pot1 y1 ..)) (by simp)) (E1_pos (pot1 y1 _)).le
lemma mag_image {A : Finset P.Site} (φ : P.Site → Pt R) (a : ∀ x i, φ (x + ee i) = φ x + ee i) {B : Finset P.Site} (inj : Set.InjOn φ B)
    (s : ∀ e ∈ tch A, e.1 ∈ B ∧ tg e ∈ B) {x} (i : x ∈ A) : mag y (A.image φ) (φ x) = mag y A x := by
  have sA : A ⊆ B := fun x i => (s (x, 0) (mem_tch.2 (.inl i))).1
  have b (x i) : φ (x - ee i) = φ x - ee i := by simp [eq_sub_iff_add_eq, ← a]
  have t : tch (A.image φ) = (tch A).image (Prod.map φ id) := by
    rw [tch, tch, image_image, ← image_id (s := (univ : Finset Dir)), ← prodMap_image_product, image_image, image_id]
    --> ⊢ image ((fun p => leg p.1 p.2) ∘ Prod.map φ id) (A ×ˢ univ) = image (Prod.map φ id ∘ fun p => leg p.1 p.2) (A ×ˢ univ)
    exact image_congr fun _ _ => by simp [leg, b, apply_ite φ]
  have e (f : Col → ℝ) : E1 (A.image φ) (fun σ => pot y (tch (A.image φ)) σ * f (σ (φ x))) = E1 A fun σ => pot y (tch A) σ * f (σ x) := by
    refine (Ex_congr' fun σ k => ?_).trans ((Ex_image _ φ (inj.mono sA) (f := fun σ => pot y (tch A) (fun x => if x ∈ A then σ x else 0) * f (σ x))
      fun σ τ k => by simp +contextual [k, i]).trans (Ex_congr' fun σ k => by congr; ext; /-> σ : Pt ℤ → Col;  k : ∀ x ∉ A, σ x = default;  x✝ : Pt ℤ  ⊢ (if x✝ ∈ A then σ x✝ else 0) = σ x✝ -/ simp +contextual [k]))
    --> σ : Pt R → Col;  k : ∀ x ∉ image φ A, σ x = default
    --> ⊢ … = (pot y (tch A) fun x => if x ∈ A then (σ ∘ φ) x else 0) * f ((σ ∘ φ) x)
    have this (z) (i : z ∈ B) : (if z ∈ A then σ (φ z) else 0) = σ (φ z) := ite_eq_left_iff.2 fun n => (k _ (mt (mem_image_of_injOn inj sA i).1 n)).symm
    rw [t, pot, prod_image (g := Prod.map φ id) fun e a f b k => Prod.ext (inj (s e a).1 (s f b).1 (congrArg Prod.fst k)) (congrArg Prod.snd k :)]
    --> ⊢ (∏ x ∈ tch A, Ky y (σ (Prod.map φ id x).1) (σ (tg (Prod.map φ id x)))) * f (σ (φ x)) = …
    congr 1; refine prod_congr rfl fun e i => ?_
    --> e : Site × Fin 3;  i : e ∈ tch A
    --> ⊢ Ky y (σ (Prod.map φ id e).1) (σ (tg (Prod.map φ id e))) = Ky y ((fun x => if x ∈ A then (σ ∘ φ) x else 0) e.1) ((fun x => if x ∈ A then (σ ∘ φ) x else 0) (tg e))
    simp [this, s e i]; /-> ⊢ Ky y (σ (φ e.1)) (σ (tg (Prod.map φ id e))) = Ky y (σ (φ e.1)) (σ (φ (tg e))) -/ simp [tg, a]
  exact congrArg₂ _ (e (ind <| · = 0)) (by simpa using e 1)

lemma mem_box {n} {x : P.Site} : x ∈ Problem.box n ↔ ∀ i, -n ≤ x i ∧ x i ≤ n := by simp [Problem.box]
lemma zero_box (n) : 0 ∈ Problem.box n := by simp [mem_box]
lemma card_box (n) : #(Problem.box n) = (2 * n + 1) ^ 3 := by simp [Problem.box]; /-> ⊢ (↑n + 1 + ↑n).toNat = 2 * n + 1 -/ omega
lemma tch_box {n} (e) (h : e ∈ tch (Problem.box n)) : e.1 ∈ Problem.box (n + 1) ∧ tg e ∈ Problem.box (n + 1) := by
  simp only [mem_tch, mem_box, ← forall_and, tg, Pi.add_apply, ee_apply] at *
  --> h : (∀ (i : Fin 3), -↑n ≤ e.1 i ∧ e.1 i ≤ ↑n) ∨ ∀ (i : Fin 3), (-↑n ≤ e.1 i + if i = e.2 then 1 else 0) ∧ (e.1 i + if i = e.2 then 1 else 0) ≤ ↑n
  --> ⊢ ∀ (x : Fin 3), (-↑(n + 1) ≤ e.1 x ∧ e.1 x ≤ ↑(n + 1)) ∧ (-↑(n + 1) ≤ e.1 x + if x = e.2 then 1 else 0) ∧ (e.1 x + if x = e.2 then 1 else 0) ≤ ↑(n + 1)
  intro i; /-> i : Fin 3  ⊢ (-↑(n + 1) ≤ e.1 i ∧ e.1 i ≤ ↑(n + 1)) ∧ (-↑(n + 1) ≤ e.1 i + if i = e.2 then 1 else 0) ∧ (e.1 i + if i = e.2 then 1 else 0) ≤ ↑(n + 1) -/ rcases h with h | h <;> have := h i <;> omega
lemma box_inj {n} (h : 2 * n < L) : Set.InjOn (pr (L := L)) (Problem.box n) := fun x a y b => (pr_inj fun i => by
  --> ⊢ |y i - x i| < ↑L
  have := mem_box.1 a i; have := mem_box.1 b i; rw [abs_lt]; omega).1
lemma sc_eq {β} (b : 0 ≤ β) (n) : sameColour β n = mag (Real.exp β) (Problem.box n) 0 := by
  have e (f) : E1 (Problem.box n) f = ∑ σ : Problem.box n → Fin 30, f (colour σ) := by
    simp only [Ex, prod_const_one, one_mul]
    --> ⊢ ∑ x ∈ cfgs (Problem.box n), f x = ∑ σ, f (colour σ)
    exact sum_image fun a _ b _ e => funext fun x => by simpa using congrFun e x
  have w (σ) : weight β n σ = pot (Real.exp β) (Problem.box (n + 1) ×ˢ univ) (colour σ) := by
    simp only [weight, pot, Real.exp_sum, prod_product, apply_ite Real.exp, Real.exp_zero]; /-> ⊢ (∏ x ∈ Problem.box (n + 1), ∏ x_1, if colour σ x = colour σ (x + Pi.single x_1 1) then Real.exp β else 1) = ∏ x ∈ Problem.box (n + 1), ∏ x_1, Ky (Real.exp β) (colour σ x) (colour σ (tg (x, x_1))) -/ rfl
  rw [mag_eq (Real.one_le_exp b) (E := Problem.box (n + 1) ×ˢ univ) fun e h => by simp [tch_box e h], e, e]
  --> ⊢ sameColour β n = (∑ σ, pot (Real.exp β) (Problem.box (n + 1) ×ˢ univ) (colour σ) * ind (colour σ 0 = 0)) / ∑ σ, pot (Real.exp β) (Problem.box (n + 1) ×ˢ univ) (colour σ)
  simp only [sameColour, w, ind_eq, mul_boole]; /-> ⊢ (∑ x, if colour x 0 = 0 then pot (Real.exp β) (Problem.box (n + 1) ×ˢ univ) (colour x) else 0) / ∑ x, pot (Real.exp β) (Problem.box (n + 1) ×ˢ univ) (colour x) = (∑ x, if colour x 0 = 0 then pot (Real.exp β) (Problem.box (n + 1) ×ˢ univ) (colour x) else 0) / ∑ x, pot (Real.exp β) (Problem.box (n + 1) ×ˢ univ) (colour x) -/ congr!
lemma mag_pr {n} (l : 2 * n + 2 < L) (z : Tor L) {x} (i : x ∈ Problem.box n) : mag y ((Problem.box n).image (z + pr ·)) (z + pr x) = mag y (Problem.box n) x :=
  mag_image (z + pr ·) (by simp [add_assoc]) ((add_right_injective z).comp_injOn (box_inj l)) tch_box i
lemma sc_le {β} (b : 0 ≤ β) {n x} (i : x ∈ Problem.box n) : sameColour β (2 * n) ≤ mag (Real.exp β) (Problem.box n) x := by
  rw [sc_eq b, ← mag_image (x + ·) (by simp [add_assoc]) (add_right_injective x).injOn tch_box (zero_box _), add_zero]
  --> ⊢ mag (Real.exp β) (image (fun x_1 => x + x_1) (Problem.box (2 * n))) x ≤ mag (Real.exp β) (Problem.box n) x
  refine mag_mono (Real.one_le_exp b) (fun z k => ?_) _
  --> z : Pt ℤ;  k : z ∈ Problem.box n  ⊢ z ∈ image (fun x_1 => x + x_1) (Problem.box (2 * n))
  simp [mem_box] at *; intro j; have := i j; have := k j; /-> i : ∀ (i : Fin 3), -↑n ≤ x i ∧ x i ≤ ↑n;  k : ∀ (i : Fin 3), -↑n ≤ z i ∧ z i ≤ ↑n;  j : Fin 3;  this✝ : -↑n ≤ x j ∧ x j ≤ ↑n;  this : -↑n ≤ z j ∧ z j ≤ ↑n  ⊢ x j ≤ z j + 2 * ↑n ∧ z j ≤ x j + 2 * ↑n -/ omega
lemma ordered_mono {β β'} (b : 0 ≤ β) (l : β ≤ β') : Ordered β → Ordered β' := .imp fun c => .imp_right fun h n => (h n).trans (by
  --> ⊢ sameColour β n ≤ sameColour β' n
  rw [sc_eq b, sc_eq (b.trans l)]; /-> ⊢ mag (Real.exp β) (Problem.box n) 0 ≤ mag (Real.exp β') (Problem.box n) 0 -/ exact mag_mono' (Real.one_le_exp b) (by gcongr) ..)

def fld (h : ℝ) (σ : Tor L → Col) : ℝ := ∏ x, Ky h (σ x) 0
lemma fld1 (h1 : 1 ≤ h) (σ : Tor L → _) : 1 ≤ fld h σ := one_le_prod fun _ _ => Ky1 h1 ..
def ZP (L) [Lg L] (y h : ℝ) : ℝ := E1 univ fun σ : Tor L → _ => pot y univ σ * fld h σ
def pw (y h : ℝ) (σ : Tor L → Col) : ℝ := pot y univ σ * fld h σ / ZP L y h
def EP (L) [Lg L] (y h : ℝ) (f : (Tor L → Col) → ℝ) : ℝ := ∑ σ, pw y h σ * f σ
lemma E1_univ [Fintype V] : E1 univ f = ∑ σ, f σ := by simp [Ex_univ]
variable {f g : (Tor L → Col) → ℝ}
lemma EP_eq : EP L y h f = E1 univ (fun σ => pot y univ σ * fld h σ * f σ) / ZP L y h := by simp only [EP, pw, E1_univ, sum_div, div_mul_eq_mul_div]
lemma EP_add : EP L y h (fun σ => f σ + g σ) = EP L y h f + EP L y h g := by simp [EP, mul_add, sum_add_distrib]
lemma EP_cmul (c) : EP L y h (fun σ => c * f σ) = c * EP L y h f := by simp [EP, mul_sum, mul_left_comm]
lemma EP_sum (s : Finset ι) (f : ι → _ → ℝ) : EP L y h (fun σ => ∑ i ∈ s, f i σ) = ∑ i ∈ s, EP L y h (f i) := by
  simp only [EP, mul_sum]; /-> ⊢ ∑ x, ∑ i ∈ s, pw y h x * f i x = ∑ i ∈ s, ∑ σ, pw y h σ * f i σ -/ exact sum_comm
lemma EP_shift (z : Tor L) (f) : EP L y h (fun σ => f fun x => σ (z + x)) = EP L y h f := by
  refine Fintype.sum_bijective _ (Equiv.addLeft z).bijective.comp_right _ _ fun σ => ?_
  --> σ : Tor L → Col
  --> ⊢ pw y h σ * (fun σ => f fun x => σ (z + x)) σ = pw y h (σ ∘ ⇑(Equiv.addLeft z)) * f (σ ∘ ⇑(Equiv.addLeft z))
  unfold pw; congr 3
  --> ⊢ pot y univ σ = pot y univ (σ ∘ ⇑(Equiv.addLeft z))
  · exact (Fintype.prod_equiv (.prodCongr (.addLeft z) (.refl _)) _ _ (by simp [tg, add_assoc])).symm
  --> ⊢ fld h σ = fld h (σ ∘ ⇑(Equiv.addLeft z))
  · exact (Equiv.prod_comp (.addLeft z) _).symm
lemma EP_site (z : Tor L) (f : Col → ℝ) : EP L y h (fun σ => f (σ z)) = EP L y h fun σ => f (σ 0) := by simpa using EP_shift z fun σ => f (σ 0)
def m0 (L) [Lg L] (y h : ℝ) : ℝ := EP L y h fun σ => ind (σ 0 = 0)
lemma EP_del (z : Tor L) : EP L y h (fun σ => ind (σ z = 0)) = m0 L y h := EP_site z (ind <| · = 0)
lemma fld_exp (h0 : 0 < h) (σ : Tor L → _) : fld h σ = Real.exp (Real.log h * ∑ x, ind (σ x = 0)) := by
  rw [mul_sum, Real.exp_sum]; /-> ⊢ fld h σ = ∏ x, Real.exp (Real.log h * ind (σ x = 0)) -/ exact prod_congr rfl fun x _ => by by_cases e : σ x = 0 <;> simp [e, Ky, Real.exp_log h0]
lemma jensen [Fintype ι] (w f : ι → ℝ) (w0 : ∀ i, 0 ≤ w i) {a} (h : a * ∑ i, w i ≤ ∑ i, w i * f i) :
    Real.exp a * ∑ i, w i ≤ ∑ i, w i * Real.exp (f i) := by
  trans Real.exp a * ∑ i, w i * (f i - a + 1)
  --> ⊢ Real.exp a * ∑ i, w i ≤ Real.exp a * ∑ i, w i * (f i - a + 1)
  · gcongr _ * ?_; simp only [mul_add, mul_sub, sum_add_distrib, sum_sub_distrib, ← sum_mul]; /-> ⊢ ∑ i, w i ≤ ∑ x, w x * f x - (∑ i, w i) * a + (∑ i, w i) * 1 -/ linarith
  --> ⊢ Real.exp a * ∑ i, w i * (f i - a + 1) ≤ ∑ i, w i * Real.exp (f i)
  rw [mul_sum]; refine sum_le_sum fun i _ => ?_
  --> i : ι;  x✝ : i ∈ univ  ⊢ Real.exp a * (w i * (f i - a + 1)) ≤ w i * Real.exp (f i)
  have := w0 i
  --> this : 0 ≤ w i
  grw [Real.add_one_le_exp]; rw [mul_left_comm, ← Real.exp_add]; /-> ⊢ w i * Real.exp (a + (f i - a)) ≤ w i * Real.exp (f i) -/ simp

section
variable (y1 : 1 ≤ y) (h1 : 1 ≤ h)
include y1 h1
lemma wt1 (σ : Tor L → _) : 1 ≤ pot y univ σ * fld h σ := one_le_mul_of_one_le_of_one_le (pot1 y1 ..) (fld1 h1 _)
lemma ZP0 : 0 < ZP L y h := E1_pos (wt1 y1 h1)
lemma pw0 (σ : Tor L → _) : 0 ≤ pw y h σ := div_nonneg (zero_le_one.trans (wt1 y1 h1 _)) (ZP0 y1 h1).le
lemma EP_const (c) : EP L y h (fun _ => c) = c := by rw [EP_eq, E1, Ex_mulc]; /-> ⊢ (Ex (fun x x_1 => 1) univ fun σ => pot y univ σ * fld h σ) * c / ZP L y h = c -/ exact mul_div_cancel_left₀ _ (ZP0 y1 h1).ne'
lemma EP_mono (l : ∀ σ, f σ ≤ g σ) : EP L y h f ≤ EP L y h g := sum_le_sum fun σ _ => mul_le_mul_of_nonneg_left (l σ) (pw0 y1 h1 σ)
lemma EP_nonneg (l : ∀ σ, 0 ≤ f σ) : 0 ≤ EP L y h f := (EP_const y1 h1 0).ge.trans (EP_mono y1 h1 l)

lemma two_point {A Q : Finset (Tor L)} (d : ∀ z ∈ Q, z ∉ A) (x) : EP L y h (fun σ => pin Q σ * ind (σ x = 0)) ≤ h ^ #A * mag y A x * EP L y h (pin Q) := by
  have : Gd (fld (L := L) h) := Gd.prod univ (f := fun x σ => Ky h (σ x) 0) fun x => by simpa [Ky] using Gd.ite x x 0 zero_le_one h1
  replace this := (((Gd.pot y1 univ).mul this).mul (.pin Q)).gks (.del x) (.pin (univ \ A)) univ
  --> this : ((E1 univ fun σ => pot y univ σ * fld h σ * pin Q σ * ind (σ x = 0)) * E1 univ fun σ => pot y univ σ * fld h σ * pin Q σ * pin (univ \ A) σ) ≤ (E1 univ fun σ => pot y univ σ * fld h σ * pin Q σ * ind (σ x = 0) * pin (univ \ A) σ) * E1 univ fun σ => pot y univ σ * fld h σ * pin Q σ
  rw [E1_pin (subset_univ A), E1_pin (subset_univ A)] at this
  --> this : (… * E1 A …) ≤ (E1 A fun σ => pot y univ σ * fld h σ * pin Q σ * ind (σ x = 0)) * E1 univ fun σ => pot y univ σ * fld h σ * pin Q σ
  have q (σ : Tor L → Col) (k : ∀ x ∉ A, σ x = default) : pin Q σ = 1 := prod_eq_one fun z i => ind_pos (k _ (d z i))
  have p (σ : Tor L → Col) := zero_le_one.trans (pot1 y1 univ σ)
  --> p : ∀ (σ : Tor L → Col), 0 ≤ pot y univ σ
  have e (σ : Tor L → Col) (k : ∀ x ∉ A, σ x = default) : fld h σ = h ^ #Aᶜ * ∏ x ∈ A, Ky h (σ x) 0 := by
    rw [fld, ← prod_compl_mul_prod A, prod_eq_pow_card (b := h) (by simp +contextual [k, Ky])]
  have a : E1 A (pot y univ) * (h ^ #Aᶜ * 1) ≤ E1 A fun σ => pot y univ σ * fld h σ * pin Q σ := by
    rw [← Ex_mulc]; refine Ex_mono' (by simp) fun σ k => ?_
    --> σ : Tor L → Col;  k : ∀ x ∉ A, σ x = default
    --> ⊢ pot y univ σ * (h ^ #Aᶜ * 1) ≤ pot y univ σ * fld h σ * pin Q σ
    rw [q σ k, mul_one (pot .. * _), e σ k]
    --> ⊢ pot y univ σ * (h ^ #Aᶜ * 1) ≤ pot y univ σ * (h ^ #Aᶜ * ∏ x ∈ A, Ky h (σ x) 0)
    exact mul_le_mul_of_nonneg_left (mul_le_mul_of_nonneg_left (one_le_prod fun _ _ => Ky1 h1 ..) (by positivity)) (p σ)
  have b : E1 A (fun σ => pot y univ σ * fld h σ * pin Q σ * ind (σ x = 0)) ≤ E1 A (fun σ => pot y univ σ * ind (σ x = 0)) * (h ^ #Aᶜ * h ^ #A) := by
    rw [← Ex_mulc]; refine Ex_mono' (by simp) fun σ k => ?_
    --> σ : Tor L → Col;  k : ∀ x ∉ A, σ x = default
    --> ⊢ pot y univ σ * fld h σ * pin Q σ * ind (σ x = 0) ≤ pot y univ σ * ind (σ x = 0) * (h ^ #Aᶜ * h ^ #A)
    have := p σ
    --> this : 0 ≤ pot y univ σ
    rw [q σ k, mul_one, mul_right_comm, e σ k, ← prod_const (s := A)]
    --> ⊢ pot y univ σ * ind (σ x = 0) * (h ^ #Aᶜ * ∏ x ∈ A, Ky h (σ x) 0) ≤ pot y univ σ * ind (σ x = 0) * (h ^ #Aᶜ * ∏ _x ∈ A, h)
    gcongr <;> intros <;> unfold Ky <;> split_ifs <;> linarith
  have z := E1_pos (H := A) (pot1 y1 univ)
  --> z : 0 < E1 A (pot y univ)
  have w (σ : Tor L → Col) := zero_le_one.trans (wt1 y1 h1 σ)
  --> w : ∀ (σ : Tor L → Col), 0 ≤ pot y univ σ * fld h σ
  have n1 : 0 ≤ E1 univ fun σ => pot y univ σ * fld h σ * pin Q σ * ind (σ x = 0) := Ex_nonneg (by simp) fun σ => by have := w σ; /-> σ : Pt (ZMod L) → Col;  this : 0 ≤ pot y univ σ * fld h σ  ⊢ 0 ≤ pot y univ σ * fld h σ * pin Q σ * ind (σ x = 0) -/ positivity
  have n2 : 0 ≤ E1 univ fun σ => pot y univ σ * fld h σ * pin Q σ := Ex_nonneg (by simp) fun σ => by have := w σ; /-> σ : Pt (ZMod L) → Col;  this : 0 ≤ pot y univ σ * fld h σ  ⊢ 0 ≤ pot y univ σ * fld h σ * pin Q σ -/ positivity
  replace this := ((mul_le_mul_of_nonneg_left a n1).trans this).trans (mul_le_mul_of_nonneg_right b n2)
  --> this : … * (E1 A (pot y univ) * (h ^ #Aᶜ * 1)) ≤ (E1 A fun σ => pot y univ σ * ind (σ x = 0)) * (h ^ #Aᶜ * h ^ #A) * …
  rw [EP_eq, EP_eq, mag_eq y1 (subset_univ _), ← mul_div_assoc]; simp only [← mul_assoc]
  --> ⊢ (E1 univ fun σ => pot y univ σ * fld h σ * pin Q σ * ind (σ x = 0)) / ZP L y h ≤ (h ^ #A * ((E1 A fun σ => pot y univ σ * ind (σ x = 0)) / E1 A (pot y univ)) * E1 univ fun σ => pot y univ σ * fld h σ * pin Q σ) / ZP L y h
  refine div_le_div_of_nonneg_right (le_of_mul_le_mul_right (this.trans_eq ?_) (mul_pos z (show 0 < h ^ #Aᶜ * 1 by positivity))) (ZP0 y1 h1).le
  --> ⊢ (… * (h ^ #Aᶜ * h ^ #A) * …) = (h ^ #A * ((E1 A fun σ => pot y univ σ * ind (σ x = 0)) / E1 A (pot y univ)) * E1 univ fun σ => pot y univ σ * fld h σ * pin Q σ) * (E1 A (pot y univ) * (h ^ #Aᶜ * 1))
  field_simp

lemma ZP_le {h'} (p : 0 < h') : Real.exp ((Real.log h' - Real.log h) * (L ^ 3 * m0 L y h)) * ZP L y h ≤ ZP L y h' := by
  have e := EP_const (L := L) y1 h1 1
  --> e : (EP L y h fun x => 1) = 1
  simp only [EP, mul_one] at e
  --> e : ∑ x, pw y h x = 1
  have := jensen (pw y h) (fun σ => (Real.log h' - Real.log h) * ∑ x : Tor L, ind (σ x = 0)) (pw0 y1 h1) (by rw [e, mul_one])
  --> this : Real.exp (∑ i, pw y h i * ((Real.log h' - Real.log h) * ∑ x, ind (i x = 0))) * ∑ i, pw y h i ≤ ∑ i, pw y h i * Real.exp ((Real.log h' - Real.log h) * ∑ x, ind (i x = 0))
  rw [e, mul_one, ← EP, EP_cmul, EP_sum] at this
  --> this : Real.exp ((Real.log h' - Real.log h) * ∑ i, EP L y h fun i_1 => ind (i_1 i = 0)) ≤ …
  simp [EP_del] at this
  --> this : Real.exp ((Real.log h' - Real.log h) * (↑L ^ 3 * m0 L y h)) ≤ …
  have z := ZP0 (L := L) y1 h1
  --> z : 0 < ZP L y h
  grw [this]
  --> ⊢ (∑ i, pw y h i * Real.exp ((Real.log h' - Real.log h) * ∑ x, ind (i x = 0))) * ZP L y h ≤ ZP L y h'
  rw [sum_mul, ZP.eq_1 L y h', E1_univ]
  --> ⊢ ∑ i, … * ZP L y h ≤ ∑ σ, pot y univ σ * fld h' σ
  refine sum_le_sum fun σ _ => le_of_eq ?_
  --> σ : Tor L → Col;  x✝ : σ ∈ univ
  --> ⊢ pw y h σ * Real.exp ((Real.log h' - Real.log h) * ∑ x, ind (σ x = 0)) * ZP L y h = pot y univ σ * fld h' σ
  rw [pw, fld_exp p, fld_exp (by positivity), sub_mul, Real.exp_sub]; /-> ⊢ pot y univ σ * Real.exp (Real.log h * ∑ x, ind (σ x = 0)) / ZP L y h * (Real.exp (Real.log h' * ∑ x, ind (σ x = 0)) / Real.exp (Real.log h * ∑ x, ind (σ x = 0))) * ZP L y h = pot y univ σ * Real.exp (Real.log h' * ∑ x, ind (σ x = 0)) -/ field_simp

lemma m0_ge (A : Finset (Tor L)) {c} (k : ∀ x ∈ A, c ≤ mag y A x) : Real.log h * (#A * c - L ^ 3 * m0 L y h) ≤ #Aᶜ * Real.log 30 := by
  have p (σ : Tor L → Col) := zero_le_one.trans (pot1 y1 univ σ)
  --> p : ∀ (σ : Tor L → Col), 0 ≤ pot y univ σ
  have z := E1_pos (H := univ) (pot1 (R := ZMod L) y1 univ)
  --> z : 0 < E1 univ (pot y univ)
  have a (Q : Finset (Tor L)) : ZP L y 1 ≤ 30 ^ #Q * E1 univ fun σ => pot y univ σ * pin Q σ := by
    induction Q using Finset.induction with
    --> ⊢ ZP L y 1 ≤ 30 ^ #∅ * E1 univ fun σ => pot y univ σ * pin ∅ σ
    | empty => simp [ZP, fld]
    | insert x Q i ih =>
      --> x : Tor L;  i : x ∉ Q;  ih : ZP L y 1 ≤ 30 ^ #Q * E1 univ fun σ => pot y univ σ * pin Q σ
      --> ⊢ ZP L y 1 ≤ 30 ^ #(insert x Q) * E1 univ fun σ => pot y univ σ * pin (insert x Q) σ
      have a := (Gd.pot y1 univ).gks (.del x) (.pin Q) univ
      --> a : ((E1 univ fun σ => pot y univ σ * ind (σ x = 0)) * E1 univ fun σ => pot y univ σ * pin Q σ) ≤ (E1 univ fun σ => pot y univ σ * ind (σ x = 0) * pin Q σ) * E1 univ (pot y univ)
      have b := mag_mono' le_rfl y1 univ x
      --> b : mag 1 univ x ≤ mag y univ x
      have c : 0 ≤ E1 univ fun σ => pot y univ σ * pin Q σ := Ex_nonneg (by simp) fun σ => by have := p σ; /-> σ : Pt (ZMod L) → Col;  this : 0 ≤ pot y univ σ  ⊢ 0 ≤ pot y univ σ * pin Q σ -/ positivity
      rw [mag_one (mem_univ _), mag_eq y1 (subset_univ _), le_div_iff₀ z] at b
      --> b : 1 / 30 * E1 univ (pot y univ) ≤ E1 univ fun σ => pot y univ σ * ind (σ x = 0)
      simp only [card_insert_of_notMem i, pow_succ, pin, prod_insert i, mul_assoc] at *
      --> ih : ZP L y 1 ≤ 30 ^ #Q * E1 univ fun σ => pot y univ σ * ∏ x ∈ Q, ind (σ x = 0)
      --> c : 0 ≤ E1 univ fun σ => pot y univ σ * ∏ x ∈ Q, ind (σ x = 0)
      --> a : (… * E1 univ fun σ => pot y univ σ * ∏ x ∈ Q, ind (σ x = 0)) ≤ (E1 univ fun σ => pot y univ σ * (ind (σ x = 0) * ∏ x ∈ Q, ind (σ x = 0))) * E1 univ (pot y univ)
      --> ⊢ ZP L y 1 ≤ 30 ^ #Q * (30 * E1 univ fun σ => pot y univ σ * (ind (σ x = 0) * ∏ x ∈ Q, ind (σ x = 0)))
      grw [ih]; gcongr; /-> ⊢ (E1 univ fun σ => pot y univ σ * ∏ x ∈ Q, ind (σ x = 0)) ≤ 30 * … -/ nlinarith
  have := Real.log_nonneg h1
  --> this : 0 ≤ Real.log h
  have b := jensen (fun σ => pot y univ σ * pin (univ \ A) σ) (fun σ => ∑ x ∈ A, Real.log h * ind (σ x = 0))
    (fun σ => by have := p σ; positivity) (a := ∑ x ∈ A, Real.log h * c) (by
      --> ⊢ (∑ x ∈ A, Real.log h * c) * ∑ i, pot y univ i * pin (univ \ A) i ≤ ∑ i, pot y univ i * pin (univ \ A) i * ∑ x ∈ A, Real.log h * ind (i x = 0)
      simp only [← E1_univ]
      --> ⊢ ((∑ x ∈ A, Real.log h * c) * E1 univ fun σ => pot y univ σ * pin (univ \ A) σ) ≤ E1 univ fun σ => pot y univ σ * pin (univ \ A) σ * ∑ x ∈ A, Real.log h * ind (σ x = 0)
      simp only [mul_sum, Ex_sum, sum_mul, mul_right_comm (pot ..) (pin ..), E1_pin (subset_univ A)]
      --> ⊢ ∑ i ∈ A, Real.log h * c * E1 A (pot y univ) ≤ ∑ x ∈ A, E1 A fun σ => pot y univ σ * (Real.log h * ind (σ x = 0))
      simp only [mul_left_comm _ (Real.log h), Ex_cmul, mul_assoc]
      --> ⊢ ∑ x ∈ A, Real.log h * (c * E1 A (pot y univ)) ≤ ∑ x ∈ A, Real.log h * Ex (fun x x_1 => 1) A fun σ => pot y univ σ * ind (σ x = 0)
      gcongr with x i
      --> x : Tor L;  i : x ∈ A
      --> ⊢ c * E1 A (pot y univ) ≤ Ex (fun x x_1 => 1) A fun σ => pot y univ σ * ind (σ x = 0)
      rw [← le_div_iff₀ (E1_pos (pot1 y1 _)), ← mag_eq y1 (subset_univ _)]; /-> ⊢ c ≤ mag y A x -/ exact k x i)
  --> b : Real.exp (∑ x ∈ A, Real.log h * c) * ∑ i, pot y univ i * pin (univ \ A) i ≤ ∑ i, pot y univ i * pin (univ \ A) i * Real.exp (∑ x ∈ A, Real.log h * ind (i x = 0))
  have b := b.trans (sum_le_sum (g := fun σ => pot y univ σ * 1 * fld h σ) fun σ _ => by
    --> σ : Pt (ZMod L) → Col;  x✝ : σ ∈ univ
    --> ⊢ pot y univ σ * pin (univ \ A) σ * Real.exp (∑ x ∈ A, Real.log h * ind (σ x = 0)) ≤ pot y univ σ * 1 * fld h σ
    have := p σ
    --> this : 0 ≤ pot y univ σ
    rw [fld_exp (by positivity), mul_sum, pin, prod_ind]; /-> ⊢ pot y univ σ * ind (∀ i ∈ univ \ A, σ i = 0) * … ≤ pot y univ σ * 1 * Real.exp (∑ i, Real.log h * ind (σ i = 0)) -/ gcongr <;> simp)
  --> b : Real.exp (∑ x ∈ A, Real.log h * c) * ∑ i, pot y univ i * pin (univ \ A) i ≤ ∑ i, pot y univ i * 1 * fld h i
  simp only [mul_one, ← E1_univ] at b
  --> b : (Real.exp (∑ x ∈ A, Real.log h * c) * E1 univ fun σ => pot y univ σ * pin (univ \ A) σ) ≤ E1 univ fun σ => pot y univ σ * fld h σ
  have c := (mul_le_mul_of_nonneg_left b (Real.exp_pos _).le).trans ((ZP_le y1 h1 one_pos).trans (a (univ \ A)))
  --> k : ∀ x ∈ A, c✝ ≤ mag y A x
  --> b✝ : Real.exp (∑ x ∈ A, Real.log h * c✝) * ∑ i, pot y univ i * pin (univ \ A) i ≤ ∑ i, pot y univ i * pin (univ \ A) i * Real.exp (∑ x ∈ A, Real.log h * ind (i x = 0))
  --> b : (Real.exp (∑ x ∈ A, Real.log h * c✝) * …) ≤ …
  --> c : Real.exp ((Real.log 1 - Real.log h) * (↑L ^ 3 * m0 L y h)) * (Real.exp (∑ x ∈ A, Real.log h * c✝) * E1 univ fun σ => pot y univ σ * pin (univ \ A) σ) ≤ 30 ^ #(univ \ A) * E1 univ fun σ => pot y univ σ * pin (univ \ A) σ
  --> ⊢ Real.log h * (↑(#A) * c✝ - ↑L ^ 3 * m0 L y h) ≤ ↑(#Aᶜ) * Real.log 30
  rw [E1_pin (subset_univ A), ← mul_assoc, mul_le_mul_iff_left₀ (E1_pos (pot1 y1 _)), ← Real.exp_add, ← Real.le_log_iff_exp_le (by positivity)] at c
  --> c : (Real.log 1 - Real.log h) * (↑L ^ 3 * m0 L y h) + ∑ x ∈ A, Real.log h * c✝ ≤ Real.log (30 ^ #(univ \ A))
  simp [← compl_eq_univ_sdiff] at c; /-> c : ↑(#A) * (Real.log h * c✝) ≤ Real.log h * (↑L ^ 3 * m0 L y h) + ↑(#Aᶜ) * Real.log 30 -/ linarith
end

lemma big_L (c : ℝ) : ∀ᶠ L : ℕ in atTop, c < L := tendsto_natCast_atTop_atTop.eventually_gt_atTop c
lemma exists_L {p : ∀ L [Lg L], Prop} (h : ∀ᶠ L in atTop, ∀ [Lg L], p L) : ∃ L, ∃ _ : Lg L, p L := by
  obtain ⟨n, h⟩ := eventually_atTop.1 h
  --> n : ℕ;  h : ∀ (b : ℕ), n ≤ b → ∀ [inst : Lg b], p b
  have : Lg (2 * (n + 100)) := ⟨by simp, by omega⟩
  exact ⟨_, this, h _ (by omega)⟩

variable {β c ε : ℝ}
lemma m0_low (b : 0 ≤ β) (h1 : 1 < h) (k : ∀ n, c ≤ sameColour β n) (e : 0 < ε) : ∀ᶠ L in atTop, ∀ [Lg L], c - ε ≤ m0 L (Real.exp β) h := by
  have l := Real.log_pos h1
  --> l : 0 < Real.log h
  have : Continuous fun u : ℝ => (1 - (1 - u) ^ 3) * (Real.log 30 + Real.log h * c) := by fun_prop
  filter_upwards [((this.tendsto' 0 0 (by simp)).comp (tendsto_const_div_atTop_nhds_zero_nat 3)).eventually_le_const (mul_pos l e)] with L t hL
  --> L : ℕ
  --> t : ((fun u => (1 - (1 - u) ^ 3) * (Real.log 30 + Real.log h * c)) ∘ fun n => 3 / ↑n) L ≤ Real.log h * ε
  --> hL : Lg L
  obtain ⟨n, hn⟩ : ∃ n, L = 2 * n + 4 := ⟨L / 2 - 2, by obtain ⟨⟨_, _⟩, _⟩ := hL; /-> big✝ : 200 ≤ L;  h✝ : L = w✝ + w✝  ⊢ L = 2 * (L / 2 - 2) + 4 -/ omega⟩
  have := m0_ge (L := L) (Real.one_le_exp b) h1.le ((Problem.box n).image pr) (c := c) (forall_mem_image.2 fun x i =>
    (k _).trans ((sc_le b i).trans (by simpa using (mag_pr (L := L) (by omega) 0 i).ge)))
  --> this : Real.log h * (↑(#(image (⇑pr) (Problem.box n))) * c - ↑L ^ 3 * m0 L (Real.exp β) h) ≤ ↑(#(image (⇑pr) (Problem.box n))ᶜ) * Real.log 30
  rw [card_compl, Nat.cast_sub (card_le_univ _), card_image_of_injOn (box_inj (by omega)), card_box] at this
  --> this : Real.log h * (↑((2 * n + 1) ^ 3) * c - ↑L ^ 3 * m0 L (Real.exp β) h) ≤ (↑(Fintype.card (Tor L)) - ↑((2 * n + 1) ^ 3)) * Real.log 30
  simp [show (2 * n + 1 : ℝ) = L - 3 by rw [hn]; push_cast; ring] at this t
  --> t : (1 - (1 - 3 / ↑L) ^ 3) * (Real.log 30 + Real.log h * c) ≤ Real.log h * ε
  --> this : Real.log h * ((↑L - 3) ^ 3 * c - ↑L ^ 3 * m0 L (Real.exp β) h) ≤ (↑L ^ 3 - (↑L - 3) ^ 3) * Real.log 30
  have := NeZero.pos L
  --> this : 0 < L
  field_simp at t
  --> t : (↑L ^ 3 - (↑L - 3) ^ 3) * (Real.log 30 + Real.log h * c) ≤ ↑L ^ 3 * Real.log h * ε
  exact le_of_mul_le_mul_left (a := Real.log h * L ^ 3) (by linarith) (by positivity)

lemma variance (b : 0 ≤ β) {c} (c0 : 0 ≤ c) (c1 : c ≤ 1) (e : 0 < ε) (e1 : ε ≤ 1) (k : ∃ r, sameColour β r < c + ε) :
    ∃ K : ℕ, 0 < K ∧ ∀ᶠ h in 𝓝 1, ∀ᶠ L in atTop, ∀ [Lg L], 1 ≤ h → ∀ y, 1 ≤ y → y ≤ Real.exp β → c - ε ≤ m0 L y h →
      ∀ s : Finset (Tor L), K ≤ #s → EP L y h (fun σ => ((#s : ℝ)⁻¹ * ∑ x ∈ s, ind (σ x = 0) - c) ^ 2) ≤ 6 * ε := by
  obtain ⟨r, k⟩ := k
  --> r : ℕ;  k : sameColour β r < c + ε
  obtain ⟨K, hK⟩ := exists_nat_gt (#(Problem.box r) / ε)
  --> K : ℕ;  hK : ↑(#(Problem.box r)) / ε < ↑K
  have K0 : (0 : ℝ) < K := hK.trans_le' (by positivity)
  refine ⟨K, mod_cast K0, ?_⟩
  --> ⊢ ∀ᶠ (h : ℝ) in 𝓝 1, ∀ᶠ (L : ℕ) in atTop, ∀ [inst : Lg L], 1 ≤ h → ∀ (y : ℝ), 1 ≤ y → y ≤ Real.exp β → c - ε ≤ m0 L y h → ∀ (s : Finset (Tor L)), K ≤ #s → (EP L y h fun σ => ((↑(#s))⁻¹ * ∑ x ∈ s, ind (σ x = 0) - c) ^ 2) ≤ 6 * ε
  have : Continuous fun h : ℝ => h ^ #(Problem.box r) * sameColour β r := by fun_prop
  filter_upwards [(this.tendsto' 1 _ (by simp)).eventually_le_const k] with h t
  --> h : ℝ;  t : h ^ #(Problem.box r) * sameColour β r ≤ c + ε
  filter_upwards [eventually_gt_atTop (2 * r + 2)] with L l hL h1 y y1 y2 lo s ls
  --> L : ℕ;  l : 2 * r + 2 < L;  hL : Lg L;  h1 : 1 ≤ h;  y : ℝ;  y1 : 1 ≤ y;  y2 : y ≤ Real.exp β
  --> lo : c - ε ≤ m0 L y h;  s : Finset (Tor L);  ls : K ≤ #s
  let A (x : Tor L) := (Problem.box r).image (x + pr ·)
  have tp (x) (Q : Finset _) (d : ∀ z ∈ Q, z ∉ A x) : EP L y h (fun σ => pin Q σ * ind (σ x = 0)) ≤ (c + ε) * EP L y h (pin Q) := by
    refine (two_point y1 h1 d x).trans (mul_le_mul_of_nonneg_right (le_trans ?_ t) (EP_nonneg y1 h1 fun _ => by positivity))
    --> ⊢ h ^ #(A x) * mag y (A x) x ≤ h ^ #(Problem.box r) * sameColour β r
    have := mag_pr (y := y) l x (zero_box _)
    --> this : mag y (image (fun x_1 => x + pr x_1) (Problem.box r)) (x + pr 0) = mag y (Problem.box r) 0
    rw [map_zero, add_zero] at this
    --> this : mag y (image (fun x_1 => x + pr x_1) (Problem.box r)) x = mag y (Problem.box r) 0
    rw [this, sc_eq b, card_image_of_injOn (f := (x + pr ·)) ((add_right_injective x).comp_injOn (box_inj (by omega)))]
    --> ⊢ h ^ #(Problem.box r) * mag y (Problem.box r) 0 ≤ h ^ #(Problem.box r) * mag (Real.exp β) (Problem.box r) 0
    gcongr; /-> ⊢ mag y (Problem.box r) 0 ≤ mag (Real.exp β) (Problem.box r) 0 -/ exact mag_mono' y1 y2 ..
  have up : m0 L y h ≤ c + ε := by have := tp 0 ∅ (by simp); unfold pin at this; /-> this : (EP L y h fun σ => (∏ x ∈ ∅, ind (σ x = 0)) * ind (σ 0 = 0)) ≤ (c + ε) * EP L y h fun σ => ∏ x ∈ ∅, ind (σ x = 0) -/ simpa [m0, EP_const y1 h1] using this
  have sq (x) : ∑ z ∈ s, EP L y h (fun σ => ind (σ z = 0) * ind (σ x = 0)) ≤ #s * ε + #s * (c + ε) ^ 2 := by
    trans ∑ z ∈ s, ((if z ∈ A x then 1 else 0) + (c + ε) ^ 2)
    --> ⊢ … ≤ ∑ z ∈ s, ((if z ∈ A x then 1 else 0) + (c + ε) ^ 2)
    · gcongr with z; split_ifs with i
      --> z : Tor L;  a✝ : z ∈ s;  i : z ∈ A x
      --> ⊢ (EP L y h fun σ => ind (σ z = 0) * ind (σ x = 0)) ≤ 1 + (c + ε) ^ 2
      · exact (EP_mono y1 h1 fun _ => le_add_of_le_of_nonneg (by simp [← ind_and]) (sq_nonneg _)).trans_eq (EP_const y1 h1 _)
      --> z : Tor L;  a✝ : z ∈ s;  i : z ∉ A x
      --> ⊢ (EP L y h fun σ => ind (σ z = 0) * ind (σ x = 0)) ≤ 0 + (c + ε) ^ 2
      have := tp x {z} (by simpa)
      --> this : (EP L y h fun σ => pin {z} σ * ind (σ x = 0)) ≤ (c + ε) * EP L y h (pin {z})
      unfold pin at this; simp [EP_del] at this; /-> this : (EP L y h fun σ => ind (σ z = 0) * ind (σ x = 0)) ≤ (c + ε) * m0 L y h -/ nlinarith
    --> ⊢ ∑ z ∈ s, ((if z ∈ A x then 1 else 0) + (c + ε) ^ 2) ≤ ↑(#s) * ε + ↑(#s) * (c + ε) ^ 2
    rw [div_lt_iff₀ e] at hK
    --> hK : ↑(#(Problem.box r)) < ↑K * ε
    simp only [sum_add_distrib, sum_ite_mem]; simp
    --> ⊢ ↑(#(s ∩ A x)) ≤ ↑(#s) * ε
    grw [← ls, ← hK, inter_subset_right]; /-> ⊢ ↑(#(A x)) ≤ ↑(#(Problem.box r)) -/ exact mod_cast card_image_le
  have ex (u v : ℝ) : (u * v - c) ^ 2 = u ^ 2 * (v * v) + -2 * c * u * v + c ^ 2 := by ring
  simp only [ex, EP_add, EP_cmul (_ ^ 2), EP_cmul (-2 * c * _), EP_const y1 h1, sum_mul_sum, EP_sum, EP_del]
  --> ⊢ ((↑(#s))⁻¹ ^ 2 * ∑ x ∈ s, ∑ i ∈ s, EP L y h fun σ => ind (σ x = 0) * ind (σ i = 0)) + -2 * c * (↑(#s))⁻¹ * ∑ x ∈ s, m0 L y h + c ^ 2 ≤ 6 * ε
  rw [sum_comm]; grw [sum_le_sum fun x _ => sq x]
  --> ⊢ (↑(#s))⁻¹ ^ 2 * ∑ i ∈ s, (↑(#s) * ε + ↑(#s) * (c + ε) ^ 2) + … + c ^ 2 ≤ 6 * ε
  have : (0 : ℝ) < #s := K0.trans_le (mod_cast ls)
  simp; field_simp; /-> ⊢ ε + (c + ε) ^ 2 + -(c * 2 * m0 L y h) + c ^ 2 ≤ ε * 6 -/ nlinarith

lemma sc_ge (b : 0 ≤ β) (n) : 1 / 30 ≤ sameColour β n := by
  rw [sc_eq b, ← mag_one (zero_box n)]; /-> ⊢ mag 1 (Problem.box n) 0 ≤ mag (Real.exp β) (Problem.box n) 0 -/ exact mag_mono' le_rfl (Real.one_le_exp b) ..

theorem dis_amb (b : 0 ≤ β) (o : ¬Ordered β) {δ} (d : 0 < δ) : ∀ᶠ L in atTop, ∀ [Lg L], ∀ y, 1 ≤ y → y ≤ Real.exp β →
    EP L y 1 (fun σ => ind (1e-4 < |avg (fun x => ind (σ x = 0)) - 1 / 30|)) ≤ δ := by
  have e : 0 < min 1 (δ / 6e8) := by positivity
  obtain ⟨K, _, k⟩ := variance b (c := 1 / 30) (by simp) (by norm_num) e (by simp) (by by_contra! h; /-> h : ∀ (r : ℕ), 1 / 30 + min 1 (δ / 6e8) ≤ sameColour β r  ⊢ False -/ exact o ⟨_, by linarith, h⟩)
  --> K : ℕ;  left✝ : 0 < K
  --> k : ∀ᶠ (h : ℝ) in 𝓝 1, ∀ᶠ (L : ℕ) in atTop, ∀ [inst : Lg L], 1 ≤ h → ∀ (y : ℝ), 1 ≤ y → y ≤ Real.exp β → 1 / 30 - min 1 (δ / 6e8) ≤ m0 L y h → ∀ (s : Finset (Tor L)), K ≤ #s → (EP L y h fun σ => ((↑(#s))⁻¹ * ∑ x ∈ s, ind (σ x = 0) - 1 / 30) ^ 2) ≤ 6 * min 1 (δ / 6e8)
  filter_upwards [k.self_of_nhds, eventually_ge_atTop K] with L k l hL y y1 y2
  --> L : ℕ
  --> k : ∀ [inst : Lg L], 1 ≤ 1 → ∀ (y : ℝ), 1 ≤ y → y ≤ Real.exp β → 1 / 30 - min 1 (δ / 6e8) ≤ m0 L y 1 → ∀ (s : Finset (Tor L)), K ≤ #s → (EP L y 1 …) ≤ 6 * min 1 (δ / 6e8)
  --> l : K ≤ L;  hL : Lg L;  y : ℝ;  y1 : 1 ≤ y;  y2 : y ≤ Real.exp β
  have := k le_rfl y y1 y2 (by
    --> ⊢ 1 / 30 - min 1 (δ / 6e8) ≤ m0 L y 1
    have := mag_mono' le_rfl y1 univ (0 : Tor L)
    --> this : mag 1 univ 0 ≤ mag y univ 0
    rw [mag_one (mem_univ _), mag_eq y1 (subset_univ _)] at this
    --> this : 1 / 30 ≤ (E1 univ fun σ => pot y univ σ * ind (σ 0 = 0)) / E1 univ (pot y univ)
    simp [m0, EP_eq, ZP, fld]; linarith) univ (by simp; /-> ⊢ K ≤ L ^ 3 -/ exact l.trans (Nat.le_self_pow (by simp) _))
  --> this : (EP L y 1 fun σ => ((↑(#univ))⁻¹ * ∑ x, ind (σ x = 0) - 1 / 30) ^ 2) ≤ 6 * min 1 (δ / 6e8)
  grw [min_le_right] at this
  --> this : (EP L y 1 fun σ => ((↑(#univ))⁻¹ * ∑ x, ind (σ x = 0) - 1 / 30) ^ 2) ≤ 6 * (δ / 6e8)
  refine le_trans ?_ ((mul_le_mul_of_nonneg_left this (show (0 : ℝ) ≤ 1e8 by positivity)).trans (by linarith))
  --> ⊢ … ≤ 1e8 * EP L y 1 fun σ => ((↑(#univ))⁻¹ * ∑ x, ind (σ x = 0) - 1 / 30) ^ 2
  rw [← EP_cmul]; refine EP_mono y1 le_rfl fun σ => ?_
  --> σ : Tor L → Col
  --> ⊢ ind (1e-4 < |(avg fun x => ind (σ x = 0)) - 1 / 30|) ≤ 1e8 * ((↑(#univ))⁻¹ * ∑ x, ind (σ x = 0) - 1 / 30) ^ 2
  simp [avg, div_eq_inv_mul, ind_eq (_ < _)]; split_ifs with h
  --> h : 1e-4 < |(↑L ^ 3)⁻¹ * ∑ x, ind (σ x = 0) - 30⁻¹|
  --> ⊢ 1 ≤ 1e8 * ((↑L ^ 3)⁻¹ * ∑ x, ind (σ x = 0) - 30⁻¹) ^ 2
  · rw [← sq_abs]; /-> ⊢ 1 ≤ 1e8 * |(↑L ^ 3)⁻¹ * ∑ x, ind (σ x = 0) - 30⁻¹| ^ 2 -/ nlinarith
  --> h : ¬1e-4 < |(↑L ^ 3)⁻¹ * ∑ x, ind (σ x = 0) - 30⁻¹|
  --> ⊢ 0 ≤ 1e8 * ((↑L ^ 3)⁻¹ * ∑ x, ind (σ x = 0) - 30⁻¹) ^ 2
  · positivity

theorem large_dev (y1 : 1 ≤ y) (h1 : 1 ≤ h) {h2} (l : h < h2) (e : 0 < ε) {δ} (d : 0 < δ) : ∀ᶠ L in atTop, ∀ [Lg L], ∀ h' ≥ h2,
    EP L y h' (fun σ => ind (avg (fun x => ind (σ x = 0)) < m0 L y h - ε)) ≤ δ := by
  have l2 : 0 < Real.log h2 - Real.log h := sub_pos.2 (by gcongr)
  filter_upwards [(tendsto_pow_atTop three_ne_zero).eventually (big_L (-Real.log δ / ((Real.log h2 - Real.log h) * ε)))] with L t hL h' l'
  --> L : ℕ;  t : -Real.log δ / ((Real.log h2 - Real.log h) * ε) < ↑(L ^ 3);  hL : Lg L;  h' : ℝ
  --> l' : h' ≥ h2
  have h3 : 1 ≤ h' := by linarith
  have l3 : Real.log h2 ≤ Real.log h' := by gcongr; /-> ⊢ 0 < h2 -/ linarith
  have := NeZero.pos L
  --> this : 0 < L
  have z := ZP0 (L := L) y1 h1
  --> z : 0 < ZP L y h
  refine (sum_le_sum fun σ _ => ?_).trans_eq (EP_const (L := L) y1 h1 δ)
  --> σ : Tor L → Col;  x✝ : σ ∈ univ
  --> ⊢ pw y h' σ * (fun σ => ind ((avg fun x => ind (σ x = 0)) < m0 L y h - ε)) σ ≤ pw y h σ * (fun x => δ) σ
  simp only [ind_eq (_ < _)]; split_ifs with a; swap; /-> a : ¬(avg fun x => ind (σ x = 0)) < m0 L y h - ε  ⊢ pw y h' σ * 0 ≤ pw y h σ * δ -/ simpa [d] using pw0 y1 h1 σ
  --> a : (avg fun x => ind (σ x = 0)) < m0 L y h - ε  ⊢ pw y h' σ * 1 ≤ pw y h σ * δ
  have := pot1 y1 univ σ
  --> this : 1 ≤ pot y univ σ
  rw [pw, pw, fld_exp (by positivity), fld_exp (by positivity)]
  --> ⊢ pot y univ σ * Real.exp (Real.log h' * ∑ x, ind (σ x = 0)) / ZP L y h' * 1 ≤ pot y univ σ * Real.exp (Real.log h * ∑ x, ind (σ x = 0)) / ZP L y h * δ
  grw [← ZP_le y1 h1 (h' := h') (by positivity)]
  --> ⊢ … / (Real.exp ((Real.log h' - Real.log h) * (↑L ^ 3 * m0 L y h)) * ZP L y h) * 1 ≤ …
  rw [← Real.exp_log d]; field_simp
  --> ⊢ … ≤ Real.exp ((Real.log h' - Real.log h) * ↑L ^ 3 * m0 L y h) * Real.exp ((∑ x, ind (σ x = 0)) * Real.log h) * Real.exp (Real.log δ)
  simp only [← Real.exp_add]; gcongr
  --> ⊢ Real.log h' * ∑ x, ind (σ x = 0) ≤ (Real.log h' - Real.log h) * ↑L ^ 3 * m0 L y h + (∑ x, ind (σ x = 0)) * Real.log h + Real.log δ
  rw [avg] at a; rw [div_lt_iff₀ (by positivity)] at a t; push_cast at t
  --> a : ∑ x, ind (σ x = 0) < (m0 L y h - ε) * ↑L ^ 3
  --> t : -Real.log δ < ↑L ^ 3 * ((Real.log h2 - Real.log h) * ε)
  have : 0 ≤ ε * L ^ 3 := by positivity
  nlinarith

def clus (ω : Ed (ZMod L) → Bool) (x : Tor L) : Finset (Tor L) := {z | Lk (gr ω) x z}
def Small (R : ℕ) (s : Finset (Tor L)) (σ : Tor L → Col) (ω : Ed (ZMod L) → Bool) : Prop := ∀ x ∈ s, σ x = 0 → #(clus ω x) ≤ R
def agr (σ : Tor L → Col) (e : Ed (ZMod L)) : Bool := σ e.1 = σ (tg e)

lemma es_swap (y1 : 1 ≤ y) (h1 : 1 ≤ h) (R) {s : Finset (Tor L)} (s0 : 0 < #s) {θ : ℝ} (t0 : 0 ≤ θ) (t : h ^ R ≤ 30 * (c - θ)) :
    θ ^ 2 * EP L y h (fun σ => ind (Small R s σ (agr σ))) ≤ EP L y h fun σ => ((#s : ℝ)⁻¹ * ∑ x ∈ s, ind (σ x = 0) - c) ^ 2 := by
  let j (a ω : Ed (ZMod L) → Bool) := ∏ e, if ω e then (y - 1) * nn (a e) else 1
  have j0 (a ω) : 0 ≤ j a ω := prod_nonneg fun _ _ => ite_nonneg (mul_nonneg (by linarith) (by simp)) zero_le_one
  have f0 (σ : Tor L → _) := zero_le_one.trans (fld1 h1 σ)
  --> f0 : ∀ (σ : Tor L → Col), 0 ≤ fld h σ
  have js (σ) : pot y univ σ = ∑ ω, j (agr σ) ω := by
    rw [← Fintype.prod_sum fun e (g : Bool) => if g then (y - 1) * nn (agr σ e) else 1]
    --> ⊢ pot y univ σ = ∏ i, ∑ j, if j = true then (y - 1) * nn (agr σ i) else 1
    exact prod_congr rfl fun e _ => by by_cases k : σ e.1 = σ (tg e) <;> simp [Ky, agr, k]
  rw [← EP_cmul, EP_eq, EP_eq]; refine div_le_div_of_nonneg_right ?_ (ZP0 y1 h1).le
  --> ⊢ (E1 univ fun σ => pot y univ σ * fld h σ * (θ ^ 2 * ind (Small R s σ (agr σ)))) ≤ E1 univ fun σ => pot y univ σ * fld h σ * …
  simp only [js, sum_mul, Ex_sum]; refine sum_le_sum fun ω _ => ?_
  --> ω : Ed (ZMod L) → Bool;  x✝ : ω ∈ univ
  --> ⊢ (Ex (fun x x_1 => 1) univ fun σ => j (agr σ) ω * fld h σ * (θ ^ 2 * ind (Small R s σ (agr σ)))) ≤ Ex (fun x x_1 => 1) univ fun σ => j (agr σ) ω * fld h σ * …
  let w (σ) := j (agr σ) ω * ind (Small R s σ ω) * fld h σ
  have key (x) (i : x ∈ s) (a) : ∑ σ, w σ * ind (σ x = 0) ≤ ∑ σ, h ^ R * w σ * ind (σ x = a) := by
    let v (z) := if Lk (gr ω) x z then a else 0
    refine (sum_le_sum fun σ _ => ?_).trans_eq (Equiv.sum_comp (.addRight v) _)
    --> σ : Tor L → Col;  x✝ : σ ∈ univ
    --> ⊢ w σ * ind (σ x = 0) ≤ h ^ R * w ((Equiv.addRight v) σ) * ind ((Equiv.addRight v) σ x = a)
    have e : agr (σ + v) = agr σ ∨ j (agr σ) ω = j (agr (σ + v)) ω := .inr (prod_congr rfl fun e _ => ite_congr rfl (fun k => by
      --> e : Ed (ZMod L);  x✝ : e ∈ univ;  k : ω e = true
      --> ⊢ (y - 1) * nn (agr σ e) = (y - 1) * nn (agr (σ + v) e)
      simp [agr, v, show Lk (gr ω) x e.1 ↔ Lk (gr ω) x (tg e) from Lk.step (mem_gr.2 k)]) fun _ => rfl)
    have := j0 (agr σ) ω; have := f0 (σ + v)
    --> this✝ : 0 ≤ j (agr σ) ω;  this : 0 ≤ fld h (σ + v)
    simp only [w, Equiv.coe_addRight, show j (agr (σ + v)) ω = j (agr σ) ω by cases e <;> simp [*]]
    --> ⊢ j (agr σ) ω * ind (Small R s σ ω) * fld h σ * ind (σ x = 0) ≤ h ^ R * (j (agr σ) ω * ind (Small R s (σ + v) ω) * fld h (σ + v)) * ind ((σ + v) x = a)
    by_cases k : Small R s σ ω; swap; simp [k]; /-> k : ¬Small R s σ ω  ⊢ 0 ≤ h ^ R * (j (agr σ) ω * ind (Small R s (σ + v) ω) * fld h (σ + v)) * ind (σ x + v x = a) -/ positivity
    --> k : Small R s σ ω
    by_cases z : σ x = 0; swap; simp [z]; /-> z : ¬σ x = 0  ⊢ 0 ≤ h ^ R * (j (agr σ) ω * ind (Small R s (σ + v) ω) * fld h (σ + v)) * ind (σ x + v x = a) -/ positivity
    --> z : σ x = 0
    have : Small R s (σ + v) ω := fun u m => by
      --> u : Tor L;  m : u ∈ s  ⊢ (σ + v) u = 0 → #(clus ω u) ≤ R
      by_cases l : Lk (gr ω) x u
      --> l : Lk (gr ω) x u
      · exact fun _ => (card_le_card (monotone_filter_right _ fun _ _ => l.trans)).trans (k x i z)
      --> l : ¬Lk (gr ω) x u
      · simpa [v, l] using k u m
    simp [k, this, z, show v x = a from if_pos .rfl]
    --> ⊢ j (agr σ) ω * fld h σ ≤ h ^ R * (j (agr σ) ω * fld h (σ + v))
    rw [mul_left_comm]; gcongr; grw [← k x i z]
    --> ⊢ fld h σ ≤ h ^ #(clus ω x) * fld h (σ + v)
    rw [← prod_const, clus, prod_filter, fld, fld, ← prod_mul_distrib]
    --> ⊢ ∏ x, Ky h (σ x) 0 ≤ ∏ x_1, (if Lk (gr ω) x x_1 then h else 1) * Ky h ((σ + v) x_1) 0
    refine prod_le_prod (fun _ _ => zero_le_one.trans (Ky1 h1 ..)) fun u _ => ?_
    --> u : Tor L;  x✝ : u ∈ univ  ⊢ Ky h (σ u) 0 ≤ (if Lk (gr ω) x u then h else 1) * Ky h ((σ + v) u) 0
    by_cases l : Lk (gr ω) x u <;> simp [v, l]
    --> l : Lk (gr ω) x u  ⊢ Ky h (σ u) 0 ≤ h * Ky h (σ u + a) 0
    unfold Ky; /-> ⊢ (if σ u = 0 then h else 1) ≤ h * if σ u + a = 0 then h else 1 -/ split_ifs <;> nlinarith
  have key (x) (i : x ∈ s) : ∑ σ, w σ * ind (σ x = 0) ≤ (c - θ) * ∑ σ, w σ := by
    have a := (sum_le_sum (s := univ) fun a _ => key x i a).trans_eq sum_comm
    --> a : ∑ i, ∑ σ, w σ * ind (σ x = 0) ≤ ∑ y, ∑ x_1, h ^ R * w y * ind (y x = x_1)
    have : 0 ≤ ∑ σ, w σ := sum_nonneg fun σ _ => by apply_rules [mul_nonneg, ind_nonneg]
    simp [← mul_sum, show ∀ b : Col, ∑ a, ind (b = a) = 1 by simp [ind_eq]] at a; /-> a : 30 * ∑ σ, w σ * ind (σ x = 0) ≤ h ^ R * ∑ i, w i -/ nlinarith
  have key := mul_le_mul_of_nonneg_left (sum_le_sum key) (show 0 ≤ 2 * θ / #s by positivity)
  --> key : 2 * θ / ↑(#s) * ∑ i ∈ s, ∑ σ, w σ * ind (σ i = 0) ≤ 2 * θ / ↑(#s) * ∑ i ∈ s, (c - θ) * ∑ σ, w σ
  rw [sum_comm, sum_const, nsmul_eq_mul, ← mul_assoc, div_mul_cancel₀ _ (by positivity), ← mul_assoc, mul_sum, mul_sum] at key
  --> key : ∑ i, 2 * θ / ↑(#s) * ∑ x ∈ s, w i * ind (i x = 0) ≤ ∑ i, 2 * θ * (c - θ) * w i
  refine le_of_add_le_add_right (le_trans ?_ (add_le_add le_rfl key))
  --> ⊢ … + ∑ i, 2 * θ * (c - θ) * w i ≤ (Ex (fun x x_1 => 1) univ …) + ∑ i, 2 * θ / ↑(#s) * ∑ x ∈ s, w i * ind (i x = 0)
  simp only [E1_univ, ← sum_add_distrib]; refine sum_le_sum fun σ _ => ?_
  --> σ : Pt (ZMod L) → Col;  x✝ : σ ∈ univ
  --> ⊢ … + 2 * θ * (c - θ) * w σ ≤ … + 2 * θ / ↑(#s) * ∑ x ∈ s, w σ * ind (σ x = 0)
  have := j0 (agr σ) ω; have := f0 σ
  --> this✝ : 0 ≤ j (agr σ) ω;  this : 0 ≤ fld h σ
  simp only [← mul_sum, w]; generalize ∑ x ∈ s, ind (σ x = 0) = N
  --> N : ℝ
  --> ⊢ … + 2 * θ * (c - θ) * (j (agr σ) ω * ind (Small R s σ ω) * fld h σ) ≤ j (agr σ) ω * fld h σ * ((↑(#s))⁻¹ * N - c) ^ 2 + 2 * θ / ↑(#s) * (j (agr σ) ω * ind (Small R s σ ω) * fld h σ * N)
  by_cases k : Small R s σ ω
  --> k : Small R s σ ω
  · grw [ind_le (Small R s σ (agr σ))]; rw [ind_pos k]
    --> ⊢ j (agr σ) ω * fld h σ * (θ ^ 2 * 1) + 2 * θ * (c - θ) * (j (agr σ) ω * 1 * fld h σ) ≤ … + 2 * θ / ↑(#s) * (j (agr σ) ω * 1 * fld h σ * N)
    have : 0 ≤ j (agr σ) ω * fld h σ * (N / #s - c + θ) ^ 2 := by positivity
    linear_combination this
  --> k : ¬Small R s σ ω
  by_cases z : j (agr σ) ω = 0; /-> z : j (agr σ) ω = 0 -/ simp [z]
  --> z : ¬j (agr σ) ω = 0
  have : ¬Small R s σ (agr σ) := fun a => k fun x i e => (card_le_card (monotone_filter_right _ fun _ _ l => l.mono
    (image_subset_image fun e k => by by_contra n; simp at k n; exact z (prod_eq_zero (mem_univ e) (by simp [k, n]))))).trans (a x i e)
  simp [k, this]; /-> ⊢ 0 ≤ j (agr σ) ω * fld h σ * ((↑(#s))⁻¹ * N - c) ^ 2 -/ positivity

theorem percolates (b : 0 ≤ β) (o : Ordered β) (e : 0 < ε) : ∃ K : ℕ, ∀ R, ∀ᶠ h in 𝓝[>] 1, ∀ᶠ L in atTop, ∀ [Lg L],
    ∀ s : Finset (Tor L), K ≤ #s → EP L (Real.exp β) h (fun σ => ind (Small R s σ (agr σ))) ≤ ε := by
  obtain ⟨c, c0, k⟩ := o
  --> c : ℝ;  c0 : 1 / 30 < c;  k : ∀ (n : ℕ), c ≤ sameColour β n
  have c0 := c0.trans_le (le_ciInf k)
  --> c0 : 1 / 30 < iInf (sameColour β)
  have k := ciInf_le (f := sameColour β) ⟨_, Set.forall_mem_range.2 (sc_ge b)⟩
  --> k : ∀ (c : ℕ), iInf (sameColour β) ≤ sameColour β c
  obtain ⟨θ, t0, t⟩ := exists_between (sub_pos.2 c0)
  --> θ : ℝ;  t0 : 0 < θ;  t : θ < iInf (sameColour β) - 1 / 30
  have e' : 0 < min 1 (θ ^ 2 * ε / 6) := by positivity
  have y1 := Real.one_le_exp b
  --> y1 : 1 ≤ Real.exp β
  obtain ⟨K, K0, v⟩ := variance b (by linarith) ((k 0).trans (by rw [sc_eq b]; exact mag_le y1 ..)) e' (by simp)
    (exists_lt_of_ciInf_lt (lt_add_of_pos_right _ e'))
  --> K : ℕ;  K0 : 0 < K
  --> v : ∀ᶠ (h : ℝ) in 𝓝 1, ∀ᶠ (L : ℕ) in atTop, ∀ [inst : Lg L], 1 ≤ h → ∀ (y : ℝ), 1 ≤ y → y ≤ Real.exp β → iInf (sameColour β) - min 1 (θ ^ 2 * ε / 6) ≤ m0 L y h → ∀ (s : Finset (Tor L)), K ≤ #s → (EP L y h fun σ => ((↑(#s))⁻¹ * ∑ x ∈ s, ind (σ x = 0) - iInf (sameColour β)) ^ 2) ≤ 6 * min 1 (θ ^ 2 * ε / 6)
  refine ⟨K, fun R => eventually_nhdsWithin_iff.2 ?_⟩
  --> R : ℕ
  --> ⊢ ∀ᶠ (x : ℝ) in 𝓝 1, x ∈ Set.Ioi 1 → ∀ᶠ (L : ℕ) in atTop, ∀ [inst : Lg L] (s : Finset (Tor L)), K ≤ #s → (EP L (Real.exp β) x fun σ => ind (Small R s σ (agr σ))) ≤ ε
  filter_upwards [v, ((continuous_pow R).tendsto' 1 1 (by simp)).eventually_le_const (show 1 < 30 * (iInf (sameColour β) - θ) by linarith)] with h v r h1
  --> h : ℝ
  --> v : ∀ᶠ (L : ℕ) in atTop, ∀ [inst : Lg L], 1 ≤ h → ∀ (y : ℝ), 1 ≤ y → y ≤ Real.exp β → iInf (sameColour β) - min 1 (θ ^ 2 * ε / 6) ≤ m0 L y h → ∀ (s : Finset (Tor L)), K ≤ #s → (EP L y h fun σ => ((↑(#s))⁻¹ * ∑ x ∈ s, ind (σ x = 0) - iInf (sameColour β)) ^ 2) ≤ 6 * min 1 (θ ^ 2 * ε / 6)
  --> r : h ^ R ≤ 30 * (iInf (sameColour β) - θ);  h1 : h ∈ Set.Ioi 1
  --> ⊢ ∀ᶠ (L : ℕ) in atTop, ∀ [inst : Lg L] (s : Finset (Tor L)), K ≤ #s → (EP L (Real.exp β) h fun σ => ind (Small R s σ (agr σ))) ≤ ε
  filter_upwards [v, m0_low b h1 k e'] with L v lo hL s l
  --> L : ℕ
  --> v : ∀ [inst : Lg L], 1 ≤ h → ∀ (y : ℝ), 1 ≤ y → y ≤ Real.exp β → iInf (sameColour β) - min 1 (θ ^ 2 * ε / 6) ≤ m0 L y h → ∀ (s : Finset (Tor L)), K ≤ #s → (EP L y h fun σ => ((↑(#s))⁻¹ * ∑ x ∈ s, ind (σ x = 0) - iInf (sameColour β)) ^ 2) ≤ 6 * min 1 (θ ^ 2 * ε / 6)
  --> lo : ∀ [inst : Lg L], iInf (sameColour β) - min 1 (θ ^ 2 * ε / 6) ≤ m0 L (Real.exp β) h;  hL : Lg L
  --> s : Finset (Tor L);  l : K ≤ #s
  have := (es_swap y1 (le_of_lt h1) R (K0.trans_le l) t0.le r).trans (v (le_of_lt h1) _ y1 le_rfl lo s l)
  --> this : (θ ^ 2 * EP L (Real.exp β) h fun σ => ind (Small R s σ (agr σ))) ≤ 6 * min 1 (θ ^ 2 * ε / 6)
  grw [min_le_right] at this
  --> this : (θ ^ 2 * EP L (Real.exp β) h fun σ => ind (Small R s σ (agr σ))) ≤ 6 * (θ ^ 2 * ε / 6)
  exact le_of_mul_le_mul_left (this.trans (by linarith)) (by positivity)

end P
end
end

section -- P.Forms

noncomputable section
namespace P
open Finset Function
open scoped Classical
set_option autoImplicit false
set_option maxHeartbeats 400000
attribute [local irreducible] Ex Finset.sum Finset.prod
variable {L m : ℕ} [Lg L] [NeZero m] {c g y h r u : ℝ}
def KK (c g y : ℝ) (a b : Col) : ℝ := c * (Ky g a 0 * Ky g b 0) * Ky y a b
def tw (u v : ℝ) (a : Col) : ℝ := if a = 0 then u else v
def ww (y : ℝ) : ℝ := y * (y + 28) / 29
def C29 (a b : Col) : ℝ := if a = 0 ∨ b = 0 then 0 else if a = b then 28 else -1
def up (c : ZMod 29) : Col := (c.val + 1 : ℕ)
@[simp] lemma up_ne : ∀ c, up c ≠ 0 := by decide
@[simp] lemma up_inj : ∀ c d, up c = up d ↔ c = d := by decide
lemma sum_up (f : Col → ℝ) : ∑ a, f a = f 0 + ∑ c, f (up c) := by
  rw [show (univ : Finset Col) = insert 0 (univ.image up) by decide, sum_insert (by simp), sum_image (by simp [Injective])]
lemma C29_psd : Psd C29 := ((Psd.const (c := 1 / 29) (by simp)).mul (.sum univ fun j _ => .sq (C29 (up j)))).of fun a b => by
  --> ⊢ C29 a b = 1 / 29 * ∑ i, C29 (up i) a * C29 (up i) b
  have k : ∀ a : Col, a = 0 ∨ ∃ c, a = up c := by decide
  have e (a b) : C29 (up a) (up b) = (if a = b then 29 else 0) - 1 := by simp [C29]; /-> ⊢ (if a = b then 28 else -1) = (if a = b then 29 else 0) - 1 -/ split_ifs <;> norm_num
  obtain rfl | ⟨a, rfl⟩ := k a; /-> ⊢ C29 0 b = 1 / 29 * ∑ i, C29 (up i) 0 * C29 (up i) b -/ simp [C29]
  --> a : ZMod 29  ⊢ C29 (up a) b = 1 / 29 * ∑ i, C29 (up i) (up a) * C29 (up i) b
  obtain rfl | ⟨b, rfl⟩ := k b; /-> ⊢ C29 (up a) 0 = 1 / 29 * ∑ i, C29 (up i) (up a) * C29 (up i) 0 -/ simp [C29]
  --> b : ZMod 29  ⊢ C29 (up a) (up b) = 1 / 29 * ∑ i, C29 (up i) (up a) * C29 (up i) (up b)
  simp [e, mul_sub, sub_mul, eq_comm]

def gf (ev : Col → Prop) (hev : ∀ a b, (ev a ↔ ev b) ↔ (a = 0 ↔ b = 0)) (c0 : 0 ≤ c) (g0 : 0 ≤ g) (y1 : 1 ≤ y) (y2 : y ≤ 4) : GF (KK c g y) where
  n a := ind (ev a)
  γ a := √(tw (c * g ^ 2 * y) (c * (y + 28) / 29) a)
  J := Real.log (ww y) / 2
  C a b := (y - 1) / (y + 28) * C29 a b
  J0 := div_nonneg (Real.log_nonneg (by unfold ww; nlinarith)) (by simp)
  γ0 _ := by positivity
  psd := (Psd.const (div_nonneg (by linarith) (by linarith))).mul C29_psd
  C0 a b := by unfold C29; /-> ⊢ -1 / 2 ≤ (y - 1) / (y + 28) * if a = 0 ∨ b = 0 then 0 else if a = b then 28 else -1 -/ split_ifs <;> field_simp <;> linarith
  eq a b := by
    --> ⊢ KK c g y a b = √(tw (c * g ^ 2 * y) (c * (y + 28) / 29) a) * √(tw (c * g ^ 2 * y) (c * (y + 28) / 29) b) * (gau (Real.log (ww y) / 2) (ind (ev a)) (ind (ev b)) * (1 + (y - 1) / (y + 28) * C29 a b))
    have w : 0 < ww y := by unfold ww; /-> ⊢ 0 < y * (y + 28) / 29 -/ positivity
    have e : gau (Real.log (ww y) / 2) (ind (ev a)) (ind (ev b)) = if ev a ↔ ev b then 1 else (√(ww y))⁻¹ := by
      by_cases h : ev a <;> by_cases k : ev b <;> simp [h, k, gau, Real.exp_neg, Real.exp_half, Real.exp_log w]
    have f : √(c * g ^ 2 * y) * √(c * (y + 28) / 29) = c * g * √(ww y) := by
      rw [← Real.sqrt_sq (mul_nonneg c0 g0), ← Real.sqrt_mul (by positivity), ← Real.sqrt_mul (by positivity), ww]; /-> ⊢ √(c * g ^ 2 * y * (c * (y + 28) / 29)) = √((c * g) ^ 2 * (y * (y + 28) / 29)) -/ ring_nf
    simp only [e, hev]
    --> ⊢ KK c g y a b = … * ((if a = 0 ↔ b = 0 then 1 else (√(ww y))⁻¹) * (1 + (y - 1) / (y + 28) * C29 a b))
    by_cases h : a = 0 <;> by_cases k : b = 0 <;> simp [ h, k, KK, Ky, tw, C29, eq_comm (b := b) (a := 0), -Real.sqrt_div']
    --> h : a = 0;  k : b = 0  ⊢ c * (g * g) * y = √(c * g ^ 2 * y) * √(c * g ^ 2 * y)
    · rw [Real.mul_self_sqrt (by positivity), sq]
    --> h : a = 0;  k : ¬b = 0  ⊢ c * g = √(c * g ^ 2 * y) * √(c * (y + 28) / 29) * (√(ww y))⁻¹
    · rw [f]; /-> ⊢ c * g = c * g * √(ww y) * (√(ww y))⁻¹ -/ field_simp
    --> h : ¬a = 0;  k : b = 0  ⊢ c * g = √(c * (y + 28) / 29) * √(c * g ^ 2 * y) * (√(ww y))⁻¹
    · rw [mul_comm √_, f]; field_simp
    --> h : ¬a = 0;  k : ¬b = 0
    --> ⊢ (if a = b then c * y else c) = √(c * (y + 28) / 29) * √(c * (y + 28) / 29) * (1 + if a = b then (y - 1) / (y + 28) * 28 else -((y - 1) / (y + 28)))
    · rw [Real.mul_self_sqrt (by positivity)]; /-> ⊢ (if a = b then c * y else c) = c * (y + 28) / 29 * … -/ split_ifs <;> field_simp <;> ring

lemma potts_link {μ : Col → ℝ} (e : ∀ a, μ a * Ky g a 0 ^ 6 = u * Ky h a 0) (y1 : 1 ≤ y) (h1 : 1 ≤ h) (f) :
    Ex (fun _ => μ) univ (fun σ => TK (KK c g y) σ * f σ) = (u * c ^ 3) ^ L ^ 3 * ZP L y h * EP L y h f := by
  rw [EP_eq, mul_assoc, mul_div_cancel₀ _ (ZP0 y1 h1).ne', E1_univ, Ex_univ, mul_sum]
  --> ⊢ ∑ σ, (∏ x, μ (σ x)) * (TK (KK c g y) σ * f σ) = ∑ i, (u * c ^ 3) ^ L ^ 3 * (pot y univ i * fld h i * f i)
  refine sum_congr rfl fun σ _ => ?_
  --> σ : Tor L → Col;  x✝ : σ ∈ univ
  --> ⊢ (∏ x, μ (σ x)) * (TK (KK c g y) σ * f σ) = (u * c ^ 3) ^ L ^ 3 * (pot y univ σ * fld h σ * f σ)
  have := prod_congr (Eq.refl univ) fun x _ => e (σ x)
  --> this : ∏ x, μ (σ x) * Ky g (σ x) 0 ^ 6 = ∏ x, u * Ky h (σ x) 0
  simp [prod_mul_distrib, prod_six] at this
  --> this : (∏ x, μ (σ x)) * ((∏ x, Ky g (σ x.1) 0) * ∏ x, Ky g (σ (tg x)) 0) = u ^ L ^ 3 * ∏ x, Ky h (σ x) 0
  simp [TK, KK, prod_mul_distrib, pot, fld]
  --> ⊢ (∏ x, μ (σ x)) * ((c ^ (L ^ 3 * 3) * ((∏ x, Ky g (σ x.1) 0) * ∏ x, Ky g (σ (tg x)) 0) * ∏ x, Ky y (σ x.1) (σ (tg x))) * f σ) = (u * c ^ 3) ^ L ^ 3 * (((∏ x, Ky y (σ x.1) (σ (tg x))) * ∏ x, Ky h (σ x) 0) * f σ)
  linear_combination (c ^ 3) ^ L ^ 3 * (∏ e : Ed _, Ky y (σ e.1) (σ (tg e))) * f σ * this
lemma potts_Z {μ : Col → ℝ} (e : ∀ a, μ a * Ky g a 0 ^ 6 = u * Ky h a 0) (y1 : 1 ≤ y) (h1 : 1 ≤ h) :
    Ex (fun _ : Tor L => μ) univ (TK (KK c g y)) = (u * c ^ 3) ^ L ^ 3 * ZP L y h := by
  simpa [EP_const y1 h1] using potts_link (L := L) (c := c) e y1 h1 fun _ => 1
lemma potts_rare {μ : Col → ℝ} (e : ∀ a, μ a * Ky g a 0 ^ 6 = u * Ky h a 0) (y1 : 1 ≤ y) (h1 : 1 ≤ h) (u0 : 0 ≤ u) (c0 : 0 ≤ c) {bad : _ → Prop} {δ}
    (k : EP L y h (fun σ => ind (bad σ)) ≤ δ) : Rare μ (KK c g y) bad δ := by
  have := ZP0 (L := L) y1 h1
  --> this : 0 < ZP L y h
  rw [Rare, potts_link e y1 h1, potts_Z e y1 h1, mul_comm]; /-> ⊢ (EP L y h fun σ => ind (bad σ)) * ((u * c ^ 3) ^ L ^ 3 * ZP L y h) ≤ δ * ((u * c ^ 3) ^ L ^ 3 * ZP L y h) -/ gcongr

def disM (y : ℝ) : Model 30 := ⟨1, 0, 0, (y - 1) / (y + 29)⟩
lemma dis_rep (y1 : 1 ≤ y) (y2 : y ≤ 4) : Rep (disM y) (fun _ => 1 / 30) (KK (30 / (y + 29)) 1 y) Prod.snd where
  push _ := by simp [Fintype.sum_prod_type, Model.mu, Model.nu, disM]
  eq := by
    --> ⊢ ∀ (a b : St 30), (disM y).mu a ≠ 0 → (disM y).mu b ≠ 0 → (disM y).k a b = KK (30 / (y + 29)) 1 y a.2 b.2
    rintro ⟨_ | _, a⟩ ⟨_ | _, b⟩ <;> simp [Model.mu, Model.nu, disM, Model.k, Model.b, KK, Ky, CC, ind_eq]
    --> a b : ZMod 30
    --> ⊢ 1 + (y - 1) / (y + 29) * ((if a = b then 30 else 0) - 1) = if a = b then 30 / (y + 29) * y else 30 / (y + 29)
    split_ifs <;> field_simp <;> ring
  mu0 := by simp
  half a b := by simp [KK, Ky]; /-> ⊢ 2⁻¹ ≤ if a = b then 30 / (y + 29) * y else 30 / (y + 29) -/ split_ifs <;> field_simp <;> linarith
  ok := by constructor <;> simp [disM, Model.IsDis] <;> field_simp <;> linarith

def Ze (y r : ℝ) : ℝ := 1 + 2 * r + ww y * r ^ 2
def ordM (y r : ℝ) : Model 29 := ⟨r * (1 + ww y * r) / Ze y r, r * (1 + ww y * r) / (1 + r), (ww y - 1) / (1 + ww y * r) ^ 2, (y - 1) / (y + 28)⟩
def ordc (y r : ℝ) : ℝ := y * Ze y r / (1 + ww y * r) ^ 2
def ordg (y r : ℝ) : ℝ := (1 + ww y * r) / (y * (1 + r))
def ordh (y r : ℝ) : ℝ := 29 * ((1 + ww y * r) / (1 + r)) ^ 5 / (y ^ 6 * r)
def ordmu (y r : ℝ) : Col → ℝ := tw (1 - (ordM y r).ρ) ((ordM y r).ρ / 29)
structure Rng (y r : ℝ) : Prop where (y1 : 3.321 ≤ y) (y2 : y ≤ 3.322) (r0 : 0 ≤ r) (r1 : r ≤ 0.0318)
namespace Rng
variable (k : Rng y r)
include k
lemma w : 3.586 ≤ ww y ∧ ww y ≤ 3.588 := by cases k; unfold ww; /-> y1✝ : 3.321 ≤ y;  y2✝ : y ≤ 3.322;  r0✝ : 0 ≤ r;  r1✝ : r ≤ 318e-4  ⊢ 3.586 ≤ y * (y + 28) / 29 ∧ y * (y + 28) / 29 ≤ 3.588 -/ constructor <;> nlinarith
lemma pos : 1 ≤ y ∧ y ≤ 4 ∧ 0 < ww y ∧ 0 ≤ r ∧ 0 < Ze y r ∧ 0 < ordc y r ∧ 0 < ordg y r := by
  have := k.w.1; cases k; unfold ordc ordg Ze
  --> this : 3.586 ≤ ww y;  y1✝ : 3.321 ≤ y;  y2✝ : y ≤ 3.322;  r0✝ : 0 ≤ r;  r1✝ : r ≤ 318e-4
  --> ⊢ 1 ≤ y ∧ y ≤ 4 ∧ 0 < ww y ∧ 0 ≤ r ∧ 0 < 1 + 2 * r + ww y * r ^ 2 ∧ 0 < y * (1 + 2 * r + ww y * r ^ 2) / (1 + ww y * r) ^ 2 ∧ 0 < (1 + ww y * r) / (y * (1 + r))
  refine ⟨by linarith, by linarith, ?_, ?_, ?_, ?_, ?_⟩ <;> positivity
lemma a : 2.08 ≤ (ordM y r).a ∧ (ordM y r).a ≤ 2.588 ∧ (ordM y r).η ≤ 0.0345 := by
  obtain ⟨a, b⟩ := k.w; have := k.r0
  --> a : 3.586 ≤ ww y;  b : ww y ≤ 3.588;  this : 0 ≤ r
  simp only [ordM]; refine ⟨?_, (div_le_self (by linarith) (one_le_pow₀ (by simp; positivity))).trans (by linarith), ?_⟩
  --> ⊢ 2.08 ≤ (ww y - 1) / (1 + ww y * r) ^ 2
  · rw [le_div_iff₀ (by positivity)]; nth_grw 1 [b, k.r1]; /-> ⊢ 2.08 * (1 + 3.588 * 318e-4) ^ 2 ≤ ww y - 1 -/ linarith
  --> ⊢ r * (1 + ww y * r) / (1 + r) ≤ 345e-4
  · grw [b]; field_simp; /-> ⊢ r * (1 + r * 3.588) ≤ (1 + r) * 345e-4 -/ nlinarith [k.r1]
lemma ord : (ordM y r).IsOrd := by
  obtain ⟨_, _, _, _, _, _⟩ := k.pos
  --> left✝⁴ : 1 ≤ y;  left✝³ : y ≤ 4;  left✝² : 0 < ww y;  left✝¹ : 0 ≤ r;  left✝ : 0 < Ze y r
  --> right✝ : 0 < ordc y r ∧ 0 < ordg y r
  refine ⟨?_, by linarith [k.a.1]⟩
  --> ⊢ (1 - (ordM y r).ρ) * (ordM y r).η = (ordM y r).ρ
  simp only [ordM]; field_simp; unfold Ze; /-> ⊢ r * (1 + 2 * r + ww y * r ^ 2 - r * (1 + r * ww y)) = r * (1 + r) -/ ring
lemma ok : (ordM y r).OK := by
  obtain ⟨_, _, _, _, _, _⟩ := k.pos
  --> left✝⁴ : 1 ≤ y;  left✝³ : y ≤ 4;  left✝² : 0 < ww y;  left✝¹ : 0 ≤ r;  left✝ : 0 < Ze y r
  --> right✝ : 0 < ordc y r ∧ 0 < ordg y r
  obtain ⟨_, _, _⟩ := k.a
  --> left✝¹ : 2.08 ≤ (ordM y r).a;  left✝ : (ordM y r).a ≤ 2.588;  right✝ : (ordM y r).η ≤ 345e-4
  refine ⟨?_, ?_, ?_, by linarith, by linarith, by linarith, ?_, ?_, .inr k.ord⟩ <;> simp only [ordM] <;>
    first | positivity | (field_simp; (try unfold Ze); linarith)
lemma rep : Rep (ordM y r) (ordmu y r) (KK (ordc y r) (ordg y r) y) fun a => if a.1 then up a.2 else 0 := by
  obtain ⟨_, _, _, _, _, _⟩ := k.pos
  --> left✝⁴ : 1 ≤ y;  left✝³ : y ≤ 4;  left✝² : 0 < ww y;  left✝¹ : 0 ≤ r;  left✝ : 0 < Ze y r
  --> right✝ : 0 < ordc y r ∧ 0 < ordg y r
  have e (a b) : (ordM y r).k a b = KK (ordc y r) (ordg y r) y (if a.1 then up a.2 else 0) (if b.1 then up b.2 else 0) := by
    rcases a with ⟨_ | _, a⟩ <;> rcases b with ⟨_ | _, b⟩ <;> simp [Model.k, Model.s, Model.b, ordM, KK, Ky, CC, ind_eq, ordc, ordg, (up_ne _).symm] <;>
      (try split_ifs) <;> field_simp <;> simp only [Ze, ww] <;> ring
  refine ⟨fun _ => ?_, fun a b _ _ => e a b, fun _ => ite_nonneg (sub_nonneg.2 k.ok.ρ1) (by linarith [k.ok.ρ0]), ?_, k.ok⟩
  --> x✝ : Col → ℝ
  --> ⊢ ∑ a, (ordM y r).mu a * x✝ (if a.1 = true then up a.2 else 0) = ∑ a, ordmu y r a * x✝ a
  · simp [Fintype.sum_prod_type, Model.mu, Model.nu, sum_up, ordmu, tw, div_eq_mul_inv]; /-> ⊢ ∑ x, (ordM y r).ρ * 29⁻¹ * x✝ (up x) + 29 * ((1 - (ordM y r).ρ) * 29⁻¹ * x✝ 0) = (1 - (ordM y r).ρ) * x✝ 0 + ∑ x, (ordM y r).ρ * 29⁻¹ * x✝ (up x) -/ ring
  --> ⊢ ∀ (a b : Col), 1 / 2 ≤ KK (ordc y r) (ordg y r) y a b
  exact (Surjective.forall₂ (f := fun a : St 29 => if a.1 then up a.2 else 0) (by decide)).2 fun a b => e a b ▸ k.ok.k_ge a b
lemma link (p : 0 < r) (a) : ordmu y r a * Ky (ordg y r) a 0 ^ 6 = (ordM y r).ρ / 29 * Ky (ordh y r) a 0 := by
  obtain ⟨_, _, _, _, _, _⟩ := k.pos
  --> left✝⁴ : 1 ≤ y;  left✝³ : y ≤ 4;  left✝² : 0 < ww y;  left✝¹ : 0 ≤ r;  left✝ : 0 < Ze y r
  --> right✝ : 0 < ordc y r ∧ 0 < ordg y r
  simp only [ordmu, tw, Ky, ordM, ordg, ordh]; split_ifs <;> field_simp; unfold Ze; /-> h✝ : a = 0  ⊢ 1 + 2 * r + ww y * r ^ 2 - r * (1 + r * ww y) = 1 + r -/ ring
lemma h_anti {s} (p : 0 < s) (l : s ≤ r) : ordh y r ≤ ordh y s := by
  obtain ⟨_, _, _, _, _, _⟩ := k.pos
  --> left✝⁴ : 1 ≤ y;  left✝³ : y ≤ 4;  left✝² : 0 < ww y;  left✝¹ : 0 ≤ r;  left✝ : 0 < Ze y r
  --> right✝ : 0 < ordc y r ∧ 0 < ordg y r
  have := p.trans_le l
  --> this : 0 < r
  obtain ⟨u, u0, u1, rfl⟩ : ∃ u, 0 < u ∧ u ≤ 1 ∧ s = u * r := ⟨s / r, by positivity, by field_simp; exact l, by field_simp⟩
  --> ⊢ ordh y r ≤ ordh y (u * r)
  have a : (1 + (u - 1) / 5) * ((1 + ww y * r) / (1 + r)) ≤ (1 + ww y * (u * r)) / (1 + u * r) := by
    rw [← mul_div_assoc]; gcongr
    --> ⊢ (1 + (u - 1) / 5) * (1 + ww y * r) ≤ 1 + ww y * (u * r)
    have : ww y * r ≤ 1 / 4 := by grw [k.w.2, k.r1]; /-> ⊢ 3.588 * 318e-4 ≤ 1 / 4 -/ norm_num
    nlinarith
  have : 0 < 1 + (u - 1) / 5 := by linarith
  unfold ordh; grw [← a, mul_pow, ← one_add_mul_le_pow (a := (u - 1) / 5) (by linarith)]
  --> ⊢ 29 * ((1 + ww y * r) / (1 + r)) ^ 5 / (y ^ 6 * r) ≤ 29 * ((1 + ↑5 * ((u - 1) / 5)) * ((1 + ww y * r) / (1 + r)) ^ 5) / (y ^ 6 * (u * r))
  field_simp; simp; /-> ⊢ u * 5 ≤ 5 + 5 * (u - 1) -/ linarith
end Rng

lemma dis_ZP (y1 : 1 ≤ y) (y2 : y ≤ 4) : (disM y).Z (univ : Finset (Tor L)) = (1 / 30 * (30 / (y + 29)) ^ 3) ^ L ^ 3 * ZP L y 1 := by
  rw [← (dis_rep y1 y2).Z]; /-> ⊢ Ex (fun x x_1 => 1 / 30) univ (TK (KK (30 / (y + 29)) 1 y)) = … -/ exact potts_Z (by simp) y1 le_rfl
lemma ord_ZP (k : Rng y r) (p : 0 < r) (h1 : 1 ≤ ordh y r) :
    (ordM y r).Z (univ : Finset (Tor L)) = ((ordM y r).ρ / 29 * ordc y r ^ 3) ^ L ^ 3 * ZP L y (ordh y r) := by
  rw [← k.rep.Z]; /-> ⊢ Ex (fun x => ordmu y r) univ (TK (KK (ordc y r) (ordg y r) y)) = … -/ exact potts_Z (k.link p) k.pos.1 h1
lemma ZP_mono (y1 : 1 ≤ y) (h1 : 1 ≤ h) : ZP L y 1 ≤ ZP L y h ∧ ZP L y h ≤ ZP L y 1 * h ^ L ^ 3 := by
  have p (σ : Tor L → Col) := zero_le_one.trans (pot1 y1 univ σ)
  --> p : ∀ (σ : Tor L → Col), 0 ≤ pot y univ σ
  simp only [ZP, fld.eq_1 1, Ky_one, prod_const_one, mul_one, ← Ex_mulc]
  --> ⊢ ((E1 univ fun σ => pot y univ σ) ≤ E1 univ fun σ => pot y univ σ * fld h σ) ∧ (E1 univ fun σ => pot y univ σ * fld h σ) ≤ Ex (fun x x_1 => 1) univ fun σ => pot y univ σ * h ^ L ^ 3
  refine ⟨Ex_mono (by simp) fun σ => le_mul_of_one_le_right (p σ) (fld1 h1 σ), Ex_mono (by simp) fun σ => mul_le_mul_of_nonneg_left ?_ (p σ)⟩
  --> σ : Tor L → Col  ⊢ fld h σ ≤ h ^ L ^ 3
  exact (prod_le_prod (g := fun _ => h) (fun _ _ => zero_le_one.trans (Ky1 h1 ..)) (by unfold Ky; grind)).trans (by simp)

lemma potts_gd (y1 : 1 ≤ y) (y2 : y ≤ 4) (h1 : 1 ≤ h) {z} (hz : h / (h + 29) * (30 * h / (y + 29) * y) ^ 3 ≤ z) (I a) :
    EP L y h (fun σ => ind (∀ x ∈ I, σ x = 0) * Real.exp (Real.log (ww y) / 2 * sh a fun x => ind (σ x = 0))) ≤ z ^ #I := by
  have e (a) : (h + 29)⁻¹ * Ky h a 0 * Ky 1 a 0 ^ 6 = (h + 29)⁻¹ * Ky h a 0 := by simp
  have Z1 : 1 ≤ ((h + 29)⁻¹ * (30 * h / (y + 29)) ^ 3) ^ L ^ 3 * ZP L y h := by
    refine ((dis_rep y1 y2).ok.Zg1.trans_eq (dis_ZP (L := L) y1 y2)).trans (mul_le_mul ?_ (ZP_mono y1 h1).1 (ZP0 y1 le_rfl).le (by positivity))
    --> ⊢ (1 / 30 * (30 / (y + 29)) ^ 3) ^ L ^ 3 ≤ ((h + 29)⁻¹ * (30 * h / (y + 29)) ^ 3) ^ L ^ 3
    gcongr ?_ ^ _; field_simp; /-> ⊢ h + 29 ≤ 30 * h ^ 3 -/ linarith [le_self_pow₀ h1 three_ne_zero]
  have c0 : 0 ≤ 30 * h / (y + 29) := by positivity
  have := (gf (· = 0) (by simp) c0 zero_le_one y1 y2).gd (μ := fun a => (h + 29)⁻¹ * Ky h a 0) (p := 1) (x0 := 0) (γs := 1)
    (fun a => by have := Ky1 h1 a 0; positivity) (by simp [sum_up, Ky]; field_simp) (Z1.trans_eq (potts_Z e y1 h1).symm) (by norm_num) le_rfl
    zero_le_one (· = 0) I ∅ ∅ (by simp) (by simp) (fun _ _ => True) ∅ (fun _ _ _ => rfl) (by simp) (fun _ => z) (fun _ => hz.trans_lt' (by positivity)) (by simp)
    (fun _ _ _ => .inr ⟨by simp +contextual [gf, C29], le_of_eq_of_le (by
      --> x✝² : Tor L;  x✝¹ : x✝² ∈ I;  x✝ : x✝² ∉ ∅
      --> ⊢ ∑ a, (h + 29)⁻¹ * Ky h a 0 * (ind (a = 0) * (gf (fun x => x = 0) ⋯ c0 ⋯ y1 y2).γ a ^ 6) = h / (h + 29) * (30 * h / (y + 29) * y) ^ 3
      simp only [sum_up, gf, pow_mul _ 2 3]; simp [tw, Ky]; rw [Real.sq_sqrt (by positivity)]; ring) hz⟩) a
  unfold OKs at this
  simp only [ite_self, one_mul, ind_true, prod_const_one, Ex_one, ← PK_uu, compl_empty, PK_TK, mul_comm _ (TK ..), mul_assoc (TK ..), potts_link e y1 h1, potts_Z e y1 h1] at this
  --> this : (((h + 29)⁻¹ * (30 * h / (y + 29)) ^ 3) ^ L ^ 3 * ZP L y h * EP L y h fun σ => ind (∀ x ∈ I, σ x = 0) * Real.exp ((gf (fun x => x = 0) ⋯ c0 ⋯ y1 y2).J * sh a fun x => (gf (fun x => x = 0) ⋯ c0 ⋯ y1 y2).nO ∅ 0 x (σ x))) ≤ ((1 ^ 6) ^ #∅ * ∏ x ∈ I, z) * (((h + 29)⁻¹ * (30 * h / (y + 29)) ^ 3) ^ L ^ 3 * ZP L y h)
  rw [mul_comm, mul_le_mul_iff_left₀ (by linarith)] at this
  --> this : (EP L y h …) ≤ (1 ^ 6) ^ #∅ * ∏ x ∈ I, z
  simpa [GF.nO, gf] using this

end P
end
end

section -- P.Green

noncomputable section
namespace P
open Finset Function
open scoped Classical
set_option autoImplicit false
set_option maxHeartbeats 400000
open Filter
variable {R V : Type} [CommRing R] [DecidableEq R] [DecidableEq V]

def IE (A : Finset (Pt R)) : Finset (Ed R) := {e ∈ A ×ˢ univ | tg e ∈ A}
def shA (A : Finset (Pt R)) (a : Ed R → ℝ) (n : Pt R → ℝ) : ℝ := ∑ e ∈ IE A, (2 * a e * (n e.1 - n (tg e)) - a e ^ 2)
lemma sum_dir {M} [AddCommMonoid M] (f : Dir → M) : ∑ d, f d = ∑ i, (f (i, true) + f (i, false)) := by simp [Fintype.sum_prod_type]
lemma by_parts (A : Finset (Pt R)) (h n : Pt R → ℝ) :
    ∑ e ∈ IE A, (h e.1 - h (tg e)) * (n e.1 - n (tg e)) = ∑ x ∈ A, (∑ d, ind (x + dv d ∈ A) * (h x - h (x + dv d))) * n x := by
  simp only [sum_dir]; simp only [sum_mul, add_mul, sum_add_distrib, mul_sub _ (n _), sum_sub_distrib, mul_assoc, ← sum_product']; simp only [sum_ind]
  --> ⊢ ∑ x ∈ IE A, (h x.1 - h (tg x)) * n x.1 - ∑ x ∈ IE A, (h x.1 - h (tg x)) * n (tg x) = ∑ i ∈ A ×ˢ univ with i.1 + dv (i.2, true) ∈ A, (h i.1 - h (i.1 + dv (i.2, true))) * n i.1 + ∑ i ∈ A ×ˢ univ with i.1 + dv (i.2, false) ∈ A, (h i.1 - h (i.1 + dv (i.2, false))) * n i.1
  rw [sub_eq_add_neg, ← sum_neg_distrib]; refine congrArg₂ (fun a b : ℝ => a + b) rfl ?_
  --> ⊢ ∑ x ∈ IE A, -((h x.1 - h (tg x)) * n (tg x)) = …
  refine sum_nbij' (fun e : Ed R => (tg e, e.2)) (fun e : Ed R => (e.1 + -ee e.2, e.2)) ?_ ?_ ?_ ?_ ?_ <;> simp only [IE, mem_filter] <;> simp +contextual [tg]
  --> ⊢ ∀ (a : Pt R) (b : Fin 3), a ∈ A → a + ee b ∈ A → -((h a - h (a + ee b)) * n (a + ee b)) = (h (a + ee b) - h a) * n (a + ee b)
  intros; /-> a✝² : Pt R;  b✝ : Fin 3;  a✝¹ : a✝² ∈ A;  a✝ : a✝² + ee b✝ ∈ A  ⊢ -((h a✝² - h (a✝² + ee b✝)) * n (a✝² + ee b✝)) = (h (a✝² + ee b✝) - h a✝²) * n (a✝² + ee b✝) -/ ring

lemma green_sh (A : Finset (Pt R)) (G : Pt R → Pt R → ℝ)
    (hG : ∀ x ∈ A, ∀ y ∈ A, ∑ d, ind (x + dv d ∈ A) * (G x y - G (x + dv d) y) = ind (x = y) - (#A : ℝ)⁻¹)
    (D : Finset V) (φ : V → Pt R) (hD : ∀ x ∈ D, φ x ∈ A) (q) :
    ∃ a, ∀ n, shA A a n = 2 * ∑ x ∈ D, q x * (n (φ x) - (∑ z ∈ A, n z) / #A) - QF (fun x y => G (φ x) (φ y)) D q +
      (∑ x ∈ D, q x) * ((∑ y ∈ D, q y * ∑ z ∈ A, G z (φ y)) / #A) := by
  let h (x) := ∑ y ∈ D, q y * G x (φ y)
  have e (n : Pt R → ℝ) : ∑ e ∈ IE A, (h e.1 - h (tg e)) * (n e.1 - n (tg e)) = ∑ x ∈ D, q x * (n (φ x) - (∑ z ∈ A, n z) / #A) := by
    trans ∑ x ∈ A, ∑ y ∈ D, q y * ((ind (x = φ y) - (#A : ℝ)⁻¹) * n x)
    --> ⊢ … = ∑ x ∈ A, ∑ y ∈ D, q y * ((ind (x = φ y) - (↑(#A))⁻¹) * n x)
    · rw [by_parts]; refine sum_congr rfl fun x i => ?_
      --> x : Pt R;  i : x ∈ A
      --> ⊢ (∑ d, ind (x + dv d ∈ A) * (h x - h (x + dv d))) * n x = ∑ y ∈ D, q y * ((ind (x = φ y) - (↑(#A))⁻¹) * n x)
      simp +contextual only [← hG x i, hD, h, ← sum_sub_distrib, sum_mul, mul_sum]
      --> ⊢ ∑ x_1, ∑ i ∈ D, ind (x + dv x_1 ∈ A) * (q i * G x (φ i) - q i * G (x + dv x_1) (φ i)) * n x = ∑ x_1 ∈ D, ∑ i, q x_1 * (ind (x + dv i ∈ A) * (G x (φ x_1) - G (x + dv i) (φ x_1)) * n x)
      rw [sum_comm]; congr! 2; /-> x✝¹ : V;  a✝¹ : x✝¹ ∈ D;  x✝ : Dir;  a✝ : x✝ ∈ univ  ⊢ ind (x + dv x✝ ∈ A) * (q x✝¹ * G x (φ x✝¹) - q x✝¹ * G (x + dv x✝) (φ x✝¹)) * n x = q x✝¹ * (ind (x + dv x✝ ∈ A) * (G x (φ x✝¹) - G (x + dv x✝) (φ x✝¹)) * n x) -/ ring
    --> ⊢ ∑ x ∈ A, ∑ y ∈ D, q y * ((ind (x = φ y) - (↑(#A))⁻¹) * n x) = …
    rw [sum_comm]; refine sum_congr rfl fun y i => ?_
    --> y : V;  i : y ∈ D
    --> ⊢ ∑ x ∈ A, q y * ((ind (x = φ y) - (↑(#A))⁻¹) * n x) = q y * (n (φ y) - (∑ z ∈ A, n z) / ↑(#A))
    rw [← mul_sum]; /-> ⊢ q y * ∑ i ∈ A, (ind (i = φ y) - (↑(#A))⁻¹) * n i = q y * (n (φ y) - (∑ z ∈ A, n z) / ↑(#A)) -/ simp [sub_mul, ind_eq, hD y i, ← mul_sum, div_eq_inv_mul]
  refine ⟨fun e => h e.1 - h (tg e), fun n => ?_⟩
  --> n : Pt R → ℝ  ⊢ shA A (fun e => h e.1 - h (tg e)) n = …
  simp only [shA, sum_sub_distrib, mul_assoc, ← mul_sum, sq, e]
  --> ⊢ … - ∑ x ∈ D, q x * (h (φ x) - (∑ z ∈ A, h z) / ↑(#A)) = 2 * ∑ x ∈ D, q x * (n (φ x) - (∑ z ∈ A, n z) / ↑(#A)) - QF (fun x y => G (φ x) (φ y)) D q + …
  simp only [mul_sub, sum_sub_distrib, ← sum_mul, h, QF, mul_assoc, ← mul_sum, sum_comm (s := A)]; /-> ⊢ 2 * ∑ x ∈ D, q x * n (φ x) - 2 * ((∑ i ∈ D, q i) * ((∑ z ∈ A, n z) / ↑(#A))) - (∑ x ∈ D, q x * ∑ y ∈ D, q y * G (φ x) (φ y) - (∑ i ∈ D, q i) * ((∑ x ∈ D, q x * ∑ i ∈ A, G i (φ x)) / ↑(#A))) = 2 * ∑ x ∈ D, q x * n (φ x) - 2 * ((∑ i ∈ D, q i) * ((∑ z ∈ A, n z) / ↑(#A))) - ∑ x ∈ D, q x * ∑ i ∈ D, q i * G (φ x) (φ i) + (∑ i ∈ D, q i) * … -/ ring

lemma QF_le {K K' G : V → V → ℝ} {D} {e : ℝ} (h : Psd fun x y => K x y - G x y) (c : #D ≤ 600)
    (k : ∀ x ∈ D, ∀ y ∈ D, |K x y + 600 * e * ind (x = y) - K' x y| ≤ e) (q) : QF G D q ≤ QF K' D q := by
  have a := (h.cs D (fun _ => q) (fun _ => id) _ fun _ _ => rfl).1
  --> a : 0 ≤ ∑ i ∈ D, q i * ∑ j ∈ D, q j * (K (id i) (id j) - G (id i) (id j))
  have b : 0 ≤ ∑ x ∈ D, ∑ y ∈ D, e * (600 * ind (x = y) - 1) * q x ^ 2 / 2 := sum_nonneg fun x i => by
    --> x : V;  i : x ∈ D  ⊢ 0 ≤ ∑ y ∈ D, e * (600 * ind (x = y) - 1) * q x ^ 2 / 2
    have := (abs_nonneg _).trans (k x i x i)
    --> this : 0 ≤ e
    have : (0 : ℝ) ≤ 600 - #D := by simpa
    simp [← sum_div, ← sum_mul, ← mul_sum, ind_eq, i]; /-> ⊢ 0 ≤ e * (600 - ↑(#D)) * q x ^ 2 / 2 -/ positivity
  refine sub_nonneg.1 ((add_nonneg a (add_nonneg b (b.trans_eq sum_comm))).trans ?_)
  --> ⊢ ∑ i ∈ D, q i * ∑ j ∈ D, q j * (K (id i) (id j) - G (id i) (id j)) + (∑ x ∈ D, ∑ y ∈ D, e * (600 * ind (x = y) - 1) * q x ^ 2 / 2 + ∑ y ∈ D, ∑ x ∈ D, e * (600 * ind (x = y) - 1) * q x ^ 2 / 2) ≤ QF K' D q - QF G D q
  simp only [QF, mul_sum, ← sum_add_distrib, ← sum_sub_distrib, id]
  --> ⊢ ∑ x ∈ D, ∑ x_1 ∈ D, (q x * (q x_1 * (K x x_1 - G x x_1)) + (e * (600 * ind (x = x_1) - 1) * q x ^ 2 / 2 + e * (600 * ind (x_1 = x) - 1) * q x_1 ^ 2 / 2)) ≤ ∑ x ∈ D, ∑ x_1 ∈ D, (q x * q x_1 * K' x x_1 - q x * q x_1 * G x x_1)
  refine sum_le_sum fun x i => sum_le_sum fun y j => ?_
  --> x : V;  i : x ∈ D;  y : V;  j : y ∈ D
  --> ⊢ q x * (q y * (K x y - G x y)) + (e * (600 * ind (x = y) - 1) * q x ^ 2 / 2 + e * (600 * ind (y = x) - 1) * q y ^ 2 / 2) ≤ q x * q y * K' x y - q x * q y * G x y
  obtain ⟨u, v⟩ := abs_le.1 (k x i y j)
  --> u : -e ≤ K x y + 600 * e * ind (x = y) - K' x y;  v : K x y + 600 * e * ind (x = y) - K' x y ≤ e
  have u := mul_le_mul_of_nonneg_left u (sq_nonneg (q x - q y))
  --> u : (q x - q y) ^ 2 * -e ≤ (q x - q y) ^ 2 * (K x y + 600 * e * ind (x = y) - K' x y)
  have v := mul_le_mul_of_nonneg_left v (sq_nonneg (q x + q y))
  --> v : (q x + q y) ^ 2 * (K x y + 600 * e * ind (x = y) - K' x y) ≤ (q x + q y) ^ 2 * e
  by_cases h : x = y <;> simp [h, eq_comm (a := y)] at u v ⊢ <;> linarith

section
variable {L : ℕ} [NeZero L]
def cs (c : ZMod L) : ℝ := (ZMod.stdAddChar c).re
lemma cs_int (k : ℤ) : cs (k : ZMod L) = Real.cos (2 * Real.pi * k / L) := by
  rw [cs, ZMod.stdAddChar_coe, ← Complex.exp_ofReal_mul_I_re]; push_cast; /-> ⊢ (Complex.exp (2 * ↑Real.pi * Complex.I * ↑k / ↑L)).re = (Complex.exp (2 * ↑Real.pi * ↑k / ↑L * Complex.I)).re -/ ring_nf
@[simp] lemma cs_neg (a : ZMod L) : cs (-a) = cs a := by simp [cs, AddChar.map_neg_eq_conj]
@[simp] lemma cs_zero : cs (0 : ZMod L) = 1 := by simp [cs]
lemma cs_add (a b : ZMod L) : cs (a + b) + cs (a + -b) = 2 * cs b * cs a := by simp [cs, AddChar.map_neg_eq_conj, AddChar.map_add_eq_mul]; /-> ⊢ (ZMod.stdAddChar a).re * (ZMod.stdAddChar b).re + (ZMod.stdAddChar a).re * (ZMod.stdAddChar b).re = 2 * (ZMod.stdAddChar b).re * (ZMod.stdAddChar a).re -/ ring
lemma cs_le (a : ZMod L) : |cs a| ≤ 1 := (Complex.abs_re_le_norm _).trans (by simp)
lemma cs_sum (a : ZMod L) : ∑ k, cs (k * a) = L * ind (a = 0) := by
  simp only [cs, ← Complex.re_sum, AddChar.sum_mulShift _ (ZMod.isPrimitive_stdAddChar L)]
  --> ⊢ (↑(if a = 0 then Fintype.card (ZMod L) else 0)).re = ↑L * ind (a = 0)
  by_cases h : a = 0 <;> simp [h]
lemma cs_psd : Psd fun a b : ZMod L => cs (a - b) :=
  ((Psd.sq cs).add (.sq fun c => (ZMod.stdAddChar c).im)).of (by simp [cs, sub_eq_add_neg, AddChar.map_neg_eq_conj, AddChar.map_add_eq_mul])
attribute [irreducible] cs
def Fk (f : Tor L → ℝ) (x : Tor L) : ℝ := ∑ k, f k * ∏ i, cs (k i * x i) / L
def eps (k : Tor L) : ℝ := ∑ i, (2 - 2 * cs (k i))
variable {f g : Tor L → ℝ}
lemma Fk_add (x) : Fk (fun k => f k + g k) x = Fk f x + Fk g x := by simp only [Fk, add_mul, sum_add_distrib]
lemma Fk_sub (x) : Fk (fun k => f k - g k) x = Fk f x - Fk g x := by simp only [Fk, sub_mul, sum_sub_distrib]
lemma Fk_mul (c x) : Fk (fun k => c * f k) x = c * Fk f x := by simp only [Fk, mul_assoc, mul_sum]
lemma Fk_div (c x) : Fk (fun k => f k / c) x = Fk f x / c := by simp only [div_eq_inv_mul, Fk_mul]
lemma Fk_prod (f : ZMod L → ℝ) (x) : Fk (fun k => ∏ i, f (k i)) x = ∏ i, ∑ k, f k * (cs (k * x i) / L) := by
  simp only [Fk, Fintype.prod_sum, prod_mul_distrib]
lemma Fk_one (x : Tor L) : Fk (fun _ => 1) x = ind (x = 0) := by
  simpa [← sum_div, cs_sum, NeZero.ne, prod_ind, funext_iff] using Fk_prod 1 x
lemma Fk_nb (x) : ∑ d, Fk f (x + dv d) = Fk (fun k => (6 - eps k) * f k) x := by
  unfold Fk; rw [sum_comm]; refine sum_congr rfl fun k _ => ?_
  --> k : Tor L;  x✝ : k ∈ univ
  --> ⊢ ∑ x_1, f k * ∏ i, cs (k i * (x + dv x_1) i) / ↑L = (fun k => (6 - eps k) * f k) k * ∏ i, cs (k i * x i) / ↑L
  simp [sum_dir, Fin.sum_univ_three, Fin.prod_univ_three, ee_apply, mul_add, eq_sub_of_add_eq' (cs_add _ _), eps]; ring
lemma Fk_psd (h : ∀ k, 0 ≤ f k) : Psd fun x y => Fk f (x - y) := .sum _ fun k _ => (Psd.const (h k)).mul <| .prod _ fun i _ =>
  ((cs_psd.comp fun x : Tor L => k i * x i).mul (.const (c := (L : ℝ)⁻¹) (by simp))).of (by simp [mul_sub, div_eq_mul_inv])
lemma Fk_even {x y : Tor L} (h : ∀ i, x i = y i ∨ x i = -y i) : Fk f x = Fk f y := by
  unfold Fk; congr! 4 with k _ i; /-> k : Tor L;  a✝¹ : k ∈ univ;  i : Fin 3;  a✝ : i ∈ univ  ⊢ cs (k i * x i) = cs (k i * y i) -/ rcases h i with h | h <;> simp [h]
lemma Fk_total : ∑ x, Fk f x = f 0 := by
  have this (k : Tor L) := Fk_one k
  --> this : ∀ (k : Tor L), Fk (fun x => 1) k = ind (k = 0)
  simp only [Fk, one_mul] at this ⊢
  --> this : ∀ (k : Tor L), ∑ x, ∏ i, cs (x i * k i) / ↑L = ind (k = 0)
  --> ⊢ ∑ x, ∑ k, f k * ∏ i, cs (k i * x i) / ↑L = f 0
  rw [sum_comm, sum_congr rfl fun k _ => by simp only [← mul_sum, mul_comm (k _), this]; rfl]; /-> ⊢ ∑ k, f k * ind (k = 0) = f 0 -/ simp [ind_eq]
lemma cs_quad (k : ℤ) (h : 2 * |k| ≤ L) : cs (k : ZMod L) ≤ 1 - 2 * (2 * k / L) ^ 2 := by
  have := NeZero.pos L
  --> this : 0 < L
  rw [cs_int]; refine (Real.cos_le_one_sub_mul_cos_sq ?_).trans_eq (by field_simp)
  --> ⊢ |2 * Real.pi * ↑k / ↑L| ≤ Real.pi
  simp [abs_div, abs_of_pos Real.pi_pos]; field_simp; /-> ⊢ 2 * |↑k| ≤ ↑L -/ simpa using (Int.cast_le (R := ℝ)).2 h
lemma exists_rep (c : ZMod L) : ∃ k : ℤ, 2 * |k| ≤ L ∧ k = c := ⟨c.valMinAbs, by have := c.natAbs_valMinAbs_le; rw [Int.abs_eq_natAbs]; omega, by simp⟩
lemma eps_pos {k : Tor L} (h : k ≠ 0) : 0 < eps k := by
  obtain ⟨i, h⟩ := ne_iff.1 h
  --> i : Fin 3;  h : k i ≠ 0 i
  obtain ⟨a, b, e⟩ := exists_rep (k i)
  --> a : ℤ;  b : 2 * |a| ≤ ↑L;  e : ↑a = k i
  refine sum_pos' (fun i _ => by linarith [(abs_le.1 (cs_le (k i))).2]) ⟨i, by simp, ?_⟩
  --> ⊢ 0 < 2 - 2 * cs (k i)
  have := NeZero.pos L
  --> this : 0 < L
  have : a ≠ 0 := by rintro rfl; /-> b : 2 * |0| ≤ ↑L;  e : ↑0 = k i  ⊢ False -/ simp [← e] at h
  rw [← e]; /-> ⊢ 0 < 2 - 2 * cs ↑a -/ linarith [cs_quad a b, show (0 : ℝ) < (2 * a / L) ^ 2 by positivity]
lemma Fk_psd' (h : ∀ k, g k ≤ f k) : Psd fun x y => Fk f (pr x - pr y) - Fk g (pr x - pr y) :=
  ((Fk_psd (f := fun k => f k - g k) fun k => sub_nonneg.2 (h k)).comp pr).of fun _ _ => (Fk_sub _).symm
def GT : Tor L → ℝ := Fk fun k => (eps k)⁻¹
lemma GT_total : ∑ x : Tor L, GT x = 0 := by simp [GT, Fk_total, eps]
lemma GT_lap (x : Tor L) : ∑ d, (GT x - GT (x + dv d)) = ind (x = 0) - (L ^ 3 : ℝ)⁻¹ := by
  trans Fk (fun k => 1 - ind (k = 0)) x
  --> ⊢ ∑ d, (GT x - GT (x + dv d)) = Fk (fun k => 1 - ind (k = 0)) x
  · rw [sum_sub_distrib, sum_const, nsmul_eq_mul, GT, Fk_nb, ← Fk_mul, ← Fk_sub]
    --> ⊢ Fk (fun k => ↑(#univ) * (eps k)⁻¹ - (6 - eps k) * (eps k)⁻¹) x = Fk (fun k => 1 - ind (k = 0)) x
    congr 1; ext k; by_cases h : k = 0
    --> k : Tor L;  h : k = 0  ⊢ ↑(#univ) * (eps k)⁻¹ - (6 - eps k) * (eps k)⁻¹ = 1 - ind (k = 0)
    · simp [h, eps]
    --> k : Tor L;  h : ¬k = 0  ⊢ ↑(#univ) * (eps k)⁻¹ - (6 - eps k) * (eps k)⁻¹ = 1 - ind (k = 0)
    · simp [h, sub_mul, (eps_pos h).ne']
  --> ⊢ Fk (fun k => 1 - ind (k = 0)) x = ind (x = 0) - (↑L ^ 3)⁻¹
  rw [Fk_sub, Fk_one]; /-> ⊢ ind (x = 0) - Fk (fun k => ind (k = 0)) x = ind (x = 0) - (↑L ^ 3)⁻¹ -/ simp [Fk, ind_eq]

def ch (n : ℕ) (k : ℤ) : ℝ := if 0 ≤ k then n.choose k.toNat else 0
lemma ch_succ (n k) : ch (n + 1) k = ch n (k - 1) + ch n k := by
  rcases k with (_ | k) | k
  --> ⊢ ch (n + 1) (Int.ofNat 0) = ch n (Int.ofNat 0 - 1) + ch n (Int.ofNat 0)
  · simp [ch]
  --> k : ℕ  ⊢ ch (n + 1) (Int.ofNat (k + 1)) = ch n (Int.ofNat (k + 1) - 1) + ch n (Int.ofNat (k + 1))
  · simp [ch, Nat.choose_succ_succ, show (0 : ℤ) ≤ k + 1 by omega]
  --> k : ℕ  ⊢ ch (n + 1) (Int.negSucc k) = ch n (Int.negSucc k - 1) + ch n (Int.negSucc k)
  · simp [ch, -Int.sub_nonneg]
def bin (n : ℕ) (x : ℤ) : ℝ := ch (2 * n) (n + x) / 4 ^ n
lemma bin_eq (n x) : bin n x = (2 * n).choose (n + x.natAbs) / 4 ^ n := by
  unfold bin ch; congr 1; split_ifs <;> norm_cast
  --> h✝ : 0 ≤ ↑n + x  ⊢ (2 * n).choose (↑n + x).toNat = (2 * n).choose (n + x.natAbs)
  · by_cases 0 ≤ x
    --> h✝ : 0 ≤ x
    · congr; /-> ⊢ (↑n + x).toNat = n + x.natAbs -/ omega
    --> h✝ : ¬0 ≤ x
    · exact Nat.choose_symm_of_eq_add (by omega)
  --> h✝ : ¬0 ≤ ↑n + x  ⊢ 0 = (2 * n).choose (n + x.natAbs)
  · exact (Nat.choose_eq_zero_of_lt (by omega)).symm
lemma bin_fourier (n : ℕ) (x : ℤ) (h : n + x.natAbs < L) : ∑ k : ZMod L, ((1 + cs k) / 2) ^ n * (cs (k * (x : ZMod L)) / L) = bin n x := by
  induction n generalizing x with
  | zero =>
    --> h : 0 + x.natAbs < L  ⊢ ∑ k, ((1 + cs k) / 2) ^ 0 * (cs (k * ↑x) / ↑L) = bin 0 x
    simp [← sum_div, cs_sum, NeZero.ne, bin_eq]
    --> ⊢ ind (↑x = 0) = ↑(Nat.choose 0 x.natAbs)
    by_cases e : x = 0; /-> e : x = 0 -/ simp [e]
    --> e : ¬x = 0
    rw [Nat.choose_eq_zero_of_lt (by omega), ind_neg, Nat.cast_zero]
    --> ⊢ ¬↑x = 0
    exact fun k => e (Int.eq_zero_of_dvd_of_natAbs_lt_natAbs ((ZMod.intCast_zmod_eq_zero_iff_dvd ..).1 k) (by omega))
  | succ n ih =>
    --> ih : ∀ (x : ℤ), n + x.natAbs < L → ∑ k, ((1 + cs k) / 2) ^ n * (cs (k * ↑x) / ↑L) = bin n x
    --> h : n + 1 + x.natAbs < L  ⊢ ∑ k, ((1 + cs k) / 2) ^ (n + 1) * (cs (k * ↑x) / ↑L) = bin (n + 1) x
    trans (bin n (x + 1) + bin n (x + -1) + 2 * bin n x) / 4
    --> ⊢ ∑ k, ((1 + cs k) / 2) ^ (n + 1) * (cs (k * ↑x) / ↑L) = (bin n (x + 1) + bin n (x + -1) + 2 * bin n x) / 4
    · rw [← ih _ (by omega), ← ih _ (by omega), ← ih _ (by omega), mul_sum, ← sum_add_distrib, ← sum_add_distrib, sum_div]
      --> ⊢ … = ∑ i, (((1 + cs i) / 2) ^ n * (cs (i * ↑(x + 1)) / ↑L) + ((1 + cs i) / 2) ^ n * (cs (i * ↑(x + -1)) / ↑L) + 2 * (((1 + cs i) / 2) ^ n * (cs (i * ↑x) / ↑L))) / 4
      refine sum_congr rfl fun k _ => ?_
      --> k : ZMod L;  x✝ : k ∈ univ
      --> ⊢ … = (((1 + cs k) / 2) ^ n * (cs (k * ↑(x + 1)) / ↑L) + ((1 + cs k) / 2) ^ n * (cs (k * ↑(x + -1)) / ↑L) + 2 * (((1 + cs k) / 2) ^ n * (cs (k * ↑x) / ↑L))) / 4
      simp [mul_add, eq_sub_of_add_eq' (cs_add _ _)]; /-> ⊢ … = (((1 + cs k) / 2) ^ n * (cs (k * ↑x + k) / ↑L) + ((1 + cs k) / 2) ^ n * ((2 * cs k * cs (k * ↑x) - cs (k * ↑x + k)) / ↑L) + …) / 4 -/ ring
    --> ⊢ (bin n (x + 1) + bin n (x + -1) + 2 * bin n x) / 4 = bin (n + 1) x
    simp only [bin, mul_add, mul_one, ch_succ]; push_cast; /-> ⊢ (ch (2 * n) (↑n + (x + 1)) / 4 ^ n + ch (2 * n) (↑n + (x + -1)) / 4 ^ n + 2 * (ch (2 * n) (↑n + x) / 4 ^ n)) / 4 = (ch (2 * n) (↑n + 1 + x - 1 - 1) + ch (2 * n) (↑n + 1 + x - 1) + (ch (2 * n) (↑n + 1 + x - 1) + ch (2 * n) (↑n + 1 + x))) / 4 ^ (n + 1) -/ ring_nf
def BB (k : Tor L) : ℝ := ∏ i, (1 + cs (k i)) / 2
lemma BB_facts (k : Tor L) : 0 ≤ BB k ∧ BB k ≤ 1 ∧ 1 - BB k ≤ eps k / 4 ∧ ∀ i, BB k ≤ (1 + cs (k i)) / 2 := by
  have a (i) : 0 ≤ (1 + cs (k i)) / 2 ∧ (1 + cs (k i)) / 2 ≤ 1 := by have := abs_le.1 (cs_le (k i)); /-> this : -1 ≤ cs (k i) ∧ cs (k i) ≤ 1 -/ constructor <;> linarith
  have b (i) : BB k ≤ (1 + cs (k i)) / 2 := by
    simpa only [prod_singleton] using! prod_le_prod_of_subset_of_le_one (subset_univ {i}) (fun i _ => (a i).1) fun i _ _ => (a i).2
  refine ⟨prod_nonneg fun i _ => (a i).1, (b 0).trans (a 0).2, ?_, b⟩
  --> ⊢ 1 - BB k ≤ eps k / 4
  simp only [BB, eps, Fin.sum_univ_three, Fin.prod_univ_three]
  --> ⊢ 1 - (1 + cs (k 0)) / 2 * ((1 + cs (k 1)) / 2) * ((1 + cs (k 2)) / 2) ≤ (2 - 2 * cs (k 0) + (2 - 2 * cs (k 1)) + (2 - 2 * cs (k 2))) / 4
  nlinarith [a 0, a 1, a 2, mul_le_one₀ (a 0).2 (a 1).1 (a 1).2]
end

lemma BB_tail {L} [hL : Lg L] {N} (hN : 4 * 10 ^ 16 ≤ N) (x : Tor L) : |Fk (fun k => BB k ^ N / eps k) x| ≤ 1e-8 := by
  have := NeZero.pos L
  --> this : 0 < L
  let f (k : Tor L) := BB k ^ N / eps k
  have f0 (k) : 0 ≤ f k := by have := BB_facts k; /-> this : 0 ≤ BB k ∧ BB k ≤ 1 ∧ 1 - BB k ≤ eps k / 4 ∧ ∀ (i : Fin 3), BB k ≤ (1 + cs (k i)) / 2 -/ exact div_nonneg (pow_nonneg this.1 _) (by linarith)
  let c : ℝ := 4e8 / L
  have c0 : 0 < c := by positivity
  have key (s : ℕ) (h : 2 * s ≤ L) : ∑ k ∈ Problem.box s, f (pr k) ≤ 26 * L ^ 2 / (8 * c) * (1 - 1 / (1 + c * s)) := by
    induction s with
    --> h : 2 * 0 ≤ L  ⊢ ∑ k ∈ Problem.box 0, f (pr k) ≤ 26 * ↑L ^ 2 / (8 * c) * (1 - 1 / (1 + c * ↑0))
    | zero => simp [Problem.box, f, eps]
    | succ s ih =>
      --> ih : 2 * s ≤ L → ∑ k ∈ Problem.box s, f (pr k) ≤ 26 * ↑L ^ 2 / (8 * c) * (1 - 1 / (1 + c * ↑s))
      --> h : 2 * (s + 1) ≤ L
      --> ⊢ ∑ k ∈ Problem.box (s + 1), f (pr k) ≤ 26 * ↑L ^ 2 / (8 * c) * (1 - 1 / (1 + c * ↑(s + 1)))
      have sb : Problem.box s ⊆ Problem.box (s + 1) := fun x => by simp only [mem_box]; /-> x : Problem.Site  ⊢ (∀ (i : Fin 3), -↑s ≤ x i ∧ x i ≤ ↑s) → ∀ (i : Fin 3), -↑(s + 1) ≤ x i ∧ x i ≤ ↑(s + 1) -/ exact forall_imp (by omega)
      rw [← sum_sdiff sb]; grw [ih (by omega), sum_le_card_nsmul _ _ (2 / ((1 + c * s) * (1 + c * (s + 1))) / (4 * (2 * (s + 1) / L) ^ 2))]
      --> ⊢ #(Problem.box (s + 1) \ Problem.box s) • (2 / ((1 + c * ↑s) * (1 + c * (↑s + 1))) / (4 * (2 * (↑s + 1) / ↑L) ^ 2)) + 26 * ↑L ^ 2 / (8 * c) * (1 - 1 / (1 + c * ↑s)) ≤ …
      · grw [show #(Problem.box (s + 1) \ Problem.box s) ≤ 26 * (s + 1) ^ 2 by rw [card_sdiff_of_subset sb, card_box, card_box]; ring_nf; /-> ⊢ 27 + s * 54 + s ^ 2 * 36 + s ^ 3 * 8 - (1 + s * 6 + s ^ 2 * 12 + s ^ 3 * 8) ≤ 26 + s * 52 + s ^ 2 * 26 -/ omega]
        --> ⊢ (26 * (s + 1) ^ 2) • … + … ≤ …
        · apply le_of_eq; simp; field_simp; /-> ⊢ c * 8 + 2 * (1 + (↑s + 1) * c) * 4 * (1 + ↑s * c - 1) = 2 * (1 + ↑s * c) * 4 * (1 + (↑s + 1) * c - 1) -/ ring
      --> ⊢ ∀ x ∈ Problem.box (s + 1) \ Problem.box s, f (pr x) ≤ 2 / ((1 + c * ↑s) * (1 + c * (↑s + 1))) / (4 * (2 * (↑s + 1) / ↑L) ^ 2)
      intro k hk
      --> k : Problem.Site;  hk : k ∈ Problem.box (s + 1) \ Problem.box s
      --> ⊢ f (pr k) ≤ 2 / ((1 + c * ↑s) * (1 + c * (↑s + 1))) / (4 * (2 * (↑s + 1) / ↑L) ^ 2)
      simp only [Finset.mem_sdiff, mem_box, not_forall] at hk
      --> hk : (∀ (i : Fin 3), -↑(s + 1) ≤ k i ∧ k i ≤ ↑(s + 1)) ∧ ∃ x, ¬(-↑s ≤ k x ∧ k x ≤ ↑s)
      obtain ⟨a, i, b⟩ := hk
      --> a : ∀ (i : Fin 3), -↑(s + 1) ≤ k i ∧ k i ≤ ↑(s + 1);  i : Fin 3;  b : ¬(-↑s ≤ k i ∧ k i ≤ ↑s)
      have e : |k i| = s + 1 := by have := a i; rw [Int.abs_eq_natAbs]; /-> this : -↑(s + 1) ≤ k i ∧ k i ≤ ↑(s + 1)  ⊢ ↑(k i).natAbs = ↑s + 1 -/ omega
      have q := cs_quad (L := L) (k i) (by omega)
      --> q : cs ↑(k i) ≤ 1 - 2 * (2 * ↑(k i) / ↑L) ^ 2
      rw [← sq_abs, abs_div, abs_mul, ← Int.cast_abs, e] at q; simp at q
      --> q : cs ↑(k i) ≤ 1 - 2 * (2 * (↑s + 1) / ↑L) ^ 2
      obtain ⟨b0, b1, b2, b3⟩ := BB_facts (pr k : Tor L)
      --> b0 : 0 ≤ BB (pr k);  b1 : BB (pr k) ≤ 1;  b2 : 1 - BB (pr k) ≤ eps (pr k) / 4
      --> b3 : ∀ (i : Fin 3), BB (pr k) ≤ (1 + cs (pr k i)) / 2
      have u : BB (pr k : Tor L) ≤ 1 - (2 * (s + 1) / L) ^ 2 := by have := b3 i; simp at this; /-> this : BB (pr k) ≤ (1 + cs ↑(k i)) / 2 -/ linarith
      refine div_le_div₀ (by positivity) ?_ (by positivity) (by linarith)
      --> ⊢ BB (pr k) ^ N ≤ 2 / ((1 + c * ↑s) * (1 + c * (↑s + 1)))
      have v : (c * (s + 1)) ^ 2 ≤ N * (2 * (s + 1) / L) ^ 2 := by grw [← hN]; apply le_of_eq; simp only [c]; push_cast; /-> ⊢ (4e8 / ↑L * (↑s + 1)) ^ 2 = 40000000000000000 * (2 * (↑s + 1) / ↑L) ^ 2 -/ ring
      have w := sq_nonneg (2 * (s + 1) / L : ℝ)
      --> w : 0 ≤ (2 * (↑s + 1) / ↑L) ^ 2
      generalize (2 * (s + 1) / L : ℝ) ^ 2 = t at u v w
      --> t : ℝ;  u : BB (pr k) ≤ 1 - t;  v : (c * (↑s + 1)) ^ 2 ≤ ↑N * t;  w : 0 ≤ t
      rw [le_div_iff₀ (by positivity)]
      --> ⊢ BB (pr k) ^ N * ((1 + c * ↑s) * (1 + c * (↑s + 1))) ≤ 2
      grw [show (1 + c * s) * (1 + c * (s + 1)) ≤ (1 + N * t) * 2 by nlinarith [sq_nonneg (c * (s + 1) - 1), show 0 ≤ c * (1 + c * (s + 1)) by positivity],
        one_add_mul_le_pow (by linarith)]
      --> ⊢ BB (pr k) ^ N * ((1 + t) ^ N * 2) ≤ 2
      rw [← mul_assoc, ← mul_pow]; /-> ⊢ (BB (pr k) * (1 + t)) ^ N * 2 ≤ 2 -/ exact mul_le_of_le_one_left (by simp) (pow_le_one₀ (by positivity) (by nlinarith))
  trans (∑ k, f k) * ∏ _ : Fin 3, 1 / (L : ℝ)
  --> ⊢ |Fk (fun k => BB k ^ N / eps k) x| ≤ (∑ k, f k) * ∏ x, 1 / ↑L
  · rw [sum_mul]; refine (abs_sum_le_sum_abs ..).trans (sum_le_sum fun k _ => ?_)
    --> k : Tor L;  x✝ : k ∈ univ
    --> ⊢ |(fun k => BB k ^ N / eps k) k * ∏ i, cs (k i * x i) / ↑L| ≤ f k * ∏ x, 1 / ↑L
    rw [abs_mul, abs_of_nonneg (f0 k), abs_prod]; simp only [abs_div, Nat.abs_cast]; gcongr; exact f0 k; /-> x : Fin 3;  a✝ : x ∈ univ  ⊢ |cs (k x * x✝¹ x)| ≤ 1 -/ exact cs_le _
  --> ⊢ (∑ k, f k) * ∏ x, 1 / ↑L ≤ 1e-8
  have : univ = (Problem.box (L / 2)).image (pr (L := L)) := (eq_univ_of_forall fun k => by
    --> k : Tor L  ⊢ k ∈ image (⇑pr) (Problem.box (L / 2))
    choose a b e using fun i => exists_rep (k i)
    --> a : Fin 3 → ℤ;  b : ∀ (i : Fin 3), 2 * |a i| ≤ ↑L;  e : ∀ (i : Fin 3), ↑(a i) = k i
    exact mem_image.2 ⟨a, mem_box.2 fun i => abs_le.1 (by have := b i; omega), funext e⟩).symm
  rw [this]; grw [sum_image_le_of_nonneg fun _ _ => f0 _, key _ (by omega), sub_le_self _ (by positivity)]
  --> ⊢ 26 * ↑L ^ 2 / (8 * c) * 1 * ∏ x, 1 / ↑L ≤ 1e-8
  simp [c]; field_simp; /-> ⊢ 26 ≤ 8 * 4e8 * 1e-8 -/ norm_num

irreducible_def bx (n : ℕ) : Finset Site := Problem.box n
lemma mem_bx {n} {x : Site} : x ∈ bx n ↔ ∀ i, -n ≤ x i ∧ x i ≤ n := by rw [bx_def, mem_box]
lemma card_bx (n) : #(bx n) = (2 * n + 1) ^ 3 := by rw [bx_def, card_box]
def Maj (j r : ℕ) (g : Site → ℝ) : Prop := ∀ᶠ L in atTop, ∀ [Lg L], ∃ f : Tor L → ℝ, 0 ≤ f 0 ∧
  (∀ k ≠ 0, ∃ u ≥ 0, eps k * f k - 1 = (6 - eps k) ^ j * u) ∧ ∀ x ∈ bx r, |Fk f (pr x) - g x| ≤ 1e-8

lemma maj_base (n : ℕ → ℕ) {J} (n0 : n 0 = 0) (n1 : 4 * 10 ^ 16 ≤ n J) (r) :
    Maj 0 r fun x => ∑ j ∈ range J, (n (j + 1) - n j : ℕ) / 4 * ∏ i, bin (n j) (x i) := by
  filter_upwards [(range J).eventually_all.2 fun j _ => eventually_gt_atTop (n j + r)] with L l hL
  --> L : ℕ;  l : ∀ i ∈ range J, n i + r < L;  hL : Lg L
  --> ⊢ ∃ f, 0 ≤ f 0 ∧ (∀ (k : Tor L), k ≠ 0 → ∃ u ≥ 0, eps k * f k - 1 = (6 - eps k) ^ 0 * u) ∧ ∀ x ∈ bx r, |Fk f (pr x) - …| ≤ 1e-8
  refine ⟨fun k => ∑ j ∈ range J, (n (j + 1) - n j : ℕ) / 4 * BB k ^ n j + BB k ^ n J / eps k, ?_, fun k h => ⟨_, ?_, by rw [pow_zero, one_mul]⟩, fun x h => ?_⟩
  --> ⊢ 0 ≤ (fun k => ∑ j ∈ range J, ↑(n (j + 1) - n j) / 4 * BB k ^ n j + BB k ^ n J / eps k) 0
  · simp [BB, eps]; /-> ⊢ 0 ≤ ∑ x ∈ range J, ↑(n (x + 1) - n x) / 4 -/ positivity
  --> k : Tor L;  h : k ≠ 0
  --> ⊢ eps k * (fun k => ∑ j ∈ range J, ↑(n (j + 1) - n j) / 4 * BB k ^ n j + BB k ^ n J / eps k) k - 1 ≥ 0
  · obtain ⟨b0, b1, b2, -⟩ := BB_facts k
    --> b0 : 0 ≤ BB k;  b1 : BB k ≤ 1;  b2 : 1 - BB k ≤ eps k / 4
    rw [mul_add, mul_div_cancel₀ _ (eps_pos h).ne', mul_sum]
    --> ⊢ ∑ i ∈ range J, eps k * (↑(n (i + 1) - n i) / 4 * BB k ^ n i) + BB k ^ n J - 1 ≥ 0
    have this (a b : ℕ) : BB k ^ a - BB k ^ b ≤ eps k * ((b - a : ℕ) / 4 * BB k ^ a) := by
      grw [← pow_le_pow_of_le_one b0 b1 (show b ≤ a + (b - a) by omega), pow_add, ← one_add_mul_sub_le_pow (a := BB k) (by linarith) (b - a)]
      --> ⊢ BB k ^ a - BB k ^ a * (1 + ↑(b - a) * (BB k - 1)) ≤ eps k * (↑(b - a) / 4 * BB k ^ a)
      linear_combination (b - a : ℕ) * BB k ^ a * b2
    grw [← sum_le_sum fun j _ => this (n j) (n (j + 1)), sum_range_sub' (BB k ^ n ·)]; /-> ⊢ BB k ^ n 0 - BB k ^ n J + BB k ^ n J - 1 ≥ 0 -/ simp [n0]
  --> x : Site;  h : x ∈ bx r
  --> ⊢ |Fk (fun k => ∑ j ∈ range J, ↑(n (j + 1) - n j) / 4 * BB k ^ n j + BB k ^ n J / eps k) (pr x) - …| ≤ 1e-8
  refine le_of_eq_of_le (congrArg _ ?_) (BB_tail n1 (pr x : Tor L))
  --> ⊢ … = Fk (fun k => BB k ^ n J / eps k) (pr x)
  rw [Fk_add, add_sub_right_comm, add_eq_right, sub_eq_zero]
  --> ⊢ Fk (fun k => …) (pr x) = …
  simp only [Fk, sum_mul]; rw [sum_comm]; refine sum_congr rfl fun j m => (Fk_mul ..).trans (congrArg _ ?_)
  --> j : ℕ;  m : j ∈ range J  ⊢ Fk (fun x => BB x ^ n j) (pr x) = ∏ i, bin (n j) (x i)
  simp only [BB, ← prod_pow]
  --> ⊢ Fk (fun x => ∏ x_1, ((1 + cs (x x_1)) / 2) ^ n j) (pr x) = ∏ i, bin (n j) (x i)
  exact (Fk_prod (fun k => ((1 + cs k) / 2) ^ n j) _).trans (prod_congr rfl fun i _ => bin_fourier _ _ (by have := l j m; have := mem_bx.1 h i; /-> i : Fin 3;  x✝ : i ∈ univ;  this✝ : n j + r < L;  this : -↑r ≤ x i ∧ x i ≤ ↑r  ⊢ n j + (x i).natAbs < L -/ omega))

attribute [local irreducible] Fk Problem.box
lemma Maj.step {j r g} (h : Maj j (r + 1) g) : Maj (j + 1) r fun x => (ind (x = 0) + ∑ d, g (x + dv d)) / 6 := by
  filter_upwards [h, eventually_gt_atTop (2 * r)] with L h l hL
  --> L : ℕ
  --> h : ∀ [inst : Lg L], ∃ f, 0 ≤ f 0 ∧ (∀ (k : Tor L), k ≠ 0 → ∃ u ≥ 0, eps k * f k - 1 = (6 - eps k) ^ j * u) ∧ ∀ x ∈ bx (r + 1), |Fk f (pr x) - g x| ≤ 1e-8
  --> l : 2 * r < L;  hL : Lg L
  --> ⊢ ∃ f, 0 ≤ f 0 ∧ (∀ (k : Tor L), k ≠ 0 → ∃ u ≥ 0, eps k * f k - 1 = (6 - eps k) ^ (j + 1) * u) ∧ ∀ x ∈ bx r, |Fk f (pr x) - …| ≤ 1e-8
  obtain ⟨f, a, b, c⟩ := @h hL
  --> f : Tor L → ℝ;  a : 0 ≤ f 0
  --> b : ∀ (k : Tor L), k ≠ 0 → ∃ u ≥ 0, eps k * f k - 1 = (6 - eps k) ^ j * u
  --> c : ∀ x ∈ bx (r + 1), |Fk f (pr x) - g x| ≤ 1e-8
  refine ⟨fun k => (1 + (6 - eps k) * f k) / 6, by simp [eps]; positivity, fun k e => ?_, fun x m => ?_⟩
  --> k : Tor L;  e : k ≠ 0
  --> ⊢ ∃ u ≥ 0, eps k * (fun k => (1 + (6 - eps k) * f k) / 6) k - 1 = (6 - eps k) ^ (j + 1) * u
  · obtain ⟨u, p, e⟩ := b k e
    --> u : ℝ;  p : u ≥ 0;  e : eps k * f k - 1 = (6 - eps k) ^ j * u
    exact ⟨u / 6, by positivity, by linear_combination (6 - eps k) / 6 * e⟩
  --> x : Site;  m : x ∈ bx r
  --> ⊢ |Fk (fun k => (1 + (6 - eps k) * f k) / 6) (pr x) - (ind (x = 0) + ∑ d, g (x + dv d)) / 6| ≤ 1e-8
  have := (box_inj l).eq_iff (bx_def r ▸ m) (zero_box r)
  --> this : pr x = pr 0 ↔ x = 0
  rw [map_zero] at this
  --> this : pr x = 0 ↔ x = 0
  rw [Fk_div, Fk_add, Fk_one, ← Fk_nb, this, ← sub_div, add_sub_add_left_eq_sub, ← sum_sub_distrib, abs_div]
  --> ⊢ |∑ x_1, (Fk f (pr x + dv x_1) - g (x + dv x_1))| / |6| ≤ 1e-8
  grw [abs_sum_le_sum_abs, sum_le_card_nsmul _ _ 1e-8]
  --> ⊢ #univ • 1e-8 / |6| ≤ 1e-8
  · simp
  --> ⊢ ∀ x_1 ∈ univ, |Fk f (pr x + dv x_1) - g (x + dv x_1)| ≤ 1e-8
  intro d _
  --> d : Dir;  a✝ : d ∈ univ  ⊢ |Fk f (pr x + dv d) - g (x + dv d)| ≤ 1e-8
  rw [← pr_dv, ← map_add]
  --> ⊢ |Fk f (pr (x + dv d)) - g (x + dv d)| ≤ 1e-8
  exact c _ (mem_bx.2 fun i => by have := mem_bx.1 m i; /-> i : Fin 3;  this : -↑r ≤ x i ∧ x i ≤ ↑r  ⊢ -↑(r + 1) ≤ (x + dv d) i ∧ (x + dv d) i ≤ ↑(r + 1) -/ rcases d with ⟨j, _ | _⟩ <;> simp [ee_apply] <;> omega)

lemma tor_sh {L} [Lg L] (D : Finset Site) (q) : ∃ a, ∀ n : Tor L → ℝ, sh a n = 2 * ∑ x ∈ D, q x * (n (pr x) - avg n) - QF (fun x y => Fk (fun k => (eps k)⁻¹) (pr x - pr y : Tor L)) D q := by
  obtain ⟨s, hs⟩ := green_sh univ (fun x y : Tor L => GT (x - y)) (fun x _ y _ => by simp only [mem_univ, ind_true, one_mul, add_sub_right_comm, GT_lap]; simp [sub_eq_zero]) D pr (by simp) q
  --> s : Ed (ZMod L) → ℝ
  --> hs : ∀ (n : Pt (ZMod L) → ℝ), shA univ s n = 2 * ∑ x ∈ D, q x * (n (pr x) - (∑ z, n z) / ↑(#univ)) - QF (fun x y => GT (pr x - pr y)) D q + (∑ x ∈ D, q x) * ((∑ y ∈ D, q y * ∑ z, GT (z - pr y)) / ↑(#univ))
  refine ⟨s, fun n => ?_⟩
  --> n : Tor L → ℝ
  --> ⊢ sh s n = 2 * ∑ x ∈ D, q x * (n (pr x) - avg n) - QF (fun x y => Fk (fun k => (eps k)⁻¹) (pr x - pr y)) D q
  have t (y : Tor L) : ∑ z, GT (z - y) = 0 := (Equiv.sum_comp (.subRight y) _).trans GT_total
  have hs := hs n
  --> hs : shA univ s n = 2 * ∑ x ∈ D, q x * (n (pr x) - (∑ z, n z) / ↑(#univ)) - QF (fun x y => GT (pr x - pr y)) D q + (∑ x ∈ D, q x) * ((∑ y ∈ D, q y * ∑ z, GT (z - pr y)) / ↑(#univ))
  simp only [shA, IE, mem_univ, filter_true, univ_product_univ] at hs
  --> hs : ∑ e, (2 * s e * (n e.1 - n (tg e)) - s e ^ 2) = …
  rw [sh, hs]; simp [t, avg]; /-> ⊢ QF (fun x y => GT (pr x - pr y)) D q = QF (fun x y => Fk (fun k => (eps k)⁻¹) (pr x - pr y)) D q -/ rfl
theorem Maj.tor {j g} (h : Maj j 30 g) (e : Even j) {Kf : Site → Site → ℝ}
    (k : ∀ x y, Win 0 x → Win 0 y → |g (x - y) + 3e-5 * ind (x = y) - Kf x y| ≤ 4e-8) : ∀ᶠ L in atTop, ∀ [Lg L], TorOK Kf L := by
  filter_upwards [h] with L h hL D w cd q
  --> L : ℕ
  --> h : ∀ [inst : Lg L], ∃ f, 0 ≤ f 0 ∧ (∀ (k : Tor L), k ≠ 0 → ∃ u ≥ 0, eps k * f k - 1 = (6 - eps k) ^ j * u) ∧ ∀ x ∈ bx 30, |Fk f (pr x) - g x| ≤ 1e-8
  --> hL : Lg L;  D : Finset Site;  w : ∀ x ∈ D, Win 0 x;  cd : #D ≤ 600;  q : Site → ℝ
  --> ⊢ ∃ a, ∀ (n : Tor L → ℝ), 2 * ∑ x ∈ D, q x * (n (pr x) - avg n) - QF Kf D q ≤ sh a n
  obtain ⟨f, a, b, c⟩ := @h hL
  --> f : Tor L → ℝ;  a : 0 ≤ f 0
  --> b : ∀ (k : Tor L), k ≠ 0 → ∃ u ≥ 0, eps k * f k - 1 = (6 - eps k) ^ j * u
  --> c : ∀ x ∈ bx 30, |Fk f (pr x) - g x| ≤ 1e-8
  refine (tor_sh D q).imp fun s hs n => (sub_le_sub_left ?_ _).trans (hs n).ge
  --> s : Ed (ZMod L) → ℝ
  --> hs : ∀ (n : Tor L → ℝ), sh s n = 2 * ∑ x ∈ D, q x * (n (pr x) - avg n) - QF (fun x y => Fk (fun k => (eps k)⁻¹) (pr x - pr y)) D q
  --> n : Tor L → ℝ  ⊢ QF (fun x y => Fk (fun k => (eps k)⁻¹) (pr x - pr y)) D q ≤ QF Kf D q
  refine QF_le (K := fun x y => Fk f (pr x - pr y)) (e := 5e-8) (Fk_psd' (g := fun k => (eps k)⁻¹) fun k => ?_) cd (fun x i y j => ?_) q
  --> k : Tor L  ⊢ (eps k)⁻¹ ≤ f k
  · by_cases z : k = 0; /-> z : k = 0 -/ simpa [z, eps]
    --> z : ¬k = 0
    obtain ⟨u, p, b⟩ := b k z
    --> u : ℝ;  p : u ≥ 0;  b : eps k * f k - 1 = (6 - eps k) ^ j * u
    rw [inv_le_iff_one_le_mul₀' (eps_pos z)]; /-> ⊢ 1 ≤ eps k * f k -/ linarith [mul_nonneg (e.pow_nonneg (6 - eps k)) p]
  --> h✝ : Maj j✝ 30 g;  e : Even j✝
  --> h : ∀ [inst : Lg L], ∃ f, 0 ≤ f 0 ∧ (∀ (k : Tor L), k ≠ 0 → ∃ u ≥ 0, eps k * f k - 1 = (6 - eps k) ^ j✝ * u) ∧ …
  --> b : ∀ (k : Tor L), k ≠ 0 → ∃ u ≥ 0, eps k * f k - 1 = (6 - eps k) ^ j✝ * u;  x : Site;  i : x ∈ D
  --> y : Site;  j : y ∈ D  ⊢ |Fk f (pr x - pr y) + 600 * 5e-8 * ind (x = y) - Kf x y| ≤ 5e-8
  have k := abs_le.1 (k x y (w x i) (w y j))
  --> k : -4e-8 ≤ g (x - y) + 3e-5 * ind (x = y) - Kf x y ∧ g (x - y) + 3e-5 * ind (x = y) - Kf x y ≤ 4e-8
  have c := abs_le.1 (c (x - y) (mem_bx.2 fun l => by have := w x i l; have := w y j l; simp; /-> l : Fin 3;  this✝ : -0 ≤ x l ∧ x l ≤ 30 + 0;  this : -0 ≤ y l ∧ y l ≤ 30 + 0  ⊢ y l ≤ x l + 30 ∧ x l ≤ 30 + y l -/ omega))
  --> c : -1e-8 ≤ Fk f (pr (x - y)) - g (x - y) ∧ Fk f (pr (x - y)) - g (x - y) ≤ 1e-8
  rw [map_sub] at c; clear * - c k; generalize Fk f _ = u at c; generalize ind _ = v at k; rw [abs_le]; /-> u : ℝ;  c : -1e-8 ≤ u - g (x - y) ∧ u - g (x - y) ≤ 1e-8;  v : ℝ;  k : -4e-8 ≤ g (x - y) + 3e-5 * v - Kf x y ∧ g (x - y) + 3e-5 * v - Kf x y ≤ 4e-8  ⊢ -5e-8 ≤ u + 600 * 5e-8 * v - Kf x y ∧ u + 600 * 5e-8 * v - Kf x y ≤ 5e-8 -/ constructor <;> linarith

irreducible_def Wn : Finset Site := Fintype.piFinset fun _ => Icc 0 30
lemma mem_Wn {x} : x ∈ Wn ↔ Win 0 x := by simp [Wn_def, Win]
lemma card_Wn : #Wn = 29791 := by simp [Wn_def]
def BoxOK (Kf : Site → Site → ℝ) : Prop := ∀ D : Finset Site, (∀ x ∈ D, Win 0 x) → #D ≤ 600 → ∀ q : Site → ℝ, ∃ a, ∀ n : Site → ℝ,
  2 * ∑ x ∈ D, q x * (n x - (∑ z ∈ Wn, n z) / #Wn) - QF Kf D q ≤ shA Wn a n
def img (s : Fin 3 → Bool) (y : Site) : Site := fun i => if s i then -1 - y i else y i
def Kb (x y : Site) : ℝ := ∑ s, GT (pr (x - img s y) : Tor 62)
lemma Kb_img (s x y) : Kb (img s x) y = Kb x y := by
  refine Fintype.sum_bijective (fun t i => xor (s i) (t i)) (Involutive.bijective fun _ => by simp) _ _ fun t => Fk_even fun i => ?_
  --> t : Fin 3 → Bool;  i : Fin 3
  --> ⊢ pr (img s x - img t y) i = pr (x - img (fun i => s i ^^ t i) y) i ∨ pr (img s x - img t y) i = -pr (x - img (fun i => s i ^^ t i) y) i
  simp only [pr_apply, Pi.sub_apply, img]
  --> ⊢ ↑((if s i = true then -1 - x i else x i) - if t i = true then -1 - y i else y i) = ↑(x i - if (s i ^^ t i) = true then -1 - y i else y i) ∨ ↑((if s i = true then -1 - x i else x i) - if t i = true then -1 - y i else y i) = -↑(x i - if (s i ^^ t i) = true then -1 - y i else y i)
  by_cases a : s i <;> by_cases b : t i <;> simp [a, b] <;> right <;> ring
lemma Kb_eq (x y) : Kb x y = ∑ s, GT (pr (img s x) - pr y : Tor 62) := sum_congr rfl fun s _ => Fk_even fun i => by
  --> ⊢ pr (x - img s y) i = (pr (img s x) - pr y) i ∨ pr (x - img s y) i = -(pr (img s x) - pr y) i
  simp only [pr_apply, Pi.sub_apply, img]
  --> ⊢ ↑(x i - if s i = true then -1 - y i else y i) = ↑(if s i = true then -1 - x i else x i) - ↑(y i) ∨ ↑(x i - if s i = true then -1 - y i else y i) = -(↑(if s i = true then -1 - x i else x i) - ↑(y i))
  cases s i <;> simp; right; /-> ⊢ ↑(x i) - (-1 - ↑(y i)) = ↑(y i) - (-1 - ↑(x i)) -/ ring
lemma img_inj {x y s t} (a : x ∈ Wn) (b : y ∈ Wn) : (pr (img s x) : Tor 62) = pr (img t y) ↔ s = t ∧ x = y := by
  have a := mem_Wn.1 a; have b := mem_Wn.1 b
  --> a : Win 0 x;  b : Win 0 y
  rw [pr_inj fun i => by have := a i; have := b i; rw [abs_lt, img, img]; /-> i : Fin 3;  this✝ : -0 ≤ x i ∧ x i ≤ 30 + 0;  this : -0 ≤ y i ∧ y i ≤ 30 + 0  ⊢ (-↑62 < (if t i = true then -1 - y i else y i) - if s i = true then -1 - x i else x i) ∧ ((if t i = true then -1 - y i else y i) - if s i = true then -1 - x i else x i) < ↑62 -/ split_ifs <;> omega]
  --> ⊢ img s x = img t y ↔ s = t ∧ x = y
  simp only [funext_iff, ← forall_and, img]
  --> ⊢ (∀ (x_1 : Fin 3), (if s x_1 = true then -1 - x x_1 else x x_1) = if t x_1 = true then -1 - y x_1 else y x_1) ↔ ∀ (x_1 : Fin 3), s x_1 = t x_1 ∧ x x_1 = y x_1
  exact forall_congr' fun i => by have := a i; have := b i; /-> i : Fin 3;  this✝ : -0 ≤ x i ∧ x i ≤ 30 + 0;  this : -0 ≤ y i ∧ y i ≤ 30 + 0  ⊢ ((if s i = true then -1 - x i else x i) = if t i = true then -1 - y i else y i) ↔ s i = t i ∧ x i = y i -/ cases s i <;> cases t i <;> simp <;> omega

theorem box_ok {Kf : Site → Site → ℝ} (k : ∀ x y, Win 0 x → Win 0 y → |Kb x y + 600 * 24e-8 * ind (x = y) - Kf x y| ≤ 24e-8) : BoxOK Kf := by
  intro D w cd q
  --> D : Finset Site;  w : ∀ x ∈ D, Win 0 x;  cd : #D ≤ 600;  q : Site → ℝ
  --> ⊢ ∃ a, ∀ (n : Site → ℝ), 2 * ∑ x ∈ D, q x * (n x - (∑ z ∈ Wn, n z) / ↑(#Wn)) - QF Kf D q ≤ shA Wn a n
  have t (y) : ∑ z ∈ Wn, Kb z y = 0 := by
    have i : Set.InjOn (fun p : Site × _ => (pr (img p.2 p.1) - pr y : Tor 62)) (Wn ×ˢ univ : Finset (Site × (Fin 3 → Bool))) := fun p a q b e => by
      --> p : Site × (Fin 3 → Bool);  a : p ∈ ↑(Wn ×ˢ univ);  q : Site × (Fin 3 → Bool);  b : q ∈ ↑(Wn ×ˢ univ)
      --> e : (fun p => pr (img p.2 p.1) - pr y) p = (fun p => pr (img p.2 p.1) - pr y) q  ⊢ p = q
      rw [sub_left_inj, img_inj (mem_product.1 a).1 (mem_product.1 b).1] at e; /-> e : p.2 = q.2 ∧ p.1 = q.1 -/ exact Prod.ext e.2 e.1
    --> i : Set.InjOn (fun p => pr (img p.2 p.1) - pr y) ↑(Wn ×ˢ univ)
    simp only [Kb_eq]
    --> ⊢ ∑ x ∈ Wn, ∑ s, GT (pr (img s x) - pr y) = 0
    rw [← sum_product', ← sum_image i, eq_univ_of_card (image ..), GT_total]
    --> ⊢ #(image (fun p => pr (img p.2 p.1) - pr y) (Wn ×ˢ univ)) = Fintype.card (Tor 62)
    rw [card_image_of_injOn i]; /-> ⊢ #(Wn ×ˢ univ) = Fintype.card (Tor 62) -/ simp [card_Wn]
  obtain ⟨s, hs⟩ := green_sh Wn Kb (fun x a y b => by
    --> x : Pt ℤ;  a : x ∈ Wn;  y : Pt ℤ;  b : y ∈ Wn
    --> ⊢ ∑ d, ind (x + dv d ∈ Wn) * (Kb x y - Kb (x + dv d) y) = ind (x = y) - (↑(#Wn))⁻¹
    trans ∑ d, (Kb x y - Kb (x + dv d) y)
    --> ⊢ ∑ d, ind (x + dv d ∈ Wn) * (Kb x y - Kb (x + dv d) y) = ∑ d, (Kb x y - Kb (x + dv d) y)
    · refine sum_congr rfl fun d _ => ?_
      --> d : Dir;  x✝ : d ∈ univ
      --> ⊢ ind (x + dv d ∈ Wn) * (Kb x y - Kb (x + dv d) y) = Kb x y - Kb (x + dv d) y
      by_cases h : x + dv d ∈ Wn <;> simp [h]
      --> h : x + dv d ∉ Wn  ⊢ 0 = Kb x y - Kb (x + dv d) y
      rw [← Kb_img (· = d.1)]; simp only [Kb, map_sub]
      --> ⊢ 0 = ∑ x_1, GT (pr (img (fun x => decide (x = d.1)) x) - pr (img x_1 y)) - ∑ x_1, GT (pr (x + dv d) - pr (img x_1 y))
      suffices (pr (img (· = d.1) x) : Tor 62) = pr (x + dv d) by rw [this, sub_self]
      simp only [mem_Wn, Win, not_forall] at a h
      --> a : ∀ (i : Fin 3), -0 ≤ x i ∧ x i ≤ 30 + 0
      --> h : ∃ x_1, ¬(-0 ≤ (x + dv d) x_1 ∧ (x + dv d) x_1 ≤ 30 + 0)
      obtain ⟨j, h⟩ := h; have := a j
      --> j : Fin 3;  h : ¬(-0 ≤ (x + dv d) j ∧ (x + dv d) j ≤ 30 + 0);  this : -0 ≤ x j ∧ x j ≤ 30 + 0
      ext i; rw [pr_apply, pr_apply, ZMod.intCast_eq_intCast_iff']
      --> i : Fin 3  ⊢ img (fun x => decide (x = d.1)) x i % ↑62 = (x + dv d) i % ↑62
      clear * - h this; rcases d with ⟨l, _ | _⟩ <;> simp [ee_apply, img] at h ⊢ <;> grind
    --> ⊢ ∑ d, (Kb x y - Kb (x + dv d) y) = ind (x = y) - (↑(#Wn))⁻¹
    simp only [Kb, ← sum_sub_distrib]; rw [sum_comm]
    --> ⊢ ∑ y_1, ∑ x_1, (GT (pr (x - img y_1 y)) - GT (pr (x + dv x_1 - img y_1 y))) = ind (x = y) - (↑(#Wn))⁻¹
    have this (t) : (pr x : Tor 62) = pr (img t y) ↔ _ := img_inj (s := fun _ => false) a b
    --> this : ∀ (t : Fin 3 → Bool), pr x = pr (img t y) ↔ (fun x => false) = t ∧ x = y
    simp only [add_sub_right_comm, map_add, pr_dv, GT_lap]
    --> ⊢ ∑ x_1, (ind (pr (x - img x_1 y) = 0) - (↑62 ^ 3)⁻¹) = ind (x = y) - (↑(#Wn))⁻¹
    simp only [map_sub, sub_eq_zero, this, ind_and, sum_sub_distrib, ← sum_mul]; norm_num [ind_eq, card_Wn]) D id (by simpa [mem_Wn]) q
  --> s : Ed ℤ → ℝ
  --> hs : ∀ (n : Pt ℤ → ℝ), shA Wn s n = 2 * ∑ x ∈ D, q x * (n (id x) - (∑ z ∈ Wn, n z) / ↑(#Wn)) - QF (fun x y => Kb (id x) (id y)) D q + (∑ x ∈ D, q x) * ((∑ y ∈ D, q y * ∑ z ∈ Wn, Kb z (id y)) / ↑(#Wn))
  refine ⟨s, fun n => ?_⟩
  --> n : Site → ℝ  ⊢ 2 * ∑ x ∈ D, q x * (n x - (∑ z ∈ Wn, n z) / ↑(#Wn)) - QF Kf D q ≤ shA Wn s n
  suffices QF Kb D q ≤ QF Kf D q by rw [hs]; simp [t]; /-> this : QF Kb D q ≤ QF Kf D q  ⊢ … ≤ 2 * ∑ x ∈ D, q x * (n x - (∑ z ∈ Wn, n z) / ↑(#Wn)) - QF (fun x y => Kb x y) D q + QF Kf D q -/ linarith
  exact QF_le (K := Kb) ((Psd.const le_rfl).of (by simp)) cd (fun x i y j => k x y (w x i) (w y j)) q

end P
end
end

section -- P.Contour


noncomputable section
namespace P
open Finset Function
open scoped Classical
set_option autoImplicit false
set_option maxHeartbeats 400000
attribute [local irreducible] Ex Finset.sum Finset.prod Problem.box
open Filter Topology Relation
variable {R ι : Type} [CommRing R] [DecidableEq R] [Fintype ι] {L : ℕ} [hL : Lg L]
abbrev Face := Site × Dir
def disc (n : Site → Prop) (a : Face) : Prop := n a.1 ∧ ¬n (a.1 + dv a.2)
def next (n : Site → Prop) (a : Face) (f : Dir) : Face :=
  if n (a.1 + dv f) then if n (a.1 + dv f + dv a.2) then (a.1 + dv f + dv a.2, f.1, !f.2) else (a.1 + dv f, a.2) else (a.1, f)
def Rch (n F : Site → Prop) : Face → Face → Prop := ReflTransGen fun a b => F b.1 ∧ ∃ f : Dir, f.1 ≠ a.2.1 ∧ b = next n a f
def Far (r : ℕ) (c : Site) (n : Site → Prop) : Prop := ∃ d b, disc n (c, d) ∧ Rch n ⊤ (c, d) b ∧ b.1 - c ∉ bx r
def Back (j : ℕ) (c : Site) (n : Site → Prop) : Prop :=
  disc n (c, 0, true) ∧ ∃ b, Rch n ⊤ (c, 0, true) b ∧ ∃ i : ℕ, j + 1 < i ∧ b.1 - c = i • ee 0
variable {n F : Site → Prop} {a b : Face} {c x : Site} {r : ℕ}
@[simp] lemma dv_opp (i s) : (dv (i, !s) : Pt R) = -dv (i, s) := by cases s <;> simp
lemma Rch.disc (h : Rch n F a b) (d : disc n a) : disc n b := by
  induction h with
  --> ⊢ P.disc n a
  | refl => exact d
  --> a✝ : ReflTransGen (fun a b => F b.1 ∧ ∃ f, f.1 ≠ a.2.1 ∧ b = next n a f) a b✝
  --> s : F c✝.1 ∧ ∃ f, f.1 ≠ b✝.2.1 ∧ c✝ = next n b✝ f;  ih : P.disc n b✝  ⊢ P.disc n c✝
  | tail _ s ih => obtain ⟨-, f, -, rfl⟩ := s; unfold next; /-> f : Dir  ⊢ P.disc n (if n (b✝.1 + dv f) then if n (b✝.1 + dv f + dv b✝.2) then (b✝.1 + dv f + dv b✝.2, f.1, !f.2) else (b✝.1 + dv f, b✝.2) else (b✝.1, f)) -/ split_ifs <;> simp_all [P.disc, add_right_comm _ (dv f)]
lemma bx_step (h : x ∈ bx r) (d) : x + dv d ∈ bx (r + 1) :=
  mem_bx.2 fun i => by have := mem_bx.1 h i; /-> this : -↑r ≤ x i ∧ x i ≤ ↑r  ⊢ -↑(r + 1) ≤ (x + dv d) i ∧ (x + dv d) i ≤ ↑(r + 1) -/ rcases d with ⟨j, _ | _⟩ <;> simp [ee_apply] <;> omega
lemma bx_mono (h : x ∈ bx r) {s} (l : r ≤ s := by omega) : x ∈ bx s := mem_bx.2 fun i => by have := mem_bx.1 h i; /-> this : -↑r ≤ x i ∧ x i ≤ ↑r  ⊢ -↑s ≤ x i ∧ x i ≤ ↑s -/ omega
lemma next_box (h : a.1 - c ∈ bx r) (s : ∃ f : Dir, f.1 ≠ a.2.1 ∧ b = next n a f) : b.1 - c ∈ bx (r + 1) := by
  obtain ⟨f, e, rfl⟩ := s
  --> f : Dir;  e : f.1 ≠ a.2.1  ⊢ (next n a f).1 - c ∈ bx (r + 1)
  refine mem_bx.2 fun i => ?_
  --> i : Fin 3  ⊢ -↑(r + 1) ≤ ((next n a f).1 - c) i ∧ ((next n a f).1 - c) i ≤ ↑(r + 1)
  have := mem_bx.1 h i
  --> this : -↑r ≤ (a.1 - c) i ∧ (a.1 - c) i ≤ ↑r
  unfold next; /-> ⊢ -↑(r + 1) ≤ ((if n (a.1 + dv f) then if n (a.1 + dv f + dv a.2) then (a.1 + dv f + dv a.2, f.1, !f.2) else (a.1 + dv f, a.2) else (a.1, f)).1 - c) i ∧ ((if n (a.1 + dv f) then if n (a.1 + dv f + dv a.2) then (a.1 + dv f + dv a.2, f.1, !f.2) else (a.1 + dv f, a.2) else (a.1, f)).1 - c) i ≤ ↑(r + 1) -/ split_ifs <;> rcases f with ⟨j, _ | _⟩ <;> rcases a with ⟨x, k, _ | _⟩ <;> simp [ee_apply] at this e ⊢ <;> omega
lemma Rch.top (h : Rch n F a b) : Rch n ⊤ a b := by
  induction h with
  --> ⊢ Rch n ⊤ a a
  | refl => exact .refl
  --> a✝ : ReflTransGen (fun a b => F b.1 ∧ ∃ f, f.1 ≠ a.2.1 ∧ b = next n a f) a b✝
  --> s : F c✝.1 ∧ ∃ f, f.1 ≠ b✝.2.1 ∧ c✝ = next n b✝ f;  ih : Rch n ⊤ a b✝  ⊢ Rch n ⊤ a c✝
  | tail _ s ih => exact ih.tail ⟨trivial, s.2⟩
lemma Rch.shift (v) (h : Rch n ⊤ a b) : Rch (fun x => n (v + x)) ⊤ (-v + a.1, a.2) (-v + b.1, b.2) := by
  induction h with
  --> ⊢ Rch (fun x => n (v + x)) ⊤ (-v + a.1, a.2) (-v + a.1, a.2)
  | refl => exact .refl
  | tail _ s ih =>
    --> a✝ : ReflTransGen (fun a b => ⊤ b.1 ∧ ∃ f, f.1 ≠ a.2.1 ∧ b = next n a f) a b✝
    --> s : ⊤ c✝.1 ∧ ∃ f, f.1 ≠ b✝.2.1 ∧ c✝ = next n b✝ f
    --> ih : Rch (fun x => n (v + x)) ⊤ (-v + a.1, a.2) (-v + b✝.1, b✝.2)
    --> ⊢ Rch (fun x => n (v + x)) ⊤ (-v + a.1, a.2) (-v + c✝.1, c✝.2)
    obtain ⟨-, f, e, rfl⟩ := s
    --> f : Dir;  e : f.1 ≠ b✝.2.1
    --> ⊢ Rch (fun x => n (v + x)) ⊤ (-v + a.1, a.2) (-v + (next n b✝ f).1, (next n b✝ f).2)
    exact ih.tail ⟨trivial, f, e, by simp only [next, add_assoc, add_neg_cancel_left]; split_ifs <;> rfl⟩
lemma Far.shift (h : Far r c n) : Far r c0 fun x => n (c - c0 + x) := by
  obtain ⟨d, b, p, q, s⟩ := h
  --> d : Dir;  b : Face;  p : disc n (c, d);  q : Rch n ⊤ (c, d) b;  s : b.1 - c ∉ bx r
  exact ⟨d, (-(c - c0) + b.1, b.2), by simpa [disc, ← add_assoc] using p, by simpa using q.shift (c - c0), by convert s using 2; /-> ⊢ (-(c - c0) + b.1, b.2).1 - c0 = b.1 - c -/ ring⟩
lemma Back.shift (h : Back r c n) : Back r c0 fun x => n (c - c0 + x) := by
  obtain ⟨p, b, q, i, l, s⟩ := h
  --> p : disc n (c, 0, true);  b : Face;  q : Rch n ⊤ (c, 0, true) b;  i : ℕ;  l : r + 1 < i
  --> s : b.1 - c = i • ee 0
  exact ⟨by simpa [disc, ← add_assoc] using p, (-(c - c0) + b.1, b.2), by simpa using q.shift (c - c0), i, l, by rw [← s]; ring⟩
lemma Rch.last (h : Rch n F a b) (i : a.1 - c ∈ bx 30) : b.1 - c ∉ bx 30 →
    ∃ e : Face, Rch n F a e ∧ F e.1 ∧ e.1 - c ∈ bx 31 \ bx 30 ∧ Rch n (fun x => F x ∧ x - c ∉ bx 30) e b := by
  induction h with
  --> ⊢ a.1 - c ∉ bx 30 → ∃ e, Rch n F a e ∧ F e.1 ∧ e.1 - c ∈ bx 31 \ bx 30 ∧ Rch n (fun x => F x ∧ x - c ∉ bx 30) e a
  | refl => exact absurd i
  | @tail b e h s ih =>
    --> e : Face;  h : ReflTransGen (fun a b => F b.1 ∧ ∃ f, f.1 ≠ a.2.1 ∧ b = next n a f) a b
    --> s : F e.1 ∧ ∃ f, f.1 ≠ b.2.1 ∧ e = next n b f
    --> ih : b.1 - c ∉ bx 30 → ∃ e, Rch n F a e ∧ F e.1 ∧ e.1 - c ∈ bx 31 \ bx 30 ∧ Rch n (fun x => F x ∧ x - c ∉ bx 30) e b
    --> ⊢ e.1 - c ∉ bx 30 → ∃ e_1, Rch n F a e_1 ∧ F e_1.1 ∧ e_1.1 - c ∈ bx 31 \ bx 30 ∧ Rch n (fun x => F x ∧ x - c ∉ bx 30) e_1 e
    intro o
    --> o : e.1 - c ∉ bx 30
    by_cases k : b.1 - c ∈ bx 30
    --> k : b.1 - c ∈ bx 30
    · exact ⟨e, h.tail s, s.1, Finset.mem_sdiff.2 ⟨next_box k s.2, o⟩, .refl⟩
    --> k : b.1 - c ∉ bx 30
    obtain ⟨u, p, q, r, t⟩ := ih k
    --> u : Face;  p : Rch n F a u;  q : F u.1;  r : u.1 - c ∈ bx 31 \ bx 30
    --> t : Rch n (fun x => F x ∧ x - c ∉ bx 30) u b
    exact ⟨u, p, q, r, t.tail ⟨⟨s.1, o⟩, s.2⟩⟩
lemma Rch.first (h : Rch n F a b) : ∃ e, Rch n (· - c ∈ bx (r + 1)) a e ∧ (e.1 - c ∈ bx r → e = b) := by
  induction h with
  --> ⊢ ∃ e, Rch n (fun x => x - c ∈ bx (r + 1)) a e ∧ (e.1 - c ∈ bx r → e = a)
  | refl => exact ⟨_, .refl, fun _ => rfl⟩
  | tail h s ih =>
    --> h : ReflTransGen (fun a b => F b.1 ∧ ∃ f, f.1 ≠ a.2.1 ∧ b = next n a f) a b✝
    --> s : F c✝.1 ∧ ∃ f, f.1 ≠ b✝.2.1 ∧ c✝ = next n b✝ f
    --> ih : ∃ e, Rch n (fun x => x - c ∈ bx (r + 1)) a e ∧ (e.1 - c ∈ bx r → e = b✝)
    --> ⊢ ∃ e, Rch n (fun x => x - c ∈ bx (r + 1)) a e ∧ (e.1 - c ∈ bx r → e = c✝)
    obtain ⟨e, p, q⟩ := ih
    --> e : Face;  p : Rch n (fun x => x - c ∈ bx (r + 1)) a e;  q : e.1 - c ∈ bx r → e = b✝
    by_cases k : e.1 - c ∈ bx r
    --> k : e.1 - c ∈ bx r
    · cases q k; /-> p : Rch n (fun x => x - c ∈ bx (r + 1)) a b✝;  q : b✝.1 - c ∈ bx r → b✝ = b✝;  k : b✝.1 - c ∈ bx r -/ exact ⟨_, p.tail ⟨next_box k s.2, s.2⟩, fun _ => rfl⟩
    --> k : e.1 - c ∉ bx r
    · exact ⟨e, p, (absurd · k)⟩

lemma line_const {φ : Site → ℝ} {k} (h : ∀ t, φ (update x k t + ee k) = φ (update x k t)) (t) : φ (update x k t) = φ x := by
  have : Periodic (fun t => φ (update x k t)) 1 := fun t => (congrArg φ (by ext; simp [update_apply, ee_apply]; omega)).trans (h t)
  simpa using (this.int_mul_eq t).trans (this.int_mul_eq (x k)).symm
lemma poincare (c : Site → Fin 3 → ℝ) (h : ∀ x i j, i ≠ j → c x i + c (x + ee i) j = c x j + c (x + ee j) i) (S : Finset (Fin 3)) :
    ∃ φ : Site → ℝ, ∀ i ∈ S, ∀ x, φ (x + ee i) = φ x + c x i := by
  have this (g : ℤ → ℝ) : ∃ F : ℤ → ℝ, ∀ t, F (t + 1) = F t + g t := ⟨fun t => ∑ s ∈ Ico 0 t, g s - ∑ s ∈ Ico t 0, g s, fun t => by
    --> g : ℤ → ℝ;  t : ℤ
    --> ⊢ (fun t => ∑ s ∈ Ico 0 t, g s - ∑ s ∈ Ico t 0, g s) (t + 1) = (fun t => ∑ s ∈ Ico 0 t, g s - ∑ s ∈ Ico t 0, g s) t + g t
    obtain l | l := le_or_gt 0 t
    --> l : 0 ≤ t
    · beta_reduce; rw [← insert_Ico_right_eq_Ico_add_one l, sum_insert (by simp)]; /-> ⊢ g t + ∑ x ∈ Ico 0 t, g x - ∑ s ∈ Ico (t + 1) 0, g s = ∑ s ∈ Ico 0 t, g s - ∑ s ∈ Ico t 0, g s + g t -/ simp [l, l.trans (lt_add_one t).le, add_comm]
    --> l : t < 0
    · simp [← insert_Ico_add_one_left_eq_Ico l, l.le, show t + 1 ≤ 0 from l]⟩
  choose F e using this
  --> F : (ℤ → ℝ) → ℤ → ℝ;  e : ∀ (g : ℤ → ℝ) (t : ℤ), F g (t + 1) = F g t + g t
  induction S using Finset.induction with
  --> ⊢ ∃ φ, ∀ i ∈ ∅, ∀ (x : Site), φ (x + ee i) = φ x + c x i
  | empty => simp
  | insert k S n ih =>
    --> k : Fin 3;  n : k ∉ S;  ih : ∃ φ, ∀ i ∈ S, ∀ (x : Site), φ (x + ee i) = φ x + c x i
    --> ⊢ ∃ φ, ∀ i ∈ insert k S, ∀ (x : Site), φ (x + ee i) = φ x + c x i
    obtain ⟨φ, p⟩ := ih
    --> φ : Site → ℝ;  p : ∀ i ∈ S, ∀ (x : Site), φ (x + ee i) = φ x + c x i
    refine ⟨fun x => φ x + F (fun t => c (update x k t) k + φ (update x k t) - φ (update x k t + ee k)) (x k), (forall_mem_insert ..).2 ⟨fun x => ?_, fun i m x => ?_⟩⟩
    --> x : Site
    --> ⊢ (fun x => φ x + F (fun t => c (update x k t) k + φ (update x k t) - φ (update x k t + ee k)) (x k)) (x + ee k) = (fun x => φ x + F (fun t => c (update x k t) k + φ (update x k t) - φ (update x k t + ee k)) (x k)) x + c x k
    · have this (t) : update (x + ee k) k t = update x k t := by ext; simp [update_apply, ee_apply]; /-> ⊢ (if x✝ = k then t else x x✝ + if x✝ = k then 1 else 0) = if x✝ = k then t else x x✝ -/ omega
      simp [this, ee_apply, e]; /-> ⊢ φ (x + ee k) + (… + (c x k + φ x - φ (x + ee k))) = … + c x k -/ ring
    --> i : Fin 3;  m : i ∈ S;  x : Site
    --> ⊢ (fun x => φ x + F (fun t => c (update x k t) k + φ (update x k t) - φ (update x k t + ee k)) (x k)) (x + ee i) = (fun x => φ x + F (fun t => c (update x k t) k + φ (update x k t) - φ (update x k t + ee k)) (x k)) x + c x i
    have n := ne_of_mem_of_not_mem m n
    --> n : i ≠ k
    have this (t) : update (x + ee i) k t = update x k t + ee i := by ext; simp [update_apply, ee_apply]; /-> ⊢ (if x✝ = k then t else x x✝ + if x✝ = i then 1 else 0) = (if x✝ = k then t else x x✝) + if x✝ = i then 1 else 0 -/ omega
    simp [this, ee_apply, n.symm, add_right_comm _ (ee i), p i m]
    --> ⊢ φ x + c x i + F (fun t => c (update x k t + ee i) k + (φ (update x k t) + c (update x k t) i) - (φ (update x k t + ee k) + c (update x k t + ee k) i)) (x k) = … + c x i
    rw [add_right_comm]; congr! 4 with t; /-> t : ℤ  ⊢ c (update x k t + ee i) k + (φ (update x k t) + c (update x k t) i) - (φ (update x k t + ee k) + c (update x k t + ee k) i) = c (update x k t) k + φ (update x k t) - φ (update x k t + ee k) -/ linarith [h (update x k t) i k n]

lemma outer_val {φ : Site → ℝ} {σ : Tor L → Col} (o : σ (pr x) = 0) (big : #(bx r) < #(clus (agr σ) (pr x)))
    (h : ∀ x d, φ (x + dv d) ≠ φ x → x ∈ bx r ∧ (σ (pr x) = 0 → σ (pr (x + dv d)) ≠ 0)) {z} (k : z ∉ bx r) : φ x = φ z := by
  have a (x : Site) (i) (e : ¬(-r ≤ x i ∧ x i ≤ r)) (k) (n : i ≠ k) : φ (update x k (r + 1)) = φ x :=
    line_const (fun t => by_contra fun c => e (by simpa [n] using mem_bx.1 (h _ (k, true) c).1 i)) _
  have b (x) (k : x ∉ bx r) : φ x = φ fun _ => r + 1 := by
    obtain ⟨i, e⟩ := not_forall.1 (mt mem_bx.2 k)
    --> i : Fin 3;  e : ¬(-↑r ≤ x i ∧ x i ≤ ↑r)
    rw [← a x i e (i + 1) (by omega), ← a (update x (i + 1) (r + 1)) (i + 1) (by simp) (i + 2) (by omega), ← a (update (update x (i + 1) (r + 1)) (i + 2) (r + 1)) (i + 2) (by simp) i (by omega)]
    --> ⊢ φ (update (update (update x (i + 1) (↑r + 1)) (i + 2) (↑r + 1)) i (↑r + 1)) = φ fun x => ↑r + 1
    congr 1; ext; simp only [update_apply]; /-> o : σ (pr x✝¹) = 0;  big : #(bx r) < #(clus (agr σ) (pr x✝¹))  ⊢ (if x✝ = i then ↑r + 1 else if x✝ = i + 2 then ↑r + 1 else if x✝ = i + 1 then ↑r + 1 else x x✝) = ↑r + 1 -/ omega
  --> b : ∀ x ∉ bx r, φ x = φ fun x => ↑r + 1
  by_contra c
  --> c : ¬φ x = φ z  ⊢ False
  have i (w) (e : φ w = φ x) : w ∈ bx r := by_contra fun n => c (by rw [← e, b _ n, b _ k])
  let s (u : Tor L) := σ u = 0 ∧ ∃ w, φ w = φ x ∧ pr w = u
  have st (u d) (e : σ u = σ (u + dv d)) : s u → s (u + dv d) := by
    rintro ⟨p, w, q, rfl⟩
    --> w : Site;  q : φ w = φ x;  e : σ (pr w) = σ (pr w + dv d);  p : σ (pr w) = 0  ⊢ s (pr w + dv d)
    exact ⟨e ▸ p, w + dv d, .trans (by_contra fun c => (h _ _ c).2 p (by simpa [← e])) q, by simp⟩
  refine big.not_ge ((card_le_card fun u m => ?_).trans (card_image_le (f := pr)))
  --> u : Tor L;  m : u ∈ clus (agr σ) (pr x)  ⊢ u ∈ image (⇑pr) (bx r)
  obtain ⟨_, w, p, q⟩ := ((mem_filter.1 m).2 s (forall_mem_image.2 fun e m => by
    --> e : Ed (ZMod L);  m : e ∈ {e | agr σ e = true}  ⊢ s (ed e).1 ↔ s (ed e).2
    rw [mem_filter_univ, agr, decide_eq_true_eq, tg] at m
    --> m : σ e.1 = σ (e.1 + ee e.2)
    exact ⟨st _ (e.2, true) m, by simpa [ed, tg] using st (tg e) (e.2, false) (by simp [tg, m])⟩)).1 ⟨o, x, rfl, rfl⟩
  --> left✝ : σ u = 0;  w : Site;  p : φ w = φ x;  q : pr w = u
  exact mem_image.2 ⟨w, i w p, q⟩

lemma enclosed {σ : Tor L → Col} (hn : ∀ x, n x ↔ σ (pr x) = 0) (o : ¬n 0) {j : ℕ} (i : n (-(j • ee 0)))
    (big : #(bx (r + j + 1)) < #(clus (agr σ) (pr (-(j • ee 0))))) : ∃ i < j, Far r (-((i + 1) • ee 0)) n ∨ Back i (-((i + 1) • ee 0)) n := by
  by_contra! no
  --> no : ∀ i < j, ¬Far r (-((i + 1) • ee 0)) n ∧ ¬Back i (-((i + 1) • ee 0)) n  ⊢ False
  let γ (b) := ∃ i < j, disc n (-((i + 1) • ee 0), 0, true) ∧ Rch n ⊤ (-((i + 1) • ee 0), 0, true) b
  have d (b) : γ b → disc n b := fun ⟨_, _, d, h⟩ => h.disc d
  have cl (b) (f : Dir) (e : f.1 ≠ b.2.1) : γ b → γ (next n b f) := fun ⟨i, l, d, h⟩ => ⟨i, l, d, h.tail ⟨trivial, f, e, rfl⟩⟩
  have bd (b) : γ b → b.1 ∈ bx (r + j) := fun ⟨i, l, d, h⟩ => mem_bx.2 fun k => by
    --> b : Face;  x✝ : γ b;  i : ℕ;  l : i < j;  d : disc n (-((i + 1) • ee 0), 0, true)
    --> h : Rch n ⊤ (-((i + 1) • ee 0), 0, true) b;  k : Fin 3  ⊢ -↑(r + j) ≤ b.1 k ∧ b.1 k ≤ ↑(r + j)
    have := mem_bx.1 (by_contra fun c => (no i l).1 ⟨_, _, d, h, c⟩) k
    --> this : -↑r ≤ (b.1 - -((i + 1) • ee 0)) k ∧ (b.1 - -((i + 1) • ee 0)) k ≤ ↑r
    simp [ee_apply] at this; /-> this : (-↑r ≤ b.1 k + if k = 0 then ↑i + 1 else 0) ∧ (b.1 k + if k = 0 then ↑i + 1 else 0) ≤ ↑r -/ omega
  obtain ⟨φ, p⟩ := poincare (fun x i => ind (γ (x, i, true)) - ind (γ (x + ee i, i, false))) (fun x i j e => by
    --> i✝ : n (-(j✝ • ee 0));  big : #(bx (r + j✝ + 1)) < #(clus (agr σ) (pr (-(j✝ • ee 0))))
    --> no : ∀ i < j✝, ¬Far r (-((i + 1) • ee 0)) n ∧ ¬Back i (-((i + 1) • ee 0)) n
    --> bd : ∀ (b : Face), γ b → b.1 ∈ bx (r + j✝);  x : Site;  i j : Fin 3;  e : i ≠ j
    --> ⊢ ind (γ (x, i, true)) - ind (γ (x + ee i, i, false)) + (ind (γ (x + ee i, j, true)) - ind (γ (x + ee i + ee j, j, false))) = ind (γ (x, j, true)) - ind (γ (x + ee j, j, false)) + (ind (γ (x + ee j, i, true)) - ind (γ (x + ee j + ee i, i, false)))
    have c (y s t) := And.intro (cl (y, i, s) (j, t) e.symm) (cl (y, j, t) (i, s) e)
    --> c : ∀ (y : Site) (s t : Bool), (γ (y, i, s) → γ (next n (y, i, s) (j, t))) ∧ (γ (y, j, t) → γ (next n (y, j, t) (i, s)))
    have c := And.intro (And.intro (c x true true) (c (x + ee i) false true)) (And.intro (c (x + ee j) true false) (c (x + ee i + ee j) false false))
    have d (y f) (h : ¬n y ∨ n (y + dv f)) : ¬γ (y, f) := fun k => by have := d _ k; unfold disc at this; clear * - this h; /-> y : Site;  f : Dir;  h : ¬n y ∨ n (y + dv f);  this : n (y, f).1 ∧ ¬n ((y, f).1 + dv (y, f).2)  ⊢ False -/ tauto
    have e1 : x + ee i + ee j + -ee i = x + ee j := by abel
    clear_value γ; clear * - c d e1
    by_cases p : n x <;> by_cases q : n (x + ee i) <;> by_cases r : n (x + ee j) <;> by_cases s : n (x + ee i + ee j) <;>
      simp [next, add_right_comm x (ee j) (ee i), e1, p, q, r, s, d] at c ⊢ <;> clear d e1 <;> grind [ind]) univ
  --> φ : Site → ℝ
  --> p : ∀ i ∈ univ, ∀ (x : Site), φ (x + ee i) = φ x + (ind (γ (x, i, true)) - ind (γ (x + ee i, i, false)))
  have p (x f) : φ (x + dv f) = φ x + (ind (γ (x, f)) - ind (γ (x + dv f, f.1, !f.2))) := by
    rcases f with ⟨i, _ | _⟩
    --> i : Fin 3
    --> ⊢ φ (x + dv (i, false)) = φ x + (ind (γ (x, i, false)) - ind (γ (x + dv (i, false), (i, false).1, !(i, false).2)))
    · have := p i (by simp) (x + -ee i); rw [neg_add_cancel_right] at this; simp; /-> this : φ x = φ (x + -ee i) + (ind (γ (x + -ee i, i, true)) - ind (γ (x, i, false)))  ⊢ φ (x + -ee i) = φ x + (ind (γ (x, i, false)) - ind (γ (x + -ee i, i, true))) -/ linarith
    --> i : Fin 3
    --> ⊢ φ (x + dv (i, true)) = φ x + (ind (γ (x, i, true)) - ind (γ (x + dv (i, true), (i, true).1, !(i, true).2)))
    · exact p i (by simp) x
  have e := outer_val (φ := φ) ((hn _).1 i) big (fun x f h => by
    --> x : Site;  f : Dir;  h : φ (x + dv f) ≠ φ x
    --> ⊢ x ∈ bx (r + j + 1) ∧ (σ (pr x) = 0 → σ (pr (x + dv f)) ≠ 0)
    obtain k | k : γ (x, f) ∨ γ (x + dv f, f.1, !f.2) := by by_contra! c; /-> c : ¬γ (x, f) ∧ ¬γ (x + dv f, f.1, !f.2)  ⊢ False -/ simp [p, c] at h
    · exact ⟨bx_mono (bd _ k), fun _ => mt (hn _).2 (d _ k).2⟩
    · exact ⟨by simpa using bx_step (bd _ k) (f.1, !f.2), fun e => absurd e (by simpa [hn] using (d _ k).2)⟩)
    (z := (r + j + 2) • ee 0) fun h => by simpa [ee_apply] using (mem_bx.1 h 0).2
  --> e : φ (-(j • ee 0)) = φ ((r + j + 2) • ee 0)
  have a (i) (l : i ≤ j) : φ (-(i • ee 0)) + ind (n (-(i • ee 0))) ≤ φ 0 := by
    induction i with
    --> i : n (-(j • ee 0));  l : 0 ≤ j  ⊢ φ (-(0 • ee 0)) + ind (n (-(0 • ee 0))) ≤ φ 0
    | zero => simp [o]
    | succ i ih =>
      --> ih : i ≤ j → φ (-(i • ee 0)) + ind (n (-(i • ee 0))) ≤ φ 0;  l : i + 1 ≤ j
      --> ⊢ φ (-((i + 1) • ee 0)) + ind (n (-((i + 1) • ee 0))) ≤ φ 0
      have e : -((i + 1) • ee 0) + dv (0, true) = -(i • ee 0 : Site) := by simp; /-> ⊢ -((↑i + 1) * ee 0) + ee 0 = -(↑i * ee 0) -/ ring
      have u : disc n _ → γ (-((i + 1) • ee 0), 0, true) := (⟨i, l, ·, .refl⟩)
      --> u : disc n (-((i + 1) • ee 0), 0, true) → γ (-((i + 1) • ee 0), 0, true)
      refine le_trans ?_ (ih (by omega)); rw [← e, p]
      --> ⊢ … ≤ φ (-((i + 1) • ee 0)) + (ind (γ (-((i + 1) • ee 0), 0, true)) - ind (γ (-((i + 1) • ee 0) + dv (0, true), (0, true).1, !(0, true).2))) + ind (n (-((i + 1) • ee 0) + dv (0, true)))
      generalize -((i + 1) • ee 0 : Site) = x at u
      --> x : Site;  u : disc n (x, 0, true) → γ (x, 0, true)
      --> ⊢ φ x + ind (n x) ≤ φ x + (ind (γ (x, 0, true)) - ind (γ (x + dv (0, true), (0, true).1, !(0, true).2))) + ind (n (x + dv (0, true)))
      have v := d (x + ee 0, 0, false)
      --> v : γ (x + ee 0, 0, false) → disc n (x + ee 0, 0, false)
      simp [disc] at u v ⊢; clear_value γ; clear * - u v; /-> u : n x → ¬n (x + ee 0) → γ (x, 0, true);  v : γ (x + ee 0, 0, false) → n (x + ee 0) ∧ ¬n x  ⊢ φ x + ind (n x) ≤ φ x + (ind (γ (x, 0, true)) - ind (γ (x + ee 0, 0, false))) + ind (n (x + ee 0)) -/ grind [ind]
  have b (t : ℕ) : φ 0 ≤ φ (t • ee 0) := by
    induction t with
    --> ⊢ φ 0 ≤ φ (0 • ee 0)
    | zero => simp
    | succ t ih =>
      --> ih : φ 0 ≤ φ (t • ee 0)  ⊢ φ 0 ≤ φ ((t + 1) • ee 0)
      rw [succ_nsmul, ← dv_true, p, ind_neg (p := γ (_ + _, _)), sub_zero]
      --> ⊢ φ 0 ≤ φ (t • dv (0, true)) + ind (γ (t • dv (0, true), 0, true))
      · exact le_add_of_le_of_nonneg ih (by simp)
      --> ⊢ ¬γ (t • dv (0, true) + dv (0, true), (0, true).1, !(0, true).2)
      exact fun ⟨i, l, d, h⟩ => (no i l).2 ⟨d, _, h, t + i + 2, by omega, by simp; /-> x✝ : γ (t • dv (0, true) + dv (0, true), (0, true).1, !(0, true).2);  i : ℕ;  l : i < j;  d : disc n (-((i + 1) • ee 0), 0, true);  h : Rch n ⊤ (-((i + 1) • ee 0), 0, true) (t • dv (0, true) + dv (0, true), (0, true).1, !(0, true).2)  ⊢ ↑t * ee 0 + ee 0 + (↑i + 1) * ee 0 = (↑t + ↑i + 2) * ee 0 -/ ring⟩
  linarith [a j le_rfl, b (r + j + 2), ind_pos i]

def Adm (J z : ℝ) (ν : ι → ℝ) (n : ι → Pt R → Prop) (A : Finset (Pt R)) : Prop :=
  (∀ i, 0 ≤ ν i) ∧ ∀ I ⊆ A, ∀ a, ∑ i, ν i * (ind (∀ x ∈ I, n i x) * Real.exp (J * shA A a fun x => ind (n i x))) ≤ z ^ #I
lemma sh_push {A : Finset (Pt R)} {B : Finset Site} (φ : Site → Pt R) (e : ∀ x i, φ (x + ee i) = φ x + ee i) (inj : Set.InjOn φ B)
    (s : ∀ x ∈ B, φ x ∈ A) (a) : ∃ a', ∀ n, shA A a' n = shA B a fun x => n (φ x) := by
  refine ⟨fun f => ∑ e ∈ IE B with (φ e.1, e.2) = f, a e, fun n => ?_⟩
  --> n : Pt R → ℝ  ⊢ shA A (fun f => ∑ e ∈ IE B with (φ e.1, e.2) = f, a e) n = shA B a fun x => n (φ x)
  have : Set.InjOn (fun e : Ed ℤ => (φ e.1, e.2)) (IE B) := fun e p f q k => by simp [IE] at p q k; /-> e f : Ed ℤ;  p : e.1 ∈ B ∧ tg e ∈ B;  q : f.1 ∈ B ∧ tg f ∈ B;  k : φ e.1 = φ f.1 ∧ e.2 = f.2  ⊢ e = f -/ exact Prod.ext (inj p.1 q.1 k.1) k.2
  refine (sum_of_injOn _ this (fun f => ?_) (fun f _ h => ?_) fun f h => ?_).symm
  --> f : Ed ℤ  ⊢ f ∈ ↑(IE B) → (φ f.1, f.2) ∈ ↑(IE A)
  · simp only [IE, mem_coe, mem_filter]; /-> ⊢ f ∈ B ×ˢ univ ∧ tg f ∈ B → (φ f.1, f.2) ∈ A ×ˢ univ ∧ tg (φ f.1, f.2) ∈ A -/ simp +contextual [tg, ← e, s]
  --> f : Pt R × Fin 3;  x✝ : f ∈ IE A;  h : f ∉ (fun e => (φ e.1, e.2)) '' ↑(IE B)
  --> ⊢ 2 * … f * (n f.1 - n (tg f)) - (fun f => ∑ e ∈ IE B with (φ e.1, e.2) = f, a e) f ^ 2 = 0
  · dsimp only; rw [filter_false_of_mem fun e p q => h ⟨e, p, q⟩]; /-> ⊢ (2 * ∑ e ∈ ∅, a e) * (n f.1 - n (tg f)) - (∑ e ∈ ∅, a e) ^ 2 = 0 -/ simp
  --> f : Ed ℤ;  h : f ∈ IE B
  --> ⊢ 2 * a f * ((fun x => n (φ x)) f.1 - (fun x => n (φ x)) (tg f)) - a f ^ 2 = 2 * … (φ f.1, f.2) * (n (φ f.1, f.2).1 - n (tg (φ f.1, f.2))) - (fun f => ∑ e ∈ IE B with (φ e.1, e.2) = f, a e) (φ f.1, f.2) ^ 2
  · dsimp only; rw [filter_congr fun e p => this.eq_iff p h]; /-> ⊢ 2 * a f * (n (φ f.1) - n (φ (tg f))) - a f ^ 2 = (2 * ∑ e ∈ IE B with e = f, a e) * (n (φ f.1) - n (tg (φ f.1, f.2))) - (∑ e ∈ IE B with e = f, a e) ^ 2 -/ simp [sum_filter, h, tg, e]
variable {J z ζ : ℝ} {ν : ι → ℝ}
lemma Adm.push {n} {A : Finset (Pt R)} (h : Adm J z ν n A) {B : Finset Site} (φ : Site → Pt R) (e : ∀ x i, φ (x + ee i) = φ x + ee i)
    (inj : Set.InjOn φ B) (s : ∀ x ∈ B, φ x ∈ A) : Adm J z ν (fun i x => n i (φ x)) B := ⟨h.1, fun I k a => by
  --> ⊢ ∑ i, ν i * (ind (∀ x ∈ I, (fun i x => n i (φ x)) i x) * Real.exp (J * shA B a fun x => ind ((fun i x => n i (φ x)) i x))) ≤ z ^ #I
  obtain ⟨b, p⟩ := sh_push φ e inj s a
  --> b : Ed R → ℝ;  p : ∀ (n : Pt R → ℝ), shA A b n = shA B a fun x => n (φ x)
  simpa [p, card_image_of_injOn (inj.mono k)] using h.2 (I.image φ) (by grind) b⟩
def Sup (J z : ℝ) (Λ : (Site → Prop) → ℝ) (ζ : ℝ) : Prop :=
  ∀ (ι : Type) [Fintype ι] (ν : ι → ℝ) n, Adm J z ν n Wn → ∑ i, ν i * Λ (n i) ≤ ζ
lemma Adm.split {n} {A B : Finset Site} (h : Adm J z ν n A) (z0 : 0 < z) (ζ0 : 0 < ζ) (s : B ⊆ A) (p : ι → Prop)
    (k : ∀ ν, Adm J z ν n B → ∑ i, ν i * ind (p i) ≤ ζ) : Adm J z (fun i => ν i * ind (p i) / ζ) n (A \ B) := by
  refine ⟨fun i => by have := h.1 i; positivity, fun I t a => ?_⟩
  --> I : Finset (Pt ℤ);  t : I ⊆ A \ B;  a : Ed ℤ → ℝ
  --> ⊢ ∑ i, (fun i => ν i * ind (p i) / ζ) i * (ind (∀ x ∈ I, n i x) * Real.exp (J * shA (A \ B) a fun x => ind (n i x))) ≤ z ^ #I
  have := k (fun i => ν i * (ind (∀ x ∈ I, n i x) * Real.exp (J * shA (A \ B) a fun x => ind (n i x))) / z ^ #I)
    ⟨fun i => by have := h.1 i; positivity, fun I' t' b => ?_⟩
  --> this : ∑ i, ν i * (ind (∀ x ∈ I, n i x) * Real.exp (J * shA (A \ B) a fun x => ind (n i x))) / z ^ #I * ind (p i) ≤ ζ
  · simp only [div_mul_eq_mul_div, ← sum_div, mul_right_comm _ (ind (p _))] at this ⊢
    --> this : (∑ i, … * ind (p i)) / z ^ #I ≤ ζ  ⊢ (∑ i, ν i * … * ind (p i)) / ζ ≤ z ^ #I
    rwa [div_le_comm₀ ζ0 (by positivity)]
  --> I' : Finset (Pt ℤ);  t' : I' ⊆ B;  b : Ed ℤ → ℝ
  --> ⊢ ∑ i, (fun i => ν i * … / z ^ #I) i * (ind (∀ x ∈ I', n i x) * Real.exp (J * shA B b fun x => ind (n i x))) ≤ z ^ #I'
  have := h.2 (I ∪ I') (by grind) fun e => if e ∈ IE B then b e else if e ∈ IE (A \ B) then a e else 0
  --> this : ∑ i, ν i * (ind (∀ x ∈ I ∪ I', n i x) * Real.exp (J * shA A (fun e => if e ∈ IE B then b e else if e ∈ IE (A \ B) then a e else 0) fun x => ind (n i x))) ≤ z ^ #(I ∪ I')
  rw [card_union_of_disjoint (sdiff_disjoint.mono t t'), pow_add, ← div_le_iff₀' (by positivity), sum_div] at this
  --> this : ∑ i, … / z ^ #I ≤ z ^ #I'
  refine le_of_eq_of_le (sum_congr rfl fun i _ => ?_) this
  --> i : ι;  x✝ : i ∈ univ
  --> ⊢ … = ν i * (ind (∀ x ∈ I ∪ I', n i x) * Real.exp (J * shA A (fun e => if e ∈ IE B then b e else if e ∈ IE (A \ B) then a e else 0) fun x => ind (n i x))) / z ^ #I
  let m (x) := ind (n i x)
  have u {B} (s : B ⊆ A) : IE B = IE A ∩ IE B := by unfold IE; clear * - s; /-> ⊢ {e ∈ B ×ˢ univ | tg e ∈ B} = {e ∈ A ×ˢ univ | tg e ∈ A} ∩ {e ∈ B ×ˢ univ | tg e ∈ B} -/ grind
  suffices e : shA A (fun e => if e ∈ IE B then b e else if e ∈ IE (A \ B) then a e else 0) m = shA (A \ B) a m + shA B b m by
    --> e : shA A (fun e => if e ∈ IE B then b e else if e ∈ IE (A \ B) then a e else 0) m = shA (A \ B) a m + shA B b m
    rw [e, forall_mem_union, ind_and, mul_add, Real.exp_add]; /-> ⊢ … = ν i * (ind (∀ a ∈ I, n i a) * ind (∀ a ∈ I', n i a) * (Real.exp (J * shA (A \ B) a m) * Real.exp (J * shA B b m))) / z ^ #I -/ ring
  conv_rhs => rw [shA, shA, u s, u sdiff_subset, ← sum_ite_mem, ← sum_ite_mem, ← sum_add_distrib]
  --> ⊢ … = ∑ x ∈ IE A, ((if x ∈ IE (A \ B) then 2 * a x * (m x.1 - m (tg x)) - a x ^ 2 else 0) + if x ∈ IE B then 2 * b x * (m x.1 - m (tg x)) - b x ^ 2 else 0)
  refine sum_congr rfl fun e _ => ?_
  --> e : Ed ℤ;  x✝ : e ∈ IE A
  --> ⊢ 2 * … e * (m e.1 - m (tg e)) - (fun e => if e ∈ IE B then b e else if e ∈ IE (A \ B) then a e else 0) e ^ 2 = (if e ∈ IE (A \ B) then 2 * a e * (m e.1 - m (tg e)) - a e ^ 2 else 0) + if e ∈ IE B then 2 * b e * (m e.1 - m (tg e)) - b e ^ 2 else 0
  dsimp only; split_ifs with a b <;> simp
  --> this : ∑ i, ν i * (ind (∀ x ∈ I ∪ I', n i x) * Real.exp (J * shA A (fun e => if e ∈ IE B then b✝ e else if e ∈ IE (A \ B) then a✝ e else 0) fun x => ind (n i x))) / z ^ #I ≤ z ^ #I'
  --> a : e ∈ IE B;  b : e ∈ IE (A \ B)  ⊢ 2 * a✝ e * (m e.1 - m (tg e)) - a✝ e ^ 2 = 0
  simp [IE] at a b; /-> a : e.1 ∈ B ∧ tg e ∈ B;  b : (e.1 ∈ A ∧ e.1 ∉ B) ∧ tg e ∈ A ∧ tg e ∉ B -/ exact absurd a.1 b.1.2

lemma peierls (z0 : 0 < z) (ζ0 : 0 < ζ) (ζ1 : ζ ≤ 1 / 25000) (S : Sup J z (fun n => ind (Far 15 c0 n)) ζ) {n A} (h : Adm J z ν n A) (k)
    (f : F c) (s : ∀ c, F c → ∀ x, x - c ∈ bx 15 → x ∈ A) :
    ∑ i, ν i * ind (∃ d b, disc (n i) (c, d) ∧ Rch (n i) F (c, d) b ∧ b.1 - c ∉ bx (15 + 31 * k)) ≤ ζ * (15 / 16) ^ k := by
  have base {c ν A} (h : Adm J z ν n A) (s : ∀ x, x - c ∈ bx 15 → x ∈ A) : ∑ i, ν i * ind (Far 15 c (n i)) ≤ ζ :=
    (sum_le_sum fun i _ => mul_le_mul_of_nonneg_left (ind_mono Far.shift) (h.1 i)).trans (S _ _ _ (h.push (c - c0 + ·) (by simp [add_assoc])
      (add_right_injective _).injOn fun x m => s _ (mem_bx.2 fun i => by have := mem_Wn.1 m i; simp [c0]; /-> h✝ : Adm J z ν✝ n A✝;  f : F c✝;  s✝ : ∀ (c : Site), F c → ∀ (x : Site), x - c ∈ bx 15 → x ∈ A✝;  s : ∀ (x : Pt ℤ), x - c ∈ bx 15 → x ∈ A;  x : Site;  m : x ∈ Wn;  i : Fin 3;  this : -0 ≤ x i ∧ x i ≤ 30 + 0  ⊢ c i ≤ c i - 15 + x i + 15 ∧ c i - 15 + x i ≤ 15 + c i -/ omega)))
  induction k generalizing ν A F c with
  | zero =>
    --> ⊢ ∑ i, ν i * ind (∃ d b, disc (n i) (c, d) ∧ Rch (n i) F (c, d) b ∧ b.1 - c ∉ bx (15 + 31 * 0)) ≤ ζ * (15 / 16) ^ 0
    exact (sum_le_sum fun i _ => mul_le_mul_of_nonneg_left (ind_mono (q := Far 15 c (n i)) fun ⟨d, b, p, q, r⟩ => ⟨d, b, p, q.top, r⟩) (h.1 i)).trans
      (by simpa using base h (s c f))
  | succ k ih =>
    --> ih : ∀ {F : Site → Prop} {c : Site} {ν : ι → ℝ} {A : Finset (Pt ℤ)}, Adm J z ν n A → F c → (∀ (c : Site), F c → ∀ (x : Site), x - c ∈ bx 15 → x ∈ A) → ∑ i, ν i * ind (∃ d b, disc (n i) (c, d) ∧ Rch (n i) F (c, d) b ∧ b.1 - c ∉ bx (15 + 31 * k)) ≤ ζ * (15 / 16) ^ k
    --> ⊢ ∑ i, ν i * ind (∃ d b, disc (n i) (c, d) ∧ Rch (n i) F (c, d) b ∧ b.1 - c ∉ bx (15 + 31 * (k + 1))) ≤ ζ * (15 / 16) ^ (k + 1)
    have h' := h.split z0 ζ0 (filter_subset (· - c ∈ bx 15) A) _ fun ν h => base h fun x m => mem_filter.2 ⟨s c f x m, m⟩
    --> h' : Adm J z (fun i => ν i * ind (Far 15 c (n i)) / ζ) n (A \ {x ∈ A | x - c ∈ bx 15})
    let G (x) := F x ∧ x - c ∉ bx 30
    let p (i c) := ∃ d b, disc (n i) (c, d) ∧ Rch (n i) G (c, d) b ∧ b.1 - c ∉ bx (15 + 31 * k)
    trans ∑ i, ν i * ∑ v ∈ bx 31 \ bx 30 with G (v + c), ind (Far 15 c (n i) ∧ p i (v + c))
    --> ⊢ … ≤ ∑ i, ν i * ∑ v ∈ bx 31 \ bx 30 with G (v + c), ind (Far 15 c (n i) ∧ p i (v + c))
    · refine sum_le_sum fun i _ => mul_le_mul_of_nonneg_left (ind_le_sum _ _ fun ⟨d, b, p, q, r⟩ => ?_) (h.1 i)
      --> i : ι;  x✝¹ : i ∈ univ
      --> x✝ : ∃ d b, disc (n i) (c, d) ∧ Rch (n i) F (c, d) b ∧ b.1 - c ∉ bx (15 + 31 * (k + 1));  d : Dir
      --> b : Face;  p : disc (n i) (c, d);  q : Rch (n i) F (c, d) b;  r : b.1 - c ∉ bx (15 + 31 * (k + 1))
      --> ⊢ ∃ i_1 ∈ {v ∈ bx 31 \ bx 30 | G (v + c)}, Far 15 c (n i) ∧ p✝ i (i_1 + c)
      obtain ⟨e, t, u, v, w⟩ := q.last (c := c) (by simp [mem_bx]) fun m => r (bx_mono m)
      --> e : Face;  t : Rch (n i) F (c, d) e;  u : F e.1;  v : e.1 - c ∈ bx 31 \ bx 30
      --> w : Rch (n i) (fun x => F x ∧ x - c ∉ bx 30) e b
      refine ⟨e.1 - c, ?_⟩
      --> ⊢ e.1 - c ∈ {v ∈ bx 31 \ bx 30 | G (v + c)} ∧ Far 15 c (n i) ∧ p✝ i (e.1 - c + c)
      rw [mem_filter, sub_add_cancel]
      --> ⊢ (e.1 - c ∈ bx 31 \ bx 30 ∧ G e.1) ∧ Far 15 c (n i) ∧ p✝ i e.1
      refine ⟨⟨v, u, (Finset.mem_sdiff.1 v).2⟩, ⟨d, b, p, q.top, fun m => r (bx_mono m)⟩, e.2, b, t.disc p, w, fun m => r (mem_bx.2 fun i => ?_)⟩
      --> x✝¹ : i✝ ∈ univ
      --> x✝ : ∃ d b, disc (n i✝) (c, d) ∧ Rch (n i✝) F (c, d) b ∧ b.1 - c ∉ bx (15 + 31 * (k + 1))
      --> p : disc (n i✝) (c, d);  q : Rch (n i✝) F (c, d) b;  t : Rch (n i✝) F (c, d) e
      --> w : Rch (n i✝) (fun x => F x ∧ x - c ∉ bx 30) e b;  m : b.1 - e.1 ∈ bx (15 + 31 * k);  i : Fin 3
      --> ⊢ -↑(15 + 31 * (k + 1)) ≤ (b.1 - c) i ∧ (b.1 - c) i ≤ ↑(15 + 31 * (k + 1))
      have a := mem_bx.1 m i; have b := mem_bx.1 (Finset.mem_sdiff.1 v).1 i
      --> q : Rch (n i✝) F (c, d) b✝;  r : b✝.1 - c ∉ bx (15 + 31 * (k + 1))
      --> w : Rch (n i✝) (fun x => F x ∧ x - c ∉ bx 30) e b✝;  m : b✝.1 - e.1 ∈ bx (15 + 31 * k)
      --> a : -↑(15 + 31 * k) ≤ (b✝.1 - e.1) i ∧ (b✝.1 - e.1) i ≤ ↑(15 + 31 * k)
      --> b : -↑31 ≤ (e.1 - c) i ∧ (e.1 - c) i ≤ ↑31
      --> ⊢ -↑(15 + 31 * (k + 1)) ≤ (b✝.1 - c) i ∧ (b✝.1 - c) i ≤ ↑(15 + 31 * (k + 1))
      simp at a b ⊢; /-> a : -(31 * ↑k) ≤ b✝.1 i - e.1 i + 15 ∧ b✝.1 i ≤ 15 + 31 * ↑k + e.1 i;  b : c i ≤ e.1 i + 31 ∧ e.1 i ≤ 31 + c i  ⊢ -(31 * (↑k + 1)) ≤ b✝.1 i - c i + 15 ∧ b✝.1 i ≤ 15 + 31 * (↑k + 1) + c i -/ omega
    --> ⊢ ∑ i, ν i * ∑ v ∈ bx 31 \ bx 30 with G (v + c), ind (Far 15 c (n i) ∧ p i (v + c)) ≤ ζ * (15 / 16) ^ (k + 1)
    simp only [mul_sum]; rw [sum_comm]
    --> ⊢ ∑ y ∈ bx 31 \ bx 30 with G (y + c), ∑ x, ν x * ind (Far 15 c (n x) ∧ p x (y + c)) ≤ ζ * (15 / 16) ^ (k + 1)
    grw [sum_le_card_nsmul _ _ (ζ * (15 / 16) ^ k * ζ), card_filter_le, card_sdiff_of_subset (show bx 30 ⊆ bx 31 from fun _ m => bx_mono m), card_bx, card_bx]
    --> ⊢ ((2 * 31 + 1) ^ 3 - (2 * 30 + 1) ^ 3) • (ζ * (15 / 16) ^ k * ζ) ≤ ζ * (15 / 16) ^ (k + 1)
    · simp [pow_succ]; field_simp; /-> ⊢ 23066 * ζ * 16 ≤ 15 -/ linarith
    --> ⊢ ∀ x ∈ {v ∈ bx 31 \ bx 30 | G (v + c)}, ∑ x_1, ν x_1 * ind (Far 15 c (n x_1) ∧ p x_1 (x + c)) ≤ ζ * (15 / 16) ^ k * ζ
    intro v m
    --> v : Site;  m : v ∈ {v ∈ bx 31 \ bx 30 | G (v + c)}
    --> ⊢ ∑ x, ν x * ind (Far 15 c (n x) ∧ p x (v + c)) ≤ ζ * (15 / 16) ^ k * ζ
    have := ih (F := G) h' (mem_filter.1 m).2 fun e g x m => Finset.mem_sdiff.2 ⟨s e g.1 x m, fun k => g.2 (mem_bx.2 fun i => by
      --> ih : ∀ {F : Site → Prop} {c : Site} {ν : ι → ℝ} {A : Finset (Pt ℤ)}, Adm J z ν n A → F c → … → ∑ i, ν i * ind (∃ d b, disc (n i) (c, d) ∧ Rch (n i) F (c, d) b ∧ b.1 - c ∉ bx (15 + 31 * k✝)) ≤ ζ * (15 / 16) ^ k✝
      --> e : Site;  g : G e;  x : Site;  m : x - e ∈ bx 15;  k : x ∈ {x ∈ A | x - c ∈ bx 15};  i : Fin 3
      --> ⊢ -↑30 ≤ (e - c) i ∧ (e - c) i ≤ ↑30
      have a := mem_bx.1 m i; have b := mem_bx.1 (mem_filter.1 k).2 i
      --> a : -↑15 ≤ (x - e) i ∧ (x - e) i ≤ ↑15;  b : -↑15 ≤ (x - c) i ∧ (x - c) i ≤ ↑15
      simp at a b ⊢; /-> a : e i ≤ x i + 15 ∧ x i ≤ 15 + e i;  b : c i ≤ x i + 15 ∧ x i ≤ 15 + c i  ⊢ c i ≤ e i + 30 ∧ e i ≤ 30 + c i -/ omega)⟩
    --> this : ∑ i, ν i * ind (Far 15 c (n i)) / ζ * ind (∃ d b, disc (n i) (v + c, d) ∧ Rch (n i) G (v + c, d) b ∧ b.1 - (v + c) ∉ bx (15 + 31 * k)) ≤ ζ * (15 / 16) ^ k
    simpa only [div_mul_eq_mul_div, ← sum_div, div_le_iff₀ ζ0, ind_and, ← mul_assoc] using this

lemma EP_lift {y h} (v : Site) (Λ : (Site → Prop) → ℝ) : EP L y h (fun σ => Λ fun x => σ (pr (v + x)) = 0) = EP L y h fun σ => Λ fun x => σ (pr x) = 0 := by
  simpa using EP_shift (pr v : Tor L) fun σ => Λ fun x => σ (pr x) = 0

theorem magnetized {β ξ} (b : 0 ≤ β) (y2 : Real.exp β ≤ 4) (o : Problem.Ordered β) (hz : 1 / 30 * (30 / (Real.exp β + 29) * Real.exp β) ^ 3 < z)
    (S : Sup (Real.log (ww (Real.exp β)) / 2) z (fun n => ind (Far 15 c0 n)) (1 / 25000))
    (S' : Sup (Real.log (ww (Real.exp β)) / 2) z (fun n => ∑ j ∈ range 15, ind (Back j c0 n)) ξ) :
    ∀ᶠ h in 𝓝[>] 1, ∀ᶠ L in atTop, ∀ [Lg L], 0.98 - ξ ≤ m0 L (Real.exp β) h := by
  obtain ⟨K, pc⟩ := percolates b o (ε := 1e-5) (by positivity)
  --> K : ℕ
  --> pc : ∀ (R : ℕ), ∀ᶠ (h : ℝ) in 𝓝[>] 1, ∀ᶠ (L : ℕ) in atTop, ∀ [inst : Lg L] (s : Finset (Tor L)), K ≤ #s → (EP L (Real.exp β) h fun σ => ind (Small R s σ (agr σ))) ≤ 1e-5
  have y1 := Real.one_le_exp b
  --> y1 : 1 ≤ Real.exp β
  generalize Real.exp β = y at *
  --> y : ℝ;  y2 : y ≤ 4;  hz : 1 / 30 * (30 / (y + 29) * y) ^ 3 < z
  --> S : Sup (Real.log (ww y) / 2) z (fun n => ind (Far 15 c0 n)) (1 / 25000)
  --> S' : Sup (Real.log (ww y) / 2) z (fun n => ∑ j ∈ range 15, ind (Back j c0 n)) ξ
  --> pc : ∀ (R : ℕ), ∀ᶠ (h : ℝ) in 𝓝[>] 1, ∀ᶠ (L : ℕ) in atTop, ∀ [inst : Lg L] (s : Finset (Tor L)), K ≤ #s → (EP L y h fun σ => ind (Small R s σ (agr σ))) ≤ 1e-5
  --> y1 : 1 ≤ y  ⊢ ∀ᶠ (h : ℝ) in 𝓝[>] 1, ∀ᶠ (L : ℕ) in atTop, ∀ [inst : Lg L], 0.98 - ξ ≤ m0 L y h
  obtain ⟨k, hk⟩ := (((tendsto_pow_atTop_nhds_zero_of_lt_one (r := (15 / 16 : ℝ)) (by norm_num) (by norm_num)).const_mul (K : ℝ)).eventually_le_const
    (u := 1) (by simp)).exists
  --> k : ℕ;  hk : ↑K * (15 / 16) ^ k ≤ 1
  have : ContinuousAt (fun h => h / (h + 29) * (30 * h / (y + 29) * y) ^ 3) 1 := by fun_prop (disch := positivity)
  filter_upwards [pc #(bx (15 + 31 * k + K + 1)), self_mem_nhdsWithin, nhdsWithin_le_nhds (this.eventually_le_const (u := z) (by norm_num; exact hz))] with h pc h1 zz
  --> h : ℝ
  --> pc : ∀ᶠ (L : ℕ) in atTop, ∀ [inst : Lg L] (s : Finset (Tor L)), K ≤ #s → (EP L y h fun σ => ind (Small (#(bx (15 + 31 * k + K + 1))) s σ (agr σ))) ≤ 1e-5
  --> h1 : h ∈ Set.Ioi 1;  zz : h / (h + 29) * (30 * h / (y + 29) * y) ^ 3 ≤ z
  filter_upwards [pc, eventually_gt_atTop (100 * (k + K + 1))] with L pc l hL
  --> L : ℕ
  --> pc : ∀ [inst : Lg L] (s : Finset (Tor L)), K ≤ #s → (EP L y h fun σ => ind (Small (#(bx (15 + 31 * k + K + 1))) s σ (agr σ))) ≤ 1e-5
  --> l : 100 * (k + K + 1) < L;  hL : Lg L
  have h1 : 1 ≤ h := le_of_lt h1
  have A {r} (l : 2 * r < L) : Adm (Real.log (ww y) / 2) z (pw (L := L) y h) (fun σ x => σ (pr x) = 0) (bx r) :=
    Adm.push (A := univ) (n := fun (σ : Tor L → Col) x => σ x = 0) ⟨pw0 y1 h1, fun I _ a => by simpa [shA, IE, sh, EP] using potts_gd y1 y2 h1 zz I a⟩ pr (by simp) (bx_def r ▸ box_inj l) (by simp)
  have far (j) (e : j ≤ k + K) : EP L y h (fun σ => ind (Far (15 + 31 * j) c0 fun x => σ (pr x) = 0)) ≤ 1 / 25000 * (15 / 16) ^ j := by
    refine (EP_mono y1 h1 fun σ => ind_mono fun h => ?_).trans (peierls (c := c0) (F := (· - c0 ∈ bx (15 + 31 * j + 1)))
      (hz.trans' (by positivity)) (by simp) le_rfl S (@A (46 + 31 * j) (by omega)) j (by simp [mem_bx]; omega) fun c p x q => mem_bx.2 fun i => ?_)
    --> pc✝ : ∀ᶠ (L : ℕ) in atTop, ∀ [inst : Lg L] (s : Finset (Tor L)), K ≤ #s → (EP L y h✝ fun σ => ind (Small (#(bx (15 + 31 * k + K + 1))) s σ (agr σ))) ≤ 1e-5
    --> h1✝ : h✝ ∈ Set.Ioi 1;  zz : h✝ / (h✝ + 29) * (30 * h✝ / (y + 29) * y) ^ 3 ≤ z
    --> pc : ∀ [inst : Lg L] (s : Finset (Tor L)), K ≤ #s → (EP L y h✝ …) ≤ 1e-5;  h1 : 1 ≤ h✝
    --> A : ∀ {r : ℕ}, 2 * r < L → Adm (Real.log (ww y) / 2) z (pw y h✝) (fun σ x => σ (pr x) = 0) (bx r)
    --> σ : Tor L → Col;  h : Far (15 + 31 * j) c0 fun x => σ (pr x) = 0
    --> ⊢ ∃ d b, disc (fun x => σ (pr x) = 0) (c0, d) ∧ Rch (fun x => σ (pr x) = 0) (fun x => x - c0 ∈ bx (15 + 31 * j + 1)) (c0, d) b ∧ b.1 - c0 ∉ bx (15 + 31 * j)
    · obtain ⟨d, b, p, q, r⟩ := h
      --> h : ℝ;  zz : h / (h + 29) * (30 * h / (y + 29) * y) ^ 3 ≤ z
      --> pc : ∀ [inst : Lg L] (s : Finset (Tor L)), K ≤ #s → (EP L y h …) ≤ 1e-5;  h1 : 1 ≤ h
      --> A : ∀ {r : ℕ}, 2 * r < L → Adm (Real.log (ww y) / 2) z (pw y h) (fun σ x => σ (pr x) = 0) (bx r)
      --> d : Dir;  b : Face;  p : disc (fun x => σ (pr x) = 0) (c0, d)
      --> q : Rch (fun x => σ (pr x) = 0) ⊤ (c0, d) b;  r : b.1 - c0 ∉ bx (15 + 31 * j)
      obtain ⟨e, u, v⟩ := q.first (c := c0) (r := 15 + 31 * j)
      --> e : Face;  u : Rch (fun x => σ (pr x) = 0) (fun x => x - c0 ∈ bx (15 + 31 * j + 1)) (c0, d) e
      --> v : e.1 - c0 ∈ bx (15 + 31 * j) → e = b
      exact ⟨d, e, p, u, fun m => r (v m ▸ m)⟩
    --> c : Site;  p : c - c0 ∈ bx (15 + 31 * j + 1);  x : Site;  q : x - c ∈ bx 15;  i : Fin 3
    --> ⊢ -↑(46 + 31 * j) ≤ x i ∧ x i ≤ ↑(46 + 31 * j)
    have a := mem_bx.1 p i; have b := mem_bx.1 q i
    --> a : -↑(15 + 31 * j + 1) ≤ (c - c0) i ∧ (c - c0) i ≤ ↑(15 + 31 * j + 1)
    --> b : -↑15 ≤ (x - c) i ∧ (x - c) i ≤ ↑15
    simp [c0] at a b; /-> a : -(31 * ↑j) ≤ 1 + (c i - 15) + 15 ∧ c i ≤ 15 + 31 * ↑j + 1 + 15;  b : c i ≤ x i + 15 ∧ x i ≤ 15 + c i -/ omega
  have bk (j) (e : j ≤ K) : ∑ i ∈ range (15 + 31 * j), EP L y h (fun σ => ind (Back i c0 fun x => σ (pr x) = 0)) ≤ ξ + 31 * 16 / 25000 * (1 - (15 / 16) ^ j) := by
    induction j with
    | zero =>
      --> e : 0 ≤ K  ⊢ (∑ i ∈ range (15 + 31 * 0), …) ≤ ξ + 31 * 16 / 25000 * (1 - (15 / 16) ^ 0)
      rw [← EP_sum]
      --> ⊢ (EP L y h fun σ => ∑ i ∈ range (15 + 31 * 0), …) ≤ …
      exact (S' _ _ _ ((@A 30 (by omega)).push id (by simp) (Set.injOn_id _) fun x m => mem_bx.2 fun i => by have := mem_Wn.1 m i; simp; omega)).trans (by simp)
    | succ j ih =>
      --> ih : j ≤ K → (∑ i ∈ range (15 + 31 * j), EP L y h fun σ => ind (Back i c0 fun x => σ (pr x) = 0)) ≤ ξ + 31 * 16 / 25000 * (1 - (15 / 16) ^ j)
      --> e : j + 1 ≤ K
      --> ⊢ (∑ i ∈ range (15 + 31 * (j + 1)), …) ≤ ξ + 31 * 16 / 25000 * (1 - (15 / 16) ^ (j + 1))
      rw [mul_add, ← add_assoc, sum_range_add]
      --> ⊢ ((∑ x ∈ range (15 + 31 * j), EP L y h fun σ => ind (Back x c0 fun x => σ (pr x) = 0)) + ∑ x ∈ range (31 * 1), EP L y h fun σ => ind (Back (15 + 31 * j + x) c0 fun x => σ (pr x) = 0)) ≤ …
      grw [ih (by omega), sum_le_card_nsmul _ _ _ fun i _ => (EP_mono y1 h1 fun σ => ind_mono ?_).trans (far j (by omega))]
      --> ⊢ ξ + 31 * 16 / 25000 * (1 - (15 / 16) ^ j) + #(range (31 * 1)) • (1 / 25000 * (15 / 16) ^ j) ≤ …
      · simp [pow_succ]; /-> ⊢ … + 31 * (25000⁻¹ * (15 / 16) ^ j) ≤ ξ + 31 * 16 / 25000 * (1 - (15 / 16) ^ j * (15 / 16)) -/ linarith
      --> i : ℕ;  x✝ : i ∈ range (31 * 1);  σ : Tor L → Col
      --> ⊢ (Back (15 + 31 * j + i) c0 fun x => σ (pr x) = 0) → Far (15 + 31 * j) c0 fun x => σ (pr x) = 0
      exact fun ⟨d, b, p, t, q, r⟩ => ⟨_, b, d, p, fun m => by have := (mem_bx.1 (r ▸ m) 0).2; simp [ee_apply] at this; /-> x✝ : Back (15 + 31 * j + i) c0 fun x => σ (pr x) = 0;  d : disc (fun x => σ (pr x) = 0) (c0, 0, true);  b : Face;  p : Rch (fun x => σ (pr x) = 0) ⊤ (c0, 0, true) b;  t : ℕ;  q : 15 + 31 * j + i + 1 < t;  r : b.1 - c0 = t • ee 0;  m : b.1 - c0 ∈ bx (15 + 31 * j);  this : ↑t ≤ 15 + 31 * ↑j  ⊢ False -/ omega⟩
  have pc := pc ((range K).image fun j => pr (-(j • ee 0))) (by
    --> ⊢ K ≤ #(image (fun j => pr (-(j • ee 0))) (range K))
    rw [card_image_of_injOn, card_range]
    --> ⊢ Set.InjOn (fun j => pr (-(j • ee 0))) ↑(range K)
    intro i p j q e
    --> i : ℕ;  p : i ∈ ↑(range K);  j : ℕ;  q : j ∈ ↑(range K)
    --> e : (fun j => pr (-(j • ee 0))) i = (fun j => pr (-(j • ee 0))) j  ⊢ i = j
    have := congrArg (fun x : Tor L => (-x 0).val) e
    --> this : (-(fun j => pr (-(j • ee 0))) i 0).val = (-(fun j => pr (-(j • ee 0))) j 0).val
    simp [ee_apply] at this p q; /-> this : i % L = j % L;  p : i < K;  q : j < K -/ rwa [Nat.mod_eq_of_lt (by omega), Nat.mod_eq_of_lt (by omega)] at this)
  --> pc : (EP L y h fun σ => ind (Small (#(bx (15 + 31 * k + K + 1))) (image (fun j => pr (-(j • ee 0))) (range K)) σ (agr σ))) ≤ 1e-5
  have := EP_mono (L := L) (f := fun _ => 1) (g := fun σ => ind (σ 0 = 0) + ind (Small #(bx (15 + 31 * k + K + 1)) ((range K).image fun j => pr (-(j • ee 0))) σ (agr σ)) +
      ∑ i ∈ range K, (ind (Far (15 + 31 * k) c0 fun x => σ (pr (-((i + 1) • ee 0) - c0 + x)) = 0) + ind (Back i c0 fun x => σ (pr (-((i + 1) • ee 0) - c0 + x)) = 0))) y1 h1 fun σ => by
    --> σ : Tor L → Col
    --> ⊢ 1 ≤ ind (σ 0 = 0) + ind (Small (#(bx (15 + 31 * k + K + 1))) (image (fun j => pr (-(j • ee 0))) (range K)) σ (agr σ)) + ∑ i ∈ range K, (ind (Far (15 + 31 * k) c0 fun x => σ (pr (-((i + 1) • ee 0) - c0 + x)) = 0) + ind (Back i c0 fun x => σ (pr (-((i + 1) • ee 0) - c0 + x)) = 0))
    by_cases a : σ 0 = 0
    --> a : σ 0 = 0
    · rw [ind_pos a, add_assoc]; /-> ⊢ 1 ≤ 1 + (ind (Small (#(bx (15 + 31 * k + K + 1))) (image (fun j => pr (-(j • ee 0))) (range K)) σ (agr σ)) + ∑ i ∈ range K, (ind (Far (15 + 31 * k) c0 fun x => σ (pr (-((i + 1) • ee 0) - c0 + x)) = 0) + ind (Back i c0 fun x => σ (pr (-((i + 1) • ee 0) - c0 + x)) = 0))) -/ exact le_add_of_nonneg_right (by positivity)
    --> a : ¬σ 0 = 0
    rw [ind_neg a, zero_add, ind]; split_ifs with s
    --> s : Small (#(bx (15 + 31 * k + K + 1))) (image (fun j => pr (-(j • ee 0))) (range K)) σ (agr σ)
    --> ⊢ 1 ≤ 1 + ∑ i ∈ range K, (ind (Far (15 + 31 * k) c0 fun x => σ (pr (-((i + 1) • ee 0) - c0 + x)) = 0) + ind (Back i c0 fun x => σ (pr (-((i + 1) • ee 0) - c0 + x)) = 0))
    · exact le_add_of_nonneg_right (by positivity)
    --> s : ¬Small (#(bx (15 + 31 * k + K + 1))) (image (fun j => pr (-(j • ee 0))) (range K)) σ (agr σ)
    --> ⊢ 1 ≤ 0 + ∑ i ∈ range K, (ind (Far (15 + 31 * k) c0 fun x => σ (pr (-((i + 1) • ee 0) - c0 + x)) = 0) + ind (Back i c0 fun x => σ (pr (-((i + 1) • ee 0) - c0 + x)) = 0))
    rw [Small, forall_mem_image] at s; push Not at s
    --> s : ∃ x ∈ range K, σ (pr (-(x • ee 0))) = 0 ∧ #(bx (15 + 31 * k + K + 1)) < #(clus (agr σ) (pr (-(x • ee 0))))
    obtain ⟨j, p, q, r⟩ := s
    --> j : ℕ;  p : j ∈ range K;  q : σ (pr (-(j • ee 0))) = 0
    --> r : #(bx (15 + 31 * k + K + 1)) < #(clus (agr σ) (pr (-(j • ee 0))))
    rw [mem_range] at p
    --> p : j < K
    obtain ⟨i, u, v⟩ := enclosed (r := 15 + 31 * k) (σ := σ) (fun _ => Iff.rfl) (by simpa) q (r.trans_le' (by rw [card_bx, card_bx]; /-> ⊢ (2 * (15 + 31 * k + j + 1) + 1) ^ 3 ≤ (2 * (15 + 31 * k + K + 1) + 1) ^ 3 -/ gcongr))
    --> i : ℕ;  u : i < j
    --> v : (Far (15 + 31 * k) (-((i + 1) • ee 0)) fun x => σ (pr x) = 0) ∨ Back i (-((i + 1) • ee 0)) fun x => σ (pr x) = 0
    rw [zero_add]; refine le_trans ?_ (single_le_sum (fun _ _ => by positivity) (mem_range.2 (u.trans p)))
    --> ⊢ 1 ≤ ind (Far (15 + 31 * k) c0 fun x => σ (pr (-((i + 1) • ee 0) - c0 + x)) = 0) + ind (Back i c0 fun x => σ (pr (-((i + 1) • ee 0) - c0 + x)) = 0)
    rcases v with v | v <;> rw [ind_pos v.shift] <;> simp
  --> this : (EP L y h fun x => 1) ≤ EP L y h fun σ => ind (σ 0 = 0) + ind (Small (#(bx (15 + 31 * k + K + 1))) (image (fun j => pr (-(j • ee 0))) (range K)) σ (agr σ)) + ∑ i ∈ range K, (ind (Far (15 + 31 * k) c0 fun x => σ (pr (-((i + 1) • ee 0) - c0 + x)) = 0) + ind (Back i c0 fun x => σ (pr (-((i + 1) • ee 0) - c0 + x)) = 0))
  simp only [EP_const y1 h1, EP_add, EP_sum, EP_del, fun i v => EP_lift (L := L) (y := y) (h := h) v fun n => ind (Far i c0 n), fun i v => EP_lift (L := L) (y := y) (h := h) v fun n => ind (Back i c0 n)] at this
  --> this : 1 ≤ (m0 L y h + EP L y h fun σ => …) + ∑ x ∈ range K, ((EP L y h fun σ => ind (Far (15 + 31 * k) c0 fun x => σ (pr x) = 0)) + EP L y h fun σ => ind (Back x c0 fun x => σ (pr x) = 0))
  grw [pc, sum_add_distrib, far k (by omega), sum_const, card_range, nsmul_eq_mul, sum_le_sum_of_subset_of_nonneg (t := range (15 + 31 * K)) (by simp; omega), bk K le_rfl] at this
  --> this : 1 ≤ m0 L y h + 1e-5 + (↑K * (1 / 25000 * (15 / 16) ^ k) + (ξ + 31 * 16 / 25000 * (1 - (15 / 16) ^ K)))
  · linarith [show (0 : ℝ) ≤ (15 / 16) ^ K by positivity]
  --> this : 1 ≤ m0 L y h + 1e-5 + (↑K * (1 / 25000 * (15 / 16) ^ k) + ∑ x ∈ range K, …)
  --> ⊢ ∀ i ∈ range (15 + 31 * K), i ∉ range K → 0 ≤ EP L y h fun σ => ind (Back i c0 fun x => σ (pr x) = 0)
  exact fun _ _ _ => EP_nonneg y1 h1 (by simp)

end P
end
end

section -- P.Kern


noncomputable section
namespace P
open Finset Function
open scoped Classical
set_option autoImplicit false
set_option maxHeartbeats 400000
attribute [local irreducible] Ex Finset.sum Finset.prod Problem.box
open Numerics Filter
def enc (x : Site) : ℤ := x 0 + 62 * x 1 + 3844 * x 2
def ec (x : Site) : ℕ := (enc x).toNat
variable {x y : Site} {md : ℕ}
lemma all3 {p : Fin 3 → Prop} : (∀ i, p i) ↔ p 0 ∧ p 1 ∧ p 2 := by simp [Fin.forall_fin_succ]
lemma site_eq {R} {x y : Pt R} : x = y ↔ x 0 = y 0 ∧ x 1 = y 1 ∧ x 2 = y 2 := funext_iff.trans all3
lemma Win.ec (h : Win 0 x) : ec x = x 0 + 62 * x 1 + 3844 * x 2 ∧ (0 ≤ x 0 ∧ x 0 ≤ 30) ∧ (0 ≤ x 1 ∧ x 1 ≤ 30) ∧ 0 ≤ x 2 ∧ x 2 ≤ 30 := by
  have := all3.1 h; unfold P.ec enc; /-> this : (-0 ≤ x 0 ∧ x 0 ≤ 30 + 0) ∧ (-0 ≤ x 1 ∧ x 1 ≤ 30 + 0) ∧ -0 ≤ x 2 ∧ x 2 ≤ 30 + 0  ⊢ ↑(x 0 + 62 * x 1 + 3844 * x 2).toNat = x 0 + 62 * x 1 + 3844 * x 2 ∧ … -/ omega
lemma Win.dig (h : Win 0 x) : (P.ec x % 62 : ℕ) = x 0 ∧ (P.ec x / 62 % 62 : ℕ) = x 1 ∧ (P.ec x / 62 / 62 : ℕ) = x 2 := by have := h.ec; /-> this : ↑(P.ec x) = x 0 + 62 * x 1 + 3844 * x 2 ∧ (0 ≤ x 0 ∧ x 0 ≤ 30) ∧ (0 ≤ x 1 ∧ x 1 ≤ 30) ∧ 0 ≤ x 2 ∧ x 2 ≤ 30 -/ omega
lemma ab_eq (a b) : ab a b = (a - b : ℤ).natAbs := by unfold ab; omega
def Kh (md : ℕ) (x y : Site) : ℤ := kk md (ec x) (ec y) - 2 ^ 29
def Kf (md : ℕ) (x y : Site) : ℝ := Kh md x y / 2 ^ 24
def Vm (md : ℕ) : Prop := md < 3 ∨ side = 1 ∧ md < 14
lemma GT_num {L : ℕ} [NeZero L] (h : L = 62) (x : Site) :
    GT (pr x : Tor L) = (∑ k ∈ range 62, CS k (x 0).natAbs * F2 k (x 1).natAbs (x 2).natAbs) / 238328 := by
  have e (a b : ℕ) : CS a b = cs (a * b : ZMod L) := by have := cs_int (L := L) (a * b); push_cast at this; /-> this : cs (↑a * ↑b) = Real.cos (2 * Real.pi * (↑a * ↑b) / ↑L) -/ simp [this, CS, h]
  rw [GT, Fk_even (y := fun i => (x i).natAbs) fun i => by rcases abs_choice (x i) with h | h <;> simp [h]]
  --> ⊢ (Fk (fun k => (eps k)⁻¹) fun i => ↑(x i).natAbs) = …
  simp only [Fk, F2, F1, ← h, mul_sum, sum_div, ← sum_product']
  --> ⊢ ∑ x_1, (eps x_1)⁻¹ * ∏ x_2, cs (x_1 x_2 * ↑(x x_2).natAbs) / ↑L = ∑ i ∈ range L ×ˢ range L ×ˢ range L, CS i.1 (x 0).natAbs * (CS i.2.1 (x 1).natAbs * (CS i.2.2 (x 2).natAbs * F0 i.1 i.2.1 i.2.2)) / 238328
  refine sum_nbij' (fun k => ((k 0).val, (k 1).val, (k 2).val)) (fun p => ![p.1, p.2.1, p.2.2]) (by simp [ZMod.val_lt]) (by simp) (by simp [site_eq])
    (by simp +contextual [Nat.mod_eq_of_lt]) fun k _ => ?_
  --> k : Tor L;  x✝ : k ∈ univ
  --> ⊢ (eps k)⁻¹ * ∏ x_1, cs (k x_1 * ↑(x x_1).natAbs) / ↑L = CS ((k 0).val, (k 1).val, (k 2).val).1 (x 0).natAbs * (CS ((k 0).val, (k 1).val, (k 2).val).2.1 (x 1).natAbs * (CS ((k 0).val, (k 1).val, (k 2).val).2.2 (x 2).natAbs * F0 ((k 0).val, (k 1).val, (k 2).val).1 ((k 0).val, (k 1).val, (k 2).val).2.1 ((k 0).val, (k 1).val, (k 2).val).2.2)) / 238328
  simp [F0, e, eps, Fin.sum_univ_three, Fin.prod_univ_three]
  --> ⊢ (3 * 2 - (2 * cs (k 0) + 2 * cs (k 1) + 2 * cs (k 2)))⁻¹ * (cs (k 0 * ↑|x 0|) * cs (k 1 * ↑|x 1|) * cs (k 2 * ↑|x 2|) / ↑L ^ 3) = (if (k 0 = 0 ∧ k 1 = 0) ∧ k 2 = 0 then 0 else cs (k 0 * ↑|x 0|) * (cs (k 1 * ↑|x 1|) * (cs (k 2 * ↑|x 2|) * (6 - 2 * (cs (k 0) + cs (k 1) + cs (k 2)))⁻¹))) / 238328
  split_ifs with z <;> simp only [z, show (L : ℝ) = 62 by simp [h], cs_zero] <;> ring
lemma kb_eq (a : Win 0 x) (b : Win 0 y) : kb (ec x) (ec y) = GB (ec x / 62) (ec y / 62) (ab (ec x % 62) (ec y % 62)) + GB (ec x / 62) (ec y / 62) (ec x % 62 + ec y % 62 + 1) := by
  have h {x} (a : Win 0 x) : ec x ≤ 117210 ∧ ec x % 62 < 31 ∧ ec x / 62 % 62 < 31 := by have := a.ec; /-> this : ↑(ec x) = x 0 + 62 * x 1 + 3844 * x 2 ∧ (0 ≤ x 0 ∧ x 0 ≤ 30) ∧ (0 ≤ x 1 ∧ x 1 ≤ 30) ∧ 0 ≤ x 2 ∧ x 2 ≤ 30 -/ omega
  replace a := h a; replace b := h b; generalize ec x = u, ec y = v at *; clear h
  --> u v : ℕ;  a : u ≤ 117210 ∧ u % 62 < 31 ∧ u / 62 % 62 < 31
  --> b : v ≤ 117210 ∧ v % 62 < 31 ∧ v / 62 % 62 < 31
  --> ⊢ kb u v = GB (u / 62) (v / 62) (ab (u % 62) (v % 62)) + GB (u / 62) (v / 62) (u % 62 + v % 62 + 1)
  have g (i s j k) (e : i = (u / 62 % 62 + u / 62 / 62 * 31) * 262144 + 131072 * s + v / 62 * 62 + j ∧ s < 2 ∧ j < 62 ∧ ab j (30 - s * 30) = k) : GX i = GB (u / 62) (v / 62) k := by
    obtain ⟨e, _, _, rfl⟩ := e
    --> e : i = (u / 62 % 62 + u / 62 / 62 * 31) * 262144 + 131072 * s + v / 62 * 62 + j;  left✝¹ : s < 2
    --> left✝ : j < 62  ⊢ GX i = GB (u / 62) (v / 62) (ab j (30 - s * 30))
    obtain ⟨p, q, r⟩ : i % 131072 = v / 62 * 62 + j ∧ i / 262144 = u / 62 % 62 + u / 62 / 62 * 31 ∧ i / 131072 % 2 = s := by
      have : v / 62 * 62 + j < 131072 := by clear e; omega
      rw [add_assoc] at e; generalize v / 62 * 62 + j = A, u / 62 % 62 + _ = B at *; clear a b; /-> A B : ℕ;  e : i = B * 262144 + 131072 * s + A;  this : A < 131072  ⊢ i % 131072 = A ∧ i / 262144 = B ∧ i / 131072 % 2 = s -/ interval_cases s <;> omega
    rw [GX, p, r, ← Nat.div_div_eq_div_mul i 262144 31, q]; clear p q r
    --> ⊢ GB ((u / 62 % 62 + u / 62 / 62 * 31) % 31 + (u / 62 % 62 + u / 62 / 62 * 31) / 31 * 62) (min 1890 ((v / 62 * 62 + j) / 62)) (ab ((v / 62 * 62 + j) % 62) (30 - s * 30)) = …
    clear e; congrm GB ?_ ?_ (ab ?_ _) <;> omega
  simp only [kb, show u / 3844 % 32 = u / 62 / 62 by omega]; generalize (_ : ℕ) * 262144 = B at *; rw [show v % 131072 = v by omega]; replace a := a.2.1; replace b := b.2.1; /-> B : ℕ;  g : ∀ (i s j k : ℕ), i = B + 131072 * s + v / 62 * 62 + j ∧ … → GX i = GB (u / 62) (v / 62) k;  a : u % 62 < 31;  b : v % 62 < 31  ⊢ GX (B + v + 30 - u % 62) + GX (B + v + 131073 + u % 62) = … -/ refine congrArg₂ _ (g _ 0 (v % 62 + 30 - u % 62) _ ?_) (g _ 1 (u % 62 + v % 62 + 1) _ ?_) <;> simp only [ab] <;> omega
variable [Hyp]
lemma Vm.rng (v : Vm md) (a : Win 0 x) (b : Win 0 y) : |Kh md x y| ≤ 2 ^ 24 ∧ Kh md x y = Kh md y x := by
  have a := a.ec; have b := b.ec
  --> a : ↑(ec x) = x 0 + 62 * x 1 + 3844 * x 2 ∧ (0 ≤ x 0 ∧ x 0 ≤ 30) ∧ (0 ≤ x 1 ∧ x 1 ≤ 30) ∧ 0 ≤ x 2 ∧ x 2 ≤ 30
  --> b : ↑(ec y) = y 0 + 62 * y 1 + 3844 * y 2 ∧ (0 ≤ y 0 ∧ y 0 ≤ 30) ∧ (0 ≤ y 1 ∧ y 1 ≤ 30) ∧ 0 ≤ y 2 ∧ y 2 ≤ 30
  have e (a b) : ab a b = ab b a := add_comm ..
  have i (s a b) : im s a b = im s b a := by rw [im, im, e, add_comm a]
  have g (u v a) : GB u v a = GB v u a := if_congr or_comm rfl (by simp only [i _ (u % 62), i _ (u / 62)])
  unfold Vm at v; rw [abs_le]; simp only [Kh, kk, kb_eq ‹Win 0 x› ‹Win 0 y›, kb_eq ‹Win 0 y› ‹Win 0 x›]; split_ifs
  --> v : md < 3 ∨ side = 1 ∧ md < 14;  h✝ : 3 < md  ⊢ (long)
  · have h := f_GB.resolve_left (by omega) (ec x / 62) (by omega) (ec y / 62) (by omega)
    --> h : ∀ a < 62, 260046848 ≤ GB (ec x / 62) (ec y / 62) a ∧ GB (ec x / 62) (ec y / 62) a ≤ 276824064
    --> ⊢ (long)
    have p := h (ab (ec x % 62) (ec y % 62)) (by rw [ab]; /-> ⊢ ec x % 62 - ec y % 62 + (ec y % 62 - ec x % 62) < 62 -/ omega)
    --> p : 260046848 ≤ GB (ec x / 62) (ec y / 62) (ab (ec x % 62) (ec y % 62)) ∧ GB (ec x / 62) (ec y / 62) (ab (ec x % 62) (ec y % 62)) ≤ 276824064
    --> ⊢ (long)
    have q := h (ec x % 62 + ec y % 62 + 1) (by omega)
    --> q : 260046848 ≤ GB (ec x / 62) (ec y / 62) (ec x % 62 + ec y % 62 + 1) ∧ GB (ec x / 62) (ec y / 62) (ec x % 62 + ec y % 62 + 1) ≤ 276824064
    --> ⊢ (long)
    exact ⟨by clear a b; omega, by rw [g (ec x / 62), g (ec x / 62), e, add_comm (ec x % 62)]⟩
  --> v : md < 3 ∨ side = 1 ∧ md < 14;  h✝ : ¬3 < md
  --> ⊢ (-2 ^ 24 ≤ ↑(KT (ec y + 131072 - ec x)) - 2 ^ 29 ∧ ↑(KT (ec y + 131072 - ec x)) - 2 ^ 29 ≤ 2 ^ 24) ∧ ↑(KT (ec y + 131072 - ec x)) - 2 ^ 29 = ↑(KT (ec x + 131072 - ec y)) - 2 ^ 29
  have := f_KT (ec y + 131072 - ec x) (by omega)
  --> this : 520093696 ≤ KT (ec y + 131072 - ec x) ∧ KT (ec y + 131072 - ec x) ≤ 553648128 ∧ (ec y + 131072 - ec x = 0 ∨ KT (262144 - (ec y + 131072 - ec x)) = KT (ec y + 131072 - ec x))
  rw [show 262144 - (ec y + 131072 - ec x) = ec x + 131072 - ec y by omega] at this; /-> this : … ∧ … ∧ (ec y + 131072 - ec x = 0 ∨ KT (ec x + 131072 - ec y) = KT (ec y + 131072 - ec x)) -/ omega
lemma tor_ok (l : md ≤ 3) : ∀ᶠ L in atTop, ∀ [Lg L], TorOK (Kf md) L := by
  have this (t r) (e : t + r = 62) : Maj t r fun x => JG t (x 0).natAbs (x 1).natAbs (x 2).natAbs := by
    induction t generalizing r with
    --> e : 0 + r = 62  ⊢ Maj 0 r fun x => JG 0 (x 0).natAbs (x 1).natAbs (x 2).natAbs
    | zero => simpa [JG, G0, BP, BN, bin_eq, Fin.prod_univ_three, mul_assoc, -prod_div_distrib] using maj_base nb f_nb.1 f_nb.2 r
    | succ t ih =>
      --> ih : ∀ (r : ℕ), t + r = 62 → Maj t r fun x => JG t (x 0).natAbs (x 1).natAbs (x 2).natAbs
      --> e : t + 1 + r = 62  ⊢ Maj (t + 1) r fun x => JG (t + 1) (x 0).natAbs (x 1).natAbs (x 2).natAbs
      refine (ih (r + 1) (by omega)).step.mono fun L h hL => (@h hL).imp fun f h => ⟨h.1, h.2.1, fun x m => le_of_eq_of_le (congrArg (|_ - ·|) ?_) (h.2.2 x m)⟩
      --> L : ℕ
      --> h✝ : ∀ [inst : Lg L], ∃ f, 0 ≤ f 0 ∧ (∀ (k : Tor L), k ≠ 0 → ∃ u ≥ 0, eps k * f k - 1 = (6 - eps k) ^ (t + 1) * u) ∧ ∀ x ∈ bx r, |Fk f (pr x) - (fun x => (ind (x = 0) + ∑ d, JG t ((x + dv d) 0).natAbs ((x + dv d) 1).natAbs ((x + dv d) 2).natAbs) / 6) x| ≤ 1e-8
      --> hL : Lg L;  f : Tor L → ℝ
      --> h : 0 ≤ f 0 ∧ (∀ (k : Tor L), k ≠ 0 → ∃ u ≥ 0, eps k * f k - 1 = (6 - eps k) ^ (t + 1) * u) ∧ ∀ x ∈ bx r, |Fk f (pr x) - (fun x => (ind (x = 0) + ∑ d, JG t ((x + dv d) 0).natAbs ((x + dv d) 1).natAbs ((x + dv d) 2).natAbs) / 6) x| ≤ 1e-8
      --> x : Site;  m : x ∈ bx r
      --> ⊢ (fun x => …) x = (fun x => (ind (x = 0) + ∑ d, JG t ((x + dv d) 0).natAbs ((x + dv d) 1).natAbs ((x + dv d) 2).natAbs) / 6) x
      have := all3.1 (mem_bx.1 m)
      --> this : (-↑r ≤ x 0 ∧ x 0 ≤ ↑r) ∧ (-↑r ≤ x 1 ∧ x 1 ≤ ↑r) ∧ -↑r ≤ x 2 ∧ x 2 ≤ ↑r
      have k (f : ℕ → ℝ) (a : ℤ) : f (a.natAbs + 1) + f (ab a.natAbs 1) = f (a + 1).natAbs + f (a + -1).natAbs := by
        rw [ab_eq]; by_cases 0 ≤ a; swap; rw [add_comm]
        --> h✝ : ¬0 ≤ a  ⊢ f (↑a.natAbs - ↑1).natAbs + f (a.natAbs + 1) = f (a + 1).natAbs + f (a + -1).natAbs
        all_goals congr 2 <;> omega
      beta_reduce; rw [JG, if_neg (by simp), if_neg (by omega), k (JG _ · _ _), k (JG _ _ · _), k (JG _ _ _ ·)]
      simp [sum_dir, Fin.sum_univ_three, ee_apply, ind_eq, site_eq, add_assoc]
  refine (this 32 30 rfl).tor (by decide) fun x y a b => ?_
  --> x y : Site;  a : Win 0 x;  b : Win 0 y
  --> ⊢ |JG 32 ((x - y) 0).natAbs ((x - y) 1).natAbs ((x - y) 2).natAbs + 3e-5 * ind (x = y) - Kf md x y| ≤ 4e-8
  have a := a.ec; have b := b.ec
  --> a : ↑(ec x) = x 0 + 62 * x 1 + 3844 * x 2 ∧ (0 ≤ x 0 ∧ x 0 ≤ 30) ∧ (0 ≤ x 1 ∧ x 1 ≤ 30) ∧ 0 ≤ x 2 ∧ x 2 ≤ 30
  --> b : ↑(ec y) = y 0 + 62 * y 1 + 3844 * y 2 ∧ (0 ≤ y 0 ∧ y 0 ≤ 30) ∧ (0 ≤ y 1 ∧ y 1 ≤ 30) ∧ 0 ≤ y 2 ∧ y 2 ≤ 30
  have := f_JG (30 + y 0 - x 0).toNat (by omega) (30 + y 1 - x 1).toNat (by omega) (30 + y 2 - x 2).toNat (by omega)
  --> this : |(JG 32 (ab (30 + y 0 - x 0).toNat 30) (ab (30 + y 1 - x 1).toNat 30) (ab (30 + y 2 - x 2).toNat 30) + if (30 + y 0 - x 0).toNat = 30 ∧ (30 + y 1 - x 1).toNat = 30 ∧ (30 + y 2 - x 2).toNat = 30 then 3e-5 else 0) - (↑(KT (13862 + (30 + y 0 - x 0).toNat + 62 * (30 + y 1 - x 1).toNat + 3844 * (30 + y 2 - x 2).toNat)) / 16777216 - 32)| ≤ 4e-8
  rw [Kf, Kh, kk, if_neg (by omega), ind_eq, mul_boole, Int.cast_sub, sub_div, Int.cast_natCast]
  --> ⊢ |(… + if x = y then 3e-5 else 0) - (↑(KT (ec y + 131072 - ec x)) / 2 ^ 24 - ↑(2 ^ 29) / 2 ^ 24)| ≤ 4e-8
  simp only [ab_eq, site_eq, Pi.sub_apply] at this ⊢
  --> this : |(JG 32 (↑(30 + y 0 - x 0).toNat - ↑30).natAbs (↑(30 + y 1 - x 1).toNat - ↑30).natAbs (↑(30 + y 2 - x 2).toNat - ↑30).natAbs + …) - …| ≤ 4e-8
  --> ⊢ |(JG 32 (x 0 - y 0).natAbs (x 1 - y 1).natAbs (x 2 - y 2).natAbs + if x 0 = y 0 ∧ x 1 = y 1 ∧ x 2 = y 2 then 3e-5 else 0) - …| ≤ 4e-8
  refine le_of_eq_of_le ?_ this
  --> ⊢ … = |(JG 32 (↑(30 + y 0 - x 0).toNat - ↑30).natAbs (↑(30 + y 1 - x 1).toNat - ↑30).natAbs (↑(30 + y 2 - x 2).toNat - ↑30).natAbs + if (30 + y 0 - x 0).toNat = 30 ∧ (30 + y 1 - x 1).toNat = 30 ∧ (30 + y 2 - x 2).toNat = 30 then 3e-5 else 0) - (↑(KT (13862 + (30 + y 0 - x 0).toNat + 62 * (30 + y 1 - x 1).toNat + 3844 * (30 + y 2 - x 2).toNat)) / 16777216 - 32)|
  congrm |JG _ ?_ ?_ ?_ + ?_ - ?_|; /-> ⊢ (x 0 - y 0).natAbs = (↑(30 + y 0 - x 0).toNat - ↑30).natAbs -/ iterate 3 omega
  --> ⊢ (if x 0 = y 0 ∧ x 1 = y 1 ∧ x 2 = y 2 then 3e-5 else 0) = …
  · exact if_congr (by omega) rfl rfl
  --> ⊢ … - ↑(2 ^ 29) / 2 ^ 24 = … - 32
  · rw [show ec y + 131072 - ec x = 13862 + (30 + y 0 - x 0).toNat + 62 * (30 + y 1 - x 1).toNat + 3844 * (30 + y 2 - x 2).toNat by omega]; /-> ⊢ … / 2 ^ 24 - ↑(2 ^ 29) / 2 ^ 24 = ↑(KT (13862 + (30 + y 0 - x 0).toNat + 62 * (30 + y 1 - x 1).toNat + 3844 * (30 + y 2 - x 2).toNat)) / 16777216 - 32 -/ norm_num
lemma box_ok' (l : 3 < md) (s : side = 1) : BoxOK (Kf md) := box_ok fun x y a b => by
  --> ⊢ |Kb x y + 600 * 24e-8 * ind (x = y) - Kf md x y| ≤ 24e-8
  have k (t) (i) : ((x - img t y) i).natAbs < 62 ∧ ((x - img t y) i = 0 ↔ t i = false ∧ x i = y i) ∧
      ((x - img t y) i).natAbs = im (t i).toNat (x i).toNat (y i).toNat := by
    have := a i; have := b i; simp only [Pi.sub_apply, img]; /-> this✝ : -0 ≤ x i ∧ x i ≤ 30 + 0;  this : -0 ≤ y i ∧ y i ≤ 30 + 0  ⊢ (x i - if t i = true then -1 - y i else y i).natAbs < 62 ∧ ((x i - if t i = true then -1 - y i else y i) = 0 ↔ t i = false ∧ x i = y i) ∧ (x i - if t i = true then -1 - y i else y i).natAbs = … -/ cases t i <;> simp [im, ab] <;> omega
  have := (abs_sum_le_sum_abs _ univ).trans (sum_le_sum fun t _ => f_GS.resolve_left (by omega) _ (k t 0).1 _ (k t 1).1 _ (k t 2).1)
  --> this : |∑ i, (((∑ k ∈ range 62, CS k ((x - img i y) 0).natAbs * F2 k ((x - img i y) 1).natAbs ((x - img i y) 2).natAbs) / 238328 + if ((x - img i y) 0).natAbs + ((x - img i y) 1).natAbs + ((x - img i y) 2).natAbs = 0 then 144e-6 else 0) - (↑(GS ((x - img i y) 0).natAbs ((x - img i y) 1).natAbs ((x - img i y) 2).natAbs) / 16777216 - 4))| ≤ ∑ i, 3e-8
  refine le_trans (le_of_eq (congrArg _ ?_)) (this.trans (by norm_num))
  --> ⊢ … = ∑ i, (((∑ k ∈ range 62, CS k ((x - img i y) 0).natAbs * F2 k ((x - img i y) 1).natAbs ((x - img i y) 2).natAbs) / 238328 + if ((x - img i y) 0).natAbs + ((x - img i y) 1).natAbs + ((x - img i y) 2).natAbs = 0 then 144e-6 else 0) - (↑(GS ((x - img i y) 0).natAbs ((x - img i y) 1).natAbs ((x - img i y) 2).natAbs) / 16777216 - 4))
  rw [sum_sub_distrib, sum_add_distrib]
  --> ⊢ … = (∑ x_1, (∑ k ∈ range 62, CS k ((x - img x_1 y) 0).natAbs * F2 k ((x - img x_1 y) 1).natAbs ((x - img x_1 y) 2).natAbs) / 238328 + ∑ x_1, if ((x - img x_1 y) 0).natAbs + ((x - img x_1 y) 1).natAbs + ((x - img x_1 y) 2).natAbs = 0 then 144e-6 else 0) - ∑ x_1, (↑(GS ((x - img x_1 y) 0).natAbs ((x - img x_1 y) 1).natAbs ((x - img x_1 y) 2).natAbs) / 16777216 - 4)
  refine congrArg₂ _ (congrArg₂ _ (sum_congr rfl fun _ _ => GT_num rfl _) ?_) ?_
  --> ⊢ 600 * 24e-8 * ind (x = y) = …
  · simp only [Nat.add_eq_zero_iff, Int.natAbs_eq_zero, (k _ _).2.1]
    --> ⊢ 600 * 24e-8 * ind (x = y) = ∑ x_1, if ((x_1 0 = false ∧ x 0 = y 0) ∧ x_1 1 = false ∧ x 1 = y 1) ∧ x_1 2 = false ∧ x 2 = y 2 then 144e-6 else 0
    rw [Fintype.sum_eq_single (fun _ => false) (by simp +contextual [site_eq])]; /-> ⊢ 600 * 24e-8 * ind (x = y) = if (((fun x => false) 0 = false ∧ x 0 = y 0) ∧ (fun x => false) 1 = false ∧ x 1 = y 1) ∧ (fun x => false) 2 = false ∧ x 2 = y 2 then 144e-6 else 0 -/ norm_num [ind_eq, site_eq, and_assoc]
  --> ⊢ Kf md x y = …
  simp only [k, ← a.dig.1, ← a.dig.2.1, ← a.dig.2.2, ← b.dig.1, ← b.dig.2.1, ← b.dig.2.2, Int.toNat_natCast]
  --> ⊢ Kf md x y = ∑ x_1, (↑(GS (im (x_1 0).toNat (ec x % 62) (ec y % 62)) (im (x_1 1).toNat (ec x / 62 % 62) (ec y / 62 % 62)) (im (x_1 2).toNat (ec x / 62 / 62) (ec y / 62 / 62))) / 16777216 - 4)
  rw [show (univ : Finset (Fin 3 → Bool)) = univ.image fun p : Bool × Bool × Bool => ![p.1, p.2.1, p.2.2] by decide, sum_image (Injective.injOn (by decide))]
  --> ⊢ Kf md x y = ∑ x_1, (↑(GS (im (![x_1.1, x_1.2.1, x_1.2.2] 0).toNat (ec x % 62) (ec y % 62)) (im (![x_1.1, x_1.2.1, x_1.2.2] 1).toNat (ec x / 62 % 62) (ec y / 62 % 62)) (im (![x_1.1, x_1.2.1, x_1.2.2] 2).toNat (ec x / 62 / 62) (ec y / 62 / 62))) / 16777216 - 4)
  have : ¬(30 < ec x / 62 % 62 ∨ 30 < ec y / 62 % 62) := by have := a.ec; have := b.ec; /-> this✝ : ↑(ec x) = x 0 + 62 * x 1 + 3844 * x 2 ∧ (0 ≤ x 0 ∧ x 0 ≤ 30) ∧ (0 ≤ x 1 ∧ x 1 ≤ 30) ∧ 0 ≤ x 2 ∧ x 2 ≤ 30;  this : ↑(ec y) = y 0 + 62 * y 1 + 3844 * y 2 ∧ (0 ≤ y 0 ∧ y 0 ≤ 30) ∧ (0 ≤ y 1 ∧ y 1 ≤ 30) ∧ 0 ≤ y 2 ∧ y 2 ≤ 30 -/ omega
  simp [Kf, Kh, kk, kb_eq a b, l, GB, this, sum_range_succ, Fintype.sum_prod_type, im]; ring

end P
end
end

section -- P.Mask

noncomputable section
namespace P
open Finset Function
open scoped Classical
set_option autoImplicit false
set_option maxHeartbeats 400000
attribute [local irreducible] Ex Finset.sum Finset.prod Problem.box
open Numerics
variable {x y : Site} {md e b c n E Q R : ℕ} {D : Finset Site} {s : Site → ℕ} {q : Site → ℤ}
macro "omg" : tactic => `(tactic| (try split_ifs) <;> omega)
def dir (e : ℕ) : Dir := (if e % 3 = 0 then 0 else if e % 3 = 1 then 1 else 2, 3 ≤ e)
def De (e : ℕ) : Site := dv (dir e)
@[to_additive] lemma prod_dir6 {M} [CommMonoid M] (f : Dir → M) : ∏ d, f d = ∏ e ∈ range 6, f (dir e) := by
  rw [show univ = (range 6).image dir by decide, prod_image (by unfold Set.InjOn; /-> ⊢ ∀ ⦃x₁ : ℕ⦄, x₁ ∈ ↑(range 6) → ∀ ⦃x₂ : ℕ⦄, x₂ ∈ ↑(range 6) → dir x₁ = dir x₂ → x₁ = x₂ -/ decide)]
lemma dir_surj : ∀ d, ∃ e < 6, dir e = d := by decide
lemma enc_add (x y) : enc (x + y) = enc x + enc y := by simp [enc]; /-> ⊢ x 0 + y 0 + 62 * (x 1 + y 1) + 3844 * (x 2 + y 2) = x 0 + 62 * x 1 + 3844 * x 2 + (y 0 + 62 * y 1 + 3844 * y 2) -/ ring
lemma enc_inj (a : Win 15 x) (b : Win 15 y) : enc x = enc y ↔ x = y := by have := all3.1 a; have := all3.1 b; rw [site_eq, enc, enc]; /-> this✝ : (-15 ≤ x 0 ∧ x 0 ≤ 30 + 15) ∧ (-15 ≤ x 1 ∧ x 1 ≤ 30 + 15) ∧ -15 ≤ x 2 ∧ x 2 ≤ 30 + 15;  this : (-15 ≤ y 0 ∧ y 0 ≤ 30 + 15) ∧ (-15 ≤ y 1 ∧ y 1 ≤ 30 + 15) ∧ -15 ≤ y 2 ∧ y 2 ≤ 30 + 15  ⊢ x 0 + 62 * x 1 + 3844 * x 2 = y 0 + 62 * y 1 + 3844 * y 2 ↔ x 0 = y 0 ∧ x 1 = y 1 ∧ x 2 = y 2 -/ omega
lemma Win.enc (h : Win 0 x) : P.ec x = enc x ∧ P.ec x ≤ 117210 := ⟨h.ec.1, by have := h.ec; /-> this : ↑(P.ec x) = x 0 + 62 * x 1 + 3844 * x 2 ∧ (0 ≤ x 0 ∧ x 0 ≤ 30) ∧ (0 ≤ x 1 ∧ x 1 ≤ 30) ∧ 0 ≤ x 2 ∧ x 2 ≤ 30  ⊢ P.ec x ≤ 117210 -/ omega⟩
lemma nbp_eq (l : e < 6) (n) : nbp n e = (n + enc (De e)).toNat ∧ -3844 ≤ enc (De e) := by
  interval_cases e <;> simp [nbp, De, dir, enc, ee_apply] <;> omega
lemma De_opp (l : e < 6) : De ((e + 3) % 6) = -De e := by interval_cases e <;> simp [De, dir]
@[simp] lemma De_ne (e) : De e ≠ 0 := by unfold De dv; /-> ⊢ (if (dir e).2 = true then ee (dir e).1 else -ee (dir e).1) ≠ 0 -/ split_ifs <;> simp [ee_ne]
lemma nbp_iff (a : Win 0 x) (b : Win 0 y) {u v : ℕ} (h : u + ec y = v + ec x) (l : 8000 ≤ v) : (u = v ↔ x = y) ∧
    ∀ e < 6, (u = nbp v e ↔ x = y + De e) ∧ ∀ f < 6, u = nbp (nbp v e) f ↔ x = y + De e + De f := by
  have := a.enc; have := b.enc
  --> this✝ : ↑(ec x) = enc x ∧ ec x ≤ 117210;  this : ↑(ec y) = enc y ∧ ec y ≤ 117210
  refine ⟨.trans (by omega) (enc_inj a.mono b.mono), fun e l => ⟨.trans ?_ (enc_inj a.mono (b.step _).mono),
    fun f k => .trans ?_ (enc_inj a.mono ((b.step _).step _).mono)⟩⟩
  on_goal 2 => have := nbp_eq k (nbp v e)
  --> e : ℕ;  l : e < 6  ⊢ u = nbp v e ↔ enc x = enc (y + De e)
  all_goals have := nbp_eq l v; simp only [enc_add, De] at *; omega
def nbr (y x : Site) : ℕ := ∑ e ∈ range 6, if x = y + De e then 1 else 0
def lw (y x : Site) (b : ℕ) : ℕ := ∑ e ∈ range 6, if x = y + De e then 1 + 8 * b + 64 * 2 ^ e else 0
def mk1 (c : ℕ) (y x : Site) (b : ℕ) : ℕ :=
  ∑ e ∈ range 6, bs e * ((if x = y + De e then 12 - 6 * b else 0) + ∑ f ∈ range 6, if x = y + De e + De f then cw c e f b else 0)
lemma WT_eq (p : Win 0 x) (q : Win 0 y) (l : b < 2) {i} (h : i + 2 * ec y = 262144 + b + 2 * ec x) :
    WT c i = (if x = y then 274877906944 else 0) + (lw y x b + 4096 * mk1 c y x b) := by
  obtain ⟨u, v⟩ := nbp_iff p q (u := i / 2) (v := 131072) (by omega) (by omega)
  --> u : i / 2 = 131072 ↔ x = y
  --> v : ∀ e < 6, (i / 2 = nbp 131072 e ↔ x = y + De e) ∧ ∀ f < 6, i / 2 = nbp (nbp 131072 e) f ↔ x = y + De e + De f
  simp only [WT, lw, mk1, show i % 2 = b by omega, u, mul_sum, ← sum_add_distrib]
  congr! 2 with e m
  --> e : ℕ;  m : e ∈ range 6
  --> ⊢ ((if i / 2 = nbp 131072 e then 1 + 8 * b + 64 * 2 ^ e + 4096 * (bs e * (12 - 6 * b)) else 0) + ∑ x ∈ range 6, if i / 2 = nbp (nbp 131072 e) x then 4096 * (bs e * cw c e x b) else 0) = (if x = y + De e then 1 + 8 * b + 64 * 2 ^ e else 0) + 4096 * (bs e * ((if x = y + De e then 12 - 6 * b else 0) + ∑ f ∈ range 6, if x = y + De e + De f then cw c e f b else 0))
  obtain ⟨u, v⟩ := v e (mem_range.1 m)
  --> u : i / 2 = nbp 131072 e ↔ x = y + De e
  --> v : ∀ f < 6, i / 2 = nbp (nbp 131072 e) f ↔ x = y + De e + De f
  rw [sum_congr rfl fun f m => if_congr (v f (mem_range.1 m)) rfl rfl]; simp only [u]
  --> ⊢ ((if x = y + De e then … else 0) + ∑ f ∈ range 6, if x = y + De e + De f then 4096 * (bs e * cw c e f b) else 0) = …
  split_ifs <;> simp only [mul_add, mul_sum, mul_ite, mul_zero, add_assoc, zero_add]
lemma nbr_eq (y x) : nbr y x = if ∃ d, x = y + dv d then 1 else 0 := by
  refine (sum_dir6 fun d => if x = y + dv d then 1 else 0).symm.trans ?_
  --> ⊢ (∑ d, if x = y + dv d then 1 else 0) = if ∃ d, x = y + dv d then 1 else 0
  split_ifs with h
  --> h : ∃ d, x = y + dv d  ⊢ (∑ d, if x = y + dv d then 1 else 0) = 1
  · obtain ⟨d, rfl⟩ := h; /-> d : Dir  ⊢ (∑ d_1, if y + dv d = y + dv d_1 then 1 else 0) = 1 -/ simp [(dv_inj (R := ℤ) (by simp)).eq_iff]
  --> h : ¬∃ d, x = y + dv d  ⊢ (∑ d, if x = y + dv d then 1 else 0) = 0
  · exact sum_eq_zero fun d _ => if_neg (h ⟨d, ·⟩)
lemma nbr_comm (y x) : nbr y x = nbr x y := by simp [nbr_eq, eq_add_neg_iff_add_eq, eq_comm (a := _ + ee _), or_comm]
lemma lw_lt (l : b < 2) (y x) : lw y x b < 4096 ∧ lw y x b % 2 = nbr y x := by
  constructor
  --> ⊢ lw y x b < 4096
  · exact (sum_le_sum (g := fun e => 9 + 64 * 2 ^ e) fun _ _ => by omg).trans_lt (by simp [sum_range_succ])
  --> ⊢ lw y x b % 2 = nbr y x
  rw [← Nat.mod_eq_of_lt (show nbr y x < 2 by rw [nbr_eq]; split_ifs <;> simp), lw, nbr, sum_nat_mod]
  --> ⊢ (∑ i ∈ range 6, (if x = y + De i then 1 + 8 * b + 64 * 2 ^ i else 0) % 2) % 2 = (∑ e ∈ range 6, if x = y + De e then 1 else 0) % 2
  congr! 2; /-> a✝ : x✝ ∈ range 6  ⊢ (if x = y + De x✝ then 1 + 8 * b + 64 * 2 ^ x✝ else 0) % 2 = if x = y + De x✝ then 1 else 0 -/ omg
lemma mk1_self : mk1 c y y b = 0 := by
  have : ∀ e < 6, ∀ f < 6, De e + De f = 0 → f = (e + 3) % 6 := by decide
  simp [mk1, add_assoc]; /-> ⊢ ∀ i < 6, bs i = 0 ∨ ∀ i_1 < 6, De i + De i_1 = 0 → cw c i i_1 b = 0 -/ exact fun e a => .inr fun f b h => if_pos (this e a f b h)
def Mk (c : ℕ) (D : Finset Site) (s : Site → ℕ) (y : Site) : ℕ := ∑ x ∈ D, mk1 c y x (s x)
def cnt (c : ℕ) (D : Finset Site) (s : Site → ℕ) (y : Site) (e : ℕ) : ℕ := ∑ f ∈ range 6, if y + De f ∈ D then cw c e f (s (y + De f)) else 0
def dgt (c : ℕ) (D : Finset Site) (s : Site → ℕ) (y : Site) (e : ℕ) : ℕ := (if y + De e ∈ D then 12 - 6 * s (y + De e) else 0) + cnt c D s (y + De e) e
lemma Mk_eq : Mk c D s y = ∑ e ∈ range 6, bs e * dgt c D s y e := by
  simp only [Mk, mk1, dgt, cnt, sum_comm (s := D), ← mul_sum, sum_add_distrib, sum_ite_eq']
lemma cnt_le (l : e < 6) : cnt c D s y e ≤ 5 := (sum_le_sum (g := (cw c e · 0)) fun _ _ => by unfold cw; split_ifs <;> omega).trans (by
  --> ⊢ ∑ i ∈ range 6, cw c e i 0 ≤ 5
  by_cases h : c = 0 <;> interval_cases e <;> simp [sum_range_succ, cw, h])
lemma Mk_lt (c D s y) : Mk c D s y < 2 ^ 26 ∧ T1 (Mk c D s y % 8192) + 64 * T1 (Mk c D s y / 8192) = ∑ e ∈ range 6, 4 ^ e * tyd (dgt c D s y e) := by
  have this (e) (l : e < 6) : dgt c D s y e ≤ 12 + 5 := add_le_add (by omg) (cnt_le l)
  have h := @Mk_eq y c D s
  --> h : Mk c D s y = ∑ e ∈ range 6, bs e * dgt c D s y e
  generalize Mk c D s y = M at *; generalize dgt c D s y = f at *
  --> M : ℕ;  f : ℕ → ℕ;  this : ∀ e < 6, f e ≤ 12 + 5;  h : M = ∑ e ∈ range 6, bs e * f e
  --> ⊢ M < 2 ^ 26 ∧ T1 (M % 8192) + 64 * T1 (M / 8192) = ∑ e ∈ range 6, 4 ^ e * tyd (f e)
  simp only [Nat.forall_lt_succ_right] at this; simp [sum_range_succ, bs] at h ⊢
  --> this : ((((((∀ m < 0, f m ≤ 12 + 5) ∧ f 0 ≤ 12 + 5) ∧ f 1 ≤ 12 + 5) ∧ f 2 ≤ 12 + 5) ∧ f 3 ≤ 12 + 5) ∧ f 4 ≤ 12 + 5) ∧ f 5 ≤ 12 + 5
  --> h : M = f 0 + 18 * f 1 + 324 * f 2 + 8192 * f 3 + 147456 * f 4 + 2654208 * f 5
  --> ⊢ M < 67108864 ∧ T1 (M % 8192) + 64 * T1 (M / 8192) = tyd (f 0) + 4 * tyd (f 1) + 16 * tyd (f 2) + 64 * tyd (f 3) + 256 * tyd (f 4) + 1024 * tyd (f 5)
  have k (a b c) (h : a < 18 ∧ b < 18) (M) (e : M = a + 18 * b + 324 * c) : T1 M = tyd a + 4 * tyd b + 16 * tyd c := by
    rw [T1]; /-> ⊢ tyd (M % 18) + 4 * tyd (M / 18 % 18) + 16 * tyd (M / 324) = tyd a + 4 * tyd b + 16 * tyd c -/ congrm tyd ?_ + 4 * tyd ?_ + 16 * tyd ?_ <;> omega
  rw [k (f 0) (f 1) (f 2) (by omega) _ (by omega), k (f 3) (f 4) (f 5) (by omega) _ (by omega)]; /-> ⊢ M < 67108864 ∧ … + 64 * (tyd (f 3) + 4 * tyd (f 4) + 16 * tyd (f 5)) = tyd (f 0) + 4 * tyd (f 1) + 16 * tyd (f 2) + 64 * tyd (f 3) + 256 * tyd (f 4) + 1024 * tyd (f 5) -/ omega
lemma dig_sum (f : ℕ → ℕ) (h : ∀ i < n, f i < b) : ∑ i ∈ range n, b ^ i * f i < b ^ n ∧ ∀ k, dig b (∑ i ∈ range n, b ^ i * f i) k = if k < n then f k else 0 := by
  induction n generalizing f with
  --> h : ∀ i < 0, f i < b
  --> ⊢ ∑ i ∈ range 0, b ^ i * f i < b ^ 0 ∧ ∀ (k : ℕ), dig b (∑ i ∈ range 0, b ^ i * f i) k = if k < 0 then f k else 0
  | zero => simp [dig]
  | succ n ih =>
    --> ih : ∀ (f : ℕ → ℕ), (∀ i < n, f i < b) → ∑ i ∈ range n, b ^ i * f i < b ^ n ∧ ∀ (k : ℕ), dig b (∑ i ∈ range n, b ^ i * f i) k = if k < n then f k else 0
    --> h : ∀ i < n + 1, f i < b
    --> ⊢ ∑ i ∈ range (n + 1), b ^ i * f i < b ^ (n + 1) ∧ ∀ (k : ℕ), dig b (∑ i ∈ range (n + 1), b ^ i * f i) k = if k < n + 1 then f k else 0
    obtain ⟨p, q⟩ := ih (fun i => f (i + 1)) fun i l => h _ (by omega)
    --> p : ∑ i ∈ range n, b ^ i * f (i + 1) < b ^ n
    --> q : ∀ (k : ℕ), dig b (∑ i ∈ range n, b ^ i * f (i + 1)) k = if k < n then f (k + 1) else 0
    have l := h 0 (by simp)
    --> l : f 0 < b
    simp only [sum_range_succ', pow_succ', mul_assoc, ← mul_sum, pow_zero, one_mul]
    --> ⊢ b * ∑ i ∈ range n, b ^ i * f (i + 1) + f 0 < b * b ^ n ∧ ∀ (k : ℕ), dig b (b * ∑ i ∈ range n, b ^ i * f (i + 1) + f 0) k = if k < n + 1 then f k else 0
    refine ⟨by nlinarith, ?_⟩
    --> ⊢ ∀ (k : ℕ), dig b (b * ∑ i ∈ range n, b ^ i * f (i + 1) + f 0) k = if k < n + 1 then f k else 0
    rintro (_ | k); /-> ⊢ dig b (b * ∑ i ∈ range n, b ^ i * f (i + 1) + f 0) 0 = if 0 < n + 1 then f 0 else 0 -/ simp [dig, Nat.mod_eq_of_lt l]
    --> k : ℕ
    --> ⊢ dig b (b * ∑ i ∈ range n, b ^ i * f (i + 1) + f 0) (k + 1) = if k + 1 < n + 1 then f (k + 1) else 0
    simp [← q, dig, pow_succ', ← Nat.div_div_eq_div_mul, Nat.mul_add_div l.pos, Nat.div_eq_of_lt l]
def code (t : Dir → ℕ) : ℕ := ∑ e ∈ range 6, 4 ^ e * t (dir e)
abbrev Ins (D : Finset Site) (s : Site → ℕ) := {x ∈ D | s x = 1}
abbrev Outs (D : Finset Site) (s : Site → ℕ) := {x ∈ D | ¬s x = 1}
lemma locm_eq (s2 : ∀ x, s x < 2) (h : s x = 1) : locm md (Mk (bxm md) D s x) = T3 md (if 2 < md then 0 else code (ty (Ins D s) (Outs D s) x)) := by
  rw [locm, cod, (Mk_lt ..).2]; refine congrArg _ (ite_congr rfl (fun _ => rfl) fun k => sum_congr rfl fun e l => congrArg _ ?_)
  --> k : ¬2 < md;  e : ℕ;  l : e ∈ range 6
  --> ⊢ tyd (dgt (bxm md) D s x e) = ty (Ins D s) (Outs D s) x (dir e)
  rw [mem_range] at l
  --> l : e < 6
  have this : #{f | x + De e + dv f ∈ Outs D s} = cnt (bxm md) D s (x + De e) e := by
    rw [card_filter, sum_dir6, bxm, if_neg (by omega)]; refine sum_congr rfl fun f _ => ?_
    --> f : ℕ;  x✝ : f ∈ range 6
    --> ⊢ (if x + De e + dv (dir f) ∈ Outs D s then 1 else 0) = if x + De e + De f ∈ D then cw 0 e f (s (x + De e + De f)) else 0
    rw [← De]
    --> ⊢ (if x + De e + De f ∈ Outs D s then 1 else 0) = …
    by_cases k : f = (e + 3) % 6 <;> simp [k, cw, De_opp l, h]
    --> k : ¬f = (e + 3) % 6
    --> ⊢ (if x + De e + De f ∈ D ∧ ¬s (x + De e + De f) = 1 then 1 else 0) = if x + De e + De f ∈ D then 1 - s (x + De e + De f) else 0
    have := s2 (x + De e + De f); clear * - this; /-> this : s (x + De e + De f) < 2 -/ grind
  have a := @cnt_le (x + De e) e (bxm md) D s l
  --> a : cnt (bxm md) D s (x + De e) e ≤ 5
  have := s2 (x + De e)
  --> this : s (x + De e) < 2
  simp only [ty, ← De.eq_1, ‹#_ = _›]
  --> ⊢ tyd (dgt (bxm md) D s x e) = if x + De e ∈ Outs D s then 0 else if x + De e ∈ Ins D s then if 4 ≤ cnt (bxm md) D s (x + De e) e then 2 else 1 else 3
  by_cases k : x + De e ∈ D <;> simp [k, dgt, tyd] <;> omg

def rv (D : Finset Site) (y : Site) (e : ℕ) : ℕ := if y + De e ∈ D then 1 else 0
def kn (D : Finset Site) (y : Site) : ℕ := ∑ x ∈ D, nbr y x
def pn (D : Finset Site) (y : Site) : ℕ := ∑ e ∈ range 6, 2 ^ e * rv D y e
lemma nbr_sum (f : Site → ℕ) : ∑ x ∈ D, nbr y x * f x = ∑ e ∈ range 6, if y + De e ∈ D then f (y + De e) else 0 := by
  simp only [nbr, sum_mul, sum_comm (s := D), boole_mul, sum_ite_eq']
lemma kn_eq (D y) : kn D y = ∑ e ∈ range 6, rv D y e := by simpa only [mul_one] using! nbr_sum fun _ => 1
lemma rv_lt (D y e) : rv D y e < 2 := by unfold rv; /-> ⊢ (if y + De e ∈ D then 1 else 0) < 2 -/ omg
lemma kn_le (D y) : kn D y ≤ 6 := (kn_eq ..).trans_le (sum_le_card_nsmul _ _ 1 fun _ _ => Nat.le_of_lt_succ (rv_lt ..))
lemma pn_sum (w : ∀ x ∈ D, Win 0 x) (v : Win 0 y) (f : ℕ → ℕ) :
    ∑ e ∈ range 6, (if pn D y / 2 ^ e % 2 = 1 then f (nbp (ec y) e) else 0) = ∑ x ∈ D, nbr y x * f (ec x) ∧ ∑ e ∈ range 6, pn D y / 2 ^ e % 2 = kn D y := by
  have k := (dig_sum (n := 6) _ fun e _ => rv_lt D y e).2
  --> k : ∀ (k : ℕ), dig 2 (∑ i ∈ range 6, 2 ^ i * rv D y i) k = if k < 6 then rv D y k else 0
  unfold dig at k
  --> k : ∀ (k : ℕ), (∑ i ∈ range 6, 2 ^ i * rv D y i) / 2 ^ k % 2 = if k < 6 then rv D y k else 0
  rw [nbr_sum, kn_eq, pn]; constructor <;> refine sum_congr rfl fun e l => ?_ <;> rw [mem_range] at l <;> rw [k, if_pos l]
  --> e : ℕ;  l : e < 6
  --> ⊢ (if rv D y e = 1 then f (nbp (ec y) e) else 0) = if y + De e ∈ D then f (ec (y + De e)) else 0
  by_cases h : y + De e ∈ D <;> simp [rv, h]
  --> h : y + De e ∈ D  ⊢ f (nbp (ec y) e) = f (ec (y + De e))
  rw [(nbp_eq l _).1, v.enc.1, ec, enc_add]
def AF (D : Finset Site) (y : Site) (f : Site → ℤ) : ℤ := cc (kn D y) * f y - 2 * ∑ x ∈ D, nbr y x * f x
lemma AF_nat (f : ℕ → ℕ) : AF D y (fun x => f (ec x) - 2 ^ 29) =
    (cc (kn D y) * f (ec y) : ℕ) + 2 ^ 30 * kn D y - 2 ^ 29 * cc (kn D y) - 2 * (∑ x ∈ D, nbr y x * f (ec x) : ℕ) := by
  simp only [AF, mul_sub, sum_sub_distrib, ← sum_mul, kn]; push_cast; /-> ⊢ ↑(cc (∑ x ∈ D, nbr y x)) * ↑(f (ec y)) - ↑(cc (∑ x ∈ D, nbr y x)) * 536870912 - (2 * ∑ x ∈ D, ↑(nbr y x) * ↑(f (ec x)) - 2 * ((∑ i ∈ D, ↑(nbr y i)) * 536870912)) = ↑(cc (∑ x ∈ D, nbr y x)) * ↑(f (ec y)) + 1073741824 * ∑ x ∈ D, ↑(nbr y x) - 536870912 * ↑(cc (∑ x ∈ D, nbr y x)) - 2 * ∑ x ∈ D, ↑(nbr y x) * ↑(f (ec x)) -/ ring
lemma cc_le (D y) : cc (kn D y) ≤ 12 := by have := kn_le D y; unfold cc; /-> this : kn D y ≤ 6  ⊢ 5 + kn D y + kn D y / 5 ≤ 12 -/ omega
lemma bxm_lt (md) : bxm md < 2 := by rw [bxm]; /-> ⊢ (if 3 < md then 1 else 0) < 2 -/ omg
lemma S_eq (w : ∀ x ∈ D, Win 0 x) (v : Win 0 y) (s2 : ∀ x, s x < 2) {W : Site → ℕ} (hW : ∀ x ∈ D, W x % 262144 = s x + 2 * ec x) {S}
    (e : S = ∑ x ∈ D, wtw md (ec y) (W x)) (l : S < 274877906944) :
    y ∉ D ∧ S % 8 = kn D y ∧ S / 8 % 8 = ∑ x ∈ D, nbr y x * s x ∧ S / 64 % 64 = pn D y ∧ S / 4096 = Mk (bxm md) D s y := by
  rw [sum_congr rfl fun x m => .trans (by have := v.enc; have := (w x m).enc; have := s2 x; rw [wtw, W1, wb1, hW x m]; /-> x : Site;  m : x ∈ D;  this✝¹ : ↑(ec y) = enc y ∧ ec y ≤ 117210;  this✝ : ↑(ec x) = enc x ∧ ec x ≤ 117210;  this : s x < 2  ⊢ WT ((524288 * bxm md + (262144 - 2 * (ec y % 131072)) + (s x + 2 * ec x)) / 524288) ((524288 * bxm md + (262144 - 2 * (ec y % 131072)) + (s x + 2 * ec x)) % 524288) = WT (bxm md) (262144 + s x + 2 * ec x - 2 * ec y) -/ exact congrArg₂ WT (by omega) (by omega))
    (WT_eq (c := bxm md) (w x m) v (s2 x) (Nat.sub_add_cancel (by have := v.enc; omega))), sum_add_distrib, sum_add_distrib, sum_ite_eq', ← mul_sum, ← Mk] at e
  --> e : S = (if y ∈ D then 274877906944 else 0) + (∑ x ∈ D, lw y x (s x) + 4096 * Mk (bxm md) D s y)
  split_ifs at e with h; /-> h : y ∈ D;  e : S = 274877906944 + (∑ x ∈ D, lw y x (s x) + 4096 * Mk (bxm md) D s y) -/ omega
  --> h : y ∉ D;  e : S = 0 + (∑ x ∈ D, lw y x (s x) + 4096 * Mk (bxm md) D s y)
  have : ∑ x ∈ D, lw y x (s x) = kn D y + 8 * ∑ x ∈ D, nbr y x * s x + 64 * pn D y := by
    simp only [lw, sum_comm (s := D), sum_ite_eq', kn_eq, nbr_sum, pn, rv, mul_sum, ← sum_add_distrib]
    --> ⊢ (∑ x ∈ range 6, if y + De x ∈ D then 1 + 8 * s (y + De x) + 64 * 2 ^ x else 0) = ∑ x ∈ range 6, (((if y + De x ∈ D then 1 else 0) + 8 * if y + De x ∈ D then s (y + De x) else 0) + 64 * (2 ^ x * if y + De x ∈ D then 1 else 0))
    congr! 1; /-> a✝ : x✝ ∈ range 6  ⊢ (if y + De x✝ ∈ D then 1 + 8 * s (y + De x✝) + 64 * 2 ^ x✝ else 0) = ((if y + De x✝ ∈ D then 1 else 0) + 8 * if y + De x✝ ∈ D then s (y + De x✝) else 0) + 64 * (2 ^ x✝ * if y + De x✝ ∈ D then 1 else 0) -/ split_ifs <;> simp
  have : ∑ x ∈ D, nbr y x * s x ≤ kn D y := sum_le_sum fun x _ => mul_le_of_le_one_right' (Nat.le_of_lt_succ (s2 x))
  have : pn D y < 64 := (dig_sum _ fun e _ => rv_lt D y e).1
  have := kn_le D y
  --> this : kn D y ≤ 6
  exact ⟨h, by omega⟩
lemma sma_eq (E a b c e) : sma E a b c e = (E + (a - b) * (c - e) : ℤ).toNat := by
  rw [show (a - b : ℤ) = (a - b : ℕ) - (b - a : ℕ) by omega, show (c - e : ℤ) = (c - e : ℕ) - (e - c : ℕ) by omega, sma, ← Int.toNat_sub]
  --> ⊢ (↑(E + (a - b) * (c - e) + (b - a) * (e - c)) - ↑((a - b) * (e - c) + (b - a) * (c - e))).toNat = (↑E + (↑(a - b) - ↑(b - a)) * (↑(c - e) - ↑(e - c))).toNat
  push_cast; /-> ⊢ (↑E + ↑(a - b) * ↑(c - e) + ↑(b - a) * ↑(e - c) - (↑(a - b) * ↑(e - c) + ↑(b - a) * ↑(c - e))).toNat = … -/ ring_nf
lemma en_ge (E a b H k : ℕ) : (E + (a - b) ^ 2 * k + 2 * (a - b) * (H - 2 ^ 53) : ℤ) ≤ en E a b H k := by
  rw [en, sma_eq, ab_eq]; refine le_of_eq_of_le ?_ (Int.self_le_toNat _)
  --> ⊢ … = ↑(E + (↑a - ↑b).natAbs * (↑a - ↑b).natAbs * k) + (↑(2 * a) - ↑(2 * b)) * (↑H - ↑9007199254740992)
  push_cast; rw [abs_mul_abs_self]; /-> ⊢ ↑E + (↑a - ↑b) ^ 2 * ↑k + 2 * (↑a - ↑b) * (↑H - 9007199254740992) = ↑E + (↑a - ↑b) * (↑a - ↑b) * ↑k + (2 * ↑a - 2 * ↑b) * (↑H - 9007199254740992) -/ ring
variable [Hyp]
lemma phi_eq (V : Vm md) (w : ∀ x ∈ D, Win 0 x) (v : Win 0 y) (u : Win 0 x) :
    phi md (pn D y) (ec y) (ec x) - 2 ^ 29 = AF D y (Kh md · x) ∧ phi md (pn D y) (ec y) (ec x) ≤ 2 ^ 30 := by
  have b : |AF D y (Kh md · x)| ≤ (12 : ℕ) * 2 ^ 24 + 2 * ((6 : ℕ) * 2 ^ 24) := by
    grw [AF, abs_sub, abs_mul, abs_mul, abs_sum_le_sum_abs, ← kn_le D y, ← cc_le D y, kn, Nat.cast_sum, sum_mul]
    --> ⊢ |↑(cc (∑ x ∈ D, nbr y x))| * |Kh md y x| + |2| * ∑ i ∈ D, |↑(nbr y i) * Kh md i x| ≤ ↑(cc (∑ x ∈ D, nbr y x)) * 2 ^ 24 + 2 * ∑ i ∈ D, ↑(nbr y i) * 2 ^ 24
    simp only [abs_mul, Nat.abs_cast, abs_two]; gcongr with z m
    --> ⊢ |Kh md y x| ≤ 2 ^ 24
    exacts [(V.rng v u).1, (V.rng (w z m) u).1]
  have a := AF_nat (D := D) (y := y) (kk md · (ec x))
  --> a : (AF D y fun x_1 => ↑(kk md (ec x_1) (ec x)) - 2 ^ 29) = ↑(cc (kn D y) * kk md (ec y) (ec x)) + 2 ^ 30 * ↑(kn D y) - 2 ^ 29 * ↑(cc (kn D y)) - 2 * ↑(∑ x_1 ∈ D, nbr y x_1 * kk md (ec x_1) (ec x))
  obtain ⟨p, q⟩ := pn_sum w v (kk md · (ec x))
  --> p : (∑ e ∈ range 6, if pn D y / 2 ^ e % 2 = 1 then kk md (nbp (ec y) e) (ec x) else 0) = ∑ x_1 ∈ D, nbr y x_1 * kk md (ec x_1) (ec x)
  --> q : ∑ e ∈ range 6, pn D y / 2 ^ e % 2 = kn D y
  obtain ⟨m', y', x', e, k, l⟩ : ∃ m' y' x', phi md (pn D y) (ec y) (ec x) = phd m' (pn D y) y' x' ∧ kk m' y' x' = kk md (ec y) (ec x) ∧
      ∀ e ∈ range 6, pn D y / 2 ^ e % 2 = 1 → kk md (nbp (ec y) e) (ec x) = kk m' (nbp y' e) x' := by
    rw [phi, PH]; split_ifs with h; /-> h : 3 < md  ⊢ ∃ m' y' x', phd md (pn D y) (ec y) (ec x) = phd m' (pn D y) y' x' ∧ … -/ exact ⟨_, _, _, rfl, rfl, fun _ _ _ => rfl⟩
    --> h : ¬3 < md
    --> ⊢ ∃ m' y' x', phd 0 ((pb (ec y) (pn D y) + ec x) / 262144) 131072 (min 250000 ((pb (ec y) (pn D y) + ec x) % 262144)) = phd m' (pn D y) y' x' ∧ …
    have : pn D y < 64 := (dig_sum _ fun e _ => rv_lt D y e).1
    have := u.enc.2; have := v.enc.2; clear a b p q
    --> this✝ : ec x ≤ 117210;  this : ec y ≤ 117210
    refine ⟨0, 131072, ec x + 131072 - ec y, by rw [pb]; exact congrArg₂ (phd 0 · _) (by omega) (by omega), ?_⟩
    --> ⊢ kk 0 131072 (ec x + 131072 - ec y) = kk md (ec y) (ec x) ∧ ∀ e ∈ range 6, pn D y / 2 ^ e % 2 = 1 → kk md (nbp (ec y) e) (ec x) = kk 0 (nbp 131072 e) (ec x + 131072 - ec y)
    simp only [kk, h, Nat.not_lt_zero, if_false]
    --> ⊢ KT (ec x + 131072 - ec y + 131072 - 131072) = KT (ec x + 131072 - ec y) ∧ ∀ e ∈ range 6, pn D y / 2 ^ e % 2 = 1 → KT (ec x + 131072 - nbp (ec y) e) = KT (ec x + 131072 - ec y + 131072 - nbp 131072 e)
    refine ⟨congrArg KT (by omega), fun e l k => congrArg KT ?_⟩
    --> e : ℕ;  l : e ∈ range 6;  k : pn D y / 2 ^ e % 2 = 1
    --> ⊢ ec x + 131072 - nbp (ec y) e = ec x + 131072 - ec y + 131072 - nbp 131072 e
    rw [mem_range] at l
    --> l : e < 6
    rw [← dig, pn, (dig_sum _ fun e _ => rv_lt D y e).2] at k
    --> k : (if e < 6 then rv D y e else 0) = 1
    have k := (w (y + De e) (by simpa [l, rv] using k)).enc
    --> k : ↑(ec (y + De e)) = enc (y + De e) ∧ ec (y + De e) ≤ 117210
    rw [enc_add] at k; clear * - k l u v
    --> k : ↑(ec (y + De e)) = enc y + enc (De e) ∧ ec (y + De e) ≤ 117210
    have := nbp_eq l (ec y); have := nbp_eq l 131072; have := v.enc; /-> this✝¹ : nbp (ec y) e = (↑(ec y) + enc (De e)).toNat ∧ -3844 ≤ enc (De e);  this✝ : nbp 131072 e = (↑131072 + enc (De e)).toNat ∧ -3844 ≤ enc (De e);  this : ↑(ec y) = enc y ∧ ec y ≤ 117210 -/ omega
  rw [sum_congr rfl fun e m => ite_congr rfl (l e m) fun _ => rfl] at p
  --> p : (∑ e ∈ range 6, if pn D y / 2 ^ e % 2 = 1 then kk m' (nbp y' e) x' else 0) = …
  simp only [sum_range_succ, sum_range_zero, zero_add, Nat.reducePow] at p q
  --> p : ((((((if pn D y / 1 % 2 = 1 then kk m' (nbp y' 0) x' else 0) + if pn D y / 2 % 2 = 1 then kk m' (nbp y' 1) x' else 0) + if pn D y / 4 % 2 = 1 then kk m' (nbp y' 2) x' else 0) + if pn D y / 8 % 2 = 1 then kk m' (nbp y' 3) x' else 0) + if pn D y / 16 % 2 = 1 then kk m' (nbp y' 4) x' else 0) + if pn D y / 32 % 2 = 1 then kk m' (nbp y' 5) x' else 0) = …
  --> q : pn D y / 1 % 2 + pn D y / 2 % 2 + pn D y / 4 % 2 + pn D y / 8 % 2 + pn D y / 16 % 2 + pn D y / 32 % 2 = kn D y
  simp only [e, phd, p, q, k, Kh, a, abs_le] at b ⊢; clear * - b; /-> b : -(↑12 * 2 ^ 24 + 2 * (↑6 * 2 ^ 24)) ≤ ↑(cc (kn D y) * kk md (ec y) (ec x)) + 2 ^ 30 * ↑(kn D y) - 2 ^ 29 * ↑(cc (kn D y)) - 2 * ↑(∑ x_1 ∈ D, nbr y x_1 * kk md (ec x_1) (ec x)) ∧ ↑(cc (kn D y) * kk md (ec y) (ec x)) + 2 ^ 30 * ↑(kn D y) - 2 ^ 29 * ↑(cc (kn D y)) - 2 * ↑(∑ x_1 ∈ D, nbr y x_1 * kk md (ec x_1) (ec x)) ≤ ↑12 * 2 ^ 24 + 2 * (↑6 * 2 ^ 24)  ⊢ (long) -/ omega
lemma aka_eq (w : ∀ x ∈ D, Win 0 x) (v : Win 0 y) {S} (k : S / 64 % 64 = pn D y) : aka md (ec y) S = ak1 md (ec y) S := by
  refine ite_eq_left_iff.2 fun h => ?_
  --> h : ¬3 < md  ⊢ AK (S % 8 + S / 64 % 64 * 8) = ak1 md (ec y) S
  have a := v.enc
  --> a : ↑(ec y) = enc y ∧ ec y ≤ 117210
  have b (p x x') (e : x + ec y = x' + 58605) : phi 0 p 58605 x = phi md p (ec y) x' := by rw [phi, phi, if_neg h, if_neg (by simp), pb, pb]; /-> ⊢ PH (262144 * (p % 64) + (131072 - 58605 % 131072) + x) = PH (262144 * (p % 64) + (131072 - ec y % 131072) + x') -/ exact congrArg _ (by omega)
  have c (e) (l : e ∈ range 6) : (if pn D y / 2 ^ e % 2 = 1 then phi 0 (pn D y) 58605 (nbp 58605 e) else 0) = if pn D y / 2 ^ e % 2 = 1 then phi md (pn D y) (ec y) (nbp (ec y) e) else 0 := by
    refine ite_congr rfl (fun k => b _ _ _ ?_) fun _ => rfl
    --> k : pn D y / 2 ^ e % 2 = 1  ⊢ nbp 58605 e + ec y = nbp (ec y) e + 58605
    rw [mem_range] at l; rw [← dig, pn, (dig_sum _ fun e _ => rv_lt D y e).2] at k
    --> l : e < 6;  k : (if e < 6 then rv D y e else 0) = 1
    have k := (w (y + De e) (by simpa [l, rv] using k)).enc
    --> k : ↑(ec (y + De e)) = enc (y + De e) ∧ ec (y + De e) ≤ 117210
    rw [enc_add] at k; have := nbp_eq l (ec y); have := nbp_eq l 58605; /-> k : ↑(ec (y + De e)) = enc y + enc (De e) ∧ ec (y + De e) ≤ 117210;  this✝ : nbp (ec y) e = (↑(ec y) + enc (De e)).toNat ∧ -3844 ≤ enc (De e);  this : nbp 58605 e = (↑58605 + enc (De e)).toNat ∧ -3844 ≤ enc (De e) -/ omega
  have c := sum_congr rfl c
  --> c : (∑ x ∈ range 6, if pn D y / 2 ^ x % 2 = 1 then phi 0 (pn D y) 58605 (nbp 58605 x) else 0) = ∑ x ∈ range 6, if pn D y / 2 ^ x % 2 = 1 then phi md (pn D y) (ec y) (nbp (ec y) x) else 0
  simp only [sum_range_succ, sum_range_zero, zero_add, Nat.reducePow] at c
  simp only [AK]; generalize e : _ % 8 + _ * 64 = T
  --> T : ℕ;  e : (S % 8 + S / 64 % 64 * 8) % 8 + (S % 8 + S / 64 % 64 * 8) / 8 * 64 = T
  --> ⊢ ak1 0 58605 T = ak1 md (ec y) S
  rw [ak1, ak1, show T % 8 = S % 8 by clear c; omega, show T / 64 % 64 = pn D y by clear c; omega, k, c, b _ _ _ (add_comm ..)]
lemma aka_ge (w : ∀ x ∈ D, Win 0 x) (v : Win 0 y) {S} (h : S % 8 = kn D y) (k : S / 64 % 64 = pn D y) :
    AF D y (fun x => phi md (pn D y) (ec y) (ec x) - 2 ^ 29) ≤ aka md (ec y) S := by
  have p := (pn_sum w v (phi md (pn D y) (ec y))).1
  --> p : (∑ e ∈ range 6, if pn D y / 2 ^ e % 2 = 1 then phi md (pn D y) (ec y) (nbp (ec y) e) else 0) = ∑ x ∈ D, nbr y x * phi md (pn D y) (ec y) (ec x)
  simp only [sum_range_succ, sum_range_zero, zero_add, Nat.reducePow] at p
  rw [aka_eq w v k, ak1, h, k, p, AF_nat]; clear * -; /-> ⊢ ↑(cc (kn D y) * phi md (pn D y) (ec y) (ec y)) + 2 ^ 30 * ↑(kn D y) - 2 ^ 29 * ↑(cc (kn D y)) - 2 * ↑(∑ x ∈ D, nbr y x * phi md (pn D y) (ec y) (ec x)) ≤ ↑(1073741824 * kn D y + cc (kn D y) * phi md (pn D y) (ec y) (ec y) - (536870912 * cc (kn D y) + 2 * ∑ x ∈ D, nbr y x * phi md (pn D y) (ec y) (ec x))) -/ omega

def lv (md v : ℕ) : ℕ := look2 md 0 v % 262144
omit [Hyp] in
lemma look2_le (md x v) : look2 md x v % 262144 ≤ x % 262144 + lv md v := by simp only [lv, look2]; generalize K3 _ + _ = c, max x _ = a, max 0 _ = b; /-> c a b : ℕ  ⊢ (a / 17179869184 * 17179869184 + (x % 17179869184 + c % 17179869184) % 17179869184) % 262144 ≤ x % 262144 + (b / 17179869184 * 17179869184 + (0 % 17179869184 + c % 17179869184) % 17179869184) % 262144 -/ omega
lemma lv_le (l : md < 3) {v} (h : v / 4294967296 < 2 ^ 26) : lv md v * 4194304 ≤ locm md (v / 4294967296) := by
  obtain ⟨a, -, b, c⟩ := f_HX.1 md l (v / 4294967296 % 8192) (by omega)
  --> a : HX (131072 * md + v / 4294967296 % 8192) % 4294967296 = 512 * HX (8192 + v / 4294967296 % 8192)
  --> b : HX (8192 + v / 4294967296 % 8192) < 512
  --> c : T1 (v / 4294967296 % 8192) = T2 (HX (8192 + v / 4294967296 % 8192))
  obtain ⟨-, d, e, f⟩ := f_HX.1 md l (v / 35184372088832) (by omega)
  --> d : HX (131072 * md + 8192 + v / 35184372088832) = HX (8192 + v / 35184372088832)
  --> e : HX (8192 + v / 35184372088832) < 512
  --> f : T1 (v / 35184372088832) = T2 (HX (8192 + v / 35184372088832))
  simp only [lv, look2, locm, cod, Nat.div_div_eq_div_mul, Nat.reduceMul, show md % 16 = md ∧ ¬2 < md by omega, a, c, d, f, if_false]; clear a c d f h
  generalize HX (8192 + _ % _) = a, HX (8192 + v / _) = c at *
  --> a c : ℕ;  b : a < 512;  e : c < 512  ⊢ (long)
  obtain ⟨p, q, -⟩ := f_K3 md l (v / 2 % 131072) (by omega); rw [Nat.mod_mod] at p q
  --> p : KP (131072 * md + v / 2 % 131072) % 262144 = 0
  --> q : KP (131072 * md + v / 2 % 131072) % 4294967296 / 1048576 = md  ⊢ (long)
  generalize KP _ = k at *; generalize _ % 1073741824 = x; generalize max 0 _ = y
  --> k : ℕ;  p : k % 262144 = 0;  q : k % 4294967296 / 1048576 = md;  x y : ℕ
  --> ⊢ (y / 17179869184 * 17179869184 + (0 % 17179869184 + (K3 (k % 4294967296 + (512 * a + c % 4294967296)) + x * 17179869184) % 17179869184) % 17179869184) % 262144 * 4194304 ≤ T3 md (T2 a + 64 * T2 c)
  refine le_of_eq_of_le ?_ ((f_K3 md l (k % 1048576 + (512 * a + c)) (by omega)).2.2.trans_eq (by congrm T3 _ (T2 ?_ + _ * T2 ?_) <;> omega))
  --> ⊢ … = K3 (1048576 * md + (k % 1048576 + (512 * a + c))) % 262144 * 4194304
  rw [show k % 4294967296 + (512 * a + c % 4294967296) = 1048576 * md + (k % 1048576 + (512 * a + c)) by omega]; clear * -; /-> ⊢ (y / 17179869184 * 17179869184 + (0 % 17179869184 + (… + x * 17179869184) % 17179869184) % 17179869184) % 262144 * 4194304 = K3 (1048576 * md + (k % 1048576 + (512 * a + c))) % 262144 * 4194304 -/ omega
def QZ (md : ℕ) (D : Finset Site) (q r : Site → ℤ) : ℤ := ∑ x ∈ D, q x * ∑ y ∈ D, r y * Kh md y x
lemma QZ_step (V : Vm md) (w : ∀ x ∈ D, Win 0 x) {r} {a b H k : ℕ} (h : QZ md D q q ≤ E) (p : H - 2 ^ 53 = QZ md D q r) (l : QZ md D r r ≤ k) :
    QZ md D (fun x => q x + (a - b) * r x) (fun x => q x + (a - b) * r x) ≤ en E a b H k := by
  have : QZ md D r q = QZ md D q r := by
    simp only [QZ, mul_sum]; rw [sum_comm]; congr! 2 with x a y b; rw [(V.rng (w x a) (w y b)).2]; /-> x : Site;  a : x ∈ D;  y : Site;  b : y ∈ D  ⊢ r y * (q x * Kh md y x) = q x * (r y * Kh md y x) -/ ring
  grw [← en_ge, ← h, ← l, p]; generalize (a - b : ℤ) = t
  --> t : ℤ
  --> ⊢ (QZ md D (fun x => q x + t * r x) fun x => q x + t * r x) ≤ QZ md D q q + t ^ 2 * QZ md D r r + 2 * t * QZ md D q r
  simp only [QZ, add_mul, mul_add, sum_add_distrib, mul_assoc t, mul_left_comm (q _) t, mul_left_comm (r _) t, ← mul_sum] at this ⊢
  --> this : ∑ x ∈ D, r x * ∑ y ∈ D, q y * Kh md y x = ∑ x ∈ D, q x * ∑ y ∈ D, r y * Kh md y x
  --> ⊢ ∑ x ∈ D, q x * ∑ x_1 ∈ D, q x_1 * Kh md x_1 x + t * ∑ i ∈ D, r i * ∑ x ∈ D, q x * Kh md x i + (t * ∑ i ∈ D, q i * ∑ i_1 ∈ D, r i_1 * Kh md i_1 i + t * (t * ∑ i ∈ D, r i * ∑ i_1 ∈ D, r i_1 * Kh md i_1 i)) ≤ ∑ x ∈ D, q x * ∑ x_1 ∈ D, q x_1 * Kh md x_1 x + t ^ 2 * ∑ x ∈ D, r x * ∑ y ∈ D, r y * Kh md y x + 2 * t * ∑ x ∈ D, q x * ∑ y ∈ D, r y * Kh md y x
  linear_combination t * this
irreducible_def Wd (md : ℕ) (D : Finset Site) (s : Site → ℕ) (q : Site → ℤ) (x : Site) : ℕ :=
  s x + 2 * ec x + 262144 * (8192 + q x).toNat + 4294967296 * Mk (bxm md) D s x
structure Ivt (md : ℕ) (D : Finset Site) (s : Site → ℕ) (q : Site → ℤ) (E Q R : ℕ) : Prop where
  (V : Vm md) (w : ∀ x ∈ D, Win 0 x) (s2 : ∀ x, s x < 2) (cd : #D ≤ 600) (q0 : ∀ x ∉ D, q x = 0) (qb : ∀ x, (q x).natAbs ≤ 3072 + 512 * kn D x)
  (hE : QZ md D q q ≤ E) (hQ : Q = 2 ^ 23 + ∑ x ∈ D, q x) (hR : R = 2 ^ 23 + ∑ x ∈ D, q x * s x)
lemma sum_bd (cd : #D ≤ 600) (qb : ∀ x, (q x).natAbs ≤ 3072 + 512 * kn D x) (f : Site → ℤ) (c : ℕ) (h : ∀ x ∈ D, (f x).natAbs ≤ c) :
    (∑ x ∈ D, q x * f x).natAbs ≤ 600 * (8192 * c) := by
  grw [Int.natAbs_sum_le, ← cd]
  --> ⊢ ∑ i ∈ D, (q i * f i).natAbs ≤ #D * (8192 * c)
  exact sum_le_card_nsmul _ _ _ fun x m => by rw [Int.natAbs_mul]; /-> x : Site;  m : x ∈ D  ⊢ (q x).natAbs * (f x).natAbs ≤ 8192 * c -/ exact mul_le_mul' (by linarith [qb x, kn_le D x]) (h x m)
lemma Ivt.mk' (V : Vm md) (w : ∀ x ∈ D, Win 0 x) (s2 : ∀ x, s x < 2) (cd : #D ≤ 600) (q0 : ∀ x ∉ D, q x = 0) (qb : ∀ x, (q x).natAbs ≤ 3072 + 512 * kn D x)
    (hE : QZ md D q q ≤ E) (hQ : Q = (2 ^ 23 + ∑ x ∈ D, q x * 1).toNat) (hR : R = (2 ^ 23 + ∑ x ∈ D, q x * s x).toNat) : Ivt md D s q E Q R := by
  have a := sum_bd cd qb (fun _ => 1) 1 (by simp)
  --> a : (∑ x ∈ D, q x * 1).natAbs ≤ 600 * (8192 * 1)
  have b := sum_bd cd qb (s ·) 1 fun x _ => by have := s2 x; /-> x : Site;  x✝ : x ∈ D;  this : s x < 2  ⊢ (↑(s x)).natAbs ≤ 1 -/ omega
  --> b : (∑ x ∈ D, q x * ↑(s x)).natAbs ≤ 600 * (8192 * 1)
  simp only [mul_one] at a hQ
  --> a : (∑ x ∈ D, q x).natAbs ≤ 600 * 8192;  hQ : Q = (2 ^ 23 + ∑ x ∈ D, q x).toNat
  exact ⟨V, w, s2, cd, q0, qb, hE, by omega, by omega⟩
namespace Ivt
variable (h : Ivt md D s q E Q R)
include h
local notation "W" => Wd md D s q
lemma dec (m : x ∈ D) : W x % 2 = s x ∧ pos (W x) = ec x ∧ chg (W x) = 8192 + q x ∧ W x / 4294967296 = Mk (bxm md) D s x ∧ W x % 262144 = s x + 2 * ec x := by
  have := (h.w x m).enc.2; have := h.s2 x; have := h.qb x; have := kn_le D x; have := Wd_def md D s q x
  --> this✝³ : ec x ≤ 117210;  this✝² : s x < 2;  this✝¹ : (q x).natAbs ≤ 3072 + 512 * kn D x
  --> this✝ : kn D x ≤ 6
  --> this : W x = s x + 2 * ec x + 262144 * (8192 + q x).toNat + 4294967296 * Mk (bxm md) D s x
  rw [pos, chg]; /-> ⊢ W x % 2 = s x ∧ W x / 2 % 131072 = ec x ∧ ↑(W x / 262144 % 16384) = 8192 + q x ∧ … -/ omega
lemma cen (f : Site → ℕ) (l : ∀ x ∈ D, f x ≤ 2 ^ 30) : cen (∑ x ∈ D, pt (f x) (W x)) #D Q - (2 : ℤ) ^ 53 = ∑ x ∈ D, q x * (f x - 2 ^ 29) := by
  have : ((∑ x ∈ D, pt (f x) (W x) : ℕ) : ℤ) = ∑ x ∈ D, (q x * (f x - 2 ^ 29) + 2 ^ 29 * q x + 2 ^ 45) := by
    rw [Nat.cast_sum]; congr! 1 with x m; rw [pt, Nat.mod_eq_of_lt (by linarith [l x m]), Nat.cast_add, Nat.cast_mul, Nat.cast_mul, Nat.cast_sub (by linarith [l x m]), (h.dec m).2.2.1]; /-> x : Site;  m : x ∈ D  ⊢ (8192 + q x) * ↑(f x) + ↑8192 * (↑4294967296 - ↑(f x)) = q x * (↑(f x) - 2 ^ 29) + 2 ^ 29 * q x + 2 ^ 45 -/ ring
  rw [sum_add_distrib, sum_add_distrib, ← mul_sum, sum_const, nsmul_eq_mul] at this
  --> this : ↑(∑ x ∈ D, pt (f x) (W x)) = ∑ x ∈ D, q x * (↑(f x) - 2 ^ 29) + 2 ^ 29 * ∑ i ∈ D, q i + ↑(#D) * 2 ^ 45
  have := sum_bd h.cd h.qb (f · - 2 ^ 29) (2 ^ 29) fun x m => by have := l x m; /-> x : Site;  m : x ∈ D;  this : f x ≤ 2 ^ 30  ⊢ (↑(f x) - 2 ^ 29).natAbs ≤ 2 ^ 29 -/ omega
  --> this : (∑ x ∈ D, q x * (↑(f x) - 2 ^ 29)).natAbs ≤ 600 * (8192 * 2 ^ 29)
  have := h.hQ; rw [Numerics.cen]; /-> this : ↑Q = 2 ^ 23 + ∑ x ∈ D, q x  ⊢ ↑(∑ x ∈ D, pt (f x) (W x) + 13510798882111488 - (536870912 * Q + 35184372088832 * #D)) - 2 ^ 53 = ∑ x ∈ D, q x * (↑(f x) - 2 ^ 29) -/ omega
lemma congr {s'} (s2 : ∀ x, s' x < 2) (e : ∀ x ∈ D, s' x = s x) : Ivt md D s' q E Q R ∧ ∀ x ∈ D, W x = Wd md D s' q x :=
  ⟨{h with s2, hR := by simp +contextual only [h.hR, e]}, by simp +contextual only [Wd_def, Mk, e, implies_true]⟩
lemma relax (m : y ∈ D) {H v} (eH : H = Numerics.cen (∑ x ∈ D, potz md (pos (W y)) (W x)) #D Q) (ev : v = rlx md (W y) H Q) :
    ∃ q', Ivt md D s q' (enz md E (W y) v H) (qz Q 1 (W y) v) (qz R (W y % 2) (W y) v) ∧ ∀ x, Wd md D s q' x = if x = y then v else W x := by
  obtain ⟨a, b, c, -⟩ := h.dec m
  --> a : W y % 2 = s y;  b : pos (W y) = ec y;  c : ↑(chg (W y)) = 8192 + q y
  obtain ⟨u, l, e⟩ : ∃ u, (5120 ≤ u ∧ u ≤ 11264) ∧ v = W y + 262144 * u - 262144 * chg (W y) := ⟨max 5120 (min 11264 (newq md (W y) H Q)), by simp, by rw [ev, rlx]⟩
  have k : chg v = u ∧ v + 262144 * chg (W y) = W y + 262144 * u := by clear * - l e; unfold chg at *; /-> e : v = W y + 262144 * u - 262144 * (W y / 262144 % 16384)  ⊢ v / 262144 % 16384 = u ∧ v + 262144 * (W y / 262144 % 16384) = W y + 262144 * u -/ omega
  refine ⟨fun x => q x + (chg v - chg (W y)) * if x = y then 1 else 0, .mk' h.V h.w h.s2 h.cd (fun x n => ?_) (fun x => ?_)
    (QZ_step h.V h.w h.hE ?_ ?_) ?_ ?_, fun x => ?_⟩
  --> x : Site;  n : x ∉ D  ⊢ (q x + (↑(chg v) - ↑(chg (W y))) * if x = y then 1 else 0) = 0
  · simp [h.q0 x n, (ne_of_mem_of_not_mem m n).symm]
  --> x : Site  ⊢ (q x + (↑(chg v) - ↑(chg (W y))) * if x = y then 1 else 0).natAbs ≤ 3072 + 512 * kn D x
  · split_ifs with e; subst e; omega; /-> e : ¬x = y  ⊢ (q x + (↑(chg v) - ↑(chg (W y))) * 0).natAbs ≤ 3072 + 512 * kn D x -/ simpa using h.qb x
  --> ⊢ ↑H - 2 ^ 53 = QZ md D q fun x => if x = y then 1 else 0
  · simp +contextual only [eH, potz, h.dec, b]
    --> ⊢ ↑(Numerics.cen (∑ x ∈ D, pt (kk md (ec y) (ec x)) (W x)) (#D) Q) - 2 ^ 53 = …
    rw [h.cen _ fun x n => by have := (h.V.rng (h.w y m) (h.w x n)).1; rw [abs_le, Kh] at this; /-> x : Site;  n : x ∈ D;  this : -2 ^ 24 ≤ ↑(kk md (ec y) (ec x)) - 2 ^ 29 ∧ ↑(kk md (ec y) (ec x)) - 2 ^ 29 ≤ 2 ^ 24  ⊢ kk md (ec y) (ec x) ≤ 2 ^ 30 -/ omega]
    --> ⊢ ∑ x ∈ D, q x * (↑(kk md (ec y) (ec x)) - 2 ^ 29) = QZ md D q fun x => if x = y then 1 else 0
    simp only [QZ, boole_mul, sum_ite_eq', m, if_true, Kh]
  --> ⊢ (QZ md D (fun x => if x = y then 1 else 0) fun x => if x = y then 1 else 0) ≤ ↑(kk md (pos (W y)) (pos (W y)) - 536870912)
  · simp only [QZ, boole_mul, sum_ite_eq', m, if_true, Kh, b]; /-> ⊢ ↑(kk md (ec y) (ec y)) - 2 ^ 29 ≤ ↑(kk md (ec y) (ec y) - 536870912) -/ omega
  --> ⊢ qz Q 1 (W y) v = (2 ^ 23 + ∑ x ∈ D, (q x + (↑(chg v) - ↑(chg (W y))) * if x = y then 1 else 0) * 1).toNat
  iterate 2
    simp only [add_mul, sum_add_distrib, mul_assoc, ← mul_sum, boole_mul, sum_ite_eq', m, if_true, qz, a]
    rw [← Int.toNat_sub]; push_cast [h.hQ, h.hR]; ring_nf
  --> x : Site
  --> ⊢ Wd md D s (fun x => q x + (↑(chg v) - ↑(chg (W y))) * if x = y then 1 else 0) x = if x = y then v else W x
  rw [Wd_def]; split_ifs with e
  --> e : x = y
  --> ⊢ s x + 2 * ec x + 262144 * (8192 + (q x + (↑(chg v) - ↑(chg (W y))) * 1)).toNat + 4294967296 * Mk (bxm md) D s x = v
  · subst e; have := Wd_def md D s q x; clear eH ev a b e; /-> m : x ∈ D;  c : ↑(chg (W x)) = 8192 + q x;  k : chg v = u ∧ v + 262144 * chg (W x) = W x + 262144 * u;  this : W x = s x + 2 * ec x + 262144 * (8192 + q x).toNat + 4294967296 * Mk (bxm md) D s x  ⊢ s x + 2 * ec x + 262144 * (8192 + (q x + (↑(chg v) - ↑(chg (W x))) * 1)).toNat + 4294967296 * Mk (bxm md) D s x = v -/ omega
  --> e : ¬x = y
  --> ⊢ s x + 2 * ec x + 262144 * (8192 + (q x + (↑(chg v) - ↑(chg (W y))) * 0)).toNat + 4294967296 * Mk (bxm md) D s x = W x
  · rw [mul_zero, add_zero, Wd_def]
lemma upd (v : Win 0 y) (m : x ∈ D) (n : y ∉ D) {t} (ht : t ≤ 512) :
    upd (ub md (ec y) (s y) t) (W x) + nbr y x * (524288 * t) = W x + 4294967296 * mk1 (bxm md) x y (s y) + nbr y x * 134217728 := by
  have a := (h.w x m).enc.2; have b := v.enc.2; have c := h.s2 x; have d := h.s2 y; have e := bxm_lt md
  --> a : ec x ≤ 117210;  b : ec y ≤ 117210;  c : s x < 2;  d : s y < 2;  e : bxm md < 2
  have f := lw_lt d x y; rw [nbr_comm] at f
  --> f : lw x y (s y) < 4096 ∧ lw x y (s y) % 2 = nbr y x
  have g := ub.eq_1 md (ec y) (s y) t; rw [wb1, Nat.mod_eq_of_lt (by omega)] at g
  --> g : ub md (ec y) (s y) t = 524288 * (bxm md + s y) + (524288 * bxm md + (262144 - 2 * ec y)) + 4294967296 * (524288 * t + 1)
  obtain ⟨i, j, k⟩ : ∃ i, (ub md (ec y) (s y) t % 4294967296 + (s x + 2 * ec x) = i ∧ ub md (ec y) (s y) t / 4294967296 = 524288 * t + 1) ∧
    i + 2 * ec y = 1048576 * bxm md + 524288 * s y + 262144 + s x + 2 * ec x := ⟨_, ⟨rfl, by omega⟩, by omega⟩
  simp only [Numerics.upd, W2, h.dec m, j]; clear j g
  rw [show i / 1048576 = bxm md by omega, WT_eq v (h.w x m) d (by omega), if_neg (ne_of_mem_of_not_mem m n).symm]
  --> ⊢ W x % 9223372036854775808 + ((0 + (lw x y (s y) + 4096 * mk1 (bxm md) x y (s y))) / 4096 * 4294967296 + (0 + (lw x y (s y) + 4096 * mk1 (bxm md) x y (s y))) % 2 * 134217729) % 9223372036854775808 - ((0 + (lw x y (s y) + 4096 * mk1 (bxm md) x y (s y))) / 4096 * 4294967296 + (0 + (lw x y (s y) + 4096 * mk1 (bxm md) x y (s y))) % 2 * 134217729) % 256 * (524288 * t + 1) + nbr y x * (524288 * t) = …
  have p := (Mk_lt (bxm md) (insert y D) s x).1; rw [Mk, sum_insert n, ← Mk] at p
  --> p : mk1 (bxm md) x y (s y) + Mk (bxm md) D s x < 2 ^ 26
  have : W x < 9223372036854775808 ∧ 2 ^ 28 ≤ W x := by have := Wd_def md D s q x; have := h.qb x; have := kn_le D x; /-> this✝¹ : W x = s x + 2 * ec x + 262144 * (8192 + q x).toNat + 4294967296 * Mk (bxm md) D s x;  this✝ : (q x).natAbs ≤ 3072 + 512 * kn D x;  this : kn D x ≤ 6 -/ omega
  clear * - p this f ht; generalize e : 0 + _ = z
  --> z : ℕ;  e : 0 + (lw x y (s y) + 4096 * mk1 (bxm md) x y (s y)) = z
  --> ⊢ W x % 9223372036854775808 + (z / 4096 * 4294967296 + z % 2 * 134217729) % 9223372036854775808 - (z / 4096 * 4294967296 + z % 2 * 134217729) % 256 * (524288 * t + 1) + nbr y x * (524288 * t) = …
  rw [show z / 4096 = mk1 (bxm md) x y (s y) by omega, show z % 2 = nbr y x by omega, Nat.mod_eq_of_lt this.1]
  --> ⊢ W x + (mk1 (bxm md) x y (s y) * 4294967296 + nbr y x * 134217729) % 9223372036854775808 - (mk1 (bxm md) x y (s y) * 4294967296 + nbr y x * 134217729) % 256 * (524288 * t + 1) + nbr y x * (524288 * t) = …
  have := this.2
  --> this : 2 ^ 28 ≤ W x
  clear e; obtain e | e : nbr y x = 0 ∨ nbr y x = 1 := by omega
  all_goals rw [show (_ + _) % 256 = nbr y x by rw [e, Nat.add_mod, Nat.mul_mod]; rfl, e, Nat.mod_eq_of_lt (by clear * - p; linarith [Nat.zero_le (Mk (bxm md) D s x)])]
  --> ⊢ W x + (mk1 (bxm md) x y (s y) * 4294967296 + 0 * 134217729) - 0 * (524288 * t + 1) + 0 * (524288 * t) = … + 0 * 134217728
  · simp [mul_comm]
  --> e : nbr y x = 1
  --> ⊢ W x + (mk1 (bxm md) x y (s y) * 4294967296 + 1 * 134217729) - 1 * (524288 * t + 1) + 1 * (524288 * t) = … + 1 * 134217728
  rw [one_mul, one_mul, one_mul]; zify; rw [Nat.cast_sub (by linarith)]; push_cast; /-> ⊢ ↑(W x) + (↑(mk1 (bxm md) x y (s y)) * 4294967296 + 134217729) - (524288 * ↑t + 1) + 524288 * ↑t = ↑(W x) + 4294967296 * ↑(mk1 (bxm md) x y (s y)) + 134217728 -/ ring
lemma grow (v : Win 0 y) (cd : #D < 600) {S t} (eS : S = ∑ x ∈ D, wtw md (ec y) (W x)) (l : S < 274877906944) (ht : t ≤ 512) :
    ∃ q', Ivt md (insert y D) s q' (en E t 256 (Numerics.cen (∑ x ∈ D, pots md (ec y) (S / 64 % 64) (W x)) #D Q) (aka md (ec y) S)) (q2 Q t S) (qi2 R t S (s y)) ∧
      Wd md (insert y D) s q' y = neww (2 * ec y + s y) t S ∧ ∀ x ∈ D, Wd md (insert y D) s q' x = Numerics.upd (ub md (ec y) (s y) t) (W x) := by
  obtain ⟨n, e1, e2, e3, e4⟩ := S_eq h.w v h.s2 (fun x m => (h.dec m).2.2.2.2) eS l
  --> n : y ∉ D;  e1 : S % 8 = kn D y;  e2 : S / 8 % 8 = ∑ x ∈ D, nbr y x * s x;  e3 : S / 64 % 64 = pn D y
  --> e4 : S / 4096 = Mk (bxm md) D s y
  have w := (forall_mem_insert y D _).2 ⟨v, h.w⟩
  --> w : ∀ x ∈ insert y D, Win 0 x
  let r (x) : ℤ := if x ∈ D then -2 * nbr y x else if x = y then cc (kn D y) else 0
  have A (f) : ∑ x ∈ insert y D, r x * f x = AF D y f := by simp +contextual only [sum_insert n, r, n, if_true, if_false, mul_assoc, ← mul_sum, AF]; /-> ⊢ ↑(cc (kn D y)) * f y + -2 * ∑ i ∈ D, ↑(nbr y i) * f i = ↑(cc (kn D y)) * f y - 2 * ∑ x ∈ D, ↑(nbr y x) * f x -/ ring
  have B (f : _ → ℤ) : ∑ x ∈ insert y D, q x * f x = ∑ x ∈ D, q x * f x := by simp [n, h.q0]
  have p (x u) := phi_eq (x := x) h.V h.w v u
  --> p : ∀ (x : Site), Win 0 x → (↑(phi md (pn D y) (ec y) (ec x)) - 2 ^ 29 = AF D y fun x_1 => Kh md x_1 x) ∧ phi md (pn D y) (ec y) (ec x) ≤ 2 ^ 30
  clear eS l
  refine ⟨fun x => q x + (t - (256 : ℕ)) * r x, .mk' h.V w h.s2 ((card_insert_le ..).trans cd) (by simp +contextual [r, h.q0]) (fun x => ?_)
    (QZ_step h.V w (by simpa only [QZ, B] using h.hE) ?_ ?_) ?_ ?_, ?_, fun x m => ?_⟩
  --> x : Site  ⊢ (q x + (↑t - ↑256) * r x).natAbs ≤ 3072 + 512 * kn (insert y D) x
  · have := h.qb x; have := cc_le D y
    --> this✝ : (q x).natAbs ≤ 3072 + 512 * kn D x;  this : cc (kn D y) ≤ 12
    rw [kn, sum_insert n, ← kn, nbr_comm]
    --> ⊢ (q x + (↑t - ↑256) * r x).natAbs ≤ 3072 + 512 * (nbr y x + kn D x)
    have : (t - (256 : ℕ) : ℤ).natAbs ≤ 256 := by omega
    grw [Int.natAbs_add_le, Int.natAbs_mul, this]
    --> ⊢ (q x).natAbs + 256 * (r x).natAbs ≤ 3072 + 512 * (nbr y x + kn D x)
    by_cases m : x ∈ D <;> simp only [r, m, h.q0, not_false_iff, if_true, if_false] <;> omega
  --> ⊢ ↑(Numerics.cen (∑ x ∈ D, pots md (ec y) (S / 64 % 64) (W x)) (#D) Q) - 2 ^ 53 = QZ md (insert y D) q r
  · simp +contextual only [pots, h.dec, e3]
    --> ⊢ ↑(Numerics.cen (∑ x ∈ D, pt (phi md (pn D y) (ec y) (ec x)) (W x)) (#D) Q) - 2 ^ 53 = QZ md (insert y D) q r
    rw [h.cen _ fun x m => (p x (h.w x m)).2]
    --> ⊢ ∑ x ∈ D, q x * (↑(phi md (pn D y) (ec y) (ec x)) - 2 ^ 29) = QZ md (insert y D) q r
    simp +contextual only [QZ, A, B, p, h.w]
  --> ⊢ QZ md (insert y D) r r ≤ ↑(aka md (ec y) S)
  · refine le_of_eq_of_le ?_ (aka_ge h.w v e1 e3)
    --> ⊢ QZ md (insert y D) r r = AF D y fun x => ↑(phi md (pn D y) (ec y) (ec x)) - 2 ^ 29
    rw [← A]; /-> ⊢ QZ md (insert y D) r r = ∑ x ∈ insert y D, r x * (↑(phi md (pn D y) (ec y) (ec x)) - 2 ^ 29) -/ exact sum_congr rfl fun x m => by rw [A, (p x (w x m)).1]
  --> ⊢ q2 Q t S = (2 ^ 23 + ∑ x ∈ insert y D, (q x + (↑t - ↑256) * r x) * 1).toNat
  iterate 2
    simp only [add_mul, sum_add_distrib, mul_assoc, ← mul_sum, A, B, q2, qi2, sma_eq, e1, e2, h.hQ, h.hR, AF, kn]; push_cast; ring_nf
  --> ⊢ Wd md (insert y D) s (fun x => q x + (↑t - ↑256) * r x) y = neww (2 * ec y + s y) t S
  · rw [Wd_def, neww, e1, e4, Mk, Mk, sum_insert n, mk1_self, zero_add, ← Int.toNat_sub, add_comm (s y), h.q0 y n]
    --> ⊢ 2 * ec y + s y + 262144 * (8192 + (0 + (↑t - ↑256) * r y)).toNat + 4294967296 * ∑ x ∈ D, mk1 (bxm md) y x (s x) = 2 * ec y + s y + 262144 * (↑(8192 + cc (kn D y) * t) - ↑(cc (kn D y) * 256)).toNat + 4294967296 * ∑ x ∈ D, mk1 (bxm md) y x (s x)
    congrm _ + _ * Int.toNat ?_ + _; simp [r, n]; /-> ⊢ 8192 + (↑t - 256) * ↑(cc (kn D y)) = 8192 + ↑(cc (kn D y)) * ↑t - ↑(cc (kn D y)) * 256 -/ ring
  --> x : Site;  m : x ∈ D
  --> ⊢ Wd md (insert y D) s (fun x => q x + (↑t - ↑256) * r x) x = Numerics.upd (ub md (ec y) (s y) t) (W x)
  have := h.upd v m n ht
  --> this : Numerics.upd (ub md (ec y) (s y) t) (W x) + nbr y x * (524288 * t) = W x + 4294967296 * mk1 (bxm md) x y (s y) + nbr y x * 134217728
  have := Wd_def md D s q x; have := h.qb x; have := kn_le D x
  --> this✝¹ : W x = s x + 2 * ec x + 262144 * (8192 + q x).toNat + 4294967296 * Mk (bxm md) D s x
  --> this✝ : (q x).natAbs ≤ 3072 + 512 * kn D x;  this : kn D x ≤ 6
  rw [Wd_def, Mk, sum_insert n, ← Mk]; simp only [r, m, if_true]
  --> ⊢ s x + 2 * ec x + 262144 * (8192 + (q x + (↑t - ↑256) * (-2 * ↑(nbr y x)))).toNat + 4294967296 * (mk1 (bxm md) x y (s y) + Mk (bxm md) D s x) = …
  have : nbr y x < 2 := by rw [nbr_eq]; /-> ⊢ (if ∃ d, x = y + dv d then 1 else 0) < 2 -/ split_ifs <;> simp
  clear e1 e2 e3 e4; interval_cases nbr y x <;> omega
end Ivt

def mdl (md : ℕ) : Md := ⟨Kf md, 41850 / 65536, x0 md / 1024, ulo md / 1024, uhi md / 1024, cap md, if ph md = 0 then 30 else 1, zz (zon md),
  fun t => zz (T3 md (if 2 < md then 0 else code t))⟩
lemma Ivt.cert (h : Ivt md D s q E Q R) {g : ℕ} (l : g ≤ gain md E Q R) : (mdl md).Cert (Ins D s) (Outs D s) (g / 65536) := by
  by_cases z : g = 0; /-> z : g = 0 -/ exact ⟨0, by simp [z, QF]⟩
  --> z : ¬g = 0
  refine ⟨(q · / 256), fun u a b => ?_⟩
  --> u : ℝ;  a : (mdl md).lo ≤ u;  b : u ≤ (mdl md).hi
  --> ⊢ ↑g / 65536 ≤ 2 * ∑ x ∈ Ins D s ∪ Outs D s, (fun x => ↑(q x) / 256) x * ((if x ∈ Ins D s then 1 else (mdl md).x0) - u) - QF (mdl md).Kf (Ins D s ∪ Outs D s) fun x => ↑(q x) / 256
  rw [gain, sma_eq] at l
  --> l : g ≤ (8388608 * (↑(R * (1024 - x0 md) + 8388608 * x0 md) + (↑Q - ↑8388608) * (↑(x0 md) - ↑(if Q < 8388608 then ulo md else uhi md))).toNat - (E + 72057594037927936)) / 16777216
  generalize e : (if Q < 8388608 then ulo md else uhi md) = v at l
  --> v : ℕ;  e : (if Q < 8388608 then ulo md else uhi md) = v
  --> l : g ≤ (8388608 * (… + (↑Q - ↑8388608) * (↑(x0 md) - ↑v)).toNat - (E + 72057594037927936)) / 16777216
  have l : (2 ^ 24 * g + E + 2 ^ 56 : ℤ) ≤ 2 ^ 23 * ((R * (1024 - x0 md) : ℕ) + 2 ^ 23 * x0 md + (Q - (8388608 : ℕ)) * (x0 md - v)) := by omega
  grw [← h.hE, ← Int.cast_le (R := ℝ)] at l
  --> l : ↑(2 ^ 24 * ↑g + QZ md D q q + 2 ^ 56) ≤ ↑(2 ^ 23 * …)
  push_cast [show x0 md ≤ 1024 by rw [x0]; omg] at l
  --> l : 16777216 * ↑g + ↑(QZ md D q q) + 72057594037927936 ≤ 8388608 * (↑R * (1024 - ↑(x0 md)) + 8388608 * ↑(x0 md) + (↑Q - 8388608) * (↑(x0 md) - ↑v))
  simp only [mdl] at a b ⊢
  --> a : ↑(ulo md) / 1024 ≤ u;  b : u ≤ ↑(uhi md) / 1024
  --> ⊢ ↑g / 65536 ≤ 2 * ∑ x ∈ Ins D s ∪ Outs D s, ↑(q x) / 256 * ((if x ∈ Ins D s then 1 else ↑(x0 md) / 1024) - u) - QF (Kf md) (Ins D s ∪ Outs D s) fun x => ↑(q x) / 256
  have k : 0 ≤ (Q - 8388608) * (v - 1024 * u) := by subst e; /-> l : … ≤ 8388608 * (… + (↑Q - 8388608) * (↑(x0 md) - ↑(if Q < 8388608 then ulo md else uhi md)))  ⊢ 0 ≤ (↑Q - 8388608) * (↑(if Q < 8388608 then ulo md else uhi md) - 1024 * u) -/ split_ifs with c <;> rify at c <;> nlinarith
  rw [filter_union_filter_not_eq, show QF (Kf md) D (q · / 256) = QZ md D q q / 2 ^ 40 by
      simp only [QF, QZ, Kf, mul_sum]; rw [sum_comm]; push_cast [sum_div]; congr! 2; /-> x✝¹ : Site;  a✝¹ : x✝¹ ∈ D;  x✝ : Site;  a✝ : x✝ ∈ D  ⊢ ↑(q x✝) / 256 * (↑(q x✝¹) / 256) * (↑(Kh md x✝ x✝¹) / 2 ^ 24) = ↑(q x✝¹) * (↑(q x✝) * ↑(Kh md x✝ x✝¹)) / 2 ^ 40 -/ ring,
    sum_congr rfl (g := fun x => q x * s x * ((1024 - x0 md) / 2 ^ 18) + q x * ((x0 md - 1024 * u) / 2 ^ 18))]
  --> ⊢ ↑g / 65536 ≤ 2 * ∑ x ∈ D, (↑(q x) * ↑(s x) * ((1024 - ↑(x0 md)) / 2 ^ 18) + ↑(q x) * ((↑(x0 md) - 1024 * u) / 2 ^ 18)) - ↑(QZ md D q q) / 2 ^ 40
  · have hQ := h.hQ; have hR := h.hR; rify at hQ hR
    --> hQ : ↑Q = 2 ^ 23 + ∑ x ∈ D, ↑(q x);  hR : ↑R = 2 ^ 23 + ∑ x ∈ D, ↑(q x) * ↑(s x)
    rw [sum_add_distrib, ← sum_mul, ← sum_mul]; rw [hQ] at k l; rw [hR] at l; /-> l : … ≤ 8388608 * ((2 ^ 23 + ∑ x ∈ D, ↑(q x) * ↑(s x)) * (1024 - ↑(x0 md)) + 8388608 * ↑(x0 md) + (2 ^ 23 + ∑ x ∈ D, ↑(q x) - 8388608) * (↑(x0 md) - ↑v));  k : 0 ≤ (2 ^ 23 + ∑ x ∈ D, ↑(q x) - 8388608) * (↑v - 1024 * u)  ⊢ ↑g / 65536 ≤ 2 * ((∑ i ∈ D, ↑(q i) * ↑(s i)) * ((1024 - ↑(x0 md)) / 2 ^ 18) + (∑ i ∈ D, ↑(q i)) * ((↑(x0 md) - 1024 * u) / 2 ^ 18)) - ↑(QZ md D q q) / 2 ^ 40 -/ linarith
  --> ⊢ ∀ x ∈ D, … = ↑(q x) * ↑(s x) * ((1024 - ↑(x0 md)) / 2 ^ 18) + ↑(q x) * ((↑(x0 md) - 1024 * u) / 2 ^ 18)
  intro x m; simp only [mem_filter, m]; have := h.s2 x; /-> x : Site;  m : x ∈ D;  this : s x < 2  ⊢ ↑(q x) / 256 * ((if True ∧ s x = 1 then 1 else ↑(x0 md) / 1024) - u) = … -/ interval_cases s x <;> simp <;> ring
lemma sum_Ins (s2 : ∀ x, s x < 2) (f : Site → ℕ) : ∑ x ∈ D, s x * f x = ∑ x ∈ Ins D s, f x := by
  rw [sum_filter]; congr! 1 with x; have := s2 x; /-> x : Site;  a✝ : x ∈ D;  this : s x < 2  ⊢ s x * f x = if s x = 1 then f x else 0 -/ interval_cases s x <;> simp
lemma Ivt.bound (h : Ivt md D s q E Q R) (r : c0 ∈ Ins D s) {L} (hL : L ≤ ∑ x ∈ Ins D s, locm md (Mk (bxm md) D s x)) (val) (B : (mdl md).Bound val) :
    val (Ins D s) (Outs D s) ≤ Real.exp (80.001 - ell md #D #(Ins D s) E Q R L / 256) := by
  have c : #(Ins D s) + #(Outs D s) = #D := card_filter_add_card_filter_not _
  rw [sum_congr rfl fun x m => locm_eq h.s2 (mem_filter.1 m).2] at hL; rw [ell, show #D - #(Ins D s) = #(Outs D s) by omega]
  --> hL : L ≤ ∑ x ∈ D with s x = 1, T3 md (if 2 < md then 0 else code (ty (Ins D s) (Outs D s) x))
  --> ⊢ val (Ins D s) (Outs D s) ≤ Real.exp (80.001 - ↑(min 148480 ((41850 * min (gain md E Q R) (65536 * cap md * #(Ins D s)) + L + #(Outs D s) * zon md + (600 - #D) * 536870912 + pfn md) / 16777216)) / 256)
  generalize e : min (gain md E Q R) _ = g
  --> g : ℕ;  e : min (gain md E Q R) (65536 * cap md * #(Ins D s)) = g
  --> ⊢ val (Ins D s) (Outs D s) ≤ Real.exp (80.001 - ↑(min 148480 ((41850 * g + L + #(Outs D s) * zon md + (600 - #D) * 536870912 + pfn md) / 16777216)) / 256)
  generalize k : min 148480 _ = l
  --> l : ℕ
  --> k : min 148480 ((41850 * g + L + #(Outs D s) * zon md + (600 - #D) * 536870912 + pfn md) / 16777216) = l
  --> ⊢ val (Ins D s) (Outs D s) ≤ Real.exp (80.001 - ↑l / 256)
  obtain ⟨l1, l2⟩ := le_min_iff.1 k.ge
  --> l1 : l ≤ 148480
  --> l2 : l ≤ (41850 * g + L + #(Outs D s) * zon md + (600 - #D) * 536870912 + pfn md) / 16777216
  obtain ⟨g1, g2⟩ := le_min_iff.1 e.ge
  --> g1 : g ≤ gain md E Q R;  g2 : g ≤ 65536 * cap md * #(Ins D s)
  rw [Nat.le_div_iff_mul_le (by simp)] at l2
  --> l2 : l * 16777216 ≤ 41850 * g + L + #(Outs D s) * zon md + (600 - #D) * 536870912 + pfn md
  rw [← Nat.cast_le (α := ℝ)] at l1 l2 g2; push_cast [h.cd] at l1 l2 g2
  --> l1 : ↑l ≤ 148480
  --> l2 : ↑l * 16777216 ≤ 41850 * ↑g + ↑L + ↑(#(Outs D s)) * ↑(zon md) + (600 - ↑(#D)) * 536870912 + ↑(pfn md)
  --> g2 : ↑g ≤ 65536 * ↑(cap md) * ↑(#(Ins D s))
  refine (B _ _ _ ⟨disjoint_filter_filter_not .., r, by simp +contextual [h.w], by simp +contextual [h.w], c ▸ h.cd⟩ (by positivity)
    (by simp only [mdl]; linarith) (h.cert g1)).trans ?_
  --> ⊢ (mdl md).U ({x ∈ D | s x = 1}) ({a ∈ D | ¬s a = 1}) (↑g / 65536) + Real.exp (-600) ≤ Real.exp (80.001 - ↑l / 256)
  have p : (mdl md).pref ≤ Real.exp (5 - pfn md / 4294967296) := by simp only [mdl, pfn]; split_ifs; exact f_zon.2.2.1; /-> h✝ : ¬ph md = 0  ⊢ 1 ≤ Real.exp (5 - ↑21474836480 / 4294967296) -/ norm_num
  trans Real.exp (80 - l / 256) + Real.exp (-100 + (80 - l / 256))
  --> ⊢ … ≤ Real.exp (80 - ↑l / 256) + Real.exp (-100 + (80 - ↑l / 256))
  · refine add_le_add ?_ (by gcongr; /-> ⊢ -600 ≤ -100 + (80 - ↑l / 256) -/ linarith)
    --> ⊢ (mdl md).U ({x ∈ D | s x = 1}) ({a ∈ D | ¬s a = 1}) (↑g / 65536) ≤ Real.exp (80 - ↑l / 256)
    rw [Md.U]; generalize (mdl md).pref = u at p
    --> u : ℝ;  p : u ≤ Real.exp (5 - ↑(pfn md) / 4294967296)
    --> ⊢ (u * (mdl md).zo ^ #({a ∈ D | ¬s a = 1}) * ∏ x ∈ D with s x = 1, (mdl md).zi (ty ({x ∈ D | s x = 1}) ({a ∈ D | ¬s a = 1}) x)) * Real.exp (-(mdl md).J * (↑g / 65536)) ≤ Real.exp (80 - ↑l / 256)
    simp only [mdl, zz, ← Real.exp_sum, ← Real.exp_nat_mul]; grw [p]
    --> ⊢ Real.exp (5 - ↑(pfn md) / 4294967296) * Real.exp (↑(#({a ∈ D | ¬s a = 1})) * (1 / 8 - ↑(zon md) / 4294967296)) * Real.exp (∑ x ∈ D with s x = 1, (1 / 8 - ↑(T3 md (if 2 < md then 0 else code …)) / 4294967296)) * Real.exp (-(41850 / 65536) * (↑g / 65536)) ≤ Real.exp (80 - ↑l / 256)
    simp only [← Real.exp_add, Real.exp_le_exp, sum_sub_distrib, sum_const, ← sum_div, nsmul_eq_mul]; rify at c; rw [← Nat.cast_le (α := ℝ), Nat.cast_sum] at hL; linarith
  --> ⊢ Real.exp (80 - ↑l / 256) + Real.exp (-100 + (80 - ↑l / 256)) ≤ Real.exp (80.001 - ↑l / 256)
  rw [show 80.001 - (l : ℝ) / 256 = 0.001 + (80 - l / 256) by ring, Real.exp_add, Real.exp_add, ← one_add_mul]; gcongr
  --> ⊢ 1 + Real.exp (-100) ≤ Real.exp 1e-3
  grw [← Real.add_one_le_exp 0.001, Real.exp_neg, ← Real.quadratic_le_exp_of_nonneg] <;> norm_num

end P
end
end

section -- P.Prob


noncomputable section
namespace P
open Finset Function
open scoped Classical
set_option autoImplicit false
set_option maxHeartbeats 400000
attribute [local irreducible] Ex Finset.sum Finset.prod Problem.box
open MeasureTheory ProbabilityTheory Chance
@[reducible] def sa (S : ℕ → Prop) : MeasurableSpace Draw := ⨆ k ∈ {k : List ℕ × ℕ | S (k.1.headD k.2)}, .comap (· k) inferInstance
lemma sa_le (S) : sa S ≤ MeasurableSpace.pi := iSup₂_le fun k _ => (measurable_pi_apply k).comap_le
lemma sa_ev {S : ℕ → Prop} (k : List ℕ × ℕ) (h : S (k.1.headD k.2)) : Measurable[sa S] fun d : Draw => d k :=
  .of_comap_le (le_iSup₂_of_le k h le_rfl)
variable {α β γ ι : Type} {S T : ℕ → Prop} {X : Draw → α} {Y : Draw → β} {f g : Draw → ℝ} {j n : ℕ} {u v c : ℝ}
def Sim (S : ℕ → Prop) (X : Draw → α) : Prop := (Set.range X).Finite ∧ ∀ p : α → Prop, MeasurableSet[sa S] {d | p (X d)}
abbrev At (j : ℕ) (X : Draw → α) := Sim (j = ·) X
abbrev Sm (j : ℕ) (X : Draw → α) := Sim (j ≤ ·) X
def Ev (f : Draw → ℝ) : ℝ := ∫ d, f d ∂law
lemma Sim.const (a : α) : Sim S fun _ => a := ⟨Set.finite_range_const, fun _ => .const _⟩
lemma Sim.mono (h : Sim S X) (k : ∀ i, S i → T i := by omega) : Sim T X := ⟨h.1, fun p => (show sa S ≤ sa T from biSup_mono fun _ => k _) _ (h.2 p)⟩
lemma Sim.of (h : Sim S X) {Y} (e : ∀ d, Y d = X d) : Sim S Y := by rwa [funext e]
lemma Sim.bind (h : Sim S X) (F : α → Draw → β) (k : ∀ d, Sim S (F (X d))) : Sim S fun d => F (X d) d := by
  refine ⟨(h.1.biUnion (t := fun x => Set.range (F x)) (Set.forall_mem_range.2 fun d => (k d).1)).subset (by rintro _ ⟨d, rfl⟩; simp), fun p => ?_⟩
  --> p : β → Prop  ⊢ MeasurableSet {d | p ((fun d => F (X d) d) d)}
  convert h.1.measurableSet_biUnion (m := sa S) (f := fun x => {d | x = X d} ∩ {d | p (F x d)}) (Set.forall_mem_range.2 fun d => (h.2 _).inter ((k d).2 p))
  --> ⊢ {d | p ((fun d => F (X d) d) d)} = ⋃ b ∈ Set.range X, {d | b = X d} ∩ {d | p (F b d)}
  ext; simp; /-> x✝ : Draw  ⊢ p (F (X x✝) x✝) ↔ ∃ i, X i = X x✝ ∧ p (F (X i) x✝) -/ grind
lemma Sim.map (h : Sim S X) (F : α → β) : Sim S fun d => F (X d) := h.bind (fun x _ => F x) fun _ => .const _
lemma Sim.map2 (h : Sim S X) (k : Sim S Y) (F : α → β → γ) : Sim S fun d => F (X d) (Y d) := h.bind (fun x d => F x (Y d)) fun _ => k.map _
@[to_additive] lemma Sim.prod [CommMonoid α] {s : Finset ι} {f : ι → Draw → α} (h : ∀ i ∈ s, Sim S (f i)) : Sim S fun d => ∏ i ∈ s, f i d :=
  (prod_induction f (Sim S) (fun _ _ a b => a.map2 b _) (.const _) h).of (by simp)
lemma Sim.pt (h : Sm 0 X) (j) : At j fun d => X (part d j) :=
  ⟨h.1.subset (Set.range_comp_subset_range ..), fun p => @measurable_pi_lambda _ _ _ (sa (j = ·)) _ (part · j) (fun _ => sa_ev _ rfl) _ (sa_le _ _ (h.2 p))⟩
lemma sa_un (j) : Measurable[sa (j = ·)] (uniform · j) := measurable_subtype_coe.comp (sa_ev _ rfl)
lemma at_lt (j) (c x : ℝ) : At j fun d => c * uniform d j < x :=
  ⟨Set.toFinite _, fun p => (@measurableSet_setOf _ (sa _) _).1 (measurableSet_lt ((sa_un j).const_mul c) measurable_const) (t := {x | p x}) trivial⟩
lemma at_ran (j n) : At j (randint · j n) := ⟨(Set.finite_Iic n).subset (Set.range_subset_iff.2 fun d => by
    --> ⊢ randint d j n ∈ Set.Iic n
    cases n; simp [randint]; /-> ⊢ randint d j (n✝ + 1) ∈ Set.Iic (n✝ + 1) -/ exact (randint_lt _ _ (by simp)).le),
  fun p => (Nat.measurable_floor.comp ((sa_un j).const_mul (n : ℝ))) (t := {x | p (x % n)}) trivial⟩
lemma Sim.meas (h : Sim S f) : Measurable[sa S] f := fun s _ => h.2 (· ∈ s)
lemma Sim.int (h : Sim S f) : Integrable f law := SimpleFunc.integrable_of_isFiniteMeasure ⟨f, fun x => sa_le _ _ (h.2 (· = x)), h.1⟩
@[simp] lemma Ev_const (c) : Ev (fun _ => c) = c := by simp [Ev]
lemma Ev_congr (h : ∀ d, f d = g d) : Ev f = Ev g := by rw [funext h]
lemma Ev_cmul (c) : Ev (fun d => c * f d) = c * Ev f := integral_const_mul ..
lemma Ev_mulc (c) : Ev (fun d => f d * c) = Ev f * c := integral_mul_const ..
lemma Ev_sum {s : Finset ι} {f : ι → _} (h : ∀ i ∈ s, Sim S (f i)) : Ev (fun d => ∑ i ∈ s, f i d) = ∑ i ∈ s, Ev (f i) :=
  integral_finset_sum _ fun i m => (h i m).int
lemma Sim.add (h : Sim S X) (f g : α → ℝ) : Ev (fun d => f (X d) + g (X d)) = Ev (fun d => f (X d)) + Ev fun d => g (X d) := integral_add (h.map f).int (h.map g).int
lemma Sim.csub (h : Sim S f) (c) : Ev (fun d => c - f d) = c - Ev f := by simp [Ev, integral_sub, h.int]
lemma Sim.le (h : Sim S f) (k : Sim S g) (l : ∀ d, f d ≤ g d) : Ev f ≤ Ev g := integral_mono h.int k.int l
lemma Ev_nonneg (h : ∀ d, 0 ≤ f d) : 0 ≤ Ev f := integral_nonneg h
lemma Sim.ev_pt (h : Sm 0 X) (j) (f : α → ℝ) : Ev (fun d => f (X (part d j))) = Ev fun d => f (X d) := by
  have := integral_map (μ := law) (f := fun d => f (X d)) (measurable_part j).aemeasurable
  --> this : AEStronglyMeasurable (fun d => f (X d)) (Measure.map (fun x => part x j) law) → ∫ (y : Draw), f (X y) ∂Measure.map (fun x => part x j) law = ∫ (x : Draw), f (X (part x j)) ∂law
  rw [(law_part j).map_eq] at this; /-> this : AEStronglyMeasurable (fun d => f (X d)) law → ∫ (y : Draw), f (X y) ∂law = ∫ (x : Draw), f (X (part x j)) ∂law -/ exact (this (h.map f).int.1).symm
lemma Sim.mul (h : Sim S f) (k : Sim T g) (l : ∀ i, S i → ¬T i := by omega) : Ev (fun d => f d * g d) = Ev f * Ev g := by
  have : Indep (sa S) (sa T) law := indep_iSup_of_disjoint (fun k => (measurable_pi_apply k).comap_le)
    (iIndepFun_infinitePi (X := … (left out)
  exact IndepFun.integral_fun_mul_eq_mul_integral (indep_of_indep_of_le_right (indep_of_indep_of_le_left this h.meas.comap_le) k.meas.comap_le) h.int.1 k.int.1
lemma Sim.ev_bind (h : Sim S X) (F : α → Draw → ℝ) (k : ∀ d, Sim T (F (X d))) (l : ∀ i, S i → ¬T i := by omega) :
    Ev (fun d => F (X d) d) = Ev fun d => Ev (F (X d)) := by
  have this (F : α → Draw → ℝ) (k : ∀ d, Sim T (F (X d))) : Ev (fun d => F (X d) d) = ∑ x ∈ h.1.toFinset, Ev (fun d => ind (X d = x)) * Ev (F x) := by
    have k : ∀ x ∈ h.1.toFinset, Sim T (F x) := by simpa
    have a (x) := h.map (ind <| · = x)
    --> a : ∀ (x : α), Sim S fun d => ind (X d = x)
    rw [← sum_congr rfl fun x m => (a x).mul (k x m) l, ← Ev_sum (S := (0 ≤ ·)) fun x m => (a x).mono.map2 (k x m).mono (· * ·)]; /-> ⊢ (Ev fun d => F (X d) d) = Ev fun d => ∑ i ∈ ⋯.toFinset, ind (X d = i) * F i d -/ simp [ind_eq]
  rw [this F k]; /-> ⊢ ∑ x ∈ ⋯.toFinset, (Ev fun d => ind (X d = x)) * Ev (F x) = Ev fun d => Ev (F (X d)) -/ simpa using (this (fun x _ => Ev (F x)) fun _ => .const _).symm
lemma Sim.ev_ind {p : Draw → Prop} (h : Sim S p) : Ev (fun d => ind (p d)) = law.real {d | p d} := integral_indicator_one (sa_le _ _ (h.2 id))
lemma Ev_lt (j) (h : 0 ≤ u) (k : u ≤ c) : c * Ev (fun d => ind (c * uniform d j < u)) = u := by
  obtain rfl | p := (h.trans k).eq_or_lt; /-> k : u ≤ 0  ⊢ (0 * Ev fun d => ind (0 * uniform d j < u)) = u -/ linarith
  --> p : 0 < c
  have l := (div_le_one p).2 k
  --> l : u / c ≤ 1
  rw [(at_lt ..).ev_ind]; simp only [← lt_div_iff₀' p]
  --> ⊢ c * law.real {d | uniform d j < u / c} = u
  erw [(law_uniform j).measureReal_preimage (s := .Iio (u / c)) nullMeasurableSet_Iio]
  --> ⊢ c * (ℙ.restrict (Set.Icc 0 1)).real (Set.Iio (u / c)) = u
  rw [measureReal_restrict_apply measurableSet_Iio, show Set.Iio (u / c) ∩ .Icc 0 1 = .Ico 0 (u / c) by grind, Real.volume_real_Ico_of_le (by positivity)]
  --> ⊢ c * (u / c - 0) = u
  field_simp; /-> ⊢ u - c * 0 = u -/ ring
lemma Ev_ran (j) (h : 0 < n) (f : ℕ → ℝ) : Ev (fun d => f (randint d j n)) = (∑ i ∈ range n, f i) / n := by
  trans Ev fun d => ∑ i ∈ range n, f i * ind (randint d j n = i)
  --> ⊢ (Ev fun d => f (randint d j n)) = Ev fun d => ∑ i ∈ range n, f i * ind (randint d j n = i)
  · simp [ind_eq, randint_lt, h]
  --> ⊢ (Ev fun d => ∑ i ∈ range n, f i * ind (randint d j n = i)) = (∑ i ∈ range n, f i) / ↑n
  rw [Ev_sum fun i _ => (at_ran j n).map fun x => f i * ind (x = i), sum_div]
  --> ⊢ (∑ i ∈ range n, Ev fun d => f i * ind (randint d j n = i)) = ∑ i ∈ range n, f i / ↑n
  exact sum_congr rfl fun i m => by rw [Ev_cmul, ((at_ran j n).map (· = i)).ev_ind, law_randint j (mem_range.1 m)]; /-> i : ℕ;  m : i ∈ range n  ⊢ f i * (1 / ↑n) = f i / ↑n -/ ring
lemma Sim.markov (h : Sim S f) (f0 : ∀ d, 0 ≤ f d) (c0 : 0 ≤ c) {p : Draw → Prop} (k : ∀ d, p d → c ≤ f d) : c * law.real {d | p d} ≤ Ev f :=
  (mul_le_mul_of_nonneg_left (measureReal_mono k) c0).trans (mul_meas_ge_le_integral_of_nonneg (.of_forall f0) h.int c)
attribute [irreducible] Sim Ev

lemma pick_law (fd : ℕ → ℝ → ℕ) (w : ℕ → ℝ) (h0 : ∀ u, fd 0 u = 0) (h1 : ∀ n u, fd (n + 1) u = if u < w n then n + 1 else fd n (u - w n))
    (j) (w0 : ∀ i < n, 0 ≤ w i) (l : ∑ i ∈ range n, w i ≤ c) : At j (fun d => fd n (c * uniform d j)) ∧ (∀ u, fd n u ≤ n) ∧
    ∀ f : ℕ → ℝ, f 0 = 0 → c * Ev (fun d => f (fd n (c * uniform d j))) = ∑ i ∈ range n, w i * f (i + 1) := by
  have a (n s) : At j fun d => fd n (c * uniform d j - s) := by
    induction n generalizing s with
    --> w0 : ∀ i < n, 0 ≤ w i;  l : ∑ i ∈ range n, w i ≤ c  ⊢ At j fun d => fd 0 (c * uniform d j - s)
    | zero => exact (Sim.const 0).of fun _ => h0 _
    --> ih : ∀ (s : ℝ), At j fun d => fd n (c * uniform d j - s)
    --> ⊢ At j fun d => fd (n + 1) (c * uniform d j - s)
    | succ n ih => exact ((at_lt j c (w n + s)).map2 (ih (s + w n)) fun p x => if p then n + 1 else x).of (by simp [h1, sub_lt_iff_lt_add, sub_sub])
  refine ⟨by simpa using a n 0, by clear l w0 a; induction n <;> grind, fun f f0 => ?_⟩
  --> f : ℕ → ℝ;  f0 : f 0 = 0
  have this (s) (s0 : 0 ≤ s) (l : s + ∑ i ∈ range n, w i ≤ c) : c * Ev (fun d => (1 - ind (c * uniform d j < s)) * f (fd n (c * uniform d j - s))) = ∑ i ∈ range n, w i * f (i + 1) := by
    clear * - a f0 s0 l w0 h0 h1
    induction n generalizing s with
    --> w0 : ∀ i < 0, 0 ≤ w i;  l : s + ∑ i ∈ range 0, w i ≤ c
    --> ⊢ (c * Ev fun d => (1 - ind (c * uniform d j < s)) * f (fd 0 (c * uniform d j - s))) = ∑ i ∈ range 0, w i * f (i + 1)
    | zero => simp [h0, f0]
    | succ n ih =>
      --> ih : (∀ i < n, 0 ≤ w i) → ∀ (s : ℝ), 0 ≤ s → s + ∑ i ∈ range n, w i ≤ c → (c * Ev fun d => (1 - ind (c * uniform d j < s)) * f (fd n (c * uniform d j - s))) = ∑ i ∈ range n, w i * f (i + 1)
      --> w0 : ∀ i < n + 1, 0 ≤ w i;  l : s + ∑ i ∈ range (n + 1), w i ≤ c
      --> ⊢ (c * Ev fun d => (1 - ind (c * uniform d j < s)) * f (fd (n + 1) (c * uniform d j - s))) = ∑ i ∈ range (n + 1), w i * f (i + 1)
      rw [sum_range_succ] at l ⊢; rw [Nat.forall_lt_succ_right] at w0
      --> w0 : (∀ m < n, 0 ≤ w m) ∧ 0 ≤ w n;  l : s + (∑ x ∈ range n, w x + w n) ≤ c
      --> ⊢ … = ∑ x ∈ range n, w x * f (x + 1) + w n * f (n + 1)
      have := sum_nonneg fun i m => w0.1 i (mem_range.1 m)
      --> this : 0 ≤ ∑ i ∈ range n, w i
      have b := (at_lt j c s).map2 ((at_lt j c (s + w n)).map2 (a n (s + w n)) Prod.mk) Prod.mk
      --> b : Sim (fun x => j = x) fun d => (c * uniform d j < s, c * uniform d j < s + w n, fd n (c * uniform d j - (s + w n)))
      rw [← ih w0.1 (s + w n) (by linarith) (by linarith)]
      --> ⊢ … = (c * Ev fun d => (1 - ind (c * uniform d j < s + w n)) * f (fd n (c * uniform d j - (s + w n)))) + w n * f (n + 1)
      refine (congrArg _ ((Ev_congr fun d => ?_).trans (b.add (fun x => (1 - ind x.2.1) * f x.2.2) fun x => (ind x.2.1 + -1 * ind x.1) * f (n + 1)))).trans ?_
      --> d : Draw
      --> ⊢ … = (1 - ind (c * uniform d j < s, c * uniform d j < s + w n, fd n (c * uniform d j - (s + w n))).2.1) * f (c * uniform d j < s, c * uniform d j < s + w n, fd n (c * uniform d j - (s + w n))).2.2 + (ind (c * uniform d j < s, c * uniform d j < s + w n, fd n (c * uniform d j - (s + w n))).2.1 + -1 * ind (c * uniform d j < s, c * uniform d j < s + w n, fd n (c * uniform d j - (s + w n))).1) * f (n + 1)
      · simp only [h1, ind_eq, sub_sub]; /-> ⊢ (1 - if c * uniform d j < s then 1 else 0) * f (if c * uniform d j - s < w n then n + 1 else fd n (c * uniform d j - (s + w n))) = (1 - if c * uniform d j < s + w n then 1 else 0) * f (fd n (c * uniform d j - (s + w n))) + ((if c * uniform d j < s + w n then 1 else 0) + -1 * if c * uniform d j < s then 1 else 0) * f (n + 1) -/ split_ifs <;> linarith
      rw [Ev_mulc, b.add (ind ·.2.1) (-1 * ind ·.1), Ev_cmul]
      linear_combination f (n + 1) * (Ev_lt j (u := s + w n) (c := c) (by linarith) (by linarith) - Ev_lt j (c := c) s0 (by linarith))
  rw [← this 0 le_rfl (by simpa)]
  --> ⊢ … = c * Ev fun d => (1 - ind (c * uniform d j < 0)) * f (fd n (c * uniform d j - 0))
  simp [fun d => (mul_nonneg ((sum_nonneg fun i m => w0 i (mem_range.1 m)).trans l) (uniform_mem d j).1).not_gt]

lemma seq_law (p : ℕ → Draw → Prop) (W : ℕ → ℝ) (h : ∀ t < n, ∃ G : Draw → Prop, At t G ∧ (∀ d, (∀ s < t, p s d) → (p t d ↔ G d)) ∧
    W t * Ev (fun d => ind (G d)) = W (t + 1)) : Sim (· < n) (fun d => ind (∀ t < n, p t d)) ∧ W 0 * Ev (fun d => ind (∀ t < n, p t d)) = W n := by
  induction n with
  --> h : ∀ t < 0, ∃ G, At t G ∧ (∀ (d : Draw), (∀ s < t, p s d) → (p t d ↔ G d)) ∧ (W t * Ev fun d => ind (G d)) = W (t + 1)
  --> ⊢ (Sim (fun x => x < 0) fun d => ind (∀ t < 0, p t d)) ∧ (W 0 * Ev fun d => ind (∀ t < 0, p t d)) = W 0
  | zero => simp [Sim.const]
  | succ n ih =>
    --> ih : (∀ t < n, ∃ G, At t G ∧ (∀ (d : Draw), (∀ s < t, p s d) → (p t d ↔ G d)) ∧ (W t * Ev fun d => ind (G d)) = W (t + 1)) → (Sim (fun x => x < n) fun d => ind (∀ t < n, p t d)) ∧ (W 0 * Ev fun d => ind (∀ t < n, p t d)) = W n
    --> h : ∀ t < n + 1, …
    --> ⊢ (Sim (fun x => x < n + 1) fun d => ind (∀ t < n + 1, p t d)) ∧ (W 0 * Ev fun d => ind (∀ t < n + 1, p t d)) = W (n + 1)
    obtain ⟨a, b⟩ := ih fun t l => h t (by omega)
    --> a : Sim (fun x => x < n) fun d => ind (∀ t < n, p t d)
    --> b : (W 0 * Ev fun d => ind (∀ t < n, p t d)) = W n
    obtain ⟨G, c, e, k⟩ := h n (by simp)
    --> G : Draw → Prop;  c : At n G;  e : ∀ (d : Draw), (∀ s < n, p s d) → (p n d ↔ G d)
    --> k : (W n * Ev fun d => ind (G d)) = W (n + 1)
    simp only [Nat.forall_lt_succ_right, and_congr_right (e _), ind_and]
    --> ⊢ (Sim (fun x => x < n + 1) fun d => ind (∀ m < n, p m d) * ind (G d)) ∧ (W 0 * Ev fun d => ind (∀ m < n, p m d) * ind (G d)) = W (n + 1)
    exact ⟨a.mono.map2 c.mono (· * ind ·), by rw [a.mul (c.map ind), ← mul_assoc, b, k]⟩

lemma chain {σ : Type} (Z : ℕ → Draw → σ) (F : ℕ → σ → Draw → σ) (G : ℕ → (σ → Draw → α) → Prop) (hZ : ∀ t < n, ∀ d, Z (t + 1) d = F t (Z t d) d)
    (h : ∀ t < n, ∀ C, G (t + 1) C → G t fun s d => C (F t s d) d) (f) (k : G n f) : ∃ C, G 0 C ∧ ∀ d, f (Z n d) d = C (Z 0 d) d := by
  induction n generalizing f with
  --> hZ : ∀ t < 0, ∀ (d : Draw), Z (t + 1) d = F t (Z t d) d
  --> h : ∀ t < 0, ∀ (C : σ → Draw → α), G (t + 1) C → G t fun s d => C (F t s d) d;  k : G 0 f
  --> ⊢ ∃ C, G 0 C ∧ ∀ (d : Draw), f (Z 0 d) d = C (Z 0 d) d
  | zero => exact ⟨f, k, fun _ => rfl⟩
  --> ih : (∀ t < n, ∀ (d : Draw), Z (t + 1) d = F t (Z t d) d) → (∀ t < n, ∀ (C : σ → Draw → α), G (t + 1) C → G t fun s d => C (F t s d) d) → ∀ (f : σ → Draw → α), G n f → ∃ C, G 0 C ∧ ∀ (d : Draw), f (Z n d) d = C (Z 0 d) d
  --> hZ : ∀ t < n + 1, ∀ (d : Draw), Z (t + 1) d = F t (Z t d) d
  --> h : ∀ t < n + 1, ∀ (C : σ → Draw → α), G (t + 1) C → G t fun s d => C (F t s d) d;  k : G (n + 1) f
  --> ⊢ ∃ C, G 0 C ∧ ∀ (d : Draw), f (Z (n + 1) d) d = C (Z 0 d) d
  | succ n ih => rw [Nat.forall_lt_succ_right] at h hZ; /-> hZ : (∀ m < n, ∀ (d : Draw), Z (m + 1) d = F m (Z m d) d) ∧ ∀ (d : Draw), Z (n + 1) d = F n (Z n d) d;  h : (∀ m < n, ∀ (C : σ → Draw → α), G (m + 1) C → G m fun s d => C (F m s d) d) ∧ ∀ (C : σ → Draw → α), G (n + 1) C → G n fun s d => C (F n s d) d -/ simpa only [hZ.2] using ih hZ.1 h.1 _ (h.2 f k)

def Hr (j : ℕ) (X : Draw → α) (P : α → Prop) (f : α → ℝ) (v : ℝ) : Prop := Sm j X ∧ (∀ d, P (X d)) ∧ Ev (fun d => f (X d)) ≤ v
namespace Hr
variable {P : α → Prop} {Q : β → Prop} {f : α → ℝ} {g : β → ℝ}
lemma const {x} (p : P x ∧ f x ≤ v) : Hr j (fun _ => x) P f v := ⟨.const _, by simpa using p⟩
lemma of (h : Hr j X P f v) {Y} (e : ∀ d, Y d = X d) : Hr j Y P f v := by rwa [funext e]
lemma mono (h : Hr j X P f u) (l : u ≤ v) : Hr j X P f v := ⟨h.1, h.2.1, h.2.2.trans l⟩
lemma pt (h : Hr 0 X P f v) (j) : Hr j (fun d => X (part d j)) P f v := ⟨(h.1.pt j).mono, fun _ => h.2.1 _, (h.1.ev_pt ..).trans_le h.2.2⟩
lemma map (h : Hr j X P f v) (φ : α → β) (a b) (a0 : 0 ≤ a) (k : ∀ x, P x → Q (φ x) ∧ g (φ x) ≤ a * f x + b) : Hr j (fun d => φ (X d)) Q g (a * v + b) :=
  ⟨h.1.map _, fun d => (k _ (h.2.1 d)).1, (((h.1.map φ).map g).le (h.1.map (a * f · + b)) fun d => (k _ (h.2.1 d)).2).trans (by
    --> ⊢ (Ev fun d => a * f (X d) + b) ≤ a * v + b
    grw [h.1.add (a * f ·) fun _ => b, Ev_cmul, h.2.2, Ev_const])⟩
lemma ite {p : Prop} [Decidable p] {Y} (h : p → Hr j X P f v) (k : ¬p → Hr j Y P f v) : Hr j (fun d => if p then X d else Y d) P f v := by
  by_cases e : p <;> simp [e, h, k]
lemma bind (h : At j X) (F : α → Draw → β) (f : α → ℝ) (k : ∀ d, Hr (j + 1) (F (X d)) Q g (f (X d))) : Hr j (fun d => F (X d) d) Q g (Ev fun d => f (X d)) :=
  ⟨h.mono.bind F fun d => (k d).1.mono, fun d => (k d).2.1 d, (h.ev_bind (fun x d => g (F x d)) fun d => (k d).1.map g).trans_le
    ((h.map fun x => Ev fun d => g (F x d)).le (h.map f) fun d => (k d).2.2)⟩
lemma seq (h : Hr 0 X P f v) (j) (F : α → Draw → β) (k : ∀ x, P x → Hr (j + 1) (F x) Q g (f x)) : Hr j (fun d => F (X (part d j)) d) Q g v :=
  (bind (h.1.pt j) F f fun _ => k _ (h.2.1 _)).mono (h.pt j).2.2
lemma ran {p q N : ℕ} (N0 : 0 < N) (lp : p ≤ N) (lq : q ≤ N) (F : ℕ → Draw → β) (a b c : ℝ) (c0 : 0 ≤ c)
    (h : ∀ u, Hr (j + 1) (F u) Q g (1 - ind (u < p) * a - ind (¬u + q < N) * b + ind (u < p ∧ ¬u + q < N) * c)) :
    Hr j (fun d => F (randint d j N) d) Q g (1 - p / N * a - q / N * b + p / N * (q / N) * c) := by
  let f (u) := 1 - ind (u < p) * a - ind (¬u + q < N) * b + ind (u < p ∧ ¬u + q < N) * c
  refine (bind (at_ran j N) F f fun _ => h _).mono ?_
  --> ⊢ (Ev fun d => f (randint d j N)) ≤ 1 - ↑p / ↑N * a - ↑q / ↑N * b + ↑p / ↑N * (↑q / ↑N) * c
  have this (P : ℕ → Prop) (x y a) (h : ∀ u, u < N ∧ P u ↔ x ≤ u ∧ u < y) : ∑ u ∈ range N, ind (P u) * a = (y - x : ℕ) * a := by
    rw [sum_ind, show filter _ _ = Ico x y by ext; simp [h]]; /-> ⊢ ∑ i ∈ Ico x y, a = ↑(y - x) * a -/ simp
  simp only [Ev_ran j N0 f]; simp only [f, sum_add_distrib, sum_sub_distrib]
  --> ⊢ (∑ x ∈ range N, 1 - ∑ x ∈ range N, ind (x < p) * a - ∑ x ∈ range N, (ind ¬x + q < N) * b + ∑ x ∈ range N, ind (x < p ∧ ¬x + q < N) * c) / ↑N ≤ …
  rw [this _ 0 p _ (by omega), this _ (N - q) N _ (by omega), this _ (N - q) p _ (by omega), Nat.sub_sub_self lq]
  --> ⊢ (∑ x ∈ range N, 1 - ↑(p - 0) * a - ↑q * b + ↑(p - (N - q)) * c) / ↑N ≤ …
  have : ((p - (N - q) : ℕ) : ℝ) * N ≤ p * q := by obtain l | l := le_total p (N - q) <;> simp [l, lq]; positivity; rify at lp lq; /-> l : N - q ≤ p;  lp : ↑p ≤ ↑N;  lq : ↑q ≤ ↑N  ⊢ (↑p - (↑N - ↑q)) * ↑N ≤ ↑p * ↑q -/ nlinarith
  simp; field_simp; /-> ⊢ ↑N * (↑N - ↑p * a - ↑q * b + ↑(p - (N - q)) * c) ≤ ↑N * (↑N - ↑p * a - ↑q * b) + ↑p * ↑q * c -/ nlinarith
end Hr
def Pays (j : ℕ) (r : Draw → ℝ) (v : ℝ) : Prop := Sm j r ∧ Ev (fun d => Real.exp (-r d)) ≤ v
lemma Pays.const (h : Real.exp (-c) ≤ v) : Pays j (fun _ => c) v := ⟨.const _, by simpa⟩
lemma Pays.mono (h : Pays j f u) (l : u ≤ v) : Pays j f v := ⟨h.1, h.2.trans l⟩
lemma Pays.of (h : Pays j f u) (e : ∀ d, g d = f d) : Pays j g u := by rwa [funext e]
lemma Pays.pt (h : Pays 0 f v) (j) : Pays j (fun d => f (part d j)) v := ⟨(h.1.pt j).mono, (h.1.ev_pt j fun x => Real.exp (-x)).trans_le h.2⟩
lemma Pays.add (h : Pays 0 f (Real.exp (-u))) (k : Pays (j + 1) g (Real.exp (-v))) : Pays j (fun d => f (part d j) + g d) (Real.exp (-(u + v))) := by
  refine ⟨(h.1.pt j).mono.map2 k.1.mono _, ?_⟩
  --> ⊢ (Ev fun d => Real.exp (-(fun d => f (part d j) + g d) d)) ≤ Real.exp (-(u + v))
  simp only [neg_add, Real.exp_add]
  --> ⊢ (Ev fun d => Real.exp (-f (part d j)) * Real.exp (-g d)) ≤ Real.exp (-u) * Real.exp (-v)
  rw [((h.1.pt j).map fun x => Real.exp (-x)).mul (k.1.map fun x => Real.exp (-x))]
  --> ⊢ ((Ev fun d => Real.exp (-f (part d j))) * Ev fun d => Real.exp (-g d)) ≤ Real.exp (-u) * Real.exp (-v)
  exact mul_le_mul (h.pt j).2 k.2 (Ev_nonneg fun _ => Real.exp_nonneg _) (Real.exp_nonneg _)
lemma Ev_prod (f : ℕ → Draw → ℝ) (h : ∀ i < n, Sm 0 (f i)) :
    Sim (· < n) (fun d => ∏ i ∈ range n, f i (part d i)) ∧ Ev (fun d => ∏ i ∈ range n, f i (part d i)) = ∏ i ∈ range n, Ev (f i) := by
  induction n with
  --> h : ∀ i < 0, Sm 0 (f i)
  --> ⊢ (Sim (fun x => x < 0) fun d => ∏ i ∈ range 0, f i (part d i)) ∧ (Ev fun d => ∏ i ∈ range 0, f i (part d i)) = ∏ i ∈ range 0, Ev (f i)
  | zero => simp [Sim.const]
  | succ n ih =>
    --> ih : (∀ i < n, Sm 0 (f i)) → (Sim (fun x => x < n) fun d => ∏ i ∈ range n, f i (part d i)) ∧ (Ev fun d => ∏ i ∈ range n, f i (part d i)) = ∏ i ∈ range n, Ev (f i)
    --> h : ∀ i < n + 1, Sm 0 (f i)
    --> ⊢ (Sim (fun x => x < n + 1) fun d => ∏ i ∈ range (n + 1), f i (part d i)) ∧ (Ev fun d => ∏ i ∈ range (n + 1), f i (part d i)) = ∏ i ∈ range (n + 1), Ev (f i)
    rw [Nat.forall_lt_succ_right] at h
    --> h : (∀ m < n, Sm 0 (f m)) ∧ Sm 0 (f n)
    simp only [prod_range_succ]
    --> ⊢ (Sim (fun x => x < n + 1) fun d => (∏ i ∈ range n, f i (part d i)) * f n (part d n)) ∧ (Ev fun d => (∏ i ∈ range n, f i (part d i)) * f n (part d n)) = (∏ i ∈ range n, Ev (f i)) * Ev (f n)
    exact ⟨(ih h.1).1.mono.map2 (h.2.pt n).mono _, by rw [(ih h.1).1.mul (h.2.pt n), (ih h.1).2, h.2.ev_pt n fun x => x]⟩
lemma Pays.sum {f : ℕ → Draw → ℝ} {v : ℕ → ℝ} (h : ∀ i < n, Pays 0 (f i) (Real.exp (-v i))) :
    Pays 0 (fun d => ∑ i ∈ range n, f i (part d i)) (Real.exp (-∑ i ∈ range n, v i)) := by
  refine ⟨.sum fun i m => ((h i (mem_range.1 m)).1.pt i).mono, ?_⟩
  --> ⊢ (Ev fun d => Real.exp (-(fun d => ∑ i ∈ range n, f i (part d i)) d)) ≤ Real.exp (-∑ i ∈ range n, v i)
  simp only [← sum_neg_distrib, Real.exp_sum]
  --> ⊢ (Ev fun d => ∏ x ∈ range n, Real.exp (-f x (part d x))) ≤ ∏ x ∈ range n, Real.exp (-v x)
  rw [(Ev_prod _ fun i l => (h i l).1.map fun x => Real.exp (-x)).2]
  --> ⊢ (∏ i ∈ range n, Ev fun d => Real.exp (-f i d)) ≤ ∏ x ∈ range n, Real.exp (-v x)
  exact prod_le_prod (fun _ _ => Ev_nonneg fun _ => Real.exp_nonneg _) fun i m => (h i (mem_range.1 m)).2
lemma Sim.pays1 (h : Sm j f) (l : ∀ d, c * f d < 1) : Pays j (fun d => -Real.log (1 - c * f d)) (1 - c * Ev f) :=
  ⟨h.map fun x => -Real.log (1 - c * x), by simp only [neg_neg, Real.exp_log (sub_pos.2 (l _)), (h.map (c * ·)).csub, Ev_cmul, le_rfl]⟩
lemma Pays.test (h : Pays j f (Real.exp (-v))) {p : Draw → Prop} (k : 1 / 10 ^ 9 < law.real {d | p d}) (l : ∀ d, p d → f d + Real.log 1000000000 ≤ c) : v < c := by
  have := (mul_lt_mul_of_pos_left k (Real.exp_pos (Real.log 1000000000 + -c))).trans_le (((h.1.map fun x => Real.exp (-x)).markov
    (fun _ => Real.exp_nonneg _) (Real.exp_nonneg _) fun d e => by gcongr; linarith [l d e]).trans h.2)
  --> this : Real.exp (Real.log 1000000000 + -c) * (1 / 10 ^ 9) < Real.exp (-v)
  rw [Real.exp_add, Real.exp_log (by simp)] at this
  --> this : 1000000000 * Real.exp (-c) * (1 / 10 ^ 9) < Real.exp (-v)
  rw [← neg_lt_neg_iff, ← Real.exp_lt_exp]; /-> ⊢ Real.exp (-c) < Real.exp (-v) -/ linarith

end P
end
end

section -- P.Step


noncomputable section
namespace P
open Finset Function
open scoped Classical
set_option autoImplicit false
set_option maxHeartbeats 400000
attribute [local irreducible] Ex Finset.sum Finset.prod Problem.box
open Numerics Chance
macro "ap64 " f:term:max z:term:max : term => do
  return Lean.Syntax.mkApp f (← (Array.range 64).mapM fun i => `($z $(Lean.quote i)))
elab "krfl" : tactic => Lean.Elab.Tactic.liftMetaTactic fun g => do
  let (_, g) ← g.intros
  g.withContext do g.assign (← Lean.Meta.mkEqRefl (← Lean.instantiateMVars (← g.getType)).cleanupAnnotations.appArg!)
  return []
lemma sel_eq (z : ℕ → ℕ) {k} (l : k < 64) : ap64 (sel k) z = z k := by
  have : (List.range 64).map (fun k => ap64 (sel k) z) = (List.range 64).map z := by krfl
  exact List.map_inj_left.1 this k (List.mem_range.2 l)
variable {md m n E Q R L a r j : ℕ} {l : List ℕ} {v : ℝ} {xs : List Site} {s : Site → ℕ} {q : Site → ℤ}
def sg (md : ℕ) : ℝ := if md = 1 then -1 else 1
notation "U32" => 4294967296
abbrev N2 := ℕ → ℕ → ℕ
abbrev Pg := ℕ → ℕ → Draw → ℕ
def Gv (md r : ℕ) (v : ℝ) : ℝ := if r = 0 then Real.exp (-(sg md * v)) else 1 - sg md * v
lemma Gv_le {u} (h : sg md * v ≤ sg md * u) : Gv md r u ≤ Gv md r v := by unfold Gv; split_ifs <;> gcongr 1; /-> h✝ : r = 0  ⊢ -(sg md * u) ≤ -(sg md * v) -/ linarith
lemma lam0 (md a) : 0 < lam md a := Real.exp_pos _
def Pre (md a r l : ℕ) : Prop := md ≠ 1 → r ≠ 0 → res md a l ≤ r ∧ r < U32
abbrev Py (j md r : ℕ) (X : Draw → ℕ) (u : ℝ) : Prop := Hr j X (md ≠ 1 → r ≠ 0 → · ≤ r) (fun x => Gv md r (x / U32)) (Gv md r u)
def Low (md l : ℕ) (F : Pg) (v : ℝ) : Prop := ∀ a r, Pre md a r l → Py 0 md r (F a r) (lam md a * v)
lemma Py.zero : Py j md r (fun _ => 0) 0 := .const (by simp)
def att (m n : ℕ) (z : ℕ → ℕ) (y : ℕ) : ℕ := (Nat.rec 0 (fun k s => s + if (if k < m then z k else 0) + 131072 = y ∧ k < m then if k < n then 1 else 2 else 0) 160 : ℕ) +
  ∑ k ∈ range (m - 160), if z (160 + k) + 131072 = y then if 160 + k < n then 1 else 2 else 0
lemma att_eq (z y) : att m n z y = ∑ k ∈ range m, if z k + 131072 = y then if k < n then 1 else 2 else 0 := by
  rw [att.eq_def]; generalize 160 = N
  --> N : ℕ
  --> ⊢ (Nat.rec 0 (fun k s => s + if (if k < m then z k else 0) + 131072 = y ∧ k < m then if k < n then 1 else 2 else 0) N + ∑ k ∈ range (m - N), if z (N + k) + 131072 = y then if N + k < n then 1 else 2 else 0) = …
  induction N with
  --> ⊢ (Nat.rec 0 … 0 + ∑ k ∈ range (m - 0), if z (0 + k) + 131072 = y then if 0 + k < n then 1 else 2 else 0) = …
  | zero => simp
  | succ N h =>
    --> h : (Nat.rec 0 (fun k s => s + if (if k < m then z k else 0) + 131072 = y ∧ k < m then if k < n then 1 else 2 else 0) N + ∑ k ∈ range (m - N), if z (N + k) + 131072 = y then if N + k < n then 1 else 2 else 0) = ∑ k ∈ range m, if z k + 131072 = y then if k < n then 1 else 2 else 0
    --> ⊢ (Nat.rec 0 … (N + 1) + ∑ k ∈ range (m - (N + 1)), if z (N + 1 + k) + 131072 = y then if N + 1 + k < n then 1 else 2 else 0) = …
    rw [← h]; by_cases l : N < m
    --> l : N < m
    --> ⊢ … = Nat.rec 0 (fun k s => s + if (if k < m then z k else 0) + 131072 = y ∧ k < m then if k < n then 1 else 2 else 0) N + ∑ k ∈ range (m - N), if z (N + k) + 131072 = y then if N + k < n then 1 else 2 else 0
    · rw [show m - N = m - (N + 1) + 1 by omega, sum_range_succ']; simp only [l, if_true, and_true, add_zero, show ∀ k, N + 1 + k = N + (k + 1) by omega]; omega
    --> l : ¬N < m
    --> ⊢ … = Nat.rec 0 (fun k s => s + if (if k < m then z k else 0) + 131072 = y ∧ k < m then if k < n then 1 else 2 else 0) N + ∑ k ∈ range (m - N), if z (N + k) + 131072 = y then if N + k < n then 1 else 2 else 0
    simp [l, show m - N = 0 ∧ m - (N + 1) = 0 by omega]
def frc (md n : ℕ) (z A : ℕ → ℕ) : ℕ :=
  let nb (k e) := A (nbp (z k + 131072) e)
  if (∑ k ∈ range n, ∑ e ∈ range 6, ∑ f ∈ range 6, if z k = 58605 ∧ nb k e = 0 ∨
    nb k e = 2 ∧ f % 3 ≠ e % 3 ∧ (nb k f = 0 ∨ nb k f = 1 ∧ A (nbp (nbp (z k + 131072) f) e) = 0) then 1 else 0) ≠ 0 then 15
  else if md < 9 ∨ A 189678 = 1 then 0 else ∑ j ∈ range 15, min 1 (∑ k ∈ range n, if 58606 + j < z k ∧ z k < 58621 then 1 else 0)
def FIN (md m n l : ℕ) (w : ℕ → ℕ) : Pg := fun a r d => let z (k) := pos (w k); let f := frc md n z (att m n z)
  if 3 < md then if f = 0 then 0 else rnd md a r l (xb md a l * (f / 15)) else ap64 (fin d md n a r l) w
structure Sta (md : ℕ) (xs : List Site) (s : Site → ℕ) (q : Site → ℤ) (m n E Q R : ℕ) (l : List ℕ) : Prop where
  (nd : xs.Nodup) (srt : xs.Pairwise (s · ≥ s ·)) (h : Ivt md xs.toFinset s q E Q R) (root : c0 ∈ Ins xs.toFinset s) (hm : m = #xs.toFinset)
  (hn : n = ∑ x ∈ xs.toFinset, s x) (hl : l = xs.map (Wd md xs.toFinset s q)) (wl : md < 2 → ∀ x ∈ xs.toFinset, s x = 1 → 58605 ≤ ec x)
def Vb (md l : ℕ) (v : ℝ) : Prop := 0 ≤ v ∧ (md ≠ 1 → v ≤ Real.exp (80.001 - l / 256))
lemma Vb.le (h : Vb md L v) (e : md ≠ 1) (a) : lam md a * v ≤ xb md a L := by grw [lam, h.2 e, xb, ← Real.exp_add]; gcongr; push_cast; /-> ⊢ (↑(ll md) + ↑a) / 256 - 80.001 + (80.001 - ↑L / 256) ≤ (↑(ll md) + ↑a - ↑L) / 256 -/ linarith
def Ub (md L : ℕ) (I O : Finset Site) : Prop := ∀ val, (mdl md).Bound val → val I O ≤ Real.exp (80.001 - L / 256)
structure Ctx where
  (md : ℕ) (val : Finset Site → Finset Site → ℝ) (val0 : ∀ I O, 0 ≤ val I O)
  add : ∀ I O y, val I O = val I (insert y O) + val (insert y I) O
  wall : md < 2 → ∀ I O y, Win 0 y → ec y < 58605 → val (insert y I) O = 0
  bd : md ≠ 1 → (mdl md).Bound val
  fin : ∀ {xs s q m n E Q R w L}, Sta md xs s q m n E Q R ((List.range m).map w) → let v := val (Ins xs.toFinset s) (Outs xs.toFinset s)
    Vb md L v → Ub md L (Ins xs.toFinset s) (Outs xs.toFinset s) → Low md L (FIN md m n L w) v
def Ctx.St (C : Ctx) (m n E Q R : ℕ) (l : List ℕ) (L : ℕ) (v : ℝ) : Prop :=
  Vb C.md L v ∧ ∃ xs s q, Sta C.md xs s q m n E Q R l ∧ Ub C.md L (Ins xs.toFinset s) (Outs xs.toFinset s) ∧ v = C.val (Ins xs.toFinset s) (Outs xs.toFinset s)
def kidl (l : List ℕ) (u x b : ℕ) : List ℕ := if b = 0 then l.map (upd u) ++ [x] else x :: l.map (upd u)
def lu (md u w : ℕ) : ℕ := w % 2 * lv md (upd u w)
lemma c0_win : Win 0 c0 := by simp [Win, c0]
lemma ec_c0 : ec c0 = 58605 := rfl
lemma cand_eq (k) : ∃ y, Win 0 y ∧ cand k = ec y := by
  simp only [cand]; generalize _ % 131072 = y; split_ifs with h
  --> y : ℕ;  h : y % 62 < 31 ∧ y / 62 % 62 < 31 ∧ y < 119164  ⊢ ∃ y_1, Win 0 y_1 ∧ y = ec y_1
  · exact ⟨![y % 62, y / 62 % 62, y / 62 / 62], all3.2 (by simp; omega), by simp [ec, enc]; /-> ⊢ y = (↑y % 62 + 62 * (↑y / 62 % 62) + 3844 * (↑y / 62 / 62)).toNat -/ omega⟩
  --> y : ℕ;  h : ¬(y % 62 < 31 ∧ y / 62 % 62 < 31 ∧ y < 119164)  ⊢ ∃ y, Win 0 y ∧ 58605 = ec y
  · exact ⟨_, c0_win, rfl⟩
variable [Hyp] {C : Ctx}
lemma Sta.st (h : Sta C.md xs s q m n E Q R l) {K} (e : v = C.val (Ins xs.toFinset s) (Outs xs.toFinset s))
    (k : C.md < 3 → K % 262144 ≤ ∑ x ∈ xs.toFinset, s x * lv C.md (Wd C.md xs.toFinset s q x)) : C.St m n E Q R l (elb C.md m n E Q R K) v := by
  suffices u : Ub _ _ _ _ from ⟨⟨e ▸ C.val0 .., fun c => e.trans_le (u _ (C.bd c))⟩, _, _, _, h, u, e⟩
  --> ⊢ Ub C.md (elb C.md m n E Q R K) (Ins xs.toFinset s) (Outs xs.toFinset s)
  intro _ c; rw [elb, h.hm, show n = #(Ins xs.toFinset s) by simpa [h.hn] using sum_Ins (D := xs.toFinset) h.h.s2 1]
  --> val✝ : Finset Site → Finset Site → ℝ;  c : (mdl C.md).Bound val✝
  --> ⊢ val✝ (Ins xs.toFinset s) (Outs xs.toFinset s) ≤ Real.exp (80.001 - ↑(ell C.md (#xs.toFinset) (#(Ins xs.toFinset s)) E Q R (if 2 < C.md then #(Ins xs.toFinset s) * T3 C.md 0 else K % 262144 * 4194304)) / 256)
  refine h.h.bound h.root ?_ _ c; split_ifs with l; /-> h : Sta C.md xs s q m n E Q R l✝;  l : 2 < C.md  ⊢ #(Ins xs.toFinset s) * T3 C.md 0 ≤ ∑ x ∈ Ins xs.toFinset s, locm C.md (Mk (bxm C.md) xs.toFinset s x) -/ simp [locm, l]
  --> h : Sta C.md xs s q m n E Q R l✝;  l : ¬2 < C.md
  --> ⊢ K % 262144 * 4194304 ≤ ∑ x ∈ Ins xs.toFinset s, locm C.md (Mk (bxm C.md) xs.toFinset s x)
  grw [k (by omega), sum_Ins h.h.s2, sum_mul]; gcongr with x m
  --> h : Sta C.md xs s q m✝ n E Q R l✝;  x : Site;  m : x ∈ Ins xs.toFinset s
  --> ⊢ lv C.md (Wd C.md xs.toFinset s q x) * 4194304 ≤ locm C.md (Mk (bxm C.md) xs.toFinset s x)
  have := (h.h.dec (mem_filter.1 m).1).2.2.2.1; rw [← this]; /-> this : Wd C.md xs.toFinset s q x / 4294967296 = Mk (bxm C.md) xs.toFinset s x  ⊢ lv C.md (Wd C.md xs.toFinset s q x) * 4194304 ≤ locm C.md (Wd C.md xs.toFinset s q x / 4294967296) -/ exact lv_le (by omega) (this.trans_lt (Mk_lt ..).1)
lemma Ctx.St.relax (h : C.St m n E Q R l L v) {z : ℕ} {w H u} (e : l[z]? = some w) (eH : H = cen (l.map (potz C.md (pos w))).sum m Q) (eu : u = rlx C.md w H Q) :
    C.St m n (enz C.md E w u H) (qz Q 1 w u) (qz R (w % 2) w u) (l.set z u) L v := by
  refine h.imp_right ?_; clear h; rintro ⟨xs, s, q, h, U, rfl⟩
  --> xs : List Site;  s : Site → ℕ;  q : Site → ℤ;  h : Sta C.md xs s q m n E Q R l
  --> U : Ub C.md L (Ins xs.toFinset s) (Outs xs.toFinset s)
  --> ⊢ ∃ xs_1 s_1 q, Sta C.md xs_1 s_1 q m n (enz C.md E w u H) (qz Q 1 w u) (qz R (w % 2) w u) (l.set z u) ∧ Ub C.md L (Ins xs_1.toFinset s_1) (Outs xs_1.toFinset s_1) ∧ C.val (Ins xs.toFinset s) (Outs xs.toFinset s) = C.val (Ins xs_1.toFinset s_1) (Outs xs_1.toFinset s_1)
  rw [h.hl, List.getElem?_eq_some_iff] at e
  --> e : ∃ (h : z < (List.map (Wd C.md xs.toFinset s q) xs).length), (List.map (Wd C.md xs.toFinset s q) xs)[z] = w
  simp only [List.getElem_map, List.length_map] at e
  --> e : ∃ (h : z < xs.length), Wd C.md xs.toFinset s q xs[z] = w
  obtain ⟨k, rfl⟩ := e
  --> k : z < xs.length
  --> eH : H = cen (List.map (potz C.md (pos (Wd C.md xs.toFinset s q xs[z]))) l).sum m Q
  --> eu : u = rlx C.md (Wd C.md xs.toFinset s q xs[z]) H Q
  --> ⊢ ∃ xs_1 s_1 q_1, Sta C.md xs_1 s_1 q_1 m n (enz C.md E (Wd C.md xs.toFinset s q xs[z]) u H) (qz Q 1 (Wd C.md xs.toFinset s q xs[z]) u) (qz R (Wd C.md xs.toFinset s q xs[z] % 2) (Wd C.md xs.toFinset s q xs[z]) u) (l.set z u) ∧ …
  rw [h.hl, List.map_map, ← List.sum_toFinset _ h.nd, h.hm] at eH
  --> eH : H = cen (xs.toFinset.sum (potz C.md … ∘ Wd C.md xs.toFinset s q)) (#xs.toFinset) Q
  obtain ⟨r, a, b⟩ := h.h.relax (by simp) eH eu
  --> r : Site → ℤ
  --> a : Ivt C.md xs.toFinset s r (enz C.md E (Wd C.md xs.toFinset s q xs[z]) u H) (qz Q 1 (Wd C.md xs.toFinset s q xs[z]) u) (qz R (Wd C.md xs.toFinset s q xs[z] % 2) (Wd C.md xs.toFinset s q xs[z]) u)
  --> b : ∀ (x : Site), Wd C.md xs.toFinset s r x = if x = xs[z] then u else Wd C.md xs.toFinset s q x
  exact ⟨xs, s, r, {h with h := a, hl := List.ext_getElem (by simp [h.hl]) (by simp [h.hl, b, List.getElem_set, h.nd.getElem_inj_iff, eq_comm (a := z)])}, U, rfl⟩
lemma Ctx.St.grow (h : C.St m n E Q R l L v) (cd : m < 600) {y S} (ey : ∃ k, y = cand k) (eS : S = (l.map (wtw C.md y)).sum) (lt : S < 274877906944) :
    ∃ u : ℕ → ℝ, v = u 0 + u 1 ∧ (∀ b, 0 ≤ u b) ∧ (Numerics.wall C.md y ≠ 0 → u 1 = 0) ∧ ∀ b < 2, ∀ P t K, (b = 1 → Numerics.wall C.md y = 0) →
      P = cen (l.map (pots C.md y (S / 64 % 64))).sum m Q → t ≤ 512 → (C.md < 3 → K % 262144 ≤ look0 C.md y b t S % 262144 + (l.map (lu C.md (ub C.md y b t))).sum) →
      C.St (m + 1) (n + b) (en E t 256 P (aka C.md y S)) (q2 Q t S) (qi2 R t S b) (kidl l (ub C.md y b t) (neww (2 * y + b) t S) b)
        (elb C.md (m + 1) (n + b) (en E t 256 P (aka C.md y S)) (q2 Q t S) (qi2 R t S b) K) (u b) := by
  obtain ⟨-, xs, s, q, h, -, rfl⟩ := h
  --> xs : List Site;  s : Site → ℕ;  q : Site → ℤ;  h : Sta C.md xs s q m n E Q R l
  --> ⊢ ∃ u, C.val (Ins xs.toFinset s) (Outs xs.toFinset s) = u 0 + u 1 ∧ …
  obtain ⟨y, w, rfl⟩ := ey.choose_spec ▸ cand_eq _
  --> y : Site;  w : Win 0 y;  ey : ∃ k, ec y = cand k;  eS : S = (List.map (wtw C.md (ec y)) l).sum
  --> ⊢ (long)
  have sm (f : ℕ → ℕ) : (l.map f).sum = ∑ x ∈ xs.toFinset, f (Wd C.md xs.toFinset s q x) := by rw [h.hl, List.map_map, List.sum_toFinset _ h.nd]; /-> ⊢ (List.map (f ∘ Wd C.md xs.toFinset s q) xs).sum = (List.map (fun x => f (Wd C.md xs.toFinset s q x)) xs).sum -/ rfl
  have n := (S_eq h.h.w w h.h.s2 (fun x m => (h.h.dec m).2.2.2.2) (eS.trans (sm _)) lt).1
  --> h : Sta C.md xs s q m n✝ E Q R l;  n : y ∉ xs.toFinset  ⊢ (long)
  refine ⟨fun b => if b = 0 then _ else _, C.add _ _ y, fun _ => ite_nonneg (C.val0 ..) (C.val0 ..), by simp +contextual [Numerics.wall, C.wall, w], fun b b2 P t K wl eP ht eL => ?_⟩
  --> b : ℕ;  b2 : b < 2;  P t K : ℕ;  wl : b = 1 → Numerics.wall C.md (ec y) = 0
  --> eP : P = cen (List.map (pots C.md (ec y) (S / 64 % 64)) l).sum m Q;  ht : t ≤ 512
  --> eL : C.md < 3 → K % 262144 ≤ look0 C.md (ec y) b t S % 262144 + (List.map (lu C.md (ub C.md (ec y) b t)) l).sum
  --> ⊢ C.St (m + 1) (n✝ + b) (en E t 256 P (aka C.md (ec y) S)) (q2 Q t S) (qi2 R t S b) (kidl l (ub C.md (ec y) b t) (neww (2 * ec y + b) t S) b) (elb C.md (m + 1) (n✝ + b) (en E t 256 P (aka C.md (ec y) S)) (q2 Q t S) (qi2 R t S b) K) ((fun b => if b = 0 then C.val (Ins xs.toFinset s) (insert y (Outs xs.toFinset s)) else C.val (insert y (Ins xs.toFinset s)) (Outs xs.toFinset s)) b)
  have e (x) (m : x ∈ xs.toFinset) : update s y b x = s x := update_of_ne (ne_of_mem_of_not_mem m n) ..
  obtain ⟨i, eW⟩ := h.h.congr (fun x => by have := h.h.s2 x; rw [update_apply]; clear * - this b2; omg) e
  --> i : Ivt C.md xs.toFinset (update s y b) q E Q R
  --> eW : ∀ x ∈ xs.toFinset, Wd C.md xs.toFinset s q x = Wd C.md xs.toFinset (update s y b) q x
  have := update_self y b s
  --> this : update s y b y = b
  generalize update s y b = s' at *; subst this
  --> s' : Site → ℕ;  e : ∀ x ∈ xs.toFinset, s' x = s x;  i : Ivt C.md xs.toFinset s' q E Q R
  --> eW : ∀ x ∈ xs.toFinset, Wd C.md xs.toFinset s q x = Wd C.md xs.toFinset s' q x;  b2 : s' y < 2
  --> wl : s' y = 1 → Numerics.wall C.md (ec y) = 0
  --> eL : C.md < 3 → K % 262144 ≤ look0 C.md (ec y) (s' y) t S % 262144 + (List.map (lu C.md (ub C.md (ec y) (s' y) t)) l).sum
  --> ⊢ C.St (m + 1) (n✝ + s' y) (en E t 256 P (aka C.md (ec y) S)) (q2 Q t S) (qi2 R t S (s' y)) (kidl l (ub C.md (ec y) (s' y) t) (neww (2 * ec y + s' y) t S) (s' y)) (elb C.md (m + 1) (n✝ + s' y) (en E t 256 P (aka C.md (ec y) S)) (q2 Q t S) (qi2 R t S (s' y)) K) (… (s' y))
  simp +contextual only [eW] at sm; rw [sm] at eS eP eL; rw [h.hm] at eP
  --> eP : P = cen (∑ x ∈ xs.toFinset, pots C.md (ec y) (S / 64 % 64) (Wd C.md xs.toFinset s' q x)) (#xs.toFinset) Q
  --> eS : S = ∑ x ∈ xs.toFinset, wtw C.md (ec y) (Wd C.md xs.toFinset s' q x)
  --> eL : C.md < 3 → K % 262144 ≤ … + ∑ x ∈ xs.toFinset, lu C.md (ub C.md (ec y) (s' y) t) (Wd C.md xs.toFinset s' q x)
  --> sm : ∀ (f : ℕ → ℕ), (List.map f l).sum = ∑ x ∈ xs.toFinset, f (Wd C.md xs.toFinset s' q x)
  obtain ⟨r, a, b, c⟩ := i.grow w (h.hm ▸ cd) eS lt ht
  --> r : Site → ℤ
  --> a : Ivt C.md (insert y xs.toFinset) s' r (en E t 256 (cen (∑ x ∈ xs.toFinset, pots C.md (ec y) (S / 64 % 64) (Wd C.md xs.toFinset s' q x)) (#xs.toFinset) Q) (aka C.md (ec y) S)) (q2 Q t S) (qi2 R t S (s' y))
  --> b : Wd C.md (insert y xs.toFinset) s' r y = neww (2 * ec y + s' y) t S
  --> c : ∀ x ∈ xs.toFinset, Wd C.md (insert y xs.toFinset) s' r x = upd (ub C.md (ec y) (s' y) t) (Wd C.md xs.toFinset s' q x)
  have eD : (if s' y = 0 then xs ++ [y] else y :: xs).toFinset = insert y xs.toFinset := by split_ifs <;> simp
  have n' : y ∉ xs := by simpa using n
  have o : xs.Pairwise (s' · ≥ s' ·) := h.srt.imp_of_mem (by simp +contextual [e])
  refine Sta.st (xs := if s' y = 0 then xs ++ [y] else y :: xs) (s := s') (q := r) ⟨?_, ?_, ?_, ?_, ?_, ?_, ?_, ?_⟩ ?_ (fun l => ?_) <;> try rw [eD]
  --> ⊢ (if s' y = 0 then xs ++ [y] else y :: xs).Nodup
  · split_ifs <;> simp [List.nodup_append_comm (l₁ := xs), n', h.nd]
  --> ⊢ List.Pairwise (fun x1 x2 => s' x1 ≥ s' x2) (if s' y = 0 then xs ++ [y] else y :: xs)
  · clear * - o b2 i; have := i.s2; split_ifs with k <;> simp [List.pairwise_append, o, k]; intro x _; have := this x; /-> this✝ : ∀ (x : Site), s' x < 2;  k : ¬s' y = 0;  x : Site;  a✝ : x ∈ xs;  this : s' x < 2  ⊢ s' x ≤ s' y -/ omega
  --> ⊢ Ivt C.md (insert y xs.toFinset) s' r (en E t 256 P (aka C.md (ec y) S)) (q2 Q t S) (qi2 R t S (s' y))
  · rwa [eP]
  --> ⊢ c0 ∈ Ins (insert y xs.toFinset) s'
  · have := mem_filter.1 h.root; simp only [mem_filter, mem_insert, e, this]; /-> this : c0 ∈ xs.toFinset ∧ s c0 = 1  ⊢ (c0 = y ∨ True) ∧ True -/ simp
  --> ⊢ m + 1 = #(insert y xs.toFinset)
  · rw [card_insert_of_notMem n, h.hm]
  --> ⊢ n✝ + s' y = ∑ x ∈ insert y xs.toFinset, s' x
  · rw [sum_insert n, h.hn, sum_congr rfl e, add_comm]
  --> ⊢ kidl l (ub C.md (ec y) (s' y) t) (neww (2 * ec y + s' y) t S) (s' y) = List.map (Wd C.md (insert y xs.toFinset) s' r) (if s' y = 0 then xs ++ [y] else y :: xs)
  · rw [kidl, h.hl, ← b]; clear * - c eW; obtain ⟨f, e⟩ : ∃ f, upd = f := ⟨_, rfl⟩; rw [e] at c ⊢; /-> c : ∀ x ∈ xs.toFinset, … = f (ub C.md (ec y) (s' y) t) (Wd C.md xs.toFinset s' q x)  ⊢ (if s' y = 0 then List.map (f (ub C.md (ec y) (s' y) t)) (List.map (Wd C.md xs.toFinset s q) xs) ++ [Wd C.md (insert y xs.toFinset) s' r y] else Wd C.md (insert y xs.toFinset) s' r y :: List.map (f (ub C.md (ec y) (s' y) t)) (List.map (Wd C.md xs.toFinset s q) xs)) = … -/ split_ifs <;> simp +contextual [c, eW]
  --> ⊢ C.md < 2 → ∀ x ∈ insert y xs.toFinset, s' x = 1 → 58605 ≤ ec x
  · exact fun l => (forall_mem_insert ..).2 ⟨fun k => by have := wl k; clear * - this l; generalize ec y = y at *; simpa [Numerics.wall, l] using this, fun x m => e x m ▸ h.wl l x m⟩
  --> ⊢ … (s' y) = C.val (Ins (insert y xs.toFinset) s') (Outs (insert y xs.toFinset) s')
  · have : Ins xs.toFinset s = Ins xs.toFinset s' ∧ Outs xs.toFinset s = Outs xs.toFinset s' := by clear * - e; grind
    simp only [this, filter_insert]; clear * - b2; /-> ⊢ (if s' y = 0 then C.val (Ins xs.toFinset s') (insert y (Outs xs.toFinset s')) else C.val (insert y (Ins xs.toFinset s')) (Outs xs.toFinset s')) = C.val (if s' y = 1 then insert y ({x ∈ xs.toFinset | s' x = 1}) else {x ∈ xs.toFinset | s' x = 1}) (if ¬s' y = 1 then insert y ({x ∈ xs.toFinset | ¬s' x = 1}) else {x ∈ xs.toFinset | ¬s' x = 1}) -/ interval_cases s' y <;> simp
  --> h : Sta C.md xs s q m n✝ E Q R l✝
  --> sm : ∀ (f : ℕ → ℕ), (List.map f l✝).sum = ∑ x ∈ xs.toFinset, f (Wd C.md xs.toFinset s' q x)
  --> l : C.md < 3
  --> ⊢ K % 262144 ≤ ∑ x ∈ insert y xs.toFinset, s' x * lv C.md (Wd C.md (insert y xs.toFinset) s' r x)
  grw [eL l, sum_insert n, b]; refine add_le_add ?_ (sum_le_sum fun x m => by rw [c x m, lu, (i.dec m).1])
  --> ⊢ look0 C.md (ec y) (s' y) t S % 262144 ≤ s' y * lv C.md (neww (2 * ec y + s' y) t S)
  clear * - b2; interval_cases s' y <;> simp [look0, lv]

lemma prp_ok (md a k) (v0 : 0 ≤ v) : prp md k ≤ U32 ∧ sg md * (lam md a * v) ≤ prp md k / U32 * (sg md * (lam md (a + k % 4096) * v)) := by
  obtain ⟨p, q, r⟩ := f_PT (k % 4096) (by omega)
  --> p : ↑(PT (4096 + k % 4096)) ≤ 4294967296 * Real.exp (-(↑(k % 4096) / 256))
  --> q : 4294967296 * Real.exp (-(↑(k % 4096) / 256)) ≤ ↑(PT (k % 4096));  r : PT (k % 4096) ≤ 4294967296
  have : lam md a = Real.exp (-((k % 4096 : ℕ) / 256)) * lam md (a + k % 4096) := by rw [lam, lam, ← Real.exp_add]; push_cast; /-> ⊢ Real.exp ((↑(ll md) + ↑a) / 256 - 80.001) = Real.exp (-(↑(k % 4096) / 256) + ((↑(ll md) + (↑a + ↑(k % 4096))) / 256 - 80.001)) -/ ring_nf
  have z := mul_nonneg (lam0 md (a + k % 4096)).le v0
  --> z : 0 ≤ lam md (a + k % 4096) * v
  simp only [this, prp, sg]; split_ifs; /-> h✝ : md = 1  ⊢ PT (4096 + k % 4096) ≤ 4294967296 ∧ -1 * (Real.exp (-(↑(k % 4096) / 256)) * lam md (a + k % 4096) * v) ≤ ↑(PT (4096 + k % 4096)) / 4294967296 * (-1 * (lam md (a + k % 4096) * v)) -/ exact ⟨(Nat.cast_le.1 (p.trans q)).trans r, by nlinarith⟩
  --> h✝ : ¬md = 1
  --> ⊢ PT (0 + k % 4096) ≤ 4294967296 ∧ 1 * (Real.exp (-(↑(k % 4096) / 256)) * lam md (a + k % 4096) * v) ≤ ↑(PT (0 + k % 4096)) / 4294967296 * (1 * (lam md (a + k % 4096) * v))
  rw [zero_add]; /-> ⊢ PT (k % 4096) ≤ 4294967296 ∧ … ≤ ↑(PT (k % 4096)) / 4294967296 * (1 * (lam md (a + k % 4096) * v)) -/ exact ⟨r, by nlinarith⟩
lemma res_ok (e : md ≠ 1) (a l) : 0 < res md a l ∧ (res md a l < U32 → xb md a l * 66 ≤ res md a l / U32 * 64) := by
  simp only [res, if_neg e]; generalize e : min 4095 _ = k
  --> k : ℕ;  e : min 4095 (l - (ll md + a + 12)) = k
  --> ⊢ 0 < PT k ∧ (PT k < 4294967296 → xb md a l * 66 ≤ ↑(PT k) / 4294967296 * 64)
  have p := (f_PT k (by omega)).2.1
  --> p : 4294967296 * Real.exp (-(↑k / 256)) ≤ ↑(PT k)
  refine ⟨Nat.cast_pos.1 (p.trans_lt' (by positivity)), fun h => ?_⟩
  --> h : PT k < 4294967296  ⊢ xb md a l * 66 ≤ ↑(PT k) / 4294967296 * 64
  have : k ≠ 0 := by rintro rfl; simp at p; /-> e : min 4095 (l - (ll md + a + 12)) = 0;  h : PT 0 < 4294967296;  p : 4294967296 ≤ PT 0  ⊢ False -/ omega
  have : ll md + a + 12 + k ≤ l := by omega
  rify at this; grw [← p, xb, show (_ / 256 : ℝ) ≤ -(k / 256) - 1 / 32 by push_cast; linarith, Real.exp_sub, ← Real.add_one_le_exp (1 / 32)]; norm_num; /-> this : ↑(ll md) + ↑a + 12 + ↑k ≤ ↑l  ⊢ Real.exp (-(↑k / 256)) / (33 / 32) * 66 ≤ Real.exp (-(↑k / 256)) * 64 -/ linarith
lemma py_iff {X} (s : Sm 0 X) : Py 0 md 0 X v ↔ Pays 0 (fun d => sg md * (X d / U32)) (Real.exp (-(sg md * v))) :=
  ⟨fun h => ⟨s.map fun x : ℕ => sg md * (x / U32), h.2.2⟩, fun h => ⟨s, by simp, h.2⟩⟩
lemma Py.sum {F : ℕ → _} {c : ℕ → ℝ} (h : ∀ i < n, Py 0 md 0 (F i) (c i)) : Py 0 md 0 (fun d => ∑ i ∈ range n, F i (part d i)) (∑ i ∈ range n, c i) := by
  rw [py_iff (.sum fun i m => ((h i (mem_range.1 m)).1.pt i).mono)]; simp only [Nat.cast_sum, sum_div, mul_sum]
  --> ⊢ Pays 0 (fun d => ∑ i ∈ range n, sg md * (↑(F i (part d i)) / 4294967296)) (Real.exp (-∑ i ∈ range n, sg md * c i))
  exact Pays.sum fun i l => (py_iff (h i l).1).1 (h i l)
lemma Py.cnvt {X k} (h : Py 0 md (rm md 0 k 0) X v) : Hr 0 (fun d => cnvt md k (X d)) (md ≠ 1 → 0 ≠ 0 → · ≤ 0) (fun x => Gv md 0 (x / U32)) (Gv md (rm md 0 k 0) v) := by
  refine (h.map _ 1 0 (by simp) fun x p => ⟨by simp, ?_⟩).mono (by simp)
  --> x : ℕ;  p : md ≠ 1 → rm md 0 k 0 ≠ 0 → x ≤ rm md 0 k 0
  --> ⊢ Gv md 0 (↑(Numerics.cnvt md k x) / 4294967296) ≤ 1 * Gv md (rm md 0 k 0) (↑x / 4294967296) + 0
  by_cases e : k = 0; /-> e : k = 0 -/ simp [Numerics.cnvt, rm, e]
  --> e : ¬k = 0
  by_cases z : x = 0; /-> z : x = 0 -/ simp [Numerics.cnvt, z, Gv]
  --> z : ¬x = 0
  have D (a b : ℕ) : (a / b : ℝ) ≤ (a / b + 1 : ℕ) := by simpa [Nat.floor_div_eq_div] using (Nat.lt_floor_add_one (a / b : ℝ)).le
  simp +decide only [Gv, Numerics.cnvt, rm, e, z, sg, ↓reduceIte] at p ⊢; split_ifs with c
  --> p : md ≠ 1 → True → x ≤ 4252017623;  c : md = 1
  --> ⊢ Real.exp (-(-1 * (↑(min x 4294967295 - (min x 4294967295 ^ 2 / 8589934592 + 1)) / 4294967296))) ≤ 1 * (1 - -1 * (↑x / 4294967296)) + 0
  · have l := min_le_left x 4294967295; have a := min_le_right x 4294967295; have b : 0 < min x 4294967295 := by positivity
    --> l : min x 4294967295 ≤ x;  a : min x 4294967295 ≤ 4294967295
    generalize min x _ = y at *
    --> y : ℕ;  l : y ≤ x;  a : y ≤ 4294967295;  b : 0 < y
    --> ⊢ Real.exp (-(-1 * (↑(y - (y ^ 2 / 8589934592 + 1)) / 4294967296))) ≤ 1 * (1 - -1 * (↑x / 4294967296)) + 0
    grw [Nat.cast_sub (Nat.div_lt_of_lt_mul (by nlinarith)), neg_mul, neg_neg, neg_mul, ← D, ← l]; push_cast
    --> ⊢ Real.exp (1 * ((↑y - ↑y ^ 2 / 8589934592) / 4294967296)) ≤ 1 * (1 - -(1 * (↑y / 4294967296))) + 0
    have := Real.le_log_one_add_of_nonneg (x := y / U32) (by positivity)
    --> this : 2 * (↑y / 4294967296) / (↑y / 4294967296 + 2) ≤ Real.log (1 + ↑y / 4294967296)
    simp only [one_mul, sub_neg_eq_add, add_zero]; grw [← Real.le_log_iff_exp_le (by positivity), ← this]; field_simp; /-> ⊢ (8589934592 - ↑y) * (↑y + 4294967296 * 2) ≤ 8589934592 * 4294967296 * 2 -/ nlinarith
  --> p : md ≠ 1 → True → x ≤ 4252017623;  c : ¬md = 1
  --> ⊢ Real.exp (-(1 * (↑(min 20186346291 (x + (x * x / (2 * (4294967296 - x)) + 1))) / 4294967296))) ≤ 1 * (1 - 1 * (↑x / 4294967296)) + 0
  have l : x < U32 := (p c trivial).trans_lt (by simp)
  simp only [one_mul, add_zero, min_def]; split_ifs
  --> h✝ : 20186346291 ≤ x + (x * x / (2 * (4294967296 - x)) + 1)
  --> ⊢ Real.exp (-(↑20186346291 / 4294967296)) ≤ 1 - ↑x / 4294967296
  · have := p c trivial; /-> this : x ≤ 4252017623 -/ grw [this, Real.exp_neg, ← Real.sum_le_exp_of_nonneg (by positivity) 10] <;> norm_num [sum_range_succ, Nat.factorial]
  --> h✝ : ¬20186346291 ≤ x + (x * x / (2 * (4294967296 - x)) + 1)
  --> ⊢ Real.exp (-(↑(x + (x * x / (2 * (4294967296 - x)) + 1)) / 4294967296)) ≤ 1 - ↑x / 4294967296
  grw [Nat.cast_add, ← D]; push_cast [l.le]; rify at l; rw [← sub_pos] at l
  --> l : 0 < 4294967296 - ↑x
  --> ⊢ Real.exp (-((↑x + ↑x * ↑x / (2 * (4294967296 - ↑x))) / 4294967296)) ≤ 1 - ↑x / 4294967296
  grw [Real.exp_neg, ← Real.sum_le_exp_of_nonneg (by positivity) 4]; simp [sum_range_succ, Nat.factorial]
  --> ⊢ (1 + … / 4294967296 + ((↑x + ↑x * ↑x / (2 * (4294967296 - ↑x))) / 4294967296) ^ 2 / 2 + ((↑x + ↑x * ↑x / (2 * (4294967296 - ↑x))) / 4294967296) ^ 3 / 6)⁻¹ ≤ 1 - ↑x / 4294967296
  have this (t : ℝ) (a : 0 < t) (b : 0 < 1 - t) (y) (e : y = t + t * t / (2 * (1 - t))) : (1 + y + y ^ 2 / 2 + y ^ 3 / 6)⁻¹ ≤ 1 - t := by
    obtain ⟨s, p, rfl⟩ : ∃ s, 0 < s ∧ t = s / (1 + s) := ⟨t / (1 - t), by positivity, by field_simp; /-> ⊢ 1 - t + t = 1 -/ ring⟩
    --> ⊢ (1 + y + y ^ 2 / 2 + y ^ 3 / 6)⁻¹ ≤ 1 - s / (1 + s)
    rw [e, show 1 - s / (1 + s) = 1 / (1 + s) by field_simp; ring]; field_simp; rw [← sub_nonneg]; ring_nf; /-> ⊢ 0 ≤ s ^ 3 * 8 + s ^ 4 * 18 + s ^ 5 * 12 + s ^ 6 -/ positivity
  exact this _ (by positivity) (by linarith) _ (by field_simp)
lemma Low.cnvt {F} (h : Low md L F v) (v0 : 0 ≤ v) {k} (p : k % 4096 = 0 ∨ res md (a + k % 4096) L ≤ 4252017623) : ∃ b, 0 ≤ sg md * b ∧ b ≤ 1 ∧
    1 - prp md k / U32 * b ≤ Gv md 0 (lam md a * v) ∧ ∀ (c : Prop) [Decidable c] (x),
      Hr 0 (fun d => if c then F (a + k % 4096) (rm md 0 (k % 4096) x) d else 0) (fun _ => True) (fun x => Gv md 0 (cnvt md (k % 4096) x / U32)) (1 - ind c * b) := by
  have u := mul_nonneg (lam0 md (a + k % 4096)).le v0
  --> u : 0 ≤ lam md (a + k % 4096) * v
  have H := (h (a + k % 4096) (rm md 0 (k % 4096) 0) (by unfold Pre rm; omg)); have := H.cnvt
  --> H : Py 0 md (rm md 0 (k % 4096) 0) (F (a + k % 4096) (rm md 0 (k % 4096) 0)) (lam md (a + k % 4096) * v)
  --> this : Hr 0 (fun d => Numerics.cnvt md (k % 4096) (F (a + k % 4096) (rm md 0 (k % 4096) 0) d)) (fun x => md ≠ 1 → 0 ≠ 0 → x ≤ 0) (fun x => Gv md 0 (↑x / 4294967296)) (Gv md (rm md 0 (k % 4096) 0) (lam md (a + k % 4096) * v))
  · refine ⟨_, ?_, sub_le_self _ ((Ev_nonneg fun _ => Real.exp_nonneg _).trans this.2.2), ?_, fun c _ _ => .ite (fun e => ⟨H.1, by simp, this.2.2.trans (by simp [e])⟩) fun e => .const (by simp [e, Gv, Numerics.cnvt])⟩
    --> ⊢ 0 ≤ sg md * (1 - Gv md (rm md 0 (k % 4096) 0) (lam md (a + k % 4096) * v))
    · by_cases e : md = 1 <;> simp only [Gv, sg, e, if_true, if_false] at u ⊢ <;> split_ifs <;> simpa using u
    --> ⊢ 1 - ↑(prp md k) / 4294967296 * (1 - Gv md (rm md 0 (k % 4096) 0) (lam md (a + k % 4096) * v)) ≤ Gv md 0 (lam md a * v)
    have a := prp_ok md a k v0; have b := (f_PT 0 (by simp)).2.1
    --> p : k % 4096 = 0 ∨ res md (a✝ + k % 4096) L ≤ 4252017623;  u : 0 ≤ lam md (a✝ + k % 4096) * v
    --> H : Py 0 md (rm md 0 (k % 4096) 0) (F (a✝ + k % 4096) (rm md 0 (k % 4096) 0)) (lam md (a✝ + k % 4096) * v)
    --> this : Hr 0 (fun d => Numerics.cnvt md (k % 4096) (F (a✝ + k % 4096) (rm md 0 (k % 4096) 0) d)) (fun x => md ≠ 1 → 0 ≠ 0 → x ≤ 0) … (Gv md (rm md 0 (k % 4096) 0) (lam md (a✝ + k % 4096) * v))
    --> a : prp md k ≤ 4294967296 ∧ sg md * (lam md a✝ * v) ≤ ↑(prp md k) / 4294967296 * (sg md * (lam md (a✝ + k % 4096) * v))
    --> b : 4294967296 * Real.exp (-(↑0 / 256)) ≤ ↑(PT 0)
    --> ⊢ 1 - ↑(prp md k) / 4294967296 * (1 - Gv md (rm md 0 (k % 4096) 0) (lam md (a✝ + k % 4096) * v)) ≤ Gv md 0 (lam md a✝ * v)
    by_cases e : k % 4096 = 0 <;> simp [Gv, rm, e] at u b ⊢; swap; grw [← Real.one_sub_le_exp_neg]; /-> e : ¬k % 4096 = 0;  b : 4294967296 ≤ PT 0  ⊢ 1 ≤ 1 - sg md * (lam md a✝ * v) + ↑(prp md k) / 4294967296 * (sg md * (lam md (a✝ + k % 4096) * v)) -/ linarith [a.2]
    --> e : k % 4096 = 0;  u : 0 ≤ lam md a✝ * v;  b : 4294967296 ≤ PT 0
    --> ⊢ 1 ≤ Real.exp (-(sg md * (lam md a✝ * v))) + ↑(prp md k) / 4294967296 * (1 - Real.exp (-(sg md * (lam md a✝ * v))))
    replace a := a.1; rify at a b; rw [sg]; split_ifs with c; simp; /-> a : ↑(prp md k) ≤ 4294967296;  b : 4294967296 ≤ ↑(PT 0);  c : md = 1  ⊢ 1 ≤ Real.exp (lam md a✝ * v) + ↑(prp md k) / 4294967296 * (1 - Real.exp (lam md a✝ * v)) -/ nlinarith [Real.one_le_exp u]
    --> a : ↑(prp md k) ≤ 4294967296;  b : 4294967296 ≤ ↑(PT 0);  c : ¬md = 1
    --> ⊢ 1 ≤ Real.exp (-(1 * (lam md a✝ * v))) + ↑(prp md k) / 4294967296 * (1 - Real.exp (-(1 * (lam md a✝ * v))))
    simp [a.antisymm (by simpa only [prp, e, c, if_false])]
def node (md : ℕ) (A B : Pg) (a r h l : ℕ) (φ : N2) (q : ℕ) (d : Draw) : ℕ := let c := q + prp md (h / 4096) < U32
  let X := if q < prp md h then A (a + h % 4096) (rm md r (h % 4096) (if c then 0 else res md (a + h / 4096 % 4096) l)) (part d 1) else 0
  φ X (if c then 0 else B (a + h / 4096 % 4096) (rm md r (h / 4096 % 4096) X) (part d 2))
section
variable {A B : Pg} {L' h : ℕ} {u : ℝ} (hA : Low md L A u) (hB : Low md L' B v) (u0 : 0 ≤ u) (v0 : 0 ≤ v)
include hA hB u0 v0
lemma node0 (f : fine md a 0 h L L' 1 = 1) :
    Py 0 md 0 (fun d => node md A B a 0 h L' (cnvt md (h % 4096) · + cnvt md (h / 4096 % 4096) ·) (randint d 0 U32) d) (lam md a * (u + v)) := by
  simp only [fine, if_true, ite_eq_left_iff, zero_ne_one, imp_false, not_not] at f
  --> f : (h % 4096 = 0 ∨ res md (a + h % 4096) L ≤ 4252017623) ∧ (h / 4096 % 4096 = 0 ∨ res md (a + h / 4096 % 4096) L' ≤ 4252017623)
  obtain ⟨b, b0, b1, b2, b3⟩ := hA.cnvt u0 f.1; obtain ⟨c, c0, c1, c2, c3⟩ := hB.cnvt v0 f.2
  --> b : ℝ;  b0 : 0 ≤ sg md * b;  b1 : b ≤ 1
  --> b2 : 1 - ↑(prp md h) / 4294967296 * b ≤ Gv md 0 (lam md a * u)
  --> b3 : ∀ (c : Prop) [inst : Decidable c] (x : ℕ), Hr 0 (fun d => if c then A (a + h % 4096) (rm md 0 (h % 4096) x) d else 0) (fun x => True) (fun x => Gv md 0 (↑(cnvt md (h % 4096) x) / 4294967296)) (1 - ind c * b)
  --> c : ℝ;  c0 : 0 ≤ sg md * c;  c1 : c ≤ 1
  --> c2 : 1 - ↑(prp md (h / 4096)) / 4294967296 * c ≤ Gv md 0 (lam md a * v)
  --> c3 : ∀ (c_1 : Prop) [inst : Decidable c_1] (x : ℕ), Hr 0 (fun d => if c_1 then B (a + h / 4096 % 4096) (rm md 0 (h / 4096 % 4096) x) d else 0) (fun x => True) (fun x => Gv md 0 (↑(cnvt md (h / 4096 % 4096) x) / 4294967296)) (1 - ind c_1 * c)
  have P (k) := (prp_ok md a k v0).1
  --> P : ∀ (k : ℕ), prp md k ≤ 4294967296
  have N {p b : ℝ} (h : b ≤ 1) (k : 0 ≤ p) (l : p ≤ 1) : 0 ≤ 1 - p * b := by nlinarith
  refine (Hr.ran (by simp) (P h) (P (h / 4096)) _ b c (b * c) (by rw [sg] at b0 c0; split_ifs at b0 c0 <;> nlinarith) fun q => ?_).mono ?_
  --> q : ℕ
  --> ⊢ Hr (0 + 1) (node md A B a 0 h L' … q) (fun x => md ≠ 1 → 0 ≠ 0 → x ≤ 0) (fun x => Gv md 0 (↑x / 4294967296)) (1 - ind (q < prp md h) * b - (ind ¬q + prp md (h / 4096) < 4294967296) * c + ind (q < prp md h ∧ ¬q + prp md (h / 4096) < 4294967296) * (b * c))
  · refine ((((b3 (q < prp md h) 0).map (Q := ⊤) id _ 0 (N c1 (ind_nonneg ¬q + prp md (h / 4096) < U32) (by simp)) fun _ _ => ⟨trivial, le_rfl⟩).seq 1 _ fun x _ =>
      (((c3 (¬q + prp md (h / 4096) < U32) x).pt 2).map (cnvt md (h % 4096) x + cnvt md (h / 4096 % 4096) ·) (Gv md 0 (cnvt md (h % 4096) x / U32)) 0 (Real.exp_nonneg _)
        fun _ _ => ⟨by simp, ?_⟩).mono (by rw [mul_comm])).of fun d => ?_).mono ?_
    --> x : ℕ;  x✝² : ⊤ x;  x✝ : True
    --> ⊢ Gv md 0 (↑(cnvt md (h % 4096) x + cnvt md (h / 4096 % 4096) x✝¹) / 4294967296) ≤ Gv md 0 (↑(cnvt md (h % 4096) x) / 4294967296) * Gv md 0 (↑(cnvt md (h / 4096 % 4096) x✝¹) / 4294967296) + 0
    · simp [Gv, ← Real.exp_add]; /-> ⊢ sg md * … + sg md * (↑(cnvt md (h % 4096) x) / 4294967296) ≤ sg md * ((↑(cnvt md (h % 4096) x) + ↑(cnvt md (h / 4096 % 4096) x✝¹)) / 4294967296) -/ linarith
    --> d : Draw
    --> ⊢ node md A B a 0 h L' … q d = cnvt md (h % 4096) (id (if q < prp md h then A (a + h % 4096) (rm md 0 (h % 4096) 0) (part d 1) else 0)) + cnvt md (h / 4096 % 4096) (if ¬q + prp md (h / 4096) < 4294967296 then B (a + h / 4096 % 4096) (rm md 0 (h / 4096 % 4096) (id (if q < prp md h then A (a + h % 4096) (rm md 0 (h % 4096) 0) (part d 1) else 0))) (part d 2) else 0)
    · simp only [ite_not]; /-> ⊢ … = … + cnvt md (h / 4096 % 4096) (if q + prp md (h / 4096) < 4294967296 then 0 else …) -/ rfl
    --> ⊢ (1 - …) * (1 - ind (q < prp md h) * b) + 0 ≤ 1 - ind (q < prp md h) * b - (ind ¬q + prp md (h / 4096) < 4294967296) * c + …
    rw [ind_and]; /-> ⊢ … ≤ … + (ind (q < prp md h) * ind ¬q + prp md (h / 4096) < 4294967296) * (b * c) -/ linarith
  --> ⊢ 1 - ↑(prp md h) / ↑4294967296 * b - ↑(prp md (h / 4096)) / ↑4294967296 * c + ↑(prp md h) / ↑4294967296 * (↑(prp md (h / 4096)) / ↑4294967296) * (b * c) ≤ Gv md 0 (lam md a * (u + v))
  have := mul_le_mul b2 c2 (N c1 (by positivity) (by grw [P]; simp)) (Real.exp_nonneg _)
  --> this : (1 - ↑(prp md h) / 4294967296 * b) * (1 - ↑(prp md (h / 4096)) / 4294967296 * c) ≤ Gv md 0 (lam md a * u) * Gv md 0 (lam md a * v)
  simp only [Gv, if_true, mul_add, neg_add, Real.exp_add] at this ⊢; push_cast; /-> this : … ≤ Real.exp (-(sg md * (lam md a * u))) * Real.exp (-(sg md * (lam md a * v)))  ⊢ 1 - ↑(prp md h) / 4294967296 * b - ↑(prp md (h / 4096)) / 4294967296 * c + ↑(prp md h) / 4294967296 * (↑(prp md (h / 4096)) / 4294967296) * (b * c) ≤ Real.exp (-(sg md * (lam md a * u))) * Real.exp (-(sg md * (lam md a * v))) -/ linarith
lemma node1 (r0 : r ≠ 0) (r1 : md ≠ 1 → r < U32) (f : fine md a r h L L' 1 = 1) :
    Py 0 md r (fun d => node md A B a r h L' (· + ·) (randint d 0 U32) d) (lam md a * (u + v)) := by
  simp only [fine, if_neg r0, ite_eq_left_iff, zero_ne_one, imp_false, not_not, true_and] at f
  --> f : h < 33554432 ∧ (res md (a + h % 4096) L + res md (a + h / 4096 % 4096) L' ≤ r ∨ max (res md (a + h % 4096) L) (res md (a + h / 4096 % 4096) L') ≤ r ∧ prp md h + prp md (h / 4096) ≤ 4294967296)
  obtain ⟨p, p'⟩ := prp_ok md a h u0; obtain ⟨q, q'⟩ := prp_ok md a (h / 4096) v0
  --> p : prp md h ≤ 4294967296
  --> p' : sg md * (lam md a * u) ≤ ↑(prp md h) / 4294967296 * (sg md * (lam md (a + h % 4096) * u))
  --> q : prp md (h / 4096) ≤ 4294967296
  --> q' : sg md * (lam md a * v) ≤ ↑(prp md (h / 4096)) / 4294967296 * (sg md * (lam md (a + h / 4096 % 4096) * v))
  have G {L A u} (h : Low md L A u) (c) [Decidable c] (a s) (k : c → s ≠ 0 ∧ (md ≠ 1 → res md a L ≤ s ∧ s < U32)) (z) :
      Hr 0 (fun d => if c then A a s d else 0) (fun x => md ≠ 1 → x ≤ s ∧ (¬c → x = 0)) (fun x => 1 - sg md * (x / U32) - z) (1 - ind c * (sg md * (lam md a * u)) - z) :=
    .ite (fun e => ((h a s fun m _ => (k e).2 m).map id 1 (-z) (by simp) (by simp [e, (k e).1, Gv])).mono (by simp [e, (k e).1, Gv])) fun e => .const (by simp [e])
  have R (e : md ≠ 1) := And.intro (res_ok e (a + h % 4096) L).1 (res_ok e (a + h / 4096 % 4096) L').1
  --> R : md ≠ 1 → 0 < res md (a + h % 4096) L ∧ 0 < res md (a + h / 4096 % 4096) L'
  refine (Hr.ran (by simp) p q _ (sg md * (lam md (a + h % 4096) * u)) (sg md * (lam md (a + h / 4096 % 4096) * v)) 0 le_rfl fun q => ?_).mono (by rw [Gv, if_neg r0]; push_cast; /-> ⊢ 1 - ↑(prp md h) / 4294967296 * (sg md * (lam md (a + h % 4096) * u)) - ↑(prp md (h / 4096)) / 4294967296 * (sg md * (lam md (a + h / 4096 % 4096) * v)) + ↑(prp md h) / 4294967296 * (↑(prp md (h / 4096)) / 4294967296) * 0 ≤ 1 - sg md * (lam md a * (u + v)) -/ linarith)
  --> q : ℕ
  --> ⊢ Hr (0 + 1) (node md A B a r h L' (fun x1 x2 => x1 + x2) q) (fun x => md ≠ 1 → r ≠ 0 → x ≤ r) (fun x => Gv md r (↑x / 4294967296)) (1 - ind (q < prp md h) * (sg md * (lam md (a + h % 4096) * u)) - (ind ¬q + prp md (h / 4096) < 4294967296) * (sg md * (lam md (a + h / 4096 % 4096) * v)) + ind (q < prp md h ∧ ¬q + prp md (h / 4096) < 4294967296) * 0)
  rw [mul_zero, add_zero]
  --> ⊢ Hr (0 + 1) … (fun x => md ≠ 1 → r ≠ 0 → x ≤ r) … (… - …)
  refine (G hA _ _ _ (by rw [rm]; omg) _).seq 1 (fun x d => x + if q + prp md (h / 4096) < U32 then 0 else B _ (rm md r _ x) (part d 2)) fun x k => ?_
  --> x : ℕ
  --> k : md ≠ 1 → x ≤ rm md r (h % 4096) (if q + prp md (h / 4096) < 4294967296 then 0 else res md (a + h / 4096 % 4096) L') ∧ (¬q < prp md h → x = 0)
  --> ⊢ Hr (1 + 1) (fun d => x + if q + prp md (h / 4096) < 4294967296 then 0 else B (a + h / 4096 % 4096) (rm md r (h / 4096 % 4096) x) (part d 2)) (fun x => md ≠ 1 → r ≠ 0 → x ≤ r) … (1 - sg md * (↑x / 4294967296) - …)
  simp only [rm, if_neg r0] at k ⊢
  --> k : md ≠ 1 → (x ≤ if md = 1 then r else r - if q + prp md (h / 4096) < 4294967296 then 0 else res md (a + h / 4096 % 4096) L') ∧ (¬q < prp md h → x = 0)
  --> ⊢ Hr (1 + 1) (fun d => x + if q + prp md (h / 4096) < 4294967296 then 0 else B (a + h / 4096 % 4096) (if md = 1 then r else r - x) (part d 2)) (fun x => md ≠ 1 → r ≠ 0 → x ≤ r) … …
  exact ((((G hB (¬q + prp md (h / 4096) < U32) _ _ (by revert k; omg) 0).pt 2).map (x + ·) 1 (-(sg md * (x / U32))) (by simp) fun y l =>
    ⟨by revert k l; omg, by rw [Gv, if_neg r0]; push_cast; linarith⟩).of fun _ => congrArg _ (ite_not ..).symm).mono (by linarith)
end
lemma Py.back {X} (h : Py 0 md 0 X (lam md (infl md a r L) * v)) (b : Vb md L v) (p : Pre md a r L) : Py 0 md r (fun d => back1 md r (X d)) (lam md a * v) := by
  by_cases z : r = 0; subst z; /-> h : Py 0 md 0 X (lam md (infl md a 0 L) * v);  p : Pre md a 0 L  ⊢ Py 0 md 0 (fun d => back1 md 0 (X d)) (lam md a * v) -/ exact h
  --> z : ¬r = 0
  simp only [back1, infl, if_neg z] at h ⊢; refine .ite (fun e => .const (by simp [e, z, Gv, sg, lam0, b.1])) fun e => ?_
  --> h : Py 0 md 0 X (lam md (L + IF ((res md a L * 64 - 1) / r) - (ll md + 2048)) * v);  e : ¬md = 1
  --> ⊢ Hr 0 (fun d => (min (X d) 4294967296 * r + 4294967295) / 4294967296) (fun x => md ≠ 1 → r ≠ 0 → x ≤ r) (fun x => Gv md r (↑x / 4294967296)) (Gv md r (lam md a * v))
  refine (h.map (fun x => (min x U32 * r + 4294967295) / U32) (r / U32) (1 - r / U32) (by positivity) fun x _ => ⟨by grw [min_le_right]; omega, ?_⟩).mono ?_ <;>
    simp only [Gv, sg, z, e, if_true, if_false, one_mul]
  --> x : ℕ;  x✝ : md ≠ 1 → 0 ≠ 0 → x ≤ 0
  --> ⊢ 1 - ↑((min x 4294967296 * r + 4294967295) / 4294967296) / 4294967296 ≤ ↑r / 4294967296 * Real.exp (-(↑x / 4294967296)) + (1 - ↑r / 4294967296)
  · have a : min x U32 * r ≤ (min x U32 * r + 4294967295) / U32 * U32 := by omega
    generalize (_ + _ : ℕ) / _ = y at a; rify at a
    --> y : ℕ;  a : min (↑x) 4294967296 * ↑r ≤ ↑y * 4294967296
    --> ⊢ 1 - ↑y / 4294967296 ≤ ↑r / 4294967296 * Real.exp (-(↑x / 4294967296)) + (1 - ↑r / 4294967296)
    have : U32 * (1 - Real.exp (-(x / U32))) ≤ min (x : ℝ) U32 := le_min (by linarith [Real.one_sub_le_exp_neg (x / U32)]) (by simp [Real.exp_nonneg])
    grw [← this] at a; /-> a : 4294967296 * (1 - Real.exp (-(↑x / 4294967296))) * ↑r ≤ ↑y * 4294967296 -/ linarith
  --> ⊢ ↑r / 4294967296 * Real.exp (-(lam md (L + IF ((res md a L * 64 - 1) / r) - (ll md + 2048)) * v)) + (1 - ↑r / 4294967296) ≤ 1 - lam md a * v
  obtain ⟨p, q⟩ := p e z; obtain ⟨u, w⟩ := res_ok e a L; replace w := w (by omega)
  --> p : res md a L ≤ r;  q : r < 4294967296;  u : 0 < res md a L
  --> w : xb md a L * 66 ≤ ↑(res md a L) / 4294967296 * 64
  have k : res md a L * 64 ≤ _ := Nat.le_of_pred_lt (Nat.lt_mul_div_succ (res md a L * 64 - 1) (Nat.pos_of_ne_zero z))
  --> k : res md a L * 64 ≤ r * ((res md a L * 64 - 1) / r + 1)
  have i := f_IF ((res md a L * 64 - 1) / r) (Nat.div_lt_of_lt_mul (by omega))
  --> i : ↑((res md a L * 64 - 1) / r + 1) / 66 ≤ 1 - Real.exp (-Real.exp (↑(IF ((res md a L * 64 - 1) / r)) / 256 - 8))
  generalize (_ - 1) / r = j at k i
  --> j : ℕ;  k : res md a L * 64 ≤ r * (j + 1)
  --> i : ↑(j + 1) / 66 ≤ 1 - Real.exp (-Real.exp (↑(IF j) / 256 - 8))
  --> ⊢ ↑r / 4294967296 * Real.exp (-(lam md (L + IF j - (ll md + 2048)) * v)) + (1 - ↑r / 4294967296) ≤ 1 - lam md a * v
  obtain ⟨t, rfl⟩ : ∃ t, v = Real.exp (80.001 - L / 256) * t := (Real.exp_ne_zero _).isUnit.dvd
  --> ⊢ ↑r / 4294967296 * Real.exp (-(lam md (L + IF j - (ll md + 2048)) * (Real.exp (80.001 - ↑L / 256) * t))) + (1 - ↑r / 4294967296) ≤ 1 - lam md a * (Real.exp (80.001 - ↑L / 256) * t)
  obtain ⟨t0, t1⟩ : 0 ≤ t ∧ t ≤ 1 := by simpa [Vb, e, Real.exp_pos] using b
  have c : Real.exp (IF j / 256 - 8) ≤ lam md (L + IF j - (ll md + 2048)) * Real.exp (80.001 - L / 256) := by
    have := le_tsub_add (b := L + IF j) (a := ll md + 2048); rify at this; simp [lam, ← Real.exp_add]; /-> this : ↑L + ↑(IF j) ≤ ↑(L + IF j - (ll md + 2048)) + (↑(ll md) + 2048)  ⊢ ↑(IF j) / 256 ≤ (↑(ll md) + ↑(L + IF j - (ll md + 2048))) / 256 - ↑L / 256 + 8 -/ linarith
  have x : lam md a * Real.exp (80.001 - L / 256) = xb md a L := by rw [lam, xb, ← Real.exp_add]; push_cast; /-> ⊢ Real.exp ((↑(ll md) + ↑a) / 256 - 80.001 + (80.001 - ↑L / 256)) = Real.exp ((↑(ll md) + ↑a - ↑L) / 256) -/ ring_nf
  grw [← mul_assoc, ← mul_assoc, ← c, x]; generalize Real.exp (IF j / 256 - 8) = y at i
  --> y : ℝ;  i : ↑(j + 1) / 66 ≤ 1 - Real.exp (-y)
  --> ⊢ ↑r / 4294967296 * Real.exp (-(y * t)) + (1 - ↑r / 4294967296) ≤ 1 - xb md a L * t
  have := convexOn_exp.2 (x := -y) (y := 0) trivial trivial t0 (sub_nonneg.2 t1) (by simp); simp [mul_comm t] at this
  --> this : Real.exp (-(y * t)) ≤ Real.exp (-y) * t + (1 - t)
  rify at k; push_cast at i; grw [this]
  --> k : ↑(res md a L) * 64 ≤ ↑r * (↑j + 1);  i : (↑j + 1) / 66 ≤ 1 - Real.exp (-y)
  --> ⊢ ↑r / 4294967296 * (Real.exp (-y) * t + (1 - t)) + (1 - ↑r / 4294967296) ≤ 1 - xb md a L * t
  have : xb md a L ≤ r / U32 * (1 - Real.exp (-y)) := by grw [← i]; /-> ⊢ xb md a L ≤ ↑r / 4294967296 * ((↑j + 1) / 66) -/ linarith
  grw [this]; /-> ⊢ … ≤ 1 - ↑r / 4294967296 * (1 - Real.exp (-y)) * t -/ linarith
def Top (md k : ℕ) (F : Pg) (v : ℝ) : Prop := ∃ c : ℕ → ℝ, ∑ i ∈ range (2 ^ k), c i = lam md 0 * v ∧ ∀ i < 2 ^ k, Py 0 md 0 (F i 0) (c i)
def Good (md m l : ℕ) (F : Pg) (v : ℝ) : Prop := if m < 16 then Top md (16 - m) F v else Low md l F v
lemma Good.top {l F} (h : Good md m l F v) (k : m ≤ 16) : Top md (16 - m) F v := by
  rw [Good] at h; split_ifs at h; /-> h✝ : m < 16;  h : Top md (16 - m) F v -/ exact h
  --> h✝ : ¬m < 16;  h : Low md l F v
  exact ⟨fun _ => lam md 0 * v, by simp [show m = 16 by omega, h 0 0 (by simp [Pre])]⟩
lemma Low.halt {l F} (h : Low md l F v) : Good md m l (fun a r d => if m < 16 ∧ a ≠ 0 then 0 else F a r d) v := by
  by_cases e : m < 16 <;> simp [Good, e, h]
  --> e : m < 16  ⊢ Top md (16 - m) (fun a r d => if a = 0 then F a r d else 0) v
  refine ⟨fun i => if i = 0 then lam md 0 * v else 0, by simp, fun i _ => ?_⟩
  --> i : ℕ;  x✝ : i < 2 ^ (16 - m)
  --> ⊢ Py 0 md 0 ((fun a r d => if a = 0 then F a r d else 0) i 0) ((fun i => if i = 0 then lam md 0 * v else 0) i)
  by_cases e : i = 0 <;> simp [e, h 0 0 (by simp [Pre]), Py.zero]
def flow (md m : ℕ) (ch : ℕ → Pg) (g : N2) (l l0 l1 : ℕ) : Pg := fun a r d => (Nat.ble 16 m).casesOn (ch (a % 2) (a / 2) 0 d) <|
  let f := g a r / 16777216 % 2; let l2 := if f = 0 then l1 else l0; let ok := fine md a r (g a r) (if f = 0 then l0 else l1) l2 1; let h := if ok = 1 then g a r else 0
  node md (ch f) (ch (1 - f)) (if ok = 1 then a else infl md a r l) (r * ok) h l2 (comb md r (r * ok) h) (randint d 0 U32) d
lemma Vb.flow {l ch l0 l1} {v : ℕ → ℝ} (g) (v0 : ∀ b, 0 ≤ v b) (h : Vb md l (v 0 + v 1))
    (k : ∀ b < 2, Good md (m + 1) (if b = 0 then l0 else l1) (ch b) (v b)) : Good md m l (flow md m ch g l l0 l1) (v 0 + v 1) := by
  have this (a b : ℕ) : (Nat.ble 16 m).casesOn a b = if m < 16 then a else b := by
    have := @Nat.ble_eq 16 m; revert this; /-> ⊢ (Nat.ble 16 m = true) = (16 ≤ m) → Bool.casesOn (Nat.ble 16 m) a b = if m < 16 then a else b -/ cases Nat.ble 16 m <;> simp +contextual [not_lt_of_ge]
  unfold Good P.flow; simp -zeta only [this]; split_ifs with e
  --> e : m < 16  ⊢ Top md (16 - m) (fun a r d => ch (a % 2) (a / 2) 0 d) (v 0 + v 1)
  · obtain ⟨c, p, q⟩ := (k 0 (by simp)).top e
    --> c : ℕ → ℝ;  p : ∑ i ∈ range (2 ^ (16 - (m + 1))), c i = lam md 0 * v 0
    --> q : ∀ i < 2 ^ (16 - (m + 1)), Py 0 md 0 (ch 0 i 0) (c i)
    obtain ⟨c', p', q'⟩ := (k 1 (by simp)).top e
    --> c' : ℕ → ℝ;  p' : ∑ i ∈ range (2 ^ (16 - (m + 1))), c' i = lam md 0 * v 1
    --> q' : ∀ i < 2 ^ (16 - (m + 1)), Py 0 md 0 (ch 1 i 0) (c' i)
    rw [Top, show 16 - m = 16 - (m + 1) + 1 by omega, pow_succ, mul_add, ← p, ← p']
    --> ⊢ ∃ c_1, ∑ i ∈ range (2 ^ (16 - (m + 1)) * 2), c_1 i = ∑ i ∈ range (2 ^ (16 - (m + 1))), c i + ∑ i ∈ range (2 ^ (16 - (m + 1))), c' i ∧ ∀ i < 2 ^ (16 - (m + 1)) * 2, Py 0 md 0 (fun d => ch (i % 2) (i / 2) 0 d) (c_1 i)
    generalize 2 ^ (16 - (m + 1)) = N at *
    --> N : ℕ;  p : ∑ i ∈ range N, c i = lam md 0 * v 0;  q : ∀ i < N, Py 0 md 0 (ch 0 i 0) (c i)
    --> p' : ∑ i ∈ range N, c' i = lam md 0 * v 1;  q' : ∀ i < N, Py 0 md 0 (ch 1 i 0) (c' i)
    --> ⊢ ∃ c_1, ∑ i ∈ range (N * 2), c_1 i = ∑ i ∈ range N, c i + ∑ i ∈ range N, c' i ∧ ∀ i < N * 2, …
    refine ⟨fun i => if i % 2 = 0 then c (i / 2) else c' (i / 2), ?_, fun i l => ?_⟩
    --> ⊢ ∑ i ∈ range (N * 2), (fun i => if i % 2 = 0 then c (i / 2) else c' (i / 2)) i = …
    · clear * -; induction N <;> simp [add_mul, sum_range_succ, Nat.add_div, *]; /-> a✝ : ∑ i ∈ range (n✝ * 2), (fun i => if i % 2 = 0 then c (i / 2) else c' (i / 2)) i = ∑ i ∈ range n✝, c i + ∑ i ∈ range n✝, c' i  ⊢ ∑ i ∈ range n✝, c i + ∑ i ∈ range n✝, c' i + c n✝ + c' n✝ = ∑ i ∈ range n✝, c i + c n✝ + (∑ i ∈ range n✝, c' i + c' n✝) -/ ring
    --> h : Vb md l✝ (v 0 + v 1);  i : ℕ;  l : i < N * 2
    --> ⊢ Py 0 md 0 (fun d => ch (i % 2) (i / 2) 0 d) ((fun i => if i % 2 = 0 then c (i / 2) else c' (i / 2)) i)
    obtain e | e := i.mod_two_eq_zero_or_one <;> simp [e, q, q', show i / 2 < N by omega]
  --> e : ¬m < 16
  --> ⊢ Low md l (fun a r d => have f := g a r / 16777216 % 2; have l2 := if f = 0 then l1 else l0; have ok := fine md a r (g a r) (if f = 0 then l0 else l1) l2 1; have h := if ok = 1 then g a r else 0; node md (ch f) (ch (1 - f)) (if ok = 1 then a else infl md a r l) (r * ok) h l2 (comb md r (r * ok) h) (randint d 0 4294967296) d) (v 0 + v 1)
  simp only [Good, show ¬m + 1 < 16 by omega, if_false] at k
  --> k : ∀ b < 2, Low md (if b = 0 then l0 else l1) (ch b) (v b)
  intro a r p; dsimp only
  --> a r : ℕ;  p : Pre md a r l  ⊢ (long)
  have l := (g a r / 16777216).mod_lt two_pos; generalize _ % 2 = f at l
  --> h : Vb md l✝ (v 0 + v 1);  p : Pre md a r l✝;  f : ℕ;  l : f < 2  ⊢ (long)
  have A := k f l; have B := k (1 - f) (by omega)
  --> A : Low md (if f = 0 then l0 else l1) (ch f) (v f)
  --> B : Low md (if 1 - f = 0 then l0 else l1) (ch (1 - f)) (v (1 - f))  ⊢ (long)
  rw [show (if 1 - f = 0 then l0 else l1) = if f = 0 then l1 else l0 by omg] at B
  --> B : Low md (if f = 0 then l1 else l0) (ch (1 - f)) (v (1 - f))  ⊢ (long)
  rw [show v 0 + v 1 = v f + v (1 - f) by interval_cases f; rfl; exact add_comm ..] at h ⊢
  --> h : Vb md l✝ (v f + v (1 - f))  ⊢ (long)
  generalize e : fine .. = ok
  --> ok : ℕ;  e : fine md a r (g a r) (if f = 0 then l0 else l1) (if f = 0 then l1 else l0) 1 = ok
  --> ⊢ Py 0 md r (fun d => node md (ch f) (ch (1 - f)) (if ok = 1 then a else infl md a r l✝) (r * ok) (if ok = 1 then g a r else 0) (if f = 0 then l1 else l0) (comb md r (r * ok) (if ok = 1 then g a r else 0)) (randint d 0 4294967296) d) (lam md a * (v f + v (1 - f)))
  obtain rfl | rfl : ok = 1 ∨ ok = 0 := e ▸ ite_eq_or_eq ..
  --> ⊢ Py 0 md r (fun d => node md (ch f) (ch (1 - f)) (if 1 = 1 then a else infl md a r l✝) (r * 1) (if 1 = 1 then g a r else 0) (if f = 0 then l1 else l0) (comb md r (r * 1) (if 1 = 1 then g a r else 0)) (randint d 0 4294967296) d) (lam md a * (v f + v (1 - f)))
  · by_cases z : r = 0; subst z; /-> p : Pre md a 0 l✝;  e : fine md a 0 (g a 0) (if f = 0 then l0 else l1) (if f = 0 then l1 else l0) 1 = 1  ⊢ Py 0 md 0 (fun d => node md (ch f) (ch (1 - f)) (if 1 = 1 then a else infl md a 0 l✝) (0 * 1) (if 1 = 1 then g a 0 else 0) (if f = 0 then l1 else l0) (comb md 0 (0 * 1) (if 1 = 1 then g a 0 else 0)) (randint d 0 4294967296) d) (lam md a * (v f + v (1 - f))) -/ exact node0 A B (v0 _) (v0 _) e
    --> z : ¬r = 0
    unfold comb; /-> ⊢ Py 0 md r (fun d => node md (ch f) (ch (1 - f)) … (r * 1) (if 1 = 1 then g a r else 0) (if f = 0 then l1 else l0) (fun x y => if r * 1 = 0 then back1 md r (cnvt md ((if 1 = 1 then g a r else 0) % 4096) x + cnvt md ((if 1 = 1 then g a r else 0) / 4096 % 4096) y) else x + y) (randint d 0 4294967296) d) (lam md a * (v f + v (1 - f))) -/ simpa [z] using node1 A B (v0 _) (v0 _) z (p · z |>.2) e
  --> ⊢ Py 0 md r (fun d => node md (ch f) (ch (1 - f)) (if 0 = 1 then a else infl md a r l✝) (r * 0) (if 0 = 1 then g a r else 0) (if f = 0 then l1 else l0) (comb md r (r * 0) (if 0 = 1 then g a r else 0)) (randint d 0 4294967296) d) (lam md a * (v f + v (1 - f)))
  exact (node0 (h := 0) A B (v0 _) (v0 _) (by simp [fine])).back h p

abbrev Fn := ℕ → ℕ → ℕ → ℕ → ℕ → ℕ → ℕ → Pg
def Ctx.Spec (C : Ctx) (m : ℕ) (l : List ℕ) (F : Fn) : Prop := ∀ ⦃n E Q R L v⦄, C.St m n E Q R l L v → ∀ K H, Good C.md m L (F n E Q R L K H) v
def Fo (md : ℕ) (l : List ℕ) (a b : ℕ → ℕ) (c : N2) (d : ℕ → N2) : Prop :=
  (∀ y p, a y = (l.map (potz md y)).sum ∧ b y = (l.map (wtw md y)).sum ∧ c y p = (l.map (pots md y p)).sum) ∧
  ∀ u n x, md < 3 → d u n x % 262144 ≤ x % 262144 + (l.map (lu md u)).sum
lemma Fo.app {a b c d l' a' b' c' d'} (h : Fo md l a b c d) (k : Fo md l' a' b' c' d') :
    Fo md (l ++ l') (fun y => a y + a' y) (fun y => b y + b' y) (fun y p => c y p + c' y p) fun u n x => d' u n (d u n x) :=
  ⟨fun y p => by simp [h.1 y p, k.1 y p], fun u n x l => by grw [k.2 _ _ _ l, h.2 _ _ _ l]; /-> ⊢ x % 262144 + (List.map (lu md u) l✝).sum + (List.map (lu md u) l').sum ≤ x % 262144 + (List.map (lu md u) (l✝ ++ l')).sum -/ simp [add_assoc]⟩
lemma look_le (k) (l : List ℕ) (u n x : ℕ) (h : md < 3) : (if k < n then l.foldl (fun x w => lk md u w x) (x - KA (md % 16)) else x) % 262144 ≤ x % 262144 + (l.map (lu md u)).sum := by
  split_ifs; swap; /-> h✝ : ¬k < n  ⊢ x % 262144 ≤ x % 262144 + (List.map (lu md u) l).sum -/ simp
  --> h✝ : k < n
  --> ⊢ List.foldl (fun x w => lk md u w x) (x - KA (md % 16)) l % 262144 ≤ x % 262144 + (List.map (lu md u) l).sum
  have this (f : N2) (g : ℕ → ℕ) (y) (k : ∀ x w, f x w % 262144 ≤ x % 262144 + g w) : l.foldl f y % 262144 ≤ y % 262144 + (l.map g).sum := by
    induction l generalizing y; simp; rename_i ih; grw [List.foldl_cons, ih, k]; /-> ih : ∀ (y : ℕ), List.foldl f y tail✝ % 262144 ≤ y % 262144 + (List.map g tail✝).sum  ⊢ y % 262144 + g head✝ + (List.map g tail✝).sum ≤ y % 262144 + (List.map g (head✝ :: tail✝)).sum -/ simp [add_assoc]
  refine (this _ (lu md u) _ fun x w => ?_).trans (by have := f_HX.2 (md % 16) (by omega); /-> this : KA (md % 16) % 262144 = 0  ⊢ (x - KA (md % 16)) % 262144 + (List.map (lu md u) l).sum ≤ x % 262144 + (List.map (lu md u) l).sum -/ omega)
  --> w : ℕ  ⊢ lk md u w x % 262144 ≤ x % 262144 + lu md u w
  rw [lk, lu]; obtain e | e := w.mod_two_eq_zero_or_one <;> simp [e]; /-> e : w % 2 = 1  ⊢ look1 md u w x % 262144 ≤ x % 262144 + lv md (upd u w) -/ exact look2_le md _ (upd u w)
lemma pt_eq (v w) : w / 262144 % 16384 * (v % U32) + 8192 * (U32 - v % U32) = pt v w := rfl
lemma pb_mod (md y p) : pb y p % U32 = pb y p ∧ wb1 md y % U32 = wb1 md y := by have := bxm_lt md; rw [pb, wb1]; /-> this : bxm md < 2  ⊢ (262144 * (p % 64) + (131072 - y % 131072)) % 4294967296 = 262144 * (p % 64) + (131072 - y % 131072) ∧ (524288 * bxm md + (262144 - 2 * (y % 131072))) % 4294967296 = 524288 * bxm md + (262144 - 2 * (y % 131072)) -/ omega
macro "fo_tac " a:ident b:ident c:ident k:ident : tactic => `(tactic| (
  refine ⟨fun y p => ?_, fun u n x h => le_of_eq_of_le (by krfl) (look_le $k _ u n x h)⟩
  simp only [List.map_cons, List.map_nil, List.sum_cons, List.sum_nil, add_zero, $a:ident, $b:ident, $c:ident, pt_eq, (pb_mod 0 _ _).1, (pb_mod _ _ 0).2, wtw, ite_eq_left_iff]
  by_cases h : 3 < $(Lean.mkIdent `md) <;> simp only [add_assoc, potz, pots, phi, kk, pos, h, if_false, if_true, and_self, not_true, false_implies, implies_true]))
def sl (f : ℕ → ℕ) (b : ℕ) : ℕ := if b = 0 then f 0 else f 1
def level (md m w : ℕ) (rx : Bool) (fz fw : N2) (fs : ℕ → N2) (fl : ℕ → ℕ → N2) (dp : ℕ → Fn) (k0 k1 : ℕ → ℕ → ℕ → Fn) : Fn := fun n E1 Q1 R1 L K H =>
  let h := cen (fz w (pos w)) m Q1; let v : ℕ := rx.casesOn w (rlx md w h Q1); let y := cand K; let S := fw v y
  let E : ℕ := rx.casesOn E1 (enz md E1 w v h); let Q : ℕ := rx.casesOn Q1 (qz Q1 1 w v); let R : ℕ := rx.casesOn R1 (qz R1 (w % 2) w v)
  let P := cen (fs v y (S / 64 % 64)) m Q
  let t (b) := tt md b S P (aka md y S) Q; let u (b) := ub md y b (t b)
  let E2 (b) := en E (t b) 256 P (aka md y S); let Q2 (b) := q2 Q (t b) S; let R2 (b) := qi2 R (t b) S b
  let K2 (b) := fl v (u b) n (look0 md y b (t b) S)
  let l (b) := elb md (m + 1) (n + b) (E2 b) (Q2 b) (R2 b) (K2 b); let l1 := if wall md y = 1 then 1000000 else l 1
  fun a r d => if 274877906944 ≤ S then dp n n E1 Q1 R1 L 0 0 a r d else flow md m (fun b a r d =>
    let k (k : ℕ → ℕ → ℕ → Fn) := k v (sl u b) (neww (2 * y + b) (sl t b) S) (n + b) (sl E2 b) (sl Q2 b) (sl R2 b) (if b = 0 then l 0 else l1) (sl K2 b) (sl (hn H y S) b) a r d
    if wall md y * b = 1 then 0 else if b = 0 then k k0 else k k1)
    (plan md · · (want md m n (hn H y S 0) (K2 0) (l 0)) (want md m (n + 1) (hn H y S 1) (K2 1) l1) 1) L (l 0) l1 a r d
lemma tt_le (md b S P a Q) : tt md b S P a Q ≤ 512 := by rw [tt]; /-> ⊢ min 512 (newt md b S P a Q) ≤ 512 -/ exact min_le_left ..
lemma wall_eq (md y) : wall md y = 1 ∨ wall md y = 0 := ite_eq_or_eq ..
lemma Ctx.level (C : Ctx) (m z w : ℕ) (rx l) (cd : m < 600) {lB : ℕ → List ℕ} {fz fw : N2} {fs : ℕ → N2} {fl : ℕ → ℕ → N2}
    (fB : ∀ v, Fo C.md (lB v) (fz v) (fw v) (fs v) (fl v)) {ld : ℕ → List ℕ} {dp : ℕ → Fn} (hd : ∀ n, C.Spec m (ld n) (dp n))
    {l0 l1 : ℕ → ℕ → ℕ → List ℕ} {k0 k1 : ℕ → ℕ → ℕ → Fn} (h0 : ∀ v u x, C.Spec (m + 1) (l0 v u x) (k0 v u x))
    (h1 : ∀ v u x, C.Spec (m + 1) (l1 v u x) (k1 v u x)) {F}
    (e : (ld, l[z]?, lB, l0, l1, F) = (fun _ => l, some w, l.set z, fun v u x => (lB v).map (upd u) ++ [x], fun v u x => x :: (lB v).map (upd u),
      P.level C.md m w rx fz fw fs fl dp k0 k1) := by krfl) : C.Spec m l F := by
  intro n E1 Q1 R1 L V h K H
  --> n E1 Q1 R1 L : ℕ;  V : ℝ;  h : C.St m n E1 Q1 R1 l L V;  K H : ℕ
  --> ⊢ Good C.md m L (F n E1 Q1 R1 L K H) V
  simp only [Prod.mk.injEq] at e; obtain ⟨rfl, ew, rfl, rfl, rfl, rfl⟩ := e
  --> hd : ∀ (n : ℕ), C.Spec m ((fun x => l) n) (dp n);  ew : l[z]? = some w
  --> fB : ∀ (v : ℕ), Fo C.md (l.set z v) (fz v) (fw v) (fs v) (fl v)
  --> h0 : ∀ (v u x : ℕ), C.Spec (m + 1) ((fun v u x => List.map (upd u) (l.set z v) ++ [x]) v u x) (k0 v u x)
  --> h1 : ∀ (v u x : ℕ), C.Spec (m + 1) ((fun v u x => x :: List.map (upd u) (l.set z v)) v u x) (k1 v u x)
  --> ⊢ Good C.md m L (P.level C.md m w rx fz fw fs fl dp k0 k1 n E1 Q1 R1 L K H) V
  have eA : l.set z w = l := by obtain ⟨_, rfl⟩ := List.getElem?_eq_some_iff.1 ew; /-> w✝ : z < l.length;  ew : l[z]? = some l[z]  ⊢ l.set z l[z] = l -/ simp
  unfold P.level; extract_lets _ v y S E Q R P t u E2 Q2 R2 K2 l2 l1
  --> v y S E Q R P : ℕ;  t u E2 Q2 R2 K2 l2 : ℕ → ℕ;  l1 : ℕ  ⊢ (long)
  split_ifs with o; /-> o : 274877906944 ≤ S  ⊢ Good C.md m L (fun a r d => dp n n E1 Q1 R1 L 0 0 a r d) V -/ exact hd n h 0 0
  --> o : ¬274877906944 ≤ S  ⊢ (long)
  have k : C.St m n E Q R (l.set z v) L V := by cases rx; rwa [show v = w from rfl, eA]; exact h.relax ew (by rw [← eA, ← ((fB _).1 _ 0).1]) rfl
  obtain ⟨U, rfl, U0, U1, g⟩ := k.grow (y := y) cd ⟨_, rfl⟩ ((fB v).1 y 0).2.1 (not_le.1 o)
  --> U : ℕ → ℝ;  h : C.St m n E1 Q1 R1 l L (U 0 + U 1);  k : C.St m n E Q R (l.set z v) L (U 0 + U 1)
  --> U0 : ∀ (b : ℕ), 0 ≤ U b;  U1 : Numerics.wall C.md y ≠ 0 → U 1 = 0  ⊢ (long)
  refine h.1.flow _ U0 fun b b2 => ?_
  --> b : ℕ;  b2 : b < 2
  --> ⊢ Good C.md (m + 1) (if b = 0 then l2 0 else l1) (fun a r d => have k := fun k => k v (sl u b) (neww (2 * y + b) (sl t b) S) (n + b) (sl E2 b) (sl Q2 b) (sl R2 b) (if b = 0 then l2 0 else l1) (sl K2 b) (sl (hn H y S) b) a r d; if Numerics.wall C.md y * b = 1 then 0 else if b = 0 then k k0 else k k1) (U b)
  have g (e) := g b b2 P (t b) (K2 b) e (by rw [← ((fB _).1 ..).2.2]) (tt_le ..) ((fB v).2 _ _ _)
  --> g : (b = 1 → Numerics.wall C.md y = 0) → C.St (m + 1) (n + b) (en E (t b) 256 P (aka C.md y (fw v y))) (q2 Q (t b) (fw v y)) (qi2 R (t b) (fw v y) b) (kidl (l.set z v) (ub C.md y b (t b)) (neww (2 * y + b) (t b) (fw v y)) b) (elb C.md (m + 1) (n + b) (en E (t b) 256 P (aka C.md y (fw v y))) (q2 Q (t b) (fw v y)) (qi2 R (t b) (fw v y) b) (K2 b)) (U b)
  have S (f) : sl f b = f b := by clear * - b2; interval_cases b <;> simp [sl]
  --> ⊢ Good C.md (m + 1) (if b = 0 then l2 0 else l1) (fun a r d => have k := fun k => k v (sl u b) (neww (2 * y + b) (sl t b) S✝) (n + b) (sl E2 b) (sl Q2 b) (sl R2 b) (if b = 0 then l2 0 else l1) (sl K2 b) (sl (hn H y S✝) b) a r d; …) (U b)
  simp only [S, kidl] at g ⊢; by_cases z : b = 0
  --> ew : l[z✝]? = some w;  fB : ∀ (v : ℕ), Fo C.md (l.set z✝ v) (fz v) (fw v) (fs v) (fl v)
  --> h0 : ∀ (v u x : ℕ), C.Spec (m + 1) ((fun v u x => List.map (upd u) (l.set z✝ v) ++ [x]) v u x) (k0 v u x)
  --> h1 : ∀ (v u x : ℕ), C.Spec (m + 1) ((fun v u x => x :: List.map (upd u) (l.set z✝ v)) v u x) (k1 v u x)
  --> eA : l.set z✝ w = l;  k : C.St m n E Q R (l.set z✝ v) L (U 0 + U 1)
  --> g : (b = 1 → Numerics.wall C.md y = 0) → C.St (m + 1) (n + b) … (q2 Q (t b) (fw v y)) (qi2 R (t b) (fw v y) b) (if b = 0 then List.map (upd (ub C.md y b (t b))) (l.set z✝ v) ++ [neww (2 * y + b) (t b) (fw v y)] else neww (2 * y + b) (t b) (fw v y) :: List.map (upd (ub C.md y b (t b))) (l.set z✝ v)) … (U b)
  --> z : b = 0
  --> ⊢ Good C.md (m + 1) (if b = 0 then l2 0 else l1) (fun a r d => if Numerics.wall C.md y * b = 1 then 0 else if b = 0 then k0 v (u b) (neww (2 * y + b) (t b) S✝) (n + b) (E2 b) (Q2 b) (R2 b) (if b = 0 then l2 0 else l1) (K2 b) (hn H y S✝ b) a r d else k1 v (u b) (neww (2 * y + b) (t b) S✝) (n + b) (E2 b) (Q2 b) (R2 b) (if b = 0 then l2 0 else l1) (K2 b) (hn H y S✝ b) a r d) (U b)
  · simp only [if_pos z] at g ⊢; simp only [if_neg (show ¬Numerics.wall C.md y * b = 1 by simp [z])]; subst z; exact h0 _ _ _ (g nofun) ..
  --> ew : l[z✝]? = some w;  fB : ∀ (v : ℕ), Fo C.md (l.set z✝ v) (fz v) (fw v) (fs v) (fl v)
  --> h0 : ∀ (v u x : ℕ), C.Spec (m + 1) ((fun v u x => List.map (upd u) (l.set z✝ v) ++ [x]) v u x) (k0 v u x)
  --> h1 : ∀ (v u x : ℕ), C.Spec (m + 1) ((fun v u x => x :: List.map (upd u) (l.set z✝ v)) v u x) (k1 v u x)
  --> eA : l.set z✝ w = l;  k : C.St m n E Q R (l.set z✝ v) L (U 0 + U 1)
  --> g : (b = 1 → Numerics.wall C.md y = 0) → C.St (m + 1) (n + b) … (q2 Q (t b) (fw v y)) (qi2 R (t b) (fw v y) b) (if b = 0 then List.map (upd (ub C.md y b (t b))) (l.set z✝ v) ++ [neww (2 * y + b) (t b) (fw v y)] else neww (2 * y + b) (t b) (fw v y) :: List.map (upd (ub C.md y b (t b))) (l.set z✝ v)) … (U b)
  --> z : ¬b = 0
  --> ⊢ Good C.md (m + 1) (if b = 0 then l2 0 else l1) (fun a r d => if Numerics.wall C.md y * b = 1 then 0 else if b = 0 then k0 v (u b) (neww (2 * y + b) (t b) S✝) (n + b) (E2 b) (Q2 b) (R2 b) (if b = 0 then l2 0 else l1) (K2 b) (hn H y S✝ b) a r d else k1 v (u b) (neww (2 * y + b) (t b) S✝) (n + b) (E2 b) (Q2 b) (R2 b) (if b = 0 then l2 0 else l1) (K2 b) (hn H y S✝ b) a r d) (U b)
  simp only [if_neg z] at g ⊢; obtain rfl : b = 1 := by omega
  --> ⊢ Good C.md (m + 1) l1 (fun a r d => if Numerics.wall C.md y * 1 = 1 then 0 else k1 v (u 1) (neww (2 * y + 1) (t 1) S✝) (n + 1) (E2 1) (Q2 1) (R2 1) l1 (K2 1) (hn H y S✝ 1) a r d) (U 1)
  obtain e | e := wall_eq C.md y <;> simp only [l1, e, mul_one, zero_ne_one, if_false]; swap; /-> e : Numerics.wall C.md y = 0  ⊢ Good C.md (m + 1) (l2 1) (fun a r d => k1 v (u 1) (neww (2 * y + 1) (t 1) S✝) (n + 1) (E2 1) (Q2 1) (R2 1) (l2 1) (K2 1) (hn H y S✝ 1) a r d) (U 1) -/ exact h1 _ _ _ (g fun _ => e) ..
  --> e : Numerics.wall C.md y = 1
  --> ⊢ Good C.md (m + 1) (if True then 1000000 else l2 1) (fun a r d => if True then 0 else k1 v (u 1) (neww (2 * y + 1) (t 1) S✝) (n + 1) (E2 1) (Q2 1) (R2 1) (if True then 1000000 else l2 1) (K2 1) (hn H y S✝ 1) a r d) (U 1)
  simpa [U1, e] using Low.halt (md := C.md) (m := m + 1) (l := 1000000) (v := 0) (F := fun _ _ _ => 0) fun _ _ _ => by simp [Py.zero]
lemma Ctx.St.fin {w} (h : C.St m n E Q R ((List.range m).map w) L v) : Low C.md L (FIN C.md m n L w) v := by obtain ⟨b, _, _, _, k, u, rfl⟩ := h; /-> w✝² : List Site;  w✝¹ : Site → ℕ;  w✝ : Site → ℤ;  k : Sta C.md w✝² w✝¹ w✝ m n E Q R (List.map w (List.range m));  u : Ub C.md L (Ins w✝².toFinset w✝¹) (Outs w✝².toFinset w✝¹);  b : Vb C.md L (C.val (Ins w✝².toFinset w✝¹) (Outs w✝².toFinset w✝¹))  ⊢ Low C.md L (FIN C.md m n L w) (C.val (Ins w✝².toFinset w✝¹) (Outs w✝².toFinset w✝¹)) -/ exact C.fin k b u

end P
end
end

section -- P.Deep

noncomputable section
namespace P
open Finset Function
open scoped Classical
set_option autoImplicit false
set_option maxHeartbeats 1600000
attribute [local irreducible] Ex Finset.sum Finset.prod Problem.box
open Numerics Chance
def row (B : ℕ → (ℕ → ℕ) → ℕ) (j : ℕ) : ℕ := B j fun i => if i < j then row B i else 0
variable [Hyp] {C : Ctx} {m0 t m r md : ℕ} {o c : ℕ → ℕ} {g : ℝ}
def Ctx.Row (C : Ctx) (r M : ℕ) (o : ℕ → ℕ) (m : ℕ) (g : ℝ) : Prop := if o 12 = 2 then g = 0 else m ≤ M ∧ (o 12 < 2 → m = M) ∧ ∃ v,
  C.St m (o 17) (o 18) (o 19) (o 20) ((List.range m).map fun k => o (k + 24)) (o 21) v ∧ Pre C.md (o 23) r (o 21) ∧ g = lam C.md (o 23) * v
lemma Ctx.Row.halt (h : C.Row r t o m g) (a : ¬c 12 < 2 ∧ (c 12 = 2 ↔ o 12 = 2)) (e : ∀ j < t + 7, c (j + 17) = o (j + 17)) :
    C.Row r (t + 1) c (m + if c 12 < 2 then 1 else 0) g := by
  simp only [Row, a, if_false, add_zero] at h ⊢; split_ifs at h ⊢; /-> h✝ : o 12 = 2;  h : g = 0  ⊢ g = 0 -/ exact h
  --> h✝ : ¬o 12 = 2
  --> h : m ≤ t ∧ (o 12 < 2 → m = t) ∧ ∃ v, C.St m (o 17) (o 18) (o 19) (o 20) (List.map (fun k => o (k + 24)) (List.range m)) (o 21) v ∧ Pre C.md (o 23) r (o 21) ∧ g = lam C.md (o 23) * v
  --> ⊢ m ≤ t + 1 ∧ (False → m = t + 1) ∧ ∃ v, C.St m (c 17) (c 18) (c 19) (c 20) (List.map (fun k => c (k + 24)) (List.range m)) (c 21) v ∧ Pre C.md (c 23) r (c 21) ∧ g = lam C.md (c 23) * v
  rw [e 0, e 1, e 2, e 3, e 4, e 6, List.map_congr_left fun k l => e (k + 7) (by simp at l; /-> k : ℕ;  l : k < m  ⊢ k + 7 < t + 7 -/ omega)]
  --> ⊢ m ≤ t + 1 ∧ (False → m = t + 1) ∧ ∃ v, C.St m (o (0 + 17)) (o (1 + 17)) (o (2 + 17)) (o (3 + 17)) (List.map (fun k => o (k + 7 + 17)) (List.range m)) (o (4 + 17)) v ∧ Pre C.md (o (6 + 17)) r (o (4 + 17)) ∧ g = lam C.md (o (6 + 17)) * v
  exact ⟨by omega, nofun, h.2.2⟩
  --> ⊢ 6 < t + 7
  all_goals omega
set_option hygiene false in
macro "dh" : tactic => `(tactic| ((first | simp +decide only [DH, c', ↓reduceIte] | simp +decide only [DH, ↓reduceIte]) <;> (obtain ⟨f_, e_⟩ : ∃ f, look_8 = f := ⟨_, rfl⟩) <;> (try rw [e_]) <;> krfl))
lemma sum_lr (f w : ℕ → ℕ) : (((List.range m).map w).map f).sum = ∑ k ∈ range m, f (w k) := by induction m <;> simp_all [List.range_succ, sum_range_succ]
lemma kidl_eq (m u x) (s : ℕ → ℕ) {b} (l : b < 2) : (List.range (m + 1)).map (fun k => if k = (1 - b) * m then x else upd u (s (k - b))) = kidl ((List.range m).map s) u x b := by
  rw [kidl]; obtain ⟨f, e⟩ : ∃ f, upd = f := ⟨_, rfl⟩; rw [e]; clear e; interval_cases b
  --> l : 0 < 2
  --> ⊢ List.map (fun k => if k = (1 - 0) * m then x else f u (s (k - 0))) (List.range (m + 1)) = if 0 = 0 then List.map (f u) (List.map s (List.range m)) ++ [x] else x :: List.map (f u) (List.map s (List.range m))
  · simp +contextual [List.range_succ, Nat.ne_of_lt]
  --> l : 1 < 2
  --> ⊢ List.map (fun k => if k = (1 - 1) * m then x else f u (s (k - 1))) (List.range (m + 1)) = if 1 = 0 then List.map (f u) (List.map s (List.range m)) ++ [x] else x :: List.map (f u) (List.map s (List.range m))
  · simp [List.range_succ_eq_map]
def rxl (md m w : ℕ) (f : ℕ → ℕ) (F : ℕ → Fn) : Fn := fun n E Q R L K H a r d => let h := cen (f (pos w)) m Q; let v := rlx md w h Q
  F v n (enz md E w v h) (qz Q 1 w v) (qz R (w % 2) w v) L K H a r d
lemma Ctx.rx (C : Ctx) (m z w : ℕ) {l l' a b c d G} (f : Fo C.md l' a b c d) {B : ℕ → List ℕ} {F : ℕ → Fn} (h : ∀ v, C.Spec m (B v) (F v))
    (e : (l', l[z]?, B, G) = (l, some w, l.set z, rxl C.md m w a F) := by krfl) : C.Spec m l G := by
  simp only [Prod.mk.injEq] at e; obtain ⟨rfl, e, rfl, rfl⟩ := e
  --> e : l'[z]? = some w;  h : ∀ (v : ℕ), C.Spec m (l'.set z v) (F v)  ⊢ C.Spec m l' (rxl C.md m w a F)
  exact fun _ _ Q _ _ _ k => h _ (k.relax (H := cen (a (pos w)) m Q) e (by rw [(f.1 _ 0).1]) rfl)
def itr (c N : ℕ) (f : N2) (k x : ℕ) : ℕ := N.rec x fun i => f (k + c * i)
lemma itr_ok (B : ℕ → ℕ → Prop) {c f} (h : ∀ k x, B k x → B (k + c) (f k x)) (N k x) (b : B k x) : B (k + c * N) (itr c N f k x) :=
  N.rec b fun _ i => by rw [Nat.mul_succ, ← add_assoc]; /-> ⊢ B (k + c * x✝ + c) (itr c x✝.succ f k x) -/ exact h _ _ i
lemma look_deep (l : md < 3) (u n x) (s : ℕ → ℕ) : let w (k) := if k < m then s k else 0
    itr 80 8 (fun k x => if k < n then itr 8 10 (fun k x => look_8 md u n k x (w (k + 0)) (w (k + 1)) (w (k + 2)) (w (k + 3)) (w (k + 4)) (w (k + 5)) (w (k + 6)) (w (k + 7))) k x else x) 0 x % 262144 ≤ x % 262144 + ∑ k ∈ range m, lu md u (s k) := by
  intro w; let B (k y) := y % 262144 ≤ x % 262144 + ∑ k ∈ range k, lu md u (w k)
  --> w : ℕ → ℕ
  --> ⊢ itr 80 8 (fun k x => if k < n then itr 8 10 (fun k x => look_8 md u n k x (w (k + 0)) (w (k + 1)) (w (k + 2)) (w (k + 3)) (w (k + 4)) (w (k + 5)) (w (k + 6)) (w (k + 7))) k x else x) 0 x % 262144 ≤ x % 262144 + ∑ k ∈ range m, lu md u (s k)
  have K {f : N2} (h : ∀ k x, B k x → B (k + 80) (f k x)) (k x) (b : B k x) : B (k + 80) (if k < n then f k x else x) := by
    split_ifs; exact h k x b; /-> h✝ : ¬k < n  ⊢ B (k + 80) x -/ exact le_trans b (by simp [sum_range_add])
  refine le_trans (itr_ok B (K <| itr_ok B (fun k y h => le_trans (le_of_eq_of_le (by krfl) (look_le k ((List.range 8).map (w <| k + ·)) u n y l)) ?_) 10) 8 0 x le_self_add) ?_
  --> k y : ℕ;  h : B k y
  --> ⊢ y % 262144 + (List.map (lu md u) (List.map (fun x => w (k + x)) (List.range 8))).sum ≤ x % 262144 + ∑ k ∈ range (k + 8), lu md u (w k)
  · grw [sum_lr, sum_range_add, show _ ≤ _ from h, add_assoc]
  --> ⊢ x % 262144 + ∑ k ∈ range (0 + 80 * 8), lu md u (w k) ≤ x % 262144 + ∑ k ∈ range m, lu md u (s k)
  gcongr _ + ?_; generalize 0 + 80 * 8 = N; simp only [w, apply_ite (lu md u), lu.eq_1 md u 0, Nat.zero_mod, zero_mul, ← sum_filter]; /-> N : ℕ  ⊢ ∑ a ∈ range N with a < m, lu md u (s a) ≤ ∑ a ∈ range m, lu md u (s a) -/ exact sum_le_sum_of_subset fun _ => by simp
lemma DB_eq {ini j u} (l : j ≤ m0 + t + 24) : DB md m0 r ini (t + 1) j o c u = if j < 24 then if 1 < o 12 then o j else DH md m0 r (t + 1) j o c u else if 1 < c 12 then o j else
    if j - 24 = (1 - c 12) * (m0 + t) then c 14 else upd (c 13) (if j - 24 - c 12 = zi (m0 + t) then c 1 else o (j - 24 - c 12 + 24)) :=
  by simp only [DB, DH, if_neg (show ¬m0 + (t + 1) + 24 ≤ j by omega), if_neg t.add_one_ne_zero]; krfl
lemma Ctx.Row.step (h : C.Row r (m0 + t) o m g) (cd : m0 + t < 600) (r0 : r ≠ 0) (ini) (F : (ℕ → ℕ) → ℕ → Draw → ℕ)
    (hF : ∀ c m g, C.Row r (m0 + t + 1) c m g → Py (t + 1) C.md r (F c m) g) (c : N2) (hc : ∀ j u, c u j = DB C.md m0 r ini (t + 1) j o (fun i => if i < j then c u i else 0) u) :
    Py t C.md r (fun d => let c := c (randint d t U32); F c (m + if c 12 < 2 then 1 else 0) d) g := by
  let G (u) := F (c u) (m + if c u 12 < 2 then 1 else 0)
  have st (k : ∀ u, Py (t + 1) C.md r (G u) g) := (Hr.bind (at_ran t U32) G (fun _ => Gv C.md r g) fun _ => k _).mono (Ev_const (Gv C.md r g)).le
  --> st : (∀ (u : ℕ), Py (t + 1) C.md r (G u) g) → Hr t (fun d => G (randint d t 4294967296) d) (fun x => C.md ≠ 1 → r ≠ 0 → x ≤ r) (fun x => Gv C.md r (↑x / 4294967296)) (Gv C.md r g)
  replace hc (j u l) := (hc j u).trans (DB_eq l)
  have hw (j u) (l : j ≤ m0 + t) := hc (j + 24) u (by omega)
  simp (disch := omega) only [if_pos (c := _ < _ + 24), if_neg (c := _ < 24), Nat.add_sub_cancel] at hw
  --> hw : ∀ (j u : ℕ), j ≤ m0 + t → c u (j + 24) = if 1 < c u 12 then o (j + 24) else if j = (1 - c u 12) * (m0 + t) then c u 14 else upd (c u 13) (if j - c u 12 = zi (m0 + t) then c u 1 else o (j - c u 12 + 24))
  replace hc (j u) (l : j < 24) := (hc j u (by omega)).trans (if_pos l)
  --> hc : ∀ (j u : ℕ), j < 24 → c u j = if 1 < o 12 then o j else DH C.md m0 r (t + 1) j o … u
  replace st (k : ∀ u, (¬c u 12 < 2 ∧ (c u 12 = 2 ↔ o 12 = 2)) ∧ ∀ j < 7, c u (j + 17) = o (j + 17)) := st fun u => hF _ _ _ <| h.halt (k u).1 fun j l => by
    --> k : ∀ (u : ℕ), (¬c u 12 < 2 ∧ (c u 12 = 2 ↔ o 12 = 2)) ∧ ∀ j < 7, c u (j + 17) = o (j + 17);  u j : ℕ
    --> l : j < m0 + t + 7  ⊢ c u (j + 17) = o (j + 17)
    obtain l | a := j.lt_or_ge 7; /-> l : j < 7 -/ exact (k u).2 j l
    --> a : j ≥ 7
    obtain ⟨j, rfl⟩ := Nat.exists_eq_add_of_le' a; /-> l : j + 7 < m0 + t + 7;  a : j + 7 ≥ 7  ⊢ c u (j + 7 + 17) = o (j + 7 + 17) -/ exact (hw j u (by omega)).trans (if_pos (not_lt.1 (k u).1.1))
  --> st : (∀ (u : ℕ), (¬c u 12 < 2 ∧ (c u 12 = 2 ↔ o 12 = 2)) ∧ ∀ j < 7, c u (j + 17) = o (j + 17)) → …
  by_cases o0 : 1 < o 12 <;> simp only [o0, if_true, if_false] at hc
  --> o0 : 1 < o 12;  hc : ∀ (j u : ℕ), j < 24 → c u j = o j
  · exact st fun u => ⟨by rw [hc] <;> omega, fun j l => hc _ _ (by omega)⟩
  --> o0 : ¬1 < o 12
  --> hc : ∀ (j u : ℕ), j < 24 → c u j = DH C.md m0 r (t + 1) j o (fun i => if i < j then c u i else 0) u
  obtain ⟨-, e, V, p, pre, rfl⟩ := (if_neg (by omega)).mp h
  --> e : o 12 < 2 → m = m0 + t;  V : ℝ
  --> p : C.St m (o 17) (o 18) (o 19) (o 20) (List.map (fun k => o (k + 24)) (List.range m)) (o 21) V
  --> pre : Pre C.md (o 23) r (o 21);  h : C.Row r (m0 + t) o m (lam C.md (o 23) * V)
  --> st : … → Hr t … (fun x => C.md ≠ 1 → r ≠ 0 → x ≤ r) … (Gv C.md r (lam C.md (o 23) * V))
  --> ⊢ Py t C.md r … (lam C.md (o 23) * V)
  obtain rfl := e (by omega); clear e h
  --> p : C.St (m0 + t) (o 17) (o 18) (o 19) (o 20) (List.map (fun k => o (k + 24)) (List.range (m0 + t))) (o 21) V
  --> ⊢ Py t C.md r (fun d => let c := c (randint d t 4294967296); F c (m0 + t + if c 12 < 2 then 1 else 0) d) (lam C.md (o 23) * V)
  let m := m0 + t; let z := zi m; let w := o (z + 24); let y := cand (o 22); let x := c 0
  let s (k) := if k = z then x 1 else o (k + 24)
  have cx (u j) (l : j < 12) : c u j = x j := by
    induction j using Nat.strong_induction_on with | _ j ih
    --> ih : ∀ m < j, m < 12 → c u m = x m
    unfold x; rw [hc j u (by omega), hc j 0 (by omega), funext fun i => ite_congr rfl (fun k => ih i k (k.trans l)) fun _ => rfl]; clear * - l; /-> ⊢ DH C.md m0 r (t + 1) j o (fun i => if i < j then x i else 0) u = DH C.md m0 r (t + 1) j o (fun i => if i < j then c 0 i else 0) 0 -/ interval_cases j <;> krfl
  let c' (u b j) := if j < 12 then x j else if j = 12 then b else c u j
  have hd (j u) (b) (e : c u 12 = b) (l : j < 24) : c u j = DH C.md m0 r (t + 1) j o (fun i => if i < j then c' u b i else 0) u := by
    rw [hc j u l, show c' u b = c u from funext fun j => by unfold c'; /-> l : j✝ < 24  ⊢ (if j < 12 then x j else if j = 12 then b else c u j) = c u j -/ split_ifs with a a <;> simp only [a, e, cx]]
  have he (j u b e l) (v) (k : DH C.md m0 r (t + 1) j o (fun i => if i < j then c' u b i else 0) u =
    if 274877906944 ≤ x 2 ∨ (if 12 < j then b else 0) = 3 then if j < 17 then 3 else o j else v) := (hd j u b e l).trans k
  --> he : ∀ (j u b : ℕ), c u 12 = b → j < 24 → ∀ (v : ℕ), (DH C.md m0 r (t + 1) j o (fun i => if i < j then c' u b i else 0) u = if 274877906944 ≤ x 2 ∨ (if 12 < j then b else 0) = 3 then if j < 17 then 3 else o j else v) → c u j = if 274877906944 ≤ x 2 ∨ (if 12 < j then b else 0) = 3 then if j < 17 then 3 else o j else v
  have c1 (u) := cx u 1 (by simp); clear hc cx
  --> c1 : ∀ (u : ℕ), c u 1 = x 1
  replace st (k : ∀ u, c u 12 = 3) := st fun u => ⟨by rw [k]; omega, fun j l => by rw [hd _ u _ (k u) (by omega)]; clear * -; /-> u j : ℕ  ⊢ DH C.md m0 r (t + 1) (j + 17) o (fun i => if i < j + 17 then c' u 3 i else 0) u = o (j + 17) -/ simp +decide only [DH, c', show j + 17 ≠ 0 ∧ j + 17 ≠ 1 ∧ j + 17 ≠ 2 ∧ 12 < j + 17 ∧ ¬j + 17 < 17 by omega, ↓reduceIte, or_true]⟩
  --> st : (∀ (u : ℕ), c u 12 = 3) → …
  by_cases big : 274877906944 ≤ x 2
  --> big : 274877906944 ≤ x 2
  · exact st fun u => (hd 12 u _ rfl (by simp)).trans (by simp +decide only [DH, c', big, true_or, ↓reduceIte])
  --> big : ¬274877906944 ≤ x 2
  replace he (j u b e) (l : j < 24 ∧ (12 < j → b < 2)) (v k) := (he j u b e l.1 v k).trans (if_neg (by clear * - big l; /-> j b : ℕ;  l : j < 24 ∧ (12 < j → b < 2)  ⊢ ¬(274877906944 ≤ x 2 ∨ (if 12 < j then b else 0) = 3) -/ grind))
  --> he : ∀ (j u b : ℕ), c u 12 = b → j < 24 ∧ (12 < j → b < 2) → ∀ (v : ℕ), … → c u j = v
  let E := enz C.md (o 18) w (x 1) (x 0); let Q := qz (o 19) 1 w (x 1); let R := qz (o 20) (w % 2) w (x 1)
  have p : C.St m (o 17) E Q R ((List.range m).map s) (o 21) V := by
    have : 0 < m := by obtain ⟨-, _, _, _, h, _⟩ := p; /-> w✝² : List Site;  w✝¹ : Site → ℕ;  w✝ : Site → ℤ;  h : Sta C.md w✝² w✝¹ w✝ (m0 + t) (o 17) (o 18) (o 19) (o 20) (List.map (fun k => o (k + 24)) (List.range (m0 + t)));  right✝ : Ub C.md (o 21) (Ins w✝².toFinset w✝¹) (Outs w✝².toFinset w✝¹) ∧ V = C.val (Ins w✝².toFinset w✝¹) (Outs w✝².toFinset w✝¹) -/ exact (card_pos.2 ⟨_, (mem_filter.1 h.root).1⟩).trans_eq h.hm.symm
    have : z < m := Nat.div_lt_of_lt_mul (by gcongr; /-> ⊢ m * 40503 % 65536 < 65536 -/ omega)
    rw [show (List.range m).map s = ((List.range m).map fun k => o (k + 24)).set z (x 1) from List.ext_getElem (by simp) (by simp [s, List.getElem_set, eq_comm (a := z)])]
    --> ⊢ C.St m (o 17) E Q R ((List.map (fun k => o (k + 24)) (List.range m)).set z (x 1)) (o 21) V
    exact p.relax (m := m) (by simp [show z < m0 + t from this, w]) ((hd 0 0 _ rfl (by simp)).trans (by rw [sum_lr]; dh)) ((hd 1 0 _ rfl (by simp)).trans (by dh))
  obtain ⟨U, rfl, U0, U1, g⟩ := p.grow (S := x 2) (y := y) cd ⟨_, rfl⟩ ((hd 2 0 _ rfl (by simp)).trans (by rw [sum_lr]; dh)) (not_le.1 big)
  --> U : ℕ → ℝ;  p✝ : C.St (m0 + t) (o 17) (o 18) (o 19) (o 20) … (o 21) (U 0 + U 1)
  --> st : (∀ (u : ℕ), c u 12 = 3) → Hr t … (fun x => C.md ≠ 1 → r ≠ 0 → x ≤ r) … (Gv C.md r (lam C.md (o 23) * (U 0 + U 1)))
  --> p : C.St m (o 17) E Q R (List.map s (List.range m)) (o 21) (U 0 + U 1);  U0 : ∀ (b : ℕ), 0 ≤ U b
  --> U1 : Numerics.wall C.md y ≠ 0 → U 1 = 0  ⊢ Py t C.md r … (lam C.md (o 23) * (U 0 + U 1))
  have c8 (u) := he 12 u _ rfl (by simp) (if fine C.md (o 23) r (x 11) (x 9) (x 10) 0 = 0 then 3 else if u < prp C.md (x 11) then 0 else
    if U32 ≤ u + prp C.md (x 11 / 4096) ∧ Numerics.wall C.md y = 0 then 1 else 2) (by dh)
  --> c8 : ∀ (u : ℕ), c u 12 = if fine C.md (o 23) r (x 11) (x 9) (x 10) 0 = 0 then 3 else if u < prp C.md (x 11) then 0 else if 4294967296 ≤ u + prp C.md (x 11 / 4096) ∧ Numerics.wall C.md y = 0 then 1 else 2
  split_ifs at c8 with f; /-> f : fine C.md (o 23) r (x 11) (x 9) (x 10) 0 = 0;  c8 : ∀ (u : ℕ), c u 12 = 3 -/ exact st c8
  --> f : ¬fine C.md (o 23) r (x 11) (x 9) (x 10) 0 = 0;  c8 : ∀ (u : ℕ), c u 12 = …
  simp only [fine, if_neg r0, ite_eq_right_iff, one_ne_zero, imp_false, not_not] at f; clear st hd p
  --> p : C.St (m0 + t) (o 17) (o 18) (o 19) (o 20) (List.map (fun k => o (k + 24)) (List.range (m0 + t))) (o 21) (U 0 + U 1)
  --> f : x 11 < 33554432 ∧ (0 = 1 ∧ res C.md (o 23 + x 11 % 4096) (x 9) + res C.md (o 23 + x 11 / 4096 % 4096) (x 10) ≤ r ∨ max (res C.md (o 23 + x 11 % 4096) (x 9)) (res C.md (o 23 + x 11 / 4096 % 4096) (x 10)) ≤ r ∧ prp C.md (x 11) + prp C.md (x 11 / 4096) ≤ 4294967296)
  let A (b) := o 23 + dig 4096 (x 11) b
  have go (u b) (e : c u 12 = b) (l : b < 2) (wl : b = 1 → Numerics.wall C.md y = 0) : Py (t + 1) C.md r (G u) (lam C.md (A b) * U b) := hF _ _ _ <| by
    --> u b : ℕ;  e : c u 12 = b;  l : b < 2;  wl : b = 1 → Numerics.wall C.md y = 0
    --> ⊢ C.Row r (m0 + t + 1) (c u) (m0 + t + if c u 12 < 2 then 1 else 0) (lam C.md (A b) * U b)
    obtain ⟨a1, a2, a3⟩ : x 4 = aka C.md y (x 2) ∧ x (5 + b) = tt C.md b (x 2) (x 3) (x 4) Q ∧
        x (9 + b) = if Numerics.wall C.md y * b = 1 then 1000000 else elb C.md (m + 1) (o 17 + b) (en E (x (5 + b)) 256 (x 3) (x 4)) (q2 Q (x (5 + b)) (x 2)) (qi2 R (x (5 + b)) (x 2) b) (x (7 + b)) := by
      and_intros <;> refine he _ 0 _ rfl (by omega) _ ?_ <;> clear * - l <;> interval_cases b <;> dh
    have p := g b l (x 3) (x (5 + b)) (x (7 + b)) wl (he 3 0 _ rfl (by simp) _ (by rw [sum_lr]; dh)) (a2.trans_le (tt_le ..)) fun k => by
      --> k : C.md < 3
      --> ⊢ x (7 + b) % 262144 ≤ look0 C.md y b (x (5 + b)) (x 2) % 262144 + (List.map (lu C.md (ub C.md y b (x (5 + b)))) (List.map s (List.range m))).sum
      rw [sum_lr]; /-> ⊢ x (7 + b) % 262144 ≤ … + ∑ k ∈ range m, lu C.md (ub C.md y b (x (5 + b))) (s k) -/ exact le_of_eq_of_le (congrArg (· % _) (he _ 0 _ rfl (by omega) _ (by clear * - l; interval_cases b <;> dh))) (look_deep k _ (o 17) _ s)
    --> p : C.St (m + 1) (o 17 + b) (en E (x (5 + b)) 256 (x 3) (aka C.md y (x 2))) (q2 Q (x (5 + b)) (x 2)) (qi2 R (x (5 + b)) (x 2) b) (kidl (List.map s (List.range m)) (ub C.md y b (x (5 + b))) (neww (2 * y + b) (x (5 + b)) (x 2)) b) (elb C.md (m + 1) (o 17 + b) (en E (x (5 + b)) 256 (x 3) (aka C.md y (x 2))) (q2 Q (x (5 + b)) (x 2)) (qi2 R (x (5 + b)) (x 2) b) (x (7 + b))) (U b)
    rw [if_neg (by simpa [and_comm] using fun h => (wl h).trans_ne zero_ne_one)] at a3; rw [← a1, ← a3, ← kidl_eq _ _ _ _ l] at p
    --> a3 : x (9 + b) = elb C.md (m + 1) (o 17 + b) (en E (x (5 + b)) 256 (x 3) (x 4)) (q2 Q (x (5 + b)) (x 2)) (qi2 R (x (5 + b)) (x 2) b) (x (7 + b))
    --> p : C.St (m + 1) (o 17 + b) (en E (x (5 + b)) 256 (x 3) (x 4)) (q2 Q (x (5 + b)) (x 2)) (qi2 R (x (5 + b)) (x 2) b) (List.map (fun k => if k = (1 - b) * m then neww (2 * y + b) (x (5 + b)) (x 2) else upd (ub C.md y b (x (5 + b))) (s (k - b))) (List.range (m + 1))) (x (9 + b)) (U b)
    have : c u 13 = ub C.md y b (x (5 + b)) ∧ c u 14 = neww (2 * y + b) (x (5 + b)) (x 2) ∧ c u 17 = o 17 + b ∧ c u 18 = en E (x (5 + b)) 256 (x 3) (x 4) ∧
        c u 19 = q2 Q (x (5 + b)) (x 2) ∧ c u 20 = qi2 R (x (5 + b)) (x 2) b ∧ c u 21 = x (9 + b) ∧ c u 23 = A b := by
      and_intros <;> refine he _ u b e ⟨by decide, fun _ => l⟩ _ ?_ <;> clear * - l <;> interval_cases b <;> dh
    simp only [Row, this, e, l.ne, if_false]
    refine ⟨by rw [if_pos l], by simp [l], U b, ?_, by unfold Pre at pre ⊢; clear * - pre f l; interval_cases b <;> simp [A, dig] <;> omega, rfl⟩
    --> ⊢ C.St (m0 + t + if b < 2 then 1 else 0) (o 17 + b) (en E (x (5 + b)) 256 (x 3) (x 4)) (q2 Q (x (5 + b)) (x 2)) (qi2 R (x (5 + b)) (x 2) b) (List.map (fun k => c u (k + 24)) (List.range (m0 + t + if b < 2 then 1 else 0))) (x (9 + b)) (U b)
    rw [if_pos l, List.map_congr_left fun k l => hw k u (by simp at l; omega)]; simp only [this, e, if_neg (Nat.le_of_lt_succ l).not_gt, c1]; /-> ⊢ C.St (m0 + t + 1) (o 17 + b) (en E (x (5 + b)) 256 (x 3) (x 4)) (q2 Q (x (5 + b)) (x 2)) (qi2 R (x (5 + b)) (x 2) b) (List.map (fun k => if k = (1 - b) * (m0 + t) then neww (2 * y + b) (x (5 + b)) (x 2) else upd (ub C.md y b (x (5 + b))) (if k - b = zi (m0 + t) then x 1 else o (k - b + 24))) (List.range (m0 + t + 1))) (x (9 + b)) (U b) -/ exact p
  obtain ⟨p, p'⟩ := prp_ok C.md (o 23) (x 11) (U0 0); obtain ⟨q, q'⟩ := prp_ok C.md (o 23) (x 11 / 4096) (U0 1)
  --> p : prp C.md (x 11) ≤ 4294967296
  --> p' : sg C.md * (lam C.md (o 23) * U 0) ≤ ↑(prp C.md (x 11)) / 4294967296 * (sg C.md * (lam C.md (o 23 + x 11 % 4096) * U 0))
  --> q : prp C.md (x 11 / 4096) ≤ 4294967296
  --> q' : sg C.md * (lam C.md (o 23) * U 1) ≤ ↑(prp C.md (x 11 / 4096)) / 4294967296 * (sg C.md * (lam C.md (o 23 + x 11 / 4096 % 4096) * U 1))
  refine (Hr.ran (by simp) p q G (sg C.md * (lam C.md (A 0) * U 0)) (sg C.md * (lam C.md (A 1) * U 1)) 0 le_rfl fun u => ?_).mono (by simp [Gv, r0, A, dig]; /-> ⊢ 1 ≤ 1 - sg C.md * (lam C.md (o 23) * (U 0 + U 1)) + ↑(prp C.md (x 11 / 4096)) / 4294967296 * (sg C.md * (lam C.md (o 23 + x 11 / 4096 % 4096) * U 1)) + ↑(prp C.md (x 11)) / 4294967296 * (sg C.md * (lam C.md (o 23 + x 11 % 4096) * U 0)) -/ linarith)
  --> u : ℕ
  --> ⊢ Hr (t + 1) (G u) (fun x => C.md ≠ 1 → r ≠ 0 → x ≤ r) (fun x => Gv C.md r (↑x / 4294967296)) (1 - ind (u < prp C.md (x 11)) * (sg C.md * (lam C.md (A 0) * U 0)) - (ind ¬u + prp C.md (x 11 / 4096) < 4294967296) * (sg C.md * (lam C.md (A 1) * U 1)) + ind (u < prp C.md (x 11) ∧ ¬u + prp C.md (x 11 / 4096) < 4294967296) * 0)
  have c8 := c8 u; split_ifs at c8 with a b
  --> a : u < prp C.md (x 11);  c8 : c u 12 = 0
  · exact (go u 0 c8 two_pos nofun).mono (by rw [ind_pos a, ind_neg (by omega)]; /-> ⊢ Gv C.md r (lam C.md (A 0) * U 0) ≤ 1 - 1 * (sg C.md * (lam C.md (A 0) * U 0)) - 0 * (sg C.md * (lam C.md (A 1) * U 1)) + … -/ simp [Gv, r0])
  --> a : ¬u < prp C.md (x 11);  b : 4294967296 ≤ u + prp C.md (x 11 / 4096) ∧ Numerics.wall C.md y = 0
  --> c8 : c u 12 = 1
  · exact (go u 1 c8 one_lt_two fun _ => b.2).mono (by simp [Gv, r0, a, b])
  --> a : ¬u < prp C.md (x 11);  b : ¬(4294967296 ≤ u + prp C.md (x 11 / 4096) ∧ Numerics.wall C.md y = 0)
  --> c8 : c u 12 = 2
  refine (hF _ _ 0 ((if_pos c8).mpr rfl)).mono ?_
  --> ⊢ Gv C.md r 0 ≤ … + …
  obtain b | b := not_and_or.1 b <;> simp [Gv, r0, a, b, U1]
section
variable (C : Ctx) (m w0 w1 w2 w3 w4 w5 w6 w7 w8 w9 w10 w11 w12 w13 w14 w15 w16 w17 w18 w19 w20 w21 w22 w23 w24 w25 w26 w27 w28 w29 w30 w31 w32 w33 w34 w35 w36 w37 w38 w39 w40 w41 w42 w43 w44 w45 w46 w47 w48 w49 w50 w51 w52 w53 w54 w55 w56 w57 w58 w59 w60 w61 w62 w63 w64 w65 w66 w67 w68 w69 w70 w71 w72 w73 w74 w75 w76 w77 w78 w79 w80 w81 w82 w83 w84 w85 w86 w87 w88 w89 w90 w91 w92 w93 w94 w95 w96 w97 w98 w99 w100 w101 w102 w103 w104 w105 w106 w107 w108 w109 w110 w111 : ℕ)
lemma ws_eq (l : m ≤ 112) : [w0,w1,w2,w3,w4,w5,w6,w7,w8,w9,w10,w11,w12,w13,w14,w15,w16,w17,w18,w19,w20,w21,w22,w23,w24,w25,w26,w27,w28,w29,w30,w31,w32,w33,w34,w35,w36,w37,w38,w39,w40,w41,w42,w43,w44,w45,w46,w47,w48,w49,w50,w51,w52,w53,w54,w55,w56,w57,w58,w59,w60,w61,w62,w63,w64,w65,w66,w67,w68,w69,w70,w71,w72,w73,w74,w75,w76,w77,w78,w79,w80,w81,w82,w83,w84,w85,w86,w87,w88,w89,w90,w91,w92,w93,w94,w95,w96,w97,w98,w99,w100,w101,w102,w103,w104,w105,w106,w107,w108,w109,w110,w111].take m = (List.range m).map (sel2 · w0 w1 w2 w3 w4 w5 w6 w7 w8 w9 w10 w11 w12 w13 w14 w15 w16 w17 w18 w19 w20 w21 w22 w23 w24 w25 w26 w27 w28 w29 w30 w31 w32 w33 w34 w35 w36 w37 w38 w39 w40 w41 w42 w43 w44 w45 w46 w47 w48 w49 w50 w51 w52 w53 w54 w55 w56 w57 w58 w59 w60 w61 w62 w63 w64 w65 w66 w67 w68 w69 w70 w71 w72 w73 w74 w75 w76 w77 w78 w79 w80 w81 w82 w83 w84 w85 w86 w87 w88 w89 w90 w91 w92 w93 w94 w95 w96 w97 w98 w99 w100 w101 w102 w103 w104 w105 w106 w107 w108 w109 w110 w111) := by
  nth_rw 2 [← min_eq_left l]; rw [← List.take_range, List.map_take]; /-> ⊢ … = List.take m (List.map … (List.range 112)) -/ exact congrArg _ (by krfl)
lemma Ctx.deep_ok {n E Q R L v} (h : C.St m n E Q R ([w0,w1,w2,w3,w4,w5,w6,w7,w8,w9,w10,w11,w12,w13,w14,w15,w16,w17,w18,w19,w20,w21,w22,w23,w24,w25,w26,w27,w28,w29,w30,w31,w32,w33,w34,w35,w36,w37,w38,w39,w40,w41,w42,w43,w44,w45,w46,w47,w48,w49,w50,w51,w52,w53,w54,w55,w56,w57,w58,w59,w60,w61,w62,w63,w64,w65,w66,w67,w68,w69,w70,w71,w72,w73,w74,w75,w76,w77,w78,w79,w80,w81,w82,w83,w84,w85,w86,w87,w88,w89,w90,w91,w92,w93,w94,w95,w96,w97,w98,w99,w100,w101,w102,w103,w104,w105,w106,w107,w108,w109,w110,w111].take m) L v) (K a r) (l : m ≤ 112) (p : Pre C.md a r L) : let f (d g N) := deep d g N C.md m n E Q R L K a r w0 w1 w2 w3 w4 w5 w6 w7 w8 w9 w10 w11 w12 w13 w14 w15 w16 w17 w18 w19 w20 w21 w22 w23 w24 w25 w26 w27 w28 w29 w30 w31 w32 w33 w34 w35 w36 w37 w38 w39 w40 w41 w42 w43 w44 w45 w46 w47 w48 w49 w50 w51 w52 w53 w54 w55 w56 w57 w58 w59 w60 w61 w62 w63 w64 w65 w66 w67 w68 w69 w70 w71 w72 w73 w74 w75 w76 w77 w78 w79 w80 w81 w82 w83 w84 w85 w86 w87 w88 w89 w90 w91 w92 w93 w94 w95 w96 w97 w98 w99 w100 w101 w102 w103 w104 w105 w106 w107 w108 w109 w110 w111
    (∀ N ≤ 488, (N = 0 ∨ r ≠ 0) → Py 0 C.md r (f · 0 N) (lam C.md a * v)) ∧ ∀ d N k, f d 1 (min N k) = 0 → f d 0 N = 0 := by
  intro D; rw [ws_eq (l := l)] at h
  --> D : Draw → ℕ → ℕ → ℕ
  --> ⊢ (∀ N ≤ 488, N = 0 ∨ r ≠ 0 → Py 0 C.md r (fun x => D x 0 N) (lam C.md a * v)) ∧ ∀ (d : Draw) (N k : ℕ), D d 1 (min N k) = 0 → D d 0 N = 0
  let T (d) := deep.T d C.md m n E Q R L K a r w0 w1 w2 w3 w4 w5 w6 w7 w8 w9 w10 w11 w12 w13 w14 w15 w16 w17 w18 w19 w20 w21 w22 w23 w24 w25 w26 w27 w28 w29 w30 w31 w32 w33 w34 w35 w36 w37 w38 w39 w40 w41 w42 w43 w44 w45 w46 w47 w48 w49 w50 w51 w52 w53 w54 w55 w56 w57 w58 w59 w60 w61 w62 w63 w64 w65 w66 w67 w68 w69 w70 w71 w72 w73 w74 w75 w76 w77 w78 w79 w80 w81 w82 w83 w84 w85 w86 w87 w88 w89 w90 w91 w92 w93 w94 w95 w96 w97 w98 w99 w100 w101 w102 w103 w104 w105 w106 w107 w108 w109 w110 w111
  let ini (j) := if j < 17 then 0 else if j = 17 then n else if j = 18 then E else if j = 19 then Q else if j = 20 then R else if j = 21 then L else if j = 22 then K else if j = 23 then a else sel2 (j - 24) w0 w1 w2 w3 w4 w5 w6 w7 w8 w9 w10 w11 w12 w13 w14 w15 w16 w17 w18 w19 w20 w21 w22 w23 w24 w25 w26 w27 w28 w29 w30 w31 w32 w33 w34 w35 w36 w37 w38 w39 w40 w41 w42 w43 w44 w45 w46 w47 w48 w49 w50 w51 w52 w53 w54 w55 w56 w57 w58 w59 w60 w61 w62 w63 w64 w65 w66 w67 w68 w69 w70 w71 w72 w73 w74 w75 w76 w77 w78 w79 w80 w81 w82 w83 w84 w85 w86 w87 w88 w89 w90 w91 w92 w93 w94 w95 w96 w97 w98 w99 w100 w101 w102 w103 w104 w105 w106 w107 w108 w109 w110 w111
  have eT (d t j) : T d t j = DB C.md m r ini t j (fun i => if 0 < t then T d (t - 1) i else 0) (fun i => if i < j then T d t i else 0) (randint d (t - 1) U32) :=
    (deep.T.eq_def ..).trans (by krfl)
  let f (g N : ℕ) (s : (ℕ → ℕ) × ℕ) (d) := if s.1 12 = 2 then 0 else if g = 1 ∧ (C.md ≤ 3 ∨ s.1 12 ≤ 1) then 1 else FIN C.md s.2 (s.1 17) (s.1 21) (fun k => s.1 (min (k + 24) (s.2 + 23))) (s.1 23) r (part d N)
  let Z (t d) := (T d t, m + ∑ i ∈ range t, if T d (i + 1) 12 < 2 then 1 else 0)
  have e : D = fun d g N => f g N (Z N d) d := by krfl
  clear_value D T; subst e
  --> ⊢ (∀ N ≤ 488, N = 0 ∨ r ≠ 0 → Py 0 C.md r (fun x => (fun d g N => f g N (Z N d) d) x 0 N) (lam C.md a * v)) ∧ ∀ (d : Draw) (N k : ℕ), (fun d g N => f g N (Z N d) d) d 1 (min N k) = 0 → (fun d g N => f g N (Z N d) d) d 0 N = 0
  refine ⟨fun N l z => ?_, fun d N k e => ?_⟩; swap
  --> d : Draw;  N k : ℕ;  e : (fun d g N => f g N (Z N d) d) d 1 (min N k) = 0
  · have l := min_le_left N k; generalize min N k = k at e l; clear * - e l eT
    --> e : (fun d g N => f g N (Z N d) d) d 1 k = 0;  l : k ≤ N
    have b : (Z k d).2 ≤ m + k := by simp only [Z, ← card_filter]; /-> ⊢ m + #({i ∈ range k | T d (i + 1) 12 < 2}) ≤ m + k -/ grw [card_filter_le, card_range]
    simp only [f, show ∀ t, (Z t d).1 = T d t from fun _ => rfl, true_and] at e ⊢
    --> e : (if T d k 12 = 2 then 0 else if C.md ≤ 3 ∨ T d k 12 ≤ 1 then 1 else FIN C.md (Z k d).2 (T d k 17) (T d k 21) (fun k_1 => T d k (min (k_1 + 24) ((Z k d).2 + 23))) (T d k 23) r (part d k)) = 0
    --> ⊢ (if T d N 12 = 2 then 0 else if 0 = 1 ∧ (C.md ≤ 3 ∨ T d N 12 ≤ 1) then 1 else FIN C.md (Z N d).2 (T d N 17) (T d N 21) (fun k => T d N (min (k + 24) ((Z N d).2 + 23))) (T d N 23) r (part d N)) = 0
    have a : 1 < T d k 12 := by_contra fun c => by rw [if_neg (by omega), if_pos (by omega)] at e; /-> e : 1 = 0;  c : ¬1 < T d k 12  ⊢ False -/ cases e
    obtain ⟨p, q⟩ : (Z N d).2 = (Z k d).2 ∧ ∀ j < m + k + 24, T d N j = T d k j := by
      clear e; refine Nat.le_induction (by simp) (fun t l ⟨p, q⟩ => ?_) N l
      --> t : ℕ;  l : k ≤ t;  x✝ : (Z t d).2 = (Z k d).2 ∧ ∀ j < m + k + 24, T d t j = T d k j
      --> p : (Z t d).2 = (Z k d).2;  q : ∀ j < m + k + 24, T d t j = T d k j
      --> ⊢ (Z (t + 1) d).2 = (Z k d).2 ∧ ∀ j < m + k + 24, T d (t + 1) j = T d k j
      have this (j) (u : j < m + k + 24) : T d (t + 1) j = T d k j := by
        have h : T d (t + 1) 12 = T d k 12 := by rw [eT, DB_eq (by omega)]; simp [q 12 (by omega), a]
        rw [eT, DB_eq (by omega)]; by_cases c : j < 24 <;> simp [q 12 (by omega), a, q j u, c]; /-> c : ¬j < 24  ⊢ (if 12 < j then T d (t + 1) 12 else 0) ≤ 1 → (if j - 24 = (1 - if 12 < j then T d (t + 1) 12 else 0) * (m + t) then if 14 < j then T d (t + 1) 14 else 0 else upd (if 13 < j then T d (t + 1) 13 else 0) (if (j - 24 - if 12 < j then T d (t + 1) 12 else 0) = zi (m + t) then if 1 < j then T d (t + 1) 1 else 0 else T d t ((j - 24 - if 12 < j then T d (t + 1) 12 else 0) + 24))) = T d k j -/ simp [show 12 < j by omega, h, a.not_ge]
      exact ⟨by simp only [← p, Z, sum_range_succ, this 12 (by omega), if_neg (Nat.not_lt.2 a), add_zero]; exact p, this⟩
    simp (disch := omega) only [p, q, zero_ne_one, false_and, if_false]; clear p q eT
    --> ⊢ (if T d k 12 = 2 then 0 else FIN C.md (Z k d).2 (T d k 17) (T d k 21) (fun k_1 => T d k (min (k_1 + 24) ((Z k d).2 + 23))) (T d k 23) r (part d N)) = 0
    split_ifs at e ⊢ with _ c; rfl; /-> _ : ¬T d k 12 = 2;  c : ¬(C.md ≤ 3 ∨ T d k 12 ≤ 1);  e : FIN C.md (Z k d).2 (T d k 17) (T d k 21) (fun k_1 => T d k (min (k_1 + 24) ((Z k d).2 + 23))) (T d k 23) r (part d k) = 0  ⊢ FIN C.md (Z k d).2 (T d k 17) (T d k 21) (fun k_1 => T d k (min (k_1 + 24) ((Z k d).2 + 23))) (T d k 23) r (part d N) = 0 -/ simpa only [FIN, if_pos (show 3 < C.md by omega)] using e
  --> N : ℕ;  l : N ≤ 488;  z : N = 0 ∨ r ≠ 0
  --> ⊢ Py 0 C.md r (fun x => (fun d g N => f g N (Z N d) d) x 0 N) (lam C.md a * v)
  let c (t o u) := row (DB C.md m r ini (t + 1) · o · u)
  have eZ (d t) : T d (t + 1) = c t (T d t) (randint d t U32) := by
    ext j; induction j using Nat.strong_induction_on with | _ j ih
    --> j : ℕ;  ih : ∀ m < j, T d (t + 1) m = c t (T d t) (randint d t 4294967296) m
    --> ⊢ T d (t + 1) j = c t (T d t) (randint d t 4294967296) j
    simp only [c] at ih ⊢; rw [eT, row]; simp +contextual [ih]
  obtain ⟨F, k, e⟩ := chain (n := N) Z (fun t s d => let c := c t s.1 (randint d t U32); (c, s.2 + if c 12 < 2 then 1 else 0))
    (fun t F => ∀ o k g, C.Row r (m + t) o k g → Py t C.md r (F (o, k)) g) (fun t _ d => by simp only [Z, ← eZ, sum_range_succ, Nat.add_assoc])
    (fun t l F hF o k g h => h.step (by omega) (by omega) ini _ hF (c t o) fun _ _ => row.eq_def ..) (f 0 N) fun o k g h => by
      --> o : ℕ → ℕ;  k : ℕ;  g : ℝ;  h : C.Row r (m + N) o k g  ⊢ Py N C.md r (f 0 N (o, k)) g
      refine .ite (fun e => (if_pos e).mp h ▸ Py.zero) fun e => ?_
      --> e : ¬(o, k).1 12 = 2
      --> ⊢ Hr N (fun d => if 0 = 1 ∧ (C.md ≤ 3 ∨ (o, k).1 12 ≤ 1) then 1 else FIN C.md (o, k).2 ((o, k).1 17) ((o, k).1 21) (fun k_1 => (o, k).1 (min (k_1 + 24) ((o, k).2 + 23))) ((o, k).1 23) r (part d N)) (fun x => C.md ≠ 1 → r ≠ 0 → x ≤ r) (fun x => Gv C.md r (↑x / 4294967296)) (Gv C.md r g)
      obtain ⟨_, -, v, u, p, rfl⟩ := (if_neg e).mp h
      --> left✝ : k ≤ m + N
      --> u : C.St k (o 17) (o 18) (o 19) (o 20) (List.map (fun k => o (k + 24)) (List.range k)) (o 21) v
      --> p : Pre C.md (o 23) r (o 21);  h : C.Row r (m + N) o k (lam C.md (o 23) * v)
      --> ⊢ Hr N … (fun x => C.md ≠ 1 → r ≠ 0 → x ≤ r) … (Gv C.md r (lam C.md (o 23) * v))
      refine (St.fin (C := C) (m := k) (n := o 17) (E := o 18) (Q := o 19) (R := o 20) (v := v) (w := fun i => o (min (i + 24) (k + 23))) (by rwa [List.map_congr_left fun k l => congrArg o (min_eq_left (a := k + 24) (b := _ + 23) (by simp at l; omega))]) _ _ p).pt N
  --> F : (ℕ → ℕ) × ℕ → Draw → ℕ
  --> k : ∀ (o : ℕ → ℕ) (k : ℕ) (g : ℝ), C.Row r (m + 0) o k g → Py 0 C.md r (F (o, k)) g
  --> e : ∀ (d : Draw), f 0 N (Z N d) d = F (Z 0 d) d
  refine (k (fun j => if m + 24 ≤ j then 0 else ini j) m _ ?_).of fun d => (e d).trans (congrArg (F · d) (Prod.ext (funext fun j => (eT ..).trans (by simp only [DB, ↓reduceIte, add_zero])) (by simp [Z])))
  --> ⊢ C.Row r (m + 0) (fun j => if m + 24 ≤ j then 0 else ini j) m (lam C.md a * v)
  rw [Row, List.map_congr_left (g := (sel2 · w0 w1 w2 w3 w4 w5 w6 w7 w8 w9 w10 w11 w12 w13 w14 w15 w16 w17 w18 w19 w20 w21 w22 w23 w24 w25 w26 w27 w28 w29 w30 w31 w32 w33 w34 w35 w36 w37 w38 w39 w40 w41 w42 w43 w44 w45 w46 w47 w48 w49 w50 w51 w52 w53 w54 w55 w56 w57 w58 w59 w60 w61 w62 w63 w64 w65 w66 w67 w68 w69 w70 w71 w72 w73 w74 w75 w76 w77 w78 w79 w80 w81 w82 w83 w84 w85 w86 w87 w88 w89 w90 w91 w92 w93 w94 w95 w96 w97 w98 w99 w100 w101 w102 w103 w104 w105 w106 w107 w108 w109 w110 w111)) fun k l => by simp [ini, (List.mem_range.1 l).not_ge, show ¬k + 24 < 17 by omega]]
  simpa [ini, lam0, ne_of_gt] using And.intro h p
lemma Ctx.stop_ok (l : m ≤ 112 := by decide) : C.Spec m ([w0,w1,w2,w3,w4,w5,w6,w7,w8,w9,w10,w11,w12,w13,w14,w15,w16,w17,w18,w19,w20,w21,w22,w23,w24,w25,w26,w27,w28,w29,w30,w31,w32,w33,w34,w35,w36,w37,w38,w39,w40,w41,w42,w43,w44,w45,w46,w47,w48,w49,w50,w51,w52,w53,w54,w55,w56,w57,w58,w59,w60,w61,w62,w63,w64,w65,w66,w67,w68,w69,w70,w71,w72,w73,w74,w75,w76,w77,w78,w79,w80,w81,w82,w83,w84,w85,w86,w87,w88,w89,w90,w91,w92,w93,w94,w95,w96,w97,w98,w99,w100,w101,w102,w103,w104,w105,w106,w107,w108,w109,w110,w111].take m) fun n E Q R L _ _ a r d => «stop» d C.md m n E Q R L a r w0 w1 w2 w3 w4 w5 w6 w7 w8 w9 w10 w11 w12 w13 w14 w15 w16 w17 w18 w19 w20 w21 w22 w23 w24 w25 w26 w27 w28 w29 w30 w31 w32 w33 w34 w35 w36 w37 w38 w39 w40 w41 w42 w43 w44 w45 w46 w47 w48 w49 w50 w51 w52 w53 w54 w55 w56 w57 w58 w59 w60 w61 w62 w63 w64 w65 w66 w67 w68 w69 w70 w71 w72 w73 w74 w75 w76 w77 w78 w79 w80 w81 w82 w83 w84 w85 w86 w87 w88 w89 w90 w91 w92 w93 w94 w95 w96 w97 w98 w99 w100 w101 w102 w103 w104 w105 w106 w107 w108 w109 w110 w111 := fun _ _ _ _ _ _ h _ _ =>
  Low.halt fun a r p => .ite (fun _ => (C.deep_ok m w0 w1 w2 w3 w4 w5 w6 w7 w8 w9 w10 w11 w12 w13 w14 w15 w16 w17 w18 w19 w20 w21 w22 w23 w24 w25 w26 w27 w28 w29 w30 w31 w32 w33 w34 w35 w36 w37 w38 w39 w40 w41 w42 w43 w44 w45 w46 w47 w48 w49 w50 w51 w52 w53 w54 w55 w56 w57 w58 w59 w60 w61 w62 w63 w64 w65 w66 w67 w68 w69 w70 w71 w72 w73 w74 w75 w76 w77 w78 w79 w80 w81 w82 w83 w84 w85 w86 w87 w88 w89 w90 w91 w92 w93 w94 w95 w96 w97 w98 w99 w100 w101 w102 w103 w104 w105 w106 w107 w108 w109 w110 w111 h 0 a r l p).1 0 (by simp) (by simp)) fun e => by
    --> ⊢ Hr 0 (fun d => Numerics.fin (part d 0) C.md x✝⁷ a r x✝³ w0 w1 w2 w3 w4 w5 w6 w7 w8 w9 w10 w11 w12 w13 w14 w15 w16 w17 w18 w19 w20 w21 w22 w23 w24 w25 w26 w27 w28 w29 w30 w31 w32 w33 w34 w35 w36 w37 w38 w39 w40 w41 w42 w43 w44 w45 w46 w47 w48 w49 w50 w51 w52 w53 w54 w55 w56 w57 w58 w59 w60 w61 w62 w63) (fun x => C.md ≠ 1 → r ≠ 0 → x ≤ r) (fun x => Gv C.md r (↑x / 4294967296)) (Gv C.md r (lam C.md a * x✝²))
    rw [ws_eq (l := l)] at h; exact ((h.fin a r p).pt 0).of fun d => by simp only [FIN, if_neg e]; /-> d : Draw  ⊢ (long) -/ krfl
lemma Ctx.bottom : C.Spec 112 [w0,w1,w2,w3,w4,w5,w6,w7,w8,w9,w10,w11,w12,w13,w14,w15,w16,w17,w18,w19,w20,w21,w22,w23,w24,w25,w26,w27,w28,w29,w30,w31,w32,w33,w34,w35,w36,w37,w38,w39,w40,w41,w42,w43,w44,w45,w46,w47,w48,w49,w50,w51,w52,w53,w54,w55,w56,w57,w58,w59,w60,w61,w62,w63,w64,w65,w66,w67,w68,w69,w70,w71,w72,w73,w74,w75,w76,w77,w78,w79,w80,w81,w82,w83,w84,w85,w86,w87,w88,w89,w90,w91,w92,w93,w94,w95,w96,w97,w98,w99,w100,w101,w102,w103,w104,w105,w106,w107,w108,w109,w110,w111] fun n E Q R L K H a r d => go112 d C.md n E Q R L K H a r w0 w1 w2 w3 w4 w5 w6 w7 w8 w9 w10 w11 w12 w13 w14 w15 w16 w17 w18 w19 w20 w21 w22 w23 w24 w25 w26 w27 w28 w29 w30 w31 w32 w33 w34 w35 w36 w37 w38 w39 w40 w41 w42 w43 w44 w45 w46 w47 w48 w49 w50 w51 w52 w53 w54 w55 w56 w57 w58 w59 w60 w61 w62 w63 w64 w65 w66 w67 w68 w69 w70 w71 w72 w73 w74 w75 w76 w77 w78 w79 w80 w81 w82 w83 w84 w85 w86 w87 w88 w89 w90 w91 w92 w93 w94 w95 w96 w97 w98 w99 w100 w101 w102 w103 w104 w105 w106 w107 w108 w109 w110 w111 := fun n E Q R L v h K _ a r p => by
  let f (a r d g N) := deep d g N C.md 112 n E Q R L K a r w0 w1 w2 w3 w4 w5 w6 w7 w8 w9 w10 w11 w12 w13 w14 w15 w16 w17 w18 w19 w20 w21 w22 w23 w24 w25 w26 w27 w28 w29 w30 w31 w32 w33 w34 w35 w36 w37 w38 w39 w40 w41 w42 w43 w44 w45 w46 w47 w48 w49 w50 w51 w52 w53 w54 w55 w56 w57 w58 w59 w60 w61 w62 w63 w64 w65 w66 w67 w68 w69 w70 w71 w72 w73 w74 w75 w76 w77 w78 w79 w80 w81 w82 w83 w84 w85 w86 w87 w88 w89 w90 w91 w92 w93 w94 w95 w96 w97 w98 w99 w100 w101 w102 w103 w104 w105 w106 w107 w108 w109 w110 w111; let N := min 488 (DP C.md 0)
  let D (a r d) := if f a r d 1 (min N (DP C.md 1)) = 0 ∨ f a r d 1 (min N (DP C.md 2)) = 0 ∨ f a r d 1 (min N (DP C.md 3)) = 0 then 0 else f a r d 0 N
  have this (a r p) (z : r ≠ 0) : Py 0 C.md r (D a r) (lam C.md a * v) := have k := C.deep_ok 112 w0 w1 w2 w3 w4 w5 w6 w7 w8 w9 w10 w11 w12 w13 w14 w15 w16 w17 w18 w19 w20 w21 w22 w23 w24 w25 w26 w27 w28 w29 w30 w31 w32 w33 w34 w35 w36 w37 w38 w39 w40 w41 w42 w43 w44 w45 w46 w47 w48 w49 w50 w51 w52 w53 w54 w55 w56 w57 w58 w59 w60 w61 w62 w63 w64 w65 w66 w67 w68 w69 w70 w71 w72 w73 w74 w75 w76 w77 w78 w79 w80 w81 w82 w83 w84 w85 w86 w87 w88 w89 w90 w91 w92 w93 w94 w95 w96 w97 w98 w99 w100 w101 w102 w103 w104 w105 w106 w107 w108 w109 w110 w111 h K a r le_rfl p
    (k.1 N (min_le_left ..) (.inr z)).of fun d => ite_eq_right_iff.2 (by rintro (e | e | e) <;> exact (k.2 _ _ _ e).symm)
  refine .ite (this a r p) fun z => .ite (fun ⟨e, l, k⟩ => ?_) fun _ => C.stop_ok 112 w0 w1 w2 w3 w4 w5 w6 w7 w8 w9 w10 w11 w12 w13 w14 w15 w16 w17 w18 w19 w20 w21 w22 w23 w24 w25 w26 w27 w28 w29 w30 w31 w32 w33 w34 w35 w36 w37 w38 w39 w40 w41 w42 w43 w44 w45 w46 w47 w48 w49 w50 w51 w52 w53 w54 w55 w56 w57 w58 w59 w60 w61 w62 w63 w64 w65 w66 w67 w68 w69 w70 w71 w72 w73 w74 w75 w76 w77 w78 w79 w80 w81 w82 w83 w84 w85 w86 w87 w88 w89 w90 w91 w92 w93 w94 w95 w96 w97 w98 w99 w100 w101 w102 w103 w104 w105 w106 w107 w108 w109 w110 w111 le_rfl h 0 0 a r p
  --> z : ¬r ≠ 0
  --> x✝ : C.md ≠ 1 ∧ 177 * nsp C.md n a L ≤ a ∧ res C.md (a - 177 * nsp C.md n a L) L ≤ 4252017623
  --> e : C.md ≠ 1;  l : 177 * nsp C.md n a L ≤ a;  k : res C.md (a - 177 * nsp C.md n a L) L ≤ 4252017623
  --> ⊢ (long)
  rw [not_not.1 z]; refine (Py.sum fun _ (_ : _ < 2 ^ nsp C.md n a L) => Py.cnvt (k := 1) (this (a - 177 * nsp C.md n a L) 4252017623 (fun _ _ => ⟨k, by simp⟩) (by simp)) |>.mono (Real.one_sub_le_exp_neg _)).mono (Gv_le ?_)
  --> ⊢ sg C.md * (lam C.md a * v) ≤ sg C.md * ∑ i ∈ range (2 ^ nsp C.md n a L), lam C.md (a - 177 * nsp C.md n a L) * v
  simp [sg, e, lam, l, ← mul_assoc]; gcongr; /-> ⊢ 0 ≤ v -/ exact h.1.1
  --> ⊢ Real.exp ((↑(ll C.md) + ↑a) / 256 - 80.001) ≤ 2 ^ nsp C.md n a L * Real.exp ((↑(ll C.md) + (↑a - 177 * ↑(nsp C.md n a L))) / 256 - 80.001)
  rw [← Real.exp_log two_pos, ← Real.exp_nat_mul, ← Real.exp_add]; gcongr; push_cast; /-> ⊢ (↑(ll C.md) + ↑a) / 256 - 80.001 ≤ ↑(nsp C.md n a L) * Real.log 2 + … -/ nlinarith [Real.log_two_gt_d9, (nsp C.md n a L).cast_nonneg (α := ℝ)]
end

end P
end
end

section -- P.Flow

noncomputable section
namespace P
open Finset Function
open scoped Classical
set_option autoImplicit false
set_option maxHeartbeats 400000
attribute [local irreducible] Ex Finset.sum Finset.prod Problem.box
open Numerics Chance
variable {ι : Type} {n p f t k m : ℕ} {tg τ : ℕ → ℕ}
def Causal (B : ℕ → (ℕ → ℕ) → ℕ) : Prop := ∀ t h k, (∀ s < t, h s = k s) → B t h = B t k
lemma Causal.eq {B} (h : Causal B) (t) : row B t = B t (row B) := by rw [row]; /-> ⊢ (B t fun i => if i < t then row B i else 0) = B t (row B) -/ exact h _ _ _ fun _ l => if_pos l
lemma Causal.uniq {B} (h : Causal B) (e : ∀ t, τ t = B t τ) : τ = row B := by
  ext t; /-> t : ℕ  ⊢ τ t = row B t -/ induction t using Nat.strong_induction_on with | _ t ih => rw [e, h.eq, h _ _ _ ih]
lemma path_sum {B : Draw → ℕ → (ℕ → ℕ) → ℕ} (c : ∀ d, Causal (B d)) (a : ∀ t < n, ∀ h, At t (B · t h)) {Ψ} (dp : Dep (range n) Ψ) (s : Finset ι) (τ : ι → ℕ → ℕ)
    (inj : ∀ i ∈ s, ∀ j ∈ s, (∀ t < n, τ i t = τ j t) → i = j) (sur : ∀ d T, (∀ t, T t = B d t T) → Ψ T ≠ 0 → ∃ i ∈ s, ∀ t < n, T t = τ i t) :
    Sm 0 (fun d => Ψ (row (B d))) ∧ Ev (fun d => Ψ (row (B d))) = ∑ i ∈ s, (∏ t ∈ range n, Ev fun d => ind (B d t (τ i) = τ i t)) * Ψ (τ i) := by
  have e (d) : Ψ (row (B d)) = ∑ i ∈ s, ind (∀ t < n, row (B d) t = τ i t) * Ψ (τ i) := by
    rw [sum_ind, sum_eq_card_nsmul fun i m => (dp (row (B d)) _ (by simpa using (mem_filter.1 m).2)).symm]
    --> ⊢ Ψ (row (B d)) = #({i ∈ s | ∀ t < n, row (B d) t = τ i t}) • Ψ (row (B d))
    by_cases z : Ψ (row (B d)) = 0; /-> z : Ψ (row (B d)) = 0 -/ simp [z]
    --> z : ¬Ψ (row (B d)) = 0
    obtain ⟨i, m, e⟩ := sur d _ (c d).eq z
    --> i : ι;  m : i ∈ s;  e : ∀ t < n, row (B d) t = τ i t
    rw [card_eq_one.2 ⟨i, by grind⟩, one_smul]
  have k (i) := seq_law (n := n) (fun t d => row (B d) t = τ i t) (∏ t ∈ range ·, Ev fun d => ind (B d t (τ i) = τ i t)) fun t l =>
    ⟨_, (a t l (τ i)).map (· = τ i t), fun d h => by rw [(c d).eq, c d _ _ _ h], (prod_range_succ ..).symm⟩
  --> k : ∀ (i : ι), (Sim (fun x => x < n) fun d => ind (∀ t < n, row (B d) t = τ i t)) ∧ ((∏ t ∈ range 0, Ev fun d => ind (B d t (τ i) = τ i t)) * Ev fun d => ind (∀ t < n, row (B d) t = τ i t)) = ∏ t ∈ range n, Ev fun d => ind (B d t (τ i) = τ i t)
  have l (i) (_ : i ∈ s) := (k i).1.map (· * Ψ (τ i))
  --> l : ∀ i ∈ s, Sim (fun x => x < n) fun d => ind (∀ t < n, row (B d) t = τ i t) * Ψ (τ i)
  simp only [e]; /-> ⊢ (Sm 0 fun d => ∑ i ∈ s, ind (∀ t < n, row (B d) t = τ i t) * Ψ (τ i)) ∧ (Ev fun d => ∑ i ∈ s, ind (∀ t < n, row (B d) t = τ i t) * Ψ (τ i)) = … -/ exact ⟨(Sim.sum l).mono, by simp [Ev_sum l, Ev_mulc, ← (k _).2]⟩
lemma telescope (W q : ℕ → ℝ) (h : ∀ t < n, W t * q t = W (t + 1)) : W 0 * ∏ t ∈ range n, q t = W n := by
  induction n with
  --> h : ∀ t < 0, W t * q t = W (t + 1)  ⊢ W 0 * ∏ t ∈ range 0, q t = W 0
  | zero => simp
  --> ih : (∀ t < n, W t * q t = W (t + 1)) → W 0 * ∏ t ∈ range n, q t = W n
  --> h : ∀ t < n + 1, W t * q t = W (t + 1)  ⊢ W 0 * ∏ t ∈ range (n + 1), q t = W (n + 1)
  | succ n ih => rw [Nat.forall_lt_succ_right] at h; /-> h : (∀ m < n, W m * q m = W (m + 1)) ∧ W n * q n = W (n + 1) -/ rw [prod_range_succ, ← mul_assoc, ih h.1, h.2]

def uf (u : ℕ → Prop) (a : ℕ → ℕ × ℕ) : ℕ → ℕ → ℕ
  | 0, k => k
  | t + 1, k => if u t ∧ uf u a t k = uf u a t (a t).1 then uf u a t (a t).2 else uf u a t k
lemma uf_edge {u a s} (l : s < t) (h : u s) : uf u a t (a s).1 = uf u a t (a s).2 := by induction l <;> simp [uf, *]
lemma uf_lk {u a G} (h : ∀ s < t, u s → a s ∈ G) (k) : Lk G k (uf u a t k) := by
  induction t generalizing k with
  --> h : ∀ s < 0, u s → a s ∈ G  ⊢ Lk G k (uf u a 0 k)
  | zero => exact .rfl
  | succ t ih =>
    --> ih : (∀ s < t, u s → a s ∈ G) → ∀ (k : ℕ), Lk G k (uf u a t k);  h : ∀ s < t + 1, u s → a s ∈ G
    --> ⊢ Lk G k (uf u a (t + 1) k)
    rw [Nat.forall_lt_succ_right] at h; have ih := ih h.1
    --> h : (∀ m < t, u m → a m ∈ G) ∧ (u t → a t ∈ G);  ih : ∀ (k : ℕ), Lk G k (uf u a t k)
    rw [uf]; split_ifs with e; /-> e : u t ∧ uf u a t k = uf u a t (a t).1  ⊢ Lk G k (uf u a t (a t).2) -/ exacts [(ih k).trans (e.2 ▸ (ih _).symm.trans (.trans (.edge (h.2 e.1)) (ih _))), ih k]
lemma uf_card (u a t) (V : Finset ℕ) : #V ≤ #(V.image (uf u a t)) + ∑ s ∈ range t, if u s ∧ uf u a s (a s).2 ≠ uf u a s (a s).1 then 1 else 0 := by
  induction t with
  --> ⊢ #V ≤ #(image (uf u a 0) V) + ∑ s ∈ range 0, if u s ∧ uf u a s (a s).2 ≠ uf u a s (a s).1 then 1 else 0
  | zero => simp [uf]
  | succ t ih =>
    --> ih : #V ≤ #(image (uf u a t) V) + ∑ s ∈ range t, if u s ∧ uf u a s (a s).2 ≠ uf u a s (a s).1 then 1 else 0
    --> ⊢ #V ≤ #(image (uf u a (t + 1)) V) + ∑ s ∈ range (t + 1), …
    rw [sum_range_succ_comm, ← add_assoc]; grw [ih]; gcongr ?_ + _; simp only [uf]; clear ih; split_ifs
    --> h✝ : u t ∧ uf u a t (a t).2 ≠ uf u a t (a t).1
    --> ⊢ #(image (uf u a t) V) ≤ #(image (fun x => if u t ∧ uf u a t x = uf u a t (a t).1 then uf u a t (a t).2 else uf u a t x) V) + 1
    · exact (card_le_card (by grind)).trans (card_insert_le (uf u a t (a t).1) _)
    --> h✝ : ¬(u t ∧ uf u a t (a t).2 ≠ uf u a t (a t).1)
    --> ⊢ #(image (uf u a t) V) ≤ #(image (fun x => if u t ∧ uf u a t x = uf u a t (a t).1 then uf u a t (a t).2 else uf u a t x) V) + 0
    · exact card_le_card (by grind)
lemma two_nbrs {G : Finset (ℕ × ℕ)} (ht : ℕ → ℤ) (h : ∀ e ∈ G, ht e.2 = ht e.1 + 1) (d : 1 < deg G k) (z) : ∃ a ≠ z, (k, a) ∈ G ∨ (a, k) ∈ G := by
  obtain ⟨⟨a, b⟩, p, ⟨c, e⟩, q, r⟩ := one_lt_card.1 (d.trans_le (c := #{e ∈ G | e.1 = k ∨ e.2 = k}) (by rw [card_filter]; /-> ⊢ deg G k ≤ ∑ i ∈ G, if i.1 = k ∨ i.2 = k then 1 else 0 -/ exact sum_le_sum (by grind)))
  --> a b : ℕ;  p : (a, b) ∈ {e ∈ G | e.1 = k ∨ e.2 = k};  c e : ℕ
  --> q : (c, e) ∈ {e ∈ G | e.1 = k ∨ e.2 = k};  r : (a, b) ≠ (c, e)
  grind
lemma deg_ne {V} [DecidableEq V] {G : Finset (V × V)} {k} : deg G k ≠ 0 ↔ ∃ e ∈ G, e.1 = k ∨ e.2 = k := by
  rw [deg, Ne, sum_eq_zero_iff]; /-> ⊢ (¬∀ i ∈ G, ((if i.1 = k then 1 else 0) + if i.2 = k then 1 else 0) = 0) ↔ ∃ e ∈ G, e.1 = k ∨ e.2 = k -/ grind
lemma deg_mono {G G' : Finset (ℕ × ℕ)} (h : G ⊆ G') (k) : deg G k ≤ deg G' k := sum_le_sum_of_subset h
lemma four_le {G : Finset (ℕ × ℕ)} (ht : ℕ → ℤ) (h : ∀ e ∈ G, ht e.2 = ht e.1 + 1) (o : On (range n) G) (d : ∀ k < n, deg G k ≠ 1) (C : ℕ → ℕ)
    (c : ∀ e ∈ G, C e.1 = C e.2) : 4 * #(image C {k ∈ range n | deg G k ≠ 0}) ≤ #{k ∈ range n | deg G k ≠ 0} := by
  refine mul_card_image_le_card _ _ (forall_mem_image.2 fun k m => ?_)
  --> k : ℕ;  m : k ∈ {k ∈ range n | deg G k ≠ 0}  ⊢ 4 ≤ #({a ∈ {k ∈ range n | deg G k ≠ 0} | C a = C k})
  simp only [mem_filter, mem_range] at m
  --> m : k < n ∧ deg G k ≠ 0
  have this (k) (m : k < n ∧ deg G k ≠ 0) (z) : ∃ a, (a < n ∧ deg G a ≠ 0) ∧ a ≠ z ∧ C a = C k ∧ (ht a + ht k) % 2 = 1 := by
    obtain ⟨a, p, q⟩ := two_nbrs (k := k) ht h (by grind) z
    --> a : ℕ;  p : a ≠ z;  q : (k, a) ∈ G ∨ (a, k) ∈ G
    use a; rw [deg_ne]; /-> ⊢ (a < n ∧ ∃ e ∈ G, e.1 = a ∨ e.2 = a) ∧ a ≠ z ∧ C a = C k ∧ (ht a + ht k) % 2 = 1 -/ obtain q | q := q <;> have := o _ q <;> grind
  obtain ⟨a, p, q⟩ := this k m k
  --> a : ℕ;  p : a < n ∧ deg G a ≠ 0;  q : a ≠ k ∧ C a = C k ∧ (ht a + ht k) % 2 = 1
  obtain ⟨b, r, s⟩ := this k m a
  --> b : ℕ;  r : b < n ∧ deg G b ≠ 0;  s : b ≠ a ∧ C b = C k ∧ (ht b + ht k) % 2 = 1
  obtain ⟨e, u, v⟩ := this a p k
  --> e : ℕ;  u : e < n ∧ deg G e ≠ 0;  v : e ≠ k ∧ C e = C a ∧ (ht e + ht a) % 2 = 1
  clear * - m p q r s u v
  exact le_trans (by grind) (card_le_card (s := {k, a, b, e}) (by simp [insert_subset_iff, *]))

def ep (tg : ℕ → ℕ) (t : ℕ) : ℕ × ℕ := (t / 3, tg t - 1)
def EG (n : ℕ) (tg : ℕ → ℕ) : Finset (ℕ × ℕ) := image (ep tg) {t ∈ range (3 * n) | tg t ≠ 0}
def TG (n : ℕ) (tg τ : ℕ → ℕ) (c : ℕ) : Finset (ℕ × ℕ) := image (ep tg) {t ∈ range (3 * n) | τ t = c}
structure Gph (n : ℕ) (tg : ℕ → ℕ) : Prop where
  inn : On (range n) (EG n tg)
  ht : ∃ ht : ℕ → ℤ, ∀ e ∈ EG n tg, ht e.2 = ht e.1 + 1
  inj : Set.InjOn (ep tg) ({t ∈ range (3 * n) | tg t ≠ 0} : Finset ℕ)
  dg : ∀ k < n, deg (EG n tg) k ≤ 6
def einc (tg : ℕ → ℕ) (e k : ℕ) : ℕ := if tg e = 0 then 0 else (if e / 3 = k then 1 else 0) + if tg e - 1 = k then 1 else 0
def edg (n : ℕ) (tg : ℕ → ℕ) (k : ℕ) : ℕ := ∑ e ∈ range (3 * n), einc tg e k
def tdg (n : ℕ) (tg τ : ℕ → ℕ) (c k : ℕ) : ℕ := ∑ e ∈ range (3 * n), if τ e = c then einc tg e k else 0
def slot (n t : ℕ) : ℕ := if t + 1 ≤ 3 * n then 3 * n - (t + 1) else 6 * n - (t + 1)
def UF (n : ℕ) (tg τ : ℕ → ℕ) := uf (fun t => τ (slot n t) = if t + 1 ≤ 3 * n then 3 else 2) fun t => ep tg (slot n t)
def eins (n : ℕ) (C : N2) (t k : ℕ) : ℕ := if C (3 * n - (t + 1)) k = C (3 * n - (t + 1)) (t / 3) then 1 else 0
def VB (p : ℕ) (tg τ : ℕ → ℕ) (I : N2) (d : Draw) (t : ℕ) (V : ℕ → ℕ) : ℕ := if τ t ≠ 3 then 0 else
  if I t (tg t - 1) = 1 then randint d t (29 - p) + 1 else (∑ e ∈ range t, V e * (I t (tg e - 1) + (29 - p) * I t (e / 3))) % (30 - p)
def FF (p n : ℕ) (tg τ : ℕ → ℕ) (I : N2) (V : ℕ → ℕ) : ℝ :=
  (∏ t ∈ range (3 * n), if τ t ≠ 3 then 1 else if V t = 0 then 0 else ((29 - p : ℕ) : ℝ) ^ I t (tg t - 1)) * (∏ k ∈ range n,
    if (∑ e ∈ range (3 * n), V e * ((if tg e - 1 = k then 1 else 0) + (29 - p) * if e / 3 = k then 1 else 0)) % (30 - p) = 0 then 1 else 0 : ℕ)
def CG (p f n : ℕ) (tg τ : ℕ → ℕ) (C : N2) : ℝ := (∏ k ∈ range n, ∏ l ∈ range n, if edg n tg k = 0 ∨ edg n tg l = 0 ∨ C (6 * n) k = C (6 * n) l then 1 else 0 : ℕ) *
  ∏ k ∈ range n, GR p f (tdg n tg τ 2 k) (tdg n tg τ 3 k)
lemma VB_causal {I} (d) : Causal (VB p tg τ I d) := fun t h k e => by simp +contextual only [VB, fun s m => e s (mem_range.1 m)]
lemma UF3 {s} (l : t < 3 * n) (h : τ t = 3) (k : 3 * n ≤ s + t) : UF n tg τ s (t / 3) = UF n tg τ s (tg t - 1) := by
  have e : slot n (3 * n - (t + 1)) = t := by unfold slot; /-> ⊢ (if 3 * n - (t + 1) + 1 ≤ 3 * n then 3 * n - (3 * n - (t + 1) + 1) else 6 * n - (3 * n - (t + 1) + 1)) = t -/ omg
  rw [← e]; /-> ⊢ UF n tg τ s (slot n (3 * n - (t + 1)) / 3) = UF n tg τ s (tg (slot n (3 * n - (t + 1))) - 1) -/ exact uf_edge (a := fun t => ep tg (slot n t)) (by omega) (by rw [e]; /-> ⊢ τ t = if 3 * n - (t + 1) + 1 ≤ 3 * n then 3 else 2 -/ omg)
lemma UF2 (l : t < 3 * n) (h : τ t = 2) : UF n tg τ (6 * n) (t / 3) = UF n tg τ (6 * n) (tg t - 1) := by
  have e : slot n (6 * n - (t + 1)) = t := by unfold slot; /-> ⊢ (if 6 * n - (t + 1) + 1 ≤ 3 * n then 3 * n - (6 * n - (t + 1) + 1) else 6 * n - (6 * n - (t + 1) + 1)) = t -/ omg
  rw [← e]; /-> ⊢ UF n tg τ (6 * n) (slot n (6 * n - (t + 1)) / 3) = UF n tg τ (6 * n) (tg (slot n (6 * n - (t + 1))) - 1) -/ exact uf_edge (a := fun t => ep tg (slot n t)) (by omega) (by rw [e]; /-> ⊢ τ t = if 6 * n - (t + 1) + 1 ≤ 3 * n then 3 else 2 -/ omg)
lemma all_TG {c} {q : _ → Prop} : (∀ e ∈ TG n tg τ c, q e) ↔ ∀ t < 3 * n, τ t = c → q (ep tg t) := by rw [TG, forall_mem_image]; /-> ⊢ (∀ ⦃x : ℕ⦄, x ∈ {t ∈ range (3 * n) | τ t = c} → q (ep tg x)) ↔ ∀ t < 3 * n, τ t = c → q (ep tg t) -/ simp
lemma UF_iff {l} : UF n tg τ (6 * n) k = UF n tg τ (6 * n) l ↔ Lk (TG n tg τ 2 ∪ TG n tg τ 3) k l := by
  refine ⟨fun e => ?_, (·.eq _ (forall_mem_union.2 ⟨all_TG.2 fun _ => UF2, all_TG.2 fun _ l h => UF3 l h (by omega)⟩))⟩
  --> e : UF n tg τ (6 * n) k = UF n tg τ (6 * n) l  ⊢ Lk (TG n tg τ 2 ∪ TG n tg τ 3) k l
  have : ∀ k, Lk (TG n tg τ 2 ∪ TG n tg τ 3) k (UF n tg τ (6 * n) k) := uf_lk fun s l h => by
    --> e : UF n tg τ (6 * n) k = UF n tg τ (6 * n) l✝;  s : ℕ;  l : s < 6 * n
    --> h : τ (slot n s) = if s + 1 ≤ 3 * n then 3 else 2  ⊢ ep tg (slot n s) ∈ TG n tg τ 2 ∪ TG n tg τ 3
    have := (@all_TG n tg τ _ _).1 (fun _ => id) _ (by unfold slot; omg) h
    --> this : ep tg (slot n s) ∈ TG n tg τ (if s + 1 ≤ 3 * n then 3 else 2)
    split_ifs at this <;> simp [this]
  exact (this k).trans (e ▸ (this l).symm)
def Typ (n : ℕ) (tg τ : ℕ → ℕ) : Prop := ∀ t < 3 * n, τ t = 1 ∨ tg t ≠ 0 ∧ (τ t = 2 ∨ τ t = 3)
lemma Typ.sub (h : Typ n tg τ) (c) : {t ∈ range (3 * n) | τ t = c + 2} ⊆ {t ∈ range (3 * n) | tg t ≠ 0} := by unfold Typ at h; /-> h : ∀ t < 3 * n, τ t = 1 ∨ tg t ≠ 0 ∧ (τ t = 2 ∨ τ t = 3) -/ grind
lemma Typ.le (h : Typ n tg τ) (c) : TG n tg τ (c + 2) ⊆ EG n tg := image_subset_image (h.sub c)
lemma On.mono {G G'} (h : On (range n) G) (s : G' ⊆ G) : On (range n) G' := fun e m => h e (s m)
namespace Gph
variable (g : Gph n tg)
include g
lemma edg (k) : edg n tg k = deg (EG n tg) k := by rw [deg, EG, sum_image g.inj, sum_filter]; simp only [ite_not]; /-> ⊢ P.edg n tg k = ∑ x ∈ range (3 * n), if tg x = 0 then 0 else (if (ep tg x).1 = k then 1 else 0) + if (ep tg x).2 = k then 1 else 0 -/ rfl
lemma tdg (h : Typ n tg τ) (c k) : tdg n tg τ (c + 2) k = deg (TG n tg τ (c + 2)) k := by
  rw [deg, TG, sum_image (g.inj.mono (h.sub c)), P.tdg, ← sum_filter]
  --> ⊢ ∑ a ∈ range (3 * n) with τ a = c + 2, einc tg a k = ∑ x ∈ range (3 * n) with τ x = c + 2, ((if (ep tg x).1 = k then 1 else 0) + if (ep tg x).2 = k then 1 else 0)
  exact sum_congr rfl fun t m => if_neg (mem_filter.1 (h.sub c m)).2
lemma flows (h : Typ n tg τ) (p2 : p < 2) [NeZero m] (hm : 30 - p = m) : let I := eins n (UF n tg τ)
    Sm 0 (fun d => FF p n tg τ I (row (VB p tg τ I d))) ∧ Ev (fun d => FF p n tg τ I (row (VB p tg τ I d))) = NF m (range n) (TG n tg τ 3) 0 := by
  intro I
  --> I : ℕ → ℕ → ℕ
  --> ⊢ (Sm 0 fun d => FF p n tg τ I (row (VB p tg τ I d))) ∧ (Ev fun d => FF p n tg τ I (row (VB p tg τ I d))) = NF m (range n) (TG n tg τ 3) 0
  have m1 : ((29 - p : ℕ) : ZMod m) = -1 := by simp [show 29 - p = m - 1 by omega, NeZero.one_le]
  have p0 : 0 < 29 - p := by omega
  let S := {t ∈ range (3 * n) | τ t = 3}
  let D (φ : ℕ → ZMod m) (c : ℕ → ℕ) := ∑ e ∈ range (3 * n), φ e * (c (tg e - 1) - c (e / 3))
  let ok (φ) := ∀ k < n, D φ (if · = k then 1 else 0) = 0
  have md (V c : ℕ → ℕ) (t) : (∑ e ∈ range t, V e * (c (tg e - 1) + (29 - p) * c (e / 3))) % (30 - p) = (∑ e ∈ range t, V e * (c (tg e - 1) - c (e / 3) : ZMod m)).val := by
    rw [hm, ← ZMod.val_natCast]; push_cast [m1]; /-> ⊢ (∑ x ∈ range t, ↑(V x) * (↑(c (tg x - 1)) + -1 * ↑(c (x / 3)))).val = … -/ ring_nf
  refine (path_sum (n := 3 * n) VB_causal (fun t _ V => (at_ran t (29 - p)).map fun r => if τ t ≠ 3 then 0 else if I t (tg t - 1) = 1 then r + 1 else _)
    (fun _ _ e => by simp +contextual only [FF, e]) (cfgs S) (fun (φ : ℕ → ZMod m) t => (φ t).val) (fun φ a ψ b e => funext fun t => ?_) fun d V e _ => ?_).imp_right (·.trans ?_)
  --> φ : ℕ → ZMod m;  a : φ ∈ cfgs S;  ψ : ℕ → ZMod m;  b : ψ ∈ cfgs S
  --> e : ∀ t < 3 * n, (φ t).val = (ψ t).val;  t : ℕ  ⊢ φ t = ψ t
  · by_cases l : t < 3 * n; /-> l : t < 3 * n -/ exact ZMod.val_injective _ (e t l)
    --> l : ¬t < 3 * n
    simp [mem_cfgs.1 a, mem_cfgs.1 b, S, l]
  --> d : Draw;  V : ℕ → ℕ;  e : ∀ (t : ℕ), V t = VB p tg τ I d t V;  x✝ : FF p n tg τ I V ≠ 0
  --> ⊢ ∃ i ∈ cfgs S, ∀ t < 3 * n, V t = (i t).val
  · refine ⟨fun t => if t ∈ S then V t else 0, mem_cfgs.2 fun _ n => if_neg n, fun t l => ?_⟩
    --> t : ℕ;  l : t < 3 * n  ⊢ V t = ((fun t => if t ∈ S then ↑(V t) else 0) t).val
    have e := e t; rw [VB] at e
    --> e : V t = if τ t ≠ 3 then 0 else if I t (tg t - 1) = 1 then randint d t (29 - p) + 1 else (∑ e ∈ range t, V e * (I t (tg e - 1) + (29 - p) * I t (e / 3))) % (30 - p)
    by_cases z : τ t = 3 <;> simp [S, l, z] at e ⊢; swap; /-> z : ¬τ t = 3;  e : V t = 0  ⊢ V t = 0 -/ exact e
    --> z : τ t = 3
    --> e : V t = if I t (tg t - 1) = 1 then randint d t (29 - p) + 1 else (∑ e ∈ range t, V e * (I t (tg e - 1) + (29 - p) * I t (e / 3))) % (30 - p)
    --> ⊢ V t = V t % m
    exact (Nat.mod_eq_of_lt (by rw [e, hm]; split_ifs; have := randint_lt d t p0; omega; exact Nat.mod_lt _ (by omega))).symm
  --> x✝ : (Ev fun d => FF p n tg τ I (row (VB p tg τ I d))) = ∑ i ∈ cfgs S, (∏ t ∈ range (3 * n), Ev fun d => ind ((VB p tg τ I d t fun t => (i t).val) = (i t).val)) * FF p n tg τ I fun t => (i t).val
  --> ⊢ (∑ i ∈ cfgs S, (∏ t ∈ range (3 * n), Ev fun d => ind ((VB p tg τ I d t fun t => (i t).val) = (i t).val)) * FF p n tg τ I fun t => (i t).val) = NF m (range n) (TG n tg τ 3) 0
  trans Ex (fun _ j => ind (j ≠ 0)) S fun φ => ind (ok φ); swap
  --> ⊢ (Ex (fun x j => ind (j ≠ 0)) S fun φ => ind (ok φ)) = NF m (range n) (TG n tg τ 3) 0
  · refine (Ex_congr' fun φ z => ?_).trans ((Ex_image (fun _ (j : ZMod m) => ind (j ≠ 0)) _ (g.inj.mono (h.sub 1))
      (f := fun φ => ind (∀ k < n, ∑ t ∈ S, ((if t / 3 = k then φ t else 0) - if tg t - 1 = k then φ t else 0) = 0)) fun _ _ (e : ∀ x ∈ S, _) => by simp +contextual only [e]).symm.trans (Ex_congr fun φ => ?_))
    --> φ : ℕ → ZMod m;  z : ∀ x ∉ S, φ x = default
    --> ⊢ ind (ok φ) = ind (∀ k < n, ∑ t ∈ S, ((if t / 3 = k then φ t else 0) - if tg t - 1 = k then φ t else 0) = 0)
    · refine congrArg _ (propext (forall₂_congr fun k _ => neg_eq_zero.symm.trans (Eq.congr_left ?_)))
      --> k : ℕ;  x✝ : k < n  ⊢ (-D φ fun x => if x = k then 1 else 0) = …
      rw [← sum_neg_distrib]
      --> ⊢ ∑ x ∈ range (3 * n), -(φ x * (↑((fun x => if x = k then 1 else 0) (tg x - 1)) - ↑((fun x => if x = k then 1 else 0) (x / 3)))) = …
      exact (sum_subset_zero_on_sdiff (filter_subset ..) (fun t m => by simp [z t (Finset.mem_sdiff.1 m).2]) (by simp [mul_sub])).symm
    --> φ : ℕ × ℕ → ZMod m
    --> ⊢ ind (∀ k < n, ∑ t ∈ S, ((if t / 3 = k then (φ ∘ ep tg) t else 0) - if tg t - 1 = k then (φ ∘ ep tg) t else 0) = 0) = ind (∀ x ∈ range n, 0 x + dvg (TG n tg τ 3) φ x = 0)
    simp only [dvg, TG, sum_image (g.inj.mono (h.sub 1)), Pi.zero_apply, zero_add, mem_range]; /-> ⊢ … = ind (∀ x < n, ∑ x_1 ∈ range (3 * n) with τ x_1 = 1 + 2, ((if (ep tg x_1).1 = x then φ (ep tg x_1) else 0) - if (ep tg x_1).2 = x then φ (ep tg x_1) else 0) = 0) -/ rfl
  --> ⊢ … = Ex (fun x j => ind (j ≠ 0)) S fun φ => ind (ok φ)
  rw [Ex]; refine sum_congr rfl fun φ z => ?_
  --> φ : ℕ → ZMod m;  z : φ ∈ cfgs S
  --> ⊢ ((∏ t ∈ range (3 * n), Ev fun d => ind ((VB p tg τ I d t fun t => (φ t).val) = (φ t).val)) * FF p n tg τ I fun t => (φ t).val) = (∏ x ∈ S, ind (φ x ≠ 0)) * ind (ok φ)
  replace z (t) (h : τ t ≠ 3) : φ t = 0 := mem_cfgs.1 z t (by simp [S, h])
  rw [FF, ← mul_assoc, show (Nat.cast (∏ k ∈ range n, _) : ℝ) = ind (ok φ) by
    simp only [fun k V => md V (if · = k then 1 else 0), prod_boole, ZMod.val_eq_zero, ZMod.natCast_zmod_val]; /-> ⊢ ↑(if ∀ i ∈ range n, ∑ x ∈ range (3 * n), φ x * (↑(if tg x - 1 = i then 1 else 0) - ↑(if x / 3 = i then 1 else 0)) = 0 then 1 else 0) = ind (ok φ) -/ simp [ok, D, ind_eq]]
  --> ⊢ (… * ∏ t ∈ range (3 * n), if τ t ≠ 3 then 1 else if (φ t).val = 0 then 0 else ↑(29 - p) ^ I t (tg t - 1)) * ind (ok φ) = …
  by_cases o : ok φ; swap; /-> o : ¬ok φ -/ simp [o]
  --> o : ok φ
  rw [← prod_mul_distrib, prod_filter]; congr! 2 with t l
  --> t : ℕ;  l : t ∈ range (3 * n)  ⊢ ((Ev …) * …) = if τ t = 3 then ind (φ t ≠ 0) else 1
  rw [mem_range] at l
  --> l : t < 3 * n
  by_cases a : τ t = 3; swap; /-> a : ¬τ t = 3 -/ simp [VB, a, z]
  --> a : τ t = 3
  by_cases b : φ t = 0; /-> b : φ t = 0 -/ simp [a, b]
  --> b : ¬φ t = 0
  simp only [VB, a, ZMod.val_eq_zero, b, ne_eq, not_true, not_false_iff, if_true, if_false, ind_true, md _ (I t), ZMod.natCast_zmod_val]
  --> ⊢ (Ev fun d => ind ((if I t (tg t - 1) = 1 then randint d t (29 - p) + 1 else (∑ x ∈ range t, φ x * (↑(I t (tg x - 1)) - ↑(I t (x / 3)))).val) = (φ t).val)) * ↑(29 - p) ^ I t (tg t - 1) = 1
  obtain c | c : I t (tg t - 1) = 1 ∨ I t (tg t - 1) = 0 := ite_eq_or_eq ..
  · obtain ⟨v, e⟩ := Nat.exists_eq_add_one_of_ne_zero (mt (ZMod.val_eq_zero _).1 b)
    --> v : ℕ;  e : (φ t).val = v + 1
    simp only [c, if_true, Ev_ran t p0 (ind <| · + 1 = (φ t).val)]
    --> ⊢ (∑ i ∈ range (29 - p), ind (i + 1 = (φ t).val)) / ↑(29 - p) * ↑(29 - p) ^ 1 = 1
    simp [ind_eq, e, p0.ne', show v < 29 - p by have := (φ t).val_lt; /-> this : (φ t).val < m -/ omega]
  have : D φ (I t) = 0 := by
    refine .trans ?_ (sum_eq_zero fun k m => mul_eq_zero_of_left (o k (mem_range.1 m)) (I t k))
    --> ⊢ D φ (I t) = ∑ x ∈ range n, (D φ fun x_1 => if x_1 = x then 1 else 0) * ↑(I t x)
    simp only [D, sum_mul]; rw [sum_comm]; refine sum_congr rfl fun s l => ?_
    --> s : ℕ;  l : s ∈ range (3 * n)
    --> ⊢ φ s * (↑(I t (tg s - 1)) - ↑(I t (s / 3))) = ∑ x ∈ range n, φ s * (↑(if tg s - 1 = x then 1 else 0) - ↑(if s / 3 = x then 1 else 0)) * ↑(I t x)
    by_cases a : τ s = 3; swap; /-> a : ¬τ s = 3 -/ simp [z, a]
    --> a : τ s = 3
    have := all_TG.1 (g.inn.mono (h.le 1)) s (mem_range.1 l) a
    --> this : (ep tg s).1 ∈ range n ∧ (ep tg s).2 ∈ range n
    simp [ep] at this; /-> this : s / 3 < n ∧ tg s - 1 < n -/ simp [mul_assoc, ← mul_sum, sub_mul, this]
  simp only [D] at this
  --> this : ∑ e ∈ range (3 * n), φ e * (↑(I t (tg e - 1)) - ↑(I t (e / 3))) = 0
  rw [← sum_subset (range_mono (show t + 1 ≤ _ from l)) fun s l k => by
    --> s : ℕ;  l : s ∈ range (3 * n);  k : s ∉ range (t + 1)
    --> ⊢ φ s * (↑(I t (tg s - 1)) - ↑(I t (s / 3))) = 0
    by_cases a : τ s = 3; swap; simp [z, a]
    --> a : τ s = 3
    simp [I, eins, UF3 (s := 3 * n - (t + 1)) (mem_range.1 l) a (by simp at k; omega)], sum_range_succ, c, show I t (t / 3) = 1 from if_pos rfl] at this
  --> this : ∑ x ∈ range t, φ x * (↑(I t (tg x - 1)) - ↑(I t (x / 3))) + φ t * (↑0 - ↑1) = 0
  simp [add_neg_eq_zero] at this; /-> this : ∑ x ∈ range t, φ x * (↑(I t (tg x - 1)) - ↑(I t (x / 3))) = φ t -/ simp [c, this]
end Gph

def Mp (p : ℕ) : Model (29 - p + 1) := ⟨rho p, eta p, aM p, tM p⟩
lemma Mp0 : Mp 0 = disM yy := by simp [Mp, disM, rho, eta, aM, tM]
lemma Mp1 : Mp 1 = ordM yy rr := rfl
variable [Hyp]
lemma yr : Rng yy rr := ⟨f_rng.1, f_rng.2.1, by linarith [f_rng.2.2.1], f_rng.2.2.2.1⟩
lemma Mp_ok (p2 : p < 2) : (Mp p).OK := by interval_cases p; /-> p2 : 0 < 2  ⊢ (Mp 0).OK -/ exacts [Mp0 ▸ (dis_rep yr.pos.1 yr.pos.2.1).ok, yr.ok]
variable (p2 : p < 2) (f2 : f < 2)
include p2 f2
lemma GR_ok {i j} (l : i + j ≤ 6) : 0 ≤ GR p f i j ∧ GR p f i j * √(29 - p : ℕ) ^ j ≤ (if j ≠ 0 then kp p else 1) ∧
    HS p f (i + 8 * j) * GR p f i j = ind (j ≠ 1) * ind (i + j ≠ 1 ∧ i + j + f ≠ 0) * (√(Mp p).a ^ i * √(Mp p).b ^ j * (Mp p).site i j fun _ => 1) := by
  obtain ⟨a, b⟩ := f_GR p p2 f f2 i (by omega) j (by omega)
  --> a : i + j = 1 ∨ j = 1 ∨ i + j + f = 0 ∨ p < min i 1 ∨ 0 < HS p f (i + 8 * j)
  --> b : GR p f i j * √↑(29 - p) ^ j ≤ if j = 0 then 1 else kp p
  have := (f_HS p p2 f f2 (i + 8 * j) (by omega)).1
  --> this : 0 ≤ HS p f (i + 8 * j)
  have := (Mp_ok p2).site0 i j
  --> this : 0 ≤ (Mp p).site i j fun x => 1
  simp only [ite_not, b, true_and]
  --> ⊢ 0 ≤ GR p f i j ∧ …
  rw [GR, show rho p + (1 - rho p) * ((-eta p) ^ i * 0 ^ j) = (Mp p).site i j fun _ => 1 by simp [Model.site, Model.nu, Model.s, Mp]]
  --> ⊢ (0 ≤ if i + j = 1 ∨ j = 1 ∨ i + j + f = 0 ∨ p < min i 1 then 0 else (√(aM p) ^ i * √((1 + aM p) * tM p) ^ j * (Mp p).site i j fun x => 1) / HS p f (i + 8 * j)) ∧ (HS p f (i + 8 * j) * if i + j = 1 ∨ j = 1 ∨ i + j + f = 0 ∨ p < min i 1 then 0 else (√(aM p) ^ i * √((1 + aM p) * tM p) ^ j * (Mp p).site i j fun x => 1) / HS p f (i + 8 * j)) = …
  split_ifs with h
  --> h : i + j = 1 ∨ j = 1 ∨ i + j + f = 0 ∨ p < min i 1  ⊢ 0 ≤ 0 ∧ HS p f (i + 8 * j) * 0 = …
  · rcases h with h | h | h | h; /-> h : i + j = 1 -/ iterate 3 simp [h]
    --> h : p < min i 1
    simp [Mp, aM, show p = 0 ∧ i ≠ 0 by omega]
  --> h : ¬(i + j = 1 ∨ j = 1 ∨ i + j + f = 0 ∨ p < min i 1)
  --> ⊢ 0 ≤ … ∧ HS p f (i + 8 * j) * (… / HS p f (i + 8 * j)) = …
  have : 0 < HS p f (i + 8 * j) := by clear * - a h; tauto
  refine ⟨by positivity, ?_⟩
  --> ⊢ HS p f (i + 8 * j) * ((√(aM p) ^ i * √((1 + aM p) * tM p) ^ j * (Mp p).site i j fun x => 1) / HS p f (i + 8 * j)) = ind (j ≠ 1) * ind (i + j ≠ 1 ∧ i + j + f ≠ 0) * (√(Mp p).a ^ i * √(Mp p).b ^ j * (Mp p).site i j fun x => 1)
  rw [ind_pos (by omega), ind_pos (by omega), mul_div_cancel₀ _ this.ne', one_mul, one_mul]; /-> ⊢ … = √(Mp p).a ^ i * √(Mp p).b ^ j * (Mp p).site i j fun x => 1 -/ rfl
omit p2 f2 in
lemma prod_sqrt {G} (o : On (range n) G) {a : ℝ} (h : 0 ≤ a) : ∏ k ∈ range n, √a ^ deg G k = a ^ #G := by simp [← prod_deg o, h]
omit p2 f2 in
lemma Gph.tdg6 (g : Gph n tg) (l : k ∈ range n) : P.tdg n tg τ 2 k + P.tdg n tg τ 3 k ≤ 6 :=
  (sum_add_distrib.ge.trans (sum_le_sum fun _ _ => by omg)).trans ((g.edg k).trans_le (g.dg k (mem_range.1 l)))
lemma Gph.bound (g : Gph n tg) (h : Typ n tg τ) (V) : FF p n tg τ (eins n (UF n tg τ)) V * CG p f n tg τ (UF n tg τ) / pf p ∈ Set.Icc 0 1 := by
  have G (k l) := GR_ok p2 f2 (g.tdg6 (τ := τ) (k := k) l)
  have G0 := prod_nonneg fun k l => (G k l).1
  --> G0 : 0 ≤ ∏ i ∈ range n, GR p f (P.tdg n tg τ 2 i) (P.tdg n tg τ 3 i)
  have G1 := prod_le_prod (fun k l => mul_nonneg (G k l).1 (by positivity)) fun k l => (G k l).2.1
  --> G1 : ∏ i ∈ range n, GR p f (P.tdg n tg τ 2 i) (P.tdg n tg τ 3 i) * √↑(29 - p) ^ P.tdg n tg τ 3 i ≤ ∏ i ∈ range n, if P.tdg n tg τ 3 i ≠ 0 then kp p else 1
  refine ⟨by unfold FF CG; positivity, div_le_one_of_le₀ ?_ (by simp)⟩
  --> ⊢ FF p n tg τ (eins n (UF n tg τ)) V * CG p f n tg τ (UF n tg τ) ≤ ↑(pf p)
  by_cases z : CG p f n tg τ (UF n tg τ) = 0; /-> z : CG p f n tg τ (UF n tg τ) = 0 -/ simp [z]
  --> z : ¬CG p f n tg τ (UF n tg τ) = 0
  simp [CG, prod_eq_zero_iff, g.edg, UF_iff] at z
  --> z : (∀ x < n, ∀ x_1 < n, ¬deg (EG n tg) x = 0 → ¬deg (EG n tg) x_1 = 0 → Lk (TG n tg τ 2 ∪ TG n tg τ 3) x x_1) ∧ ∀ x < n, ¬GR p f (P.tdg n tg τ 2 x) (P.tdg n tg τ 3 x) = 0
  let W := {k ∈ range n | deg (TG n tg τ 3) k ≠ 0}
  let mer := ∑ t ∈ range (3 * n) with τ t = 3, (1 - eins n (UF n tg τ) t (tg t - 1))
  have c : #W ≤ #(W.image (UF n tg τ (3 * n))) + mer := (uf_card _ _ (3 * n) W).trans_eq (congrArg _ (by
    --> ⊢ (∑ s ∈ range (3 * n), if (τ (slot n s) = if s + 1 ≤ 3 * n then 3 else 2) ∧ uf (fun t => τ (slot n t) = if t + 1 ≤ 3 * n then 3 else 2) (fun t => ep tg (slot n t)) s (ep tg (slot n s)).2 ≠ uf (fun t => τ (slot n t) = if t + 1 ≤ 3 * n then 3 else 2) (fun t => ep tg (slot n t)) s (ep tg (slot n s)).1 then 1 else 0) = mer
    rw [← sum_range_reflect]; refine (sum_congr rfl fun t l => ?_).trans (sum_filter ..).symm
    --> t : ℕ;  l : t ∈ range (3 * n)
    --> ⊢ (if (τ (slot n (3 * n - 1 - t)) = if 3 * n - 1 - t + 1 ≤ 3 * n then 3 else 2) ∧ uf … (fun t => ep tg (slot n t)) (3 * n - 1 - t) (ep tg (slot n (3 * n - 1 - t))).2 ≠ uf … (fun t => ep tg (slot n t)) (3 * n - 1 - t) (ep tg (slot n (3 * n - 1 - t))).1 then 1 else 0) = if τ t = 3 then 1 - eins n (UF n tg τ) t (tg t - 1) else 0
    rw [mem_range] at l
    --> l : t < 3 * n
    simp only [← UF.eq_1]; simp only [show slot n (3 * n - 1 - t) = t by unfold slot; omg, show 3 * n - 1 - t + 1 ≤ 3 * n by omega, if_true]
    --> ⊢ (if τ t = 3 ∧ UF n tg τ (3 * n - 1 - t) (ep tg t).2 ≠ UF n tg τ (3 * n - 1 - t) (ep tg t).1 then 1 else 0) = …
    rw [eins, show 3 * n - (t + 1) = 3 * n - 1 - t by omega, ep]; dsimp only; /-> ⊢ (if τ t = 3 ∧ UF n tg τ (3 * n - 1 - t) (tg t - 1) ≠ UF n tg τ (3 * n - 1 - t) (t / 3) then 1 else 0) = if τ t = 3 then 1 - if UF n tg τ (3 * n - 1 - t) (tg t - 1) = UF n tg τ (3 * n - 1 - t) (t / 3) then 1 else 0 else 0 -/ omg))
  have F : FF p n tg τ (eins n (UF n tg τ)) V * (29 - p : ℕ) ^ mer ≤ (29 - p : ℕ) ^ #(TG n tg τ 3) := by
    rw [TG, card_image_of_injOn (g.inj.mono (h.sub 1)), ← prod_const, ← prod_pow_eq_pow_sum, prod_filter, prod_filter, FF, mul_right_comm, ← prod_mul_distrib]
    --> ⊢ (∏ x ∈ range (3 * n), (if τ x ≠ 3 then 1 else if V x = 0 then 0 else ↑(29 - p) ^ eins n (UF n tg τ) x (tg x - 1)) * if τ x = 3 then ↑(29 - p) ^ (1 - eins n (UF n tg τ) x (tg x - 1)) else 1) * ↑(∏ k ∈ range n, if (∑ e ∈ range (3 * n), V e * ((if tg e - 1 = k then 1 else 0) + (29 - p) * if e / 3 = k then 1 else 0)) % (30 - p) = 0 then 1 else 0) ≤ ∏ a ∈ range (3 * n), if τ a = 1 + 2 then ↑(29 - p) else 1
    refine (mul_le_of_le_one_right (by positivity) (by rw [prod_boole]; split_ifs <;> simp)).trans (prod_le_prod (fun _ _ => by positivity) fun t _ => ?_)
    --> t : ℕ;  x✝ : t ∈ range (3 * n)
    --> ⊢ ((if τ t ≠ 3 then 1 else if V t = 0 then 0 else ↑(29 - p) ^ eins n (UF n tg τ) t (tg t - 1)) * if τ t = 3 then ↑(29 - p) ^ (1 - eins n (UF n tg τ) t (tg t - 1)) else 1) ≤ if τ t = 1 + 2 then ↑(29 - p) else 1
    unfold eins; /-> ⊢ ((if τ t ≠ 3 then 1 else if V t = 0 then 0 else ↑(29 - p) ^ if UF n tg τ (3 * n - (t + 1)) (tg t - 1) = UF n tg τ (3 * n - (t + 1)) (t / 3) then 1 else 0) * if τ t = 3 then ↑(29 - p) ^ (1 - if UF n tg τ (3 * n - (t + 1)) (tg t - 1) = UF n tg τ (3 * n - (t + 1)) (t / 3) then 1 else 0) else 1) ≤ … -/ split_ifs <;> first | omega | simp
  have K : kp p ^ #W ≤ pf p * (29 - p : ℕ) ^ mer := by
    have d (k l) := mt (if_pos · : _ → GR .. = 0) (z.2 k l)
    --> d : ∀ k < n, ¬(P.tdg n tg τ 2 k + P.tdg n tg τ 3 k = 1 ∨ P.tdg n tg τ 3 k = 1 ∨ P.tdg n tg τ 2 k + P.tdg n tg τ 3 k + f = 0 ∨ p < min (P.tdg n tg τ 2 k) 1)
    simp only [g.tdg h, Nat.reduceAdd] at d
    --> d : ∀ k < n, ¬(deg (TG n tg τ 2) k + deg (TG n tg τ 3) k = 1 ∨ deg (TG n tg τ 3) k = 1 ∨ deg (TG n tg τ 2) k + deg (TG n tg τ 3) k + f = 0 ∨ p < min (deg (TG n tg τ 2) k) 1)
    clear F G G0 G1; interval_cases p
    --> p2 : 0 < 2;  z : … ∧ ∀ x < n, ¬GR 0 f (P.tdg n tg τ 2 x) (P.tdg n tg τ 3 x) = 0
    --> d : ∀ k < n, ¬(… ∨ deg (TG n tg τ 3) k = 1 ∨ … ∨ 0 < min (deg (TG n tg τ 2) k) 1)
    --> ⊢ kp 0 ^ #W ≤ ↑(pf 0) * ↑(29 - 0) ^ mer
    · have e : TG n tg τ 2 = ∅ := eq_empty_of_forall_notMem fun e m => by
        --> e : ℕ × ℕ;  m : e ∈ TG n tg τ 2  ⊢ False
        have := d _ (mem_range.1 (g.inn e (h.le 0 m)).1); have := deg_ne.2 ⟨e, m, .inl rfl⟩; /-> this✝ : ¬(deg (TG n tg τ 2) e.1 + deg (TG n tg τ 3) e.1 = 1 ∨ deg (TG n tg τ 3) e.1 = 1 ∨ deg (TG n tg τ 2) e.1 + deg (TG n tg τ 3) e.1 + f = 0 ∨ 0 < min (deg (TG n tg τ 2) e.1) 1);  this : deg (TG n tg τ 2) e.1 ≠ 0 -/ omega
      have w {k} (m : k ∈ W) : k < n ∧ deg (EG n tg) k ≠ 0 := by have := deg_mono (h.le 1) k; simp [W] at m this; /-> this : deg (TG n tg τ 3) k ≤ deg (EG n tg) k;  m : k < n ∧ ¬deg (TG n tg τ 3) k = 0 -/ omega
      grw [card_le_one.2 (forall_mem_image.2 fun k a => forall_mem_image.2 fun l b => (z.1 k (w a).1 l (w b).1 (w a).2 (w b).2).eq (UF n tg τ (3 * n))
        (by rw [e, empty_union]; exact all_TG.2 fun _ l h => UF3 l h (by simp)))] at c
      --> c : #W ≤ 1 + mer
      simp [kp, pf, ← pow_succ']; gcongr; simp; /-> ⊢ #W ≤ mer + 1 -/ omega
    --> p2 : 1 < 2;  z : … ∧ ∀ x < n, ¬GR 1 f (P.tdg n tg τ 2 x) (P.tdg n tg τ 3 x) = 0
    --> d : ∀ k < n, ¬(… ∨ deg (TG n tg τ 3) k = 1 ∨ … ∨ 1 < min (deg (TG n tg τ 2) k) 1)
    --> ⊢ kp 1 ^ #W ≤ ↑(pf 1) * ↑(29 - 1) ^ mer
    obtain ⟨ht, e⟩ := g.ht
    --> ht : ℕ → ℤ;  e : ∀ e ∈ EG n tg, ht e.2 = ht e.1 + 1
    have : 4 * #(W.image (UF n tg τ (3 * n))) ≤ #W := four_le ht (fun _ m => e _ (h.le 1 m)) (g.inn.mono (h.le 1))
      (fun k l e => d k l (.inr (.inl e))) _ (all_TG.2 fun _ l h => UF3 l h (by simp))
    simp [kp, pf]; refine le_of_pow_le_pow_left₀ four_ne_zero (by positivity) ?_
    --> ⊢ (12.17 ^ #W) ^ 4 ≤ (28 ^ mer) ^ 4
    grw [← pow_mul 28, ← show 3 * #W ≤ mer * 4 by omega, pow_mul, pow_right_comm]; gcongr ?_ ^ _; /-> ⊢ 12.17 ^ 4 ≤ 28 ^ 3 -/ all_goals norm_num
  rw [← prod_filter, prod_const, prod_mul_distrib] at G1
  --> G1 : (∏ x ∈ range n, GR p f (P.tdg n tg τ 2 x) (P.tdg n tg τ 3 x)) * ∏ x ∈ range n, √↑(29 - p) ^ P.tdg n tg τ 3 x ≤ kp p ^ #({a ∈ range n | P.tdg n tg τ 3 a ≠ 0})
  grw [CG, prod_le_one' fun _ _ => prod_le_one' fun _ _ => by omg]; swap; unfold FF; /-> ⊢ 0 ≤ (∏ t ∈ range (3 * n), if τ t ≠ 3 then 1 else if V t = 0 then 0 else ↑(29 - p) ^ eins n (UF n tg τ) t (tg t - 1)) * ↑(∏ k ∈ range n, if (∑ e ∈ range (3 * n), V e * ((if tg e - 1 = k then 1 else 0) + (29 - p) * if e / 3 = k then 1 else 0)) % (30 - p) = 0 then 1 else 0) -/ positivity
  --> ⊢ FF p n tg τ (eins n (UF n tg τ)) V * (↑1 * ∏ k ∈ range n, GR p f (P.tdg n tg τ 2 k) (P.tdg n tg τ 3 k)) ≤ ↑(pf p)
  simp only [g.tdg h, prod_sqrt (g.inn.mono (h.le 1)) (Nat.cast_nonneg _)] at G0 G1 ⊢
  --> G0 : 0 ≤ ∏ x ∈ range n, GR p f (deg (TG n tg τ (0 + 2)) x) (deg (TG n tg τ (1 + 2)) x)
  --> G1 : (∏ x ∈ range n, GR p f (deg (TG n tg τ (0 + 2)) x) (deg (TG n tg τ (1 + 2)) x)) * ↑(29 - p) ^ #(TG n tg τ (1 + 2)) ≤ kp p ^ #({x ∈ range n | deg (TG n tg τ (1 + 2)) x ≠ 0})
  --> ⊢ FF p n tg τ (eins n (UF n tg τ)) V * (↑1 * ∏ x ∈ range n, GR p f (deg (TG n tg τ (0 + 2)) x) (deg (TG n tg τ (1 + 2)) x)) ≤ ↑(pf p)
  have : 0 < 29 - p := by omega
  exact le_of_mul_le_mul_right (le_of_eq_of_le (by push_cast; ring) ((mul_le_mul_of_nonneg_left F G0).trans (G1.trans K))) (by positivity)

end P
end
end

section -- P.Edges

noncomputable section
namespace P
open Finset Function
open scoped Classical
set_option autoImplicit false
set_option maxHeartbeats 400000
attribute [local irreducible] Ex Finset.sum Finset.prod Problem.box
open Numerics Chance
variable {n p f t k : ℕ} {tg τ : ℕ → ℕ}
def est (f n : ℕ) (tg : ℕ → ℕ) (e : ℕ) : ℕ := if f = 1 ∨ edg n tg (e / 3) ≤ 2 ∨ edg n tg (tg e - 1) ≤ 2 then 4 else 5
def rest (f n : ℕ) (tg τ : ℕ → ℕ) (t k : ℕ) : ℕ := ∑ e ∈ range (3 * n), if einc tg e k = 0 ∨ e = t then 0 else einc tg e k * w5 (if e < t then τ e else est f n tg e)
def pk3 (p f s a b t : ℕ) (d : Draw) : ℕ := if p + w5 s = 64 then 3 else pick3 d t (w5 s) (hx p f + a) (hx p f + b)
def TB (p f n : ℕ) (tg : ℕ → ℕ) (d : Draw) (t : ℕ) (τ : ℕ → ℕ) : ℕ := if (if 0 < t then τ (t - 1) else 1) = 0 then 0 else if tg t = 0 then 1 else
  pk3 p f (est f n tg t) (rest f n tg τ t (t / 3)) (rest f n tg τ t (tg t - 1)) t d
def ED0 (p f n : ℕ) (tg : ℕ → ℕ) : ℝ := pf p * ∏ k ∈ range n, HS p f (∑ e ∈ range (3 * n), einc tg e k * w5 (est f n tg e))
def EDx (p f n : ℕ) (tg τ : ℕ → ℕ) (C : N2) (V : N2 → ℕ → ℕ) : ℝ :=
  if ∏ t ∈ range (3 * n), min 1 (τ t) = 0 then 0 else FF p n tg τ (eins n C) (V (eins n C)) * CG p f n tg τ C / pf p
def EDy (p f n : ℕ) (tg τ : ℕ → ℕ) (d : Draw) : ℝ := EDx p f n tg τ (UF n tg τ) fun I => row (VB p tg τ I d)
def ED1 (p f n : ℕ) (tg : ℕ → ℕ) (d : Draw) : ℝ := EDy p f n tg (row (TB p f n tg (part d 0))) (part d 1)
lemma TB_causal (d) : Causal (TB p f n tg d) := fun t h k e => by simp +contextual only [TB, rest, e, Nat.sub_lt, Nat.one_pos]
lemma Causal.uniq_lt {B} (h : Causal B) (e : ∀ t < n, τ t = B t τ) (t) (l : t ∈ range n) : τ t = row B t := by
  induction t using Nat.strong_induction_on with | _ t ih => rw [mem_range] at l; /-> ih : ∀ m < t, m ∈ range n → τ m = row B m;  l : t < n -/ rw [e t l, h.eq, h _ _ _ fun s k => ih s k (mem_range.2 (k.trans l))]
def npick (w r : ℕ → ℕ) : ℕ → ℕ → ℕ
  | 0, _ => 0
  | n + 1, u => if u < w n then r n else npick w r n (u - w n)
lemma npick_mem (w r n u) : npick w r n u = 0 ∨ ∃ i < n, w i ≠ 0 ∧ npick w r n u = r i := by fun_induction npick <;> grind
lemma npick_law {w N} (l : ∑ i ∈ range n, w i ≤ N) (r t) (f : ℕ → ℝ) (z : f 0 = 0) : N * Ev (fun d => f (npick w r n (randint d t N))) = ∑ i ∈ range n, w i * f (r i) := by
  trans ∑ u ∈ range N, f (npick w r n u)
  --> ⊢ (↑N * Ev fun d => f (npick w r n (randint d t N))) = ∑ u ∈ range N, f (npick w r n u)
  · obtain rfl | p := N.eq_zero_or_pos; simp; rw [Ev_ran t p (f <| npick w r n ·)]; /-> p : N > 0  ⊢ ↑N * ((∑ i ∈ range N, f (npick w r n i)) / ↑N) = ∑ u ∈ range N, f (npick w r n u) -/ field_simp
  --> ⊢ ∑ u ∈ range N, f (npick w r n u) = ∑ i ∈ range n, ↑(w i) * f (r i)
  induction n generalizing N with
  --> l : ∑ i ∈ range 0, w i ≤ N  ⊢ ∑ u ∈ range N, f (npick w r 0 u) = ∑ i ∈ range 0, ↑(w i) * f (r i)
  | zero => simp [npick, z]
  | succ n ih =>
    --> ih : ∀ {N : ℕ}, ∑ i ∈ range n, w i ≤ N → ∑ u ∈ range N, f (npick w r n u) = ∑ i ∈ range n, ↑(w i) * f (r i)
    --> l : ∑ i ∈ range (n + 1), w i ≤ N
    --> ⊢ ∑ u ∈ range N, f (npick w r (n + 1) u) = ∑ i ∈ range (n + 1), ↑(w i) * f (r i)
    rw [sum_range_succ_comm] at l ⊢; obtain ⟨N, rfl⟩ := exists_add_of_le (le_of_add_le_left l)
    --> l : w n + ∑ x ∈ range n, w x ≤ w n + N
    --> ⊢ ∑ u ∈ range (w n + N), f (npick w r (n + 1) u) = ↑(w n) * f (r n) + ∑ x ∈ range n, ↑(w x) * f (r x)
    rw [sum_range_add, ← ih (le_of_add_le_add_left l)]; /-> ⊢ ∑ x ∈ range (w n), f (npick w r (n + 1) x) + ∑ x ∈ range N, f (npick w r (n + 1) (w n + x)) = ↑(w n) * f (r n) + ∑ u ∈ range N, f (npick w r n u) -/ simp [npick, sum_range]
lemma mins_ne : ∏ t ∈ range n, min 1 (τ t) ≠ 0 ↔ ∀ t < n, τ t ≠ 0 := by simp [prod_eq_zero_iff]
lemma EDy_dep (d) : Dep (range (3 * n)) (EDy p f n tg · d) := fun τ σ e => by
  --> ⊢ (fun x => EDy p f n tg x d) τ = (fun x => EDy p f n tg x d) σ
  have e' (t l) := e t (mem_range.2 l)
  --> e' : ∀ t < 3 * n, τ t = σ t
  have a (t) (l : t ≤ 6 * n) : UF n tg τ t = UF n tg σ t := by
    induction t with
    --> l : 0 ≤ 6 * n  ⊢ UF n tg τ 0 = UF n tg σ 0
    | zero => rfl
    --> ih : t ≤ 6 * n → UF n tg τ t = UF n tg σ t;  l : t + 1 ≤ 6 * n
    --> ⊢ UF n tg τ (t + 1) = UF n tg σ (t + 1)
    | succ t ih => ext; unfold UF at *; /-> ih : t ≤ 6 * n → uf (fun t => τ (slot n t) = if t + 1 ≤ 3 * n then 3 else 2) (fun t => ep tg (slot n t)) t = uf (fun t => σ (slot n t) = if t + 1 ≤ 3 * n then 3 else 2) (fun t => ep tg (slot n t)) t  ⊢ uf (fun t => τ (slot n t) = if t + 1 ≤ 3 * n then 3 else 2) (fun t => ep tg (slot n t)) (t + 1) x✝ = uf (fun t => σ (slot n t) = if t + 1 ≤ 3 * n then 3 else 2) (fun t => ep tg (slot n t)) (t + 1) x✝ -/ simp only [uf, ih (by omega), e' (slot n t) (by unfold slot; /-> ⊢ (if t + 1 ≤ 3 * n then 3 * n - (t + 1) else 6 * n - (t + 1)) < 3 * n -/ omg)]
  have b : eins n (UF n tg τ) = eins n (UF n tg σ) := by ext; rw [eins, a _ (by omega)]; /-> ⊢ (if UF n tg σ (3 * n - (x✝¹ + 1)) x✝ = UF n tg σ (3 * n - (x✝¹ + 1)) (x✝¹ / 3) then 1 else 0) = eins n (UF n tg σ) x✝¹ x✝ -/ rfl
  have c (I t) (m : t ∈ range (3 * n)) : row (VB p tg τ I d) t = row (VB p tg σ I d) t := by
    induction t using Nat.strong_induction_on with | _ t ih
    --> ih : ∀ m < t, m ∈ range (3 * n) → row (VB p tg τ I d) m = row (VB p tg σ I d) m
    rw [(VB_causal d).eq, (VB_causal d).eq, VB_causal d _ _ _ fun s l => ih s l (by simp at m ⊢; omega), VB, e t m]; /-> ⊢ (if σ t ≠ 3 then 0 else if I t (tg t - 1) = 1 then randint d t (29 - p) + 1 else (∑ e ∈ range t, row (VB p tg σ I d) e * (I t (tg e - 1) + (29 - p) * I t (e / 3))) % (30 - p)) = VB p tg σ I d t (row (VB p tg σ I d)) -/ rfl
  simp +contextual only [EDy, EDx, FF, CG, tdg, a _ le_rfl, b, c, e]
lemma sim_row {B : Draw → ℕ → (ℕ → ℕ) → ℕ} (c : ∀ d, Causal (B d)) (a : ∀ t < n, ∀ h, At t (B · t h)) : Sm 0 fun d t => if t < n then row (B d) t else 0 := by
  induction n with
  --> a : ∀ t < 0, ∀ (h : ℕ → ℕ), At t fun x => B x t h  ⊢ Sm 0 fun d t => if t < 0 then row (B d) t else 0
  | zero => exact .const 0
  | succ n ih =>
    --> ih : (∀ t < n, ∀ (h : ℕ → ℕ), At t fun x => B x t h) → Sm 0 fun d t => if t < n then row (B d) t else 0
    --> a : ∀ t < n + 1, ∀ (h : ℕ → ℕ), At t fun x => B x t h
    --> ⊢ Sm 0 fun d t => if t < n + 1 then row (B d) t else 0
    refine ((ih fun t l => a t (by omega)).bind (fun h d => update h n (B d n h)) fun _ => ((a n (by simp) _).map _).mono).of fun d => ?_
    --> d : Draw
    --> ⊢ (fun t => …) = update (fun t => if t < n then row (B d) t else 0) n (B d n fun t => if t < n then row (B d) t else 0)
    rw [← row.eq_def (B d) n]; clear * -; /-> ⊢ … = update … n (row (B d) n) -/ grind

lemma Gph.ends (g : Gph n tg) (l : t < 3 * n) (h : tg t ≠ 0) : t / 3 < n ∧ tg t - 1 < n ∧ t / 3 ≠ tg t - 1 ∧ ep tg t ∈ EG n tg := by
  have m : ep tg t ∈ EG n tg := mem_image_of_mem _ (by simp [*])
  obtain ⟨_, e⟩ := g.ht
  --> w✝ : ℕ → ℤ;  e : ∀ e ∈ EG n tg, w✝ e.2 = w✝ e.1 + 1
  exact ⟨by omega, mem_range.1 (g.inn _ m).2, fun k => by simpa [ep, k] using e _ m, m⟩
variable [Hyp] (p2 : p < 2) (f2 : f < 2) (g : Gph n tg)
include g in
lemma Gph.rest (l : t < 3 * n) (h : einc tg t k ≠ 0) : MS (rest f n tg τ t k) ≤ 5 ∧ rest f n tg τ t k < 2561 := by
  have i (e) (l : e < 3 * n) : einc tg e k = 0 ∨ einc tg e k = 1 ∧ k < n := by
    by_cases z : tg e = 0; /-> z : tg e = 0 -/ exact .inl (if_pos z)
    --> z : ¬tg e = 0
    obtain ⟨_, _, _, -⟩ := g.ends l z; unfold einc; /-> left✝² : e / 3 < n;  left✝¹ : tg e - 1 < n;  left✝ : e / 3 ≠ tg e - 1  ⊢ (if tg e = 0 then 0 else (if e / 3 = k then 1 else 0) + if tg e - 1 = k then 1 else 0) = 0 ∨ (if tg e = 0 then 0 else (if e / 3 = k then 1 else 0) + if tg e - 1 = k then 1 else 0) = 1 ∧ k < n -/ omg
  have d := (g.edg k).trans_le (g.dg k ((i t l).resolve_left h).2)
  --> d : P.edg n tg k ≤ 6
  rw [P.edg, ← add_sum_erase _ _ (mem_range.2 l)] at d
  --> d : einc tg t k + ∑ x ∈ (range (3 * n)).erase t, einc tg x k ≤ 6
  have this (c : ℕ → ℕ) (S) (s : S ⊆ range (3 * n)) (l : ∑ e ∈ S, einc tg e k ≤ 5) :
      MS (∑ e ∈ S, einc tg e k * w5 (c e)) ≤ ∑ e ∈ S, einc tg e k ∧ ∑ e ∈ S, einc tg e k * w5 (c e) ≤ 512 * ∑ e ∈ S, einc tg e k := by
    induction S using Finset.induction with
    --> s : ∅ ⊆ range (3 * n);  l : ∑ e ∈ ∅, einc tg e k ≤ 5
    --> ⊢ MS (∑ e ∈ ∅, einc tg e k * w5 (c e)) ≤ ∑ e ∈ ∅, einc tg e k ∧ ∑ e ∈ ∅, einc tg e k * w5 (c e) ≤ 512 * ∑ e ∈ ∅, einc tg e k
    | empty => simp [f_MS.1]
    | insert e S n ih =>
      --> g : Gph n✝ tg;  l✝ : t < 3 * n✝;  i : ∀ e < 3 * n✝, einc tg e k = 0 ∨ einc tg e k = 1 ∧ k < n✝
      --> d : einc tg t k + ∑ x ∈ (range (3 * n✝)).erase t, einc tg x k ≤ 6;  e : ℕ;  n : e ∉ S
      --> ih : S ⊆ range (3 * n✝) → ∑ e ∈ S, einc tg e k ≤ 5 → MS (∑ e ∈ S, einc tg e k * w5 (c e)) ≤ ∑ e ∈ S, einc tg e k ∧ ∑ e ∈ S, einc tg e k * w5 (c e) ≤ 512 * ∑ e ∈ S, einc tg e k
      --> s : insert e S ⊆ range (3 * n✝);  l : ∑ e ∈ insert e S, einc tg e k ≤ 5
      --> ⊢ MS (∑ e ∈ insert e S, einc tg e k * w5 (c e)) ≤ ∑ e ∈ insert e S, einc tg e k ∧ ∑ e ∈ insert e S, einc tg e k * w5 (c e) ≤ 512 * ∑ e ∈ insert e S, einc tg e k
      simp only [sum_insert n, insert_subset_iff, mem_range, add_comm _ (S.sum _)] at l s ⊢
      --> l : ∑ e ∈ S, einc tg e k + einc tg e k ≤ 5;  s : e < 3 * n✝ ∧ S ⊆ range (3 * n✝)
      --> ⊢ MS (∑ e ∈ S, einc tg e k * w5 (c e) + einc tg e k * w5 (c e)) ≤ ∑ e ∈ S, einc tg e k + einc tg e k ∧ ∑ e ∈ S, einc tg e k * w5 (c e) + einc tg e k * w5 (c e) ≤ 512 * (∑ e ∈ S, einc tg e k + einc tg e k)
      have := ih s.2 (by omega)
      --> this : MS (∑ e ∈ S, einc tg e k * w5 (c e)) ≤ ∑ e ∈ S, einc tg e k ∧ ∑ e ∈ S, einc tg e k * w5 (c e) ≤ 512 * ∑ e ∈ S, einc tg e k
      have := f_MS.2 (∑ e ∈ S, einc tg e k * w5 (c e)) (by omega) (min 5 (c e)) (by omega)
      --> this : MS (∑ e ∈ S, einc tg e k * w5 (c e) + w5 (min 5 (c e))) ≤ MS (∑ e ∈ S, einc tg e k * w5 (c e)) + 1
      obtain ⟨a, b⟩ : w5 (min 5 (c e)) = w5 (c e) ∧ w5 (c e) ≤ 512 := by clear * -; unfold w5; /-> n : ℕ  ⊢ ((if min 5 (c e) < 2 then 0 else if min 5 (c e) = 2 then 1 else if min 5 (c e) = 3 then 8 else if min 5 (c e) = 4 then 64 else 512) = if c e < 2 then 0 else if c e = 2 then 1 else if c e = 3 then 8 else if c e = 4 then 64 else 512) ∧ (if c e < 2 then 0 else if c e = 2 then 1 else if c e = 3 then 8 else if c e = 4 then 64 else 512) ≤ 512 -/ omg
      rw [a] at this; /-> this : MS (∑ e ∈ S, einc tg e k * w5 (c e) + w5 (c e)) ≤ MS (∑ e ∈ S, einc tg e k * w5 (c e)) + 1 -/ obtain h | ⟨h, -⟩ := i e s.1 <;> simp [h] <;> omega
  have := this (fun e => if e < t then τ e else est f n tg e) _ (erase_subset t _) (by omega)
  --> this : MS (∑ e ∈ (range (3 * n)).erase t, einc tg e k * w5 (if e < t then τ e else est f n tg e)) ≤ ∑ e ∈ (range (3 * n)).erase t, einc tg e k ∧ ∑ e ∈ (range (3 * n)).erase t, einc tg e k * w5 (if e < t then τ e else est f n tg e) ≤ 512 * ∑ e ∈ (range (3 * n)).erase t, einc tg e k
  rw [P.rest, ← sum_erase (a := t) _ (by simp), sum_congr rfl fun e m => ite_eq_right_iff.2 (by simp +contextual [ne_of_mem_erase m])]; /-> ⊢ MS (∑ x ∈ (range (3 * n)).erase t, einc tg x k * w5 (if x < t then τ x else est f n tg x)) ≤ 5 ∧ ∑ x ∈ (range (3 * n)).erase t, einc tg x k * w5 (if x < t then τ x else est f n tg x) < 2561 -/ omega
include p2 f2
lemma pick3_law {s a b} (t) (hs : s = 4 ∨ s = 5) (ha : MS a ≤ 5 ∧ a < 2561) (hb : MS b ≤ 5 ∧ b < 2561) : At t (fun d => pk3 p f s a b t d) ∧
    ∀ c < 3, HS p f (a + w5 s) * HS p f (b + w5 s) * Ev (fun d => ind (pk3 p f s a b t d = c + 1)) =
      ind (s = 4 → c ≠ 0) * (HS p f (a + w5 (c + 1)) * HS p f (b + w5 (c + 1))) := by
  have H := f_HS p p2 f f2
  --> H : ∀ c < 3073, 0 ≤ HS p f c ∧ (5 < MS c ∨ HS p f (c + 1) ^ 2 + HS p f (c + 8) ^ 2 ≤ HS p f (c + 64) ^ 2 ∧ HS p f c ^ 2 + HS p f (c + 1) ^ 2 + HS p f (c + 8) ^ 2 ≤ HS p f (c + 512) ^ 2)
  refine ⟨(at_ran t _).map fun u => ite _ 3 (if u < _ then 3 else if u - _ < _ then 2 else if u - _ - _ < _ then 1 else 0), fun c l => ?_⟩
  --> c : ℕ;  l : c < 3
  by_cases z : p + w5 s = 64
  --> z : p + w5 s = 64
  · obtain ⟨rfl, rfl⟩ : p = 0 ∧ s = 4 := by clear * - p2 hs z; revert z; unfold w5; /-> ⊢ (p + if s < 2 then 0 else if s = 2 then 1 else if s = 3 then 8 else if s = 4 then 64 else 512) = 64 → p = 0 ∧ s = 4 -/ omg
    --> ⊢ (HS 0 f (a + w5 4) * HS 0 f (b + w5 4) * Ev fun d => ind (pk3 0 f 4 a b t d = c + 1)) = ind (4 = 4 → c ≠ 0) * (HS 0 f (a + w5 (c + 1)) * HS 0 f (b + w5 (c + 1)))
    have this (a) (h : MS a ≤ 5 ∧ a < 2561) : HS 0 f (a + 8) = HS 0 f (a + 64) := by simp only [HS, ← add_assoc, (f_HZ f f2 a (by omega)).resolve_left h.1.not_gt]
    have k (a) (h : MS a ≤ 5 ∧ a < 2561) : HS 0 f (a + 1) = 0 := by simpa [this a h] using ((H a (by omega)).2.resolve_left h.1.not_gt).1
    interval_cases c <;> simp [pk3, w5, this, k, ha, hb]
  --> z : ¬p + w5 s = 64
  have A := (H a (by omega)).2.resolve_left (by omega)
  --> A : HS p f (a + 1) ^ 2 + HS p f (a + 8) ^ 2 ≤ HS p f (a + 64) ^ 2 ∧ HS p f a ^ 2 + HS p f (a + 1) ^ 2 + HS p f (a + 8) ^ 2 ≤ HS p f (a + 512) ^ 2
  have B := (H b (by omega)).2.resolve_left (by omega)
  --> B : HS p f (b + 1) ^ 2 + HS p f (b + 8) ^ 2 ≤ HS p f (b + 64) ^ 2 ∧ HS p f b ^ 2 + HS p f (b + 1) ^ 2 + HS p f (b + 8) ^ 2 ≤ HS p f (b + 512) ^ 2
  let W (x) := HZ (hx p f + a + x) * HZ (hx p f + b + x); let w (c) := if s = 4 ∧ c = 0 then 0 else W (w5 (c + 1))
  have e (x) : W x = 2 ^ 58 * (HS p f (a + x) * HS p f (b + x)) := by simp [W, HS, add_assoc]; /-> ⊢ ↑(HZ (hx p f + (a + x))) * ↑(HZ (hx p f + (b + x))) = 2 ^ 58 * (↑(HZ (hx p f + (a + x))) / 536870912 * (↑(HZ (hx p f + (b + x))) / 536870912)) -/ ring
  have k := npick_law (n := 3) (w := w) (N := W (w5 s)) ?_ (· + 1) t (ind <| · = c + 1) (by simp)
  --> k : (↑(W (w5 s)) * Ev fun d => ind (npick w (fun x => x + 1) 3 (randint d t (W (w5 s))) = c + 1)) = ∑ i ∈ range 3, ↑(w i) * ind (i + 1 = c + 1)
  · simp only [show ∀ d, npick w (· + 1) 3 (randint d t (W (w5 s))) = pk3 p f s a b t d from fun d => .trans (by rcases hs with rfl | rfl <;> krfl) (if_neg z).symm, e] at k
    --> k : (2 ^ 58 * (HS p f (a + w5 s) * HS p f (b + w5 s)) * Ev fun d => ind (pk3 p f s a b t d = c + 1)) = …
    rw [sum_eq_single_of_mem c (mem_range.2 l) (by simp +contextual)] at k
    --> k : … = ↑(w c) * ind (c + 1 = c + 1)
    by_cases h : s = 4 <;> by_cases i : c = 0 <;> simp [w, h, i, e, mul_assoc] at k ⊢ <;> exact k
  --> ⊢ ∑ i ∈ range 3, w i ≤ W (w5 s)
  have this (a b c x y z : ℝ) := sum_mul_sq_le_sq_mul_sq univ ![a, b, c] ![x, y, z]
  --> this : ∀ (a b c x y z : ℝ), (∑ i, ![a, b, c] i * ![x, y, z] i) ^ 2 ≤ (∑ i, ![a, b, c] i ^ 2) * ∑ i, ![x, y, z] i ^ 2
  simp [Fin.sum_univ_three] at this; rw [← Nat.cast_le (α := ℝ)]
  --> this : ∀ (a b c x y z : ℝ), (a * x + b * y + c * z) ^ 2 ≤ (a ^ 2 + b ^ 2 + c ^ 2) * (x ^ 2 + y ^ 2 + z ^ 2)
  --> ⊢ ↑(∑ i ∈ range 3, w i) ≤ ↑(W (w5 s))
  obtain rfl | rfl := hs <;> simp [sum_range_succ, w, w5, e, ← mul_add] <;> refine le_of_sq_le_sq ?_ (by unfold HS; positivity)
  --> z : ¬p + w5 4 = 64
  --> ⊢ (HS p f (a + 1) * HS p f (b + 1) + HS p f (a + 8) * HS p f (b + 8)) ^ 2 ≤ (HS p f (a + 64) * HS p f (b + 64)) ^ 2
  · grw [mul_pow, ← A.1, ← B.1]; /-> ⊢ … ≤ (HS p f (a + 1) ^ 2 + HS p f (a + 8) ^ 2) * (HS p f (b + 1) ^ 2 + HS p f (b + 8) ^ 2) -/ simpa using this 0 _ _ 0 _ _
  --> z : ¬p + w5 5 = 64
  --> ⊢ (HS p f a * HS p f b + HS p f (a + 1) * HS p f (b + 1) + HS p f (a + 8) * HS p f (b + 8)) ^ 2 ≤ (HS p f (a + 512) * HS p f (b + 512)) ^ 2
  · grw [mul_pow, ← A.2, ← B.2]; /-> ⊢ … ≤ (HS p f a ^ 2 + HS p f (a + 1) ^ 2 + HS p f (a + 8) ^ 2) * (HS p f b ^ 2 + HS p f (b + 1) ^ 2 + HS p f (b + 8) ^ 2) -/ apply this
include g
lemma Gph.pick (l : t < 3 * n) (h : tg t ≠ 0) : type_of% (pick3_law p2 f2 (s := est f n tg t) t (ite_eq_or_eq ..)
    (g.rest (f := f) (τ := τ) (k := t / 3) l (by simp [einc, h])) (g.rest (f := f) (τ := τ) (k := tg t - 1) l (by simp [einc, h]))) :=
  pick3_law p2 f2 t (ite_eq_or_eq ..) (g.rest l (by simp [einc, h])) (g.rest l (by simp [einc, h]))
lemma Gph.types (h : Typ n tg τ) : ED0 p f n tg * ∏ t ∈ range (3 * n), Ev (fun d => ind (TB p f n tg d t τ = τ t)) =
    ind (∀ t < 3 * n, tg t ≠ 0 → est f n tg t = 4 → τ t ≠ 1) * (pf p * ∏ k ∈ range n, HS p f (P.tdg n tg τ 2 k + 8 * P.tdg n tg τ 3 k)) := by
  refine .trans (by simp [ED0]) ((telescope (n := 3 * n) (fun t => ind (∀ s < t, tg s ≠ 0 → est f n tg s = 4 → τ s ≠ 1) * (pf p *
    ∏ k ∈ range n, HS p f (∑ e ∈ range (3 * n), einc tg e k * w5 (if e < t then τ e else est f n tg e))))
      (fun t => Ev fun d => ind (TB p f n tg d t τ = τ t)) fun t l => ?_).trans ?_); swap
  --> ⊢ ind (∀ s < 3 * n, tg s ≠ 0 → est f n tg s = 4 → τ s ≠ 1) * (↑(pf p) * ∏ k ∈ range n, HS p f (∑ e ∈ range (3 * n), einc tg e k * w5 (if e < 3 * n then τ e else est f n tg e))) = …
  · simp only [P.tdg, mul_sum, ← sum_add_distrib]; congr! 5 with k _ t l
    --> k : ℕ;  a✝ : k ∈ range n;  t : ℕ;  l : t ∈ range (3 * n)
    --> ⊢ einc tg t k * w5 (if t < 3 * n then τ t else est f n tg t) = (if τ t = 2 then einc tg t k else 0) + 8 * if τ t = 3 then einc tg t k else 0
    rw [mem_range] at l; obtain e | ⟨-, e | e⟩ := h t l <;> simp [l, e, w5, mul_comm 8]
  --> t : ℕ;  l : t < 3 * n
  --> ⊢ (ind (∀ s < t, tg s ≠ 0 → est f n tg s = 4 → τ s ≠ 1) * (↑(pf p) * ∏ k ∈ range n, HS p f (∑ e ∈ range (3 * n), einc tg e k * w5 (if e < t then τ e else est f n tg e))) * …) = ind (∀ s < t + 1, tg s ≠ 0 → est f n tg s = 4 → τ s ≠ 1) * (↑(pf p) * ∏ k ∈ range n, HS p f (∑ e ∈ range (3 * n), einc tg e k * w5 (if e < t + 1 then τ e else est f n tg e)))
  have e (s) (h : s = t ∨ s = t + 1) (k) : ∑ e ∈ range (3 * n), einc tg e k * w5 (if e < s then τ e else est f n tg e) =
      P.rest f n tg τ t k + einc tg t k * w5 (if t < s then τ t else est f n tg t) := by
    simp only [P.rest, ← sum_erase_add _ _ (mem_range.2 l), or_true, if_true, add_zero]
    --> ⊢ ∑ e ∈ (range (3 * n)).erase t, … + … = (∑ e ∈ (range (3 * n)).erase t, if einc tg e k = 0 ∨ e = t then 0 else einc tg e k * w5 (if e < t then τ e else est f n tg e)) + einc tg t k * w5 (if t < s then τ t else est f n tg t)
    congr! 2 with e m; have := ne_of_mem_erase m
    --> e : ℕ;  m : e ∈ (range (3 * n)).erase t;  this : e ≠ t
    --> ⊢ einc tg e k * w5 (if e < s then τ e else est f n tg e) = if einc tg e k = 0 ∨ e = t then 0 else einc tg e k * w5 (if e < t then τ e else est f n tg e)
    by_cases z : einc tg e k = 0 <;> simp [z, this, show e < s ↔ e < t by omega]
  simp only [e t (.inl rfl), e _ (.inr rfl), Nat.forall_lt_succ_right, ind_and, lt_irrefl, lt_add_one, if_true, if_false]
  --> ⊢ (… * (↑(pf p) * ∏ x ∈ range n, HS p f (P.rest f n tg τ t x + einc tg t x * w5 (est f n tg t))) * …) = ind (∀ s < t, …) * ind (tg t ≠ 0 → est f n tg t = 4 → τ t ≠ 1) * (↑(pf p) * ∏ x ∈ range n, HS p f (P.rest f n tg τ t x + einc tg t x * w5 (τ t)))
  have q : (if 0 < t then τ (t - 1) else 1) ≠ 0 := by have := h (t - 1) (by omega); /-> this : τ (t - 1) = 1 ∨ tg (t - 1) ≠ 0 ∧ (τ (t - 1) = 2 ∨ τ (t - 1) = 3) -/ omg
  by_cases z : tg t = 0
  --> z : tg t = 0
  · simp [TB, q, einc, z, (h t l).resolve_right (·.1 z)]
  --> z : ¬tg t = 0
  obtain ⟨a, b, c, -⟩ := g.ends l z
  --> a : t / 3 < n;  b : tg t - 1 < n;  c : t / 3 ≠ tg t - 1
  have e (r : ℕ → ℕ) (x) : ∏ k ∈ range n, HS p f (r k + einc tg t k * x) = (∏ k ∈ range n \ {t / 3, tg t - 1}, HS p f (r k)) * (HS p f (r (t / 3) + x) * HS p f (r (tg t - 1) + x)) := by
    rw [← prod_sdiff (s₁ := {t / 3, tg t - 1}) (by simp [insert_subset_iff, a, b]), prod_pair c]
    --> ⊢ (∏ x_1 ∈ range n \ {t / 3, tg t - 1}, HS p f (r x_1 + einc tg t x_1 * x)) * (HS p f (r (t / 3) + einc tg t (t / 3) * x) * HS p f (r (tg t - 1) + einc tg t (tg t - 1) * x)) = …
    exact congrArg₂ _ (prod_congr rfl fun k m => by simp at m; simp [einc, Ne.symm m.2.1, Ne.symm m.2.2]) (by simp [einc, z, c, c.symm])
  have := h t l
  --> this : τ t = 1 ∨ tg t ≠ 0 ∧ (τ t = 2 ∨ τ t = 3)
  obtain ⟨c, c3, k⟩ : ∃ c < 3, τ t = c + 1 := ⟨τ t - 1, by omega⟩
  simp only [e, TB, z, k, q, if_false, ne_eq, not_false_iff, true_implies, Nat.add_eq_right]
  rw [mul_assoc, mul_assoc, mul_assoc, (g.pick p2 f2 l z).2 c c3]; ring
lemma Gph.mean1 (h : Typ n tg τ) : Sm 0 (EDy p f n tg τ) ∧ (∀ d, EDy p f n tg τ d ∈ Set.Icc 0 1) ∧ ∀ A B, TG n tg τ 2 = A → TG n tg τ 3 = B →
    pf p * (∏ k ∈ range n, HS p f (P.tdg n tg τ 2 k + 8 * P.tdg n tg τ 3 k)) * Ev (EDy p f n tg τ) =
      ind (Conn {k ∈ range n | deg (EG n tg) k ≠ 0} (A ∪ B)) * ind (∀ k < n, deg A k + deg B k ≠ 1 ∧ deg A k + deg B k + f ≠ 0) *
      ((Mp p).a ^ #A * (Mp p).b ^ #B * ((∏ k ∈ range n, (Mp p).site (deg A k) (deg B k) fun _ => 1) * NF (29 - p + 1) (range n) B 0)) := by
  obtain ⟨a, b⟩ := g.flows (m := 29 - p + 1) h p2 (by omega)
  --> a : Sm 0 fun d => FF p n tg τ (eins n (UF n tg τ)) (row (VB p tg τ (eins n (UF n tg τ)) d))
  --> b : (Ev fun d => FF p n tg τ (eins n (UF n tg τ)) (row (VB p tg τ (eins n (UF n tg τ)) d))) = NF (29 - p + 1) (range n) (TG n tg τ 3) 0
  unfold EDy; simp only [EDx, mins_ne.2 fun t l => show τ t ≠ 0 by have := h t l; omega, if_false]
  refine ⟨a.map (· * _ / _), fun _ => g.bound p2 f2 h _, ?_⟩
  --> ⊢ ∀ (A B : Finset (ℕ × ℕ)), TG n tg τ 2 = A → TG n tg τ 3 = B → (… * Ev fun d => FF p n tg τ (eins n (UF n tg τ)) (row (VB p tg τ (eins n (UF n tg τ)) d)) * CG p f n tg τ (UF n tg τ) / ↑(pf p)) = …
  rintro _ _ rfl rfl
  --> ⊢ … = ind (Conn … (TG n tg τ 2 ∪ TG n tg τ 3)) * ind (∀ k < n, deg (TG n tg τ 2) k + deg (TG n tg τ 3) k ≠ 1 ∧ deg (TG n tg τ 2) k + deg (TG n tg τ 3) k + f ≠ 0) * ((Mp p).a ^ #(TG n tg τ 2) * (Mp p).b ^ #(TG n tg τ 3) * ((∏ k ∈ range n, (Mp p).site (deg (TG n tg τ 2) k) (deg (TG n tg τ 3) k) fun x => 1) * NF (29 - p + 1) (range n) (TG n tg τ 3) 0))
  have e := prod_congr rfl fun k l => (GR_ok p2 f2 (g.tdg6 (τ := τ) (k := k) l)).2.2
  --> e : ∏ k ∈ range n, HS p f (P.tdg n tg τ 2 k + 8 * P.tdg n tg τ 3 k) * GR p f (P.tdg n tg τ 2 k) (P.tdg n tg τ 3 k) = ∏ k ∈ range n, ind (P.tdg n tg τ 3 k ≠ 1) * ind (P.tdg n tg τ 2 k + P.tdg n tg τ 3 k ≠ 1 ∧ P.tdg n tg τ 2 k + P.tdg n tg τ 3 k + f ≠ 0) * (√(Mp p).a ^ P.tdg n tg τ 2 k * √(Mp p).b ^ P.tdg n tg τ 3 k * (Mp p).site (P.tdg n tg τ 2 k) (P.tdg n tg τ 3 k) fun x => 1)
  have : (pf p : ℝ) ≠ 0 := by unfold pf; /-> ⊢ ↑(if p = 0 then 29 else 1) ≠ 0 -/ split_ifs <;> simp
  simp only [div_eq_mul_inv, Ev_mulc, b, CG]
  rw [show (Nat.cast (∏ k ∈ range n, _) : ℝ) = ind (Conn {k ∈ range n | deg (EG n tg) k ≠ 0} (TG n tg τ 2 ∪ TG n tg τ 3)) by
    push_cast; simp only [← ind_eq, prod_ind, g.edg, UF_iff, Conn]; congr 1; clear * -; /-> ⊢ (∀ i ∈ range n, ∀ i_1 ∈ range n, deg (EG n tg) i = 0 ∨ deg (EG n tg) i_1 = 0 ∨ Lk (TG n tg τ 2 ∪ TG n tg τ 3) i i_1) = ∀ x ∈ {k ∈ range n | deg (EG n tg) k ≠ 0}, ∀ y ∈ {k ∈ range n | deg (EG n tg) k ≠ 0}, Lk (TG n tg τ 2 ∪ TG n tg τ 3) x y -/ grind]
  simp only [g.tdg h, prod_mul_distrib, prod_ind, mem_range, Nat.reduceAdd, prod_sqrt (g.inn.mono (h.le _)), (Mp_ok p2).a0, (Mp_ok p2).b0] at e ⊢
  by_cases z : NF (29 - p + 1) (range n) (TG n tg τ 3) 0 = 0; /-> z : NF (29 - p + 1) (range n) (TG n tg τ 3) 0 = 0  ⊢ (long) -/ simp [z]
  --> z : ¬NF (29 - p + 1) (range n) (TG n tg τ 3) 0 = 0  ⊢ (long)
  rw [ind_pos fun k l d => z ((flow_formula (g.inn.mono (h.le 1))).symm.trans <| (Zm.PK CC_comm (by simp [← mul_sum]) _).zero (mem_range.2 l) d)] at e
  --> e : (∏ x ∈ range n, HS p f (deg (TG n tg τ 2) x + 8 * deg (TG n tg τ 3) x)) * ∏ x ∈ range n, GR p f (deg (TG n tg τ 2) x) (deg (TG n tg τ 3) x) = 1 * ind (∀ i < n, deg (TG n tg τ 2) i + deg (TG n tg τ 3) i ≠ 1 ∧ deg (TG n tg τ 2) i + deg (TG n tg τ 3) i + f ≠ 0) * ((Mp p).a ^ #(TG n tg τ 2) * (Mp p).b ^ #(TG n tg τ 3) * ∏ x ∈ range n, (Mp p).site (deg (TG n tg τ 2) x) (deg (TG n tg τ 3) x) fun x => 1)
  --> ⊢ (long)
  generalize ind (Conn ..) = c; field_simp; /-> c : ℝ  ⊢ (∏ x ∈ range n, HS p f (deg (TG n tg τ 2) x + 8 * deg (TG n tg τ 3) x)) * c * ∏ x ∈ range n, GR p f (deg (TG n tg τ 2) x) (deg (TG n tg τ 3) x) = c * … * (Mp p).a ^ #(TG n tg τ 2) * (Mp p).b ^ #(TG n tg τ 3) * ∏ k ∈ range n, … -/ linear_combination c * e

theorem Gph.mean : Sm 0 (ED1 p f n tg) ∧ (∀ d, ED1 p f n tg d ∈ Set.Icc 0 1) ∧ ED0 p f n tg * Ev (ED1 p f n tg) = ∑ G ∈ (EG n tg).powerset,
    ind (if f = 1 then G = EG n tg else ∀ k < n, deg G k ≠ 0) * ind (Conn {k ∈ range n | deg (EG n tg) k ≠ 0} G) * wG (Mp p).mu (Mp p).k (range n) G := by
  have A (t) (l : t < 3 * n) (τ) : At t (TB p f n tg · t τ) := by
    by_cases z : tg t = 0 <;> simp only [TB, z, if_true, if_false, Sim.const]
    --> z : ¬tg t = 0
    --> ⊢ At t fun x => if (if 0 < t then τ (t - 1) else 1) = 0 then 0 else pk3 p f (est f n tg t) (P.rest f n tg τ t (t / 3)) (P.rest f n tg τ t (tg t - 1)) t x
    exact (g.pick p2 f2 l z).1.map (ite _ 0)
  have ty (d τ) (e : ∀ t, τ t = TB p f n tg d t τ) : Typ n tg τ ∨ EDy p f n tg τ = fun _ => 0 := by
    refine or_iff_not_imp_right.2 fun h t l => ?_
    --> h : ¬EDy p f n tg τ = fun x => 0;  t : ℕ;  l : t < 3 * n  ⊢ τ t = 1 ∨ tg t ≠ 0 ∧ (τ t = 2 ∨ τ t = 3)
    have := mins_ne.1 (fun z => h (funext fun _ => if_pos z)) t l
    --> this : τ t ≠ 0
    rw [e, TB] at this ⊢; unfold pk3 pick3 at *; clear * - this; grind
  --> ty : ∀ (d : Draw) (τ : ℕ → ℕ), (∀ (t : ℕ), τ t = TB p f n tg d t τ) → Typ n tg τ ∨ EDy p f n tg τ = fun x => 0
  have B (d) : Sm 0 (EDy p f n tg (row (TB p f n tg d))) ∧ ∀ e, EDy p f n tg (row (TB p f n tg d)) e ∈ Set.Icc 0 1 := by
    obtain h | h := ty d _ (TB_causal d).eq; exact (g.mean1 p2 f2 h).imp_right (·.1); /-> h : EDy p f n tg (row (TB p f n tg d)) = fun x => 0 -/ simp [h, Sim.const]
  have e (τ : ℕ → ℕ) (d) : EDy p f n tg (fun t => if t < 3 * n then τ t else 0) d = EDy p f n tg τ d := EDy_dep d _ _ (by simp +contextual)
  have S := sim_row TB_causal A
  --> S : Sm 0 fun d t => if t < 3 * n then row (TB p f n tg d) t else 0
  refine ⟨((S.pt 0).mono.bind (fun τ d => EDy p f n tg τ (part d 1)) fun _ => ((B _).1.pt 1).mono.of fun _ => e ..).of fun _ => (e ..).symm, fun _ => (B _).2 _, ?_⟩
  --> ⊢ ED0 p f n tg * Ev (ED1 p f n tg) = ∑ G ∈ (EG n tg).powerset, ind (if f = 1 then G = EG n tg else ∀ k < n, deg G k ≠ 0) * ind (Conn ({k ∈ range n | deg (EG n tg) k ≠ 0}) G) * wG (Mp p).mu (Mp p).k (range n) G
  have := ((S.pt 0).ev_bind (fun τ d => EDy p f n tg τ (part d 1)) fun _ => ((B _).1.pt 1).of fun _ => e ..).trans (S.ev_pt 0 fun τ => Ev fun d => EDy p f n tg τ (part d 1))
  --> this : (Ev fun d => EDy p f n tg (fun t => if t < 3 * n then row (TB p f n tg (part d 0)) t else 0) (part d 1)) = Ev fun d => Ev fun d_1 => EDy p f n tg (fun t => if t < 3 * n then row (TB p f n tg d) t else 0) (part d_1 1)
  simp only [e, fun d => (B d).1.ev_pt 1 fun x => x] at this
  --> this : (Ev fun d => EDy p f n tg (row (TB p f n tg (part d 0))) (part d 1)) = Ev fun d => Ev fun d_1 => EDy p f n tg (row (TB p f n tg d)) d_1
  let τ (i : Σ _ : Finset (ℕ × ℕ), Finset (ℕ × ℕ)) (t) := if tg t = 0 then 1 else if ep tg t ∈ i.2 then 2 else if ep tg t ∈ i.1 then 3 else 1
  have T (i) : Typ n tg (τ i) := fun t _ => by unfold τ; /-> i : (_ : Finset (ℕ × ℕ)) × Finset (ℕ × ℕ);  t : ℕ;  x✝ : t < 3 * n  ⊢ (if tg t = 0 then 1 else if ep tg t ∈ i.snd then 2 else if ep tg t ∈ i.fst then 3 else 1) = 1 ∨ tg t ≠ 0 ∧ ((if tg t = 0 then 1 else if ep tg t ∈ i.snd then 2 else if ep tg t ∈ i.fst then 3 else 1) = 2 ∨ (if tg t = 0 then 1 else if ep tg t ∈ i.snd then 2 else if ep tg t ∈ i.fst then 3 else 1) = 3) -/ omg
  have U (i) (m : i ∈ (EG n tg).powerset.sigma powerset) : TG n tg (τ i) 2 = i.2 ∧ TG n tg (τ i) 3 = i.1 \ i.2 ∧ i.2 ⊆ i.1 := by
    simp only [mem_sigma, mem_powerset, EG, subset_iff, mem_image] at m; simp only [TG, Finset.ext_iff, mem_image, mem_filter]; clear * - m; /-> m : (∀ ⦃x : ℕ × ℕ⦄, x ∈ i.fst → ∃ a ∈ {t ∈ range (3 * n) | tg t ≠ 0}, ep tg a = x) ∧ ∀ ⦃x : ℕ × ℕ⦄, x ∈ i.snd → x ∈ i.fst  ⊢ (∀ (a : ℕ × ℕ), (∃ a_1, (a_1 ∈ range (3 * n) ∧ τ i a_1 = 2) ∧ ep tg a_1 = a) ↔ a ∈ i.snd) ∧ (∀ (a : ℕ × ℕ), (∃ a_1, (a_1 ∈ range (3 * n) ∧ τ i a_1 = 3) ∧ ep tg a_1 = a) ↔ a ∈ i.fst \ i.snd) ∧ i.snd ⊆ i.fst -/ grind
  unfold ED1; rw [this, (path_sum TB_causal A (Ψ := fun τ => Ev (EDy p f n tg τ)) (fun _ _ e => Ev_congr (EDy_dep · _ _ e)) ((EG n tg).powerset.sigma powerset) τ ?_ ?_).2]
  rotate_left
  --> ⊢ ∀ i ∈ (EG n tg).powerset.sigma powerset, ∀ j ∈ (EG n tg).powerset.sigma powerset, (∀ t < 3 * n, τ i t = τ j t) → i = j
  · intro i a j b e
    --> i : (_ : Finset (ℕ × ℕ)) × Finset (ℕ × ℕ);  a : i ∈ (EG n tg).powerset.sigma powerset
    --> j : (_ : Finset (ℕ × ℕ)) × Finset (ℕ × ℕ);  b : j ∈ (EG n tg).powerset.sigma powerset
    --> e : ∀ t < 3 * n, τ i t = τ j t
    have e (c) : TG n tg (τ i) c = TG n tg (τ j) c := congrArg _ (filter_congr (by simp +contextual [e]))
    have a := U i a; have b := U j b; rw [e, e, b.1, b.2.1] at a
    --> a : j.snd = i.snd ∧ j.fst \ j.snd = i.fst \ i.snd ∧ i.snd ⊆ i.fst
    --> b : TG n tg (τ j) 2 = j.snd ∧ TG n tg (τ j) 3 = j.fst \ j.snd ∧ j.snd ⊆ j.fst
    exact Sigma.ext (by rw [← sdiff_union_of_subset a.2.2, ← a.2.1, ← a.1, sdiff_union_of_subset b.2.2]) (by rw [a.1])
  --> ⊢ ∀ (d : Draw) (T : ℕ → ℕ), (∀ (t : ℕ), T t = TB p f n tg d t T) → Ev (EDy p f n tg T) ≠ 0 → ∃ i ∈ (EG n tg).powerset.sigma powerset, ∀ t < 3 * n, T t = τ i t
  · intro d σ e z
    --> d : Draw;  σ : ℕ → ℕ;  e : ∀ (t : ℕ), σ t = TB p f n tg d t σ;  z : Ev (EDy p f n tg σ) ≠ 0
    --> ⊢ ∃ i ∈ (EG n tg).powerset.sigma powerset, ∀ t < 3 * n, σ t = τ i t
    have h := (ty d σ e).resolve_right fun h => z (by simp [h])
    --> h : Typ n tg σ
    refine ⟨⟨TG n tg σ 2 ∪ TG n tg σ 3, TG n tg σ 2⟩, mem_sigma.2 ⟨mem_powerset.2 (union_subset (h.le 0) (h.le 1)), mem_powerset.2 subset_union_left⟩, fun t l => ?_⟩
    --> t : ℕ;  l : t < 3 * n  ⊢ σ t = τ ⟨TG n tg σ 2 ∪ TG n tg σ 3, TG n tg σ 2⟩ t
    have := h t l
    --> this : σ t = 1 ∨ tg t ≠ 0 ∧ (σ t = 2 ∨ σ t = 3)
    by_cases z : tg t = 0 <;> simp only [τ, z, if_true, if_false]; /-> z : tg t = 0  ⊢ σ t = 1 -/ omega
    --> z : ¬tg t = 0
    --> ⊢ σ t = if ep tg t ∈ TG n tg σ 2 then 2 else if ep tg t ∈ TG n tg σ 2 ∪ TG n tg σ 3 then 3 else 1
    simp [TG, fun c => mem_image_of_injOn (x := t) g.inj (h.sub c) (by simp [l, z]), l, -mem_image]; /-> ⊢ σ t = if σ t = 2 then 2 else if σ t = 2 ∨ σ t = 3 then 3 else 1 -/ omg
  --> ⊢ ED0 p f n tg * ∑ i ∈ (EG n tg).powerset.sigma powerset, (∏ t ∈ range (3 * n), Ev fun d => ind (TB p f n tg d t (τ i) = τ i t)) * Ev (EDy p f n tg (τ i)) = …
  rw [mul_sum, sum_sigma]; refine sum_congr rfl fun G m => ?_
  --> G : Finset (ℕ × ℕ);  m : G ∈ (EG n tg).powerset
  --> ⊢ ∑ s ∈ G.powerset, ED0 p f n tg * ((∏ t ∈ range (3 * n), Ev fun d => ind (TB p f n tg d t (τ ⟨G, s⟩) = τ ⟨G, s⟩ t)) * Ev (EDy p f n tg (τ ⟨G, s⟩))) = …
  have s := mem_powerset.1 m
  --> s : G ⊆ EG n tg
  have X := (Mp p).expand (g.inn.mono s) fun _ _ => 1
  --> X : (Ex (fun x => (Mp p).mu) (range n) fun σ => (∏ x ∈ range n, 1) * PK (fun x1 x2 => (Mp p).k x1 x2 - 1) G σ) = ∑ G' ∈ G.powerset, (Mp p).a ^ #G' * (Mp p).b ^ #(G \ G') * ((∏ x ∈ range n, (Mp p).site (deg G' x) (deg (G \ G') x) fun x => 1) * NF (29 - p + 1) (range n) (G \ G') 0)
  simp only [prod_const_one, one_mul] at X
  --> X : (Ex (fun x => (Mp p).mu) (range n) fun σ => …) = …
  trans ind ((∀ t < 3 * n, tg t ≠ 0 → est f n tg t = 4 → ep tg t ∈ G) ∧ ∀ k < n, deg G k ≠ 1 ∧ deg G k + f ≠ 0) * ind (Conn {k ∈ range n | deg (EG n tg) k ≠ 0} G) * wG (Mp p).mu (Mp p).k (range n) G
  --> ⊢ … = ind ((∀ t < 3 * n, tg t ≠ 0 → est f n tg t = 4 → ep tg t ∈ G) ∧ ∀ k < n, deg G k ≠ 1 ∧ deg G k + f ≠ 0) * … * wG (Mp p).mu (Mp p).k (range n) G
  · rw [wG, X, mul_sum]; refine sum_congr rfl fun A a => ?_
    --> A : Finset (ℕ × ℕ);  a : A ∈ G.powerset
    --> ⊢ ED0 p f n tg * ((∏ t ∈ range (3 * n), Ev fun d => ind (TB p f n tg d t (τ ⟨G, A⟩) = τ ⟨G, A⟩ t)) * Ev (EDy p f n tg (τ ⟨G, A⟩))) = … * ((Mp p).a ^ #A * (Mp p).b ^ #(G \ A) * ((∏ x ∈ range n, (Mp p).site (deg A x) (deg (G \ A) x) fun x => 1) * NF (29 - p + 1) (range n) (G \ A) 0))
    obtain ⟨a, b, c : A ⊆ G⟩ := U ⟨G, A⟩ (mem_sigma.2 ⟨m, a⟩)
    --> a : TG n tg (τ ⟨G, A⟩) 2 = ⟨G, A⟩.snd;  b : TG n tg (τ ⟨G, A⟩) 3 = ⟨G, A⟩.fst \ ⟨G, A⟩.snd;  c : A ⊆ G
    have d (k) : deg A k + deg (G \ A) k = deg G k := (add_comm ..).trans (sum_sdiff c)
    rw [← mul_assoc, g.types p2 f2 (T _), mul_assoc, (g.mean1 p2 f2 (T _)).2.2 _ _ a b]
    simp only [d, union_sdiff_of_subset c, ind_and, ← mul_assoc]; rw [mul_right_comm (ind _) (ind _) (ind _)]; congr! 7; clear * - c; /-> ⊢ (∀ t < 3 * n, tg t ≠ 0 → est f n tg t = 4 → τ ⟨G, A⟩ t ≠ 1) ↔ ∀ t < 3 * n, … -/ grind
  --> ⊢ ind ((∀ t < 3 * n, tg t ≠ 0 → est f n tg t = 4 → ep tg t ∈ G) ∧ ∀ k < n, deg G k ≠ 1 ∧ deg G k + f ≠ 0) * … * wG (Mp p).mu (Mp p).k (range n) G = ind (if f = 1 then G = EG n tg else ∀ k < n, deg G k ≠ 0) * ind (Conn ({k ∈ range n | deg (EG n tg) k ≠ 0}) G) * wG (Mp p).mu (Mp p).k (range n) G
  by_cases z : wG (Mp p).mu (Mp p).k (range n) G = 0; /-> z : wG (Mp p).mu (Mp p).k (range n) G = 0 -/ simp [z]
  --> z : ¬wG (Mp p).mu (Mp p).k (range n) G = 0
  have d (k) (l : k < n) := mt ((Mp_ok p2).wG_zero (mem_range.2 l)) z
  --> d : ∀ k < n, ¬deg G k = 1
  congr 3; clear * - d s g f2; ext; interval_cases f <;> simp +contextual [d, est]; swap
  --> f2 : 1 < 2  ⊢ (∀ t < 3 * n, ¬tg t = 0 → ep tg t ∈ G) ↔ G = EG n tg
  · rw [Subset.antisymm_iff, and_iff_right s, EG, image_subset_iff]; /-> ⊢ (∀ t < 3 * n, ¬tg t = 0 → ep tg t ∈ G) ↔ ∀ x ∈ {t ∈ range (3 * n) | tg t ≠ 0}, ep tg x ∈ G -/ simp
  --> f2 : 0 < 2
  --> ⊢ (∀ k < n, ¬deg G k = 0) → ∀ t < 3 * n, ¬tg t = 0 → (2 < P.edg n tg (t / 3) → P.edg n tg (tg t - 1) ≤ 2) → ep tg t ∈ G
  intro h t l z e; by_contra c
  --> h : ∀ k < n, ¬deg G k = 0;  t : ℕ;  l : t < 3 * n;  z : ¬tg t = 0
  --> e : 2 < P.edg n tg (t / 3) → P.edg n tg (tg t - 1) ≤ 2;  c : ep tg t ∉ G  ⊢ False
  obtain ⟨a, b, -, m⟩ := g.ends l z
  --> a : t / 3 < n;  b : tg t - 1 < n;  m : ep tg t ∈ EG n tg
  have this (k) := (sum_insert c).ge.trans (deg_mono (insert_subset m s) k)
  --> this : ∀ (k : ℕ), ((if (ep tg t).1 = k then 1 else 0) + if (ep tg t).2 = k then 1 else 0) + ∑ x ∈ G, ((if x.1 = k then 1 else 0) + if x.2 = k then 1 else 0) ≤ deg (EG n tg) k
  simp only [← deg.eq_1, ep, ← g.edg] at this; /-> this : ∀ (k : ℕ), ((if t / 3 = k then 1 else 0) + if tg t - 1 = k then 1 else 0) + deg G k ≤ P.edg n tg k -/ grind

omit p2 f2 g
def rX (X : ℕ → Site) (k l : ℕ) : Prop := adj (X k) (X l)
lemma gph_of {X : ℕ → Site} (w : ℕ → Fin 3 → Prop) (inj : ∀ k < n, ∀ l < n, X k = X l → k = l)
    (a : ∀ t < 3 * n, ∀ l, tg t = l + 1 ↔ l < n ∧ w (t / 3) (.ofNat 3 t) ∧ X l = X (t / 3) + ee (.ofNat 3 t)) :
    Gph n tg ∧ ∀ e, e ∈ EG n tg ↔ e.1 < n ∧ e.2 < n ∧ ∃ i, w e.1 i ∧ X e.2 = X e.1 + ee i := by
  have b (t l) (z : tg t ≠ 0) := (a t l (tg t - 1)).1 (by omega)
  --> b : ∀ t < 3 * n, tg t ≠ 0 → tg t - 1 < n ∧ w (t / 3) (Fin.ofNat 3 t) ∧ X (tg t - 1) = X (t / 3) + ee (Fin.ofNat 3 t)
  have e (e) : e ∈ EG n tg ↔ e.1 < n ∧ e.2 < n ∧ ∃ i : Fin 3, w e.1 i ∧ X e.2 = X e.1 + ee i := by
    simp only [EG, mem_image, mem_filter, mem_range, ep]; refine ⟨?_, fun ⟨p, q, i, r⟩ => ⟨3 * e.1 + i, ?_⟩⟩
    --> ⊢ (∃ a, (a < 3 * n ∧ tg a ≠ 0) ∧ (a / 3, tg a - 1) = e) → …
    · rintro ⟨t, ⟨l, z⟩, rfl⟩; /-> t : ℕ;  l : t < 3 * n;  z : tg t ≠ 0  ⊢ (t / 3, tg t - 1).1 < n ∧ (t / 3, tg t - 1).2 < n ∧ ∃ i, w (t / 3, tg t - 1).1 i ∧ X (t / 3, tg t - 1).2 = X (t / 3, tg t - 1).1 + ee i -/ exact ⟨by omega, (b t l z).1, .ofNat 3 t, (b t l z).2⟩
    --> x✝ : e.1 < n ∧ e.2 < n ∧ ∃ i, w e.1 i ∧ X e.2 = X e.1 + ee i;  p : e.1 < n;  q : e.2 < n;  i : Fin 3
    --> r : w e.1 i ∧ X e.2 = X e.1 + ee i
    --> ⊢ (3 * e.1 + ↑i < 3 * n ∧ tg (3 * e.1 + ↑i) ≠ 0) ∧ ((3 * e.1 + ↑i) / 3, tg (3 * e.1 + ↑i) - 1) = e
    have k : (3 * e.1 + i) / 3 = e.1 := by omega
    rw [(a _ (by omega) e.2).2 (by simpa [k, q, Fin.ofNat, Nat.mod_eq_of_lt] using r), k]; simp; /-> ⊢ 3 * e.1 + ↑i < 3 * n -/ omega
  refine ⟨⟨by simp +contextual [On, e], ⟨fun k => ∑ i, X k i, fun k m => ?_⟩, fun s p t q e => ?_, fun k l => ?_⟩, e⟩
  --> k : ℕ × ℕ;  m : k ∈ EG n tg  ⊢ (fun k => ∑ i, X k i) k.2 = (fun k => ∑ i, X k i) k.1 + 1
  · obtain ⟨-, -, i, -, e⟩ := (e k).1 m; /-> i : Fin 3;  e : X k.2 = X k.1 + ee i -/ simp [e, sum_add_distrib, ee]
  --> s : ℕ;  p : s ∈ ↑({t ∈ range (3 * n) | tg t ≠ 0});  t : ℕ;  q : t ∈ ↑({t ∈ range (3 * n) | tg t ≠ 0})
  --> e : ep tg s = ep tg t  ⊢ s = t
  · simp [ep] at p q e
    --> p : s < 3 * n ∧ ¬tg s = 0;  q : t < 3 * n ∧ ¬tg t = 0;  e : s / 3 = t / 3 ∧ tg s - 1 = tg t - 1
    have := (b s p.1 p.2).2.2
    --> this : X (tg s - 1) = X (s / 3) + ee (Fin.ofNat 3 s)
    rw [e.1, e.2, (b t q.1 q.2).2.2, add_right_inj, ee_inj.eq_iff, Fin.ext_iff, Fin.val_ofNat, Fin.val_ofNat] at this; /-> this : t % 3 = s % 3 -/ omega
  --> k : ℕ;  l : k < n  ⊢ deg (EG n tg) k ≤ 6
  refine le_trans ?_ ((deg_le (H := (range n).image X) (G := (EG n tg).image (Prod.map X X)) (by unfold adj; clear * - e; grind) (X k)).trans (card_le_univ _))
  --> ⊢ deg (EG n tg) k ≤ deg (image (Prod.map X X) (EG n tg)) (X k)
  rw [deg, deg, sum_image (by unfold Set.InjOn; clear * - e inj; grind)]; /-> ⊢ ∑ e ∈ EG n tg, ((if e.1 = k then 1 else 0) + if e.2 = k then 1 else 0) ≤ ∑ x ∈ EG n tg, ((if (Prod.map X X x).1 = X k then 1 else 0) + if (Prod.map X X x).2 = X k then 1 else 0) -/ exact sum_le_sum (by clear * -; /-> ⊢ ∀ i ∈ EG n tg, ((if i.1 = k then 1 else 0) + if i.2 = k then 1 else 0) ≤ (if (Prod.map X X i).1 = X k then 1 else 0) + if (Prod.map X X i).2 = X k then 1 else 0 -/ grind)

def INC (sr : N2) (g f : ℕ → ℕ) (k : ℕ) : ℕ := g (3 * k + 0) + f (sr k 0) + (g (3 * k + 1) + f (sr k 1)) + (g (3 * k + 2) + f (sr k 2))
def Sr (n : ℕ) (tg : ℕ → ℕ) (sr : N2) : Prop := (∀ t < 3 * n, tg t ≠ 0 → t / 3 < tg t - 1) ∧
  ∀ k < n, ∀ a < 3, sr k a < 3 * n ∧ ∀ t < 3 * n, tg t ≠ 0 → (t = sr k a ↔ t % 3 = a ∧ tg t - 1 = k)
variable {sr : N2} {T M : ℕ → ℕ} {c : ℕ}
lemma Sr.inc (h : Sr n tg sr) (f : ℕ → ℕ) (z : ∀ e < 3 * n, tg e = 0 → f e = 0) (c) (l : k < n) :
    INC sr (f · * c) f k = ∑ e ∈ range (3 * n), f e * ((if tg e - 1 = k then 1 else 0) + c * if e / 3 = k then 1 else 0) := by
  trans ∑ a ∈ range 3, ∑ e ∈ range (3 * n), ((if e = 3 * k + a then f e * c else 0) + if e = sr k a then f e else 0)
  --> ⊢ INC sr (fun x => f x * c) f k = ∑ a ∈ range 3, ∑ e ∈ range (3 * n), ((if e = 3 * k + a then f e * c else 0) + if e = sr k a then f e else 0)
  · simp [sum_add_distrib, sum_range_succ, INC, h.2 k l, l, show 3 * k + 1 < 3 * n ∧ 3 * k + 2 < 3 * n by omega]; /-> ⊢ f (3 * k) * c + f (sr k 0) + (f (3 * k + 1) * c + f (sr k 1)) + (f (3 * k + 2) * c + f (sr k 2)) = f (3 * k) * c + f (3 * k + 1) * c + f (3 * k + 2) * c + (f (sr k 0) + f (sr k 1) + f (sr k 2)) -/ ring
  --> ⊢ ∑ a ∈ range 3, ∑ e ∈ range (3 * n), ((if e = 3 * k + a then f e * c else 0) + if e = sr k a then f e else 0) = …
  rw [sum_comm]; congr! 1 with e m; rw [mem_range] at m
  --> e : ℕ;  m : e < 3 * n
  --> ⊢ ∑ x ∈ range 3, ((if e = 3 * k + x then f e * c else 0) + if e = sr k x then f e else 0) = …
  by_cases o : f e = 0; /-> o : f e = 0 -/ simp [o]
  --> o : ¬f e = 0
  have this (a b) := (h.2 k l a b).2 e m (mt (z e m) o)
  --> this : ∀ a < 3, e = sr k a ↔ e % 3 = a ∧ tg e - 1 = k
  rw [sum_eq_single_of_mem (e % 3) (by simp; omega) fun a b _ => by have := this a (mem_range.1 b); simp at b; /-> a : ℕ;  x✝ : a ≠ e % 3;  this : e = sr k a ↔ e % 3 = a ∧ tg e - 1 = k;  b : a < 3  ⊢ ((if e = 3 * k + a then f e * c else 0) + if e = sr k a then f e else 0) = 0 -/ omg]
  --> ⊢ ((if e = 3 * k + e % 3 then f e * c else 0) + if e = sr k (e % 3) then f e else 0) = …
  simp [this _ (e.mod_lt three_pos), mul_add]; /-> ⊢ (… + if tg e - 1 = k then f e else 0) = (if tg e - 1 = k then f e else 0) + if e / 3 = k then f e * c else 0 -/ omg
lemma Sr.inc1 (h : Sr n tg sr) (f : ℕ → ℕ) (z : ∀ e < 3 * n, tg e = 0 → f e = 0) (l : k < n) : INC sr f f k = ∑ e ∈ range (3 * n), einc tg e k * f e := by
  refine .trans (by simp) ((h.inc f z 1 l).trans (sum_congr rfl fun e m => ?_)); have := z e (mem_range.1 m); rw [einc]; /-> e : ℕ;  m : e ∈ range (3 * n);  this : tg e = 0 → f e = 0  ⊢ f e * ((if tg e - 1 = k then 1 else 0) + 1 * if e / 3 = k then 1 else 0) = (if tg e = 0 then 0 else (if e / 3 = k then 1 else 0) + if tg e - 1 = k then 1 else 0) * f e -/ omg
def mask (n : ℕ) (S : ℕ → Prop) [DecidablePred S] : ℕ := ∑ k ∈ range n, 2 ^ k * if S k then 1 else 0
lemma bit_mask {S} [DecidablePred S] (l : k < n) : Numerics.bit (mask n S) k = if S k then 1 else 0 := ((dig_sum _ fun _ _ => by omg).2 k).trans (if_pos l)
lemma mask_eq {S R} [DecidablePred S] [DecidablePred R] : mask n S = mask n R ↔ ∀ k < n, S k ↔ R k :=
  ⟨fun e k l => by have := congrArg (Numerics.bit · k) e; simp only [bit_mask l] at this; grind, fun h => sum_congr rfl (by simp +contextual [h])⟩
def fs1 (m : ℕ → ℕ) (N h : ℕ) : ℕ := ∑ i ∈ range N, if Numerics.bit (m i) h = 1 ∧ ∑ j ∈ range i, Numerics.bit (m j) h = 0 then m i else 0
lemma fs1_succ (m N h) : fs1 m (N + 1) h = if Numerics.bit (m 0) h = 1 then m 0 else fs1 (m <| · + 1) N h := by
  obtain e | e : Numerics.bit (m 0) h = 0 ∨ Numerics.bit (m 0) h = 1 := Nat.mod_two_eq_zero_or_one _ <;> simp only [fs1, sum_range_succ', e] <;> simp
def MB (n c : ℕ) (tg T M : ℕ → ℕ) : Prop := ∀ u, M u =
  let t := 3 * n - (u + 1); let o (i) := if i < u then M i else 0; let I := if u % 3 = 0 then P2 (t / 3) else o (u - 1); let m (i) := o (u - u % 3 - (3 * i + 1)); let h := tg t - 1
  if c ≤ T t then I + if Numerics.bit I h = 1 then 0 else if Numerics.bit (m 0) h = 1 then m 0 else fs1 m (h - t / 3) h else I
lemma MB.ok (H : MB n c tg T M) (h : ∀ t < 3 * n, (τ t = 3 ↔ c ≤ T t) ∧ (c ≤ T t → t / 3 < tg t - 1 ∧ tg t - 1 < n)) :
    let cl (u h) := mask n (UF n tg τ u · = UF n tg τ u h)
    (∀ u t, t + u + 1 = 3 * n → (if u % 3 = 0 then P2 (t / 3) else M (u - 1)) = cl u (t / 3) ∧ M u = cl (u + 1) (t / 3)) ∧ ∀ h < n, ∃ j < n, cl (3 * n) h = M (3 * j + 2) := by
  have U (u t) (e : t + u + 1 = 3 * n) (k) : UF n tg τ (u + 1) k = if c ≤ T t ∧ UF n tg τ u k = UF n tg τ u (t / 3) then UF n tg τ u (tg t - 1) else UF n tg τ u k := by
    simp only [UF, uf, show slot n u = t ∧ u + 1 ≤ 3 * n by unfold slot; omg, if_true, h t (by omega), ep]; exact if_congr .rfl rfl rfl
  have U0 (k) : UF n tg τ 0 k = k := rfl
  generalize UF n tg τ = C at *; intro cl
  --> C : ℕ → ℕ → ℕ
  --> U : ∀ (u t : ℕ), t + u + 1 = 3 * n → ∀ (k : ℕ), C (u + 1) k = if c ≤ T t ∧ C u k = C u (t / 3) then C u (tg t - 1) else C u k
  --> U0 : ∀ (k : ℕ), C 0 k = k;  cl : ℕ → ℕ → ℕ
  --> ⊢ (∀ (u t : ℕ), t + u + 1 = 3 * n → (if u % 3 = 0 then P2 (t / 3) else M (u - 1)) = cl u (t / 3) ∧ M u = cl (u + 1) (t / 3)) ∧ ∀ h < n, ∃ j < n, cl (3 * n) h = M (3 * j + 2)
  have S (u x) (l : 3 * x + 3 + u ≤ 3 * n) (y) : C u y = x ↔ y = x := by
    induction u generalizing y with
    --> l : 3 * x + 3 + 0 ≤ 3 * n  ⊢ C 0 y = x ↔ y = x
    | zero => rw [U0]
    --> ih : 3 * x + 3 + u ≤ 3 * n → ∀ (y : ℕ), C u y = x ↔ y = x;  l : 3 * x + 3 + (u + 1) ≤ 3 * n
    --> ⊢ C (u + 1) y = x ↔ y = x
    | succ u ih => have a := h (3 * n - (u + 1)) (by omega); rw [U u (3 * n - (u + 1)) (by omega)]; have b := ih (by omega); clear * - a b l; /-> a : (τ (3 * n - (u + 1)) = 3 ↔ c ≤ T (3 * n - (u + 1))) ∧ (c ≤ T (3 * n - (u + 1)) → (3 * n - (u + 1)) / 3 < tg (3 * n - (u + 1)) - 1 ∧ tg (3 * n - (u + 1)) - 1 < n);  b : ∀ (y : ℕ), C u y = x ↔ y = x  ⊢ (if c ≤ T (3 * n - (u + 1)) ∧ C u y = C u ((3 * n - (u + 1)) / 3) then C u (tg (3 * n - (u + 1)) - 1) else C u y) = x ↔ y = x -/ grind
  let F (u k h x) := x = fs1 (fun i => M (u - u % 3 - (3 * i + 1))) (h - k) h ∧ ∃ j < n, x = M (3 * j + 2)
  let Q (u v k x) := x = cl v k ∧ ∀ h < n, k < h → C v h ≠ C v k → F u k h (cl v h)
  have A (u t) (e : t + u + 1 = 3 * n) (q : Q u u (t / 3) (if u % 3 = 0 then P2 (t / 3) else M (u - 1))) : Q u (u + 1) (t / 3) (M u) := by
    have H := H u; have U := U u t e; have h := (h t (by omega)).2
    --> H : M u = have t := 3 * n - (u + 1); have o := fun i => if i < u then M i else 0; have I := if u % 3 = 0 then P2 (t / 3) else o (u - 1); have m := fun i => o (u - u % 3 - (3 * i + 1)); have h := tg t - 1; if c ≤ T t then I + if bit I h = 1 then 0 else if bit (m 0) h = 1 then m 0 else fs1 m (h - t / 3) h else I
    --> U : ∀ (k : ℕ), C (u + 1) k = if c ≤ T t ∧ C u k = C u (t / 3) then C u (tg t - 1) else C u k
    --> h : c ≤ T t → t / 3 < tg t - 1 ∧ tg t - 1 < n
    simp only [show 3 * n - (u + 1) = t by omega, (ite_congr rfl (fun _ => rfl) fun _ => if_pos (c := u - 1 < u) (e := 0) (by omega)).trans q.1] at H
    --> H : M u = if c ≤ T t then cl u (t / 3) + if bit (cl u (t / 3)) (tg t - 1) = 1 then 0 else if bit (if u - u % 3 - (3 * 0 + 1) < u then M (u - u % 3 - (3 * 0 + 1)) else 0) (tg t - 1) = 1 then if u - u % 3 - (3 * 0 + 1) < u then M (u - u % 3 - (3 * 0 + 1)) else 0 else fs1 (fun i => if u - u % 3 - (3 * i + 1) < u then M (u - u % 3 - (3 * i + 1)) else 0) (tg t - 1 - t / 3) (tg t - 1) else cl u (t / 3)
    refine ⟨H.trans ?_, fun x a b d => ?_⟩; swap
    --> x : ℕ;  a : x < n;  b : t / 3 < x;  d : C (u + 1) x ≠ C (u + 1) (t / 3)
    --> ⊢ F u (t / 3) x (cl (u + 1) x)
    · rw [show cl (u + 1) x = cl u x from mask_eq.2 (by clear * - U d; grind)]; /-> ⊢ F u (t / 3) x (cl u x) -/ exact q.2 x a b (by clear * - U d; /-> ⊢ C u x ≠ C u (t / 3) -/ grind)
    --> ⊢ (if c ≤ T t then cl u (t / 3) + if bit (cl u (t / 3)) (tg t - 1) = 1 then 0 else if bit (if u - u % 3 - (3 * 0 + 1) < u then M (u - u % 3 - (3 * 0 + 1)) else 0) (tg t - 1) = 1 then if u - u % 3 - (3 * 0 + 1) < u then M (u - u % 3 - (3 * 0 + 1)) else 0 else fs1 (fun i => if u - u % 3 - (3 * i + 1) < u then M (u - u % 3 - (3 * i + 1)) else 0) (tg t - 1 - t / 3) (tg t - 1) else cl u (t / 3)) = cl (u + 1) (t / 3)
    by_cases z : c ≤ T t; swap; /-> z : ¬c ≤ T t -/ simp [cl, U, z]
    --> z : c ≤ T t
    obtain ⟨a, b⟩ := h z
    --> a : t / 3 < tg t - 1;  b : tg t - 1 < n
    by_cases d : C u (tg t - 1) = C u (t / 3) <;> simp only [z, cl, bit_mask b, d, if_true, if_false, zero_ne_one, show ∀ i, u - u % 3 - (3 * i + 1) < u by omega]
    --> d : C u (tg t - 1) = C u (t / 3)
    --> ⊢ (mask n fun x => C u x = C u (t / 3)) + 0 = mask n fun x => C (u + 1) x = C (u + 1) (t / 3)
    · exact mask_eq.2 (by clear * - U d; /-> ⊢ ∀ k < n, C u k = C u (t / 3) ↔ C (u + 1) k = C (u + 1) (t / 3) -/ grind)
    --> d : ¬C u (tg t - 1) = C u (t / 3)
    --> ⊢ ((mask n fun x => C u x = C u (t / 3)) + if bit (M (u - u % 3 - (3 * 0 + 1))) (tg t - 1) = 1 then M (u - u % 3 - (3 * 0 + 1)) else fs1 (fun i => M (u - u % 3 - (3 * i + 1))) (tg t - 1 - t / 3) (tg t - 1)) = mask n fun x => C (u + 1) x = C (u + 1) (t / 3)
    rw [ite_eq_right_iff.2 fun k => by rw [← Nat.sub_add_cancel (Nat.sub_pos_of_lt a), fs1_succ, if_pos k], ← (q.2 _ b a d).1]
    --> ⊢ (mask n fun x => C u x = C u (t / 3)) + cl u (tg t - 1) = mask n fun x => C (u + 1) x = C (u + 1) (t / 3)
    exact sum_add_distrib.symm.trans (sum_congr rfl (by clear * - U d z; /-> ⊢ ∀ x ∈ range n, ((2 ^ x * if (fun x => C u x = C u (t / 3)) x then 1 else 0) + 2 ^ x * if (fun x => C u x = C u (tg t - 1)) x then 1 else 0) = 2 ^ x * if (fun x => C (u + 1) x = C (u + 1) (t / 3)) x then 1 else 0 -/ grind))
  have B (u t) (e : t + u + 1 = 3 * n) : Q u u (t / 3) (if u % 3 = 0 then P2 (t / 3) else M (u - 1)) := by
    induction u using Nat.strong_induction_on generalizing t with | _ u ih
    --> ih : ∀ m < u, ∀ (t : ℕ), t + m + 1 = 3 * n → Q m m (t / 3) (if m % 3 = 0 then P2 (t / 3) else M (m - 1))
    have ih (_ : u ≠ 0) := A (u - 1) (t + 1) (by omega) (ih _ (by omega) _ (by omega))
    --> ih : u ≠ 0 → Q (u - 1) (u - 1 + 1) ((t + 1) / 3) (M (u - 1))
    split_ifs with z; swap
    --> z : ¬u % 3 = 0  ⊢ Q u u (t / 3) (M (u - 1))
    · simpa only [Q, F, show u - 1 + 1 = u ∧ (t + 1) / 3 = t / 3 ∧ u - 1 - (u - 1) % 3 = u - u % 3 by omega] using ih (by omega)
    --> z : u % 3 = 0  ⊢ Q u u (t / 3) (P2 (t / 3))
    have S := S u (t / 3) (by omega)
    --> S : ∀ (y : ℕ), C u y = t / 3 ↔ y = t / 3
    refine ⟨by simp [cl, mask, (S _).2, S, P2, show t / 3 < n by omega], fun x a b _ => ?_⟩
    --> x : ℕ;  a : x < n;  b : t / 3 < x;  x✝ : C u x ≠ C u (t / 3)  ⊢ F u (t / 3) x (cl u x)
    obtain ⟨p, q⟩ := ih (by omega); rw [Nat.sub_add_cancel (by omega)] at p q
    --> p : M (u - 1) = cl u ((t + 1) / 3)
    --> q : ∀ h < n, (t + 1) / 3 < h → C u h ≠ C u ((t + 1) / 3) → F (u - 1) ((t + 1) / 3) h (cl u h)
    unfold F; rw [show x - t / 3 = x - (t + 1) / 3 + 1 by omega, fs1_succ, z, Nat.sub_zero, p, bit_mask a]
    --> ⊢ (cl u x = if (if C u x = C u ((t + 1) / 3) then 1 else 0) = 1 then cl u ((t + 1) / 3) else fs1 (fun x => M (u - (3 * (x + 1) + 1))) (x - (t + 1) / 3) x) ∧ ∃ j < n, cl u x = M (3 * j + 2)
    by_cases d : C u x = C u ((t + 1) / 3)
    --> d : C u x = C u ((t + 1) / 3)
    · exact ⟨by simp [cl, d], u / 3 - 1, by omega, .trans (by simp [cl, d]) (p.symm.trans (congrArg M (by omega)))⟩
    --> d : ¬C u x = C u ((t + 1) / 3)
    refine (q x a (lt_of_le_of_ne' (by omega) (mt (congrArg _) d)) d).imp_left (·.trans ?_); simp only [d, if_false, zero_ne_one]; congr! 3; /-> x✝¹ : cl u x = fs1 (fun i => M (u - 1 - (u - 1) % 3 - (3 * i + 1))) (x - (t + 1) / 3) x  ⊢ u - 1 - (u - 1) % 3 - (3 * x✝ + 1) = u - (3 * (x✝ + 1) + 1) -/ omega
  refine ⟨fun u t e => ⟨(B u t e).1, (A u t e (B u t e)).1⟩, fun x a => ?_⟩
  --> x : ℕ;  a : x < n  ⊢ ∃ j < n, cl (3 * n) x = M (3 * j + 2)
  obtain ⟨p, q⟩ := A (3 * n - 1) 0 (by omega) (B _ _ (by omega)); rw [Nat.sub_add_cancel (by omega)] at p q
  --> p : M (3 * n - 1) = cl (3 * n) (0 / 3)
  --> q : ∀ h < n, 0 / 3 < h → C (3 * n) h ≠ C (3 * n) (0 / 3) → F (3 * n - 1) (0 / 3) h (cl (3 * n) h)
  by_cases d : C (3 * n) x = C (3 * n) 0; /-> d : C (3 * n) x = C (3 * n) 0 -/ exact ⟨n - 1, by omega, .trans (by simp [cl, d]) (p.symm.trans (congrArg M (by omega)))⟩
  --> d : ¬C (3 * n) x = C (3 * n) 0
  exact (q x a (Nat.pos_of_ne_zero (mt (congrArg _) d)) d).2
lemma UF_lk {G u} (l : u ≤ 3 * n) (h : ∀ t < 3 * n, τ t = 3 → ep tg t ∈ G) (e : UF n tg τ u k = UF n tg τ u c) : Lk G k c :=
  have : ∀ k, Lk G k (UF n tg τ u k) := uf_lk fun s a b => h _ (by unfold slot; omg) (b.trans (if_pos (by omega)))
  (this k).trans (e ▸ (this c).symm)
lemma MB.conn (H : MB n c tg T M) (g : Gph n tg) (s : Sr n tg sr) (h : Typ n tg T) (l : 2 ≤ c) :
    let A := ∃ j < n, M (3 * j + 2) = mask n (edg n tg · ≠ 0); let B := ∀ k < n, ∀ l < n, edg n tg k = 0 ∨ edg n tg l = 0 ∨ UF n tg T (6 * n) k = UF n tg T (6 * n) l
    (A → B) ∧ (c = 2 → B → ∀ k < n, edg n tg k ≠ 0 → A) := by
  let τ (t) := if c ≤ T t then 3 else 0
  obtain ⟨a, b⟩ := H.ok (τ := τ) fun t l => ⟨by simp [τ], fun _ => have z := by have := h t l; /-> this : T t = 1 ∨ tg t ≠ 0 ∧ (T t = 2 ∨ T t = 3) -/ omega
    ⟨s.1 t l z, (g.ends l z).2.1⟩⟩
  --> a : ∀ (u t : ℕ), t + u + 1 = 3 * n → (if u % 3 = 0 then P2 (t / 3) else M (u - 1)) = (fun u h => mask n fun x => UF n tg τ u x = UF n tg τ u h) u (t / 3) ∧ M u = (fun u h => mask n fun x => UF n tg τ u x = UF n tg τ u h) (u + 1) (t / 3)
  --> b : ∀ h < n, ∃ j < n, (fun u h => mask n fun x => UF n tg τ u x = UF n tg τ u h) (3 * n) h = M (3 * j + 2)
  have K {u k c} (l : u ≤ 3 * n) := UF_lk (k := k) (c := c) (τ := τ) (tg := tg) (G := TG n tg T 2 ∪ TG n tg T 3) l fun t l e => by
    --> H : MB n c✝ tg T M;  l✝¹ : 2 ≤ c✝;  u k : ℕ;  l✝ : u ≤ 3 * n;  t : ℕ;  l : t < 3 * n;  e : τ t = 3
    --> ⊢ ep tg t ∈ TG n tg T 2 ∪ TG n tg T 3
    have := h t l; have a := (@all_TG n tg T _ _).1 (fun _ => id) t l rfl; have l := ‹2 ≤ _›; clear * - this a e l; /-> this : T t = 1 ∨ tg t ≠ 0 ∧ (T t = 2 ∨ T t = 3);  a : ep tg t ∈ TG n tg T (T t);  l : 2 ≤ c -/ grind
  --> K : ∀ {u k c : ℕ}, u ≤ 3 * n → UF n tg τ u k = UF n tg τ u c → Lk (TG n tg T 2 ∪ TG n tg T 3) k c
  simp only [UF_iff]; refine ⟨fun ⟨j, l, e⟩ x u y v => ?_, fun c2 B k l z => (b k l).imp fun j => .imp_right fun e => e.symm.trans (mask_eq.2 fun x u => ⟨fun e => ?_, fun e => ?_⟩)⟩
  --> x✝ : ∃ j < n, M (3 * j + 2) = mask n fun x => edg n tg x ≠ 0;  x : ℕ;  u : x < n;  y : ℕ;  v : y < n
  --> j : ℕ;  l : j < n;  e : M (3 * j + 2) = mask n fun x => edg n tg x ≠ 0
  --> ⊢ edg n tg x = 0 ∨ edg n tg y = 0 ∨ Lk (TG n tg T 2 ∪ TG n tg T 3) x y
  · rw [(a _ (3 * n - (3 * j + 3)) (by omega)).2, mask_eq] at e
    --> e : ∀ k < n, UF n tg τ (3 * j + 2 + 1) k = UF n tg τ (3 * j + 2 + 1) ((3 * n - (3 * j + 3)) / 3) ↔ edg n tg k ≠ 0
    simp only [or_iff_not_imp_left]; /-> ⊢ ¬edg n tg x = 0 → ¬edg n tg y = 0 → Lk (TG n tg T 2 ∪ TG n tg T 3) x y -/ exact fun p q => K (by omega) (((e x u).2 p).trans ((e y v).2 q).symm)
  --> c2 : c = 2
  --> B : ∀ k < n, ∀ l < n, edg n tg k = 0 ∨ edg n tg l = 0 ∨ Lk (TG n tg T 2 ∪ TG n tg T 3) k l;  k : ℕ
  --> l : k < n;  z : edg n tg k ≠ 0;  j : ℕ
  --> e✝ : (fun u h => mask n fun x => UF n tg τ u x = UF n tg τ u h) (3 * n) k = M (3 * j + 2);  x : ℕ
  --> u : x < n;  e : UF n tg τ (3 * n) x = UF n tg τ (3 * n) k  ⊢ edg n tg x ≠ 0
  · refine (K le_rfl e (edg n tg · ≠ 0) fun e m => ?_).2 z
    --> e : ℕ × ℕ;  m : e ∈ TG n tg T 2 ∪ TG n tg T 3  ⊢ edg n tg e.1 ≠ 0 ↔ edg n tg e.2 ≠ 0
    have m := union_subset (h.le 0) (h.le 1) m; simp only [g.edg, deg_ne]; /-> m : e ∈ EG n tg  ⊢ (∃ e_1 ∈ EG n tg, e_1.1 = e.1 ∨ e_1.2 = e.1) ↔ ∃ e_1 ∈ EG n tg, e_1.1 = e.2 ∨ e_1.2 = e.2 -/ exact iff_of_true ⟨e, m, .inl rfl⟩ ⟨e, m, .inr rfl⟩
  --> c2 : c = 2
  --> B : ∀ k < n, ∀ l < n, edg n tg k = 0 ∨ edg n tg l = 0 ∨ Lk (TG n tg T 2 ∪ TG n tg T 3) k l;  k : ℕ
  --> l : k < n;  z : edg n tg k ≠ 0;  j : ℕ
  --> e✝ : (fun u h => mask n fun x => UF n tg τ u x = UF n tg τ u h) (3 * n) k = M (3 * j + 2);  x : ℕ
  --> u : x < n;  e : edg n tg x ≠ 0  ⊢ UF n tg τ (3 * n) x = UF n tg τ (3 * n) k
  refine (((B x u k l).resolve_left e).resolve_left z).eq _ (forall_mem_union.2 ⟨?_, ?_⟩) <;> exact all_TG.2 fun _ l h => UF3 l (by simp [τ, h, c2]) (by simp)
def ACC (p f n oc : ℕ) (tg sw : ℕ → ℕ) (sr : N2) (d : Draw) (x : ℝ) : Prop := ∃ T J M V : ℕ → ℕ,
  let cl (t) := if t % 3 = 2 then P2 (t / 3) else M (3 * n - (t + 2)); let cn (M : ℕ → ℕ) := ∑ k ∈ range n, if M (3 * k + 2) = oc then 1 else 0; let B := Numerics.bit
  (∀ t, T t = let o (e) := if e < t then w5 (T e) else if e = t then 0 else sw e
    if (if 0 < t then T (t - 1) else 1) = 0 then 0 else if tg t = 0 then 1 else if p + sw t = 64 then 3 else pick3 (part d 0) t (sw t) (hx p f + INC sr o o (t / 3)) (hx p f + INC sr o o (tg t - 1))) ∧
  MB n 2 tg T J ∧ MB n 3 tg T M ∧ (∀ t, V t = let o (e) := if e < t then V e else 0
    if T t ≠ 3 then 0 else if B (cl t) (tg t - 1) = 1 then randint (part d 1) t (29 - p) + 1 else
      (if cl t = P2 (t / 3) then INC sr (o · * (29 - p)) o (t / 3) else ∑ e ∈ range t, if o e = 0 then 0 else o e * (B (cl t) (tg e - 1) + (29 - p) * B (cl t) (e / 3))) % (30 - p)) ∧
  x = let fr := ∑ t ∈ range (3 * n), if T t ≠ 3 then 0 else if V t = 0 then 1000 else B (cl t) (tg t - 1)
    if T (3 * n - 1) = 0 then 0 else if 999 < fr ∨ oc ≠ 0 ∧ cn M = 0 ∧ cn J = 0 ∨ (∑ k ∈ range n, if B oc k = 0 then 0 else INC sr (V · * (29 - p)) V k % (30 - p)) ≠ 0 then 0 else
      ((29 - p : ℕ) : ℝ) ^ fr * (∏ k ∈ range n, let c := if B oc k = 0 then 0 else INC sr (w5 <| T ·) (w5 <| T ·) k; GR p f (c % 8) (c / 8)) / pf p
lemma ACC.eq {oc sw d x} (H : ACC p f n oc tg sw sr d x) (g : Gph n tg) (s : Sr n tg sr) (n0 : 0 < n ∧ n ≤ 64) (ho : oc = ∑ k ∈ range n, 2 ^ k * min 1 (edg n tg k))
    (hw : ∀ e < 3 * n, sw e = if tg e = 0 then 0 else w5 (est f n tg e)) : x = ED1 p f n tg d := by
  obtain ⟨T, J, M, V, hT, hJ, hM, hV, rfl⟩ := H
  --> T J M V : ℕ → ℕ
  --> hT : ∀ (t : ℕ), T t = have o := fun e => if e < t then w5 (T e) else if e = t then 0 else sw e; if (if 0 < t then T (t - 1) else 1) = 0 then 0 else if tg t = 0 then 1 else if p + sw t = 64 then 3 else pick3 (part d 0) t (sw t) (hx p f + INC sr o o (t / 3)) (hx p f + INC sr o o (tg t - 1))
  --> hJ : MB n 2 tg T J;  hM : MB n 3 tg T M  ⊢ (long)
  obtain rfl : oc = mask n (edg n tg · ≠ 0) := ho.trans (sum_congr rfl fun _ _ => congrArg _ (by omg))
  dsimp only at hT hV ⊢; clear ho
  replace hT (t) (l : t < 3 * n) : T t = TB p f n tg (part d 0) t T := by
    refine (hT t).trans (if_congr .rfl rfl (ite_congr rfl (fun _ => rfl) fun z => ?_)); have a := g.ends l z
    --> z : ¬tg t = 0;  a : t / 3 < n ∧ tg t - 1 < n ∧ t / 3 ≠ tg t - 1 ∧ ep tg t ∈ EG n tg  ⊢ (long)
    rw [hw t l, if_neg z, pk3]; congr 3 <;> refine (s.inc1 _ (fun e l z => ?_) (by simp [a])).trans (sum_congr rfl fun e l => ?_)
    --> e : ℕ;  l : e < 3 * n;  z : tg e = 0  ⊢ (if e < t then w5 (T e) else if e = t then 0 else sw e) = 0
    iterate 2
      · rw [hT e, hw e l]; simp [z, apply_ite w5]; simp [w5]
      rw [hw e (mem_range.1 l)]; clear * -; grind [einc]
  rw [ED1, ← show EDy p f n tg T _ = EDy p f n tg _ _ from EDy_dep (part d 1) _ _ ((TB_causal _).uniq_lt hT), EDy, EDx]
  refine ite_congr (propext ⟨fun e => prod_eq_zero (i := 3 * n - 1) (by simp [n0]) (by omega), fun e => ?_⟩) (fun _ => rfl) fun z => ?_
  --> e : ∏ t ∈ range (3 * n), min 1 (T t) = 0  ⊢ T (3 * n - 1) = 0
  · simp [prod_eq_zero_iff] at e; obtain ⟨t, l, e⟩ := e
    --> t : ℕ;  l : t < 3 * n;  e : T t = 0
    exact Nat.le_induction (m := t) (P := fun t _ => t < 3 * n → T t = 0) (fun _ => e) (fun t _ e l => (hT _ l).trans (if_pos (e (by omega)))) _ (by omega) (by omega)
  --> z : ¬∏ t ∈ range (3 * n), min 1 (T t) = 0  ⊢ (long)
  have h : Typ n tg T := fun t l => by have := mins_ne.1 z t l; rw [hT t l, TB] at this ⊢; unfold pk3 pick3 at *; clear * - this; /-> t : ℕ  ⊢ (long) -/ grind
  generalize hI : eins n (UF n tg T) = I
  --> I : ℕ → ℕ → ℕ;  hI : eins n (UF n tg T) = I  ⊢ (long)
  have B (t) (l : t < 3 * n) (k) (m : k < n) : Numerics.bit (if t % 3 = 2 then P2 (t / 3) else M (3 * n - (t + 2))) k = I t k := by
    rw [← hI, eins, ← bit_mask (S := (UF n tg T _ · = _)) m]; congr 1
    --> ⊢ … = mask n fun x => UF n tg T (3 * n - (t + 1)) x = UF n tg T (3 * n - (t + 1)) (t / 3)
    refine .trans (if_congr (by omega) rfl rfl) ((hM.ok fun t l => ?_).1 (3 * n - (t + 1)) t (by omega)).1
    --> l✝ : t✝ < 3 * n  ⊢ (T t = 3 ↔ 3 ≤ T t) ∧ (3 ≤ T t → t / 3 < tg t - 1 ∧ tg t - 1 < n)
    have := h t l; have := s.1 t l; have := (g.ends l · |>.2.1); /-> this✝¹ : T t = 1 ∨ tg t ≠ 0 ∧ (T t = 2 ∨ T t = 3);  this✝ : tg t ≠ 0 → t / 3 < tg t - 1;  this : tg t ≠ 0 → tg t - 1 < n -/ omega
  have N (t) (l : t < 3 * n) : tg t - 1 < n ∧ t / 3 < n := by have := (g.ends l · |>.2.1); /-> this : tg t ≠ 0 → tg t - 1 < n -/ omega
  have V0 (t) (l : t < 3 * n) (z : tg t = 0) : V t = 0 := (hV t).trans (if_pos (by have := h t l; /-> t : ℕ;  l : t < 3 * n;  z : tg t = 0;  this : T t = 1 ∨ tg t ≠ 0 ∧ (T t = 2 ∨ T t = 3)  ⊢ T t ≠ 3 -/ omega))
  have eV := (VB_causal (p := p) (tg := tg) (τ := T) (I := I) (part d 1)).uniq_lt (n := 3 * n) (τ := V) fun t l => by
    --> t : ℕ;  l : t < 3 * n  ⊢ V t = VB p tg T I (part d 1) t V
    rw [hV, VB, B t l _ (N t l).1]; congr 3; have B := B t l; obtain ⟨c, e⟩ : ∃ c, (if t % 3 = 2 then P2 (t / 3) else M (3 * n - (t + 2))) = c := ⟨_, rfl⟩; simp only [e] at B ⊢; clear e; split_ifs with e
    --> B : ∀ k < n, bit c k = I t k;  e : c = P2 (t / 3)
    --> ⊢ INC sr (fun x => (if x < t then V x else 0) * (29 - p)) (fun e => if e < t then V e else 0) (t / 3) = ∑ e ∈ range t, V e * (I t (tg e - 1) + (29 - p) * I t (e / 3))
    · rw [s.inc _ (by simp +contextual [V0]) _ (N t l).2, ← sum_subset (range_mono l.le) (by simp +contextual [not_lt_of_ge])]
      --> ⊢ ∑ x ∈ range t, (if x < t then V x else 0) * ((if tg x - 1 = t / 3 then 1 else 0) + (29 - p) * if x / 3 = t / 3 then 1 else 0) = …
      rw [e, show P2 (t / 3) = mask n (· = t / 3) by simp [mask, N t l, P2]] at B
      --> B : ∀ k < n, bit (mask n fun x => x = t / 3) k = I t k
      refine sum_congr rfl fun e m => ?_; rw [mem_range] at m; /-> e : ℕ;  m : e < t  ⊢ (if e < t then V e else 0) * ((if tg e - 1 = t / 3 then 1 else 0) + (29 - p) * if e / 3 = t / 3 then 1 else 0) = … -/ simp only [m, ← B, bit_mask, N e (m.trans l), if_true]
    --> B : ∀ k < n, bit c k = I t k;  e : ¬c = P2 (t / 3)
    --> ⊢ (∑ x ∈ range t, if (if x < t then V x else 0) = 0 then 0 else (if x < t then V x else 0) * (bit c (tg x - 1) + (29 - p) * bit c (x / 3))) = ∑ e ∈ range t, V e * (I t (tg e - 1) + (29 - p) * I t (e / 3))
    refine sum_congr rfl fun e m => ?_; rw [mem_range] at m; /-> e : ℕ;  m : e < t  ⊢ (if (if e < t then V e else 0) = 0 then 0 else (if e < t then V e else 0) * (bit c (tg e - 1) + (29 - p) * bit c (e / 3))) = … -/ simp +contextual [m, B, N e (m.trans l)]
  --> eV : ∀ t ∈ range (3 * n), V t = row (VB p tg T I (part d 1)) t  ⊢ (long)
  have Z (k) (l : k < n) (φ : N2) (z : ∀ e, einc tg e k = 0 → e < 3 * n → φ e k = 0) (e : Numerics.bit (mask n (edg n tg · ≠ 0)) k = 0) : ∑ e ∈ range (3 * n), φ e k = 0 := by
    simp [bit_mask l, edg] at e; /-> e : ∀ x < 3 * n, einc tg x k = 0 -/ simp +contextual [z, e]
  rw [prod_congr rfl (g := fun k => GR p f (tdg n tg T 2 k) (tdg n tg T 3 k)) fun k l => by
    --> k : ℕ;  l : k ∈ range n
    --> ⊢ GR p f ((if bit (mask n fun x => edg n tg x ≠ 0) k = 0 then 0 else INC sr (fun x => w5 (T x)) (fun x => w5 (T x)) k) % 8) ((if bit (mask n fun x => edg n tg x ≠ 0) k = 0 then 0 else INC sr (fun x => w5 (T x)) (fun x => w5 (T x)) k) / 8) = GR p f (tdg n tg T 2 k) (tdg n tg T 3 k)
    have := g.tdg6 (τ := T) l; rw [mem_range] at l
    --> l : k < n;  this : tdg n tg T 2 k + tdg n tg T 3 k ≤ 6
    rw [s.inc1 _ (fun e l z => by rw [(h e l).resolve_right (·.1 z)]; rfl) l, ite_eq_right_iff.2 fun e => (Z k l (fun e k => einc tg e k * _) (by simp +contextual) e).symm,
      show ∑ e ∈ range (3 * n), _ = tdg n tg T 2 k + 8 * tdg n tg T 3 k by
        simp only [tdg, mul_sum, ← sum_add_distrib]; congr! 1 with t l; /-> t : ℕ;  l : t ∈ range (3 * n)  ⊢ einc tg t k * w5 (T t) = (if T t = 2 then einc tg t k else 0) + 8 * if T t = 3 then einc tg t k else 0 -/ obtain e | ⟨-, e | e⟩ := h t (mem_range.1 l) <;> simp [e, w5, mul_comm 8]]
    --> ⊢ GR p f ((tdg n tg T 2 k + 8 * tdg n tg T 3 k) % 8) ((tdg n tg T 2 k + 8 * tdg n tg T 3 k) / 8) = …
    exact congrArg₂ _ (by omega) (by omega)]
  simp +contextual only [FF, CG, ← eV]; generalize ∏ k ∈ range n, GR .. = G; clear eV hV hT z hw
  --> G : ℝ  ⊢ (long)
  by_cases z : ∃ t ∈ range (3 * n), T t = 3 ∧ V t = 0
  --> z : ∃ t ∈ range (3 * n), T t = 3 ∧ V t = 0  ⊢ (long)
  · obtain ⟨t, l, e⟩ := z; /-> t : ℕ;  l : t ∈ range (3 * n);  e : T t = 3 ∧ V t = 0  ⊢ (long) -/ rw [if_pos (.inl ((single_le_sum (by simp) l).trans_lt' (by simp [e]))), prod_eq_zero l] <;> simp [e]
  --> z : ¬∃ t ∈ range (3 * n), T t = 3 ∧ V t = 0  ⊢ (long)
  rw [sum_congr rfl (g := fun t => if T t ≠ 3 then 0 else I t (tg t - 1)) fun t l => ite_congr rfl (fun _ => rfl) fun a => by
    --> t : ℕ;  l : t ∈ range (3 * n);  a : ¬T t ≠ 3
    --> ⊢ (if V t = 0 then 1000 else bit (if t % 3 = 2 then P2 (t / 3) else M (3 * n - (t + 2))) (tg t - 1)) = I t (tg t - 1)
    rw [if_neg (z ⟨t, l, not_not.1 a, ·⟩)]; simp at l; simp only [B, N, l], ← prod_pow_eq_pow_sum,
    if_congr (or_iff_right ((sum_le_card_nsmul _ _ 1 fun _ _ => by rw [← hI, eins]; omg).trans (by simp; omega)).not_gt) rfl rfl,
    prod_congr rfl (f := fun t => ((29 - p : ℕ) : ℝ) ^ if T t ≠ 3 then 0 else I t (tg t - 1)) (g := fun t => if T t ≠ 3 then 1 else if V t = 0 then 0 else ((29 - p : ℕ) : ℝ) ^ I t (tg t - 1)) fun t l => by by_cases a : T t = 3; rw [if_neg (c := V t = 0) (z ⟨t, l, a, ·⟩)]; /-> t : ℕ;  l : t ∈ range (3 * n);  a : T t = 3  ⊢ (↑(29 - p) ^ if T t ≠ 3 then 0 else I t (tg t - 1)) = if T t ≠ 3 then 1 else ↑(29 - p) ^ I t (tg t - 1) -/ all_goals simp [a]]
  generalize ∏ t ∈ range (3 * n), (_ : ℝ) = F; simp only [prod_boole]; push_cast; rw [← ite_not]; simp only [mul_ite, ite_mul, mul_one, one_mul, mul_zero, zero_mul, ite_div, zero_div, ← ite_and]
  --> F : ℝ  ⊢ (long)
  refine if_congr (not_or.trans (and_congr ?_ (not_not.trans (sum_eq_zero_iff.trans (forall₂_congr fun k l => ?_))))) rfl rfl
  --> ⊢ ¬((mask n fun x => edg n tg x ≠ 0) ≠ 0 ∧ (∑ k ∈ range n, if M (3 * k + 2) = mask n fun x => edg n tg x ≠ 0 then 1 else 0) = 0 ∧ (∑ k ∈ range n, if J (3 * k + 2) = mask n fun x => edg n tg x ≠ 0 then 1 else 0) = 0) ↔ ∀ i ∈ range n, ∀ i_1 ∈ range n, edg n tg i = 0 ∨ edg n tg i_1 = 0 ∨ UF n tg T (6 * n) i = UF n tg T (6 * n) i_1
  · have a := (hM.conn g s h (by simp)).1; have b := hJ.conn g s h le_rfl
    --> a : (∃ j < n, M (3 * j + 2) = mask n fun x => edg n tg x ≠ 0) → ∀ k < n, ∀ l < n, edg n tg k = 0 ∨ edg n tg l = 0 ∨ UF n tg T (6 * n) k = UF n tg T (6 * n) l
    --> b : have A := ∃ j < n, J (3 * j + 2) = mask n fun x => edg n tg x ≠ 0; have B := ∀ k < n, ∀ l < n, edg n tg k = 0 ∨ edg n tg l = 0 ∨ UF n tg T (6 * n) k = UF n tg T (6 * n) l; (A → B) ∧ (2 = 2 → B → ∀ k < n, edg n tg k ≠ 0 → A)
    have c : mask n (edg n tg · ≠ 0) ≠ 0 ↔ ∃ k < n, edg n tg k ≠ 0 := by simp [mask]
    simp only [c, sum_eq_zero_iff, mem_range, ite_eq_right_iff, one_ne_zero]
    --> ⊢ ¬((∃ k < n, edg n tg k ≠ 0) ∧ (∀ i < n, (M (3 * i + 2) = mask n fun x => edg n tg x ≠ 0) → False) ∧ ∀ i < n, (J (3 * i + 2) = mask n fun x => edg n tg x ≠ 0) → False) ↔ ∀ i < n, ∀ i_1 < n, …
    exact ⟨fun e k u l v => or_iff_not_imp_left.2 fun z => by_contra fun n => e ⟨⟨k, u, z⟩, fun j p q => n ((a ⟨j, p, q⟩ k u l v).resolve_left z), fun j p q => n ((b.1 ⟨j, p, q⟩ k u l v).resolve_left z)⟩,
      fun B ⟨⟨k, u, z⟩, _, e⟩ => (b.2 rfl B k u z).elim fun j => And.elim (e j)⟩
  --> k : ℕ;  l : k ∈ range n
  --> ⊢ (if bit (mask n fun x => edg n tg x ≠ 0) k = 0 then 0 else INC sr (fun x => V x * (29 - p)) V k % (30 - p)) = 0 ↔ (∑ x ∈ range (3 * n), V x * ((if tg x - 1 = k then 1 else 0) + if x / 3 = k then 29 - p else 0)) % (30 - p) = 0
  rw [mem_range] at l; rw [s.inc V V0 _ l]; refine Eq.congr_left ((ite_eq_right_iff.2 fun e => ?_).trans (by simp only [mul_boole])); /-> l : k < n;  e : bit (mask n fun x => edg n tg x ≠ 0) k = 0  ⊢ 0 = (∑ e ∈ range (3 * n), V e * ((if tg e - 1 = k then 1 else 0) + (29 - p) * if e / 3 = k then 1 else 0)) % (30 - p) -/ rw [Z k l (fun e _ => V e * _) (fun e z l => by have := V0 e l; clear * - this z; grind [einc]) e, Nat.zero_mod]
abbrev acc_shp0 (p n oc tg sw sr d) : {x // ACC p 1 n oc tg sw sr d x} := ⟨_, shp0.T p tg sr sw (part d 0), shp0.J p n tg sr sw (part d 0), shp0.M p n tg sr sw (part d 0),
  shp0.V p tg sr sw (part d 0) (part d 1) fun t => if t % 3 = 2 then P2 (t / 3) else shp0.M p n tg sr sw (part d 0) (3 * n - (t + 2)),
  fun _ => (shp0.T.eq_def ..).trans (by krfl), fun _ => (shp0.J.eq_def ..).trans (by krfl), fun _ => (shp0.M.eq_def ..).trans (by krfl), fun _ => (shp0.V.eq_def ..).trans (by krfl), rfl⟩
abbrev acc_leaf (p n oc tg sw sr d) : {x // ACC p 0 n oc tg sw sr d x} := ⟨_, leaf.T p tg sr sw (part d 0), leaf.J n p tg sr sw (part d 0), leaf.M n p tg sr sw (part d 0),
  leaf.V p tg sr sw (part d 0) (part d 1) fun t => if t % 3 = 2 then P2 (t / 3) else leaf.M n p tg sr sw (part d 0) (3 * n - (t + 2)),
  fun _ => (leaf.T.eq_def ..).trans (by krfl), fun _ => (leaf.J.eq_def ..).trans (by krfl), fun _ => (leaf.M.eq_def ..).trans (by krfl), fun _ => (leaf.V.eq_def ..).trans (by krfl), rfl⟩
lemma ACC.eq' {oc sw d x t2} (H : ACC p f n oc t2 sw sr d x) (e : ∀ e < 3 * n, t2 e = tg e) (g : Gph n tg) (s : Sr n tg sr) (n0 : 0 < n ∧ n ≤ 64)
    (ho : oc = ∑ k ∈ range n, 2 ^ k * min 1 (edg n tg k)) (hw : ∀ e < 3 * n, sw e = if tg e = 0 then 0 else w5 (est f n tg e)) : x = ED1 p f n tg d := by
  have e' (t m) := e t (mem_range.1 m)
  --> e' : ∀ t ∈ range (3 * n), t2 t = tg t
  have a : EG n t2 = EG n tg := by unfold EG ep; clear * - e; /-> ⊢ image (fun t => (t / 3, t2 t - 1)) ({t ∈ range (3 * n) | t2 t ≠ 0}) = image (fun t => (t / 3, tg t - 1)) ({t ∈ range (3 * n) | tg t ≠ 0}) -/ grind
  have b : edg n t2 = edg n tg := by ext; /-> ⊢ edg n t2 x✝ = edg n tg x✝ -/ simp +contextual only [edg, einc, e']
  rw [H.eq ⟨a ▸ g.1, a ▸ g.2, by simpa +contextual [Set.InjOn, ep, e] using g.3, a ▸ g.4⟩ (by simpa +contextual only [Sr, e] using s) n0 (b ▸ ho) (by simpa +contextual only [est, e, b] using hw)]
  --> ⊢ ED1 p f n t2 d = ED1 p f n tg d
  refine (EDy_dep _ _ _ ((TB_causal (tg := tg) (p := p) (f := f) (n := n) (part d 0)).uniq_lt fun t l => ((TB_causal _).eq t).trans (by
    --> t : ℕ;  l : t < 3 * n
    --> ⊢ TB p f n t2 (part d 0) t (row (TB p f n t2 (part d 0))) = TB p f n tg (part d 0) t fun t => row (TB p f n t2 (part d 0)) t
    have this (t) (l : t < 3 * n) : einc t2 t = einc tg t ∧ est f n t2 t = est f n tg t := by unfold einc est; rw [e t l, b]; /-> ⊢ ((fun k => if tg t = 0 then 0 else (if t / 3 = k then 1 else 0) + if tg t - 1 = k then 1 else 0) = fun k => if tg t = 0 then 0 else (if t / 3 = k then 1 else 0) + if tg t - 1 = k then 1 else 0) ∧ (if f = 1 ∨ edg n tg (t / 3) ≤ 2 ∨ edg n tg (tg t - 1) ≤ 2 then 4 else 5) = if f = 1 ∨ edg n tg (t / 3) ≤ 2 ∨ edg n tg (tg t - 1) ≤ 2 then 4 else 5 -/ simp
    simp +contextual only [TB, rest, this t l, fun t m => this t (mem_range.1 m), e t l]))).trans ?_
  --> ⊢ (fun x => EDy p f n t2 x (part d 1)) (row (TB p f n tg (part d 0))) = ED1 p f n tg d
  unfold ED1; dsimp only; generalize row _ = τ
  --> τ : ℕ → ℕ  ⊢ EDy p f n t2 τ (part d 1) = EDy p f n tg τ (part d 1)
  have a (t) (l : t ≤ 6 * n) : UF n t2 τ t = UF n tg τ t := by
    induction t with
    --> l : 0 ≤ 6 * n  ⊢ UF n t2 τ 0 = UF n tg τ 0
    | zero => rfl
    --> ih : t ≤ 6 * n → UF n t2 τ t = UF n tg τ t;  l : t + 1 ≤ 6 * n
    --> ⊢ UF n t2 τ (t + 1) = UF n tg τ (t + 1)
    | succ t ih => ext; unfold UF at *; /-> ih : t ≤ 6 * n → uf (fun t => τ (slot n t) = if t + 1 ≤ 3 * n then 3 else 2) (fun t => ep t2 (slot n t)) t = uf (fun t => τ (slot n t) = if t + 1 ≤ 3 * n then 3 else 2) (fun t => ep tg (slot n t)) t  ⊢ uf (fun t => τ (slot n t) = if t + 1 ≤ 3 * n then 3 else 2) (fun t => ep t2 (slot n t)) (t + 1) x✝ = uf (fun t => τ (slot n t) = if t + 1 ≤ 3 * n then 3 else 2) (fun t => ep tg (slot n t)) (t + 1) x✝ -/ simp only [uf, ih (by omega), ep.eq_1 _ (slot n t), e (slot n t) (by unfold slot; omg)]
  have i : eins n (UF n t2 τ) = eins n (UF n tg τ) := by ext; rw [eins, a _ (by omega)]; /-> ⊢ (if UF n tg τ (3 * n - (x✝¹ + 1)) x✝ = UF n tg τ (3 * n - (x✝¹ + 1)) (x✝¹ / 3) then 1 else 0) = eins n (UF n tg τ) x✝¹ x✝ -/ rfl
  have c (I d) : ∀ t ∈ range (3 * n), row (VB p t2 τ I d) t = row (VB p tg τ I d) t := (VB_causal _).uniq_lt fun t l =>
    ((VB_causal _).eq t).trans (by simp +contextual only [VB, e t l, fun k m => e k ((mem_range.1 m).trans l)])
  simp +contextual only [EDy, EDx, FF, CG, tdg, einc, a _ le_rfl, b, c, e', i]

end P
end
end

section -- P.Shape

noncomputable section
namespace P
open Finset Function
open scoped Classical
set_option autoImplicit false
set_option maxHeartbeats 400000
attribute [local irreducible] Ex Finset.sum Finset.prod Problem.box
open Numerics Chance
variable {n p s t k c i : ℕ} {τ : ℕ → ℕ} {G : Finset (ℕ × ℕ)} {A : Finset ℕ}
lemma sum3 {M} [AddCommMonoid M] (f : ℕ → M) : ∑ i ∈ range 3, f i = f 0 + f 1 + f 2 := by simp [sum_range_succ]
lemma lt3 {q : ℕ → Prop} : (∀ i < 3, q i) ↔ q 0 ∧ q 1 ∧ q 2 := Nat.forall_lt_iff_fin.trans all3
def Shp (s : ℕ) : Prop := vol s < 64 ∧ std s 2 < 13 ∧ 1 < SD s 2 ∧ ∀ i < 3, 0 < SD s i ∧ SD s i < 17
def LC (s c : ℕ) : Site := fun i => lc s c i
lemma lc_sum (l : c < vol s) : lc s c 2 = c / std s 2 ∧ c = ∑ i : Fin 3, std s i * LC s c i := by
  have : lc s c 2 = c / std s 2 := Nat.mod_eq_of_lt (Nat.div_lt_of_lt_mul l)
  simp only [Fin.sum_univ_three, LC, Fin.val_two, this, true_and]; norm_cast
  --> ⊢ c = std s ↑0 * lc s c ↑0 + std s ↑1 * lc s c ↑1 + std s 2 * (c / std s 2)
  simp [lc, std, ← Nat.mod_mul, Nat.mod_add_div]
lemma lc_inj (k) (a : k < vol s) (c) (b : c < vol s) (e : LC s k = LC s c) : k = c := by zify; /-> ⊢ ↑k = ↑c -/ rw [(lc_sum a).2, (lc_sum b).2, e]
lemma lc_adj (a : k < vol s) (b : c < vol s) {i} (e : LC s c = LC s k + ee i) : c = k + std s i ∧ lc s c i = lc s k i + 1 := by
  zify; /-> ⊢ ↑c = ↑k + ↑(std s ↑i) ∧ ↑(lc s c ↑i) = ↑(lc s k ↑i) + 1 -/ exact ⟨by rw [(lc_sum a).2, (lc_sum b).2, e]; simp [mul_add, sum_add_distrib, ee_apply], by simpa [LC, ee_apply] using congrFun e i⟩
namespace Shp
variable (S : Shp s)
include S
lemma lt (c) (i : Fin 3) : lc s c i < SD s i ∧ SD s i < 17 := (S.2.2.2 i i.2).imp_left (Nat.mod_lt _)
lemma win (c) : Win 0 (LC s c) := fun i => by have := S.lt c i; rw [LC]; /-> this : lc s c ↑i < SD s ↑i ∧ SD s ↑i < 17  ⊢ -0 ≤ ↑(lc s c ↑i) ∧ ↑(lc s c ↑i) ≤ 30 + 0 -/ omega
lemma std (i) : 0 < std s i := by have := lt3.1 S.2.2.2; unfold Numerics.std; /-> this : (0 < SD s 0 ∧ SD s 0 < 17) ∧ (0 < SD s 1 ∧ SD s 1 < 17) ∧ 0 < SD s 2 ∧ SD s 2 < 17  ⊢ 0 < if i = 0 then 1 else if i = 1 then SD s 0 else SD s 0 * SD s 1 -/ split_ifs <;> simp [this]
lemma surj {x : Site} (h : ∀ i, 0 ≤ x i ∧ x i < SD s i) : ∃ c < vol s, LC s c = x := by
  lift x to Fin 3 → ℕ using fun i => (h i).1
  --> x : Fin 3 → ℕ;  h : ∀ (i : Fin 3), 0 ≤ (fun i => ↑(x i)) i ∧ (fun i => ↑(x i)) i < ↑(SD s ↑i)
  --> ⊢ ∃ c < vol s, LC s c = fun i => ↑(x i)
  simp [all3] at h; obtain ⟨a, b, c⟩ := h
  --> a : x 0 < SD s 0;  b : x 1 < SD s 1;  c : x 2 < SD s 2
  have : x 1 + SD s 1 * x 2 < SD s 1 * SD s 2 := by nlinarith
  refine ⟨x 0 + SD s 0 * (x 1 + SD s 1 * x 2), by rw [vol]; nlinarith, ?_⟩
  --> ⊢ LC s (x 0 + SD s 0 * (x 1 + SD s 1 * x 2)) = fun i => ↑(x i)
  simp only [site_eq, LC]; norm_cast
  --> ⊢ lc s … ↑0 = x 0 ∧ lc s (x 0 + SD s 0 * (x 1 + SD s 1 * x 2)) ↑1 = x 1 ∧ lc s (x 0 + SD s 0 * (x 1 + SD s 1 * x 2)) ↑2 = x 2
  simp [lc, Numerics.std, ← Nat.div_div_eq_div_mul, Nat.add_mul_div_left, a.pos, b.pos, Nat.div_eq_of_lt, Nat.mod_eq_of_lt, a, b, c]
lemma nb (c) (d : Dir) (h : if d.2 then lc s c d.1 + 1 < SD s d.1 else lc s c d.1 ≠ 0) : ∃ k < vol s, LC s k = LC s c + dv d :=
  S.surj fun i => by have := S.lt c i; /-> this : lc s c ↑i < SD s ↑i ∧ SD s ↑i < 17  ⊢ 0 ≤ (LC s c + dv d) i ∧ (LC s c + dv d) i < ↑(SD s ↑i) -/ rcases d with ⟨j, _ | _⟩ <;> simp [LC, ee_apply] at h ⊢ <;> grind
end Shp
lemma bt_eq (o) (l : i < 3) : dig 2 o i = bt o i := by interval_cases i <;> simp [dig, bt]
lemma bt_lt (o i) : bt o i < 2 := Nat.mod_lt _ two_pos
def inn (s : ℕ) (τ : ℕ → ℕ) (c i : ℕ) : ℕ := if std s i ≤ c then bt (τ (c - std s i) - 1) i else 0
def dgr (s : ℕ) (τ : ℕ → ℕ) (c : ℕ) : ℕ := ∑ i ∈ range 3, (bt (τ c - 1) i + inn s τ c i)
def Rr (s : ℕ) (τ : ℕ → ℕ) (t i : ℕ) : ℕ := ∑ k ∈ range (std s i), 2 ^ k * if std s i ≤ t + k ∧ t + k - std s i < t then bt (τ (t + k - std s i) - 1) i else 0
def Ff (s : ℕ) (τ : ℕ → ℕ) (t i : ℕ) : ℕ := ∑ k ∈ range (SD s i - 1), 2 ^ k * min 1 (∑ c ∈ range t, if lc s c i = k then bt (τ c - 1) i else 0)
abbrev ap5 {α} (s : ℕ) (τ : ℕ → ℕ) (t : ℕ) (f : ℕ → ℕ → ℕ → ℕ → ℕ → α) : α := f (Rr s τ t 0) (Rr s τ t 1) (Rr s τ t 2) (Ff s τ t 0) (Ff s τ t 1)
lemma ap5_eq {α} (f : ℕ → ℕ → ℕ → ℕ → ℕ → α) : ap5 s τ t f = f (Rr s τ t 0) (Rr s τ t 1) (Rr s τ t 2) (Ff s τ t 0) (Ff s τ t 1) := by rw [ap5]
lemma bb_eq : ap5 s τ t (bb p s t) = BT ((vol s - t) * nB + ap5 s τ t (six p s)) := by simp only [ap5, bb]
def SB (p s : ℕ) (d : Draw) (t : ℕ) (τ : ℕ → ℕ) : ℕ := npick (fun n => ap5 s τ t (bw p s t) (7 - n)) (8 - ·) 8 (randint d t (4096 * ap5 s τ t (bb p s t)))
def stg (s : ℕ) (τ : ℕ → ℕ) (e : ℕ) : ℕ := bt (τ (e / 3) - 1) (e % 3) * (e / 3 + std s (e % 3) + 1)
def sw (s : ℕ) (τ : ℕ → ℕ) := stg s fun c => if c < vol s then τ c else 0
def smk (s : ℕ) (τ : ℕ → ℕ) : ℕ := ∑ c ∈ range (vol s), 2 ^ c * min 1 (dgr s τ c)
def SHx (s : ℕ) (τ : ℕ → ℕ) (u e : ℝ) : ℕ := if ∏ t ∈ range (vol s), min 1 (τ t) = 0 then 0 else if u < e then smk s τ else 0
def SHy (p s : ℕ) (τ : ℕ → ℕ) (d : Draw) : ℕ := SHx s τ (uniform d 1) (ED1 p 1 (vol s) (sw s τ) (part d 0))
lemma SB_causal (d) : Causal (SB p s d) := fun t h k e => by simp +contextual only [SB, ap5, Rr, Ff, e, fun s m => e s (mem_range.1 m)]
lemma SHy_dep {σ} (e : ∀ t < vol s, τ t = σ t) : SHy p s τ = SHy p s σ := by
  have this (c i) (m : c ∈ range (vol s)) := e (c - i) ((Nat.sub_le ..).trans_lt (mem_range.1 m))
  --> this : ∀ (c i : ℕ), c ∈ range (vol s) → τ (c - i) = σ (c - i)
  unfold SHy sw; /-> ⊢ (fun d => SHx s τ (uniform d 1) (ED1 p 1 (vol s) (stg s fun c => if c < vol s then τ c else 0) (part d 0))) = fun d => SHx s σ (uniform d 1) (ED1 p 1 (vol s) (stg s fun c => if c < vol s then σ c else 0) (part d 0)) -/ simp +contextual only [SHx, smk, dgr, inn, e, this, fun s m => e s (mem_range.1 m)]
lemma inn_lt (s τ c i) : inn s τ c i < 2 := by unfold inn; split_ifs; /-> h✝ : std s i ≤ c  ⊢ bt (τ (c - std s i) - 1) i < 2 -/ exacts [bt_lt .., two_pos]
lemma Rr_eq : Rr s τ t i = ∑ k ∈ range (std s i), 2 ^ k * inn s τ (t + k) i := sum_congr rfl fun k m => congrArg _ (if_congr (by simp at m; omega) rfl rfl)
lemma Shp.rr (S : Shp s) (τ t i) : Rr s τ t i < 2 * top s i ∧ Rr s τ t i % 2 = inn s τ t i ∧ nr s (τ t - 1) i (Rr s τ t i) = Rr s τ (t + 1) i := by
  have a := (dig_sum (n := Numerics.std s i) _ fun k _ => inn_lt s τ (t + k) i).1
  --> a : ∑ i_1 ∈ range (Numerics.std s i), 2 ^ i_1 * inn s τ (t + i_1) i < 2 ^ Numerics.std s i
  have b := (sum_range_succ (fun k => 2 ^ k * inn s τ (t + k) i) (Numerics.std s i)).symm.trans (sum_range_succ' ..)
  --> b : ∑ x ∈ range (Numerics.std s i), 2 ^ x * inn s τ (t + x) i + 2 ^ Numerics.std s i * inn s τ (t + Numerics.std s i) i = ∑ k ∈ range (Numerics.std s i), 2 ^ (k + 1) * inn s τ (t + (k + 1)) i + 2 ^ 0 * inn s τ (t + 0) i
  have c : 2 ^ Numerics.std s i = 2 * top s i := by rw [top, ← pow_succ', Nat.sub_add_cancel (S.std i)]
  simp only [pow_succ', mul_assoc, ← mul_sum, ← Nat.succ_add_eq_add_succ t, ← Rr_eq, c] at a b
  --> a : Rr s τ t i < 2 * top s i
  --> b : Rr s τ t i + 2 * (top s i * inn s τ (t + Numerics.std s i) i) = 2 * Rr s τ t.succ i + 2 ^ 0 * inn s τ (t + 0) i
  simp [inn.eq_1 s τ (t + Numerics.std s i)] at b
  --> b : Rr s τ t i + 2 * (top s i * bt (τ t - 1) i) = 2 * Rr s τ (t + 1) i + inn s τ t i
  have := inn_lt s τ t i; have := bt_lt (τ t - 1) i
  --> this✝ : inn s τ t i < 2;  this : bt (τ t - 1) i < 2
  rw [nr]; /-> ⊢ Rr s τ t i < 2 * top s i ∧ Rr s τ t i % 2 = inn s τ t i ∧ (if bt (τ t - 1) i = 1 then Rr s τ t i / 2 + top s i else Rr s τ t i / 2) = Rr s τ (t + 1) i -/ interval_cases bt (τ t - 1) i <;> simp <;> omega
lemma Ff_step (s τ t i) : Ff s τ t i < nfl s i ∧ nf s t (τ t - 1) i (Ff s τ t i) = Ff s τ (t + 1) i := by
  obtain ⟨a, b⟩ := dig_sum (n := SD s i - 1) (b := 2) (fun k => min 1 (∑ c ∈ range t, if lc s c i = k then bt (τ c - 1) i else 0)) (by omega)
  --> a : ∑ i_1 ∈ range (SD s i - 1), 2 ^ i_1 * min 1 (∑ c ∈ range t, if lc s c i = i_1 then bt (τ c - 1) i else 0) < 2 ^ (SD s i - 1)
  --> b : ∀ (k : ℕ), dig 2 (∑ i_1 ∈ range (SD s i - 1), 2 ^ i_1 * min 1 (∑ c ∈ range t, if lc s c i = i_1 then bt (τ c - 1) i else 0)) k = if k < SD s i - 1 then min 1 (∑ c ∈ range t, if lc s c i = k then bt (τ c - 1) i else 0) else 0
  refine ⟨a, ?_⟩; have := bt_lt (τ t - 1) i
  --> this : bt (τ t - 1) i < 2  ⊢ nf s t (τ t - 1) i (Ff s τ t i) = Ff s τ (t + 1) i
  simp only [nf, sfl, Ff, b, sum_range_succ]; clear a b; split_ifs <;> congr! 2 with k m <;> simp at m <;> omg
def Crs (s : ℕ) (τ : ℕ → ℕ) (i : ℕ) : Prop := ∀ k < SD s i - 1, ∃ c < vol s, lc s c i = k ∧ bt (τ c - 1) i ≠ 0
lemma Ff_full : Ff s τ (vol s) i + 1 = nfl s i ↔ Crs s τ i := by
  have := geom_sum_mul_add 1 (SD s i - 1); simp at this
  --> this : ∑ x ∈ range (SD s i - 1), 2 ^ x + 1 = 2 ^ (SD s i - 1)
  rw [nfl, ← this, add_left_inj, Ff, sum_eq_sum_iff_of_le (by simp)]; /-> ⊢ (∀ i_1 ∈ range (SD s i - 1), 2 ^ i_1 * min 1 (∑ c ∈ range (vol s), if lc s c i = i_1 then bt (τ c - 1) i else 0) = 2 ^ i_1) ↔ Crs s τ i -/ simp [Crs, Nat.one_le_iff_ne_zero]
def Cut (s : ℕ) (τ : ℕ → ℕ) (t : ℕ) : Prop := t % std s 2 = 0 ∧ t < vol s ∧ Rr s τ t 2 = 0
lemma Shp.cut (S : Shp s) : (∀ t < vol s, ¬Cut s τ (t + 1)) ↔ Crs s τ 2 := by
  have p := S.std 2
  --> p : 0 < Numerics.std s 2
  have e : vol s = Numerics.std s 2 * SD s 2 := rfl
  have l (c l) := (@lc_sum s c l).1
  --> l : ∀ c < vol s, lc s c 2 = c / Numerics.std s 2
  simp only [Cut, Crs, Rr_eq, inn, sum_eq_zero_iff]; generalize Numerics.std s 2 = W at *
  --> W : ℕ;  p : 0 < W;  e : vol s = W * SD s 2;  l : ∀ c < vol s, lc s c 2 = c / W
  --> ⊢ (∀ t < vol s, ¬((t + 1) % W = 0 ∧ t + 1 < vol s ∧ ∀ i ∈ range W, (2 ^ i * if W ≤ t + 1 + i then bt (τ (t + 1 + i - W) - 1) 2 else 0) = 0)) ↔ ∀ k < SD s 2 - 1, ∃ c < vol s, lc s c 2 = k ∧ bt (τ c - 1) 2 ≠ 0
  have a (k j) : W ≤ W * (k + 1) + j ∧ W * (k + 1) + j - W = W * k + j := by rw [mul_add]; /-> ⊢ W ≤ W * k + W * 1 + j ∧ W * k + W * 1 + j - W = W * k + j -/ omega
  have b (k) : k < SD s 2 - 1 ↔ W * (k + 1) < vol s := by rw [e, mul_lt_mul_iff_right₀ p]; /-> ⊢ k < SD s 2 - 1 ↔ k + 1 < SD s 2 -/ omega
  simp only [b]; refine ⟨fun h k m => ?_, fun h t _ ⟨u, v, w⟩ => ?_⟩
  --> h : ∀ t < vol s, ¬((t + 1) % W = 0 ∧ t + 1 < vol s ∧ ∀ i ∈ range W, (2 ^ i * if W ≤ t + 1 + i then bt (τ (t + 1 + i - W) - 1) 2 else 0) = 0)
  --> k : ℕ;  m : W * (k + 1) < vol s
  · have := h (W * (k + 1) - 1) (by omega)
    --> this : ¬((W * (k + 1) - 1 + 1) % W = 0 ∧ W * (k + 1) - 1 + 1 < vol s ∧ ∀ i ∈ range W, (2 ^ i * if W ≤ W * (k + 1) - 1 + 1 + i then bt (τ (W * (k + 1) - 1 + 1 + i - W) - 1) 2 else 0) = 0)
    rw [Nat.sub_add_cancel (show 0 < _ by positivity)] at this; simp [a, m] at this
    --> this : ∃ x < W, ¬bt (τ (W * k + x) - 1) 2 = 0
    obtain ⟨j, u, v⟩ := this
    --> j : ℕ;  u : j < W;  v : ¬bt (τ (W * k + j) - 1) 2 = 0
    exact ⟨_, by linarith, by rw [l _ (by linarith), Nat.mul_add_div p]; simp [u], v⟩
  --> h : ∀ (k : ℕ), W * (k + 1) < vol s → ∃ c < vol s, lc s c 2 = k ∧ bt (τ c - 1) 2 ≠ 0;  t : ℕ
  --> x✝¹ : t < vol s
  --> x✝ : (t + 1) % W = 0 ∧ t + 1 < vol s ∧ ∀ i ∈ range W, (2 ^ i * if W ≤ t + 1 + i then bt (τ (t + 1 + i - W) - 1) 2 else 0) = 0
  --> u : (t + 1) % W = 0;  v : t + 1 < vol s
  --> w : ∀ i ∈ range W, (2 ^ i * if W ≤ t + 1 + i then bt (τ (t + 1 + i - W) - 1) 2 else 0) = 0  ⊢ False
  obtain ⟨_ | k, u⟩ := Nat.dvd_of_mod_eq_zero u; /-> u : t + 1 = W * 0 -/ omega
  --> k : ℕ;  u : t + 1 = W * (k + 1)
  obtain ⟨c, x, rfl, y⟩ := h k (u ▸ v)
  --> c : ℕ;  x : c < vol s;  y : bt (τ c - 1) 2 ≠ 0;  u : t + 1 = W * (lc s c 2 + 1)
  simpa [u, a, l c x, Nat.div_add_mod, y, Nat.mod_lt _ p] using w (c % W)
def Alw (s : ℕ) (τ : ℕ → ℕ) : Prop := ∀ t < vol s, (τ t ≠ 0 ∧ τ t ≤ 8) ∧ ∀ i < 3, bt (τ t - 1) i = 0 ∨ lc s t i + 1 < SD s i
def Gr (s : ℕ) (τ : ℕ → ℕ) := EG (vol s) (sw s τ)
def Spans (s : ℕ) (A : Finset ℕ) : Prop := ∀ i < 3, (∃ c ∈ A, lc s c i = 0) ∧ ∃ c ∈ A, lc s c i = SD s i - 1
abbrev supp (n : ℕ) (G : Finset (ℕ × ℕ)) := {k ∈ range n | deg G k ≠ 0}
def bits (n M : ℕ) := {k ∈ range n | dig 2 M k ≠ 0}
def tauG (s : ℕ) (G : Finset (ℕ × ℕ)) (t : ℕ) : ℕ := (∑ i ∈ range 3, 2 ^ i * if lc s t i + 1 < SD s i ∧ (t, t + std s i) ∈ G then 1 else 0) + 1
lemma tauG_eq (s G t) : tauG s G t ≤ 8 ∧ ∀ i < 3, bt (tauG s G t - 1) i = if lc s t i + 1 < SD s i ∧ (t, t + std s i) ∈ G then 1 else 0 :=
  (dig_sum (n := 3) (b := 2) _ fun _ _ => by omg).imp_right fun h i l => (bt_eq _ l).symm.trans ((h i).trans (if_pos l))
lemma tauG_alw (s G) : Alw s (tauG s G) := fun t _ => ⟨⟨Nat.succ_ne_zero _, (tauG_eq ..).1⟩, fun i l => by rw [(tauG_eq ..).2 i l]; /-> ⊢ (if lc s t i + 1 < SD s i ∧ (t, t + std s i) ∈ G then 1 else 0) = 0 ∨ lc s t i + 1 < SD s i -/ omg⟩
lemma bits_smk : bits (vol s) (smk s τ) = {k ∈ range (vol s) | dgr s τ k ≠ 0} := filter_congr fun k m => by
  --> ⊢ dig 2 (smk s τ) k ≠ 0 ↔ dgr s τ k ≠ 0
  rw [smk, (dig_sum _ (by omega)).2, if_pos (mem_range.1 m)]; /-> ⊢ min 1 (dgr s τ k) ≠ 0 ↔ dgr s τ k ≠ 0 -/ omega
lemma tauG_bt (l : i < 3) : bt (tauG s G t - 1) i ≠ 0 ↔ lc s t i + 1 < SD s i ∧ (t, t + std s i) ∈ G := by simp [(tauG_eq ..).2 i l]
lemma Conn.deg {V} [DecidableEq V] {G A} {k : V} (h : Conn A G) (c : 1 < #A) (m : k ∈ A) : deg G k ≠ 0 := fun e => by
  --> ⊢ False
  obtain ⟨u, a, b⟩ := exists_mem_ne c k
  --> u : V;  a : u ∈ A;  b : u ≠ k
  exact b ((h k m u a (· = k) (by have := mt deg_ne.2 (not_not.2 e); grind)).1 rfl)
lemma sum_conn (M : Model (29 - p + 1)) (r) (s : A ⊆ range n) (c : 1 < #A) :
    ∑ G ∈ (eds r (range n)).powerset, ind (supp n G = A ∧ Conn A G) * wG M.mu M.k (range n) G = Wg M.mu M.k r A := by
  refine (sum_subset_zero_on_sdiff (powerset_mono.2 (by grind)) (fun G m => ?_) fun G m => ?_).symm
  --> G : Finset (ℕ × ℕ);  m : G ∈ (eds r (range n)).powerset \ (eds r A).powerset
  --> ⊢ ind (supp n G = A ∧ Conn A G) * wG M.mu M.k (range n) G = 0
  · rw [ind_neg, zero_mul]; rintro ⟨rfl, -⟩; simp only [supp, deg_ne] at m; clear * - m; /-> m : G ∈ (eds r (range n)).powerset \ (eds r ({x ∈ range n | ∃ e ∈ G, e.1 = x ∨ e.2 = x})).powerset  ⊢ False -/ grind
  --> G : Finset (ℕ × ℕ);  m : G ∈ (eds r A).powerset
  --> ⊢ ind (Conn A G) * wG M.mu M.k A G = ind (supp n G = A ∧ Conn A G) * wG M.mu M.k (range n) G
  have o := on_eds (mem_powerset.1 m)
  --> o : On A G
  refine congrArg₂ _ (congrArg _ (propext (and_iff_right_of_imp fun h => ?_).symm)) (Ex_subset (fun _ => M.mu_sum) s (PK_dep _ o)).symm
  --> h : Conn A G  ⊢ supp n G = A
  exact Finset.ext fun k => mem_filter.trans ⟨by rw [deg_ne]; unfold On at o; grind, fun m => ⟨s m, h.deg c m⟩⟩
variable [Hyp]
namespace Alw
variable (h : Alw s τ) (S : Shp s)
include h S
lemma nb (l : t < vol s) {i : Fin 3} (b : bt (τ t - 1) i ≠ 0) : t + std s i < vol s ∧ LC s (t + std s i) = LC s t + ee i := by
  obtain ⟨k, a, e⟩ := S.nb t (i, true) (((h t l).2 i i.2).resolve_left b)
  --> k : ℕ;  a : k < vol s;  e : LC s k = LC s t + dv (i, true)
  exact (lc_adj l a e).1 ▸ ⟨a, e⟩
lemma gph : Gph (vol s) (sw s τ) ∧ ∀ e, e ∈ Gr s τ ↔ e.1 < vol s ∧ e.2 < vol s ∧ ∃ i : Fin 3, bt (τ e.1 - 1) i ≠ 0 ∧ LC s e.2 = LC s e.1 + ee i := by
  refine gph_of (fun k i => bt (τ k - 1) i ≠ 0) lc_inj fun t l k => ?_
  --> t : ℕ;  l : t < 3 * vol s;  k : ℕ
  --> ⊢ sw s τ t = k + 1 ↔ k < vol s ∧ bt (τ (t / 3) - 1) ↑(Fin.ofNat 3 t) ≠ 0 ∧ LC s k = LC s (t / 3) + ee (Fin.ofNat 3 t)
  have l : t / 3 < vol s := by omega
  have a := h.nb S l (i := .ofNat 3 t); have b := bt_lt (τ (t / 3) - 1) (t % 3); have c := @lc_inj s
  --> a : bt (τ (t / 3) - 1) ↑(Fin.ofNat 3 t) ≠ 0 → t / 3 + std s ↑(Fin.ofNat 3 t) < vol s ∧ LC s (t / 3 + std s ↑(Fin.ofNat 3 t)) = LC s (t / 3) + ee (Fin.ofNat 3 t)
  --> b : bt (τ (t / 3) - 1) (t % 3) < 2;  c : ∀ k < vol s, ∀ c < vol s, LC s k = LC s c → k = c
  simp only [sw, stg, l, if_true, Fin.val_ofNat] at a ⊢; clear * - a b c; /-> a : bt (τ (t / 3) - 1) (t % 3) ≠ 0 → t / 3 + std s (t % 3) < vol s ∧ LC s (t / 3 + std s (t % 3)) = LC s (t / 3) + ee (Fin.ofNat 3 t)  ⊢ bt (τ (t / 3) - 1) (t % 3) * (t / 3 + std s (t % 3) + 1) = k + 1 ↔ k < vol s ∧ bt (τ (t / 3) - 1) (t % 3) ≠ 0 ∧ … -/ interval_cases bt (τ (t / 3) - 1) (t % 3) <;> grind
lemma deg (l : k < vol s) : deg (Gr s τ) k = dgr s τ k := by
  trans ∑ x ∈ range (vol s) ×ˢ (univ : Finset (Fin 3)) with bt (τ x.1 - 1) x.2 ≠ 0, ((if x.1 = k then 1 else 0) + if x.1 + std s x.2 = k then 1 else 0)
  --> ⊢ P.deg (Gr s τ) k = ∑ x ∈ range (vol s) ×ˢ univ with bt (τ x.1 - 1) ↑x.2 ≠ 0, ((if x.1 = k then 1 else 0) + if x.1 + std s ↑x.2 = k then 1 else 0)
  · refine (sum_bij (fun x _ => (x.1, x.1 + std s x.2)) ?_ ?_ ?_ fun _ _ => rfl).symm <;> simp only [(h.gph S).2, mem_filter, mem_product, mem_range, mem_univ, and_true]
    --> ⊢ ∀ (a : ℕ × Fin 3), a.1 < vol s ∧ bt (τ a.1 - 1) ↑a.2 ≠ 0 → a.1 < vol s ∧ a.1 + std s ↑a.2 < vol s ∧ ∃ i, bt (τ a.1 - 1) ↑i ≠ 0 ∧ LC s (a.1 + std s ↑a.2) = LC s a.1 + ee i
    · exact fun x m => ⟨m.1, (h.nb S m.1 m.2).imp_right (⟨_, m.2, ·⟩)⟩
    --> ⊢ ∀ (a₁ : ℕ × Fin 3), a₁.1 < vol s ∧ bt (τ a₁.1 - 1) ↑a₁.2 ≠ 0 → ∀ (a₂ : ℕ × Fin 3), a₂.1 < vol s ∧ bt (τ a₂.1 - 1) ↑a₂.2 ≠ 0 → (a₁.1, a₁.1 + std s ↑a₁.2) = (a₂.1, a₂.1 + std s ↑a₂.2) → a₁ = a₂
    · intro x a y b e
      --> x : ℕ × Fin 3;  a : x.1 < vol s ∧ bt (τ x.1 - 1) ↑x.2 ≠ 0;  y : ℕ × Fin 3
      --> b : y.1 < vol s ∧ bt (τ y.1 - 1) ↑y.2 ≠ 0;  e : (x.1, x.1 + std s ↑x.2) = (y.1, y.1 + std s ↑y.2)
      --> ⊢ x = y
      have a := h.nb S a.1 a.2; have b := h.nb S b.1 b.2
      --> a : x.1 + std s ↑x.2 < vol s ∧ LC s (x.1 + std s ↑x.2) = LC s x.1 + ee x.2
      --> b : y.1 + std s ↑y.2 < vol s ∧ LC s (y.1 + std s ↑y.2) = LC s y.1 + ee y.2
      exact Prod.ext (by grind) (ee_inj (R := ℤ) (by grind))
    --> ⊢ ∀ (b : ℕ × ℕ), (b.1 < vol s ∧ b.2 < vol s ∧ ∃ i, bt (τ b.1 - 1) ↑i ≠ 0 ∧ LC s b.2 = LC s b.1 + ee i) → ∃ a, ∃ (_ : a.1 < vol s ∧ bt (τ a.1 - 1) ↑a.2 ≠ 0), (a.1, a.1 + std s ↑a.2) = b
    · exact fun e ⟨a, b, i, c, d⟩ => ⟨(e.1, i), ⟨a, c⟩, by rw [← (lc_adj a b d).1]⟩
  --> ⊢ ∑ x ∈ range (vol s) ×ˢ univ with bt (τ x.1 - 1) ↑x.2 ≠ 0, ((if x.1 = k then 1 else 0) + if x.1 + std s ↑x.2 = k then 1 else 0) = dgr s τ k
  rw [sum_filter, sum_product_right, dgr, sum_range (n := 3)]; refine sum_congr rfl fun i _ => ?_
  --> i : Fin 3;  x✝ : i ∈ univ
  --> ⊢ (∑ x ∈ range (vol s), if bt (τ (x, i).1 - 1) ↑(x, i).2 ≠ 0 then (if (x, i).1 = k then 1 else 0) + if (x, i).1 + std s ↑(x, i).2 = k then 1 else 0 else 0) = bt (τ k - 1) ↑i + inn s τ k ↑i
  have this (t) := bt_lt (τ t - 1) i
  --> this : ∀ (t : ℕ), bt (τ t - 1) ↑i < 2
  simp only [ite_add_zero, sum_add_distrib, inn]; /-> ⊢ ((∑ x ∈ range (vol s), if bt (τ x - 1) ↑i ≠ 0 then if x = k then 1 else 0 else 0) + ∑ x ∈ range (vol s), if bt (τ x - 1) ↑i ≠ 0 then if x + std s ↑i = k then 1 else 0 else 0) = bt (τ k - 1) ↑i + if std s ↑i ≤ k then bt (τ (k - std s ↑i) - 1) ↑i else 0 -/ rw [sum_eq_single k, sum_eq_single (k - std s i)] <;> clear * - this l <;> grind
lemma spans (c : Conn (supp (vol s) (Gr s τ)) (Gr s τ)) : (∀ i < 3, Crs s τ i) ↔ Spans s (supp (vol s) (Gr s τ)) := by
  simp only [Spans, Nat.forall_lt_iff_fin (n := 3)]; refine ⟨fun H i => ?_, fun H i k l => ?_⟩
  --> H : ∀ (k : Fin 3), Crs s τ ↑k;  i : Fin 3
  --> ⊢ (∃ c ∈ supp (vol s) (Gr s τ), lc s c ↑i = 0) ∧ ∃ c ∈ supp (vol s) (Gr s τ), lc s c ↑i = SD s ↑i - 1
  · have this (i : Fin 3) (k) (l : k < SD s i - 1) : ∃ a ∈ supp (vol s) (Gr s τ), ∃ b ∈ supp (vol s) (Gr s τ), lc s a i = k ∧ lc s b i = k + 1 := by
      replace H := H i k l; clear l
      --> H : ∃ c < vol s, lc s c ↑i = k ∧ bt (τ c - 1) ↑i ≠ 0
      obtain ⟨a, l, rfl, b⟩ := H
      --> a : ℕ;  l : a < vol s;  b : bt (τ a - 1) ↑i ≠ 0
      --> ⊢ ∃ a_1 ∈ supp (vol s) (Gr s τ), ∃ b ∈ supp (vol s) (Gr s τ), lc s a_1 ↑i = lc s a ↑i ∧ lc s b ↑i = lc s a ↑i + 1
      obtain ⟨u, v⟩ := h.nb S l b
      --> u : a + std s ↑i < vol s;  v : LC s (a + std s ↑i) = LC s a + ee i
      have m := ((h.gph S).2 (_, _)).2 ⟨l, u, i, b, v⟩
      --> m : (a, a + std s ↑i) ∈ Gr s τ
      simp only [mem_filter, mem_range, deg_ne]
      --> ⊢ ∃ a_1, (a_1 < vol s ∧ ∃ e ∈ Gr s τ, e.1 = a_1 ∨ e.2 = a_1) ∧ ∃ b, (b < vol s ∧ ∃ e ∈ Gr s τ, e.1 = b ∨ e.2 = b) ∧ …
      exact ⟨a, ⟨l, _, m, .inl rfl⟩, _, ⟨u, _, m, .inr rfl⟩, rfl, (lc_adj l u v).2⟩
    by_cases z : 0 < SD s i - 1
    --> z : 0 < SD s ↑i - 1
    · have a := this i 0 z; have b := this i (SD s i - 2) (by omega); clear * - a b z; /-> a : ∃ a ∈ supp (vol s) (Gr s τ), ∃ b ∈ supp (vol s) (Gr s τ), lc s a ↑i = 0 ∧ lc s b ↑i = 0 + 1;  b : ∃ a ∈ supp (vol s) (Gr s τ), ∃ b ∈ supp (vol s) (Gr s τ), lc s a ↑i = SD s ↑i - 2 ∧ lc s b ↑i = SD s ↑i - 2 + 1 -/ grind
    --> z : ¬0 < SD s ↑i - 1
    obtain ⟨a, m, -⟩ := this 2 0 (Nat.sub_pos_of_lt S.2.2.1)
    --> a : ℕ;  m : a ∈ supp (vol s) (Gr s τ)
    have := S.lt a i; /-> this : lc s a ↑i < SD s ↑i ∧ SD s ↑i < 17 -/ constructor <;> exact ⟨a, m, by omega⟩
  --> H : ∀ (k : Fin 3), (∃ c ∈ supp (vol s) (Gr s τ), lc s c ↑k = 0) ∧ ∃ c ∈ supp (vol s) (Gr s τ), lc s c ↑k = SD s ↑k - 1
  --> i : Fin 3;  k : ℕ;  l : k < SD s ↑i - 1  ⊢ ∃ c < vol s, lc s c ↑i = k ∧ bt (τ c - 1) ↑i ≠ 0
  obtain ⟨⟨a, p, q⟩, b, u, v⟩ := H i
  --> a : ℕ;  p : a ∈ supp (vol s) (Gr s τ);  q : lc s a ↑i = 0;  b : ℕ;  u : b ∈ supp (vol s) (Gr s τ)
  --> v : lc s b ↑i = SD s ↑i - 1
  by_contra! no
  --> no : ∀ c < vol s, lc s c ↑i = k → bt (τ c - 1) ↑i = 0  ⊢ False
  refine absurd (c a p b u (lc s · i ≤ k) fun e m => ?_) (by omega)
  --> e : ℕ × ℕ;  m : e ∈ Gr s τ  ⊢ lc s e.1 ↑i ≤ k ↔ lc s e.2 ↑i ≤ k
  obtain ⟨a, -, j, b, d⟩ := ((h.gph S).2 e).1 m
  --> p : a✝ ∈ supp (vol s) (Gr s τ);  q : lc s a✝ ↑i = 0;  u : b✝ ∈ supp (vol s) (Gr s τ)
  --> v : lc s b✝ ↑i = SD s ↑i - 1;  a : e.1 < vol s;  j : Fin 3;  b : bt (τ e.1 - 1) ↑j ≠ 0
  --> d : LC s e.2 = LC s e.1 + ee j
  have := congrFun d i; simp [LC, ee_apply] at this; clear * - this no a b; /-> this : ↑(lc s e.2 ↑i) = ↑(lc s e.1 ↑i) + if i = j then 1 else 0 -/ grind
lemma mean (p2 : p < 2) : Sm 0 (SHy p s τ) ∧ ∀ A : Finset ℕ, A.Nonempty → (pf p * ∏ k ∈ range (vol s), HS p 1 (64 * dgr s τ k)) *
    Ev (fun d => ind (bits (vol s) (SHy p s τ d) = A)) = ind (supp (vol s) (Gr s τ) = A ∧ Conn A (Gr s τ)) * wG (Mp p).mu (Mp p).k (range (vol s)) (Gr s τ) := by
  obtain ⟨a, b, c⟩ := (h.gph S).1.mean p2 one_lt_two
  --> a : Sm 0 (ED1 p 1 (vol s) (sw s τ));  b : ∀ (d : Draw), ED1 p 1 (vol s) (sw s τ) d ∈ Set.Icc 0 1
  --> c : ED0 p 1 (vol s) (sw s τ) * Ev (ED1 p 1 (vol s) (sw s τ)) = ∑ G ∈ (EG (vol s) (sw s τ)).powerset, ind (if 1 = 1 then G = EG (vol s) (sw s τ) else ∀ k < vol s, P.deg G k ≠ 0) * ind (Conn ({k ∈ range (vol s) | P.deg (EG (vol s) (sw s τ)) k ≠ 0}) G) * wG (Mp p).mu (Mp p).k (range (vol s)) G
  have u (x) : At 1 (uniform · 1 < x) := by simpa using at_lt 1 1 x
  unfold SHy; simp only [SHx, mins_ne.2 fun t l => (h t l).1.1, if_false]
  --> ⊢ (Sm 0 fun d => if uniform d 1 < ED1 p 1 (vol s) (sw s τ) (part d 0) then smk s τ else 0) ∧ ∀ (A : Finset ℕ), A.Nonempty → (… * Ev fun d => ind (bits (vol s) (if uniform d 1 < ED1 p 1 (vol s) (sw s τ) (part d 0) then smk s τ else 0) = A)) = …
  refine ⟨(a.pt 0).mono.bind (fun x d => if uniform d 1 < x then _ else 0) fun _ => ((u _).map (if · then smk s τ else 0)).mono, fun A ne => ?_⟩
  --> A : Finset ℕ;  ne : A.Nonempty
  have e (u x : ℝ) : ind (bits (vol s) (if u < x then smk s τ else 0) = A) = ind (u < x) * ind (supp (vol s) (Gr s τ) = A) := by
    split_ifs with k; swap; /-> k : ¬u < x  ⊢ ind (bits (vol s) 0 = A) = ind (u < x) * ind (supp (vol s) (Gr s τ) = A) -/ simp [k, bits, dig, ne.ne_empty.symm]
    --> k : u < x  ⊢ ind (bits (vol s) (smk s τ) = A) = ind (u < x) * ind (supp (vol s) (Gr s τ) = A)
    rw [ind_pos k, one_mul, bits_smk]; congr! 4 with k m; /-> k : ℕ;  m : k ∈ range (vol s)  ⊢ dgr s τ k = P.deg (Gr s τ) k -/ exact (h.deg S (mem_range.1 m)).symm
  have v (d) := Ev_lt 1 (b d).1 (b d).2
  --> v : ∀ (d : Draw), (1 * Ev fun d_1 => ind (1 * uniform d_1 1 < ED1 p 1 (vol s) (sw s τ) d)) = ED1 p 1 (vol s) (sw s τ) d
  simp only [one_mul] at v
  --> v : ∀ (d : Draw), (Ev fun d_1 => ind (uniform d_1 1 < ED1 p 1 (vol s) (sw s τ) d)) = ED1 p 1 (vol s) (sw s τ) d
  simp only [e, Ev_mulc, (a.pt 0).ev_bind (fun x d => ind (uniform d 1 < x)) fun _ => (u _).map _, v, a.ev_pt 0 fun x => x]
  --> ⊢ … * ((Ev fun d => ED1 p 1 (vol s) (sw s τ) d) * ind (supp (vol s) (Gr s τ) = A)) = …
  simp [ED0, est, w5, ← mul_sum, ← edg.eq_1, (h.gph S).1.edg, ← Gr.eq_1, ind_eq (_ = _), mul_comm _ 64] at c
  --> c : (↑(pf p) * ∏ x ∈ range (vol s), HS p 1 (64 * P.deg (Gr s τ) x)) * Ev (ED1 p 1 (vol s) (sw s τ)) = ind (Conn ({x ∈ range (vol s) | ¬P.deg (Gr s τ) x = 0}) (Gr s τ)) * wG (Mp p).mu (Mp p).k (range (vol s)) (Gr s τ)
  rw [← prod_congr rfl fun k m => congrArg (HS p 1 <| 64 * ·) (h.deg S (mem_range.1 m)), ← mul_assoc, c]
  --> ⊢ ind (Conn ({x ∈ range (vol s) | ¬P.deg (Gr s τ) x = 0}) (Gr s τ)) * … * ind (supp (vol s) (Gr s τ) = A) = ind (supp (vol s) (Gr s τ) = A ∧ Conn A (Gr s τ)) * wG (Mp p).mu (Mp p).k (range (vol s)) (Gr s τ)
  by_cases e : supp (vol s) (Gr s τ) = A; subst e; simp; /-> e : ¬supp (vol s) (Gr s τ) = A -/ simp [e]
end Alw

variable (p2 : p < 2) (hs : s < NS p)
include p2 hs
lemma shp : Shp s := f_shp p p2 s hs
lemma OW_ok (τ t) : let i := ap5 s τ t (six p s); (i < nB ∧ OW (SX i / U32) = if Ff s τ t 0 + 1 = nfl s 0 ∧ Ff s τ t 1 + 1 = nfl s 1 then 1 else 0) ∧ ∀ o < 8, t < vol s →
    let e := OW (SX i / U32 + 64 * (vol s - t) + o)
    (if e = 0 then 0 else e % 65536 * BT ((vol s - t - 1) * nB + SX i % U32 + e / 65536)) = ap5 s τ t (bw p s t) o ∧
    (τ t - 1 = o → ap5 s τ t (bw p s t) o ≠ 0 → SX i % U32 + e / 65536 = ap5 s τ (t + 1) (six p s)) := by
  have S := shp p2 hs
  --> S : Shp s
  obtain ⟨a, b, c⟩ := f_bb p p2 s hs _ (Ff_step s τ t 1).1 _ (Ff_step s τ t 0).1 _ (S.rr τ t 2).1 _ (S.rr τ t 1).1 _ (S.rr τ t 0).1
  --> a : six p s (Rr s τ t 0) (Rr s τ t 1) (Rr s τ t 2) (Ff s τ t 0) (Ff s τ t 1) < nB
  --> b : SX (six p s (Rr s τ t 0) (Rr s τ t 1) (Rr s τ t 2) (Ff s τ t 0) (Ff s τ t 1)) % 4294967296 = six p s (Rr s τ t 0 / 2) (Rr s τ t 1 / 2) (Rr s τ t 2 / 2) (Ff s τ t 0) (Ff s τ t 1)
  --> c : SX (six p s (Rr s τ t 0) (Rr s τ t 1) (Rr s τ t 2) (Ff s τ t 0) (Ff s τ t 1)) / 4294967296 = Numerics.sq p s (Ff s τ t 0) (Ff s τ t 1) + 16 * (Rr s τ t 0 % 2 + Rr s τ t 1 % 2 + Rr s τ t 2 % 2) + 8 * min 1 (Rr s τ t 2 / 2)
  obtain ⟨d, e⟩ := f_OW p p2 s hs _ (Ff_step s τ t 1).1 _ (Ff_step s τ t 0).1 (Rr s τ t 0 % 2 + Rr s τ t 1 % 2 + Rr s τ t 2 % 2) (by omega) (min 1 (Rr s τ t 2 / 2)) (by omega)
  --> d : OW (Numerics.sq p s (Ff s τ t 0) (Ff s τ t 1) + 16 * (Rr s τ t 0 % 2 + Rr s τ t 1 % 2 + Rr s τ t 2 % 2) + 8 * min 1 (Rr s τ t 2 / 2)) = if Ff s τ t 0 + 1 = nfl s 0 ∧ Ff s τ t 1 + 1 = nfl s 1 then 1 else 0
  --> e : ∀ t_1 < vol s, ∀ o < 8, ok3 p s t_1 (Ff s τ t 0) (Ff s τ t 1) o (WO p s t_1 (Rr s τ t 0 % 2 + Rr s τ t 1 % 2 + Rr s τ t 2 % 2) (min 1 (Rr s τ t 2 / 2)) o) (OW (Numerics.sq p s (Ff s τ t 0) (Ff s τ t 1) + 16 * (Rr s τ t 0 % 2 + Rr s τ t 1 % 2 + Rr s τ t 2 % 2) + 8 * min 1 (Rr s τ t 2 / 2) + 64 * (vol s - t_1) + o)) = 1
  simp only [ap5_eq, b, c, ← (S.rr ..).2.2, ← (Ff_step ..).2]; refine ⟨⟨a, d⟩, fun o l k => ?_⟩
  --> o : ℕ;  l : o < 8;  k : t < vol s  ⊢ (long)
  have e := e t k o l; simp only [ok3, ite_eq_left_iff, zero_ne_one, imp_false, not_not, ← wo.eq_1] at e
  clear * - e S; generalize OW _ = x at *; simp +contextual only [bw, bb, e.1]
  --> x : ℕ
  --> e : x % 65536 = wo p s t (Rr s τ t 0) (Rr s τ t 1) (Rr s τ t 2) o ∧ (wo p s t (Rr s τ t 0) (Rr s τ t 1) (Rr s τ t 2) o = 0 ∨ six p s 0 0 0 (Ff s τ t 0) (Ff s τ t 1) + x / 65536 = six p s (nr s o 0 0) (nr s o 1 0) (nr s o 2 0) (nf s t o 0 (Ff s τ t 0)) (nf s t o 1 (Ff s τ t 1)))
  --> ⊢ (long)
  by_cases z : wo p s t (Rr s τ t 0) (Rr s τ t 1) (Rr s τ t 2) o = 0; /-> z : wo p s t (Rr s τ t 0) (Rr s τ t 1) (Rr s τ t 2) o = 0  ⊢ (long) -/ simp [z]
  --> z : ¬wo p s t (Rr s τ t 0) (Rr s τ t 1) (Rr s τ t 2) o = 0  ⊢ (long)
  rw [if_neg (by omega), add_assoc, show six p s (Rr s τ t 0 / 2) (Rr s τ t 1 / 2) (Rr s τ t 2 / 2) (Ff s τ t 0) (Ff s τ t 1) + x / 65536 = six p s (nr s o 0 (Rr s τ t 0)) (nr s o 1 (Rr s τ t 1)) (nr s o 2 (Rr s τ t 2)) (nf s t o 0 (Ff s τ t 0)) (nf s t o 1 (Ff s τ t 1)) from ?_]; simp [z, Nat.sub_sub]; rintro rfl -; simp only [S.rr, Ff_step]
  --> ⊢ six p s (Rr s τ t 0 / 2) (Rr s τ t 1 / 2) (Rr s τ t 2 / 2) (Ff s τ t 0) (Ff s τ t 1) + x / 65536 = six p s (nr s o 0 (Rr s τ t 0)) (nr s o 1 (Rr s τ t 1)) (nr s o 2 (Rr s τ t 2)) (nf s t o 0 (Ff s τ t 0)) (nf s t o 1 (Ff s τ t 1))
  have this (i) : nr s o i (Rr s τ t i) = Rr s τ t i / 2 + nr s o i 0 := by unfold nr; /-> ⊢ (if bt o i = 1 then Rr s τ t i / 2 + top s i else Rr s τ t i / 2) = Rr s τ t i / 2 + if bt o i = 1 then 0 / 2 + top s i else 0 / 2 -/ omg
  have e := e.2.resolve_left z; simp only [six, this] at e ⊢; linear_combination e
lemma bb_ok (τ) : ap5 s τ (vol s) (bb p s (vol s)) = (if Crs s τ 0 ∧ Crs s τ 1 then 70368744177664 else 0) ∧
    ∀ t < vol s, ∑ o ∈ range 8, ap5 s τ t (bw p s t) o ≤ 4096 * ap5 s τ t (bb p s t) := by
  have this (t u) := And.intro (Nat.mul_add_mod_of_lt (a := u) (OW_ok p2 hs τ t).1.1) (Nat.div_eq_of_lt_le (k := u) (n := nB) (m := u * nB + ap5 s τ t (six p s)) (by simp) (by linarith [(OW_ok p2 hs τ t).1.1]))
  --> this : ∀ (t u : ℕ), (u * nB + ap5 s τ t (six p s)) % nB = ap5 s τ t (six p s) ∧ (u * nB + ap5 s τ t (six p s)) / nB = u
  refine ⟨?_, fun t l => ?_⟩ <;> rw [bb_eq, BT] <;> simp only [this, dite_eq_ite]
  · simp [(OW_ok p2 hs τ _).1, Ff_full]
  --> t : ℕ;  l : t < vol s  ⊢ (long)
  have O := (OW_ok p2 hs · t |>.2); dsimp only at O
  have K (o) (k : o < 8) : let i := ap5 s τ t (six p s); let e := OW (SX i / U32 + 64 * (vol s - t) + o); let j := (vol s - t - 1) * nB + SX i % U32 + e / 65536
      (if e = 0 then 0 else e % 65536 * if j < (vol s - t) * nB + i then BT j else 0) = ap5 s τ t (bw p s t) o := by
    intro i e j; have a := (O τ o k l).1
    --> i e j : ℕ
    --> a : (if OW (SX (ap5 s τ t (six p s)) / 4294967296 + 64 * (vol s - t) + o) = 0 then 0 else OW (SX (ap5 s τ t (six p s)) / 4294967296 + 64 * (vol s - t) + o) % 65536 * BT ((vol s - t - 1) * nB + SX (ap5 s τ t (six p s)) % 4294967296 + OW (SX (ap5 s τ t (six p s)) / 4294967296 + 64 * (vol s - t) + o) / 65536)) = ap5 s τ t (bw p s t) o
    --> ⊢ (if e = 0 then 0 else e % 65536 * if j < (vol s - t) * nB + i then BT j else 0) = ap5 s τ t (bw p s t) o
    by_cases z : ap5 s τ t (bw p s t) o = 0; rw [z] at a ⊢; clear * - a; /-> a : (if OW (SX (ap5 s τ t (six p s)) / 4294967296 + 64 * (vol s - t) + o) = 0 then 0 else OW (SX (ap5 s τ t (six p s)) / 4294967296 + 64 * (vol s - t) + o) % 65536 * BT ((vol s - t - 1) * nB + SX (ap5 s τ t (six p s)) % 4294967296 + OW (SX (ap5 s τ t (six p s)) / 4294967296 + 64 * (vol s - t) + o) / 65536)) = 0  ⊢ (if e = 0 then 0 else e % 65536 * if j < (vol s - t) * nB + i then BT j else 0) = 0 -/ grind
    --> z : ¬ap5 s τ t (bw p s t) o = 0
    rwa [if_pos (c := j < _)]
    --> ⊢ j < (vol s - t) * nB + i
    have E {α} (f : ℕ → ℕ → ℕ → ℕ → ℕ → α) : ap5 s (update τ t (o + 1)) t f = ap5 s τ t f := by
      have e (k) (l : k < t) := update_of_ne l.ne (o + 1) τ; /-> e : ∀ k < t, update τ t (o + 1) k = τ k -/ simp +contextual only [ap5, Rr, Ff, e, fun s m => e s (mem_range.1 m)]
    have := ((O (update τ t (o + 1)) o k l).2 (by simp) (by rwa [E])).trans_lt (OW_ok p2 hs ..).1.1
    --> E : ∀ {α : Type} (f : ℕ → ℕ → ℕ → ℕ → ℕ → α), ap5 s (update τ t (o + 1)) t f = ap5 s τ t f
    --> this : SX (ap5 s (update τ t (o + 1)) t (six p s)) % 4294967296 + OW (SX (ap5 s (update τ t (o + 1)) t (six p s)) / 4294967296 + 64 * (vol s - t) + o) / 65536 < nB
    rw [E] at this; rw [← Nat.sub_add_cancel (m := 1) (Nat.sub_pos_of_lt l), add_mul]; simp only [j, e, i]; /-> this : SX (ap5 s τ t (six p s)) % 4294967296 + OW (SX (ap5 s τ t (six p s)) / 4294967296 + 64 * (vol s - t) + o) / 65536 < nB  ⊢ (vol s - t - 1) * nB + SX (ap5 s τ t (six p s)) % 4294967296 + OW (SX (ap5 s τ t (six p s)) / 4294967296 + 64 * (vol s - t) + o) / 65536 < (vol s - t - 1) * nB + 1 * nB + ap5 s τ t (six p s) -/ omega
  simp only [if_neg (Nat.sub_ne_zero_of_lt l), sum_range_succ, sum_range_zero, zero_add]
  refine le_of_eq_of_le ?_ ((by omega : ∀ S : ℕ, S ≤ 4096 * ((S + 4095) / 4096)) _); iterate 7 refine congrArg₂ _ ?_ (K _ (by simp)).symm
  exact (K _ (by simp)).symm
lemma SB_law (l : t < vol s) (τ) : At t (SB p s · t τ) ∧ (∀ d o, SB p s d t τ = o + 1 → o < 8 ∧ ap5 s τ t (bw p s t) o ≠ 0) ∧
    ∀ o < 8, (4096 * ap5 s τ t (bb p s t) : ℕ) * Ev (fun d => ind (SB p s d t τ = o + 1)) = ap5 s τ t (bw p s t) o := by
  refine ⟨(at_ran ..).map _, fun d o e => ?_, fun o k => (npick_law ((sum_range_reflect _ 8).trans_le ((bb_ok p2 hs τ).2 t l)) _ _ (ind <| · = o + 1) (by simp)).trans ?_⟩
  --> d : Draw;  o : ℕ;  e : SB p s d t τ = o + 1  ⊢ o < 8 ∧ ap5 s τ t (bw p s t) o ≠ 0
  · obtain h | ⟨i, a, b, h⟩ := npick_mem .. <;> have := e.symm.trans h; omega; /-> i : ℕ;  a : i < 8;  b : ap5 s τ t (bw p s t) (7 - i) ≠ 0;  h : npick (fun n => ap5 s τ t (bw p s t) (7 - n)) (fun x => 8 - x) 8 (randint d t (4096 * ap5 s τ t (bb p s t))) = 8 - i;  this : o + 1 = 8 - i -/ exact ⟨by omega, by rwa [show o = 7 - i by omega]⟩
  --> o : ℕ;  k : o < 8
  --> ⊢ ∑ i ∈ range 8, ↑(ap5 s τ t (bw p s t) (8 - 1 - i)) * ind (8 - i = o + 1) = ↑(ap5 s τ t (bw p s t) o)
  rw [sum_eq_single_of_mem (7 - o) (by simp; omega) fun _ _ _ => mul_eq_zero_of_right _ (ind_neg (by omega)), ind_pos (by omega), Nat.sub_sub_self (by omega), mul_one]
lemma opt8_eq (l : t < vol s) {d} (e : τ t = SB p s d t τ) : opt8 d t (vol s - t) (ap5 s τ t (six p s)) = if τ t = 0 then 0 else τ t + 16 * ap5 s τ (t + 1) (six p s) := by
  have O := (OW_ok p2 hs τ t).2; rw [opt8]; dsimp only at O ⊢
  rw [show pick8 .. = τ t from ?_]
  --> ⊢ (if τ t = 0 then 0 else τ t + 16 * (SX (ap5 s τ t (six p s)) % 4294967296 + OW (SX (ap5 s τ t (six p s)) / 4294967296 + 64 * (vol s - t) + (τ t - 1)) / 65536)) = …
  · refine ite_congr rfl (fun _ => rfl) fun z => ?_
    --> z : ¬τ t = 0
    --> ⊢ τ t + 16 * (SX (ap5 s τ t (six p s)) % 4294967296 + OW (SX (ap5 s τ t (six p s)) / 4294967296 + 64 * (vol s - t) + (τ t - 1)) / 65536) = τ t + 16 * ap5 s τ (t + 1) (six p s)
    obtain ⟨a, b⟩ := (SB_law p2 hs l τ).2.1 d (τ t - 1) (by omega); /-> a : τ t - 1 < 8;  b : ap5 s τ t (bw p s t) (τ t - 1) ≠ 0 -/ rw [(O _ a l).2 rfl b]
  --> ⊢ pick8 ((vol s - t - 1) * nB + SX (ap5 s τ t (six p s)) % 4294967296) (SX (ap5 s τ t (six p s)) / 4294967296 + 64 * (vol s - t)) 8 (randint d t (4096 * BT ((vol s - t) * nB + ap5 s τ t (six p s)))) = τ t
  rw [e, SB, bb_eq]; generalize randint .. = u
  --> u : ℕ  ⊢ pick8 … … 8 u = npick (fun n => ap5 s τ t (bw p s t) (7 - n)) (fun x => 8 - x) 8 u
  refine Nat.rec (motive := fun n => ∀ u, pick8 _ _ n u = npick _ _ n u) (by simp [pick8, npick]) (fun n ih u => ?_) 8 u
  --> n : ℕ
  --> ih : ∀ (u : ℕ), pick8 ((vol s - t - 1) * nB + SX (ap5 s τ t (six p s)) % 4294967296) (SX (ap5 s τ t (six p s)) / 4294967296 + 64 * (vol s - t)) n u = npick (fun n => ap5 s τ t (bw p s t) (7 - n)) (fun x => 8 - x) n u
  --> ⊢ pick8 … … n.succ u = npick … (fun x => 8 - x) n.succ u
  rw [pick8, npick]; simp [(O (7 - n) (by omega) l).1, ih]
lemma alw_of {d} (e : ∀ t, τ t = SB p s d t τ) (z : ∀ t < vol s, τ t ≠ 0) : Alw s τ := fun t l => by
  --> ⊢ (τ t ≠ 0 ∧ τ t ≤ 8) ∧ ∀ i < 3, bt (τ t - 1) i = 0 ∨ lc s t i + 1 < SD s i
  have := z t l; obtain ⟨a, b⟩ := (SB_law p2 hs l τ).2.1 d (τ t - 1) (by rw [← e]; /-> this : τ t ≠ 0  ⊢ τ t = τ t - 1 + 1 -/ omega)
  --> this : τ t ≠ 0;  a : τ t - 1 < 8;  b : ap5 s τ t (bw p s t) (τ t - 1) ≠ 0
  exact ⟨by omega, fun i l => by_contra fun c => b (by simp [ap5, bw, wo, WO, show alw s t (τ t - 1) = 0 from prod_eq_zero (mem_range.2 l) (if_neg (bt_eq _ l ▸ c))])⟩
lemma shp0_eq (g d) : shp0 d g p s = let τ := row (SB p s (part d 0)); if g = 0 then SHx s τ 0 1 else SHy p s τ (part d 1) := by
  extract_lets τ; have H := shp p2 hs; have v0 : 0 < vol s := mul_pos (H.std 2) H.2.2.1.pos
  --> τ : ℕ → ℕ;  H : Shp s  ⊢ shp0 d g p s = if g = 0 then SHx s τ 0 1 else SHy p s τ (part d 1)
  have eτ : ∀ t, τ t = SB p s (part d 0) t τ := (SB_causal _).eq
  let sr (k a) := if std s a ≤ k then 3 * (k - std s a) + a else 3 * vol s - 1
  let oc (τ : ℕ → ℕ) := ∑ c ∈ range (vol s), P2 c * min 1 (τ c - 1 + inn s τ c 0 + inn s τ c 1 + inn s τ c 2)
  obtain ⟨S, x, eS, A, e⟩ : ∃ (S : ℕ → ℕ) (x : ℝ), (∀ t, S t = if t = 0 then opt8 (part d 0) t (vol s - t) (SO p s) else if S (t - 1) = 0 then 0 else opt8 (part d 0) t (vol s - t) (S (t - 1) / 16)) ∧
      ACC p 1 (vol s) (oc (S · % 16)) (stg s (S · % 16)) (if stg s (S · % 16) · = 0 then 0 else 64) sr (part (part d 1) 0) x ∧
      shp0 d g p s = if S (vol s - 1) = 0 then 0 else if g = 0 ∨ uniform (part d 1) 1 < x then oc (S · % 16) else 0 :=
    ⟨shp0.S p s (vol s) (part d 0), _, fun _ => (shp0.S.eq_def ..).trans (by krfl), (acc_shp0 ..).2, by krfl⟩
  rw [e]; clear e; clear_value τ
  --> ⊢ (if S (vol s - 1) = 0 then 0 else if g = 0 ∨ uniform (part d 1) 1 < x then oc fun x => S x % 16 else 0) = …
  replace eS (t) (l : t < vol s) : S t = if ∃ k ≤ t, τ k = 0 then 0 else τ t + 16 * ap5 s τ (t + 1) (six p s) := by
    induction t with
    --> l : 0 < vol s  ⊢ S 0 = if ∃ k ≤ 0, τ k = 0 then 0 else τ 0 + 16 * ap5 s τ (0 + 1) (six p s)
    | zero => rw [eS, if_pos rfl, show SO p s = ap5 s τ 0 (six p s) by simp [ap5, six, Rr, Ff], opt8_eq p2 hs l (eτ _)]; /-> ⊢ (if τ 0 = 0 then 0 else …) = if ∃ k ≤ 0, τ k = 0 then 0 else τ 0 + 16 * ap5 s τ (0 + 1) (six p s) -/ simp
    | succ t ih =>
      --> ih : t < vol s → S t = if ∃ k ≤ t, τ k = 0 then 0 else τ t + 16 * ap5 s τ (t + 1) (six p s)
      --> l : t + 1 < vol s
      --> ⊢ S (t + 1) = if ∃ k ≤ t + 1, τ k = 0 then 0 else τ (t + 1) + 16 * ap5 s τ (t + 1 + 1) (six p s)
      have := (SB_law p2 hs (t := t) (by omega) τ).2.1 (part d 0) (τ t - 1); rw [← eτ] at this
      --> this : τ t = τ t - 1 + 1 → τ t - 1 < 8 ∧ ap5 s τ t (bw p s t) (τ t - 1) ≠ 0
      rw [eS, if_neg (by simp), Nat.add_sub_cancel, ih (by omega)]; by_cases z : ∃ k ≤ t, τ k = 0; /-> z : ∃ k ≤ t, τ k = 0  ⊢ (if (if ∃ k ≤ t, τ k = 0 then 0 else τ t + 16 * ap5 s τ (t + 1) (six p s)) = 0 then 0 else opt8 (part d 0) (t + 1) (vol s - (t + 1)) ((if ∃ k ≤ t, τ k = 0 then 0 else τ t + 16 * ap5 s τ (t + 1) (six p s)) / 16)) = … -/ rw [if_pos z, if_pos rfl, if_pos (z.imp (by omega))]
      --> z : ¬∃ k ≤ t, τ k = 0
      --> ⊢ (if (if ∃ k ≤ t, τ k = 0 then 0 else τ t + 16 * ap5 s τ (t + 1) (six p s)) = 0 then 0 else opt8 (part d 0) (t + 1) (vol s - (t + 1)) ((if ∃ k ≤ t, τ k = 0 then 0 else τ t + 16 * ap5 s τ (t + 1) (six p s)) / 16)) = …
      rw [if_neg z, show _ / 16 = ap5 s τ (t + 1) (six p s) by omega, opt8_eq p2 hs l (eτ _)]; push Not at z; rw [if_neg (by simp [z])]; /-> z : ∀ k ≤ t, τ k ≠ 0  ⊢ (if τ (t + 1) = 0 then 0 else …) = if ∃ k ≤ t + 1, τ k = 0 then 0 else τ (t + 1) + 16 * ap5 s τ (t + 1 + 1) (six p s) -/ exact if_congr (by clear * - z; grind) rfl rfl
  simp only [SHy, SHx]; by_cases z : ∏ t ∈ range (vol s), min 1 (τ t) = 0 <;> simp only [z, if_true, if_false, ite_self]
  --> z : ∏ t ∈ range (vol s), min 1 (τ t) = 0
  --> ⊢ (if S (vol s - 1) = 0 then 0 else if g = 0 ∨ uniform (part d 1) 1 < x then oc fun x => S x % 16 else 0) = 0
  · exact if_pos ((eS _ (by omega)).trans (if_pos (by simpa [prod_eq_zero_iff, Nat.le_sub_one_iff_lt v0] using z)))
  --> z : ¬∏ t ∈ range (vol s), min 1 (τ t) = 0
  --> ⊢ … = if g = 0 then if 0 < 1 then smk s τ else 0 else if uniform (part d 1) 1 < ED1 p 1 (vol s) (sw s τ) (part (part d 1) 0) then smk s τ else 0
  replace z := mins_ne.1 z; have h := alw_of p2 hs eτ z
  --> z : ∀ t < vol s, τ t ≠ 0;  h : Alw s τ
  replace eS (t) (l : t < vol s) : S t % 16 = τ t := by rw [eS t l, if_neg fun ⟨k, a, b⟩ => z k (by omega) b]; have := (h t l).1; /-> this : τ t ≠ 0 ∧ τ t ≤ 8  ⊢ (τ t + 16 * ap5 s τ (t + 1) (six p s)) % 16 = τ t -/ omega
  have T (e) (l : e < 3 * vol s) : stg s (S · % 16) e = sw s τ e := by simp [sw, stg, eS, show e / 3 < vol s by omega]
  have G := (h.gph H).1
  --> G : Gph (vol s) (sw s τ)
  have O : oc (S · % 16) = smk s τ := sum_congr rfl fun c l => congrArg _ (by
    --> c : ℕ;  l : c ∈ range (vol s)
    --> ⊢ min 1 ((fun x => S x % 16) c - 1 + inn s (fun x => S x % 16) c 0 + inn s (fun x => S x % 16) c 1 + inn s (fun x => S x % 16) c 2) = min 1 (dgr s τ c)
    rw [mem_range] at l; have := (h c l).1; have e (i) : inn s (S · % 16) c i = inn s τ c i := by simp only [inn, eS, Nat.sub_lt_of_lt l]
    --> l : c < vol s;  this : τ c ≠ 0 ∧ τ c ≤ 8
    simp only [e, dgr, sum3, eS c l, bt]; clear * - this; /-> ⊢ min 1 (τ c - 1 + inn s τ c 0 + inn s τ c 1 + inn s τ c 2) = min 1 ((if True then τ c - 1 else if 0 = 1 then (τ c - 1) / 2 else (τ c - 1) / 4) % 2 + inn s τ c 0 + ((if 1 = 0 then τ c - 1 else if True then (τ c - 1) / 2 else (τ c - 1) / 4) % 2 + inn s τ c 1) + ((if 2 = 0 then τ c - 1 else if 2 = 1 then (τ c - 1) / 2 else (τ c - 1) / 4) % 2 + inn s τ c 2)) -/ grind)
  rw [if_neg (by have := eS (vol s - 1); have := z (vol s - 1); omega), O, A.eq' T G ⟨fun t l z => ?_, fun k l a u => ⟨by unfold sr; omg, fun t v z => ?_⟩⟩ ⟨v0, H.1.le⟩
    (O.trans (sum_congr rfl fun k l => by rw [G.edg, ← Gr, h.deg H (mem_range.1 l)])) (by simp +contextual [T, est, w5])]
  --> ⊢ (if g = 0 ∨ … then smk s τ else 0) = if g = 0 then if 0 < 1 then smk s τ else 0 else if uniform (part d 1) 1 < ED1 p 1 (vol s) (sw s τ) (part (part d 1) 0) then smk s τ else 0
  · by_cases e : g = 0 <;> simp [e]
  --> t : ℕ;  l : t < 3 * vol s;  z : sw s τ t ≠ 0  ⊢ t / 3 < sw s τ t - 1
  all_goals simp only [sw, stg, sr] at z ⊢; have := H.std (t % 3); obtain e | e := Nat.le_one_iff_eq_zero_or_eq_one.1 (Nat.le_of_lt_succ (bt_lt (τ (t / 3) - 1) (t % 3))) <;> simp [e, show t / 3 < vol s by omega, this] at z ⊢
  --> k : ℕ;  l : k < vol s;  a : ℕ;  u : a < 3;  v : t < 3 * vol s;  this : 0 < std s (t % 3)
  --> e : bt (τ (t / 3) - 1) (t % 3) = 1;  z : True
  --> ⊢ (t = if std s a ≤ k then 3 * (k - std s a) + a else 3 * vol s - 1) ↔ t % 3 = a ∧ t / 3 + std s (t % 3) = k
  have b := (h.nb H (t := t / 3) (by omega) (i := .ofNat 3 t) (Eq.trans_ne ‹bt _ _ = 1› one_ne_zero)).1; rw [Fin.val_ofNat] at b; clear * - b u this; /-> b : t / 3 + std s (t % 3) < vol s -/ grind
lemma Alw.path (h : Alw s τ) : NN p s * ∏ t ∈ range (vol s), Ev (fun d => ind (SB p s d t τ = τ t)) =
    ind (∀ i < 3, Crs s τ i) * (pf p * ∏ k ∈ range (vol s), HS p 1 (64 * dgr s τ k)) := by
  have S := shp p2 hs
  --> S : Shp s
  have := telescope (n := vol s) (fun t => (∏ k ∈ range t, ind (¬Cut s τ (k + 1)) * HS p 1 (64 * dgr s τ k)) * (ap5 s τ t (bb p s t) : ℕ))
    (fun t => Ev fun d => ind (SB p s d t τ = τ t)) fun t l => by
      --> t : ℕ;  l : t < vol s
      --> ⊢ ((∏ k ∈ range t, (ind ¬Cut s τ (k + 1)) * HS p 1 (64 * dgr s τ k)) * ↑(ap5 s τ t (bb p s t)) * …) = (∏ k ∈ range (t + 1), (ind ¬Cut s τ (k + 1)) * HS p 1 (64 * dgr s τ k)) * ↑(ap5 s τ (t + 1) (bb p s (t + 1)))
      obtain ⟨a, b⟩ := h t l
      --> a : τ t ≠ 0 ∧ τ t ≤ 8;  b : ∀ i < 3, bt (τ t - 1) i = 0 ∨ lc s t i + 1 < SD s i
      have := (SB_law p2 hs l τ).2.2 (τ t - 1) (by omega)
      --> this : (↑(4096 * ap5 s τ t (bb p s t)) * Ev fun d => ind (SB p s d t τ = τ t - 1 + 1)) = ↑(ap5 s τ t (bw p s t) (τ t - 1))
      have e : (wo p s t (Rr s τ t 0) (Rr s τ t 1) (Rr s τ t 2) (τ t - 1) : ℝ) = ind (¬Cut s τ (t + 1)) * (HS p 1 (64 * dgr s τ t) * 4096) := by
        have : 0 < top s 2 := Nat.two_pow_pos _
        have := bt_lt (τ t - 1) 2
        --> this : bt (τ t - 1) 2 < 2
        rw [f_WD p p2 _ (Nat.lt_succ_of_le (sum_le_card_nsmul _ _ 2 fun i _ => by have := bt_lt (τ t - 1) i; have := inn_lt s τ t i; /-> i : ℕ;  x✝ : i ∈ range 3;  this✝ : bt (τ t - 1) i < 2;  this : inn s τ t i < 2  ⊢ bt (τ t - 1) i + inn s τ t i ≤ 2 -/ omega)),
          wo, WO, alw, prod_eq_one fun i m => if_pos (bt_eq _ (mem_range.1 m) ▸ b i (mem_range.1 m)), Cut, ← (S.rr ..).2.2, ind_eq, boole_mul, ite_not]
        --> ⊢ ↑(if (t + 1) % std s 2 = 0 ∧ t + 1 < vol s ∧ min 1 (Rr s τ t 2 / 2) + bt (τ t - 1) 2 = 0 then 0 else 1 * WD p (Rr s τ t 0 % 2 + Rr s τ t 1 % 2 + Rr s τ t 2 % 2 + (bt (τ t - 1) 0 + bt (τ t - 1) 1 + bt (τ t - 1) 2))) = if (t + 1) % std s 2 = 0 ∧ t + 1 < vol s ∧ nr s (τ t - 1) 2 (Rr s τ t 2) = 0 then 0 else ↑(WD p (dgr s τ t))
        norm_cast; /-> ⊢ … = if … then 0 else WD p (dgr s τ t) -/ exact if_congr (by rw [nr]; omg) rfl (by simp only [S.rr, dgr, sum3]; /-> ⊢ 1 * WD p (inn s τ t 0 + inn s τ t 1 + inn s τ t 2 + …) = WD p (bt (τ t - 1) 0 + inn s τ t 0 + (bt (τ t - 1) 1 + inn s τ t 1) + (bt (τ t - 1) 2 + inn s τ t 2)) -/ ring_nf)
      rw [Nat.sub_add_cancel (by omega), ap5, ap5, bw, ite_eq_right_iff.2 (by simp +contextual)] at this
      --> this : (↑(4096 * bb p s t (Rr s τ t 0) (Rr s τ t 1) (Rr s τ t 2) (Ff s τ t 0) (Ff s τ t 1)) * Ev fun d => ind (SB p s d t τ = τ t)) = ↑(wo p s t (Rr s τ t 0) (Rr s τ t 1) (Rr s τ t 2) (τ t - 1) * bb p s (t + 1) (nr s (τ t - 1) 0 (Rr s τ t 0)) (nr s (τ t - 1) 1 (Rr s τ t 1)) (nr s (τ t - 1) 2 (Rr s τ t 2)) (nf s t (τ t - 1) 0 (Ff s τ t 0)) (nf s t (τ t - 1) 1 (Ff s τ t 1)))
      simp only [S.rr, Ff_step, Nat.cast_mul, e] at this
      --> this : (↑4096 * ↑(bb p s t (Rr s τ t 0) (Rr s τ t 1) (Rr s τ t 2) (Ff s τ t 0) (Ff s τ t 1)) * …) = (ind ¬Cut s τ (t + 1)) * (HS p 1 (64 * dgr s τ t) * 4096) * ↑(bb p s (t + 1) (Rr s τ (t + 1) 0) (Rr s τ (t + 1) 1) (Rr s τ (t + 1) 2) (Ff s τ (t + 1) 0) (Ff s τ (t + 1) 1))
      rw [prod_range_succ, mul_assoc, mul_assoc]; congr 1; push_cast at this; /-> this : (4096 * … * …) = …  ⊢ (↑(ap5 s τ t (bb p s t)) * …) = (ind ¬Cut s τ (t + 1)) * HS p 1 (64 * dgr s τ t) * ↑(ap5 s τ (t + 1) (bb p s (t + 1))) -/ linarith
  --> this : ((∏ k ∈ range 0, (ind ¬Cut s τ (k + 1)) * HS p 1 (64 * dgr s τ k)) * ↑(ap5 s τ 0 (bb p s 0)) * ∏ t ∈ range (vol s), Ev fun d => ind (SB p s d t τ = τ t)) = (∏ k ∈ range (vol s), (ind ¬Cut s τ (k + 1)) * HS p 1 (64 * dgr s τ k)) * ↑(ap5 s τ (vol s) (bb p s (vol s)))
  simp only [(bb_ok p2 hs τ).1, prod_mul_distrib, prod_ind, mem_range, S.cut] at this
  --> this : ((ind (∀ i < 0, ¬Cut s τ (i + 1)) * ∏ x ∈ range 0, HS p 1 (64 * dgr s τ x)) * ↑(ap5 s τ 0 (bb p s 0)) * …) = (ind (Crs s τ 2) * ∏ x ∈ range (vol s), HS p 1 (64 * dgr s τ x)) * ↑(if Crs s τ 0 ∧ Crs s τ 1 then 70368744177664 else 0)
  simp [ap5, Rr, Ff] at this
  --> this : (↑(bb p s 0 0 0 0 0 0) * …) = if Crs s τ 0 ∧ Crs s τ 1 then … * 70368744177664 else 0
  rw [NN, if_pos hs, mul_assoc, div_mul_eq_mul_div, this, lt3, ← and_assoc]; split_ifs with h <;> simp [h]; /-> h : Crs s τ 0 ∧ Crs s τ 1  ⊢ ↑(pf p) * (ind (Crs s τ 2) * ∏ x ∈ range (vol s), HS p 1 (64 * dgr s τ x)) = ind (Crs s τ 2) * (↑(pf p) * ∏ x ∈ range (vol s), HS p 1 (64 * dgr s τ x)) -/ ring

theorem shape_law : Sm 0 (shape · p s) ∧ (∀ d, shape d p s ≠ 0 → (bits (vol s) (shape d p s)).Nonempty) ∧ ∀ A ⊆ range (vol s), A.Nonempty →
    NN p s * Ev (fun d => ind (bits (vol s) (shape d p s) = A)) = ind (Spans s A) * (ind (1 < #A) * Wg (Mp p).mu (Mp p).k (rX (LC s)) A) := by
  have S := shp p2 hs
  --> S : Shp s
  have Z (t l τ) := (SB_law (t := t) p2 hs l τ).1
  --> Z : ∀ t < vol s, ∀ (τ : ℕ → ℕ), At t fun x => SB p s x t τ
  have ty (d τ) (e : ∀ t, τ t = SB p s d t τ) : Alw s τ ∨ SHy p s τ = fun _ => 0 := by
    refine or_iff_not_imp_right.2 fun h => alw_of p2 hs e (mins_ne.1 fun z => h (funext fun _ => if_pos z))
  --> ty : ∀ (d : Draw) (τ : ℕ → ℕ), (∀ (t : ℕ), τ t = SB p s d t τ) → Alw s τ ∨ SHy p s τ = fun x => 0
  have B (d) : Sm 0 (SHy p s (row (SB p s d))) := by
    obtain h | h := ty d _ (SB_causal d).eq; exact (h.mean S p2).1; /-> h : SHy p s (row (SB p s d)) = fun x => 0 -/ simp [h, Sim.const]
  have e (τ : ℕ → ℕ) : SHy p s (fun t => if t < vol s then τ t else 0) = SHy p s τ := SHy_dep (by simp +contextual)
  have R := (sim_row SB_causal Z).map (SHy p s)
  --> R : Sim (fun x => 0 ≤ x) fun d => SHy p s fun t => if t < vol s then row (SB p s d) t else 0
  simp only [e] at R; simp only [shape, shp0_eq p2 hs, one_ne_zero, if_false]
  --> R : Sim (fun x => 0 ≤ x) fun d => SHy p s (row (SB p s d))
  --> ⊢ (Sm 0 fun x => SHy p s (row (SB p s (part x 0))) (part x 1)) ∧ (∀ (d : Draw), SHy p s (row (SB p s (part d 0))) (part d 1) ≠ 0 → (bits (vol s) (SHy p s (row (SB p s (part d 0))) (part d 1))).Nonempty) ∧ ∀ A ⊆ range (vol s), A.Nonempty → (NN p s * Ev fun d => ind (bits (vol s) (SHy p s (row (SB p s (part d 0))) (part d 1)) = A)) = …
  refine ⟨(R.pt 0).mono.bind (fun f d => f (part d 1)) fun _ => ((B _).pt 1).mono, fun d => ?_, fun A sA ne => ?_⟩
  --> d : Draw
  --> ⊢ SHy p s (row (SB p s (part d 0))) (part d 1) ≠ 0 → (bits (vol s) (SHy p s (row (SB p s (part d 0))) (part d 1))).Nonempty
  · unfold SHy SHx; split_ifs <;> simp [bits_smk, filter_nonempty_iff]; /-> h✝¹ : ¬∏ t ∈ range (vol s), min 1 (row (SB p s (part d 0)) t) = 0;  h✝ : uniform (part d 1) 1 < ED1 p 1 (vol s) (sw s (row (SB p s (part d 0)))) (part (part d 1) 0)  ⊢ ¬smk s (row (SB p s (part d 0))) = 0 → ∃ a < vol s, ¬dgr s (row (SB p s (part d 0))) a = 0 -/ simp [smk]
  --> A : Finset ℕ;  sA : A ⊆ range (vol s);  ne : A.Nonempty
  rw [(R.pt 0).ev_bind (fun f d => ind (bits (vol s) (f (part d 1)) = A)) fun _ => ((B _).pt 1).map (ind <| bits _ · = A),
    R.ev_pt 0 fun f => Ev fun d => ind (bits (vol s) (f (part d 1)) = A)]
  --> ⊢ (NN p s * Ev fun d => Ev fun d_1 => ind (bits (vol s) (SHy p s (row (SB p s d)) (part d_1 1)) = A)) = …
  simp only [fun d => (B d).ev_pt 1 (ind <| bits (vol s) · = A)]
  --> ⊢ (NN p s * Ev fun d => Ev fun d_1 => ind (bits (vol s) (SHy p s (row (SB p s d)) d_1) = A)) = …
  have U (G) (m : G ∈ (eds (rX (LC s)) (range (vol s))).powerset) : Gr s (tauG s G) = G := by
    ext e; simp only [((tauG_alw s G).gph S).2, tauG_bt, Fin.is_lt]
    --> e : ℕ × ℕ
    --> ⊢ (e.1 < vol s ∧ e.2 < vol s ∧ ∃ i, (lc s e.1 ↑i + 1 < SD s ↑i ∧ (e.1, e.1 + std s ↑i) ∈ G) ∧ LC s e.2 = LC s e.1 + ee i) ↔ e ∈ G
    refine ⟨fun ⟨a, b, i, c, d⟩ => by rw [← (lc_adj a b d).1] at c; exact c.2, fun k => ?_⟩
    --> k : e ∈ G  ⊢ e.1 < vol s ∧ …
    obtain ⟨a, b, i, c⟩ := mem_eds.1 (mem_powerset.1 m k)
    --> a : e.1 ∈ range (vol s);  b : e.2 ∈ range (vol s);  i : Fin 3;  c : LC s e.2 = LC s e.1 + ee i
    rw [mem_range] at a b; obtain ⟨u, v⟩ := lc_adj a b c
    --> a : e.1 < vol s;  b : e.2 < vol s;  u : e.2 = e.1 + std s ↑i;  v : lc s e.2 ↑i = lc s e.1 ↑i + 1
    exact ⟨a, b, i, ⟨v ▸ (S.lt ..).1, u ▸ k⟩, c⟩
  rw [(path_sum SB_causal Z (Ψ := fun τ => Ev fun d => ind (bits (vol s) (SHy p s τ d) = A)) (fun _ _ e => by simp only [SHy_dep fun t l => e t (mem_range.2 l)]) _ (tauG s)
    (fun i a j b e => by rw [← U i a, ← U j b]; unfold Gr sw; simp +contextual only [e]) fun d τ e z => ?_).2]; swap
  --> d : Draw;  τ : ℕ → ℕ;  e : ∀ (t : ℕ), τ t = SB p s d t τ
  --> z : (Ev fun d => ind (bits (vol s) (SHy p s τ d) = A)) ≠ 0
  --> ⊢ ∃ i ∈ (eds (rX (LC s)) (range (vol s))).powerset, ∀ t < vol s, τ t = tauG s i t
  · have h := (ty d τ e).resolve_right fun h => z (by simp [h, bits, dig, ne.ne_empty.symm])
    --> h : Alw s τ
    have g := (h.gph S).2
    --> g : ∀ (e : ℕ × ℕ), e ∈ Gr s τ ↔ e.1 < vol s ∧ e.2 < vol s ∧ ∃ i, bt (τ e.1 - 1) ↑i ≠ 0 ∧ LC s e.2 = LC s e.1 + ee i
    refine ⟨Gr s τ, by unfold rX adj; clear * - g; grind, fun t l => ?_⟩
    --> t : ℕ;  l : t < vol s  ⊢ τ t = tauG s (Gr s τ) t
    have this (σ) (h : Alw s σ) (i : Fin 3) : bt (σ t - 1) i = if (t, t + std s i) ∈ Gr s σ ∧ LC s (t + std s i) = LC s t + ee i then 1 else 0 := by
      have a := h.nb S l (i := i); have b := bt_lt (σ t - 1) i
      --> a : bt (σ t - 1) ↑i ≠ 0 → t + std s ↑i < vol s ∧ LC s (t + std s ↑i) = LC s t + ee i
      --> b : bt (σ t - 1) ↑i < 2
      by_cases e : LC s (t + std s i) = LC s t + ee i <;> simp [(h.gph S).2, e, ee_inj.eq_iff] at a ⊢ <;> omg
    have := all3.1 fun i => (this _ h i).trans (U (Gr s τ) (by unfold rX adj; clear * - g; grind) ▸ this _ (tauG_alw s (Gr s τ)) i).symm
    --> this : bt (τ t - 1) ↑0 = bt (tauG s (Gr s τ) t - 1) ↑0 ∧ bt (τ t - 1) ↑1 = bt (tauG s (Gr s τ) t - 1) ↑1 ∧ bt (τ t - 1) ↑2 = bt (tauG s (Gr s τ) t - 1) ↑2
    have a := (h t l).1; have b := (tauG_alw s (Gr s τ) t l).1; simp [bt] at this; /-> a : τ t ≠ 0 ∧ τ t ≤ 8;  b : tauG s (Gr s τ) t ≠ 0 ∧ tauG s (Gr s τ) t ≤ 8;  this : (τ t - 1) % 2 = (tauG s (Gr s τ) t - 1) % 2 ∧ (τ t - 1) / 2 % 2 = (tauG s (Gr s τ) t - 1) / 2 % 2 ∧ (τ t - 1) / 4 % 2 = (tauG s (Gr s τ) t - 1) / 4 % 2 -/ omega
  --> ⊢ (NN p s * ∑ i ∈ (eds (rX (LC s)) (range (vol s))).powerset, (∏ t ∈ range (vol s), Ev fun d => ind (SB p s d t (tauG s i) = tauG s i t)) * Ev fun d => ind (bits (vol s) (SHy p s (tauG s i) d) = A)) = …
  trans ind (Spans s A) * ∑ G ∈ (eds (rX (LC s)) (range (vol s))).powerset, ind (supp (vol s) G = A ∧ Conn A G) * wG (Mp p).mu (Mp p).k (range (vol s)) G
  --> ⊢ … = ind (Spans s A) * ∑ G ∈ (eds (rX (LC s)) (range (vol s))).powerset, ind (supp (vol s) G = A ∧ Conn A G) * wG (Mp p).mu (Mp p).k (range (vol s)) G
  · simp only [mul_sum]; refine sum_congr rfl fun G m => ?_
    --> G : Finset (ℕ × ℕ);  m : G ∈ (eds (rX (LC s)) (range (vol s))).powerset
    --> ⊢ NN p s * ((∏ t ∈ range (vol s), Ev fun d => ind (SB p s d t (tauG s G) = tauG s G t)) * Ev fun d => ind (bits (vol s) (SHy p s (tauG s G) d) = A)) = ind (Spans s A) * (ind (supp (vol s) G = A ∧ Conn A G) * …)
    have h := tauG_alw s G; have := h.spans S
    --> h : Alw s (tauG s G)
    --> this : Conn (supp (vol s) (Gr s (tauG s G))) (Gr s (tauG s G)) → ((∀ i < 3, Crs s (tauG s G) i) ↔ Spans s (supp (vol s) (Gr s (tauG s G))))
    rw [← mul_assoc, h.path p2 hs, mul_assoc, (h.mean S p2).2 A ne]; rw [U G m] at this ⊢
    --> this : Conn (supp (vol s) G) G → ((∀ i < 3, Crs s (tauG s G) i) ↔ Spans s (supp (vol s) G))
    --> ⊢ ind (∀ i < 3, Crs s (tauG s G) i) * … = ind (Spans s A) * (ind (supp (vol s) G = A ∧ Conn A G) * wG (Mp p).mu (Mp p).k (range (vol s)) G)
    by_cases e : supp (vol s) G = A ∧ Conn A G; swap; /-> e : ¬(supp (vol s) G = A ∧ Conn A G) -/ simp [ind_neg e]
    --> e : supp (vol s) G = A ∧ Conn A G
    rw [this (e.1 ▸ e.2), e.1]
  --> ⊢ ind (Spans s A) * ∑ G ∈ …, ind (supp (vol s) G = A ∧ Conn A G) * wG (Mp p).mu (Mp p).k (range (vol s)) G = …
  by_cases h : Spans s A; swap; /-> h : ¬Spans s A -/ simp [h]
  --> h : Spans s A
  have c : 1 < #A := one_lt_card.2 (by have := h 2 (by simp); have a := S.2.2.1; clear * - this a; /-> this : (∃ c ∈ A, lc s c 2 = 0) ∧ ∃ c ∈ A, lc s c 2 = SD s 2 - 1;  a : 1 < SD s 2  ⊢ ∃ a ∈ A, ∃ b ∈ A, a ≠ b -/ grind)
  rw [sum_conn _ _ sA c, ind_pos c, one_mul]

end P
end
end

section -- P.Gas

noncomputable section
namespace P
open Finset Function
open scoped Classical
set_option autoImplicit false
set_option maxHeartbeats 400000
attribute [local irreducible] Ex Finset.sum Finset.prod Problem.box
variable {V : Type} [DecidableEq V] {u v f g : Finset V → ℝ} {H A : Finset V} {x : V} {θ : ℝ}
def cnv (f g : Finset V → ℝ) (H : Finset V) : ℝ := ∑ A ∈ H.powerset, f A * g (H \ A)
def at_ (x : V) (u : Finset V → ℝ) (A : Finset V) : ℝ := ind (x ∈ A) * u A
def sing (u : Finset V → ℝ) (A : Finset V) : ℝ := ind (#A = 1) + u A
def Xi (u : Finset V → ℝ) (H : Finset V) : ℝ := if h : H.Nonempty then cnv (at_ h.choose (sing u)) (fun B => if #B < #H then Xi u B else 0) H else 1
termination_by #H
@[simp] lemma Xi_empty : Xi u ∅ = 1 := by rw [Xi]; /-> ⊢ (if h : ∅.Nonempty then cnv (at_ (Exists.choose h) (sing u)) (fun B => if #B < #∅ then Xi u B else 0) ∅ else 1) = 1 -/ simp
lemma cnv_comm : cnv f (cnv g u) H = cnv g (cnv f u) H := by
  simp only [cnv, mul_sum]; rw [sum_comm' (t' := H.powerset) (s' := fun B => (H \ B).powerset) (by grind)]
  --> ⊢ ∑ y ∈ H.powerset, ∑ x ∈ (H \ y).powerset, f x * (g y * u ((H \ x) \ y)) = ∑ A ∈ H.powerset, ∑ i ∈ (H \ A).powerset, g A * (f i * u ((H \ A) \ i))
  congr! 2; rw [sdiff_right_comm]; /-> a✝¹ : x✝¹ ∈ H.powerset;  a✝ : x✝ ∈ (H \ x✝¹).powerset  ⊢ f x✝ * (g x✝¹ * u ((H \ x✝¹) \ x✝)) = g x✝¹ * (f x✝ * u ((H \ x✝¹) \ x✝)) -/ ring
lemma cnv_at : cnv (at_ x f) g H = ∑ A ∈ H.powerset with x ∈ A, f A * g (H \ A) := by simp only [cnv, at_, mul_assoc, sum_ind]
lemma cnv_out (h : x ∉ H) : cnv (at_ x f) g H = 0 := by rw [cnv_at, sum_eq_zero]; /-> ⊢ ∀ x_1 ∈ {A ∈ H.powerset | x ∈ A}, f x_1 * g (H \ x_1) = 0 -/ grind
@[elab_as_elim] lemma site_ind {p : Finset V → Prop} (h : ∀ H, (∀ x ∈ H, ∀ A, x ∈ A → p (H \ A)) → p H) (H) : p H :=
  H.strongInduction fun H ih => h H fun x _ _ _ => ih _ (by grind)
lemma cnv_split (m : x ∈ H) (h : ∀ A, f A ≠ 0 → cnv v g (H \ A) = at_ x g (H \ A)) : cnv f g H = cnv (at_ x f) g H + cnv v (cnv f g) H := by
  rw [cnv_comm, cnv, cnv, cnv, ← sum_add_distrib]; congr! 1 with A
  --> A : Finset V;  a✝ : A ∈ H.powerset  ⊢ f A * g (H \ A) = at_ x f A * g (H \ A) + f A * cnv v g (H \ A)
  by_cases a : f A = 0 <;> by_cases b : x ∈ A <;> simp [at_, *]
lemma Xi_at (u) (x : V) (H) : cnv (at_ x (sing u)) (Xi u) H = at_ x (Xi u) H := by
  induction H using site_ind generalizing x with | _ H ih
  --> ih : ∀ x ∈ H, ∀ (A : Finset V), x ∈ A → ∀ (x : V), cnv (at_ x (sing u)) (Xi u) (H \ A) = at_ x (Xi u) (H \ A)
  by_cases m : x ∈ H; swap; /-> m : x ∉ H -/ simp [cnv_out, at_, m]
  --> m : x ∈ H
  have h : H.Nonempty := ⟨x, m⟩
  have this (x y m n) := cnv_split (f := at_ x (sing u)) n fun A e => ih x m A (by_contra fun c => by simp [at_, c] at e) y
  --> this : ∀ (x y : V), x ∈ H → y ∈ H → cnv (at_ x (sing u)) (Xi u) H = cnv (at_ y (at_ x (sing u))) (Xi u) H + cnv (at_ y (sing u)) (cnv (at_ x (sing u)) (Xi u)) H
  rw [at_, Xi, dif_pos h, ind_pos m, one_mul]
  --> ⊢ cnv (at_ x (sing u)) (Xi u) H = cnv (at_ (Exists.choose h) (sing u)) (fun B => if #B < #H then Xi u B else 0) H
  have n := h.choose_spec; generalize Exists.choose h = y at n
  --> y : V;  n : y ∈ H
  --> ⊢ cnv (at_ x (sing u)) (Xi u) H = cnv (at_ y (sing u)) (fun B => if #B < #H then Xi u B else 0) H
  trans cnv (at_ y (sing u)) (Xi u) H
  --> ⊢ cnv (at_ x (sing u)) (Xi u) H = cnv (at_ y (sing u)) (Xi u) H
  · rw [this _ _ m n, this _ _ n m, cnv_comm]; congr 2; ext; /-> ⊢ at_ y (at_ x (sing u)) x✝ = at_ x (at_ y (sing u)) x✝ -/ exact mul_left_comm ..
  --> ⊢ cnv (at_ y (sing u)) (Xi u) H = cnv (at_ y (sing u)) (fun B => if #B < #H then Xi u B else 0) H
  rw [cnv_at, cnv_at]; congr! 2 with A k; /-> A : Finset V;  k : A ∈ {A ∈ H.powerset | y ∈ A}  ⊢ Xi u (H \ A) = if #(H \ A) < #H then Xi u (H \ A) else 0 -/ exact (if_pos (card_lt_card (by clear * - n k; grind))).symm
lemma Xi_rec' (u) (m : x ∈ H) : Xi u H = cnv (at_ x (sing u)) (Xi u) H := by simp [Xi_at, at_, m]
lemma Xi_rec (u) (x : V) (H) : Xi u H = Xi u (H \ {x}) + cnv (at_ x u) (Xi u) H := by
  by_cases m : x ∈ H; swap; simp [cnv_out, m, sdiff_singleton_eq_erase]
  --> m : x ∈ H
  simp only [Xi_rec' u m, cnv_at, sing, add_mul, sum_add_distrib]
  --> ⊢ ∑ x ∈ H.powerset with x ∈ x, ind (#x = 1) * Xi u (H \ x) + ∑ x ∈ H.powerset with x ∈ x, u x * Xi u (H \ x) = Xi u (H \ {x}) + ∑ x ∈ H.powerset with x ∈ x, u x * Xi u (H \ x)
  rw [sum_eq_single_of_mem {x} (by simpa) fun A a b => by rw [ind_neg (by rw [card_eq_one]; grind), zero_mul]]; /-> ⊢ ind (#{x} = 1) * Xi u (H \ {x}) + … = … -/ simp
lemma Xi_congr (h : ∀ A ⊆ H, u A = v A) : Xi u H = Xi v H := by
  induction H using site_ind with | _ H ih
  --> ih : ∀ x ∈ H, ∀ (A : Finset V), x ∈ A → (∀ A_1 ⊆ H \ A, u A_1 = v A_1) → Xi u (H \ A) = Xi v (H \ A)
  obtain rfl | ⟨x, m⟩ := H.eq_empty_or_nonempty; /-> ih : ∀ x ∈ ∅, ∀ (A : Finset V), x ∈ A → (∀ A_1 ⊆ ∅ \ A, u A_1 = v A_1) → Xi u (∅ \ A) = Xi v (∅ \ A);  h : ∀ A ⊆ ∅, u A = v A  ⊢ Xi u ∅ = Xi v ∅ -/ simp
  --> x : V;  m : x ∈ H
  simp only [Xi_rec' _ m, cnv_at]; congr! 1 with A k; /-> A : Finset V;  k : A ∈ {A ∈ H.powerset | x ∈ A}  ⊢ sing u A * Xi u (H \ A) = sing v A * Xi v (H \ A) -/ rw [ih x m, sing, sing, h] <;> grind
lemma Xi_add (h : ∀ A, v A = u A + at_ x f A) (H) : Xi v H = Xi u H + cnv (at_ x f) (Xi u) H := by
  have this (A) (m : x ∈ A) : Xi v (H \ A) = Xi u (H \ A) := Xi_congr fun B s => by simp [h, at_, show x ∉ B by grind]
  rw [Xi_rec v x, Xi_rec u x]; simp only [add_assoc, cnv_at, ← sum_add_distrib]; refine congrArg₂ _ (this _ (by simp)) (sum_congr rfl fun A m => ?_); /-> A : Finset V;  m : A ∈ {A ∈ H.powerset | x ∈ A}  ⊢ v A * Xi v (H \ A) = u A * Xi u (H \ A) + f A * Xi u (H \ A) -/ simp [this, h, at_, add_mul, mem_filter.1 m]
lemma Xi_deriv (e : u ∅ = 0) (H : Finset V) (t) : HasDerivAt (fun t => Xi (t * u ·) H) (cnv u (Xi (t * u ·)) H) t := by
  induction H using site_ind with | _ H ih
  --> ih : ∀ x ∈ H, ∀ (A : Finset V), x ∈ A → HasDerivAt (fun t => Xi (fun x => t * u x) (H \ A)) (cnv u (Xi fun x => t * u x) (H \ A)) t
  obtain rfl | ⟨x, m⟩ := H.eq_empty_or_nonempty; /-> ih : ∀ x ∈ ∅, ∀ (A : Finset V), x ∈ A → HasDerivAt (fun t => Xi (fun x => t * u x) (∅ \ A)) (cnv u (Xi fun x => t * u x) (∅ \ A)) t  ⊢ HasDerivAt (fun t => Xi (fun x => t * u x) ∅) (cnv u (Xi fun x => t * u x) ∅) t -/ simp [cnv, e, hasDerivAt_const]
  --> x : V;  m : x ∈ H
  rw [cnv_split m fun _ _ => Xi_at ..]; simp only [Xi_rec' _ m, cnv_at, ← sum_add_distrib]
  --> ⊢ HasDerivAt (fun t => ∑ A ∈ H.powerset with x ∈ A, sing (fun x => t * u x) A * Xi (fun x => t * u x) (H \ A)) (∑ x ∈ H.powerset with x ∈ x, (u x * Xi (fun x => t * u x) (H \ x) + sing (fun x => t * u x) x * cnv u (Xi fun x => t * u x) (H \ x))) t
  exact .fun_sum fun A k => ((hasDerivAt_mul_const _).const_add _).mul (ih x m A (mem_filter.1 k).2)
section
variable (u0 : ∀ A, 0 ≤ u A)
include u0
lemma Xi1 (H) : 1 ≤ Xi u H := by
  induction H using site_ind with | _ H ih
  --> ih : ∀ x ∈ H, ∀ (A : Finset V), x ∈ A → 1 ≤ Xi u (H \ A)
  obtain rfl | ⟨x, m⟩ := H.eq_empty_or_nonempty; /-> ih : ∀ x ∈ ∅, ∀ (A : Finset V), x ∈ A → 1 ≤ Xi u (∅ \ A)  ⊢ 1 ≤ Xi u ∅ -/ simp
  --> x : V;  m : x ∈ H
  rw [Xi_rec u x, cnv_at]
  --> ⊢ 1 ≤ Xi u (H \ {x}) + ∑ A ∈ H.powerset with x ∈ A, u A * Xi u (H \ A)
  exact le_add_of_le_of_nonneg (ih x m _ (by simp)) (sum_nonneg fun A k => mul_nonneg (u0 _) (zero_le_one.trans (ih x m A (mem_filter.1 k).2)))
lemma Xi0 (H) : 0 < Xi u H := one_pos.trans_le (Xi1 u0 H)
lemma Xi_sub (H A) : Xi u (H \ A) ≤ Xi u H := by
  induction A using Finset.induction with
  --> ⊢ Xi u (H \ ∅) ≤ Xi u H
  | empty => simp
  | insert x A _ ih =>
    --> x : V;  a✝ : x ∉ A;  ih : Xi u (H \ A) ≤ Xi u H  ⊢ Xi u (H \ insert x A) ≤ Xi u H
    grw [← ih, Xi_rec u x (H \ A), sdiff_insert, sdiff_singleton_eq_erase, cnv_at]
    --> ⊢ Xi u ((H \ A).erase x) ≤ Xi u ((H \ A).erase x) + ∑ A_1 ∈ (H \ A).powerset with x ∈ A_1, u A_1 * Xi u ((H \ A) \ A_1)
    exact le_add_of_nonneg_right (sum_nonneg fun _ _ => mul_nonneg (u0 _) (Xi0 u0 _).le)
lemma Xi_le (h : ∀ A, u A ≤ v A) (H) : Xi u H ≤ Xi v H := by
  induction H using site_ind with | _ H ih
  --> ih : ∀ x ∈ H, ∀ (A : Finset V), x ∈ A → Xi u (H \ A) ≤ Xi v (H \ A)
  obtain rfl | ⟨x, m⟩ := H.eq_empty_or_nonempty; /-> ih : ∀ x ∈ ∅, ∀ (A : Finset V), x ∈ A → Xi u (∅ \ A) ≤ Xi v (∅ \ A)  ⊢ Xi u ∅ ≤ Xi v ∅ -/ simp
  --> x : V;  m : x ∈ H
  simp only [Xi_rec' _ m, cnv_at, sing]; gcongr with A k
  --> A : Finset V;  k : A ∈ {A ∈ H.powerset | x ∈ A}  ⊢ 0 ≤ Xi u (H \ A)
  exacts [(Xi0 u0 _).le, add_nonneg (by simp) ((u0 _).trans (h _)), h _, ih x m A (mem_filter.1 k).2]
lemma cnv_le (h : ∀ A ⊆ H, f A ≤ g A) : cnv f (Xi u) H ≤ cnv g (Xi u) H :=
  sum_le_sum fun A m => mul_le_mul_of_nonneg_right (h A (mem_powerset.1 m)) (Xi0 u0 _).le
lemma cnv_le' (f0 : ∀ A, 0 ≤ f A) (x H) : cnv (at_ x f) (Xi u) H ≤ (∑ A ∈ H.powerset, at_ x f A) * Xi u (H \ {x}) := by
  rw [sum_mul]; refine sum_le_sum fun A _ => ?_
  --> A : Finset V;  x✝ : A ∈ H.powerset  ⊢ at_ x f A * Xi u (H \ A) ≤ at_ x f A * Xi u (H \ {x})
  by_cases m : x ∈ A <;> simp [at_, m]
  --> m : x ∈ A  ⊢ f A * Xi u (H \ A) ≤ f A * Xi u (H \ {x})
  exact mul_le_mul_of_nonneg_left (le_of_eq_of_le (congrArg _ (by grind)) (Xi_sub u0 _ A)) (f0 _)
lemma Xi_mix (S) (h : ∀ A, f A ≠ 0 → A ⊆ S) (k : ∀ H ⊆ S, cnv f (Xi u) H ≤ θ * Xi u H) (H) : cnv f (Xi u) H ≤ θ * Xi u H := by
  induction H using site_ind with | _ H ih
  --> ih : ∀ x ∈ H, ∀ (A : Finset V), x ∈ A → cnv f (Xi u) (H \ A) ≤ θ * Xi u (H \ A)
  by_cases s : H ⊆ S; /-> s : H ⊆ S -/ exact k H s
  --> s : ¬H ⊆ S
  obtain ⟨x, m, n⟩ := not_subset.1 s
  --> x : V;  m : x ∈ H;  n : x ∉ S
  rw [cnv_split m fun _ _ => Xi_at .., Xi_rec' u m, cnv_at, sum_eq_zero (by clear k ih; grind), zero_add, cnv_at, cnv_at, mul_sum]
  --> ⊢ ∑ A ∈ H.powerset with x ∈ A, sing u A * cnv f (Xi u) (H \ A) ≤ ∑ i ∈ H.powerset with x ∈ i, θ * (sing u i * Xi u (H \ i))
  refine sum_le_sum fun A k => ?_
  --> A : Finset V;  k : A ∈ {A ∈ H.powerset | x ∈ A}
  --> ⊢ sing u A * cnv f (Xi u) (H \ A) ≤ θ * (sing u A * Xi u (H \ A))
  rw [mul_left_comm]; /-> ⊢ sing u A * cnv f (Xi u) (H \ A) ≤ sing u A * (θ * Xi u (H \ A)) -/ exact mul_le_mul_of_nonneg_left (ih x m A (mem_filter.1 k).2) (add_nonneg (by simp) (u0 _))
end
lemma Xi_pow (t0 : 0 ≤ θ) (h : ∀ H x, θ * g H ≤ g (H \ {x})) (H A) : θ ^ #A * g H ≤ g (H \ A) := by
  induction A using Finset.induction with
  --> ⊢ θ ^ #∅ * g H ≤ g (H \ ∅)
  | empty => simp
  --> x : V;  n : x ∉ A;  ih : θ ^ #A * g H ≤ g (H \ A)  ⊢ θ ^ #(insert x A) * g H ≤ g (H \ insert x A)
  | insert x A n ih => grw [card_insert_of_notMem n, pow_succ', mul_assoc, ih, h _ x, sdiff_insert, sdiff_singleton_eq_erase]
variable {R : Type} [CommRing R] [DecidableEq R] [Nontrivial R] {m : ℕ} [NeZero m] (M : Model m)
lemma Model.Z_Xi (H : Finset (Pt R)) : M.Z H = Xi M.w H := by
  induction H using site_ind with | _ H ih
  --> ih : ∀ x ∈ H, ∀ (A : Finset (Pt R)), x ∈ A → M.Z (H \ A) = Xi M.w (H \ A)
  obtain rfl | ⟨x, m⟩ := H.eq_empty_or_nonempty; /-> ih : ∀ x ∈ ∅, ∀ (A : Finset (Pt R)), x ∈ A → M.Z (∅ \ A) = Xi M.w (∅ \ A)  ⊢ M.Z ∅ = Xi M.w ∅ -/ simp
  --> M : Model m✝;  x : Pt R;  m : x ∈ H
  rw [Xi_rec' _ m, cnv_at, Z, Zg_rec m, sum_ind]; refine sum_congr rfl fun A k => ?_
  --> A : Finset (Pt R);  k : A ∈ {A ∈ H.powerset | x ∈ A}
  --> ⊢ Wg M.mu M.k adj A * Zg M.mu M.k adj (H \ A) = sing M.w A * Xi M.w (H \ A)
  have k := (mem_filter.1 k).2
  --> k : x ∈ A
  refine congrArg₂ _ ?_ (ih x m A k)
  --> ⊢ Wg M.mu M.k adj A = sing M.w A
  obtain rfl | h := eq_singleton_or_nontrivial k
  --> k✝ : {x} ∈ {A ∈ H.powerset | x ∈ A};  k : x ∈ {x}  ⊢ Wg M.mu M.k adj {x} = sing M.w {x}
  · simp [sing, w, Wg_single M.mu_sum (adj_irrefl x)]
  --> h : A.Nontrivial
  have := one_lt_card_iff_nontrivial.2 h; /-> this : 1 < #A -/ simp [sing, w, this, this.ne']

end P
end
end

section -- P.Box


noncomputable section
namespace P
open Finset Function
open scoped Classical
set_option autoImplicit false
set_option maxHeartbeats 400000
attribute [local irreducible] Ex Finset.sum Finset.prod Problem.box
open Numerics Chance
abbrev Bq := Σ _ : ℕ, Finset ℕ
variable {p j c i k t s f : ℕ} {x y z x' y' : Site} {B H : Finset Site} {b : Bq} {X : ℕ → Site} {O : ℕ → Prop}
def Cl (p j c : ℕ) : Site := fun i => cell p j c i
def Ext (p j : ℕ) : Site := fun i => Numerics.ext p j i
def Bb (B : Finset Site) (a b : Site) : Prop := ∀ i, (∀ x ∈ B, a i ≤ x i ∧ x i ≤ b i) ∧ (∃ x ∈ B, x i = a i) ∧ ∃ x ∈ B, x i = b i
def Ft (p : ℕ) (e : Site) : Prop := ∃ j < ND p, Ext p j = e
def Fit (p : ℕ) (B : Finset Site) : Prop := ∃ j < ND p, ∃ z, Bb B z (z + Ext p j)
def uF (p : ℕ) (B : Finset Site) : ℝ := ind (Fit p B) * (Mp p).w B
def uN (p : ℕ) (B : Finset Site) : ℝ := ind (¬Fit p B) * (Mp p).w B
def BS (p : ℕ) : Finset Bq := (range (ND p)).sigma fun j => {A ∈ (range (vj p j)).powerset | Spans (SI p j) A}
def plc (p : ℕ) (b : Bq) (z : Site) := b.2.image (z + Cl p b.1 ·)
def wb (p : ℕ) (b : Bq) : ℝ := ind (1 < #b.2) * Wg (Mp p).mu (Mp p).k (rX (LC (SI p b.1))) b.2
def Av (p : ℕ) (X : ℕ → Site) (O : ℕ → Prop) (i : ℕ) (b : Bq) (c : ℕ) : Prop := ∀ v < i, ∀ k ∈ b.2, O v → X v ≠ X i - Cl p b.1 c + Cl p b.1 k
def occ (X : ℕ → Site) (O : ℕ → Prop) (z : Site) (i : ℕ) := image (z + X ·) {v ∈ range i | O v}
def qq (p : ℕ) (θ : ℝ) (X : ℕ → Site) (i : ℕ) : ℝ := ∑ b ∈ BS p, wb p b * ∑ c ∈ b.2, ind (Av p X ⊤ i b c) * θ ^ vj p b.1
def mb (p s : ℕ) (d : Draw) := bits (vj p (cj s)) (msk d p s)
lemma mem_BS : b ∈ BS p ↔ b.1 < ND p ∧ b.2 ⊆ range (vj p b.1) ∧ Spans (SI p b.1) b.2 := by simp [BS]
lemma mem_Ic : z ∈ Icc x y ↔ ∀ i, x i ≤ z i ∧ z i ≤ y i := mem_Icc.trans forall_and.symm
lemma Bb.sub (h : Bb B x y) : B ⊆ Icc x' y' ↔ x' ≤ x ∧ y ≤ y' := by
  simp only [subset_iff, mem_Ic, Pi.le_def, ← forall_and]
  --> ⊢ (∀ ⦃x : Site⦄, x ∈ B → ∀ (i : Fin 3), x' i ≤ x i ∧ x i ≤ y' i) ↔ ∀ (x_1 : Fin 3), x' x_1 ≤ x x_1 ∧ y x_1 ≤ y' x_1
  exact ⟨fun k i => by obtain ⟨-, ⟨_, a, _⟩, _, b, _⟩ := h i; have := k a i; have := k b i; omega, fun k _ _ i => by have := h i; /-> k : ∀ (x_1 : Fin 3), x' x_1 ≤ x x_1 ∧ y x_1 ≤ y' x_1;  x✝ : x✝¹ ∈ B;  i : Fin 3;  this : (∀ x_1 ∈ B, x i ≤ x_1 i ∧ x_1 i ≤ y i) ∧ (∃ x_1 ∈ B, x_1 i = x i) ∧ ∃ x ∈ B, x i = y i  ⊢ x' i ≤ x✝¹ i ∧ x✝¹ i ≤ y' i -/ grind⟩
lemma Bb.uniq (h : Bb B x y) (k : Bb B x' y') : x = x' ∧ y = y' :=
  have a := h.sub.1 (k.sub.2 ⟨le_rfl, le_rfl⟩); (k.sub.1 (h.sub.2 ⟨le_rfl, le_rfl⟩)).imp a.1.antisymm' a.2.antisymm
lemma bb_ex (h : B.Nonempty) : ∃ x y, Bb B x y := by
  choose a b c using fun i => B.exists_min_image (· i) h
  --> a : Fin 3 → Site;  b : ∀ (i : Fin 3), a i ∈ B;  c : ∀ (i : Fin 3), ∀ x' ∈ B, a i i ≤ x' i
  choose d e f using fun i => B.exists_max_image (· i) h
  --> d : Fin 3 → Site;  e : ∀ (i : Fin 3), d i ∈ B;  f : ∀ (i : Fin 3), ∀ x' ∈ B, x' i ≤ d i i
  exact ⟨fun i => a i i, fun i => d i i, fun i => by grind⟩
lemma Bb.fit (h : Bb B x y) : Fit p B ↔ Ft p (y - x) := exists_congr fun j => and_congr_right' ⟨fun ⟨z, k⟩ => by simp [h.uniq k], fun e => ⟨x, by simpa [e]⟩⟩
lemma Fit.shift (h : Fit p B) (z) : Fit p (B.image (z + ·)) := h.imp fun j => .imp_right fun ⟨x, h⟩ => ⟨z + x, fun i => by
  --> ⊢ (∀ x_1 ∈ image (fun x => z + x) B, (z + x) i ≤ x_1 i ∧ x_1 i ≤ (z + x + Ext p j) i) ∧ (∃ x_1 ∈ image (fun x => z + x) B, x_1 i = (z + x) i) ∧ ∃ x_1 ∈ image (fun x => z + x) B, x_1 i = (z + x + Ext p j) i
  simpa only [forall_mem_image, exists_mem_image, Pi.add_apply, add_assoc, add_right_inj, add_le_add_iff_left] using h i⟩
lemma fit_shift : Fit p (B.image (z + ·)) ↔ Fit p B := ⟨fun h => by simpa [-image_add_left, -image_add_left', image_image, comp_def] using h.shift (-z), (·.shift z)⟩
lemma emb_shift {R} [CommRing R] (z : Pt R) (H) : Emb adj adj (z + ·) H := by simp [Emb, adj, add_assoc]
lemma w_image {V R m} [NeZero m] [DecidableEq V] [CommRing R] [DecidableEq R] (M : Model m) {r A} {φ : V → Pt R} (h : Emb r adj φ A) :
    M.w (A.image φ) = ind (1 < #A) * Wg M.mu M.k r A := by rw [Model.w, Model.W, Wg_image h, card_image_of_injOn h.inj]
lemma uN_shift : uN p (B.image (z + ·)) = uN p B := by rw [uN, fit_shift, w_image _ (emb_shift _ _)]; /-> ⊢ (ind ¬Fit p B) * (ind (1 < #B) * Wg (Mp p).mu (Mp p).k adj B) = uN p B -/ rfl
@[simp] lemma Cl_zero : Cl p j 0 = 0 := by ext; /-> x✝ : Fin 3  ⊢ Cl p j 0 x✝ = 0 x✝ -/ simp [Cl, cell, lc]
lemma Av_iff (z) : Av p X O i b c ↔ Disjoint (plc p b (z + (X i - Cl p b.1 c))) (occ X O z i) := by
  simp only [Av, disjoint_iff_ne, plc, occ, forall_mem_image, add_assoc, Ne, add_right_inj]; /-> ⊢ (∀ v < i, ∀ k ∈ b.snd, O v → ¬X v = X i - Cl p b.fst c + Cl p b.fst k) ↔ ∀ ⦃x : ℕ⦄, x ∈ b.snd → ∀ ⦃x_1 : ℕ⦄, x_1 ∈ {v ∈ range i | O v} → ¬X i - Cl p b.fst c + Cl p b.fst x = X x_1 -/ grind
lemma NN0 (p s) : 0 ≤ NN p s := by unfold NN; /-> ⊢ 0 ≤ if s < NS p then ↑(pf p) * (↑(bb p s 0 0 0 0 0 0) / 70368744177664) else 0 -/ positivity
lemma sum49 (f : ℕ → ℝ) (n) : (∑ a ∈ range (n / 49 + 1), ∑ b ∈ range 7, ∑ c ∈ range 7, if 7 * (7 * a + b) + c < n then f (7 * (7 * a + b) + c) else 0) = ∑ j ∈ range n, f j := by
  have h (f : ℕ → ℝ) (a) : ∑ x ∈ range a, ∑ r ∈ range 7, f (7 * x + r) = ∑ u ∈ range (7 * a), f u := by
    induction a with | zero => simp | succ a h => rw [sum_range_succ, h, Nat.mul_succ, sum_range_add _ (7 * a)]
  refine (h (fun u => ∑ c ∈ range 7, if 7 * u + c < n then f (7 * u + c) else 0) _).trans ((h (fun j => if j < n then f j else 0) _).trans ?_)
  --> ⊢ (∑ u ∈ range (7 * (7 * (n / 49 + 1))), if u < n then f u else 0) = ∑ j ∈ range n, f j
  rw [← sum_filter]; congr 1; ext; simp; /-> ⊢ a✝ < n → a✝ < 7 * (7 * (n / 49 + 1)) -/ omega
lemma EE_def (p k t v) : EE p k t v = if k = 0 then ((if t = 0 then 1 else 0 : ℕ) : ℝ) else if v = 0 ∨ 63 * (KX p + 1) < v + 63 * k then 0 else EE p k t (v - 1) + ∑ j ∈ range (ND p), NV p 1 j * EE p (k - 1) (t - sj p j) (v - 1 + vj p j) := by
  rw [← sum49]; /-> ⊢ EE p k t v = if k = 0 then ↑(if t = 0 then 1 else 0) else if … then 0 else EE p k t (v - 1) + ∑ a ∈ range (ND p / 49 + 1), ∑ b ∈ range 7, ∑ c ∈ range 7, if 7 * (7 * a + b) + c < ND p then NV p 1 (7 * (7 * a + b) + c) * EE p (k - 1) (t - sj p (7 * (7 * a + b) + c)) (v - 1 + vj p (7 * (7 * a + b) + c)) else 0 -/ exact EE.eq_def ..
lemma EE0 (p k t v) : 0 ≤ EE p k t v := by
  induction k generalizing t v with
  --> ⊢ 0 ≤ EE p 0 t v
  | zero => rw [EE_def, if_pos rfl]; /-> ⊢ 0 ≤ ↑(if t = 0 then 1 else 0) -/ positivity
  | succ k ih =>
    --> ih : ∀ (t v : ℕ), 0 ≤ EE p k t v  ⊢ 0 ≤ EE p (k + 1) t v
    induction v with
    --> ⊢ 0 ≤ EE p (k + 1) t 0
    | zero => rw [EE_def]; /-> ⊢ 0 ≤ if k + 1 = 0 then ↑(if t = 0 then 1 else 0) else if 0 = 0 ∨ 63 * (KX p + 1) < 0 + 63 * (k + 1) then 0 else EE p (k + 1) t (0 - 1) + ∑ j ∈ range (ND p), NV p 1 j * EE p (k + 1 - 1) (t - sj p j) (0 - 1 + vj p j) -/ simp
    --> a : 0 ≤ EE p (k + 1) t v  ⊢ 0 ≤ EE p (k + 1) t (v + 1)
    | succ v a => rw [EE_def]; /-> ⊢ 0 ≤ if k + 1 = 0 then ↑(if t = 0 then 1 else 0) else if v + 1 = 0 ∨ 63 * (KX p + 1) < v + 1 + 63 * (k + 1) then 0 else EE p (k + 1) t (v + 1 - 1) + ∑ j ∈ range (ND p), NV p 1 j * EE p (k + 1 - 1) (t - sj p j) (v + 1 - 1 + vj p j) -/ exact ite_nonneg (by positivity) (ite_nonneg le_rfl (add_nonneg a (sum_nonneg fun _ _ => mul_nonneg (mul_nonneg (NN0 ..) (by positivity)) (ih ..))))
lemma ew0 (p f k t i j) : 0 ≤ ew p f k t i j := mul_nonneg (mul_nonneg (NN0 ..) (by positivity)) (EE0 ..)
lemma EE_eq (l : s + 63 * k ≤ 63 * KX p) : EE p (k + 1) t s = ∑ i ∈ range s, ∑ j ∈ range (ND p), ew p 1 k t i j := by
  induction s with
  --> l : 0 + 63 * k ≤ 63 * KX p  ⊢ EE p (k + 1) t 0 = ∑ i ∈ range 0, ∑ j ∈ range (ND p), ew p 1 k t i j
  | zero => rw [EE_def]; /-> ⊢ (if k + 1 = 0 then ↑(if t = 0 then 1 else 0) else if 0 = 0 ∨ 63 * (KX p + 1) < 0 + 63 * (k + 1) then 0 else EE p (k + 1) t (0 - 1) + ∑ j ∈ range (ND p), NV p 1 j * EE p (k + 1 - 1) (t - sj p j) (0 - 1 + vj p j)) = … -/ simp
  --> ih : s + 63 * k ≤ 63 * KX p → EE p (k + 1) t s = ∑ i ∈ range s, ∑ j ∈ range (ND p), ew p 1 k t i j
  --> l : s + 1 + 63 * k ≤ 63 * KX p
  --> ⊢ EE p (k + 1) t (s + 1) = ∑ i ∈ range (s + 1), ∑ j ∈ range (ND p), ew p 1 k t i j
  | succ s ih => rw [EE_def, if_neg (by simp), if_neg (by omega), sum_range_succ, ← ih (by omega)]; /-> ⊢ EE p (k + 1) t (s + 1 - 1) + ∑ j ∈ range (ND p), NV p 1 j * EE p (k + 1 - 1) (t - sj p j) (s + 1 - 1 + vj p j) = EE p (k + 1) t s + ∑ j ∈ range (ND p), ew p 1 k t s j -/ rfl
@[simp] lemma EE_zero : EE p 0 t s = ind (t = 0) := by rw [EE_def]; /-> ⊢ (if 0 = 0 then ↑(if t = 0 then 1 else 0) else if s = 0 ∨ 63 * (KX p + 1) < s + 63 * 0 then 0 else EE p 0 t (s - 1) + ∑ j ∈ range (ND p), NV p 1 j * EE p (0 - 1) (t - sj p j) (s - 1 + vj p j)) = ind (t = 0) -/ simp [ind_eq]
lemma msk_dig (d) : dig 2 (msk d p s) c = if c ∈ mb p s d then 1 else 0 := by
  have : dig 2 (msk d p s) c ≤ if c < vj p (cj s) then 1 else 0 := by
    have this (p : Prop) [Decidable p] (a b x) (u : dig 2 a c ≤ x) (v : dig 2 b c ≤ x) : dig 2 (if p then a else b) c ≤ x := by omg
    rw [msk, shape, shp0, vj]; refine this _ _ _ _ (by simp [dig]) (this _ _ _ _ (by simp [dig]) (this _ _ _ _ ?_ (by simp [dig])))
    exact ((dig_sum _ fun _ _ => Nat.lt_succ_of_le (min_le_left ..)).2 c).trans_le (by split_ifs <;> simp)
  simp only [mb, bits, mem_filter, mem_range]; revert this; /-> ⊢ (dig 2 (msk d p s) c ≤ if c < vj p (cj s) then 1 else 0) → dig 2 (msk d p s) c = if c < vj p (cj s) ∧ dig 2 (msk d p s) c ≠ 0 then 1 else 0 -/ omg
@[simp] lemma mb_zero (d) : mb p 0 d = ∅ := by simp [mb, msk, bits, dig]
variable [Hyp] [p2 : Fact (p < 2)]
lemma uF0 (B) : 0 ≤ uF p B := mul_nonneg (by simp) ((Mp_ok p2.1).w0 _)
lemma uN0 (B) : 0 ≤ uN p B := mul_nonneg (by simp) ((Mp_ok p2.1).w0 _)
lemma wb0 (b) : 0 ≤ wb p b := mul_nonneg (by simp) (Mp_ok p2.1).Wg0
section
variable (l : j < ND p)
include l
lemma jx : Shp (SI p j) ∧ ∃ π : Equiv.Perm (Fin 3), ∀ i : Fin 3, PM p j i = π i := by
  obtain ⟨a, b⟩ := f_box p p2.1 j l
  --> a : SI p j < NS p;  b : ∀ i < 3, PM p j i < 3 ∧ ∀ k < 3, i = k ∨ PM p j i ≠ PM p j k
  exact ⟨shp p2.1 a, .ofBijective (fun i => ⟨_, (b i i.2).1⟩) (Injective.bijective_of_finite fun i k => by have := (b i i.2).2 k k.2; grind), fun _ => rfl⟩
lemma vj_lt : 0 < vj p j ∧ vj p j < 64 := have S := (jx l).1; ⟨mul_pos (S.std 2) S.2.2.1.pos, S.1⟩
lemma Cl_le (c i) : 0 ≤ Cl p j c i ∧ Cl p j c i ≤ Ext p j i ∧ Ext p j i ≤ 15 := by
  obtain ⟨S, π, e⟩ := jx l; have := S.lt c (π i); simp only [Cl, Ext, cell, Numerics.ext, e]; /-> S : Shp (SI p j);  π : Equiv.Perm (Fin 3);  e : ∀ (i : Fin 3), PM p j ↑i = ↑(π i);  this : lc (SI p j) c ↑(π i) < SD (SI p j) ↑(π i) ∧ SD (SI p j) ↑(π i) < 17  ⊢ 0 ≤ ↑(lc (SI p j) c ↑(π i)) ∧ ↑(lc (SI p j) c ↑(π i)) ≤ ↑(SD (SI p j) ↑(π i) - 1) ∧ ↑(SD (SI p j) ↑(π i) - 1) ≤ 15 -/ omega
lemma Cl_emb (z) : Emb (rX (LC (SI p j))) adj (z + Cl p j ·) (range (vj p j)) := fun a m b n => by
  --> ⊢ ((fun x => z + Cl p j x) a = (fun x => z + Cl p j x) b → a = b) ∧ (adj ((fun x => z + Cl p j x) a) ((fun x => z + Cl p j x) b) ↔ rX (LC (SI p j)) a b)
  obtain ⟨S, π, e⟩ := jx l
  --> S : Shp (SI p j);  π : Equiv.Perm (Fin 3);  e : ∀ (i : Fin 3), PM p j ↑i = ↑(π i)
  have this (c) : Cl p j c = LC (SI p j) c ∘ π := by ext; /-> x✝ : Fin 3  ⊢ Cl p j c x✝ = (LC (SI p j) c ∘ ⇑π) x✝ -/ simp [Cl, cell, LC, e]
  simp only [this, adj, rX, add_assoc, add_right_inj]
  --> ⊢ (LC (SI p j) a ∘ ⇑π = LC (SI p j) b ∘ ⇑π → a = b) ∧ ((∃ i, LC (SI p j) b ∘ ⇑π = LC (SI p j) a ∘ ⇑π + ee i) ↔ ∃ i, LC (SI p j) b = LC (SI p j) a + ee i)
  refine ⟨fun e => lc_inj a (mem_range.1 m) b (mem_range.1 n) (π.surjective.injective_comp_right e), π.exists_congr fun i => ?_⟩
  --> i : Fin 3
  --> ⊢ LC (SI p j) b ∘ ⇑π = LC (SI p j) a ∘ ⇑π + ee i ↔ LC (SI p j) b = LC (SI p j) a + ee (π i)
  simp only [funext_iff]; /-> ⊢ (∀ (x : Fin 3), (LC (SI p j) b ∘ ⇑π) x = (LC (SI p j) a ∘ ⇑π + ee i) x) ↔ ∀ (x : Fin 3), LC (SI p j) b x = (LC (SI p j) a + ee (π i)) x -/ exact π.forall_congr (by simp [ee_apply])
lemma Cl_img (z) : image (z + Cl p j ·) (range (vj p j)) = Icc z (z + Ext p j) := by
  refine (image_subset_iff.2 fun c _ => mem_Ic.2 (by simp [Cl_le l])).antisymm fun x m => ?_
  --> x : Site;  m : x ∈ Icc z (z + Ext p j)  ⊢ x ∈ image (fun x => z + Cl p j x) (range (vj p j))
  obtain ⟨S, π, e⟩ := jx l
  --> S : Shp (SI p j);  π : Equiv.Perm (Fin 3);  e : ∀ (i : Fin 3), PM p j ↑i = ↑(π i)
  obtain ⟨c, a, b⟩ := S.surj (x := (x - z) ∘ π.symm) (π.forall_congr_right.1 fun i => by
    --> i : Fin 3
    --> ⊢ 0 ≤ ((x - z) ∘ ⇑(Equiv.symm π)) (π i) ∧ ((x - z) ∘ ⇑(Equiv.symm π)) (π i) < ↑(SD (SI p j) ↑(π i))
    have a := mem_Ic.1 m i; have := S.lt 0 (π i); simp [Ext, Numerics.ext, e] at a ⊢; /-> this : lc (SI p j) 0 ↑(π i) < SD (SI p j) ↑(π i) ∧ SD (SI p j) ↑(π i) < 17;  a : z i ≤ x i ∧ x i ≤ z i + ↑(SD (SI p j) ↑(π i) - 1)  ⊢ z i ≤ x i ∧ x i - z i < ↑(SD (SI p j) ↑(π i)) -/ omega)
  --> c : ℕ;  a : c < vol (SI p j);  b : LC (SI p j) c = (x - z) ∘ ⇑(Equiv.symm π)
  exact mem_image.2 ⟨c, mem_range.2 a, funext fun i => by have := congrFun b (π i); simp [LC] at this; /-> i : Fin 3;  this : ↑(lc (SI p j) c ↑(π i)) = x i - z i  ⊢ (z + Cl p j c) i = x i -/ simp [Cl, cell, e, this]⟩
lemma Ext_pos : 0 < Ext p j := by
  obtain ⟨S, π, e⟩ := jx l
  --> S : Shp (SI p j);  π : Equiv.Perm (Fin 3);  e : ∀ (i : Fin 3), PM p j ↑i = ↑(π i)
  exact Pi.lt_def.2 ⟨fun i => by simp [Ext], π.symm 2, by simpa [Ext, Numerics.ext, e] using S.2.2.1⟩
lemma spans_iff (A z) : Spans (SI p j) A ↔ Bb (plc p ⟨j, A⟩ z) z (z + Ext p j) := by
  obtain ⟨S, π, e⟩ := jx l
  --> S : Shp (SI p j);  π : Equiv.Perm (Fin 3);  e : ∀ (i : Fin 3), PM p j ↑i = ↑(π i)
  refine Nat.forall_lt_iff_fin.trans (π.forall_congr fun i => ?_).symm
  --> i : Fin 3
  --> ⊢ ((∀ x ∈ plc p ⟨j, A⟩ z, z i ≤ x i ∧ x i ≤ (z + Ext p j) i) ∧ (∃ x ∈ plc p ⟨j, A⟩ z, x i = z i) ∧ ∃ x ∈ plc p ⟨j, A⟩ z, x i = (z + Ext p j) i) ↔ (∃ c ∈ A, lc (SI p j) c ↑(π i) = 0) ∧ ∃ c ∈ A, lc (SI p j) c ↑(π i) = SD (SI p j) ↑(π i) - 1
  simp [plc, Cl_le l]; /-> ⊢ ((∃ a ∈ A, Cl p j a i = 0) ∧ ∃ a ∈ A, Cl p j a i = Ext p j i) ↔ … -/ simp [Cl, Ext, cell, Numerics.ext, e]
end
lemma FT_eq (a b c) : FT p a b c = #{j ∈ range (ND p) | Ext p j = ![(a : ℤ), b, c]} := by simp [FT, site_eq, Ext]
lemma Ext_inj (l : j < ND p) (m : k < ND p) (e : Ext p j = Ext p k) : j = k := by
  have := all3.1 (Cl_le m 0); simp [Ext] at this
  --> this : Numerics.ext p k 0 ≤ 15 ∧ Numerics.ext p k 1 ≤ 15 ∧ Numerics.ext p k 2 ≤ 15
  have := (f_FT p p2.1 (Numerics.ext p k 0) (by omega) (Numerics.ext p k 1) (by omega) (Numerics.ext p k 2) (by omega)).1
  --> this : FT p (Numerics.ext p k 0) (Numerics.ext p k 1) (Numerics.ext p k 2) ≤ 1
  rw [FT_eq, card_le_one] at this; /-> this : ∀ a ∈ {j ∈ range (ND p) | Ext p j = ![↑(Numerics.ext p k 0), ↑(Numerics.ext p k 1), ↑(Numerics.ext p k 2)]}, ∀ b ∈ {j ∈ range (ND p) | Ext p j = ![↑(Numerics.ext p k 0), ↑(Numerics.ext p k 1), ↑(Numerics.ext p k 2)]}, a = b -/ apply this <;> simp [l, m, e] <;> simp [site_eq, Ext]
lemma fit_iff {e : ℕ → ℕ} (h : ∀ i : Fin 3, e i = x i) : fit p (e 0) (e 1) (e 2) ≠ 0 ↔ Ft p x := by
  simp [fit, FT_eq]; refine exists_congr fun j => and_congr_right fun l => ?_
  --> j : ℕ;  l : j < ND p  ⊢ Ext p j = ![min (↑(e 0)) 16, min (↑(e 1)) 16, min (↑(e 2)) 16] ↔ Ext p j = x
  have := all3.1 (Cl_le l 0); simp [site_eq, ← h]; /-> this : (0 ≤ Cl p j 0 0 ∧ Cl p j 0 0 ≤ Ext p j 0 ∧ Ext p j 0 ≤ 15) ∧ (0 ≤ Cl p j 0 1 ∧ Cl p j 0 1 ≤ Ext p j 1 ∧ Ext p j 1 ≤ 15) ∧ 0 ≤ Cl p j 0 2 ∧ Cl p j 0 2 ≤ Ext p j 2 ∧ Ext p j 2 ≤ 15  ⊢ Ext p j 0 = min (↑(e 0)) 16 ∧ Ext p j 1 = min (↑(e 1)) 16 ∧ Ext p j 2 = min (↑(e 2)) 16 ↔ Ext p j 0 = ↑(e 0) ∧ Ext p j 1 = ↑(e 1) ∧ Ext p j 2 = ↑(e 2) -/ omega
lemma plc_bb (m : b ∈ BS p) (z) : Bb (plc p b z) z (z + Ext p b.1) := (spans_iff (mem_BS.1 m).1 ..).1 (mem_BS.1 m).2.2
lemma uF_plc (m : b ∈ BS p) (z) : uF p (plc p b z) = wb p b := by
  rw [uF, ind_pos ⟨_, (mem_BS.1 m).1, _, plc_bb m z⟩, one_mul]; /-> ⊢ (Mp p).w (plc p b z) = wb p b -/ exact w_image _ ((Cl_emb (mem_BS.1 m).1 z).mono (mem_BS.1 m).2.1)
lemma plc_inj {b'} (m : b ∈ BS p) (n : b' ∈ BS p) (e : plc p b x = plc p b' y) : b = b' ∧ x = y := by
  obtain ⟨rfl, a⟩ := (plc_bb m x).uniq (e ▸ plc_bb n y)
  --> e : plc p b x = plc p b' x;  a : x + Ext p b.fst = x + Ext p b'.fst  ⊢ b = b' ∧ x = x
  rcases b with ⟨j, A⟩; rcases b' with ⟨k, B⟩; rw [mem_BS] at m n
  --> j : ℕ;  A : Finset ℕ
  --> m : ⟨j, A⟩.fst < ND p ∧ ⟨j, A⟩.snd ⊆ range (vj p ⟨j, A⟩.fst) ∧ Spans (SI p ⟨j, A⟩.fst) ⟨j, A⟩.snd
  --> k : ℕ;  B : Finset ℕ
  --> n : ⟨k, B⟩.fst < ND p ∧ ⟨k, B⟩.snd ⊆ range (vj p ⟨k, B⟩.fst) ∧ Spans (SI p ⟨k, B⟩.fst) ⟨k, B⟩.snd
  --> e : plc p ⟨j, A⟩ x = plc p ⟨k, B⟩ x;  a : x + Ext p ⟨j, A⟩.fst = x + Ext p ⟨k, B⟩.fst
  --> ⊢ ⟨j, A⟩ = ⟨k, B⟩ ∧ x = x
  cases Ext_inj m.1 n.1 (add_left_cancel a)
  --> n : ⟨j, B⟩.fst < ND p ∧ ⟨j, B⟩.snd ⊆ range (vj p ⟨j, B⟩.fst) ∧ Spans (SI p ⟨j, B⟩.fst) ⟨j, B⟩.snd
  --> e : plc p ⟨j, A⟩ x = plc p ⟨j, B⟩ x;  a : x + Ext p ⟨j, A⟩.fst = x + Ext p ⟨j, B⟩.fst
  --> ⊢ ⟨j, A⟩ = ⟨j, B⟩ ∧ x = x
  simpa using image_injOn_powerset_of_injOn (Cl_emb m.1 x).inj (mem_powerset.2 m.2.1) (mem_powerset.2 n.2.1) e
lemma box_law (T : Bq → Finset Site) (F : Finset Site → ℝ) (h : ∀ b ∈ BS p, ∀ z, plc p b z ⊆ H → F (plc p b z) ≠ 0 → z ∈ T b) :
    ∑ b ∈ BS p, wb p b * ∑ z ∈ T b, ind (plc p b z ⊆ H) * F (plc p b z) = ∑ B ∈ H.powerset, uF p B * F B := by
  simp only [sum_ind]; simp only [mul_sum]; rw [sum_sigma']
  --> ⊢ ∑ x ∈ (BS p).sigma fun x => {i ∈ T x | plc p x i ⊆ H}, wb p x.fst * F (plc p x.fst x.snd) = ∑ B ∈ H.powerset, uF p B * F B
  refine sum_bij_ne_zero (fun a _ _ => plc p a.1 a.2) (by simp +contextual) (fun a m _ b n _ e => ?_) (fun B m n => ?_) (by simp +contextual [uF_plc])
  --> a : (_ : Bq) × Site;  m : a ∈ (BS p).sigma fun x => {i ∈ T x | plc p x i ⊆ H}
  --> x✝¹ : wb p a.fst * F (plc p a.fst a.snd) ≠ 0;  b : (_ : Bq) × Site
  --> n : b ∈ (BS p).sigma fun x => {i ∈ T x | plc p x i ⊆ H};  x✝ : wb p b.fst * F (plc p b.fst b.snd) ≠ 0
  --> e : plc p a.fst a.snd = plc p b.fst b.snd  ⊢ a = b
  · simpa [Sigma.ext_iff] using plc_inj (mem_sigma.1 m).1 (mem_sigma.1 n).1 e
  --> B : Finset Site;  m : B ∈ H.powerset;  n : uF p B * F B ≠ 0
  --> ⊢ ∃ a, ∃ (_ : a ∈ …) (_ : wb p a.fst * F (plc p a.fst a.snd) ≠ 0), plc p a.fst a.snd = B
  obtain ⟨j, l, z, k⟩ : Fit p B := by_contra fun c => by simp [uF, c] at n
  obtain ⟨A, s, rfl⟩ := subset_image_iff.1 (Cl_img l z ▸ k.sub.2 ⟨le_rfl, le_rfl⟩)
  --> A : Finset ℕ;  s : A ⊆ range (vj p j);  m : image (fun x => z + Cl p j x) A ∈ H.powerset
  --> n : uF p (image (fun x => z + Cl p j x) A) * F (image (fun x => z + Cl p j x) A) ≠ 0
  --> k : Bb (image (fun x => z + Cl p j x) A) z (z + Ext p j)
  --> ⊢ ∃ a, ∃ (_ : …) (_ : …), plc p a.fst a.snd = image (fun x => z + Cl p j x) A
  have b : ⟨j, A⟩ ∈ BS p := mem_BS.2 ⟨l, s, (spans_iff l A z).2 k⟩
  rw [mem_powerset] at m
  --> m : image (fun x => z + Cl p j x) A ⊆ H
  exact ⟨⟨_, z⟩, mem_sigma.2 ⟨b, mem_filter.2 ⟨h _ b z m (right_ne_zero_of_mul n), m⟩⟩, uF_plc b z ▸ n, rfl⟩
lemma site_law (F : Finset Site → ℝ) : cnv (at_ x (uF p)) F H = ∑ b ∈ BS p, wb p b * ∑ c ∈ b.2, ind (plc p b (x - Cl p b.1 c) ⊆ H) * F (H \ plc p b (x - Cl p b.1 c)) := by
  simp only [cnv, at_, mul_comm _ (uF ..), mul_assoc]
  --> ⊢ ∑ x_1 ∈ H.powerset, uF p x_1 * (ind (x ∈ x_1) * F (H \ x_1)) = …
  rw [← box_law fun b => b.2.image (x - Cl p b.1 ·)]
  --> ⊢ ∑ b ∈ BS p, wb p b * ∑ z ∈ image (fun x_1 => x - Cl p b.fst x_1) b.snd, ind (plc p b z ⊆ H) * (ind (x ∈ plc p b z) * F (H \ plc p b z)) = …
  · congr! 2 with b m; rw [mem_BS] at m
    --> b : Bq;  m : b.fst < ND p ∧ b.snd ⊆ range (vj p b.fst) ∧ Spans (SI p b.fst) b.snd
    --> ⊢ ∑ z ∈ image (fun x_1 => x - Cl p b.fst x_1) b.snd, ind (plc p b z ⊆ H) * (ind (x ∈ plc p b z) * F (H \ plc p b z)) = ∑ c ∈ b.snd, ind (plc p b (x - Cl p b.fst c) ⊆ H) * F (H \ plc p b (x - Cl p b.fst c))
    rw [sum_image fun a u c v e => (Cl_emb m.1 0).inj (m.2.1 u) (m.2.1 v) (by simpa using e)]
    --> ⊢ ∑ x_1 ∈ b.snd, ind (plc p b (x - Cl p b.fst x_1) ⊆ H) * (ind (x ∈ plc p b (x - Cl p b.fst x_1)) * F (H \ plc p b (x - Cl p b.fst x_1))) = …
    congr! 2 with c m; /-> c : ℕ;  m : c ∈ b.snd  ⊢ ind (x ∈ plc p b (x - Cl p b.fst c)) * F (H \ plc p b (x - Cl p b.fst c)) = F (H \ plc p b (x - Cl p b.fst c)) -/ rw [plc, ind_pos (mem_image.2 ⟨c, m, by simp⟩), one_mul]
  --> ⊢ ∀ b ∈ BS p, ∀ (z : Site), plc p b z ⊆ H → ind (x ∈ plc p b z) * F (H \ plc p b z) ≠ 0 → z ∈ image (fun x_1 => x - Cl p b.fst x_1) b.snd
  intro b _ z _ h; simp [ind_eq, plc] at h; obtain ⟨c, m, rfl, -⟩ := h; /-> b : Bq;  a✝¹ : b ∈ BS p;  z : Site;  a✝ : plc p b z ⊆ H;  c : ℕ;  m : c ∈ b.snd  ⊢ z ∈ image (fun x => z + Cl p b.fst c - Cl p b.fst x) b.snd -/ exact mem_image.2 ⟨c, m, by simp⟩
lemma fit_of (a : 0 < x) (h : ∑ i, x i < s0 p ∨ ∃ j < ND p, x ≤ Ext p j) : Ft p x := by
  replace h : ∃ j, ∑ i, x i < s0 p ∨ j < ND p ∧ x ≤ Ext p j ∧ Ext p j ≤ 15 := h.elim (⟨0, .inl ·⟩) fun ⟨j, l, h⟩ => ⟨j, .inr ⟨l, h, fun i => (Cl_le l 0 i).2.2⟩⟩
  obtain ⟨j, h⟩ := h
  --> j : ℕ;  h : ∑ i, x i < ↑(s0 p) ∨ j < ND p ∧ x ≤ Ext p j ∧ Ext p j ≤ 15
  have b := a.ne; lift x to Fin 3 → ℕ using a.le
  --> x : Fin 3 → ℕ;  a : 0 < fun i => ↑(x i)
  --> h : ∑ i, (fun i => ↑(x i)) i < ↑(s0 p) ∨ j < ND p ∧ (fun i => ↑(x i)) ≤ Ext p j ∧ Ext p j ≤ 15
  --> b : 0 ≠ fun i => ↑(x i)  ⊢ Ft p fun i => ↑(x i)
  have := (f_ND p p2.1).2.1
  --> this : s0 p < 16
  simp [site_eq, Fin.sum_univ_three, Pi.le_def, all3, Ext] at b h
  --> b : 0 = ↑(x 0) → 0 = ↑(x 1) → ¬0 = ↑(x 2)
  --> h : ↑(x 0) + ↑(x 1) + ↑(x 2) < ↑(s0 p) ∨ j < ND p ∧ (x 0 ≤ Numerics.ext p j 0 ∧ x 1 ≤ Numerics.ext p j 1 ∧ x 2 ≤ Numerics.ext p j 2) ∧ Numerics.ext p j 0 ≤ 15 ∧ Numerics.ext p j 1 ≤ 15 ∧ Numerics.ext p j 2 ≤ 15
  rw [← fit_iff (e := fun i => x (.ofNat 3 i)) (by simp)]; change FT p (min (x 0) _) (min (x 1) _) (min (x 2) _) ≠ 0
  --> ⊢ FT p (min (x 0) 16) (min (x 1) 16) (min (x 2) 16) ≠ 0
  simp (disch := omega) only [min_eq_left]
  --> ⊢ FT p (x 0) (x 1) (x 2) ≠ 0
  obtain e | e | e := (f_FT p p2.1 (x 0) (by omega) (x 1) (by omega) (x 2) (by omega)).2.1; omega; /-> e : FT p (x 0) (x 1) (x 2) = 1 -/ omega
  --> e : s0 p ≤ x 0 + x 1 + x 2 ∧ ∀ j < ND p, Numerics.ext p j 0 < x 0 ∨ Numerics.ext p j 1 < x 1 ∨ Numerics.ext p j 2 < x 2
  have := e.2 j; /-> this : j < ND p → Numerics.ext p j 0 < x 0 ∨ Numerics.ext p j 1 < x 1 ∨ Numerics.ext p j 2 < x 2 -/ omega
lemma Xi_box (l : j < ND p) : Xi (uF p) (Icc 0 (Ext p j)) = Zg (Mp p).mu (Mp p).k (rX (LC (SI p j))) (range (vj p j)) := by
  rw [← Zg_image (Cl_emb l 0), Cl_img l, zero_add]; refine (Xi_congr fun B s => ?_).trans (Model.Z_Xi ..).symm
  --> B : Finset Site;  s : B ⊆ Icc 0 (Ext p j)  ⊢ uF p B = (Mp p).w B
  by_cases c : 1 < #B; swap; /-> c : ¬1 < #B -/ simp [uF, Model.w, c]
  --> c : 1 < #B
  obtain ⟨u, a, v, b, n⟩ := one_lt_card.1 c
  --> u : Site;  a : u ∈ B;  v : Site;  b : v ∈ B;  n : u ≠ v
  obtain ⟨x, y, h⟩ := bb_ex ⟨u, a⟩
  --> x y : Site;  h : Bb B x y
  have a := mem_Icc.1 (h.sub.2 ⟨le_rfl, le_rfl⟩ a); have b := mem_Icc.1 (h.sub.2 ⟨le_rfl, le_rfl⟩ b)
  --> a : x ≤ u ∧ u ≤ y;  b : x ≤ v ∧ v ≤ y
  rw [uF, ind_pos (h.fit.2 (fit_of (sub_pos.2 (by order)) (.inr ⟨j, l, (sub_le_self _ (h.sub.1 s).1).trans (h.sub.1 s).2⟩))), one_mul]
lemma CF_sum (a : x < y) : ∑ j ∈ range (ND p), CF p j * #(Icc (0 - x) (Ext p j - y)) = ind (Ft p (y - x)) := by
  obtain ⟨e, u, rfl⟩ : ∃ e, 0 < e ∧ y = x + e := ⟨y - x, by simpa⟩
  --> ⊢ ∑ j ∈ range (ND p), CF p j * ↑(#(Icc (0 - x) (Ext p j - (x + e)))) = ind (Ft p (x + e - x))
  have b := u.ne; lift e to Fin 3 → ℕ using u.le
  --> e : Fin 3 → ℕ;  u : 0 < fun i => ↑(e i);  a : x < x + fun i => ↑(e i);  b : 0 ≠ fun i => ↑(e i)
  --> ⊢ ∑ j ∈ range (ND p), CF p j * ↑(#(Icc (0 - x) (Ext p j - (x + fun i => ↑(e i))))) = ind (Ft p ((x + fun i => ↑(e i)) - x))
  have this (a b : ℕ) (x : ℤ) : (a - (x + b) + 1 + x).toNat = a + 1 - b := by omega
  have c (j) (l : j < ND p) := all3.1 (Cl_le l 0)
  --> c : ∀ j < ND p, (0 ≤ Cl p j 0 0 ∧ Cl p j 0 0 ≤ Ext p j 0 ∧ Ext p j 0 ≤ 15) ∧ (0 ≤ Cl p j 0 1 ∧ Cl p j 0 1 ≤ Ext p j 1 ∧ Ext p j 1 ≤ 15) ∧ 0 ≤ Cl p j 0 2 ∧ Cl p j 0 2 ≤ Ext p j 2 ∧ Ext p j 2 ≤ 15
  rw [← fit_iff (e := fun i => if i = 0 then e 0 else if i = 1 then e 1 else e 2) (by simp [all3])]
  --> ⊢ … = ind (fit p (if 0 = 0 then e 0 else if 0 = 1 then e 1 else e 2) (if 1 = 0 then e 0 else if 1 = 1 then e 1 else e 2) (if 2 = 0 then e 0 else if 2 = 1 then e 1 else e 2) ≠ 0)
  simp [Pi.card_Icc, Ext, this, Fin.prod_univ_three, site_eq, fit] at b c ⊢
  --> b : 0 = ↑(e 0) → 0 = ↑(e 1) → ¬0 = ↑(e 2)
  --> c : ∀ j < ND p, Numerics.ext p j 0 ≤ 15 ∧ Numerics.ext p j 1 ≤ 15 ∧ Numerics.ext p j 2 ≤ 15
  --> ⊢ ∑ x ∈ range (ND p), CF p x * (↑(Numerics.ext p x 0 + 1 - e 0) * ↑(Numerics.ext p x 1 + 1 - e 1) * ↑(Numerics.ext p x 2 + 1 - e 2)) = ind ¬FT p (min (e 0) 16) (min (e 1) 16) (min (e 2) 16) = 0
  by_cases l : e 0 ≤ 16 ∧ e 1 ≤ 16 ∧ e 2 ≤ 16
  --> l : e 0 ≤ 16 ∧ e 1 ≤ 16 ∧ e 2 ≤ 16
  · obtain ⟨u, -, v | v⟩ := f_FT p p2.1 (e 0) (by omega) (e 1) (by omega) (e 2) (by omega); /-> u : FT p (e 0) (e 1) (e 2) ≤ 1;  v : e 0 + e 1 + e 2 = 0 -/ omega
    --> u : FT p (e 0) (e 1) (e 2) ≤ 1
    --> v : ↑(FT p (e 0) (e 1) (e 2)) = ∑ j ∈ range (ND p), CF p j * ↑((Numerics.ext p j 0 + 1 - e 0) * (Numerics.ext p j 1 + 1 - e 1) * (Numerics.ext p j 2 + 1 - e 2))
    push_cast at v; simp [l, ← v]; /-> v : ↑(FT p (e 0) (e 1) (e 2)) = ∑ x ∈ range (ND p), CF p x * (↑(Numerics.ext p x 0 + 1 - e 0) * ↑(Numerics.ext p x 1 + 1 - e 1) * ↑(Numerics.ext p x 2 + 1 - e 2))  ⊢ ↑(FT p (e 0) (e 1) (e 2)) = ind ¬FT p (e 0) (e 1) (e 2) = 0 -/ interval_cases FT .. <;> simp
  --> l : ¬(e 0 ≤ 16 ∧ e 1 ≤ 16 ∧ e 2 ≤ 16)
  refine (sum_eq_zero fun j m => mul_eq_zero_of_right _ ?_).trans (ind_neg (not_not.2 (sum_eq_zero fun j m => if_neg ?_))).symm
  --> j : ℕ;  m : j ∈ range (ND p)
  --> ⊢ ↑(Numerics.ext p j 0 + 1 - e 0) * ↑(Numerics.ext p j 1 + 1 - e 1) * ↑(Numerics.ext p j 2 + 1 - e 2) = 0
  all_goals have := c j (mem_range.1 m); simp; omega

lemma shape_sum (l : j < ND p) (F : Finset ℕ → ℝ) (e : F ∅ = 0) : NN p (SI p j) * Ev (fun d => F (bits (vj p j) (shape d p (SI p j)))) =
    ∑ A ∈ (range (vj p j)).powerset with Spans (SI p j) A, wb p ⟨j, A⟩ * F A := by
  obtain ⟨a, -, c⟩ := shape_law p2.1 (f_box p p2.1 j l).1
  --> a : Sm 0 fun x => shape x p (SI p j)
  --> c : ∀ A ⊆ range (vol (SI p j)), A.Nonempty → (NN p (SI p j) * Ev fun d => ind (bits (vol (SI p j)) (shape d p (SI p j)) = A)) = ind (Spans (SI p j) A) * (ind (1 < #A) * Wg (Mp p).mu (Mp p).k (rX (LC (SI p j))) A)
  have this (M) : F (bits (vj p j) M) = ∑ A ∈ (range (vj p j)).powerset, ind (bits (vj p j) M = A) * F A := by simp [ind_eq, bits]
  simp only [this]; rw [Ev_sum fun A _ => a.map fun M => ind (bits _ M = A) * F A, mul_sum, ← sum_ind]
  --> ⊢ (∑ i ∈ (range (vj p j)).powerset, NN p (SI p j) * Ev fun d => ind (bits (vj p j) (shape d p (SI p j)) = i) * F i) = ∑ i ∈ (range (vj p j)).powerset, ind (Spans (SI p j) i) * (wb p ⟨j, i⟩ * F i)
  congr! 1 with A m; obtain rfl | n := A.eq_empty_or_nonempty; /-> m : ∅ ∈ (range (vj p j)).powerset  ⊢ (NN p (SI p j) * Ev fun d => ind (bits (vj p j) (shape d p (SI p j)) = ∅) * F ∅) = ind (Spans (SI p j) ∅) * (wb p ⟨j, ∅⟩ * F ∅) -/ simp [e]
  --> A : Finset ℕ;  m : A ∈ (range (vj p j)).powerset;  n : A.Nonempty
  --> ⊢ (NN p (SI p j) * Ev fun d => ind (bits (vj p j) (shape d p (SI p j)) = A) * F A) = ind (Spans (SI p j) A) * (wb p ⟨j, A⟩ * F A)
  rw [Ev_mulc, ← mul_assoc, vj, c A (mem_powerset.1 m) n, mul_assoc]; /-> ⊢ ind (Spans (SI p j) A) * (ind (1 < #A) * Wg (Mp p).mu (Mp p).k (rX (LC (SI p j))) A * F A) = … -/ rfl
lemma sum_wb (F : Bq → ℝ) (h : ∀ b ∈ BS p, F b ≤ (vj p b.1 ^ f : ℕ) * EE p k 0 (i + vj p b.1)) : ∑ b ∈ BS p, wb p b * F b ≤ ∑ j ∈ range (ND p), ew p f k 0 i j := by
  refine (sum_le_sum fun b m => mul_le_mul_of_nonneg_left (h b m) (wb0 b)).trans ?_
  --> ⊢ ∑ i_1 ∈ BS p, wb p i_1 * (↑(vj p i_1.fst ^ f) * EE p k 0 (i + vj p i_1.fst)) ≤ ∑ j ∈ range (ND p), ew p f k 0 i j
  rw [BS, sum_sigma]; refine sum_le_sum fun j l => ?_; rw [mem_range] at l
  --> j : ℕ;  l : j < ND p
  --> ⊢ ∑ s ∈ (range (vj p j)).powerset with Spans (SI p j) s, wb p ⟨j, s⟩ * (↑(vj p ⟨j, s⟩.fst ^ f) * EE p k 0 (i + vj p ⟨j, s⟩.fst)) ≤ ew p f k 0 i j
  have a := (shape_law p2.1 (f_box p p2.1 j l).1).1.map fun M => ind (bits (vj p j) M).Nonempty
  --> a : Sim (fun x => 0 ≤ x) fun d => ind (bits (vj p j) (shape d p (SI p j))).Nonempty
  have := (shape_sum l (ind ·.Nonempty) (by simp)).ge.trans (mul_le_of_le_one_right (NN0 ..) (by simpa using a.le (.const 1) (by simp)))
  --> this : ∑ A ∈ (range (vj p j)).powerset with Spans (SI p j) A, wb p ⟨j, A⟩ * ind A.Nonempty ≤ NN p (SI p j)
  simp only [← sum_mul, ew, NV, mul_assoc, Nat.zero_sub]
  --> ⊢ (∑ i ∈ (range (vj p j)).powerset with Spans (SI p j) i, wb p ⟨j, i⟩) * (↑(vj p j ^ f) * EE p k 0 (i + vj p j)) ≤ NN p (SI p j) * (↑(vj p j ^ f) * EE p k 0 (i + vj p j))
  refine mul_le_mul_of_nonneg_right (le_of_eq_of_le (sum_congr rfl fun A m => ?_) this) (mul_nonneg (Nat.cast_nonneg _) (EE0 ..))
  --> A : Finset ℕ;  m : A ∈ {A ∈ (range (vj p j)).powerset | Spans (SI p j) A}
  --> ⊢ wb p ⟨j, A⟩ = wb p ⟨j, A⟩ * ind A.Nonempty
  rw [ind_pos (p := A.Nonempty) (((mem_filter.1 m).2 0 (by simp)).1.imp fun _ => And.left), mul_one]
lemma EE_one : EE p 1 0 1 = ∑ j ∈ range (ND p), ew p 1 0 0 0 j := by have := (f_ND p p2.1).2.2.1; rw [EE_eq (by omega)]; /-> this : 0 < KX p  ⊢ ∑ i ∈ range 1, ∑ j ∈ range (ND p), ew p 1 0 0 i j = ∑ j ∈ range (ND p), ew p 1 0 0 0 j -/ simp
lemma sum_wb1 (F : Bq → ℕ → ℝ) (h : ∀ b ∈ BS p, ∀ c, F b c ≤ EE p k 0 (i + vj p b.1)) : ∑ b ∈ BS p, wb p b * ∑ c ∈ b.2, F b c ≤ ∑ j ∈ range (ND p), ew p 1 k 0 i j :=
  sum_wb _ fun b m => (sum_le_sum fun c _ => h b m c).trans ((sum_le_sum_of_subset_of_nonneg (mem_BS.1 m).2.1 fun _ _ _ => EE0 ..).trans (by simp))
lemma sum_uF (x H) : ∑ B ∈ powerset H, at_ x (uF p) B ≤ EE p 1 0 1 := by
  simpa [cnv, EE_one] using (site_law (p := p) (x := x) (H := H) 1).trans_le (sum_wb1 (k := 0) (i := 0) _ (by simp))
lemma qq_le {θ} (a : 0 ≤ θ) (b : θ ≤ 1) (X i) : 0 ≤ qq p θ X i ∧ qq p θ X i ≤ 0.02 := ⟨sum_nonneg fun _ _ => mul_nonneg (wb0 _) (by positivity),
  (sum_wb1 _ fun _ _ _ => by grw [ind_le, b]; simp).trans (EE_one.ge.trans (f_ND p p2.1).2.2.2.2)⟩
def Bx (p : ℕ) (X : Draw → ℕ) : Prop := Sm 0 X ∧ ∀ d, X d ≠ 0 → cj (X d) < ND p
def wm (p : ℕ) (X : Draw → ℕ) (d : Draw) := (X (part d 0), mb p (X (part d 0)) (part d 1))
def mf (p : ℕ) (F : ℕ × Finset ℕ → ℝ) (s : ℕ) : ℝ := Ev fun d => F (s, mb p s d)
lemma Bx.wm {X} (h : Bx p X) : Sm 0 (wm p X) ∧ ∀ F, Ev (fun d => F (wm p X d)) = Ev fun d => mf p F (X d) := by
  have this (d) : Sm 0 fun e => (X d, mb p (X d) e) := by
    by_cases z : X d = 0; /-> z : X d = 0 -/ simp [z, Sim.const]
    --> z : ¬X d = 0
    exact (shape_law p2.1 (f_box p p2.1 _ (h.2 d z)).1).1.map fun M => (X d, bits _ (ite _ 0 M))
  refine ⟨(h.1.pt 0).mono.bind (fun s d => (s, mb p s (part d 1))) fun _ => ((this _).pt 1).mono, fun F => ?_⟩
  --> F : ℕ × Finset ℕ → ℝ
  rw [← h.1.ev_pt 0]
  --> ⊢ (Ev fun d => F (P.wm p X d)) = Ev fun d => mf p F (X (part d 0))
  exact ((h.1.pt 0).ev_bind (fun s d => F (s, mb p s (part d 1))) fun _ => ((this _).pt 1).map F).trans (Ev_congr fun _ => (this _).ev_pt 1 F)
def Ps (p f t i s : ℕ) : Prop := s ≠ 0 ∧ cj s < ND p ∧ cr s < vj p (cj s) ^ f ∧ ct s = t - sj p (cj s) ∧ ci s = i
lemma pbox_law {e} (f1 : f ≤ 1) (ht : t < 16) (le : ∑ j ∈ range (ND p), ew p f k t i j ≤ e) : Bx p (pbox · p f k t i e) ∧
    (∀ d, pbox d p f k t i e ≠ 0 → Ps p f t i (pbox d p f k t i e)) ∧ ∀ F (G : Bq → ℕ → ℝ), (∀ s, F (s, ∅) = 0) →
    (∀ s A, Ps p f t i s → ⟨cj s, A⟩ ∈ BS p → EE p k (ct s) (cv p s) * F (s, A) = G ⟨cj s, A⟩ (cr s)) →
    e * Ev (fun d => mf p F (pbox d p f k t i e)) = ∑ b ∈ BS p, wb p b * ∑ c ∈ range (vj p b.1 ^ f), G b c := by
  obtain ⟨a, b, c⟩ := pick_law (pickj p f k t i) _ (by simp [pickj]) (fun _ _ => by rw [pickj]; rfl) 0 (fun _ _ => ew0 ..) le
  --> a : At 0 fun d => pickj p f k t i (ND p) (e * uniform d 0)
  --> b : ∀ (u : ℝ), pickj p f k t i (ND p) u ≤ ND p
  --> c : ∀ (f_1 : ℕ → ℝ), f_1 0 = 0 → (e * Ev fun d => f_1 (pickj p f k t i (ND p) (e * uniform d 0))) = ∑ i_1 ∈ range (ND p), ew p f k t i i_1 * f_1 (i_1 + 1)
  let C (j r) := if j = 0 then 0 else j + 1024 * r + 65536 * (t - sj p (j - 1)) + 1048576 * i
  have D (j) (l : j < ND p) (r) (m : r < vj p j ^ f) : cj (C (j + 1) r) = j ∧ cr (C (j + 1) r) = r ∧ Ps p f t i (C (j + 1) r) := by
    have := m.trans_le (Nat.pow_le_pow_right (vj_lt l).1 f1); rw [pow_one] at this
    --> this : r < vj p j
    have := vj_lt l; have := (f_ND p p2.1).1
    --> this✝ : 0 < vj p j ∧ vj p j < 64;  this : ND p < 1024
    have e : C (j + 1) r = _ := if_neg (by simp)
    --> le : ∑ j ∈ range (ND p), ew p f k t i j ≤ e✝
    --> a : At 0 fun d => pickj p f k t i (ND p) (e✝ * uniform d 0)
    --> c : ∀ (f_1 : ℕ → ℝ), f_1 0 = 0 → (e✝ * Ev fun d => f_1 (pickj p f k t i (ND p) (e✝ * uniform d 0))) = …
    --> e : C (j + 1) r = j + 1 + 1024 * r + 65536 * (t - sj p (j + 1 - 1)) + 1048576 * i
    clear_value C; rw [Nat.add_sub_cancel] at e
    --> e : C (j + 1) r = j + 1 + 1024 * r + 65536 * (t - sj p j) + 1048576 * i
    have : cj (C (j + 1) r) = j := by rw [cj]; /-> ⊢ (C (j + 1) r - 1) % 1024 = j -/ omega
    rw [Ps, this, cr, ct, ci]; /-> ⊢ j = j ∧ (C (j + 1) r - 1) / 1024 % 64 = r ∧ C (j + 1) r ≠ 0 ∧ j < ND p ∧ (C (j + 1) r - 1) / 1024 % 64 < vj p j ^ f ∧ (C (j + 1) r - 1) / 65536 % 16 = t - sj p j ∧ (C (j + 1) r - 1) / 1048576 = i -/ omega
  have E (d) : pbox d p f k t i e = (fun j => C j (randint d 1 (vj p (j - 1) ^ f))) (pickj p f k t i (ND p) (e * uniform d 0)) := rfl
  have Z (r) : C 0 r = 0 := rfl
  clear_value C
  have this (d) : pbox d p f k t i e ≠ 0 → Ps p f t i (pbox d p f k t i e) := by
    rw [E]; have b := b (e * uniform d 0); generalize pickj .. = j at b; cases j; /-> b : 0 ≤ ND p  ⊢ (fun j => C j (randint d 1 (vj p (j - 1) ^ f))) 0 ≠ 0 → Ps p f t i ((fun j => C j (randint d 1 (vj p (j - 1) ^ f))) 0) -/ simp [Z]
    --> b : n✝ + 1 ≤ ND p
    --> ⊢ (fun j => C j (randint d 1 (vj p (j - 1) ^ f))) (n✝ + 1) ≠ 0 → Ps p f t i ((fun j => C j (randint d 1 (vj p (j - 1) ^ f))) (n✝ + 1))
    exact fun _ => (D _ b _ (randint_lt _ _ (pow_pos (vj_lt b).1 _))).2.2
  refine ⟨⟨(a.mono.bind (fun j d => C j (randint d 1 (vj p (j - 1) ^ f))) fun _ => ((at_ran ..).map _).mono).of E, fun d h => (this d h).2.1⟩, this, fun F G z h => ?_⟩
  --> F : ℕ × Finset ℕ → ℝ;  G : Bq → ℕ → ℝ;  z : ∀ (s : ℕ), F (s, ∅) = 0
  --> h : ∀ (s : ℕ) (A : Finset ℕ), Ps p f t i s → ⟨cj s, A⟩ ∈ BS p → EE p k (ct s) (cv p s) * F (s, A) = G ⟨cj s, A⟩ (cr s)
  simp only [E]
  --> ⊢ (e * Ev fun d => mf p F (C (pickj p f k t i (ND p) (e * uniform d 0)) (randint d 1 (vj p (pickj p f k t i (ND p) (e * uniform d 0) - 1) ^ f)))) = …
  rw [a.ev_bind (fun j d => mf p F (C j (randint d 1 (vj p (j - 1) ^ f)))) fun _ => ((at_ran ..).map _).map _,
    c (fun j => Ev fun d => mf p F (C j (randint d 1 (vj p (j - 1) ^ f)))) (by simp [Z, mf, z]), BS, sum_sigma]
  --> ⊢ (∑ i_1 ∈ range (ND p), ew p f k t i i_1 * Ev fun d => mf p F (C (i_1 + 1) (randint d 1 (vj p (i_1 + 1 - 1) ^ f)))) = ∑ a ∈ range (ND p), ∑ s ∈ (range (vj p a)).powerset with Spans (SI p a) s, wb p ⟨a, s⟩ * ∑ c ∈ range (vj p ⟨a, s⟩.fst ^ f), G ⟨a, s⟩ c
  congr! 1 with j l; rw [mem_range] at l
  --> j : ℕ;  l : j < ND p
  --> ⊢ (ew p f k t i j * Ev fun d => mf p F (C (j + 1) (randint d 1 (vj p (j + 1 - 1) ^ f)))) = ∑ s ∈ (range (vj p j)).powerset with Spans (SI p j) s, wb p ⟨j, s⟩ * ∑ c ∈ range (vj p ⟨j, s⟩.fst ^ f), G ⟨j, s⟩ c
  have := (vj_lt l).1
  --> this : 0 < vj p j
  rw [Nat.add_sub_cancel, Ev_ran 1 (by positivity) fun r => mf p F (C _ r), sum_div]; simp only [mul_sum]; rw [sum_comm]
  --> ⊢ ∑ i_1 ∈ range (vj p j ^ f), ew p f k t i j * (mf p F (C (j + 1) i_1) / ↑(vj p j ^ f)) = ∑ y ∈ range (vj p j ^ f), ∑ x ∈ (range (vj p j)).powerset with Spans (SI p j) x, wb p ⟨j, x⟩ * G ⟨j, x⟩ y
  congr! 1 with r m; obtain ⟨u, v, w⟩ := D j l r (mem_range.1 m)
  --> r : ℕ;  m : r ∈ range (vj p j ^ f);  u : cj (C (j + 1) r) = j;  v : cr (C (j + 1) r) = r
  --> w : Ps p f t i (C (j + 1) r)
  --> ⊢ ew p f k t i j * (mf p F (C (j + 1) r) / ↑(vj p j ^ f)) = ∑ x ∈ (range (vj p j)).powerset with Spans (SI p j) x, wb p ⟨j, x⟩ * G ⟨j, x⟩ r
  generalize C _ _ = s at u v w; subst u v
  --> s : ℕ;  w : Ps p f t i s;  l : cj s < ND p;  this : 0 < vj p (cj s)
  --> m : cr s ∈ range (vj p (cj s) ^ f)
  --> ⊢ ew p f k t i (cj s) * (mf p F s / ↑(vj p (cj s) ^ f)) = ∑ x ∈ (range (vj p (cj s))).powerset with Spans (SI p (cj s)) x, wb p ⟨cj s, x⟩ * G ⟨cj s, x⟩ (cr s)
  have := shape_sum l (fun A => EE p k (ct s) (cv p s) * F (s, A)) (by simp [z])
  --> this : (NN p (SI p (cj s)) * Ev fun d => EE p k (ct s) (cv p s) * F (s, bits (vj p (cj s)) (shape d p (SI p (cj s))))) = ∑ A ∈ (range (vj p (cj s))).powerset with Spans (SI p (cj s)) A, wb p ⟨cj s, A⟩ * (EE p k (ct s) (cv p s) * F (s, A))
  rw [sum_congr rfl fun A m => by rw [h s A w (mem_sigma.2 ⟨mem_range.2 l, m⟩)], Ev_cmul] at this
  --> this : NN p (SI p (cj s)) * (EE p k (ct s) (cv p s) * Ev fun d => …) = ∑ A ∈ (range (vj p (cj s))).powerset with Spans (SI p (cj s)) A, wb p ⟨cj s, A⟩ * G ⟨cj s, A⟩ (cr s)
  simp only [← this, mf, mb, msk, w.1, w.2.2.2, ew, NV, cv, if_false]; /-> ⊢ NN p (SI p (cj s)) * ↑(vj p (cj s) ^ f) * EE p k (t - sj p (cj s)) (i + vj p (cj s)) * ((Ev fun d => F (s, bits (vj p (cj s)) (shape d p (SI p (cj s))))) / ↑(vj p (cj s) ^ f)) = NN p (SI p (cj s)) * (EE p k (t - sj p (cj s)) (i + vj p (cj s)) * Ev fun d => F (s, bits (vj p (cj s)) (shape d p (SI p (cj s))))) -/ field_simp

end P
end
end

section -- P.Clu

noncomputable section
namespace P
open Finset Function
open scoped Classical
set_option autoImplicit false
set_option maxHeartbeats 400000
attribute [local irreducible] Ex Finset.sum Finset.prod Problem.box
open Numerics Chance Filter Topology
structure Cs where (X : ℕ → Site) (O : ℕ → Prop) (v : ℕ) (lo hi : Site)
variable {p j c i k t s : ℕ} {b : Bq} {σ : Cs}
def Cs.nx (σ : Cs) (p i : ℕ) (b : Bq) (c : ℕ) : Cs := let z := σ.X i - Cl p b.1 c
  ⟨fun v => if v < i then σ.X v else z + Cl p b.1 (min (v - i) 63), fun v => if v < i then σ.O v else min (v - i) 63 ∈ b.2, i + vj p b.1, σ.lo ⊓ z, σ.hi ⊔ (z + Ext p b.1)⟩
def KO (p : ℕ) (F : Cs → ℝ) (σ : Cs) : ℝ := ∑ i ∈ range σ.v, ∑ b ∈ BS p, wb p b * ∑ c ∈ b.2, ind (σ.O i ∧ Av p σ.X σ.O i b c) * F (σ.nx p i b c)
def cs0 : Cs := ⟨0, ⊥, 0, 0, 0⟩
def CK (p k : ℕ) (F : Cs → ℝ) : ℝ := ∑ b ∈ BS p, wb p b * (KO p)^[k] F (cs0.nx p 0 b 0)
def Ser (p : ℕ) (F : Cs → ℝ) : ℝ := ∑ k ∈ range (KX p), (-1) ^ k / (k + 1) * CK p k F
def Er (p : ℕ) : ℝ := E0 p (KX p) 0 / (KX p + 1)
def Cs.G0 (σ : Cs) : Prop := ∀ v i, σ.lo i ≤ σ.X v i ∧ σ.X v i ≤ σ.hi i
def Cs.G (σ : Cs) : Prop := σ.G0 ∧ σ.lo < σ.hi
def Cs.T (σ : Cs) (x y : Site) := Icc (x - σ.lo) (y - σ.hi)
def Cs.sz (σ : Cs) : ℤ := ∑ i, (σ.hi - σ.lo) i
def NFt (p : ℕ) (σ : Cs) : ℝ := ind ¬Ft p (σ.hi - σ.lo)
lemma cs0_G : cs0.G0 := by simp [Cs.G0, cs0]
def CS1 (p : ℕ) (σ : Cs) (R : ℕ → Cs → Draw → ℝ) (w : ℕ × Finset ℕ) (d : Draw) : ℝ :=
  ind (cr w.1 ∈ w.2) * (ind (σ.O (ci w.1) ∧ Av p σ.X σ.O (ci w.1) ⟨cj w.1, w.2⟩ (cr w.1)) * R w.1 (σ.nx p (ci w.1) ⟨cj w.1, w.2⟩ (cr w.1)) d)
def CR (p : ℕ) : ℕ → ℕ → ℕ → Cs → Draw → ℝ
  | 0, _, _, σ => fun _ => NFt p σ
  | m + 1, j, s, σ => fun d => CS1 p σ (CR p m (j + 1)) (wm p (nbox · p m s) (part d (j + 1))) d
lemma bits_sub (n M) : bits n M ⊆ range n := filter_subset ..
variable [Hyp] [p2 : Fact (p < 2)]
lemma Cs.G0.nx (h : σ.G0) (l : b.1 < ND p) (i c) : (σ.nx p i b c).G ∧ (σ.nx p i b c).sz ≤ σ.sz + sj p b.1 := by
  refine ⟨⟨fun v a => ?_, inf_le_right.trans_lt (lt_sup_of_lt_right (lt_add_of_pos_right _ (Ext_pos l)))⟩, ?_⟩
  --> v : ℕ;  a : Fin 3
  --> ⊢ (σ.nx p i b c).lo a ≤ (σ.nx p i b c).X v a ∧ (σ.nx p i b c).X v a ≤ (σ.nx p i b c).hi a
  · have := h v a; have := Cl_le l (min (v - i) 63) a; simp only [Cs.nx]; /-> this✝ : σ.lo a ≤ σ.X v a ∧ σ.X v a ≤ σ.hi a;  this : 0 ≤ Cl p b.fst (min (v - i) 63) a ∧ Cl p b.fst (min (v - i) 63) a ≤ Ext p b.fst a ∧ Ext p b.fst a ≤ 15  ⊢ (σ.lo ⊓ (σ.X i - Cl p b.fst c)) a ≤ (if v < i then σ.X v else σ.X i - Cl p b.fst c + Cl p b.fst (min (v - i) 63)) a ∧ (if v < i then σ.X v else σ.X i - Cl p b.fst c + Cl p b.fst (min (v - i) 63)) a ≤ (σ.hi ⊔ (σ.X i - Cl p b.fst c + Ext p b.fst)) a -/ split_ifs <;> simp <;> omega
  --> ⊢ (σ.nx p i b c).sz ≤ σ.sz + ↑(sj p b.fst)
  rw [show sj p b.1 = ∑ a, Ext p b.1 a by simp [sj, Ext, Fin.sum_univ_three], sz, sz, ← sum_add_distrib]
  --> ⊢ ∑ i_1, ((σ.nx p i b c).hi - (σ.nx p i b c).lo) i_1 ≤ ∑ x, ((σ.hi - σ.lo) x + Ext p b.fst x)
  exact sum_le_sum fun a _ => by have := h i a; have := Cl_le l c a; simp [Cs.nx]; /-> a : Fin 3;  x✝ : a ∈ univ;  this✝ : σ.lo a ≤ σ.X i a ∧ σ.X i a ≤ σ.hi a;  this : 0 ≤ Cl p b.fst c a ∧ Cl p b.fst c a ≤ Ext p b.fst a ∧ Ext p b.fst a ≤ 15  ⊢ σ.hi a ≤ σ.hi a - σ.lo a + Ext p b.fst a + min (σ.lo a) (σ.X i a - Cl p b.fst c a) ∧ σ.X i a - Cl p b.fst c a + Ext p b.fst a ≤ σ.hi a - σ.lo a + Ext p b.fst a + min (σ.lo a) (σ.X i a - Cl p b.fst c a) -/ omega
lemma CK_rep (k) : ∃ (ι : Type) (s : Finset ι) (ν : ι → ℝ) (σ : ι → Cs), (∀ i ∈ s, 0 ≤ ν i ∧ (σ i).G) ∧ ∀ F, CK p k F = ∑ i ∈ s, ν i * F (σ i) := by
  induction k with
  --> ⊢ ∃ ι s ν σ, (∀ i ∈ s, 0 ≤ ν i ∧ (σ i).G) ∧ ∀ (F : Cs → ℝ), CK p 0 F = ∑ i ∈ s, ν i * F (σ i)
  | zero => exact ⟨_, BS p, wb p, _, fun b m => ⟨wb0 _, (cs0_G.nx (mem_BS.1 m).1 0 0).1⟩, fun _ => rfl⟩
  | succ k ih =>
    --> ih : ∃ ι s ν σ, (∀ i ∈ s, 0 ≤ ν i ∧ (σ i).G) ∧ ∀ (F : Cs → ℝ), CK p k F = ∑ i ∈ s, ν i * F (σ i)
    --> ⊢ ∃ ι s ν σ, (∀ i ∈ s, 0 ≤ ν i ∧ (σ i).G) ∧ ∀ (F : Cs → ℝ), CK p (k + 1) F = ∑ i ∈ s, ν i * F (σ i)
    obtain ⟨_, s, ν, σ, a, e⟩ := ih
    --> w✝ : Type;  s : Finset w✝;  ν : w✝ → ℝ;  σ : w✝ → Cs;  a : ∀ i ∈ s, 0 ≤ ν i ∧ (σ i).G
    --> e : ∀ (F : Cs → ℝ), CK p k F = ∑ i ∈ s, ν i * F (σ i)
    refine ⟨_, s.sigma fun n => (range (σ n).v).sigma fun _ => (BS p).sigma (·.2), fun ⟨n, i, b, c⟩ => ν n * wb p b * ind ((σ n).O i ∧ Av p (σ n).X (σ n).O i b c),
      fun ⟨n, i, b, c⟩ => (σ n).nx p i b c, fun ⟨n, i, b, c⟩ m => ?_, fun F => (e (KO p F)).trans (by simp only [KO, mul_sum, sum_sigma, mul_assoc])⟩
    --> x✝ : (_ : w✝) × (_ : ℕ) × (_ : Bq) × ℕ;  n : w✝;  i : ℕ;  b : Bq;  c : ℕ
    --> m : ⟨n, ⟨i, ⟨b, c⟩⟩⟩ ∈ s.sigma fun n => (range (σ n).v).sigma fun x => (BS p).sigma fun x => x.snd
    --> ⊢ 0 ≤ (fun x => match x with | ⟨n, ⟨i, ⟨b, c⟩⟩⟩ => ν n * wb p b * ind ((σ n).O i ∧ Av p (σ n).X (σ n).O i b c)) ⟨n, ⟨i, ⟨b, c⟩⟩⟩ ∧ ((fun x => match x with | ⟨n, ⟨i, ⟨b, c⟩⟩⟩ => (σ n).nx p i b c) ⟨n, ⟨i, ⟨b, c⟩⟩⟩).G
    simp only [mem_sigma] at m
    --> m : n ∈ s ∧ i ∈ range (σ n).v ∧ b ∈ BS p ∧ c ∈ b.snd
    exact ⟨mul_nonneg (mul_nonneg (a n m.1).1 (wb0 _)) (by simp), ((a n m.1).2.1.nx (mem_BS.1 m.2.2.1).1 _ _).1⟩
lemma CK_le : CK p (KX p) 1 ≤ E0 p (KX p) 0 := by
  have this (k) (σ : Cs) (l : σ.v + 63 * k ≤ 63 * KX p + 63) : (KO p)^[k] 1 σ ≤ EE p k 0 σ.v := by
    induction k generalizing σ with
    --> l : σ.v + 63 * 0 ≤ 63 * KX p + 63  ⊢ (KO p)^[0] 1 σ ≤ EE p 0 0 σ.v
    | zero => simp
    | succ k ih =>
      --> ih : ∀ (σ : Cs), σ.v + 63 * k ≤ 63 * KX p + 63 → (KO p)^[k] 1 σ ≤ EE p k 0 σ.v
      --> l : σ.v + 63 * (k + 1) ≤ 63 * KX p + 63  ⊢ (KO p)^[k + 1] 1 σ ≤ EE p (k + 1) 0 σ.v
      rw [iterate_succ_apply', EE_eq (by omega)]; refine sum_le_sum fun i a => sum_wb1 _ fun b m c => ?_
      --> i : ℕ;  a : i ∈ range σ.v;  b : Bq;  m : b ∈ BS p;  c : ℕ
      --> ⊢ ind (σ.O i ∧ Av p σ.X σ.O i b c) * (KO p)^[k] 1 (σ.nx p i b c) ≤ EE p k 0 (i + vj p b.fst)
      grw [ih _ (by have := vj_lt (mem_BS.1 m).1; simp [Cs.nx] at a ⊢; omega)]; /-> ⊢ ind (σ.O i ∧ Av p σ.X σ.O i b c) * EE p k 0 (σ.nx p i b c).v ≤ EE p k 0 (i + vj p b.fst) -/ exact mul_le_of_le_one_left (EE0 ..) (by simp)
  exact sum_wb _ fun b m => (this _ _ (by have := vj_lt (mem_BS.1 m).1; simp [Cs.nx]; omega)).trans (by simp [Cs.nx])
def FT1 (x y : Site) (g : Finset Site → ℝ) (σ : Cs) : ℝ := ∑ z ∈ σ.T x y, g (Icc x y \ occ σ.X σ.O z σ.v)
lemma FT1_nx {x y g} (m : b ∈ BS p) : FT1 x y g (σ.nx p i b c) = ∑ z ∈ σ.T x y, let B := plc p b (z + (σ.X i - Cl p b.1 c)); ind (B ⊆ Icc x y) * g ((Icc x y \ occ σ.X σ.O z i) \ B) := by
  rw [sum_ind]; simp only [FT1, Cs.nx]; generalize σ.X i - _ = w
  --> w : Site  ⊢ (long)
  refine sum_congr (Finset.ext fun z => ?_) fun z _ => ?_
  --> z : Site
  --> ⊢ z ∈ { X := fun v => if v < i then σ.X v else w + Cl p b.fst (min (v - i) 63), O := fun v => if v < i then σ.O v else min (v - i) 63 ∈ b.snd, v := i + vj p b.fst, lo := σ.lo ⊓ w, hi := σ.hi ⊔ (w + Ext p b.fst) }.T x y ↔ z ∈ {i ∈ σ.T x y | plc p b (i + w) ⊆ Icc x y}
  · simp only [mem_filter, (plc_bb m _).sub, Cs.T, mem_Ic, Pi.le_def, ← forall_and]; /-> ⊢ (∀ (i : Fin 3), (x - σ.lo ⊓ w) i ≤ z i ∧ z i ≤ (y - σ.hi ⊔ (w + Ext p b.fst)) i) ↔ ∀ (x_1 : Fin 3), ((x - σ.lo) x_1 ≤ z x_1 ∧ z x_1 ≤ (y - σ.hi) x_1) ∧ x x_1 ≤ (z + w) x_1 ∧ (z + w + Ext p b.fst) x_1 ≤ y x_1 -/ exact forall_congr' fun _ => by simp; /-> x✝ : Fin 3  ⊢ x x✝ ≤ z x✝ + min (σ.lo x✝) (w x✝) ∧ z x✝ ≤ y x✝ - max (σ.hi x✝) (w x✝ + Ext p b.fst x✝) ↔ (x x✝ ≤ z x✝ + σ.lo x✝ ∧ z x✝ ≤ y x✝ - σ.hi x✝) ∧ x x✝ ≤ z x✝ + w x✝ ∧ z x✝ + w x✝ + Ext p b.fst x✝ ≤ y x✝ -/ omega
  --> z : Site;  x✝ : z ∈ {i ∈ σ.T x y | plc p b (i + w) ⊆ Icc x y}
  --> ⊢ g (Icc x y \ occ (fun v => if v < i then σ.X v else w + Cl p b.fst (min (v - i) 63)) (fun v => if v < i then σ.O v else min (v - i) 63 ∈ b.snd) z (i + vj p b.fst)) = g ((Icc x y \ occ σ.X σ.O z i) \ plc p b (z + w))
  rw [sdiff_sdiff_left]; congr 2; ext u; rw [mem_BS] at m
  --> m : b.fst < ND p ∧ b.snd ⊆ range (vj p b.fst) ∧ Spans (SI p b.fst) b.snd;  u : Site
  --> ⊢ u ∈ … ↔ u ∈ occ σ.X σ.O z i ⊔ plc p b (z + w)
  have this (c) (h : c < vj p b.1) : min c 63 = c := by have := vj_lt m.1; /-> this : 0 < vj p b.fst ∧ vj p b.fst < 64 -/ omega
  simp [occ, plc, add_assoc]; refine ⟨by grind, ?_⟩
  --> ⊢ ((∃ a, (a < i ∧ σ.O a) ∧ z + σ.X a = u) ∨ ∃ a ∈ b.snd, z + (w + Cl p b.fst a) = u) → ∃ a, (a < i + vj p b.fst ∧ if a < i then σ.O a else min (a - i) 63 ∈ b.snd) ∧ (z + if a < i then σ.X a else w + Cl p b.fst (min (a - i) 63)) = u
  rintro (⟨v, h⟩ | ⟨v, h⟩); use v; grind; use i + v; /-> v : ℕ;  h : v ∈ b.snd ∧ z + (w + Cl p b.fst v) = u  ⊢ (i + v < i + vj p b.fst ∧ if i + v < i then σ.O (i + v) else min (i + v - i) 63 ∈ b.snd) ∧ (z + if i + v < i then σ.X (i + v) else w + Cl p b.fst (min (i + v - i) 63)) = u -/ simp [this, h, mem_range.1 (m.2.1 h.1)]
lemma KS (h : σ.G0) (x y t) : FT1 x y (Xi (t * uF p ·)) σ = #(σ.T x y) * Xi (t * uF p ·) (Icc x y) - KO p (FT1 x y (Xi (t * uF p ·))) σ * t := by
  have this (x H) : Xi (t * uF p ·) H = Xi (t * uF p ·) (H \ {x}) + cnv (at_ x (uF p)) (Xi (t * uF p ·)) H * t := by
    rw [Xi_rec _ x, mul_comm, cnv_at, cnv_at, mul_sum]; /-> ⊢ Xi (fun x => t * uF p x) (H \ {x}) + ∑ A ∈ H.powerset with x ∈ A, t * uF p A * Xi (fun x => t * uF p x) (H \ A) = Xi (fun x => t * uF p x) (H \ {x}) + ∑ i ∈ H.powerset with x ∈ i, t * (uF p i * Xi (fun x => t * uF p x) (H \ i)) -/ simp only [mul_assoc]
  generalize Xi (t * uF p ·) = g at *
  --> g : Finset Site → ℝ
  --> this : ∀ (x : Site) (H : Finset Site), g H = g (H \ {x}) + cnv (at_ x (uF p)) g H * t
  --> ⊢ FT1 x y g σ = ↑(#(σ.T x y)) * g (Icc x y) - KO p (FT1 x y g) σ * t
  simp +contextual only [KO, FT1_nx]; simp only [mul_sum, sum_comm (t := σ.T x y)]
  --> ⊢ FT1 x y g σ = ↑(#(σ.T x y)) * g (Icc x y) - (∑ y_1 ∈ σ.T x y, ∑ x_1 ∈ range σ.v, ∑ x_2 ∈ BS p, ∑ i ∈ x_2.snd, wb p x_2 * (ind (σ.O x_1 ∧ Av p σ.X σ.O x_1 x_2 i) * (ind (plc p x_2 (y_1 + (σ.X x_1 - Cl p x_2.fst i)) ⊆ Icc x y) * g ((Icc x y \ occ σ.X σ.O y_1 x_1) \ plc p x_2 (y_1 + (σ.X x_1 - Cl p x_2.fst i)))))) * t
  rw [FT1, ← nsmul_eq_mul, ← sum_const, sum_mul, ← sum_sub_distrib]; congr! 1 with z m
  --> z : Site;  m : z ∈ σ.T x y
  --> ⊢ g (Icc x y \ occ σ.X σ.O z σ.v) = g (Icc x y) - (∑ x_1 ∈ range σ.v, ∑ x_2 ∈ BS p, ∑ i ∈ x_2.snd, wb p x_2 * (… * (ind (plc p x_2 (z + (σ.X x_1 - Cl p x_2.fst i)) ⊆ Icc x y) * g ((Icc x y \ occ σ.X σ.O z x_1) \ plc p x_2 (z + (σ.X x_1 - Cl p x_2.fst i)))))) * t
  induction σ.v with
  --> ⊢ g (Icc x y \ occ σ.X σ.O z 0) = g (Icc x y) - (∑ x_1 ∈ range 0, …) * t
  | zero => simp [occ]
  | succ i ih =>
    --> i : ℕ
    --> ih : g (Icc x y \ occ σ.X σ.O z i) = g (Icc x y) - (∑ x_1 ∈ range i, ∑ x_2 ∈ BS p, ∑ i ∈ x_2.snd, wb p x_2 * (ind (σ.O x_1 ∧ Av p σ.X σ.O x_1 x_2 i) * (ind (plc p x_2 (z + (σ.X x_1 - Cl p x_2.fst i)) ⊆ Icc x y) * g ((Icc x y \ occ σ.X σ.O z x_1) \ plc p x_2 (z + (σ.X x_1 - Cl p x_2.fst i)))))) * t
    --> ⊢ g (Icc x y \ occ σ.X σ.O z (i + 1)) = g (Icc x y) - (∑ x_1 ∈ range (i + 1), …) * t
    rw [sum_range_succ, add_mul, ← sub_sub, ← ih, occ, range_add_one, filter_insert]
    --> ⊢ g (Icc x y \ image (fun x => z + σ.X x) (if σ.O i then insert i ({v ∈ range i | σ.O v}) else {v ∈ range i | σ.O v})) = g (Icc x y \ occ σ.X σ.O z i) - (∑ x_1 ∈ BS p, ∑ i_1 ∈ x_1.snd, wb p x_1 * (ind (σ.O i ∧ Av p σ.X σ.O i x_1 i_1) * (ind (plc p x_1 (z + (σ.X i - Cl p x_1.fst i_1)) ⊆ Icc x y) * g ((Icc x y \ occ σ.X σ.O z i) \ plc p x_1 (z + (σ.X i - Cl p x_1.fst i_1)))))) * t
    split_ifs with o; swap; /-> o : ¬σ.O i  ⊢ g (Icc x y \ image (fun x => z + σ.X x) ({v ∈ range i | σ.O v})) = … -/ simp [o, occ]
    --> o : σ.O i  ⊢ g (Icc x y \ image (fun x => z + σ.X x) (insert i ({v ∈ range i | σ.O v}))) = …
    rw [image_insert, sdiff_insert, ← occ, this (z + σ.X i) (_ \ _), sdiff_singleton_eq_erase, site_law]
    --> ⊢ g ((Icc x y \ occ σ.X σ.O z i).erase (z + σ.X i)) = g ((Icc x y \ occ σ.X σ.O z i).erase (z + σ.X i)) + (∑ b ∈ BS p, wb p b * ∑ c ∈ b.snd, ind (plc p b (z + σ.X i - Cl p b.fst c) ⊆ Icc x y \ occ σ.X σ.O z i) * g ((Icc x y \ occ σ.X σ.O z i) \ plc p b (z + σ.X i - Cl p b.fst c))) * t - …
    simp only [o, true_and, Av_iff z, subset_sdiff.trans and_comm, ind_and, add_sub_assoc z, mul_sum, mul_assoc, add_sub_cancel_right]
lemma Ser_box (x y) : |Real.log (Xi (uF p) (Icc x y)) - Ser p (fun σ => #(σ.T x y))| ≤ #(Icc x y) * Er p := by
  have u0 {t : ℝ} (h : 0 ≤ t) (B) := mul_nonneg h (uF0 (p := p) B)
  --> u0 : ∀ {t : ℝ}, 0 ≤ t → ∀ (B : Finset Site), 0 ≤ t * uF p B
  have D (k : ℕ) (t : ℝ) : HasDerivAt (· ^ (k + 1) / (k + 1 : ℝ)) (t ^ k) t := ((hasDerivAt_pow _ t).div_const _).congr_deriv (by simp; /-> k : ℕ;  t : ℝ  ⊢ (↑k + 1) * t ^ k / (↑k + 1) = t ^ k -/ field_simp)
  have d (t h) := ((Xi_deriv (u := uF p) (by simp [uF, Model.w]) (Icc x y) t).log (Xi0 (u0 h) _).ne').fun_sub
    (.fun_sum fun k (_ : k ∈ range (KX p)) => ((D k t).const_mul ((-1) ^ k)).mul_const (CK p k (fun σ => #(σ.T x y))))
  --> d : ∀ (t : ℝ), 0 ≤ t → HasDerivAt (fun i => Real.log (Xi (fun x => i * uF p x) (Icc x y)) - ∑ i_1 ∈ range (KX p), (-1) ^ i_1 * (i ^ (i_1 + 1) / (↑i_1 + 1)) * CK p i_1 fun σ => ↑(#(σ.T x y))) (cnv (uF p) (Xi fun x => t * uF p x) (Icc x y) / Xi (fun x => t * uF p x) (Icc x y) - ∑ i ∈ range (KX p), (-1) ^ i * t ^ i * CK p i fun σ => ↑(#(σ.T x y))) t
  have := image_norm_le_of_norm_deriv_right_le_deriv_boundary (b := 1) (fun t m => (d t m.1).continuousAt.continuousWithinAt) (fun t m => (d t m.1).hasDerivWithinAt)
    ?_ (fun t => ((D (KX p) t).const_mul (E0 p (KX p) 0)).const_mul (#(Icc x y) : ℝ)) (fun t m => ?_) (x := 1) (by simp)
  --> this : ‖Real.log (Xi (fun x => 1 * uF p x) (Icc x y)) - ∑ i ∈ range (KX p), (-1) ^ i * (1 ^ (i + 1) / (↑i + 1)) * CK p i fun σ => ↑(#(σ.T x y))‖ ≤ ↑(#(Icc x y)) * (E0 p (KX p) 0 * (1 ^ (KX p + 1) / (↑(KX p) + 1)))
  · simpa [Ser, Er, div_eq_mul_inv] using this
  --> ⊢ ‖Real.log (Xi (fun x => 0 * uF p x) (Icc x y)) - ∑ i ∈ range (KX p), (-1) ^ i * (0 ^ (i + 1) / (↑i + 1)) * CK p i fun σ => ↑(#(σ.T x y))‖ ≤ ↑(#(Icc x y)) * (E0 p (KX p) 0 * (0 ^ (KX p + 1) / (↑(KX p) + 1)))
  · have this (H : Finset Site) : Xi (fun _ => 0) H = 1 := by
      induction H using site_ind with | _ H ih
      --> ih : ∀ x ∈ H, ∀ (A : Finset Site), x ∈ A → Xi (fun x => 0) (H \ A) = 1
      obtain rfl | ⟨x, m⟩ := H.eq_empty_or_nonempty; simp; /-> d : ∀ (t : ℝ), 0 ≤ t → HasDerivAt (fun i => Real.log (Xi (fun x => i * uF p x) (Icc x✝ y)) - ∑ i_1 ∈ range (KX p), … * CK p i_1 fun σ => ↑(#(σ.T x✝ y))) (cnv (uF p) (Xi fun x => t * uF p x) (Icc x✝ y) / Xi (fun x => t * uF p x) (Icc x✝ y) - ∑ i ∈ range (KX p), (-1) ^ i * t ^ i * CK p i fun σ => ↑(#(σ.T x✝ y))) t;  m : x ∈ H -/ simp [Xi_rec _ x H, cnv_at, ih x m]
    --> this : ∀ (H : Finset Site), Xi (fun x => 0) H = 1
    simp [this]
  --> t : ℝ;  m : t ∈ Set.Ico 0 1
  --> ⊢ ‖cnv (uF p) (Xi fun x => t * uF p x) (Icc x y) / Xi (fun x => t * uF p x) (Icc x y) - ∑ i ∈ range (KX p), (-1) ^ i * t ^ i * CK p i fun σ => ↑(#(σ.T x y))‖ ≤ ↑(#(Icc x y)) * (E0 p (KX p) 0 * t ^ KX p)
  have X := Xi0 (u0 m.1); have S := Xi_sub (u0 m.1); have K (σ h) := KS (p := p) (σ := σ) h x y t
  --> X : ∀ (H : Finset Site), 0 < Xi (fun A => t * uF p A) H
  --> S : ∀ (H A : Finset Site), Xi (fun A => t * uF p A) (H \ A) ≤ Xi (fun A => t * uF p A) H
  --> K : ∀ (σ : Cs), σ.G0 → FT1 x y (Xi fun x => t * uF p x) σ = ↑(#(σ.T x y)) * Xi (fun x => t * uF p x) (Icc x y) - KO p (FT1 x y (Xi fun x => t * uF p x)) σ * t
  generalize Xi (t * uF p ·) = g at X S K
  --> g : Finset Site → ℝ;  X : ∀ (H : Finset Site), 0 < g H;  S : ∀ (H A : Finset Site), g (H \ A) ≤ g H
  --> K : ∀ (σ : Cs), σ.G0 → FT1 x y g σ = ↑(#(σ.T x y)) * g (Icc x y) - KO p (FT1 x y g) σ * t
  --> ⊢ ‖cnv (uF p) g (Icc x y) / g (Icc x y) - …‖ ≤ …
  have this (n) : cnv (uF p) g (Icc x y) / g (Icc x y) - ∑ k ∈ range n, (-1) ^ k * t ^ k * CK p k (fun σ => #(σ.T x y)) = (-1) ^ n * CK p n (FT1 x y g · / g (Icc x y)) * t ^ n := by
    induction n with
    | zero =>
      --> ⊢ (… - ∑ k ∈ range 0, …) = ((-1) ^ 0 * CK p 0 …) * t ^ 0
      rw [cnv, ← box_law (fun _ => cs0.T x y) _ fun b m z s _ => by
        --> b : Bq;  m : b ∈ BS p;  z : Site;  s : plc p b z ⊆ Icc x y;  x✝ : g (Icc x y \ plc p b z) ≠ 0
        --> ⊢ z ∈ cs0.T x y
        rw [(plc_bb m z).sub] at s; simp [cs0, Cs.T, s, le_of_add_le_of_nonneg_left s.2 (Ext_pos (mem_BS.1 m).1).le], sum_div]
      --> ⊢ (∑ i ∈ BS p, (wb p i * ∑ z ∈ cs0.T x y, ind (plc p i z ⊆ Icc x y) * g (Icc x y \ plc p i z)) / g (Icc x y) - …) = …
      simp +contextual [CK, FT1_nx, occ, mul_div_assoc, show cs0.X = 0 from rfl]
    | succ n ih =>
      --> ih : (cnv (uF p) g (Icc x y) / g (Icc x y) - ∑ k ∈ range n, (-1) ^ k * t ^ k * CK p k fun σ => ↑(#(σ.T x y))) = ((-1) ^ n * CK p n fun x_1 => FT1 x y g x_1 / g (Icc x y)) * t ^ n
      --> ⊢ (… - ∑ k ∈ range (n + 1), …) = ((-1) ^ (n + 1) * CK p (n + 1) …) * t ^ (n + 1)
      obtain ⟨_, s, ν, σ, a, e⟩ := CK_rep (p := p) n
      --> w✝ : Type;  s : Finset w✝;  ν : w✝ → ℝ;  σ : w✝ → Cs;  a : ∀ i ∈ s, 0 ≤ ν i ∧ (σ i).G
      --> e : ∀ (F : Cs → ℝ), CK p n F = ∑ i ∈ s, ν i * F (σ i)
      rw [sum_range_succ, ← sub_sub, ih, show CK p (n + 1) _ = _ from e (KO p _), e, e]
      --> ⊢ ((-1) ^ n * ∑ i ∈ s, ν i * (FT1 x y g (σ i) / g (Icc x y))) * t ^ n - (-1) ^ n * t ^ n * ∑ i ∈ s, ν i * ↑(#((σ i).T x y)) = ((-1) ^ (n + 1) * ∑ i ∈ s, ν i * KO p (fun x_1 => FT1 x y g x_1 / g (Icc x y)) (σ i)) * t ^ (n + 1)
      simp only [mul_sum, sum_mul, ← sum_sub_distrib]; congr! 1 with i m
      --> i : w✝;  m : i ∈ s
      --> ⊢ (-1) ^ n * (ν i * (FT1 x y g (σ i) / g (Icc x y))) * t ^ n - (-1) ^ n * t ^ n * (ν i * ↑(#((σ i).T x y))) = (-1) ^ (n + 1) * (ν i * …) * t ^ (n + 1)
      simp only [K _ (a i m).2.1, KO, ← mul_div_assoc, ← sum_div]; have := X (Icc x y); rw [mul_sub, mul_sub, sub_div]; ring_nf; /-> this : 0 < g (Icc x y)  ⊢ (long) -/ simp [mul_assoc, mul_left_comm (g _), this.ne']
  obtain ⟨_, s, ν, σ, a, e⟩ := CK_rep (p := p) (KX p)
  --> w✝ : Type;  s : Finset w✝;  ν : w✝ → ℝ;  σ : w✝ → Cs;  a : ∀ i ∈ s, 0 ≤ ν i ∧ (σ i).G
  --> e : ∀ (F : Cs → ℝ), CK p (KX p) F = ∑ i ∈ s, ν i * F (σ i)
  have t0 := m.1
  --> t0 : 0 ≤ t
  simp [this, ← mul_assoc, abs_of_nonneg t0]; gcongr
  --> ⊢ |CK p (KX p) fun x_1 => FT1 x y g x_1 / g (Icc x y)| ≤ ↑(#(Icc x y)) * E0 p (KX p) 0
  grw [← CK_le, e, e, abs_sum_le_sum_abs, mul_sum]; gcongr with i m
  --> i : w✝;  m : i ∈ s  ⊢ |ν i * (FT1 x y g (σ i) / g (Icc x y))| ≤ ↑(#(Icc x y)) * (ν i * 1 (σ i))
  have := X (Icc x y); have := (a i m).1
  --> this✝ : 0 < g (Icc x y);  this : 0 ≤ ν i
  rw [abs_of_nonneg (mul_nonneg this (div_nonneg (a := FT1 ..) (sum_nonneg fun _ _ => (X _).le) (X _).le))]
  --> ⊢ ν i * (FT1 x y g (σ i) / g (Icc x y)) ≤ ↑(#(Icc x y)) * (ν i * 1 (σ i))
  grw [FT1, sum_le_sum fun _ _ => S .., sum_const, nsmul_eq_mul, card_le_card_of_injOn (t := Icc x y) _ (fun z k => ?_) (add_left_injective ((σ i).X 0)).injOn]
  --> ⊢ ν i * (↑(#(Icc x y)) * g (Icc x y) / g (Icc x y)) ≤ ↑(#(Icc x y)) * (ν i * 1 (σ i))
  · field_simp; /-> ⊢ ν i * ↑(#(Icc x y)) ≤ ν i * ↑(#(Icc x y)) * 1 (σ i) -/ simp
  --> z : Site;  k : z ∈ ↑((σ i).T x y)  ⊢ z + (σ i).X 0 ∈ ↑(Icc x y)
  exact mem_Ic.2 fun j => by have := (a i m).2.1 0 j; have := mem_Ic.1 k j; simp at this ⊢; /-> j : Fin 3;  this✝ : (σ i).lo j ≤ (σ i).X 0 j ∧ (σ i).X 0 j ≤ (σ i).hi j;  this : x j ≤ z j + (σ i).lo j ∧ z j ≤ y j - (σ i).hi j  ⊢ x j ≤ z j + (σ i).X 0 j ∧ z j + (σ i).X 0 j ≤ y j -/ omega
lemma lim3 (a b : ℝ) : Tendsto (fun n : ℕ => (a + 2 * n) / (b + 2 * n)) atTop (𝓝 1) := by simpa using tendsto_add_mul_div_add_mul_atTop_nhds a b 2 two_ne_zero
lemma bulk : ∃ a, Tendsto a atTop (𝓝 (Ser p 1)) ∧ ∀ n, |Real.log (Xi (uF p) (bx n)) - #(bx n) * a n| ≤ #(bx n) * Er p := by
  refine ⟨fun n => Ser p (fun σ => #(σ.T (-n) n)) / #(bx n), ?_, fun n => ?_⟩; swap
  --> n : ℕ
  --> ⊢ |Real.log (Xi (uF p) (bx n)) - ↑(#(bx n)) * (fun n => (Ser p fun σ => ↑(#(σ.T (-↑n) ↑n))) / ↑(#(bx n))) n| ≤ ↑(#(bx n)) * Er p
  · rw [mul_div_cancel₀ _ (by rw [card_bx]; positivity), show bx n = Icc (-n : Site) n from Finset.ext fun _ => mem_bx.trans mem_Ic.symm]; /-> ⊢ |Real.log (Xi (uF p) (Icc (-↑n) ↑n)) - Ser p fun σ => ↑(#(σ.T (-↑n) ↑n))| ≤ ↑(#(Icc (-↑n) ↑n)) * Er p -/ exact Ser_box ..
  --> ⊢ Tendsto (fun n => (Ser p fun σ => ↑(#(σ.T (-↑n) ↑n))) / ↑(#(bx n))) atTop (𝓝 (Ser p 1))
  simp only [Ser, sum_div, mul_div_assoc]; refine tendsto_finset_sum _ fun k _ => .const_mul _ ?_
  --> k : ℕ;  x✝ : k ∈ range (KX p)
  --> ⊢ Tendsto (fun n => (CK p k fun σ => ↑(#(σ.T (-↑n) ↑n))) / ↑(#(bx n))) atTop (𝓝 (CK p k 1))
  obtain ⟨_, s, ν, σ, -, e⟩ := CK_rep (p := p) k
  --> w✝ : Type;  s : Finset w✝;  ν : w✝ → ℝ;  σ : w✝ → Cs
  --> e : ∀ (F : Cs → ℝ), CK p k F = ∑ i ∈ s, ν i * F (σ i)
  simp only [e, sum_div, mul_div_assoc]; refine tendsto_finset_sum _ fun k _ => .const_mul _ ?_
  --> x✝¹ : k✝ ∈ range (KX p);  e : ∀ (F : Cs → ℝ), CK p k✝ F = ∑ i ∈ s, ν i * F (σ i);  k : w✝;  x✝ : k ∈ s
  --> ⊢ Tendsto (fun n => ↑(#((σ k).T (-↑n) ↑n)) / ↑(#(bx n))) atTop (𝓝 (1 (σ k)))
  convert tendsto_finset_prod univ fun i _ => (lim3 (1 + (σ k).lo i - (σ k).hi i) 1).max (tendsto_const_nhds (x := 0)) with n; swap; /-> ⊢ 1 (σ k) = ∏ c, max 1 0 -/ simp
  --> n : ℕ
  --> ⊢ ↑(#((σ k).T (-↑n) ↑n)) / ↑(#(bx n)) = ∏ c, max ((1 + ↑((σ k).lo c) - ↑((σ k).hi c) + 2 * ↑n) / (1 + 2 * ↑n)) 0
  rw [Cs.T, Pi.card_Icc, card_bx, ← Fin.prod_const, Nat.cast_prod, Nat.cast_prod, ← prod_div_distrib]; congr! 1
  --> x✝ : Fin 3;  a✝ : x✝ ∈ univ
  --> ⊢ ↑(#(Icc ((-↑n - (σ k).lo) x✝) ((↑n - (σ k).hi) x✝))) / ↑(2 * n + 1) = max ((1 + ↑((σ k).lo x✝) - ↑((σ k).hi x✝) + 2 * ↑n) / (1 + 2 * ↑n)) 0
  rw [Int.card_Icc, ← Int.cast_natCast, Int.toNat_eq_max, Int.cast_max, ← max_div_div_right (by positivity)]; simp; /-> ⊢ max ((↑n - ↑((σ k).hi x✝) + 1 - (-↑n - ↑((σ k).lo x✝))) / (2 * ↑n + 1)) 0 = … -/ ring_nf
lemma Ser_fit : ∑ j ∈ range (ND p), CF p j * Ser p (fun σ => #(σ.T 0 (Ext p j))) = Ser p 1 - Ser p (NFt p) := by
  simp only [Ser, mul_sum, ← sum_sub_distrib]; rw [sum_comm]; congr! 1 with k
  --> k : ℕ;  a✝ : k ∈ range (KX p)
  --> ⊢ ∑ x ∈ range (ND p), CF p x * ((-1) ^ k / (↑k + 1) * CK p k fun σ => ↑(#(σ.T 0 (Ext p x)))) = (-1) ^ k / (↑k + 1) * CK p k 1 - (-1) ^ k / (↑k + 1) * CK p k (NFt p)
  obtain ⟨_, s, ν, σ, a, e⟩ := CK_rep (p := p) k
  --> w✝ : Type;  s : Finset w✝;  ν : w✝ → ℝ;  σ : w✝ → Cs;  a : ∀ i ∈ s, 0 ≤ ν i ∧ (σ i).G
  --> e : ∀ (F : Cs → ℝ), CK p k F = ∑ i ∈ s, ν i * F (σ i)
  simp only [e, mul_sum, ← sum_sub_distrib]; rw [sum_comm]; congr! 1 with i m
  --> i : w✝;  m : i ∈ s
  --> ⊢ ∑ x ∈ range (ND p), CF p x * ((-1) ^ k / (↑k + 1) * (ν i * ↑(#((σ i).T 0 (Ext p x))))) = (-1) ^ k / (↑k + 1) * (ν i * 1 (σ i)) - (-1) ^ k / (↑k + 1) * (ν i * NFt p (σ i))
  simp only [mul_left_comm (CF ..), ← mul_sum, Cs.T, CF_sum (a i m).2.2, NFt, ind_not, Pi.one_apply]; /-> ⊢ (-1) ^ k / (↑k + 1) * (ν i * ind (Ft p ((σ i).hi - (σ i).lo))) = (-1) ^ k / (↑k + 1) * (ν i * 1) - (-1) ^ k / (↑k + 1) * (ν i * (1 - ind (Ft p ((σ i).hi - (σ i).lo)))) -/ ring

lemma nbox_law (l : s ≠ 0 → cv p s + 63 * k ≤ 63 * KX p) : Bx p (nbox · p k s) ∧ (∀ d, nbox d p k s ≠ 0 → cv p (nbox d p k s) + 63 * k ≤ 63 * KX p + 63) ∧
    ∀ F (G : ℕ → Bq → ℕ → ℝ), s ≠ 0 → (∀ s, F (s, ∅) = 0) → (∀ i < cv p s, ∀ r A, Ps p 1 (ct s) i r → ⟨cj r, A⟩ ∈ BS p → EE p k (ct r) (cv p r) * F (r, A) = G i ⟨cj r, A⟩ (cr r)) →
    EE p (k + 1) (ct s) (cv p s) * Ev (fun d => mf p F (nbox d p k s)) = ∑ i ∈ range (cv p s), ∑ b ∈ BS p, wb p b * ∑ c ∈ range (vj p b.1 ^ 1), G i b c := by
  by_cases z : s = 0; /-> z : s = 0 -/ simp [z, nbox, Bx, Sim.const]
  --> z : ¬s = 0
  replace l := l z
  --> l : cv p s + 63 * k ≤ 63 * KX p
  let w (i) := EE p (k + 1) (ct s) (i + 1) - EE p (k + 1) (ct s) i
  have W (i) (m : i < cv p s) : ∑ j ∈ range (ND p), ew p 1 k (ct s) i j ≤ w i := by simp (disch := omega) only [w, EE_eq]; /-> ⊢ … ≤ ∑ i ∈ range (i + 1), ∑ j ∈ range (ND p), ew p 1 k (ct s) i j - ∑ i ∈ range i, ∑ j ∈ range (ND p), ew p 1 k (ct s) i j -/ simp [sum_range_succ]
  obtain ⟨a, b, c⟩ := pick_law (c := EE p (k + 1) (ct s) (cv p s)) (picki p (k + 1) (ct s)) w (by simp [picki]) (fun _ _ => by rw [picki]; rfl) 0
    (fun i m => (sum_nonneg fun _ _ => ew0 ..).trans (W i m)) ((sum_range_sub ..).trans_le (sub_le_self _ (EE0 ..)))
  --> a : At 0 fun d => picki p (k + 1) (ct s) (cv p s) (EE p (k + 1) (ct s) (cv p s) * uniform d 0)
  --> b : ∀ (u : ℝ), picki p (k + 1) (ct s) (cv p s) u ≤ cv p s
  --> c : ∀ (f : ℕ → ℝ), f 0 = 0 → (EE p (k + 1) (ct s) (cv p s) * Ev fun d => f (picki p (k + 1) (ct s) (cv p s) (EE p (k + 1) (ct s) (cv p s) * uniform d 0))) = ∑ i ∈ range (cv p s), w i * f (i + 1)
  have L (i m) := pbox_law le_rfl (Nat.mod_lt _ (by simp)) (W i m)
  let C (i d) := if i = 0 then 0 else pbox d p 1 k (ct s) (i - 1) (EE p (k + 1) (ct s) i - EE p (k + 1) (ct s) (i - 1))
  have E (d) : nbox d p k s = C (picki p (k + 1) (ct s) (cv p s) (EE p (k + 1) (ct s) (cv p s) * uniform d 0)) (part d 1) := by rw [nbox, if_neg z]
  have B (i) (m : i ≤ cv p s) : Bx p (C i) ∧ ∀ d, C i d ≠ 0 → cv p (C i d) + 63 * k ≤ 63 * KX p + 63 := by
    rcases i with _ | i; /-> m : 0 ≤ cv p s  ⊢ Bx p (C 0) ∧ ∀ (d : Draw), C 0 d ≠ 0 → cv p (C 0 d) + 63 * k ≤ 63 * KX p + 63 -/ simp [C, Bx, Sim.const]
    --> m : i + 1 ≤ cv p s
    --> ⊢ Bx p (C (i + 1)) ∧ ∀ (d : Draw), C (i + 1) d ≠ 0 → cv p (C (i + 1) d) + 63 * k ≤ 63 * KX p + 63
    refine ⟨(L i m).1, fun d h => ?_⟩
    --> d : Draw;  h : C (i + 1) d ≠ 0
    have a : Ps _ _ _ _ (C (i + 1) d) := (L i m).2.1 d h
    --> a : Ps p 1 ((s - 1) / 65536 % 16) i (C (i + 1) d)
    have := vj_lt a.2.1; rw [cv, a.2.2.2.2]; /-> this : 0 < vj p (cj (C (i + 1) d)) ∧ vj p (cj (C (i + 1) d)) < 64  ⊢ i + vj p (cj (C (i + 1) d)) + 63 * k ≤ 63 * KX p + 63 -/ omega
  simp only [E]
  refine ⟨⟨a.mono.bind (fun i d => C i (part d 1)) fun _ => ((B _ (b _)).1.1.pt 1).mono, fun _ => (B _ (b _)).1.2 _⟩, fun _ => (B _ (b _)).2 _, fun F G _ z h => ?_⟩
  --> F : ℕ × Finset ℕ → ℝ;  G : ℕ → Bq → ℕ → ℝ;  x✝ : s ≠ 0;  z : ∀ (s : ℕ), F (s, ∅) = 0
  --> h : ∀ i < cv p s, ∀ (r : ℕ) (A : Finset ℕ), Ps p 1 (ct s) i r → ⟨cj r, A⟩ ∈ BS p → EE p k (ct r) (cv p r) * F (r, A) = G i ⟨cj r, A⟩ (cr r)
  --> ⊢ (EE p (k + 1) (ct s) (cv p s) * Ev fun d => mf p F (C (picki p (k + 1) (ct s) (cv p s) (EE p (k + 1) (ct s) (cv p s) * uniform d 0)) (part d 1))) = …
  rw [a.ev_bind (fun i d => mf p F (C i (part d 1))) fun _ => ((B _ (b _)).1.1.pt 1).map _]; simp only [(B _ (b _)).1.1.ev_pt]
  --> ⊢ (EE p (k + 1) (ct s) (cv p s) * Ev fun d => Ev fun d_1 => mf p F (C … d_1)) = …
  rw [c (fun i => Ev fun d => mf p F (C i d)) (by simp [C, mf, z])]
  --> ⊢ (∑ i ∈ range (cv p s), w i * Ev fun d => mf p F (C (i + 1) d)) = …
  exact sum_congr rfl fun i m => (L i (mem_range.1 m)).2.2 F _ z (h i (mem_range.1 m))
lemma Bx.step {X} (h : Bx p X) (j) (F : _ → Draw → ℝ) (k : ∀ d A, Sm (j + 1) (F (X d, A))) :
    Sm j (fun d => F (P.wm p X (part d j)) d) ∧ Ev (fun d => F (P.wm p X (part d j)) d) = Ev fun d => mf p (fun w => Ev (F w)) (X d) :=
  ⟨(h.wm.1.pt j).mono.bind F fun _ => (k ..).mono, ((h.wm.1.pt j).ev_bind F fun _ => k ..).trans ((h.wm.1.ev_pt j fun w => Ev (F w)).trans (h.wm.2 fun w => Ev (F w)))⟩
lemma CR_law (j σ) (l : s ≠ 0 → cv p s + 63 * k ≤ 63 * KX p + 63) : Sm (j + 1) (CR p k j s σ) ∧
    (s ≠ 0 → σ.v = cv p s → σ.G → ct s = 0 ∨ σ.sz + ct s ≤ s0 p → EE p k (ct s) (cv p s) * Ev (CR p k j s σ) = (KO p)^[k] (NFt p) σ) := by
  induction k generalizing j s σ with
  | zero =>
    --> l : s ≠ 0 → cv p s + 63 * 0 ≤ 63 * KX p + 63
    --> ⊢ Sm (j + 1) (CR p 0 j s σ) ∧ (s ≠ 0 → σ.v = cv p s → σ.G → ct s = 0 ∨ σ.sz + ↑(ct s) ≤ ↑(s0 p) → EE p 0 (ct s) (cv p s) * Ev (CR p 0 j s σ) = (KO p)^[0] (NFt p) σ)
    refine ⟨.const _, fun _ _ g h => ?_⟩
    --> x✝¹ : s ≠ 0;  x✝ : σ.v = cv p s;  g : σ.G;  h : ct s = 0 ∨ σ.sz + ↑(ct s) ≤ ↑(s0 p)
    --> ⊢ EE p 0 (ct s) (cv p s) * Ev (CR p 0 j s σ) = (KO p)^[0] (NFt p) σ
    by_cases z : ct s = 0 <;> simp [CR, z]
    --> z : ¬ct s = 0  ⊢ 0 = NFt p σ
    simp [NFt, fit_of (p := p) (sub_pos.2 g.2) (.inl (show σ.sz < _ by omega))]
  | succ k ih =>
    --> ih : ∀ {s : ℕ} (j : ℕ) (σ : Cs), (s ≠ 0 → cv p s + 63 * k ≤ 63 * KX p + 63) → Sm (j + 1) (CR p k j s σ) ∧ (s ≠ 0 → σ.v = cv p s → σ.G → ct s = 0 ∨ σ.sz + ↑(ct s) ≤ ↑(s0 p) → EE p k (ct s) (cv p s) * Ev (CR p k j s σ) = (KO p)^[k] (NFt p) σ)
    --> l : s ≠ 0 → cv p s + 63 * (k + 1) ≤ 63 * KX p + 63
    --> ⊢ Sm (j + 1) (CR p (k + 1) j s σ) ∧ (s ≠ 0 → σ.v = cv p s → σ.G → ct s = 0 ∨ σ.sz + ↑(ct s) ≤ ↑(s0 p) → EE p (k + 1) (ct s) (cv p s) * Ev (CR p (k + 1) j s σ) = (KO p)^[k + 1] (NFt p) σ)
    obtain ⟨a, b, c⟩ := nbox_law (p := p) (s := s) (k := k) (by omega)
    --> a : Bx p fun x => nbox x p k s
    --> b : ∀ (d : Draw), nbox d p k s ≠ 0 → cv p (nbox d p k s) + 63 * k ≤ 63 * KX p + 63
    --> c : ∀ (F : ℕ × Finset ℕ → ℝ) (G : ℕ → Bq → ℕ → ℝ), s ≠ 0 → (∀ (s : ℕ), F (s, ∅) = 0) → (∀ i < cv p s, ∀ (r : ℕ) (A : Finset ℕ), Ps p 1 (ct s) i r → ⟨cj r, A⟩ ∈ BS p → EE p k (ct r) (cv p r) * F (r, A) = G i ⟨cj r, A⟩ (cr r)) → (EE p (k + 1) (ct s) (cv p s) * Ev fun d => mf p F (nbox d p k s)) = ∑ i ∈ range (cv p s), ∑ b ∈ BS p, wb p b * ∑ c ∈ range (vj p b.fst ^ 1), G i b c
    refine (a.step (j + 1) (CS1 p σ (CR p k (j + 1))) fun d _ => ((ih _ _ (b d)).1.map (_ * ·)).map (_ * ·)).imp_right fun e z v g h => ?_
    --> e : (Ev fun d => CS1 p σ (CR p k (j + 1)) (wm p (fun x => nbox x p k s) (part d (j + 1))) d) = Ev fun d => mf p (fun w => Ev (CS1 p σ (CR p k (j + 1)) w)) (nbox d p k s)
    --> z : s ≠ 0;  v : σ.v = cv p s;  g : σ.G;  h : ct s = 0 ∨ σ.sz + ↑(ct s) ≤ ↑(s0 p)
    --> ⊢ EE p (k + 1) (ct s) (cv p s) * Ev (CR p (k + 1) j s σ) = (KO p)^[k + 1] (NFt p) σ
    rw [CR, e, iterate_succ_apply', KO, v, c _ (fun i b c => ind (c ∈ b.2) * (ind (σ.O i ∧ Av p σ.X σ.O i b c) * (KO p)^[k] (NFt p) (σ.nx p i b c))) z (by unfold CS1; /-> ⊢ ∀ (s : ℕ), (Ev fun d => ind (cr (s, ∅).1 ∈ (s, ∅).2) * (ind (σ.O (ci (s, ∅).1) ∧ Av p σ.X σ.O (ci (s, ∅).1) ⟨cj (s, ∅).1, (s, ∅).2⟩ (cr (s, ∅).1)) * CR p k (j + 1) (s, ∅).1 (σ.nx p (ci (s, ∅).1) ⟨cj (s, ∅).1, (s, ∅).2⟩ (cr (s, ∅).1)) d)) = 0 -/ simp)]
    --> ⊢ ∑ i ∈ range (cv p s), ∑ b ∈ BS p, wb p b * ∑ c ∈ range (vj p b.fst ^ 1), ind (c ∈ b.snd) * (ind (σ.O i ∧ Av p σ.X σ.O i b c) * (KO p)^[k] (NFt p) (σ.nx p i b c)) = ∑ i ∈ range (cv p s), ∑ b ∈ BS p, wb p b * ∑ c ∈ b.snd, ind (σ.O i ∧ Av p σ.X σ.O i b c) * (KO p)^[k] (NFt p) (σ.nx p i b c)
    · congr! 3 with _ _ b m; /-> a✝ : x✝ ∈ range (cv p s);  b : Bq;  m : b ∈ BS p  ⊢ ∑ c ∈ range (vj p b.fst ^ 1), ind (c ∈ b.snd) * (ind (σ.O x✝ ∧ Av p σ.X σ.O x✝ b c) * (KO p)^[k] (NFt p) (σ.nx p x✝ b c)) = ∑ c ∈ b.snd, ind (σ.O x✝ ∧ Av p σ.X σ.O x✝ b c) * (KO p)^[k] (NFt p) (σ.nx p x✝ b c) -/ rw [sum_ind, filter_mem_eq_inter, pow_one, inter_eq_right.2 (mem_BS.1 m).2.1]
    --> ⊢ ∀ i < cv p s, ∀ (r : ℕ) (A : Finset ℕ), Ps p 1 (ct s) i r → ⟨cj r, A⟩ ∈ BS p → EE p k (ct r) (cv p r) * Ev (CS1 p σ (CR p k (j + 1)) (r, A)) = ind (cr r ∈ ⟨cj r, A⟩.snd) * (ind (σ.O i ∧ Av p σ.X σ.O i ⟨cj r, A⟩ (cr r)) * (KO p)^[k] (NFt p) (σ.nx p i ⟨cj r, A⟩ (cr r)))
    rintro _ u r A ⟨w, m, -, t, rfl⟩ -
    --> r : ℕ;  A : Finset ℕ;  w : r ≠ 0;  m : cj r < ND p;  t : ct r = ct s - sj p (cj r);  u : ci r < cv p s
    --> ⊢ … = ind (cr r ∈ ⟨cj r, A⟩.snd) * (ind (σ.O (ci r) ∧ Av p σ.X σ.O (ci r) ⟨cj r, A⟩ (cr r)) * (KO p)^[k] (NFt p) (σ.nx p (ci r) ⟨cj r, A⟩ (cr r)))
    obtain ⟨g, _⟩ := g.1.nx (b := ⟨cj r, A⟩) m (ci r) (cr r); have := vj_lt m
    --> g : (σ.nx p (ci r) ⟨cj r, A⟩ (cr r)).G
    --> right✝ : (σ.nx p (ci r) ⟨cj r, A⟩ (cr r)).sz ≤ σ.sz + ↑(sj p ⟨cj r, A⟩.fst)
    --> this : 0 < vj p (cj r) ∧ vj p (cj r) < 64
    rw [← (ih (j + 1) _ (by rw [cv]; omega)).2 w rfl g (by dsimp only at *; omega)]; unfold CS1; simp only [Ev_cmul]; /-> ⊢ EE p k (ct r) (cv p r) * (ind (cr r ∈ A) * (… * Ev (CR p k (j + 1) r (σ.nx p (ci r) ⟨cj r, A⟩ (cr r))))) = ind (cr r ∈ A) * (ind (σ.O (ci r) ∧ Av p σ.X σ.O (ci r) ⟨cj r, A⟩ (cr r)) * (EE p k (ct r) (cv p r) * Ev (CR p k (j + 1) r (σ.nx p (ci r) ⟨cj r, A⟩ (cr r))))) -/ ring

def Lnk (d : Draw) (p k j : ℕ) (σ : Cs) : Prop := (∀ v, clu.O d p k (fun j => msk (part (part d j) 1) p (clu.S d p k j)) j v = if σ.O v then 1 else 0) ∧
  ∀ v (a : Fin 3), clu.X d p k j v a = σ.X v a + 1000 ∧ clu.lo d p k j a = σ.lo a + 1000 ∧ clu.hi d p k j a = σ.hi a + 1000 ∧ -15 * j ≤ σ.X v a
lemma clu_law (l : k < KX p) : Sm 0 (clu · p k : _ → ℝ) ∧ (∀ d, clu d p k ≤ 1) ∧ E0 p k (s0 p) * Ev (clu · p k) = CK p k (NFt p) := by
  obtain ⟨a, b, c⟩ := pbox_law (e := E0 p k (s0 p)) zero_le_one (f_ND p p2.1).2.1 le_rfl
  --> a : Bx p fun x => pbox x p 0 k (s0 p) 0 (E0 p k (s0 p))
  --> b : ∀ (d : Draw), pbox d p 0 k (s0 p) 0 (E0 p k (s0 p)) ≠ 0 → Ps p 0 (s0 p) 0 (pbox d p 0 k (s0 p) 0 (E0 p k (s0 p)))
  --> c : ∀ (F : ℕ × Finset ℕ → ℝ) (G : Bq → ℕ → ℝ), (∀ (s : ℕ), F (s, ∅) = 0) → (∀ (s : ℕ) (A : Finset ℕ), Ps p 0 (s0 p) 0 s → ⟨cj s, A⟩ ∈ BS p → EE p k (ct s) (cv p s) * F (s, A) = G ⟨cj s, A⟩ (cr s)) → (E0 p k (s0 p) * Ev fun d => mf p F (pbox d p 0 k (s0 p) 0 (E0 p k (s0 p)))) = ∑ b ∈ BS p, wb p b * ∑ c ∈ range (vj p b.fst ^ 0), G b c
  have V {s} (h : Ps p 0 (s0 p) 0 s) : cv p s + 63 * k ≤ 63 * KX p + 63 := by have := vj_lt h.2.1; rw [cv, h.2.2.2.2]; /-> this : 0 < vj p (cj s) ∧ vj p (cj s) < 64  ⊢ 0 + vj p (cj s) + 63 * k ≤ 63 * KX p + 63 -/ omega
  let F (w : ℕ × Finset ℕ) (d) := ind w.2.Nonempty * CR p k 0 w.1 (cs0.nx p 0 ⟨cj w.1, w.2⟩ 0) d
  suffices e : ∀ d, clu d p k = F (wm p (pbox · p 0 k (s0 p) 0 (E0 p k (s0 p))) (part d 0)) d by
    --> e : ∀ (d : Draw), ↑(clu d p k) = F (wm p (fun x => pbox x p 0 k (s0 p) 0 (E0 p k (s0 p))) (part d 0)) d
    obtain ⟨u, v⟩ := a.step 0 F fun d _ => (CR_law _ _ fun h => V (b d h)).1.map _
    --> u : Sm 0 fun d => F (wm p (fun x => pbox x p 0 k (s0 p) 0 (E0 p k (s0 p))) (part d 0)) d
    --> v : (Ev fun d => F (wm p (fun x => pbox x p 0 k (s0 p) 0 (E0 p k (s0 p))) (part d 0)) d) = Ev fun d => mf p (fun w => Ev (F w)) (pbox d p 0 k (s0 p) 0 (E0 p k (s0 p)))
    simp only [← Nat.cast_le_one (α := ℝ), e]; refine ⟨u, fun d => ?_, ?_⟩
    --> d : Draw  ⊢ F (wm p (fun x => pbox x p 0 k (s0 p) 0 (E0 p k (s0 p))) (part d 0)) d ≤ 1
    · have this (k j s σ) : CR p k j s σ d ≤ 1 := by
        induction k generalizing j s σ with
        --> l : k < KX p;  a : Bx p fun x => pbox x p 0 k (s0 p) 0 (E0 p k (s0 p))
        --> b : ∀ (d : Draw), pbox d p 0 k (s0 p) 0 (E0 p k (s0 p)) ≠ 0 → Ps p 0 (s0 p) 0 (pbox d p 0 k (s0 p) 0 (E0 p k (s0 p)))
        --> c : ∀ (F : ℕ × Finset ℕ → ℝ) (G : Bq → ℕ → ℝ), (∀ (s : ℕ), F (s, ∅) = 0) → (∀ (s : ℕ) (A : Finset ℕ), Ps p 0 (s0 p) 0 s → ⟨cj s, A⟩ ∈ BS p → EE p k (ct s) (cv p s) * F (s, A) = G ⟨cj s, A⟩ (cr s)) → (E0 p k (s0 p) * Ev fun d => mf p F (pbox d p 0 k (s0 p) 0 (E0 p k (s0 p)))) = …
        --> V : ∀ {s : ℕ}, Ps p 0 (s0 p) 0 s → cv p s + 63 * k ≤ 63 * KX p + 63
        --> e : ∀ (d : Draw), ↑(clu d p k) = F (wm p (fun x => pbox x p 0 k (s0 p) 0 (E0 p k (s0 p))) (part d 0)) d
        --> u : Sm 0 fun d => F (wm p (fun x => pbox x p 0 k (s0 p) 0 (E0 p k (s0 p))) (part d 0)) d
        --> v : (Ev fun d => F (wm p (fun x => pbox x p 0 k (s0 p) 0 (E0 p k (s0 p))) (part d 0)) d) = Ev fun d => mf p (fun w => Ev (F w)) (pbox d p 0 k (s0 p) 0 (E0 p k (s0 p)))
        --> ⊢ CR p 0 j s σ d ≤ 1
        | zero => exact ind_le _
        --> ih : ∀ (j s : ℕ) (σ : Cs), CR p k j s σ d ≤ 1  ⊢ CR p (k + 1) j s σ d ≤ 1
        | succ k ih => simp only [CR, CS1]; grw [ih, ind_le, ind_le]; /-> ⊢ 1 * (1 * 1) ≤ 1 -/ simp
      simp only [F]; grw [this]; /-> ⊢ ind (wm p (fun x => pbox x p 0 k (s0 p) 0 (E0 p k (s0 p))) (part d 0)).2.Nonempty * 1 ≤ 1 -/ simp
    --> ⊢ (E0 p k (s0 p) * Ev fun x => F (wm p (fun x => pbox x p 0 k (s0 p) 0 (E0 p k (s0 p))) (part x 0)) x) = CK p k (NFt p)
    rw [v, c _ (fun b _ => (KO p)^[k] (NFt p) (cs0.nx p 0 b 0)) (by simp [F]) fun s A h _ => ?_]; /-> ⊢ ∑ b ∈ BS p, wb p b * ∑ c ∈ range (vj p b.fst ^ 0), (KO p)^[k] (NFt p) (cs0.nx p 0 b 0) = CK p k (NFt p) -/ simp [CK]
    --> s : ℕ;  A : Finset ℕ;  h : Ps p 0 (s0 p) 0 s;  x✝ : ⟨cj s, A⟩ ∈ BS p
    --> ⊢ EE p k (ct s) (cv p s) * Ev (F (s, A)) = (KO p)^[k] (NFt p) (cs0.nx p 0 ⟨cj s, A⟩ 0)
    obtain ⟨g, t⟩ := cs0_G.nx (b := ⟨cj s, A⟩) h.2.1 0 0
    --> g : (cs0.nx p 0 ⟨cj s, A⟩ 0).G;  t : (cs0.nx p 0 ⟨cj s, A⟩ 0).sz ≤ cs0.sz + ↑(sj p ⟨cj s, A⟩.fst)
    simp [show cs0.sz = 0 by simp [Cs.sz, cs0]] at t
    --> t : (cs0.nx p 0 ⟨cj s, A⟩ 0).sz ≤ ↑(sj p (cj s))
    rw [← (CR_law 0 _ fun _ => V h).2 h.1 (by simp [Cs.nx, cv, h.2.2]) g (by rw [h.2.2.2.1]; /-> ⊢ s0 p - sj p (cj s) = 0 ∨ (cs0.nx p 0 ⟨cj s, A⟩ 0).sz + ↑(s0 p - sj p (cj s)) ≤ ↑(s0 p) -/ omega)]
    --> ⊢ EE p k (ct s) (cv p s) * Ev (F (s, A)) = EE p k (ct s) (cv p s) * Ev (CR p k 0 s (cs0.nx p 0 ⟨cj s, A⟩ 0))
    simp [F, show A.Nonempty from ((mem_BS.1 ‹_›).2.2 0 (by simp)).1.imp fun _ => And.left]
  intro d; clear a c
  --> d : Draw  ⊢ ↑(clu d p k) = F (wm p (fun x => pbox x p 0 k (s0 p) 0 (E0 p k (s0 p))) (part d 0)) d
  have K := (f_ND p p2.1).2.2.2.1
  --> K : KX p ≤ 60
  let S := clu.S d p k; let M (j) := msk (part (part d j) 1) p (S j); let O := clu.O d p k M; let X := clu.X d p k
  let T (j) := O j (ci (S (j + 1))) * dig 2 (M (j + 1)) (cr (S (j + 1))) * ∏ v ∈ range (ci (S (j + 1))), ∏ c ∈ range (vj p (cj (S (j + 1)))),
    if O j v = 1 ∧ dig 2 (M (j + 1)) c = 1 ∧ ∑ a ∈ range 3, ab (X j v a) (X (j + 1) (ci (S (j + 1)) + c) a) = 0 then 0 else 1
  let e (a) := clu.hi d p k k a - clu.lo d p k k a
  have c0 (j a) : cell p j 0 a = 0 := by simp [cell, lc]
  have this (m j σ) (hk : j + m = k) (v : cv p (S j) + 63 * m ≤ 63 * KX p + 63) (h : Lnk d p k j σ) (g : σ.G) :
      ind (fit p (e 0) (e 1) (e 2) = 0) * ∏ i ∈ Ico j k, T i = CR p m j (S j) σ d := by
    clear b V
    induction m generalizing j σ with
    | zero =>
      --> hk : j + 0 = k;  v : cv p (S j) + 63 * 0 ≤ 63 * KX p + 63
      --> ⊢ ind (fit p (e 0) (e 1) (e 2) = 0) * ↑(∏ i ∈ Ico j k, T i) = CR p 0 j (S j) σ d
      obtain rfl : j = k := hk
      --> ⊢ ind (fit p (e 0) (e 1) (e 2) = 0) * ↑(∏ i ∈ Ico j j, T i) = CR p 0 j (S j) σ d
      rw [CR, NFt, ← fit_iff (e := e) fun a => by have := h.2 0 a; have := g.1 0 a; simp [e]; omega]; /-> ⊢ ind (fit p (e 0) (e 1) (e 2) = 0) * ↑(∏ i ∈ Ico j j, T i) = (fun x => ind ¬fit p (e 0) (e 1) (e 2) ≠ 0) d -/ simp
    | succ m ih =>
      --> ih : ∀ (j : ℕ) (σ : Cs), j + m = k → cv p (S j) + 63 * m ≤ 63 * KX p + 63 → Lnk d p k j σ → σ.G → ind (fit p (e 0) (e 1) (e 2) = 0) * ↑(∏ i ∈ Ico j k, T i) = CR p m j (S j) σ d
      --> hk : j + (m + 1) = k;  v : cv p (S j) + 63 * (m + 1) ≤ 63 * KX p + 63
      --> ⊢ ind (fit p (e 0) (e 1) (e 2) = 0) * ↑(∏ i ∈ Ico j k, T i) = CR p (m + 1) j (S j) σ d
      have E : nbox (part (part d (j + 1)) 0) p m (S j) = S (j + 1) := by unfold S; rw [clu.S.eq_def _ _ _ (j + 1), show k - (j + 1) = m by omega]; /-> ⊢ nbox (part (part d (j + 1)) 0) p m (clu.S d p k j) = if j + 1 = 0 then pbox (part (part d 0) 0) p 0 k (s0 p) 0 (E0 p k (s0 p)) else nbox (part (part d (j + 1)) 0) p m (clu.S d p k (j + 1 - 1)) -/ rfl
      obtain ⟨a, b, -⟩ := nbox_law (p := p) (s := S j) (k := m) (by omega)
      --> a : Bx p fun x => nbox x p m (S j)
      --> b : ∀ (d : Draw), nbox d p m (S j) ≠ 0 → cv p (nbox d p m (S j)) + 63 * m ≤ 63 * KX p + 63
      rw [prod_eq_prod_Ico_succ_bot (by omega), Nat.cast_mul, mul_left_comm]; simp only [CR, wm, E, CS1]
      --> ⊢ ↑(T j) * (ind (fit p (e 0) (e 1) (e 2) = 0) * ↑(∏ k ∈ Ico (j + 1) k, T k)) = ind (cr (S (j + 1)) ∈ mb p (S (j + 1)) (part (part d (j + 1)) 1)) * (ind (σ.O (ci (S (j + 1))) ∧ Av p σ.X σ.O (ci (S (j + 1))) ⟨cj (S (j + 1)), mb p (S (j + 1)) (part (part d (j + 1)) 1)⟩ (cr (S (j + 1)))) * CR p m (j + 1) (S (j + 1)) (σ.nx p (ci (S (j + 1))) ⟨cj (S (j + 1)), mb p (S (j + 1)) (part (part d (j + 1)) 1)⟩ (cr (S (j + 1)))) d)
      by_cases z : S (j + 1) = 0; /-> z : S (j + 1) = 0 -/ simp [T, M, msk_dig, z]
      --> z : ¬S (j + 1) = 0
      have a : cj (S (j + 1)) < ND p := E ▸ a.2 _ (E.trans_ne z)
      have L : Lnk d p k (j + 1) (σ.nx p (ci (S (j + 1))) ⟨cj (S (j + 1)), mb p (S (j + 1)) (part (part d (j + 1)) 1)⟩ (cr (S (j + 1)))) := by
        clear * - h a K l hk c0
        refine ⟨fun v => ?_, fun v i => ?_⟩
        --> v : ℕ
        --> ⊢ clu.O d p k (fun j => msk (part (part d j) 1) p (clu.S d p k j)) (j + 1) v = if ….O v then 1 else 0
        · rw [clu.O]; /-> ⊢ (if j + 1 ≠ 0 ∧ v < ci (clu.S d p k (j + 1)) then clu.O d p k … (j + 1 - 1) v else dig 2 (msk (part (part d (j + 1)) 1) p (clu.S d p k (j + 1))) (min (v - ci (clu.S d p k (j + 1))) 63)) = … -/ by_cases u : v < ci (clu.S d p k (j + 1)) <;> simp [Cs.nx, S, u, h.1, msk_dig]
        --> v : ℕ;  i : Fin 3  ⊢ (long)
        have x := h.2 v i; have y := h.2 (ci (S (j + 1))) i; have := Cl_le a (cr (S (j + 1))) i
        --> x : ↑(clu.X d p k j v ↑i) = σ.X v i + 1000 ∧ ↑(clu.lo d p k j ↑i) = σ.lo i + 1000 ∧ ↑(clu.hi d p k j ↑i) = σ.hi i + 1000 ∧ -15 * ↑j ≤ σ.X v i
        --> y : ↑(clu.X d p k j (ci (S (j + 1))) ↑i) = σ.X (ci (S (j + 1))) i + 1000 ∧ ↑(clu.lo d p k j ↑i) = σ.lo i + 1000 ∧ ↑(clu.hi d p k j ↑i) = σ.hi i + 1000 ∧ -15 * ↑j ≤ σ.X (ci (S (j + 1))) i
        --> this : 0 ≤ Cl p (cj (S (j + 1))) (cr (S (j + 1))) i ∧ Cl p (cj (S (j + 1))) (cr (S (j + 1))) i ≤ Ext p (cj (S (j + 1))) i ∧ Ext p (cj (S (j + 1))) i ≤ 15
        --> ⊢ (long)
        rw [clu.lo, clu.hi]; by_cases u : v < ci (clu.S d p k (j + 1)) <;> simp [Cs.nx, S, u, clu.X.eq_def d p k (j + 1), c0, Cl, Ext] at this y ⊢ <;> omega
      rw [ih _ _ (by omega) (E ▸ b _ (E.trans_ne z)) L (g.1.nx a _ _).1, ← mul_assoc, ← ind_and]; congr 1
      --> ⊢ ↑(T j) = ind (cr (S (j + 1)) ∈ … ∧ σ.O (ci (S (j + 1))) ∧ …)
      simp only [T, M, show ∀ v, O j v = _ from h.1, msk_dig, sum_range, sum_eq_zero_iff, ab_eq, X, (L.2 _ _).1, (h.2 _ _).1]
      have this (c) (h : c ∈ mb p (S (j + 1)) (part (part d (j + 1)) 1)) : c < vj p (cj (S (j + 1))) ∧ min c 63 = c := by have := mem_range.1 (bits_sub _ _ h); have := vj_lt a; /-> this✝ : c < vj p (cj (S (j + 1)));  this : 0 < vj p (cj (S (j + 1))) ∧ vj p (cj (S (j + 1))) < 64 -/ omega
      clear * - this; simp only [← ite_not (_ ∧ _) 1 0, prod_boole]; push_cast; simp only [← ind_eq, ← ind_and]; congr 1
      simp [Av, Cs.nx, sub_eq_zero, funext_iff]; grind
  have E : pbox (part (part d 0) 0) p 0 k (s0 p) 0 (E0 p k (s0 p)) = S 0 := (clu.S.eq_def d p k 0).symm
  trans (min 1 (M 0) : ℕ) * (ind (fit p (e 0) (e 1) (e 2) = 0) * ∏ i ∈ Ico 0 k, T i)
  --> ⊢ ↑(clu d p k) = ↑(min 1 (M 0)) * (ind (fit p (e 0) (e 1) (e 2) = 0) * ↑(∏ i ∈ Ico 0 k, T i))
  · rw [show clu d p k = if fit p (e 0) (e 1) (e 2) = 0 then min 1 (M 0) * ∏ i ∈ range k, T i else 0 by krfl]; /-> ⊢ ↑(if fit p (e 0) (e 1) (e 2) = 0 then min 1 (M 0) * ∏ i ∈ range k, T i else 0) = … -/ simp [ind_eq]
  --> ⊢ ↑(min 1 (M 0)) * (ind (fit p (e 0) (e 1) (e 2) = 0) * ↑(∏ i ∈ Ico 0 k, T i)) = …
  simp only [F, wm, E]
  --> ⊢ … = ind (mb p (S 0) (part (part d 0) 1)).Nonempty * CR p k 0 (S 0) (cs0.nx p 0 ⟨cj (S 0), mb p (S 0) (part (part d 0) 1)⟩ 0) d
  by_cases z : S 0 = 0; /-> z : S 0 = 0 -/ simp [M, msk, z]
  --> z : ¬S 0 = 0
  have a : Ps _ _ _ _ (S 0) := E ▸ b _ (E.trans_ne z)
  --> a : Ps p 0 (s0 p) 0 (S 0)
  refine congrArg₂ _ ?_ (this k 0 _ (by simp) (V a) ⟨fun v => ?_, fun v i => ?_⟩ (cs0_G.nx a.2.1 _ _).1) <;> clear this b V E
  --> ⊢ ↑(min 1 (M 0)) = ind (mb p (S 0) (part (part d 0) 1)).Nonempty
  · by_cases e : M 0 = 0; /-> e : M 0 = 0 -/ simp [mb, bits, dig, e, show msk _ _ _ = 0 from e]
    --> e : ¬M 0 = 0
    rw [min_eq_left (by omega), ind_pos, Nat.cast_one]
    --> ⊢ (mb p (S 0) (part (part d 0) 1)).Nonempty
    simp only [M, mb, msk, if_neg z] at e ⊢; /-> e : ¬shape (part (part d 0) 1) p (SI p (cj (S 0))) = 0  ⊢ (bits (vj p (cj (S 0))) (shape (part (part d 0) 1) p (SI p (cj (S 0))))).Nonempty -/ exact (shape_law p2.1 (f_box p p2.1 _ a.2.1).1).2.1 _ e
  --> v : ℕ
  --> ⊢ clu.O d p k (fun j => msk (part (part d j) 1) p (clu.S d p k j)) 0 v = if ….O v then 1 else 0
  all_goals have a : ci (clu.S d p k 0) = 0 := a.2.2.2.2
  --> a : ci (clu.S d p k 0) = 0
  · rw [clu.O]; /-> ⊢ (if 0 ≠ 0 ∧ v < ci (clu.S d p k 0) then clu.O d p k … (0 - 1) v else dig 2 (msk (part (part d 0) 1) p (clu.S d p k 0)) (min (v - ci (clu.S d p k 0)) 63)) = … -/ simp [Cs.nx, S, a, msk_dig]
  --> i : Fin 3;  a : ci (clu.S d p k 0) = 0
  --> ⊢ ↑(clu.X d p k 0 v ↑i) = ….X v i + 1000 ∧ ↑(clu.lo d p k 0 ↑i) = (cs0.nx p 0 ⟨cj (S 0), mb p (S 0) (part (part d 0) 1)⟩ 0).lo i + 1000 ∧ ↑(clu.hi d p k 0 ↑i) = (cs0.nx p 0 ⟨cj (S 0), mb p (S 0) (part (part d 0) 1)⟩ 0).hi i + 1000 ∧ -15 * ↑0 ≤ (cs0.nx p 0 ⟨cj (S 0), mb p (S 0) (part (part d 0) 1)⟩ 0).X v i
  rw [clu.lo, clu.hi]; /-> ⊢ … ∧ ↑(if 0 = 0 then 1000 else min (clu.lo d p k (0 - 1) ↑i) (clu.X d p k 0 (ci (clu.S d p k 0)) ↑i)) = … ∧ ↑(max (if 0 = 0 then 0 else clu.hi d p k (0 - 1) ↑i) (clu.X d p k 0 (ci (clu.S d p k 0)) ↑i + Numerics.ext p (cj (clu.S d p k 0)) ↑i)) = … ∧ … -/ simp [Cs.nx, S, a, clu.X.eq_def d p k 0, c0, Cl, Ext, cs0, add_comm]

end P
end
end

section -- P.Room

noncomputable section
namespace P
open Finset Function
open scoped Classical
set_option autoImplicit false
set_option maxHeartbeats 1600000
attribute [local irreducible] Ex Finset.sum Finset.prod Problem.box
open Numerics Chance
variable {p j c i k t s m r md : ℕ} {b : Bq} {σ : Cs} {Y : ℕ → ℕ} {A : Finset ℕ} {z : Site} {o v : ℝ}
def pk (x : Site) : ℤ := x 0 + 256 * x 1 + 65536 * x 2
def Cs.B (σ : Cs) (r : ℕ) : Prop := ∀ v < σ.v, ∀ a, (σ.X v a).natAbs ≤ r
def Cs.L (σ : Cs) (r : ℕ) (Y : ℕ → ℕ) : Prop := σ.B r ∧ ∀ v < σ.v, Y v = if σ.O v then pk (σ.X v) + 8421505 else 0
def ZA (p : ℕ) (b : Bq) (c : ℕ) : ℕ := (if c ∈ b.2 then 1 else 0) * cpos p b.1 c
abbrev YY (Y Z : ℕ → ℕ) (i z v : ℕ) : ℕ := if v < i then Y v else if Z (v - i) = 0 then 0 else z + Z (v - i)
abbrev AV (p j : ℕ) (Y Z : ℕ → ℕ) (i z : ℕ) : ℕ := ∑ v ∈ range i, if Y v - z ≠ 0 ∧ Z (CI (hb p j + (Y v - z) % 701)) = Y v - z then 1 else 0
lemma ZA_eq (p b c) : ZA p b c = if c ∈ b.2 then pk (Cl p b.1 c) + 1 else 0 := by simp [ZA, cpos, pk, Cl]
lemma ZA_zero : ZA p b c = 0 ↔ c ∉ b.2 := by simp [ZA, cpos]
lemma ZA_msk (d) : Numerics.bit (msk d p s) c * cpos p (cj s) c = ZA p ⟨cj s, mb p s d⟩ c := congrArg (· * _) (msk_dig d)
abbrev RF := Cs → ℕ → ℕ → ℝ
abbrev RG := (ℕ → ℕ) → ℕ → ℕ → Draw → ℝ
def QQ (p : ℕ) (F : RF) (σ : Cs) (i : ℕ) : ℝ := ∑ b ∈ BS p, wb p b * ∑ c ∈ b.2, ind (σ.O i ∧ Av p σ.X σ.O i b c) * F (σ.nx p i b c) i (vj p b.1)
def Rm (p : ℕ) (o : ℝ) (F : RF) : RF := fun σ i m => ∏ k ∈ range m, o * (1 - QQ p F σ (i + k))
abbrev rm1 (p : ℕ) (G : RG) (Y Z : ℕ → ℕ) (i s : ℕ) (d : Draw) : ℝ :=
  if Z (cr s) = 0 ∨ AV p (cj s) Y Z i (Y i - Z (cr s)) ≠ 0 then 1 else 1 - G (YY Y Z i (Y i - Z (cr s))) i (vj p (cj s)) (part d 1)
abbrev RM (p : ℕ) (o : ℝ) (G : RG) : RG := fun Y i m e => let s (k) := if Y (i + k) = 0 then 0 else rbox (part (part (part e k) 0) 0) p
  o ^ m * if ∑ k ∈ range m, s k = 0 then 1 else ∏ k ∈ range m, if s k = 0 then 1 else
    rm1 p G Y (fun c => Numerics.bit (msk (part (part (part e k) 0) 1) p (s k)) c * cpos p (cj (s k)) c) (i + k) (s k) (part e k)
def Rm2 (md : ℕ) : RF := Rm (ph md) (om md 0) (Rm (ph md) (om md 1) fun _ _ m => th md ^ m)
def Mn (j : ℕ) (f : Draw → ℝ) (v : ℝ) : Prop := Sm j f ∧ (∀ d, f d ∈ Set.Icc 0 1) ∧ Ev f = v
lemma Mn.const (h : v ∈ Set.Icc 0 1) : Mn j (fun _ => v) v := ⟨.const _, fun _ => h, by simp⟩
lemma Mn.pt {f} (h : Mn 0 f v) (j) : Mn j (fun d => f (part d j)) v := ⟨(h.1.pt j).mono, fun _ => h.2.1 _, (h.1.ev_pt j id).trans h.2.2⟩
def RL (r : ℕ) (G : RG) (F : RF) : Prop := ∀ ⦃σ : Cs⦄ ⦃Y⦄, σ.L r Y → ∀ i m, i + m ≤ σ.v → Mn 0 (G Y i m) (F σ i m)
variable [Hyp] [p2 : Fact (p < 2)]
lemma Cs.B.nx (h : σ.B r) (l : b.1 < ND p) (u : i ≤ σ.v) (k : ∀ a, (σ.X i a).natAbs ≤ r) (c) : (σ.nx p i b c).B (r + 15) := fun v _ a => by
  --> ⊢ ((σ.nx p i b c).X v a).natAbs ≤ r + 15
  have := Cl_le l (min (v - i) 63) a; have := Cl_le l c a; have := k a; have := (h v · a); simp only [Cs.nx]; /-> this✝² : 0 ≤ Cl p b.fst (min (v - i) 63) a ∧ Cl p b.fst (min (v - i) 63) a ≤ Ext p b.fst a ∧ Ext p b.fst a ≤ 15;  this✝¹ : 0 ≤ Cl p b.fst c a ∧ Cl p b.fst c a ≤ Ext p b.fst a ∧ Ext p b.fst a ≤ 15;  this✝ : (σ.X i a).natAbs ≤ r;  this : v < σ.v → (σ.X v a).natAbs ≤ r  ⊢ ((if v < i then σ.X v else σ.X i - Cl p b.fst c + Cl p b.fst (min (v - i) 63)) a).natAbs ≤ r + 15 -/ split_ifs <;> (try simp) <;> omega
lemma Cs.L.nx0 (h : σ.L r Y) (l : b.1 < ND p) (u : i ≤ σ.v) (k : ∀ a, (σ.X i a).natAbs ≤ r) {z : ℕ} (e : z = pk (σ.X i - Cl p b.1 c) + 8421504) :
    (σ.nx p i b c).L (r + 15) (YY Y (ZA p b) i z) := ⟨h.1.nx l u k c, fun v (w : _ < _ + _) => by
  --> ⊢ ↑(YY Y (ZA p b) i z v) = if (σ.nx p i b c).O v then pk ((σ.nx p i b c).X v) + 8421505 else 0
  have := vj_lt l; simp only [Cs.nx, YY, ZA_zero, show min (v - i) 63 = v - i by omega]
  --> this : 0 < vj p b.fst ∧ vj p b.fst < 64
  --> ⊢ ↑(if v < i then Y v else if v - i ∉ b.snd then 0 else z + ZA p b (v - i)) = if if v < i then σ.O v else v - i ∈ b.snd then pk (if v < i then σ.X v else σ.X i - Cl p b.fst c + Cl p b.fst (v - i)) + 8421505 else 0
  by_cases a : v < i; /-> a : v < i -/ simpa [a] using h.2 v (by omega)
  --> a : ¬v < i
  by_cases m : v - i ∈ b.2 <;> simp [a, m, e, ZA_eq, pk]; /-> m : v - i ∈ b.snd  ⊢ σ.X i 0 - Cl p b.fst c 0 + 256 * (σ.X i 1 - Cl p b.fst c 1) + 65536 * (σ.X i 2 - Cl p b.fst c 2) + 8421504 + (Cl p b.fst (v - i) 0 + 256 * Cl p b.fst (v - i) 1 + 65536 * Cl p b.fst (v - i) 2 + 1) = σ.X i 0 - Cl p b.fst c 0 + Cl p b.fst (v - i) 0 + 256 * (σ.X i 1 - Cl p b.fst c 1 + Cl p b.fst (v - i) 1) + 65536 * (σ.X i 2 - Cl p b.fst c 2 + Cl p b.fst (v - i) 2) + 8421505 -/ ring⟩
lemma Cs.L.zero (h : σ.L r Y) (r1 : r ≤ 90) (u : i < σ.v) : Y i = 0 ↔ ¬σ.O i := by
  have := all3.1 (h.1 i u); rw [← Int.natCast_eq_zero, h.2 i u, pk]; split_ifs with a <;> simp [a]; /-> this : (σ.X i 0).natAbs ≤ r ∧ (σ.X i 1).natAbs ≤ r ∧ (σ.X i 2).natAbs ≤ r;  a : σ.O i  ⊢ ¬σ.X i 0 + 256 * σ.X i 1 + 65536 * σ.X i 2 + 8421505 = 0 -/ omega
lemma Cs.L.nx (h : σ.L r Y) (r1 : r ≤ 90) (l : b.1 < ND p) (s : b.2 ⊆ range (vj p b.1)) (u : i < σ.v) (o : σ.O i) (m : c ∈ b.2) : ∃ z : ℕ, Y i - ZA p b c = z ∧
    z = pk (σ.X i - Cl p b.1 c) + 8421504 ∧ (AV p b.1 Y (ZA p b) i z = 0 ↔ Av p σ.X σ.O i b c) := by
  have a := all3.1 (h.1 i u); have C (c) := all3.1 (Cl_le l c)
  --> a : (σ.X i 0).natAbs ≤ r ∧ (σ.X i 1).natAbs ≤ r ∧ (σ.X i 2).natAbs ≤ r
  --> C : ∀ (c : ℕ), (0 ≤ Cl p b.fst c 0 ∧ Cl p b.fst c 0 ≤ Ext p b.fst 0 ∧ Ext p b.fst 0 ≤ 15) ∧ (0 ≤ Cl p b.fst c 1 ∧ Cl p b.fst c 1 ≤ Ext p b.fst 1 ∧ Ext p b.fst 1 ≤ 15) ∧ 0 ≤ Cl p b.fst c 2 ∧ Cl p b.fst c 2 ≤ Ext p b.fst 2 ∧ Ext p b.fst 2 ≤ 15
  obtain ⟨z, e, k⟩ : ∃ z : ℕ, Y i - ZA p b c = z ∧ z = pk (σ.X i - Cl p b.1 c) + 8421504 :=
    ⟨_, rfl, by have := C c; have := (h.2 i u).trans (if_pos o); have := (ZA_eq p b c).trans (if_pos m); simp only [pk, Pi.sub_apply] at *; omega⟩
  refine ⟨z, e, k, ?_⟩; clear e
  --> ⊢ AV p b.fst Y (ZA p b) i z = 0 ↔ Av p σ.X σ.O i b c
  have this (y) : y ≠ 0 ∧ ZA p b (CI (hb p b.1 + y % 701)) = y ↔ ∃ c ∈ b.2, ZA p b c = y :=
    ⟨fun e => ⟨_, not_not.1 (mt ZA_zero.2 (e.2.trans_ne e.1)), e.2⟩, fun ⟨c, m, e⟩ => by subst e; simp only [Ne, ZA_zero]; /-> m✝ : c✝ ∈ b.snd;  k : ↑z = pk (σ.X i - Cl p b.fst c✝) + 8421504;  x✝ : ∃ c_1 ∈ b.snd, ZA p b c_1 = ZA p b c  ⊢ ¬c ∉ b.snd ∧ ZA p b (CI (hb p b.fst + ZA p b c % 701)) = ZA p b c -/ simp [ZA, m, f_CI p p2.1 _ l c (mem_range.1 (s m))]⟩
  simp only [AV, this]; simp [Av]; refine forall₂_congr fun v w => forall₂_congr fun d n => ?_
  --> v : ℕ;  w : v < i;  d : ℕ;  n : d ∈ b.snd
  --> ⊢ ¬ZA p b d = Y v - z ↔ σ.O v → ¬σ.X v = σ.X i - Cl p b.fst c + Cl p b.fst d
  rw [← Int.natCast_inj, ZA_eq, if_pos n]; have e := h.2 v (w.trans u); have := all3.1 (h.1 v (w.trans u)); have := C c; have := C d
  --> e : ↑(Y v) = if σ.O v then pk (σ.X v) + 8421505 else 0
  --> this✝¹ : (σ.X v 0).natAbs ≤ r ∧ (σ.X v 1).natAbs ≤ r ∧ (σ.X v 2).natAbs ≤ r
  --> this✝ : (0 ≤ Cl p b.fst c 0 ∧ Cl p b.fst c 0 ≤ Ext p b.fst 0 ∧ Ext p b.fst 0 ≤ 15) ∧ (0 ≤ Cl p b.fst c 1 ∧ Cl p b.fst c 1 ≤ Ext p b.fst 1 ∧ Ext p b.fst 1 ≤ 15) ∧ 0 ≤ Cl p b.fst c 2 ∧ Cl p b.fst c 2 ≤ Ext p b.fst 2 ∧ Ext p b.fst 2 ≤ 15
  --> this : (0 ≤ Cl p b.fst d 0 ∧ Cl p b.fst d 0 ≤ Ext p b.fst 0 ∧ Ext p b.fst 0 ≤ 15) ∧ (0 ≤ Cl p b.fst d 1 ∧ Cl p b.fst d 1 ≤ Ext p b.fst 1 ∧ Ext p b.fst 1 ≤ 15) ∧ 0 ≤ Cl p b.fst d 2 ∧ Cl p b.fst d 2 ≤ Ext p b.fst 2 ∧ Ext p b.fst 2 ≤ 15
  --> ⊢ ¬pk (Cl p b.fst d) + 1 = ↑(Y v - z) ↔ σ.O v → ¬σ.X v = σ.X i - Cl p b.fst c + Cl p b.fst d
  by_cases o : σ.O v <;> simp [o, site_eq, pk] at e k ⊢ <;> omega
lemma rbox_law (p) [p2 : Fact (p < 2)] : Bx p (rbox · p) ∧ ∀ F (G : Bq → ℕ → ℝ), (∀ s, F (s, ∅) = 0) → (∀ s A, ⟨cj s, A⟩ ∈ BS p → F (s, A) = ind (cr s ∈ A) * G ⟨cj s, A⟩ (cr s)) →
    Ev (fun d => mf p F (rbox d p)) = ∑ b ∈ BS p, wb p b * ∑ c ∈ b.2, G b c := by
  obtain ⟨a, -, c⟩ := pbox_law (p := p) le_rfl (by simp) (EE_one.ge.trans (f_rn p p2.1))
  --> a : Bx p fun x => pbox x p 1 0 0 0 (1 / ↑(rn p))
  --> c : ∀ (F : ℕ × Finset ℕ → ℝ) (G : Bq → ℕ → ℝ), (∀ (s : ℕ), F (s, ∅) = 0) → (∀ (s : ℕ) (A : Finset ℕ), Ps p 1 0 0 s → ⟨cj s, A⟩ ∈ BS p → EE p 0 (ct s) (cv p s) * F (s, A) = G ⟨cj s, A⟩ (cr s)) → (1 / ↑(rn p) * Ev fun d => mf p F (pbox d p 1 0 0 0 (1 / ↑(rn p)))) = ∑ b ∈ BS p, wb p b * ∑ c ∈ range (vj p b.fst ^ 1), G b c
  have u := at_ran 0 (rn p); have v : 0 < rn p := by rw [rn]; /-> u : At 0 fun x => randint x 0 (rn p)  ⊢ 0 < if p = 0 then 78 else 1750 -/ omg
  --> u : At 0 fun x => randint x 0 (rn p)
  refine ⟨⟨(u.mono.map2 (a.1.pt 1).mono (if · = 0 then · else 0)).of (by simp [rbox]), fun d => by simp +contextual [rbox, a.2, -one_div]⟩, fun F G z h => ?_⟩
  --> F : ℕ × Finset ℕ → ℝ;  G : Bq → ℕ → ℝ;  z : ∀ (s : ℕ), F (s, ∅) = 0
  --> h : ∀ (s : ℕ) (A : Finset ℕ), ⟨cj s, A⟩ ∈ BS p → F (s, A) = ind (cr s ∈ A) * G ⟨cj s, A⟩ (cr s)
  refine (Ev_congr fun d => ?_).trans (((u.map (ind <| · = 0)).mul ((a.1.pt 1).map (mf p F))).trans ?_)
  --> d : Draw
  --> ⊢ mf p F (rbox d p) = ind (randint d 0 (rn p) = 0) * mf p F (pbox (part d 1) p 1 0 0 0 (1 / ↑(rn p)))
  · rw [rbox]; /-> ⊢ mf p F (if randint d 0 (rn p) = 0 then pbox (part d 1) p 1 0 0 0 (1 / ↑(rn p)) else 0) = … -/ split_ifs with h <;> simp [h, mf, z]
  --> ⊢ ((Ev fun d => ind (randint d 0 (rn p) = 0)) * Ev fun d => mf p F (pbox (part d 1) p 1 0 0 0 (1 / ↑(rn p)))) = …
  rw [Ev_ran 0 v (ind <| · = 0), show ∑ i ∈ range (rn p), ind (i = 0) = 1 by simp [ind_eq, v.ne'], a.1.ev_pt, c F (fun b c => ind (c ∈ b.2) * G b c) z (by simp +contextual [h, Ps])]
  --> ⊢ ∑ b ∈ BS p, wb p b * ∑ c ∈ range (vj p b.fst ^ 1), ind (c ∈ b.snd) * G b c = …
  congr! 2 with b m; /-> b : Bq;  m : b ∈ BS p  ⊢ ∑ c ∈ range (vj p b.fst ^ 1), ind (c ∈ b.snd) * G b c = ∑ c ∈ b.snd, G b c -/ rw [sum_ind, filter_mem_eq_inter, pow_one, inter_eq_right.2 (mem_BS.1 m).2.1]
lemma RL.step {G F} (H : RL (r + 15) G F) (r1 : r ≤ 90) (o1 : o ∈ Set.Icc 0 1) : RL r (RM p o G) (Rm p o F) := fun σ Y h i m l => by
  --> ⊢ Mn 0 (RM p o G Y i m) (Rm p o F σ i m)
  let f (i) (w : ℕ × Finset ℕ) (d) := 1 - if Y i = 0 then 1 else rm1 p G Y (ZA p ⟨cj w.1, w.2⟩) i w.1 d
  have A (i) (u : i < σ.v) (s A) (l : cr s ∈ A → cj s < ND p) (t : A ⊆ range (vj p (cj s))) : let b : Bq := ⟨cj s, A⟩
      Mn 1 (f i (s, A)) (ind (cr s ∈ A) * (ind (σ.O i ∧ Av p σ.X σ.O i b (cr s)) * F (σ.nx p i b (cr s)) i (vj p b.1))) := by
    simp only [f, rm1, ZA_zero, h.zero r1 u]
    --> ⊢ Mn 1 (fun d => 1 - if ¬σ.O i then 1 else if cr s ∉ A ∨ AV p (cj s) Y (ZA p ⟨cj s, A⟩) i (Y i - ZA p ⟨cj s, A⟩ (cr s)) ≠ 0 then 1 else 1 - G (YY Y (ZA p ⟨cj s, A⟩) i (Y i - ZA p ⟨cj s, A⟩ (cr s))) i (vj p (cj s)) (part d 1)) (ind (cr s ∈ A) * (ind (σ.O i ∧ Av p σ.X σ.O i ⟨cj s, A⟩ (cr s)) * F (σ.nx p i ⟨cj s, A⟩ (cr s)) i (vj p (cj s))))
    by_cases o : σ.O i; by_cases m : cr s ∈ A; rotate_left; simp [m, Mn.const]; /-> o1 : o✝ ∈ Set.Icc 0 1;  o : ¬σ.O i -/ simp [o, Mn.const]
    --> o1 : o✝ ∈ Set.Icc 0 1;  l✝ : i✝ + m✝ ≤ σ.v;  o : σ.O i;  m : cr s ∈ A
    obtain ⟨z, e, k, a⟩ := h.nx (b := ⟨cj s, A⟩) r1 (l m) t u o m
    --> z : ℕ;  e : Y i - ZA p ⟨cj s, A⟩ (cr s) = z
    --> k : ↑z = pk (σ.X i - Cl p ⟨cj s, A⟩.fst (cr s)) + 8421504
    --> a : AV p ⟨cj s, A⟩.fst Y (ZA p ⟨cj s, A⟩) i z = 0 ↔ Av p σ.X σ.O i ⟨cj s, A⟩ (cr s)
    rw [e]; simp only [Ne, show AV p (cj s) Y (ZA p ⟨cj s, A⟩) i z = 0 ↔ _ from a, o, m, not_true, false_or, if_false]; split_ifs with c <;> simp [c, Mn.const]
    --> c : Av p σ.X σ.O i ⟨cj s, A⟩ (cr s)
    --> ⊢ Mn 1 (fun d => G (YY Y (ZA p ⟨cj s, A⟩) i z) i (vj p (cj s)) (part d 1)) (F (σ.nx p i ⟨cj s, A⟩ (cr s)) i (vj p (cj s)))
    exact (H (h.nx0 (l m) u.le (h.1 i u) k) _ _ le_rfl).pt 1
  have B (k) (u : k < m) : Mn 0 (fun d => 1 - f (i + k) (wm p (rbox · p) (part d 0)) d) (1 - QQ p F σ (i + k)) := by
    replace A := A (i + k) (by omega); clear_value f; obtain ⟨a, b⟩ := rbox_law p
    --> A : ∀ (s : ℕ) (A : Finset ℕ), (cr s ∈ A → cj s < ND p) → A ⊆ range (vj p (cj s)) → let b := ⟨cj s, A⟩; Mn 1 (f (i + k) (s, A)) (ind (cr s ∈ A) * (ind (σ.O (i + k) ∧ Av p σ.X σ.O (i + k) b (cr s)) * F (σ.nx p (i + k) b (cr s)) (i + k) (vj p b.fst)))
    --> a : Bx p fun x => rbox x p
    --> b : ∀ (F : ℕ × Finset ℕ → ℝ) (G : Bq → ℕ → ℝ), (∀ (s : ℕ), F (s, ∅) = 0) → (∀ (s : ℕ) (A : Finset ℕ), ⟨cj s, A⟩ ∈ BS p → F (s, A) = ind (cr s ∈ A) * G ⟨cj s, A⟩ (cr s)) → (Ev fun d => mf p F (rbox d p)) = ∑ b ∈ BS p, wb p b * ∑ c ∈ b.snd, G b c
    have this (d) := A _ (wm p (rbox · p) d).2 (fun m => a.2 (part d 0) fun e => by simp only at e; simp [wm, e] at m) (bits_sub ..)
    --> this : ∀ (d : Draw), let b := ⟨cj ((fun x => rbox x p) (part d 0)), (wm p (fun x => rbox x p) d).2⟩; Mn 1 (f (i + k) ((fun x => rbox x p) (part d 0), (wm p (fun x => rbox x p) d).2)) (ind (cr ((fun x => rbox x p) (part d 0)) ∈ (wm p (fun x => rbox x p) d).2) * (ind (σ.O (i + k) ∧ Av p σ.X σ.O (i + k) b (cr ((fun x => rbox x p) (part d 0)))) * F (σ.nx p (i + k) b (cr ((fun x => rbox x p) (part d 0)))) (i + k) (vj p b.fst)))
    have s : Sm 0 _ := (a.wm.1.pt 0).mono.bind (f (i + k)) fun _ => (this _).1.mono
    --> s : Sm 0 fun d => f (i + k) (wm p (fun x => rbox x p) (part d 0)) d
    refine ⟨s.map _, fun _ => Set.Icc.mem_iff_one_sub_mem.1 ((this _).2.1 _), ?_⟩
    --> ⊢ (Ev fun d => 1 - f (i + k) (wm p (fun x => rbox x p) (part d 0)) d) = 1 - QQ p F σ (i + k)
    rw [s.csub, (a.wm.1.pt 0).ev_bind (f _) fun _ => (this _).1, a.wm.1.ev_pt 0 (Ev <| f _ ·), a.wm.2 (Ev <| f _ ·)]
    --> ⊢ (1 - Ev fun d => mf p (fun x => Ev (f (i + k) x)) (rbox d p)) = 1 - QQ p F σ (i + k)
    exact congrArg _ (b _ _ (fun s => by simpa using (A s ∅ (by simp) (by simp)).2.2) fun _ _ m => (A _ _ (fun _ => (mem_BS.1 m).1) (mem_BS.1 m).2.1).2.2)
  obtain ⟨u, v⟩ := Ev_prod _ fun k l => (B k l).1
  --> u : Sim (fun x => x < m) fun d => ∏ i_1 ∈ range m, (1 - f (i + i_1) (wm p (fun x => rbox x p) (part (part d i_1) 0)) (part d i_1))
  --> v : (Ev fun d => ∏ i_1 ∈ range m, (1 - f (i + i_1) (wm p (fun x => rbox x p) (part (part d i_1) 0)) (part d i_1))) = ∏ i_1 ∈ range m, Ev fun d => 1 - f (i + i_1) (wm p (fun x => rbox x p) (part d 0)) d
  suffices e : ∀ d, RM p o G Y i m d = o ^ m * ∏ k ∈ range m, (1 - f (i + k) (wm p (rbox · p) (part (part d k) 0)) (part d k)) by
    --> e : ∀ (d : Draw), RM p o G Y i m d = o ^ m * ∏ k ∈ range m, (1 - f (i + k) (wm p (fun x => rbox x p) (part (part d k) 0)) (part d k))
    rw [funext e]; refine ⟨u.mono.map _, fun _ => unitInterval.mul_mem (pow_mem (S := unitInterval.submonoid) o1 _) (unitInterval.prod_mem fun k m => (B k (mem_range.1 m)).2.1 _), ?_⟩
    --> ⊢ (Ev fun x => o ^ m * ∏ k ∈ range m, (1 - f (i + k) (wm p (fun x => rbox x p) (part (part x k) 0)) (part x k))) = Rm p o F σ i m
    rw [Ev_cmul, v, prod_congr rfl fun k m => (B k (mem_range.1 m)).2.2]; /-> ⊢ o ^ m * ∏ k ∈ range m, (1 - QQ p F σ (i + k)) = Rm p o F σ i m -/ simp [Rm, prod_mul_distrib]
  intro d; refine congrArg (o ^ m * ·) (.trans (ite_eq_right_iff.2 fun e => ?_) (prod_congr rfl fun k _ => ?_))
  --> d : Draw
  --> e : ∑ k ∈ range m, (fun k => if Y (i + k) = 0 then 0 else rbox (part (part (part d k) 0) 0) p) k = 0
  --> ⊢ (long)
  exact (prod_eq_one fun k m => if_pos (sum_eq_zero_iff.1 e k m)).symm
  --> d : Draw;  k : ℕ;  x✝ : k ∈ range m  ⊢ (long)
  by_cases e : Y (i + k) = 0 <;> simp +contextual [f, e, wm, ZA_msk]; simp [rm1, ZA_zero]
lemma occ_nx (m : b ∈ BS p) : let τ := σ.nx p i b c; occ τ.X τ.O z i = occ σ.X σ.O z i ∧ occ τ.X τ.O z (i + vj p b.1) = occ σ.X σ.O z i ⊔ plc p b (z + (σ.X i - Cl p b.1 c)) := by
  have this (c) (h : c < vj p b.1) : min c 63 = c := by have := vj_lt (mem_BS.1 m).1; omega
  intro τ; constructor <;> ext u <;> simp only [occ, mem_image, mem_filter] <;> simp [τ, plc, add_assoc, Cs.nx]; grind; refine ⟨by grind, ?_⟩
  --> τ : Cs;  u : Site
  --> ⊢ ((∃ a, (a < i ∧ σ.O a) ∧ z + σ.X a = u) ∨ ∃ a ∈ b.snd, z + (σ.X i - Cl p b.fst c + Cl p b.fst a) = u) → ∃ a, (a < i + vj p b.fst ∧ if a < i then σ.O a else min (a - i) 63 ∈ b.snd) ∧ (z + if a < i then σ.X a else σ.X i - Cl p b.fst c + Cl p b.fst (min (a - i) 63)) = u
  rintro (⟨v, h⟩ | ⟨v, h⟩); use v; grind; use i + v; /-> v : ℕ;  h : v ∈ b.snd ∧ z + (σ.X i - Cl p b.fst c + Cl p b.fst v) = u  ⊢ (i + v < i + vj p b.fst ∧ if i + v < i then σ.O (i + v) else min (i + v - i) 63 ∈ b.snd) ∧ (z + if i + v < i then σ.X (i + v) else σ.X i - Cl p b.fst c + Cl p b.fst (min (i + v - i) 63)) = u -/ simp [this, h, mem_range.1 ((mem_BS.1 m).2.1 h.1)]
def Ga (p : ℕ) (g : Finset Site → ℝ) (ε : ℝ) : Prop := ∀ H, 0 < g H ∧ (∀ A, g (H \ A) ≤ g H) ∧ ∀ x, g H - g (H \ {x}) - cnv (at_ x (uF p)) g H ∈ Set.Icc 0 (ε * g H)
variable {g : Finset Site → ℝ} {ε : ℝ} {H : Finset Site}
def RB (g : Finset Site → ℝ) (H : Finset Site) (z : Site) (s : ℝ) (r : ℕ) (F : RF) : Prop := ∀ σ i m, F σ i m ∈ Set.Icc 0 1 ∧
  (σ.B r → i + m ≤ σ.v → s * g (H \ occ σ.X σ.O z (i + m)) ≤ F σ i m * (s * g (H \ occ σ.X σ.O z i)))
lemma occ_succ (X O) : H \ occ X O z (i + 1) = if O i then (H \ occ X O z i) \ {z + X i} else H \ occ X O z i := by
  rw [occ, range_add_one, filter_insert]; /-> ⊢ H \ image (fun x => z + X x) (if O i then insert i ({v ∈ range i | O v}) else {v ∈ range i | O v}) = … -/ split_ifs <;> simp only [occ, image_insert, sdiff_insert, sdiff_singleton_eq_erase]
lemma Ga.step (G : Ga p g ε) (w : ∀ y ∈ bx 60, z + y ∈ H) {s F} (h : RB g H z (-s) (r + 15) F) (r1 : r ≤ 45) (o1 : o ∈ Set.Icc 0 1)
    (e : s = 1 ∧ o = 1 ∨ s = -1 ∧ 1.03 * ε ≤ 1 - o) : RB g H z s r (Rm p o F) := fun σ i m => by
  --> ⊢ Rm p o F σ i m ∈ Set.Icc 0 1 ∧ (σ.B r → i + m ≤ σ.v → s * g (H \ occ σ.X σ.O z (i + m)) ≤ Rm p o F σ i m * (s * g (H \ occ σ.X σ.O z i)))
  have q (i) : 0 ≤ QQ p F σ i ∧ QQ p F σ i ≤ 0.02 := ⟨sum_nonneg fun _ _ => mul_nonneg (wb0 _) (sum_nonneg fun _ _ => mul_nonneg (by simp) (h ..).1.1),
    (sum_wb1 _ fun _ _ _ => by grw [(h ..).1.2]; simp).trans (EE_one.ge.trans (f_ND p p2.1).2.2.2.2)⟩
  have Q (i) := unitInterval.mul_mem o1 (y := 1 - QQ p F σ i) (by constructor <;> linarith [q i])
  --> Q : ∀ (i : ℕ), o * (1 - QQ p F σ i) ∈ unitInterval
  refine ⟨unitInterval.prod_mem fun _ _ => Q _, fun B l => ?_⟩
  --> B : σ.B r;  l : i + m ≤ σ.v
  --> ⊢ s * g (H \ occ σ.X σ.O z (i + m)) ≤ Rm p o F σ i m * (s * g (H \ occ σ.X σ.O z i))
  induction m; simp [Rm]; rename_i m ih
  --> ih : i + m ≤ σ.v → s * g (H \ occ σ.X σ.O z (i + m)) ≤ Rm p o F σ i m * (s * g (H \ occ σ.X σ.O z i))
  --> l : i + (m + 1) ≤ σ.v
  --> ⊢ s * g (H \ occ σ.X σ.O z (i + (m + 1))) ≤ Rm p o F σ i (m + 1) * (s * g (H \ occ σ.X σ.O z i))
  rw [Rm, prod_range_succ_comm, mul_assoc, ← add_assoc, occ_succ]; refine le_trans ?_ (mul_le_mul_of_nonneg_left (ih (by omega)) (Q _).1)
  --> ⊢ s * g (if σ.O (i + m) then (H \ occ σ.X σ.O z (i + m)) \ {z + σ.X (i + m)} else H \ occ σ.X σ.O z (i + m)) ≤ o * (1 - QQ p F σ (i + m)) * (s * g (H \ occ σ.X σ.O z (i + m)))
  rw [← add_assoc] at l; generalize i + m = i at l; clear ih Q
  --> l : i + 1 ≤ σ.v
  --> ⊢ s * g (if σ.O i then (H \ occ σ.X σ.O z i) \ {z + σ.X i} else H \ occ σ.X σ.O z i) ≤ o * (1 - QQ p F σ i) * (s * g (H \ occ σ.X σ.O z i))
  obtain ⟨g0, -, G⟩ := G (H \ occ σ.X σ.O z i); have a := mul_le_mul_of_nonneg_right (q i).2 g0.le; have := o1.2
  --> g0 : 0 < g (H \ occ σ.X σ.O z i)
  --> G : ∀ (x : Site), g (H \ occ σ.X σ.O z i) - g ((H \ occ σ.X σ.O z i) \ {x}) - cnv (at_ x (uF p)) g (H \ occ σ.X σ.O z i) ∈ Set.Icc 0 (ε * g (H \ occ σ.X σ.O z i))
  --> a : QQ p F σ i * g (H \ occ σ.X σ.O z i) ≤ 2e-2 * g (H \ occ σ.X σ.O z i);  this : o ≤ 1
  split_ifs with O; swap; /-> O : ¬σ.O i  ⊢ s * g (H \ occ σ.X σ.O z i) ≤ o * (1 - QQ p F σ i) * (s * g (H \ occ σ.X σ.O z i)) -/ rcases e with ⟨rfl, e⟩ | ⟨rfl, e⟩ <;> simp [QQ, O, e, g0, this]
  --> O : σ.O i
  --> ⊢ s * g ((H \ occ σ.X σ.O z i) \ {z + σ.X i}) ≤ o * (1 - QQ p F σ i) * (s * g (H \ occ σ.X σ.O z i))
  suffices QQ p F σ i * (s * g (H \ occ σ.X σ.O z i)) ≤ cnv (at_ (z + σ.X i) (uF p)) g (H \ occ σ.X σ.O z i) * s by
    --> this : QQ p F σ i * (s * g (H \ occ σ.X σ.O z i)) ≤ cnv (at_ (z + σ.X i) (uF p)) g (H \ occ σ.X σ.O z i) * s
    obtain ⟨u, v⟩ := G (z + σ.X i); /-> u : 0 ≤ g (H \ occ σ.X σ.O z i) - g ((H \ occ σ.X σ.O z i) \ {z + σ.X i}) - cnv (at_ (z + σ.X i) (uF p)) g (H \ occ σ.X σ.O z i);  v : g (H \ occ σ.X σ.O z i) - g ((H \ occ σ.X σ.O z i) \ {z + σ.X i}) - cnv (at_ (z + σ.X i) (uF p)) g (H \ occ σ.X σ.O z i) ≤ ε * g (H \ occ σ.X σ.O z i) -/ rcases e with ⟨rfl, rfl⟩ | ⟨rfl, e⟩ <;> nlinarith
  simp only [site_law, QQ, sum_mul, mul_assoc, add_sub_assoc z]; gcongr ∑ b ∈ _, _ * ∑ c ∈ _, ?_ with b m c; /-> b : Bq;  m : b ∈ BS p  ⊢ 0 ≤ wb p b -/ exact wb0 _
  --> b : Bq;  m : b ∈ BS p;  c : ℕ;  a✝ : c ∈ b.snd
  --> ⊢ ind (σ.O i ∧ Av p σ.X σ.O i b c) * (F (σ.nx p i b c) i (vj p b.fst) * (s * g (H \ occ σ.X σ.O z i))) ≤ ind (plc p b (z + (σ.X i - Cl p b.fst c)) ⊆ H \ occ σ.X σ.O z i) * (g ((H \ occ σ.X σ.O z i) \ plc p b (z + (σ.X i - Cl p b.fst c))) * s)
  have n := (mem_BS.1 m).1; have := (h _ i _).2 (B.nx n (le_of_lt l) (B i l) c) le_rfl
  --> n : b.fst < ND p
  --> this : -s * g (H \ occ (σ.nx p i b c).X (σ.nx p i b c).O z (i + vj p b.fst)) ≤ F (σ.nx p i b c) i (vj p b.fst) * (-s * g (H \ occ (σ.nx p i b c).X (σ.nx p i b c).O z i))
  rw [(occ_nx m).1, (occ_nx m).2, ← sdiff_sdiff_left] at this
  --> this : -s * g ((H \ occ σ.X σ.O z i) \ plc p b (z + (σ.X i - Cl p b.fst c))) ≤ F (σ.nx p i b c) i (vj p b.fst) * (-s * g (H \ occ σ.X σ.O z i))
  rw [and_iff_right O, Av_iff z, subset_sdiff, and_iff_right (a := plc .. ⊆ H) (image_subset_iff.2 fun k _ => ?_)]; /-> ⊢ ind (Disjoint (plc p b (z + (σ.X i - Cl p b.fst c))) (occ σ.X σ.O z i)) * … ≤ ind (Disjoint (plc p b (z + (σ.X i - Cl p b.fst c))) (occ σ.X σ.O z i)) * … -/ exact mul_le_mul_of_nonneg_left (by linarith) (by simp)
  --> k : ℕ;  x✝ : k ∈ b.snd  ⊢ z + (σ.X i - Cl p b.fst c) + Cl p b.fst k ∈ H
  rw [add_assoc]; /-> ⊢ z + (σ.X i - Cl p b.fst c + Cl p b.fst k) ∈ H -/ exact w _ (mem_bx.2 fun a => by have := B i l a; have := Cl_le n c a; have := Cl_le n k a; simp; /-> a : Fin 3;  this✝¹ : (σ.X i a).natAbs ≤ r;  this✝ : 0 ≤ Cl p b.fst c a ∧ Cl p b.fst c a ≤ Ext p b.fst a ∧ Ext p b.fst a ≤ 15;  this : 0 ≤ Cl p b.fst k a ∧ Cl p b.fst k a ≤ Ext p b.fst a ∧ Ext p b.fst a ≤ 15  ⊢ -60 ≤ σ.X i a - Cl p b.fst c a + Cl p b.fst k a ∧ σ.X i a - Cl p b.fst c a + Cl p b.fst k a ≤ 60 -/ omega)
instance phFact (md) : Fact (ph md < 2) := ⟨by have := f_side; rw [ph]; /-> this : side < 2  ⊢ (if md = 1 then 1 - side else side) < 2 -/ omg⟩
lemma om_rng (md i) : om md i ∈ Set.Icc 0 1 ∧ th md ^ i ∈ Set.Icc 0 1 :=
  ⟨by unfold om ep2; split_ifs <;> norm_num, pow_mem (S := unitInterval.submonoid) (by unfold th; split_ifs <;> norm_num) _⟩
lemma Ga.one (G : Ga p g 64e-7) (H x) : 0.979 * g H ≤ g (H \ {x}) := by
  obtain ⟨a, b, c⟩ := G H
  --> a : 0 < g H;  b : ∀ (A : Finset Site), g (H \ A) ≤ g H
  --> c : ∀ (x : Site), g H - g (H \ {x}) - cnv (at_ x (uF p)) g H ∈ Set.Icc 0 (64e-7 * g H)
  have : cnv (at_ x (uF p)) g H ≤ 0.02 * g H := by
    grw [← (f_ND p p2.1).2.2.2.2, ← sum_uF x H, sum_mul]; /-> ⊢ cnv (at_ x (uF p)) g H ≤ ∑ i ∈ H.powerset, at_ x (uF p) i * g H -/ exact sum_le_sum fun _ _ => mul_le_mul_of_nonneg_left (b _) (mul_nonneg (by simp) (uF0 _))
  linarith [(c x).2]
lemma Ga.rooms (G : Ga (ph md) g (if md = 1 then 64e-7 else ep2)) (w : ∀ y ∈ bx 60, z + y ∈ H) : RB g H z (sg md) 30 (Rm2 md) := by
  refine G.step w (G.step w (fun σ i m => ⟨(om_rng ..).2, ?_⟩) le_rfl (om_rng ..).1 ?_) (by simp) (om_rng ..).1 ?_
  rotate_left; /-> ⊢ -sg md = 1 ∧ om md 1 = 1 ∨ -sg md = -1 ∧ (1.03 * if md = 1 then 64e-7 else ep2) ≤ 1 - om md 1 -/ iterate 2 by_cases e : md = 1 <;> norm_num [sg, om, e]
  --> σ : Cs;  i m : ℕ
  --> ⊢ σ.B (30 + 15 + 15) → i + m ≤ σ.v → - -sg md * g (H \ occ σ.X σ.O z (i + m)) ≤ th md ^ m * (- -sg md * g (H \ occ σ.X σ.O z i))
  rintro - -; induction m; simp; rename_i m ih
  --> ih : - -sg md * g (H \ occ σ.X σ.O z (i + m)) ≤ th md ^ m * (- -sg md * g (H \ occ σ.X σ.O z i))
  --> ⊢ - -sg md * g (H \ occ σ.X σ.O z (i + (m + 1))) ≤ th md ^ (m + 1) * (- -sg md * g (H \ occ σ.X σ.O z i))
  rw [pow_succ', mul_assoc, ← add_assoc, occ_succ]; generalize H \ _ = K at ih ⊢; have a := G K
  --> K : Finset Site;  ih : - -sg md * g K ≤ th md ^ m * (- -sg md * g (H \ occ σ.X σ.O z i))
  --> a : 0 < g K ∧ (∀ (A : Finset Site), g (K \ A) ≤ g K) ∧ ∀ (x : Site), g K - g (K \ {x}) - cnv (at_ x (uF (ph md))) g K ∈ Set.Icc 0 ((if md = 1 then 64e-7 else ep2) * g K)
  --> ⊢ - -sg md * g (if σ.O (i + m) then K \ {z + σ.X (i + m)} else K) ≤ th md * (th md ^ m * …)
  by_cases e : md = 1 <;> simp only [th, sg, e, if_true, if_false] at G ih ⊢ <;> split_ifs
  --> e : md = 1;  G : Ga (ph 1) g 64e-7
  --> ih : - - -1 * g K ≤ 0.979 ^ m * (- - -1 * g (H \ occ σ.X σ.O z i));  h✝ : σ.O (i + m)
  --> ⊢ - - -1 * g (K \ {z + σ.X (i + m)}) ≤ 0.979 * (0.979 ^ m * (- - -1 * g (H \ occ σ.X σ.O z i)))
  · linarith [G.one K (z + σ.X (i + m))]
  --> e : md = 1;  G : Ga (ph 1) g 64e-7
  --> ih : - - -1 * g K ≤ 0.979 ^ m * (- - -1 * g (H \ occ σ.X σ.O z i));  h✝ : ¬σ.O (i + m)
  --> ⊢ - - -1 * g K ≤ 0.979 * (0.979 ^ m * (- - -1 * g (H \ occ σ.X σ.O z i)))
  all_goals linarith [a.2.1 {z + σ.X (i + m)}]

end P
end
end

section -- P.Clu2

noncomputable section
namespace P
open Finset Function
open scoped Classical
set_option autoImplicit false
set_option maxHeartbeats 1600000
attribute [local irreducible] Ex Finset.sum Finset.prod Problem.box
open Numerics Chance
variable {j c i k t s m V : ℕ} {σ : Cs}
def sm2 (σ : Cs) (F : Cs → ℝ) (b : Bq) (u : ℕ) : ℝ := let i := u / vj 0 b.1; let c := u % vj 0 b.1
  ind (i < σ.v ∧ c ∈ b.2 ∧ σ.O i ∧ Av 0 σ.X σ.O i b c) * F (σ.nx 0 i b c)
def sm3 (σ : Cs) (F : Cs → ℝ) (b : Bq) (R r : ℕ) : ℝ := ∑ x ∈ range ((σ.v * vj 0 b.1 - 1) / R + 1), sm2 σ F b (R * x + r)
def st2 (m t V j : ℕ) (F : ℕ → Bq → Draw → ℝ) (d : Draw) : ℝ := let w := wm 0 (sbox · m t V) (part d j)
  if w.2.Nonempty then cwt m t V (cj w.1) * F w.1 ⟨cj w.1, w.2⟩ d else 0
def C2 : ℕ → ℕ → ℕ → Draw → Cs → ℝ
  | 0, _, _, _, σ => NFt 0 σ
  | m + 1, j, s, d, σ => st2 m (ct s) (cv 0 s) j (fun s b d => sm3 σ (C2 m (j + 1) s d) b (strd m (ci s) b.1) (cr s)) d
lemma sum_blk (f : ℕ → ℝ) (a b) : ∑ x ∈ range a, ∑ r ∈ range b, f (b * x + r) = ∑ u ∈ range (b * a), f u := by
  induction a <;> simp [sum_range_succ, mul_add, sum_range_add, *]
abbrev G8 := (ℕ → ℕ) → ℕ → ℕ → ℕ → ℕ → ℕ → ℕ → N2
abbrev re2 (S : ℕ → ℕ) (k l a : ℕ) := ∑ x ∈ range (k + 1 - l), ex0 (cj (S (l + x))) a
abbrev GS2 (k : ℕ) (S : ℕ → ℕ) (Z : N2) (l m n : ℕ) (G : G8) : G8 := fun Y i z A0 A1 A2 B0 B1 B2 =>
  let Y := YY Y (Z l) i z; let b := S (min k m); let v := vj 0 (cj b); let R := strd (k - m) (ci b) (cj b); let V := i + vj 0 (cj (S (min k l)))
  ∑ x ∈ range ((V * v - 1) / R + 1), let i := (R * x + cr b) / v; let c := Z m ((R * x + cr b) % v); let z := Y i - c
    let a (A u) := min A (z / u % 256); let e (B u a) := max B (z / u % 256 + ex0 (cj b) a); let f (A B u i) := e B u i - a A u + re2 S k n i
    if V ≤ i ∨ c = 0 ∨ Y i = 0 then 0 else if fit0 (f A0 B0 1 0) (f A1 B1 256 1) (f A2 B2 65536 2) ≠ 0 ∨ AV 0 (cj b) Y (Z m) i z ≠ 0 then 0 else
      G Y i z (a A0 1) (a A1 256) (a A2 65536) (e B0 1 0) (e B1 256 1) (e B2 65536 2)
abbrev nx2 (k m : ℕ) (G : G8) : G8 := fun Y i z a b c d e f => if k = m then 1 else G Y i z a b c d e f
variable [Hyp]
instance fact02 : Fact (0 < 2) := ⟨two_pos⟩
lemma strd_rng (m V j) : 0 < strd m V j ∧ strd m V j ≤ 64 := by unfold strd; generalize V * vj 0 j / RN m = x; /-> x : ℕ  ⊢ 0 < 1 + min x 63 ∧ 1 + min x 63 ≤ 64 -/ omega
lemma sm3_sum (F) {b} (m : b ∈ BS 0) {R} (p : 0 < R) : ∑ r ∈ range R, sm3 σ F b R r = ∑ i ∈ range σ.v, ∑ c ∈ b.2, ind (σ.O i ∧ Av 0 σ.X σ.O i b c) * F (σ.nx 0 i b c) := by
  rw [mem_BS] at m; have v := (vj_lt m.1).1
  --> m : b.fst < ND 0 ∧ b.snd ⊆ range (vj 0 b.fst) ∧ Spans (SI 0 b.fst) b.snd;  v : 0 < vj 0 b.fst
  unfold sm3; rw [sum_comm, sum_blk, ← sum_subset (range_mono (a := σ.v * vj 0 b.1) (Nat.le_of_pred_lt (Nat.lt_mul_div_succ (σ.v * vj 0 b.1 - 1) p))), mul_comm, ← sum_blk]; swap
  --> ⊢ ∀ x ∈ range (R * ((σ.v * vj 0 b.fst - 1) / R + 1)), x ∉ range (σ.v * vj 0 b.fst) → sm2 σ F b x = 0
  · intro _ _ h; rw [mem_range, ← Nat.div_lt_iff_lt_mul v] at h; /-> a✝ : x✝ ∈ range (R * ((σ.v * vj 0 b.fst - 1) / R + 1));  h : ¬x✝ / vj 0 b.fst < σ.v  ⊢ sm2 σ F b x✝ = 0 -/ simp [sm2, h]
  --> ⊢ ∑ x ∈ range σ.v, ∑ r ∈ range (vj 0 b.fst), sm2 σ F b (vj 0 b.fst * x + r) = …
  congr! 1 with i l; refine (sum_subset_zero_on_sdiff m.2.1 ?_ fun c n => ?_).symm; /-> i : ℕ;  l : i ∈ range σ.v  ⊢ ∀ x ∈ range (vj 0 b.fst) \ b.snd, sm2 σ F b (vj 0 b.fst * i + x) = 0 -/ simp +contextual [sm2, Nat.mod_eq_of_lt]
  --> i : ℕ;  l : i ∈ range σ.v;  c : ℕ;  n : c ∈ b.snd
  --> ⊢ ind (σ.O i ∧ Av 0 σ.X σ.O i b c) * F (σ.nx 0 i b c) = sm2 σ F b (vj 0 b.fst * i + c)
  simp [sm2, Nat.mul_add_div v, Nat.mod_eq_of_lt, Nat.div_eq_of_lt, mem_range.1 (m.2.1 n), n, mem_range.1 l]
attribute [local irreducible] strd randint
def Qs (t V s : ℕ) : Prop := s ≠ 0 ∧ cj s < ND 0 ∧ ct s = t - sj 0 (cj s) ∧ ci s = V
lemma sbox_law (m5 : m < 5) (ht : t < 16) (hV : V < 253 - 63 * m) : Sm 0 (sbox · m t V) ∧ (∀ d, sbox d m t V ≠ 0 → Qs t V (sbox d m t V)) ∧
    ∀ (F : ℕ → ℝ) (G : ℕ → ℕ → ℝ), F 0 = 0 → (∀ s, Qs t V s → F s = U32 / CN (crow m t V + cj s) * strd m V (cj s) * G (cj s) (cr s)) →
    Ev (fun d => F (sbox d m t V)) = ∑ j ∈ range (ND 0), ∑ r ∈ range (strd m V j), G j r := by
  obtain ⟨u, v⟩ := f_CN m m5 t ht V hV
  --> u : ∑ j ∈ range (ND 0), CN (crow m t V + j) ≤ 4294967296
  --> v : ∀ j < ND 0, 0 < CN (crow m t V + j) ∧ cwt m t V j * ↑(if V = 0 then 1 else (V * vj 0 j - 1) / strd m V j + 1) * BD m (t - sj 0 j) (V + vj 0 j) ≤ BD (m + 1) t V
  let C (j r) := if j = 0 then 0 else j + 1024 * r + 65536 * (t - sj 0 (j - 1)) + 1048576 * V
  have D (j) (l : j < ND 0) (r) (_ : r < strd m V j) : cj (C (j + 1) r) = j ∧ cr (C (j + 1) r) = r ∧ Qs t V (C (j + 1) r) := by
    have := strd_rng m V j; have := (f_ND 0 two_pos).1
    --> this✝ : 0 < strd m V j ∧ strd m V j ≤ 64;  this : ND 0 < 1024
    have e : C (j + 1) r = _ := if_neg (by simp)
    --> e : C (j + 1) r = j + 1 + 1024 * r + 65536 * (t - sj 0 (j + 1 - 1)) + 1048576 * V
    clear_value C; rw [Nat.add_sub_cancel] at e
    --> e : C (j + 1) r = j + 1 + 1024 * r + 65536 * (t - sj 0 j) + 1048576 * V
    have : cj (C (j + 1) r) = j := by rw [cj]; omega
    rw [Qs, this, cr, ct, ci]; /-> ⊢ j = j ∧ (C (j + 1) r - 1) / 1024 % 64 = r ∧ C (j + 1) r ≠ 0 ∧ j < ND 0 ∧ (C (j + 1) r - 1) / 65536 % 16 = t - sj 0 j ∧ (C (j + 1) r - 1) / 1048576 = V -/ omega
  let N := npick (CN <| crow m t V + ·) (· + 1)
  have E (n u) : pickn (crow m t V) n u = N n u := by induction n generalizing u <;> rw [pickn] <;> simp [N, npick, *]
  replace E (d) : sbox d m t V = (fun j => C j (randint d 1 (strd m V (j - 1)))) (N (ND 0) (randint d 0 U32)) := by simp only [sbox, E, C]
  have Z (r) : C 0 r = 0 := rfl
  clear_value C; simp only [E]; have a : At 0 fun d => N (ND 0) (randint d 0 U32) := (at_ran 0 U32).map (N (ND 0))
  refine ⟨a.mono.bind (fun j d => C j (randint d 1 (strd m V (j - 1)))) fun _ => ((at_ran ..).map _).mono, fun d => ?_, fun F G z h => ?_⟩
  --> d : Draw
  --> ⊢ C (N (ND 0) (randint d 0 4294967296)) (randint d 1 (strd m V (N (ND 0) (randint d 0 4294967296) - 1))) ≠ 0 → Qs t V (C (N (ND 0) (randint d 0 4294967296)) (randint d 1 (strd m V (N (ND 0) (randint d 0 4294967296) - 1))))
  · generalize e : N .. = j; obtain h | ⟨i, l, -, h⟩ := npick_mem .. <;> cases e.symm.trans h; /-> h : npick (fun x => CN (crow m t V + x)) (fun x => x + 1) (ND 0) (randint d 0 4294967296) = 0;  e : N (ND 0) (randint d 0 4294967296) = 0  ⊢ C 0 (randint d 1 (strd m V (0 - 1))) ≠ 0 → Qs t V (C 0 (randint d 1 (strd m V (0 - 1)))) -/ simp [Z]
    --> i : ℕ;  l : i < ND 0
    --> h : npick (fun x => CN (crow m t V + x)) (fun x => x + 1) (ND 0) (randint d 0 4294967296) = i + 1
    --> e : N (ND 0) (randint d 0 4294967296) = i + 1
    --> ⊢ C (i + 1) (randint d 1 (strd m V (i + 1 - 1))) ≠ 0 → Qs t V (C (i + 1) (randint d 1 (strd m V (i + 1 - 1))))
    exact fun _ => (D _ l _ (randint_lt _ _ (strd_rng ..).1)).2.2
  --> F : ℕ → ℝ;  G : ℕ → ℕ → ℝ;  z : F 0 = 0
  --> h : ∀ (s : ℕ), Qs t V s → F s = 4294967296 / ↑(CN (crow m t V + cj s)) * ↑(strd m V (cj s)) * G (cj s) (cr s)
  --> ⊢ (Ev fun d => F (C (N (ND 0) (randint d 0 4294967296)) (randint d 1 (strd m V (N (ND 0) (randint d 0 4294967296) - 1))))) = …
  rw [a.ev_bind (fun j d => F (C j (randint d 1 (strd m V (j - 1))))) fun _ => ((at_ran 1 _).map (C _)).map F]
  --> ⊢ (Ev fun d => Ev fun d_1 => F (C (N (ND 0) (randint d 0 4294967296)) (randint d_1 1 …))) = …
  refine mul_left_cancel₀ (by simp) ((npick_law u _ 0 (fun j => Ev fun d => F (C j (randint d 1 (strd m V (j - 1))))) (by simp [Z, z])).trans ?_)
  --> ⊢ (∑ i ∈ range (ND 0), ↑(CN (crow m t V + i)) * Ev fun d => F (C (i + 1) (randint d 1 (strd m V (i + 1 - 1))))) = ↑4294967296 * …
  rw [mul_sum]; congr! 1 with j l; rw [mem_range] at l; have p := (strd_rng m V j).1; have := (v j l).1
  --> j : ℕ;  l : j < ND 0;  p : 0 < strd m V j;  this : 0 < CN (crow m t V + j)
  --> ⊢ (↑(CN (crow m t V + j)) * Ev fun d => F (C (j + 1) (randint d 1 (strd m V (j + 1 - 1))))) = ↑4294967296 * ∑ r ∈ range (strd m V j), G j r
  rw [Nat.add_sub_cancel, Ev_ran 1 p fun r => F (C _ r), sum_div, mul_sum, mul_sum]
  --> ⊢ ∑ i ∈ range (strd m V j), ↑(CN (crow m t V + j)) * (F (C (j + 1) i) / ↑(strd m V j)) = ∑ i ∈ range (strd m V j), ↑4294967296 * G j i
  congr! 1 with r m; obtain ⟨u, v, w⟩ := D j l r (mem_range.1 m); rw [h _ w, u, v]; push_cast; field_simp
lemma st2_law (m5 : m < 5) (ht : t < 16) (hV : V < 253 - 63 * m) {F : ℕ → Bq → Draw → ℝ} (G : Bq → ℕ → ℝ) (h : ∀ s A, Qs t V s → let b : Bq := ⟨cj s, A⟩; Sm (j + 1) (F s b) ∧
    (∀ d, F s b d ∈ Set.Icc 0 ((if V = 0 then 1 else (V * vj 0 b.1 - 1) / strd m V b.1 + 1 : ℕ) * BD m (ct s) (cv 0 s))) ∧ Ev (F s b) = G b (cr s)) :
    Sm j (st2 m t V j F) ∧ (∀ d, st2 m t V j F d ∈ Set.Icc 0 (BD (m + 1) t V)) ∧ Ev (st2 m t V j F) = ∑ b ∈ BS 0, wb 0 b * ∑ r ∈ range (strd m V b.1), G b r := by
  obtain ⟨a, b, c⟩ := sbox_law m5 ht hV
  --> a : Sm 0 fun x => sbox x m t V;  b : ∀ (d : Draw), sbox d m t V ≠ 0 → Qs t V (sbox d m t V)
  --> c : ∀ (F : ℕ → ℝ) (G : ℕ → ℕ → ℝ), F 0 = 0 → (∀ (s : ℕ), Qs t V s → F s = 4294967296 / ↑(CN (crow m t V + cj s)) * ↑(strd m V (cj s)) * G (cj s) (cr s)) → (Ev fun d => F (sbox d m t V)) = ∑ j ∈ range (ND 0), ∑ r ∈ range (strd m V j), G j r
  let f (w : ℕ × Finset ℕ) (d) := if w.1 ≠ 0 ∧ w.2.Nonempty then cwt m t V (cj w.1) * F w.1 ⟨cj w.1, w.2⟩ d else 0
  rw [show st2 m t V j F = fun d => f (wm 0 (sbox · m t V) (part d j)) d from funext fun _ => if_congr (and_iff_right_of_imp (imp_not_comm.1 (by simp +contextual [wm]))).symm rfl rfl]
  --> ⊢ (Sm j fun d => f (wm 0 (fun x => sbox x m t V) (part d j)) d) ∧ (∀ (d : Draw), (fun d => f (wm 0 (fun x => sbox x m t V) (part d j)) d) d ∈ Set.Icc 0 (BD (m + 1) t V)) ∧ (Ev fun d => f (wm 0 (fun x => sbox x m t V) (part d j)) d) = …
  obtain ⟨u, v⟩ := Bx.step ⟨a, fun d e => (b d e).2.1⟩ j f fun d A => by unfold f; split_ifs with e; /-> d : Draw;  A : Finset ℕ;  e : (sbox d m t V, A).1 ≠ 0 ∧ (sbox d m t V, A).2.Nonempty  ⊢ Sm (j + 1) fun d_1 => cwt m t V (cj (sbox d m t V, A).1) * F (sbox d m t V, A).1 ⟨cj (sbox d m t V, A).1, (sbox d m t V, A).2⟩ d_1 -/ exacts [(h _ A (b d e.1)).1.map _, .const _]
  --> u : Sm j fun d => f (wm 0 (fun x => sbox x m t V) (part d j)) d
  --> v : (Ev fun d => f (wm 0 (fun x => sbox x m t V) (part d j)) d) = Ev fun d => mf 0 (fun w => Ev (f w)) (sbox d m t V)
  refine ⟨u, fun d => ?_, ?_⟩
  --> d : Draw  ⊢ (fun d => f (wm 0 (fun x => sbox x m t V) (part d j)) d) d ∈ Set.Icc 0 (BD (m + 1) t V)
  · simp only [f]; split_ifs with e; swap; /-> e : ¬((wm 0 (fun x => sbox x m t V) (part d j)).1 ≠ 0 ∧ (wm 0 (fun x => sbox x m t V) (part d j)).2.Nonempty)  ⊢ 0 ∈ Set.Icc 0 (BD (m + 1) t V) -/ exact ⟨le_rfl, (f_BD _ (by omega) t ht V (by omega)).1⟩
    --> e : (wm 0 (fun x => sbox x m t V) (part d j)).1 ≠ 0 ∧ (wm 0 (fun x => sbox x m t V) (part d j)).2.Nonempty
    --> ⊢ cwt m t V (cj ….1) * F (wm 0 (fun x => sbox x m t V) (part d j)).1 ⟨cj (wm 0 (fun x => sbox x m t V) (part d j)).1, (wm 0 (fun x => sbox x m t V) (part d j)).2⟩ d ∈ Set.Icc 0 (BD (m + 1) t V)
    have q := b _ e.1; obtain ⟨u, v⟩ := (h _ _ q).2.1 d; have w (j) : 0 ≤ cwt m t V j := by unfold cwt NV NN; /-> ⊢ 0 ≤ (if SI 0 j < NS 0 then ↑(pf 0) * (↑(bb 0 (SI 0 j) 0 0 0 0 0 0) / 70368744177664) else 0) * ↑(vj 0 j ^ 0) * 4294967296 / ↑(CN (crow m t V + j)) * ↑(strd m V j) -/ positivity
    --> q : Qs t V (sbox (part (part d j) 0) m t V)
    --> u : 0 ≤ F (sbox (part (part d j) 0) m t V) ⟨cj (sbox (part (part d j) 0) m t V), ?m.314⟩ d
    --> v : F (sbox (part (part d j) 0) m t V) ⟨cj (sbox (part (part d j) 0) m t V), ?m.314⟩ d ≤ ↑(if V = 0 then 1 else (V * vj 0 ⟨cj (sbox (part (part d j) 0) m t V), ?m.314⟩.fst - 1) / strd m V ⟨cj (sbox (part (part d j) 0) m t V), ?m.314⟩.fst + 1) * BD m (ct (sbox (part (part d j) 0) m t V)) (cv 0 (sbox (part (part d j) 0) m t V))
    rw [cv, q.2.2.1, q.2.2.2] at v
    --> v : … ≤ … * BD m (t - sj 0 (cj (sbox (part (part d j) 0) m t V))) (V + vj 0 (cj (sbox (part (part d j) 0) m t V)))
    exact ⟨mul_nonneg (w _) u, (mul_le_mul_of_nonneg_left v (w _)).trans ((mul_assoc ..).ge.trans ((f_CN m m5 t ht V hV).2 _ q.2.1).2)⟩
  --> ⊢ (Ev fun d => f (wm 0 (fun x => sbox x m t V) (part d j)) d) = ∑ b ∈ BS 0, wb 0 b * ∑ r ∈ range (strd m V b.fst), G b r
  rw [v, c _ (fun j r => ∑ A ∈ (range (vj 0 j)).powerset with Spans (SI 0 j) A, wb 0 ⟨j, A⟩ * (ind A.Nonempty * G ⟨j, A⟩ r)) (by simp [mf, f]) fun s q => ?_, BS, sum_sigma]
  --> ⊢ ∑ j ∈ range (ND 0), ∑ r ∈ range (strd m V j), ∑ A ∈ (range (vj 0 j)).powerset with Spans (SI 0 j) A, wb 0 ⟨j, A⟩ * (ind A.Nonempty * G ⟨j, A⟩ r) = ∑ a ∈ range (ND 0), ∑ s ∈ (range (vj 0 a)).powerset with Spans (SI 0 a) s, wb 0 ⟨a, s⟩ * ∑ r ∈ range (strd m V ⟨a, s⟩.fst), G ⟨a, s⟩ r
  · congr! 1; rw [sum_comm]; congr! 1 with A m; simp [mul_sum, show A.Nonempty from ((mem_filter.1 m).2 0 (by simp)).1.imp fun _ => And.left]
  --> s : ℕ;  q : Qs t V s
  --> ⊢ mf 0 (fun w => Ev (f w)) s = 4294967296 / ↑(CN (crow m t V + cj s)) * ↑(strd m V (cj s)) * ∑ A ∈ (range (vj 0 (cj s))).powerset with Spans (SI 0 (cj s)) A, wb 0 ⟨cj s, A⟩ * (ind A.Nonempty * G ⟨cj s, A⟩ (cr s))
  rw [← shape_sum q.2.1 _ (by simp), ← Ev_cmul, ← Ev_cmul]; refine Ev_congr fun d => ?_
  --> d : Draw
  --> ⊢ (fun w => Ev (f w)) (s, mb 0 s d) = … * (NN 0 (SI 0 (cj s)) * (ind (bits (vj 0 (cj s)) (shape d 0 (SI 0 (cj s)))).Nonempty * G ⟨cj s, bits (vj 0 (cj s)) (shape d 0 (SI 0 (cj s)))⟩ (cr s)))
  simp only [f, mb, msk, if_neg q.1, and_iff_right q.1]; split_ifs with e <;> simp [e, Ev_cmul, (h s _ q).2.2, cwt, NV]; /-> e : (bits (vj 0 (cj s)) (shape d 0 (SI 0 (cj s)))).Nonempty  ⊢ NN 0 (SI 0 (cj s)) * 4294967296 / ↑(CN (crow m t V + cj s)) * ↑(strd m V (cj s)) * … = 4294967296 / ↑(CN (crow m t V + cj s)) * ↑(strd m V (cj s)) * (NN 0 (SI 0 (cj s)) * G ⟨cj s, bits (vj 0 (cj s)) (shape d 0 (SI 0 (cj s)))⟩ (cr s)) -/ ring
lemma C2_law (j) (m5 : m < 5) (l : cv 0 s + 63 * m < 316) (v : 0 < σ.v ∧ σ.v ≤ cv 0 s) (g : σ.G) (h : ct s = 0 ∨ σ.sz + ct s ≤ 15) :
    Sm j (C2 m j s · σ) ∧ (∀ d, C2 m j s d σ ∈ Set.Icc 0 (BD m (ct s) (cv 0 s))) ∧ Ev (C2 m j s · σ) = (KO 0)^[m] (NFt 0) σ := by
  have ht (s) : ct s < 16 := Nat.mod_lt _ (by simp)
  induction m generalizing j s σ with
  | zero =>
    --> m5 : 0 < 5;  l : cv 0 s + 63 * 0 < 316
    --> ⊢ (Sm j fun x => C2 0 j s x σ) ∧ (∀ (d : Draw), C2 0 j s d σ ∈ Set.Icc 0 (BD 0 (ct s) (cv 0 s))) ∧ (Ev fun x => C2 0 j s x σ) = (KO 0)^[0] (NFt 0) σ
    simp [C2, Sim.const, NFt]; obtain ⟨a, _ | b | b⟩ := f_BD 0 (by simp) _ (ht s) (cv 0 s) l; omega; swap; /-> a : 0 ≤ BD 0 (ct s) (cv 0 s);  b : BD 0 (ct s) (cv 0 s) = 1  ⊢ (ind ¬Ft 0 (σ.hi - σ.lo)) ≤ BD 0 (ct s) (cv 0 s) -/ simp [b]
    --> a : 0 ≤ BD 0 (ct s) (cv 0 s);  b : 15 < ct s + s0 0
    --> ⊢ (ind ¬Ft 0 (σ.hi - σ.lo)) ≤ BD 0 (ct s) (cv 0 s)
    have := (f_ND 0 two_pos).2.1; /-> this : s0 0 < 16 -/ simpa [fit_of (p := 0) (sub_pos.2 g.2) (.inl (show σ.sz < _ by omega))]
  | succ m ih =>
    --> ih : ∀ {s : ℕ} {σ : Cs} (j : ℕ), m < 5 → cv 0 s + 63 * m < 316 → 0 < σ.v ∧ σ.v ≤ cv 0 s → σ.G → ct s = 0 ∨ σ.sz + ↑(ct s) ≤ 15 → (Sm j fun x => C2 m j s x σ) ∧ (∀ (d : Draw), C2 m j s d σ ∈ Set.Icc 0 (BD m (ct s) (cv 0 s))) ∧ (Ev fun x => C2 m j s x σ) = (KO 0)^[m] (NFt 0) σ
    --> m5 : m + 1 < 5;  l : cv 0 s + 63 * (m + 1) < 316
    --> ⊢ (Sm j fun x => C2 (m + 1) j s x σ) ∧ (∀ (d : Draw), C2 (m + 1) j s d σ ∈ Set.Icc 0 (BD (m + 1) (ct s) (cv 0 s))) ∧ (Ev fun x => C2 (m + 1) j s x σ) = (KO 0)^[m + 1] (NFt 0) σ
    simp only [C2]
    --> ⊢ (Sm j fun x => st2 m (ct s) (cv 0 s) j (fun s b d => sm3 σ (C2 m (j + 1) s d) b (strd m (ci s) b.fst) (cr s)) x) ∧ (∀ (d : Draw), st2 m (ct s) (cv 0 s) j (fun s b d => sm3 σ (C2 m (j + 1) s d) b (strd m (ci s) b.fst) (cr s)) d ∈ …) ∧ (Ev fun x => st2 m (ct s) (cv 0 s) j (fun s b d => sm3 σ (C2 m (j + 1) s d) b (strd m (ci s) b.fst) (cr s)) x) = (KO 0)^[m + 1] (NFt 0) σ
    refine (st2_law (by omega) (ht s) (by omega) (fun b => sm3 σ ((KO 0)^[m] (NFt 0)) b (strd m (cv 0 s) b.1)) fun r A ⟨_, n, t, e⟩ => ?_).imp_right (.imp_right (·.trans ?_)); swap
    --> x✝ : Ev (st2 m (ct s) (cv 0 s) j fun s b d => sm3 σ (C2 m (j + 1) s d) b (strd m (ci s) b.fst) (cr s)) = ∑ b ∈ BS 0, wb 0 b * ∑ r ∈ range (strd m (cv 0 s) b.fst), sm3 σ ((KO 0)^[m] (NFt 0)) b (strd m (cv 0 s) b.fst) r
    --> ⊢ ∑ b ∈ BS 0, wb 0 b * ∑ r ∈ range (strd m (cv 0 s) b.fst), sm3 σ ((KO 0)^[m] (NFt 0)) b (strd m (cv 0 s) b.fst) r = (KO 0)^[m + 1] (NFt 0) σ
    · rw [iterate_succ_apply', KO, sum_comm]; congr! 1 with b m; rw [sm3_sum _ m (strd_rng ..).1, mul_sum]
    --> r : ℕ;  A : Finset ℕ;  x✝ : Qs (ct s) (cv 0 s) r;  left✝ : r ≠ 0;  n : cj r < ND 0
    --> t : ct r = ct s - sj 0 (cj r);  e : ci r = cv 0 s  ⊢ (long)
    have := vj_lt n; have := cv.eq_1 0 r
    --> this✝ : 0 < vj 0 (cj r) ∧ vj 0 (cj r) < 64;  this : cv 0 r = ci r + vj 0 (cj r)  ⊢ (long)
    replace ih (i c) (_ : i < σ.v) := ih (s := r) (j + 1) (by omega) (by omega) (σ := σ.nx 0 i ⟨cj r, A⟩ c) (by simp only [Cs.nx]; omega) (g.1.nx n ..).1
      (by have := (g.1.nx (b := ⟨cj r, A⟩) n i c).2; dsimp only at this; /-> i c : ℕ;  x✝ : i < σ.v;  this : (σ.nx 0 i ⟨cj r, A⟩ c).sz ≤ σ.sz + ↑(sj 0 (cj r))  ⊢ ct r = 0 ∨ (σ.nx 0 i ⟨cj r, A⟩ c).sz + ↑(ct r) ≤ 15 -/ omega)
    --> ih : ∀ (i c : ℕ), i < σ.v → (Sm (j + 1) fun x => C2 m (j + 1) r x (σ.nx 0 i ⟨cj r, A⟩ c)) ∧ (∀ (d : Draw), C2 m (j + 1) r d (σ.nx 0 i ⟨cj r, A⟩ c) ∈ Set.Icc 0 (BD m (ct r) (cv 0 r))) ∧ (Ev fun x => C2 m (j + 1) r x (σ.nx 0 i ⟨cj r, A⟩ c)) = (KO 0)^[m] (NFt 0) (σ.nx 0 i ⟨cj r, A⟩ c)
    --> ⊢ (long)
    have K (u) : let f (d) := sm2 σ (C2 m (j + 1) r d) ⟨cj r, A⟩ u; Sm (j + 1) f ∧ (∀ d, f d ∈ Set.Icc 0 (BD m (ct r) (cv 0 r))) ∧ Ev f = sm2 σ ((KO 0)^[m] (NFt 0)) ⟨cj r, A⟩ u := by
      simp only [sm2, ind]; split_ifs with e; simpa using ih _ _ e.1; simp [Sim.const, f_BD m (by omega) _ (ht r) (cv 0 r) (by omega)]
    simp only [sm3, e]
    refine ⟨.sum fun _ _ => (K _).1, fun d => ⟨sum_nonneg fun _ _ => ((K _).2.1 d).1, ?_⟩, (Ev_sum fun _ _ => (K _).1).trans (sum_congr rfl fun _ _ => (K _).2.2)⟩
    --> d : Draw
    --> ⊢ ∑ x ∈ range ((σ.v * vj 0 (cj r) - 1) / strd m (cv 0 s) (cj r) + 1), sm2 σ (C2 m (j + 1) r d) ⟨cj r, A⟩ (strd m (cv 0 s) (cj r) * x + cr r) ≤ ↑(if cv 0 s = 0 then 1 else (cv 0 s * vj 0 (cj r) - 1) / strd m (cv 0 s) (cj r) + 1) * BD m (ct r) (cv 0 r)
    have := ((K 0).2.1 d).elim le_trans
    --> this : 0 ≤ BD m (ct r) (cv 0 r)
    grw [sum_le_card_nsmul _ _ _ fun _ _ => ((K _).2.1 d).2, card_range, nsmul_eq_mul, if_neg (by omega), v.2]
def Ok2 (k l v : ℕ) (Z : ℕ → ℕ) (w : ℝ) (F : Cs → ℝ) (G : G8) : Prop := l ≤ k → ∀ Y i z (A B : Fin 3 → ℕ) (σ : Cs), σ.G → σ.L (15 * l + 15) (YY Y Z i z) → i + v = σ.v →
  (∀ a, A a = σ.lo a + 128 ∧ B a = σ.hi a + 128) → F σ = w * G Y i z (A 0) (A 1) (A 2) (B 0) (B 1) (B 2)
lemma clu2_eq (k0 : k ≠ 0) (k5 : k < 5) (d) : clu2 d k = st2 k 15 0 0 (fun s b d => C2 k 1 s d (cs0.nx 0 0 b 0)) d := by
  obtain ⟨S, S0, S1, e⟩ : ∃ S : ℕ → ℕ, sbox (part (part d 0) 0) k 15 0 = S 0 ∧ (∀ l, sbox (part (part d (l + 1)) 0) (k - (l + 1)) (ct (S l)) (cv 0 (S l)) = S (l + 1)) ∧ clu2 d k =
      let Z (l c) := Numerics.bit (if k < l then 0 else shp0 (part (part d l) 1) 0 0 (SI 0 (cj (S (min k l))))) c * cpos 0 (cj (S (min k l))) c
      let G := GS2 k S Z; let n := G 0 1 2 (nx2 k 1 <| G 1 2 3 <| nx2 k 2 <| G 2 3 4 <| nx2 k 3 <| G 3 4 5 fun _ _ _ _ _ _ _ _ _ => 1) (fun _ => 0) 0 8421504 128 128 128
      let e (a) := 128 + ex0 (cj (S (min k 0))) a; let w (l) := cwt (k - l) (if l = 0 then 15 else ct (S (l - 1))) (ci (S l)) (cj (S l))
      if fit0 (re2 S k 0 0) (re2 S k 0 1) (re2 S k 0 2) = 0 then if n (e 0) (e 1) (e 2) = 0 ∨ ∏ l ∈ range (k + 1), min 1 (msk (part (part d l) 1) 0 (S l)) = 0 then 0 else n (e 0) (e 1) (e 2) * ∏ l ∈ range (k + 1), w l else 0 :=
    ⟨clu2.S d k, by rw [clu2.S, if_pos rfl], fun l => by rw [clu2.S.eq_def _ _ (l + 1)]; simp, by krfl⟩
  rw [e]; clear e; extract_lets Z G n e w
  --> Z : ℕ → ℕ → ℕ;  G : ℕ → ℕ → ℕ → G8 → G8;  n : ℕ → N2;  e : ℕ → ℕ;  w : ℕ → ℝ
  --> ⊢ (if fit0 (re2 S k 0 0) (re2 S k 0 1) (re2 S k 0 2) = 0 then if n (e 0) (e 1) (e 2) = 0 ∨ ∏ l ∈ range (k + 1), min 1 (msk (part (part d l) 1) 0 (S l)) = 0 then 0 else ↑(n (e 0) (e 1) (e 2)) * ∏ l ∈ range (k + 1), w l else 0) = …
  have Q (l) (u : l ≤ k) (h : ∀ i ≤ l, S i ≠ 0) : cj (S l) < ND 0 ∧ cv 0 (S l) ≤ 63 * l + 63 ∧ ci (S l) = if l = 0 then 0 else cv 0 (S (l - 1)) := by
    induction l with
    --> u : 0 ≤ k;  h : ∀ i ≤ 0, S i ≠ 0
    --> ⊢ cj (S 0) < ND 0 ∧ cv 0 (S 0) ≤ 63 * 0 + 63 ∧ ci (S 0) = if 0 = 0 then 0 else cv 0 (S (0 - 1))
    | zero => obtain ⟨-, a, -, b⟩ := S0 ▸ (sbox_law k5 (by simp) (by omega)).2.1 _ (S0.trans_ne (h 0 le_rfl)); have := vj_lt a; simp [cv]; /-> a : cj (S 0) < ND 0;  b : ci (S 0) = 0;  this : 0 < vj 0 (cj (S 0)) ∧ vj 0 (cj (S 0)) < 64  ⊢ cj (S 0) < ND 0 ∧ ci (S 0) + vj 0 (cj (S 0)) ≤ 63 ∧ ci (S 0) = 0 -/ omega
    | succ l ih =>
      --> ih : l ≤ k → (∀ i ≤ l, S i ≠ 0) → cj (S l) < ND 0 ∧ cv 0 (S l) ≤ 63 * l + 63 ∧ ci (S l) = if l = 0 then 0 else cv 0 (S (l - 1))
      --> u : l + 1 ≤ k;  h : ∀ i ≤ l + 1, S i ≠ 0
      --> ⊢ cj (S (l + 1)) < ND 0 ∧ cv 0 (S (l + 1)) ≤ 63 * (l + 1) + 63 ∧ ci (S (l + 1)) = if l + 1 = 0 then 0 else cv 0 (S (l + 1 - 1))
      have := (ih (by omega) fun i _ => h i (by omega)).2.1
      --> this : cv 0 (S l) ≤ 63 * l + 63
      obtain ⟨-, a, -, b⟩ := S1 l ▸ (sbox_law (by omega) (Nat.mod_lt _ (by simp)) (by omega)).2.1 _ ((S1 l).trans_ne (h _ le_rfl)); have := vj_lt a; rw [cv]; simp; /-> a : cj (S (l + 1)) < ND 0;  b : ci (S (l + 1)) = cv 0 (S l);  this : 0 < vj 0 (cj (S (l + 1))) ∧ vj 0 (cj (S (l + 1))) < 64  ⊢ cj (S (l + 1)) < ND 0 ∧ ci (S (l + 1)) + vj 0 (cj (S (l + 1))) ≤ 63 * (l + 1) + 63 ∧ ci (S (l + 1)) = cv 0 (S l) -/ omega
  let b (l) : Bq := ⟨cj (S l), mb 0 (S l) (part (part d l) 1)⟩; let F (l) := C2 (k - l) (l + 1) (S l) d
  have F1 (l) (u : l < k) (σ) : F l σ = if (b (l + 1)).2.Nonempty then cwt (k - (l + 1)) (ct (S l)) (cv 0 (S l)) (cj (S (l + 1))) * sm3 σ (F (l + 1)) (b (l + 1)) (strd (k - (l + 1)) (ci (S (l + 1))) (cj (S (l + 1)))) (cr (S (l + 1))) else 0 := by
    simp only [F, show k - l = k - (l + 1) + 1 by omega, C2, st2, wm, S1, b]
  have F0 : F k = NFt 0 := by ext; /-> x✝ : Cs  ⊢ F k x✝ = NFt 0 x✝ -/ simp [F, C2]
  simp only [st2, wm, S0]; rw [show C2 k 1 (S 0) d = F 0 from rfl]; clear_value F; clear S0 S1
  --> ⊢ … = if (mb 0 (S 0) (part (part d 0) 1)).Nonempty then cwt k 15 0 (cj (S 0)) * F 0 (cs0.nx 0 0 ⟨cj (S 0), mb 0 (S 0) (part (part d 0) 1)⟩ 0) else 0
  by_cases z : ∏ l ∈ range (k + 1), min 1 (msk (part (part d l) 1) 0 (S l)) = 0
  --> z : ∏ l ∈ range (k + 1), min 1 (msk (part (part d l) 1) 0 (S l)) = 0
  · rw [if_pos (Or.inr z), ite_self]; simp [prod_eq_zero_iff] at z; obtain ⟨_ | l, u, z⟩ := z; /-> u : 0 ≤ k;  z : msk (part (part d 0) 1) 0 (S 0) = 0  ⊢ 0 = if (mb 0 (S 0) (part (part d 0) 1)).Nonempty then cwt k 15 0 (cj (S 0)) * F 0 (cs0.nx 0 0 ⟨cj (S 0), mb 0 (S 0) (part (part d 0) 1)⟩ 0) else 0 -/ simp [mb, z, bits, dig]
    --> l : ℕ;  u : l + 1 ≤ k;  z : msk (part (part d (l + 1)) 1) 0 (S (l + 1)) = 0
    --> ⊢ 0 = if (mb 0 (S 0) (part (part d 0) 1)).Nonempty then cwt k 15 0 (cj (S 0)) * F 0 (cs0.nx 0 0 ⟨cj (S 0), mb 0 (S 0) (part (part d 0) 1)⟩ 0) else 0
    suffices F 0 = 0 by simp [this]
    exact Nat.decreasingInduction (n := l) (motive := fun i _ => F i = 0) (fun i v e => by ext; simp [F1 i (by omega), e, sm3, sm2]) (by ext; simp [F1 l u, b, mb, z, bits, dig]) l.zero_le
  --> z : ¬∏ l ∈ range (k + 1), min 1 (msk (part (part d l) 1) 0 (S l)) = 0
  simp only [z, or_false]; rw [ite_eq_right_iff.2 fun e : n .. = 0 => by rw [e]; simp]; replace z := mins_ne.1 z; simp [msk] at z
  --> z : ∀ t ≤ k, ¬S t = 0 ∧ ¬shape (part (part d t) 1) 0 (SI 0 (cj (S t))) = 0
  --> ⊢ (if … then … else 0) = …
  replace Q (l u) := Q l u fun i v => (z i (v.trans u)).1
  --> Q : ∀ l ≤ k, cj (S l) < ND 0 ∧ cv 0 (S l) ≤ 63 * l + 63 ∧ ci (S l) = if l = 0 then 0 else cv 0 (S (l - 1))
  have N (l) (u : l ≤ k) : (b l).2.Nonempty := by simp only [b, mb, msk, z l u, if_false]; /-> ⊢ (bits (vj 0 (cj (S l))) (shape (part (part d l) 1) 0 (SI 0 (cj (S l))))).Nonempty -/ exact (shape_law two_pos (f_box 0 two_pos _ (Q l u).1).1).2.1 _ (z l u).2
  have eZ (l) (u : l ≤ k) : Z l = ZA 0 (b l) := by
    ext; simp only [Z, b, ← ZA_msk, msk, z l u, u.not_gt, min_eq_right u, if_false]; congr 2; have := (z l u).2
    --> this : ¬shape (part (part d l) 1) 0 (SI 0 (cj (S l))) = 0
    --> ⊢ shp0 (part (part d l) 1) 0 0 (SI 0 (cj (S l))) = shape (part (part d l) 1) 0 (SI 0 (cj (S l)))
    simp only [shape, shp0_eq two_pos (f_box 0 two_pos _ (Q l u).1).1, SHy, SHx] at this ⊢; clear * - this; grind
  have Ps (l) (u : l ≤ k) (σ : Cs) (g : σ.G) (j) (n : j < ND 0) (h : ∀ a : Fin 3, σ.hi a - σ.lo a + re2 S k (l + 1) a ≤ Ext 0 j a) : F l σ = 0 := by
    induction u using Nat.decreasingInduction generalizing σ with
    --> h : ∀ (a : Fin 3), σ.hi a - σ.lo a + ↑(re2 S k (k + 1) ↑a) ≤ Ext 0 j a  ⊢ F k σ = 0
    | self => simp [F0, NFt, fit_of (sub_pos.2 g.2) (.inr ⟨j, n, fun a => by simpa using h a⟩)]
    | of_succ l u ih =>
      --> u : l < k
      --> ih : ∀ (σ : Cs), σ.G → (∀ (a : Fin 3), σ.hi a - σ.lo a + ↑(re2 S k (l + 1 + 1) ↑a) ≤ Ext 0 j a) → F (l + 1) σ = 0
      have m := (Q (l + 1) u).1
      --> m : cj (S (l + 1)) < ND 0
      have this (i c) := ih _ (g.1.nx (b := b (l + 1)) m i c).1 fun a => by
        --> i c : ℕ;  a : Fin 3
        --> ⊢ (σ.nx 0 i (b (l + 1)) c).hi a - (σ.nx 0 i (b (l + 1)) c).lo a + ↑(re2 S k (l + 1 + 1) ↑a) ≤ Ext 0 j a
        have h := h a; have := g.1 i a; have := Cl_le m c a
        --> h : σ.hi a - σ.lo a + ↑(re2 S k (l + 1) ↑a) ≤ Ext 0 j a;  this✝ : σ.lo a ≤ σ.X i a ∧ σ.X i a ≤ σ.hi a
        --> this : 0 ≤ Cl 0 (cj (S (l + 1))) c a ∧ Cl 0 (cj (S (l + 1))) c a ≤ Ext 0 (cj (S (l + 1))) a ∧ Ext 0 (cj (S (l + 1))) a ≤ 15
        rw [re2, show k + 1 - (l + 1) = k + 1 - (l + 1 + 1) + 1 by omega, sum_range_succ', ex0] at h; simp only [← Nat.succ_add_eq_add_succ (l + 1)] at h
        --> h : σ.hi a - σ.lo a + ↑(∑ x ∈ range (k + 1 - ((l + 1).succ + 0)), ex0 (cj (S ((l + 1).succ + x))) ↑a + Numerics.ext 0 (cj (S (l + 1 + 0))) ↑a) ≤ Ext 0 j a
        simp [Cs.nx, b, Ext] at h this ⊢; omega
      --> this : ∀ (i c : ℕ), F (l + 1) (σ.nx 0 i (b (l + 1)) c) = 0
      simp [F1 l u, sm3, sm2, this]
  replace Ps (l) (u : l ≤ k) (σ : Cs) (g : σ.G) (e : Fin 3 → ℕ) (h : ∀ a : Fin 3, e a = σ.hi a - σ.lo a + re2 S k (l + 1) a) (f : fit0 (e 0) (e 1) (e 2) ≠ 0) : F l σ = 0 :=
    have ⟨j, n, k⟩ := (fit_iff (p := 0) (x := (e ·)) (e := fun i => e (.ofNat 3 i)) (by simp)).1 f; Ps l u σ g j n fun a => by rw [k, ← h]
  let O (l) := Ok2 k l (vj 0 (cj (S l))) (Z l) (∏ i ∈ Ico (l + 1) (k + 1), w i) fun σ => if k = l then 1 else F l σ
  have O1 {l G} (h : k ≠ l → O l G) : O l (nx2 k l G) := by
    by_cases e : k = l; simp [O, Ok2, nx2, e]; unfold nx2; /-> e : ¬k = l  ⊢ O l fun Y i z a b c d e f => if k = l then 1 else G Y i z a b c d e f -/ simpa only [e, if_false] using h e
  have O2 {l H} (h : O (l + 1) H) (e : k ≠ l) : O l (G l (l + 1) (l + 1 + 1) H) := fun u Y i z A B σ g L v E => by
    --> l : ℕ;  H : G8;  h : O (l + 1) H;  e : k ≠ l;  u : l ≤ k;  Y : ℕ → ℕ;  i z : ℕ;  A B : Fin 3 → ℕ
    --> σ : Cs;  g : σ.G;  L : σ.L (15 * l + 15) (YY Y (Z l) i z);  v : i + vj 0 (cj (S l)) = σ.v
    --> E : ∀ (a : Fin 3), ↑(A a) = σ.lo a + 128 ∧ ↑(B a) = σ.hi a + 128
    --> ⊢ (fun σ => if k = l then 1 else F l σ) σ = (∏ i ∈ Ico (l + 1) (k + 1), w i) * ↑(G l (l + 1) (l + 1 + 1) H Y i z (A 0) (A 1) (A 2) (B 0) (B 1) (B 2))
    have u' : l + 1 ≤ k := by omega
    obtain ⟨m, -, q⟩ := Q _ u'
    --> m : cj (S (l + 1)) < ND 0;  q : ci (S (l + 1)) = if l + 1 = 0 then 0 else cv 0 (S (l + 1 - 1))
    simp only [e, if_false, F1 l u', if_pos (N _ u'), prod_eq_prod_Ico_succ_bot (Nat.lt_succ_of_le u'), mul_assoc]
    --> ⊢ cwt (k - (l + 1)) (ct (S l)) (cv 0 (S l)) (cj (S (l + 1))) * sm3 σ (F (l + 1)) (b (l + 1)) (strd (k - (l + 1)) (ci (S (l + 1))) (cj (S (l + 1)))) (cr (S (l + 1))) = w (l + 1) * ((∏ i ∈ Ico (l + 1 + 1) k.succ, w i) * …)
    refine congrArg₂ _ (by simp [w, q]) ?_
    --> ⊢ … = (∏ i ∈ Ico (l + 1 + 1) k.succ, w i) * …
    simp only [G, GS2, min_eq_right u, min_eq_right u', v, eZ _ u', sm3]; rw [Nat.cast_sum, mul_sum]; refine sum_congr rfl fun x _ => ?_
    --> x : ℕ
    --> x✝ : x ∈ range ((σ.v * vj 0 (cj (S (l + 1))) - 1) / strd (k - (l + 1)) (ci (S (l + 1))) (cj (S (l + 1))) + 1)
    --> ⊢ (long)
    simp only [sm2, show (b _).1 = cj (S (l + 1)) from rfl]; generalize YY Y _ i z = Y at L ⊢; generalize _ / vj .. = i, _ % vj .. = c
    --> v : i✝ + vj 0 (cj (S l)) = σ.v;  L : σ.L (15 * l + 15) Y;  c : ℕ  ⊢ (long)
    by_cases o : i < σ.v ∧ c ∈ (b (l + 1)).2 ∧ σ.O i; swap
    --> o : ¬(i < σ.v ∧ c ∈ (b (l + 1)).snd ∧ σ.O i)  ⊢ (long)
    · rw [if_pos, ind_neg (by clear * - o; tauto)]; simp; have := L.zero (i := i) (by omega); rw [ZA_zero]; clear * - this o; /-> this : i < σ.v → (Y i = 0 ↔ ¬σ.O i)  ⊢ σ.v ≤ i ∨ c ∉ (b (l + 1)).snd ∨ Y i = 0 -/ grind
    --> o : i < σ.v ∧ c ∈ (b (l + 1)).snd ∧ σ.O i  ⊢ (long)
    obtain ⟨z, ez, p, a⟩ := L.nx (b := b (l + 1)) (by omega) m (bits_sub ..) o.1 o.2.2 o.2.1
    --> ez : Y i - ZA 0 (b (l + 1)) c = z;  p : ↑z = pk (σ.X i - Cl 0 (b (l + 1)).fst c) + 8421504
    --> a : AV 0 (b (l + 1)).fst Y (ZA 0 (b (l + 1))) i z = 0 ↔ Av 0 σ.X σ.O i (b (l + 1)) c  ⊢ (long)
    rw [if_neg (by simp [ZA_zero, L.zero (by omega) o.1, o]), ez]
    by_cases av : Av 0 σ.X σ.O i (b (l + 1)) c; swap; rw [if_pos (.inr (mt a.1 av))]; /-> av : ¬Av 0 σ.X σ.O i (b (l + 1)) c  ⊢ ind (i < σ.v ∧ c ∈ (b (l + 1)).snd ∧ σ.O i ∧ Av 0 σ.X σ.O i (b (l + 1)) c) * F (l + 1) (σ.nx 0 i (b (l + 1)) c) = (∏ i ∈ Ico (l + 1 + 1) k.succ, w i) * ↑0 -/ simp [av]
    --> av : Av 0 σ.X σ.O i (b (l + 1)) c  ⊢ (long)
    rw [ind_pos (by simp [o, av]), one_mul, if_congr (or_iff_left (not_not.2 (a.2 av))) rfl rfl]
    let A' (a : Fin 3) := min (A a) (z / 256 ^ a.1 % 256); let B' (a : Fin 3) := max (B a) (z / 256 ^ a.1 % 256 + ex0 (cj (S (l + 1))) a)
    let τ := σ.nx 0 i (b (l + 1)) c; have g : τ.G := (g.1.nx m ..).1
    have E (a) : A' a = τ.lo a + 128 ∧ B' a = τ.hi a + 128 := by
      have : (z / 256 ^ a.1 % 256 : ℕ) = σ.X i a - Cl 0 (cj (S (l + 1))) c a + 128 := by
        have x := all3.1 (L.1 i o.1); have y := all3.1 (Cl_le m c); simp [pk, b] at p; clear * - x y p u' k5; fin_cases a <;> simp <;> omega
      have E := E a; simp only [A', B', τ, b, Cs.nx, Pi.inf_apply, Pi.sup_apply, Pi.add_apply, Pi.sub_apply, Ext, ex0]; clear * - this E; /-> E : ↑(A a) = σ.lo a + 128 ∧ ↑(B a) = σ.hi a + 128  ⊢ ↑(min (A a) (z / 256 ^ ↑a % 256)) = min (σ.lo a) (σ.X i a - Cl 0 (cj (S (l + 1))) c a) + 128 ∧ ↑(max (B a) (z / 256 ^ ↑a % 256 + Numerics.ext 0 (cj (S (l + 1))) ↑a)) = max (σ.hi a) (σ.X i a - Cl 0 (cj (S (l + 1))) c a + ↑(Numerics.ext 0 (cj (S (l + 1))) ↑a)) + 128 -/ omega
    let f (a) := B' a - A' a + re2 S k (l + 1 + 1) a
    have ef (a) : f a = τ.hi a - τ.lo a + re2 S k (l + 1 + 1) a := by have := E a; have := g.1 0 a; unfold f; /-> this✝ : ↑(A' a) = τ.lo a + 128 ∧ ↑(B' a) = τ.hi a + 128;  this : τ.lo a ≤ τ.X 0 a ∧ τ.X 0 a ≤ τ.hi a  ⊢ ↑(B' a - A' a + re2 S k (l + 1 + 1) ↑a) = τ.hi a - τ.lo a + ↑(re2 S k (l + 1 + 1) ↑a) -/ omega
    split_ifs with c; exact (Ps _ u' τ g f ef c).trans (by simp)
    --> o : i < σ.v ∧ c✝ ∈ (b (l + 1)).snd ∧ σ.O i;  ez : Y i - ZA 0 (b (l + 1)) c✝ = z
    --> p : ↑z = pk (σ.X i - Cl 0 (b (l + 1)).fst c✝) + 8421504
    --> a : AV 0 (b (l + 1)).fst Y (ZA 0 (b (l + 1))) i z = 0 ↔ Av 0 σ.X σ.O i (b (l + 1)) c✝
    --> av : Av 0 σ.X σ.O i (b (l + 1)) c✝
    --> c : ¬fit0 (max (B 0) (z / 1 % 256 + ex0 (cj (S (l + 1))) 0) - min (A 0) (z / 1 % 256) + re2 S k (l + 1 + 1) 0) (max (B 1) (z / 256 % 256 + ex0 (cj (S (l + 1))) 1) - min (A 1) (z / 256 % 256) + re2 S k (l + 1 + 1) 1) (max (B 2) (z / 65536 % 256 + ex0 (cj (S (l + 1))) 2) - min (A 2) (z / 65536 % 256) + re2 S k (l + 1 + 1) 2) ≠ 0
    --> ⊢ F (l + 1) (σ.nx 0 i (b (l + 1)) c✝) = (∏ i ∈ Ico (l + 1 + 1) k.succ, w i) * ↑(H Y i z (min (A 0) (z / 1 % 256)) (min (A 1) (z / 256 % 256)) (min (A 2) (z / 65536 % 256)) (max (B 0) (z / 1 % 256 + ex0 (cj (S (l + 1))) 0)) (max (B 1) (z / 256 % 256 + ex0 (cj (S (l + 1))) 1)) (max (B 2) (z / 65536 % 256 + ex0 (cj (S (l + 1))) 2)))
    refine .trans (ite_eq_right_iff.2 fun e => ?_).symm (h u' Y i z A' B' τ g (eZ _ u' ▸ L.nx0 m o.1.le (L.1 i o.1) p) rfl E)
    --> e : k = l + 1  ⊢ 1 = F (l + 1) (σ.nx 0 i (b (l + 1)) c✝)
    rw [show F (l + 1) = _ from e ▸ F0]; /-> ⊢ 1 = NFt 0 (σ.nx 0 i (b (l + 1)) c✝) -/ exact (ind_pos (mt (fit_iff (e := fun i => f (.ofNat 3 i)) (by simp [ef, e, τ])).2 c)).symm
  obtain ⟨m, -, q⟩ := Q 0 k.zero_le; have g := (cs0_G.nx (b := b 0) m 0 0).1
  --> m : cj (S 0) < ND 0;  q : ci (S 0) = if 0 = 0 then 0 else cv 0 (S (0 - 1))
  --> g : (cs0.nx 0 0 (b 0) 0).G
  rw [if_pos (N 0 k.zero_le)]; split_ifs with c; swap
  --> c : ¬fit0 (re2 S k 0 0) (re2 S k 0 1) (re2 S k 0 2) = 0
  --> ⊢ 0 = cwt k 15 0 (cj (S 0)) * F 0 (cs0.nx 0 0 ⟨cj (S 0), mb 0 (S 0) (part (part d 0) 1)⟩ 0)
  · rw [Ps 0 k.zero_le _ g (re2 S k 0 ·) (by simp [Cs.nx, cs0, sum_range_succ', Ext, ex0, b, add_comm 1]; grind) c, mul_zero]
  --> c : fit0 (re2 S k 0 0) (re2 S k 0 1) (re2 S k 0 2) = 0
  --> ⊢ ↑(n (e 0) (e 1) (e 2)) * ∏ l ∈ range (k + 1), w l = cwt k 15 0 (cj (S 0)) * F 0 (cs0.nx 0 0 ⟨cj (S 0), mb 0 (S 0) (part (part d 0) 1)⟩ 0)
  have := O2 (l := 0) (O1 <| O2 <| O1 <| O2 <| O1 <| O2 (H := fun _ _ _ _ _ _ _ _ _ => 1) fun u => by simp [show k = 4 by omega]) k0 k.zero_le (fun _ => 0) 0 8421504 (fun _ => 128) (e ·) _ g
    (eZ 0 k.zero_le ▸ Cs.L.nx0 (r := 0) (by simp [Cs.L, Cs.B, cs0]) m le_rfl (by simp [cs0]) (by simp [cs0, pk])) rfl (by simp [Cs.nx, cs0, e, Ext, ex0, b, add_comm])
  rw [(if_neg k0).symm.trans this, range_eq_Ico, prod_eq_prod_Ico_succ_bot (by simp), mul_comm, mul_assoc]
  exact congrArg₂ _ (by simp [w, q]) (by krfl)
lemma clu2_law (k0 : k ≠ 0) (k5 : k < 5) : Sm 0 (clu2 · k) ∧ (∀ d, clu2 d k ∈ Set.Icc 0 (BD (k + 1) 15 0)) ∧ Ev (clu2 · k) = CK 0 k (NFt 0) := by
  simp only [clu2_eq k0 k5]
  --> ⊢ (Sm 0 fun x => st2 k 15 0 0 (fun s b d => C2 k 1 s d (cs0.nx 0 0 b 0)) x) ∧ (∀ (d : Draw), st2 k 15 0 0 (fun s b d => C2 k 1 s d (cs0.nx 0 0 b 0)) d ∈ Set.Icc 0 (BD (k + 1) 15 0)) ∧ (Ev fun x => st2 k 15 0 0 (fun s b d => C2 k 1 s d (cs0.nx 0 0 b 0)) x) = CK 0 k (NFt 0)
  refine (st2_law k5 (by simp) (by omega) (fun b _ => (KO 0)^[k] (NFt 0) (cs0.nx 0 0 b 0)) fun s A ⟨_, m, t, e⟩ => ?_).imp_right (.imp_right (·.trans (by simp [strd, CK])))
  --> s : ℕ;  A : Finset ℕ;  x✝ : Qs 15 0 s;  left✝ : s ≠ 0;  m : cj s < ND 0;  t : ct s = 15 - sj 0 (cj s)
  --> e : ci s = 0
  --> ⊢ have b := ⟨cj s, A⟩; (Sm (0 + 1) fun d => C2 k 1 s d (cs0.nx 0 0 b 0)) ∧ (∀ (d : Draw), C2 k 1 s d (cs0.nx 0 0 b 0) ∈ Set.Icc 0 (↑(if 0 = 0 then 1 else (0 * vj 0 b.fst - 1) / strd k 0 b.fst + 1) * BD k (ct s) (cv 0 s))) ∧ (Ev fun d => C2 k 1 s d (cs0.nx 0 0 b 0)) = (KO 0)^[k] (NFt 0) (cs0.nx 0 0 b 0)
  obtain ⟨g, t⟩ := cs0_G.nx (b := ⟨cj s, A⟩) m 0 0; have := vj_lt m; have := cv.eq_1 0 s
  --> g : (cs0.nx 0 0 ⟨cj s, A⟩ 0).G;  t : (cs0.nx 0 0 ⟨cj s, A⟩ 0).sz ≤ cs0.sz + ↑(sj 0 ⟨cj s, A⟩.fst)
  --> this✝ : 0 < vj 0 (cj s) ∧ vj 0 (cj s) < 64;  this : cv 0 s = ci s + vj 0 (cj s)
  simp [show cs0.sz = 0 by simp [Cs.sz, cs0]] at t
  --> t : (cs0.nx 0 0 ⟨cj s, A⟩ 0).sz ≤ ↑(sj 0 (cj s))
  simpa using C2_law (s := s) 1 k5 (by omega) (by simp [Cs.nx]; omega) g (by omega)

end P
end
end

section -- P.Chain

noncomputable section
namespace P
open Numerics
variable [Hyp] (C : Ctx)
lemma fo1 (md k w0 : ℕ) : Fo md [w0] (potz_1 md · w0) (wtw_1 md · w0) (pots_1 md · · w0) (look_1 md · · k · w0) := by fo_tac potz_1 wtw_1 pots_1 k
lemma fo2 (md k w0 w1 : ℕ) : Fo md [w0,w1] (potz_2 md · w0 w1) (wtw_2 md · w0 w1) (pots_2 md · · w0 w1) (look_2 md · · k · w0 w1) := by fo_tac potz_2 wtw_2 pots_2 k
lemma fo3 (md k w0 w1 w2 : ℕ) : Fo md [w0,w1,w2] (potz_3 md · w0 w1 w2) (wtw_3 md · w0 w1 w2) (pots_3 md · · w0 w1 w2) (look_3 md · · k · w0 w1 w2) := by fo_tac potz_3 wtw_3 pots_3 k
lemma fo4 (md k w0 w1 w2 w3 : ℕ) : Fo md [w0,w1,w2,w3] (potz_4 md · w0 w1 w2 w3) (wtw_4 md · w0 w1 w2 w3) (pots_4 md · · w0 w1 w2 w3) (look_4 md · · k · w0 w1 w2 w3) := by fo_tac potz_4 wtw_4 pots_4 k
lemma fo5 (md k w0 w1 w2 w3 w4 : ℕ) : Fo md [w0,w1,w2,w3,w4] (potz_5 md · w0 w1 w2 w3 w4) (wtw_5 md · w0 w1 w2 w3 w4) (pots_5 md · · w0 w1 w2 w3 w4) (look_5 md · · k · w0 w1 w2 w3 w4) := by fo_tac potz_5 wtw_5 pots_5 k
lemma fo6 (md k w0 w1 w2 w3 w4 w5 : ℕ) : Fo md [w0,w1,w2,w3,w4,w5] (potz_6 md · w0 w1 w2 w3 w4 w5) (wtw_6 md · w0 w1 w2 w3 w4 w5) (pots_6 md · · w0 w1 w2 w3 w4 w5) (look_6 md · · k · w0 w1 w2 w3 w4 w5) := by fo_tac potz_6 wtw_6 pots_6 k
lemma fo7 (md k w0 w1 w2 w3 w4 w5 w6 : ℕ) : Fo md [w0,w1,w2,w3,w4,w5,w6] (potz_7 md · w0 w1 w2 w3 w4 w5 w6) (wtw_7 md · w0 w1 w2 w3 w4 w5 w6) (pots_7 md · · w0 w1 w2 w3 w4 w5 w6) (look_7 md · · k · w0 w1 w2 w3 w4 w5 w6) := by fo_tac potz_7 wtw_7 pots_7 k
lemma fo8 (md k w0 w1 w2 w3 w4 w5 w6 w7 : ℕ) : Fo md [w0,w1,w2,w3,w4,w5,w6,w7] (potz_8 md · w0 w1 w2 w3 w4 w5 w6 w7) (wtw_8 md · w0 w1 w2 w3 w4 w5 w6 w7) (pots_8 md · · w0 w1 w2 w3 w4 w5 w6 w7) (look_8 md · · k · w0 w1 w2 w3 w4 w5 w6 w7) := by fo_tac potz_8 wtw_8 pots_8 k
lemma lv112 (w0 w1 w2 w3 w4 w5 w6 w7 w8 w9 w10 w11 w12 w13 w14 w15 w16 w17 w18 w19 w20 w21 w22 w23 w24 w25 w26 w27 w28 w29 w30 w31 w32 w33 w34 w35 w36 w37 w38 w39 w40 w41 w42 w43 w44 w45 w46 w47 w48 w49 w50 w51 w52 w53 w54 w55 w56 w57 w58 w59 w60 w61 w62 w63 w64 w65 w66 w67 w68 w69 w70 w71 w72 w73 w74 w75 w76 w77 w78 w79 w80 w81 w82 w83 w84 w85 w86 w87 w88 w89 w90 w91 w92 w93 w94 w95 w96 w97 w98 w99 w100 w101 w102 w103 w104 w105 w106 w107 w108 w109 w110 w111 : ℕ) : C.Spec 112 [w0,w1,w2,w3,w4,w5,w6,w7,w8,w9,w10,w11,w12,w13,w14,w15,w16,w17,w18,w19,w20,w21,w22,w23,w24,w25,w26,w27,w28,w29,w30,w31,w32,w33,w34,w35,w36,w37,w38,w39,w40,w41,w42,w43,w44,w45,w46,w47,w48,w49,w50,w51,w52,w53,w54,w55,w56,w57,w58,w59,w60,w61,w62,w63,w64,w65,w66,w67,w68,w69,w70,w71,w72,w73,w74,w75,w76,w77,w78,w79,w80,w81,w82,w83,w84,w85,w86,w87,w88,w89,w90,w91,w92,w93,w94,w95,w96,w97,w98,w99,w100,w101,w102,w103,w104,w105,w106,w107,w108,w109,w110,w111] fun n E Q R l K H a r d => go112 d C.md n E Q R l K H a r w0 w1 w2 w3 w4 w5 w6 w7 w8 w9 w10 w11 w12 w13 w14 w15 w16 w17 w18 w19 w20 w21 w22 w23 w24 w25 w26 w27 w28 w29 w30 w31 w32 w33 w34 w35 w36 w37 w38 w39 w40 w41 w42 w43 w44 w45 w46 w47 w48 w49 w50 w51 w52 w53 w54 w55 w56 w57 w58 w59 w60 w61 w62 w63 w64 w65 w66 w67 w68 w69 w70 w71 w72 w73 w74 w75 w76 w77 w78 w79 w80 w81 w82 w83 w84 w85 w86 w87 w88 w89 w90 w91 w92 w93 w94 w95 w96 w97 w98 w99 w100 w101 w102 w103 w104 w105 w106 w107 w108 w109 w110 w111 := …  -- left out, as it's proved elsewhere
lemma lv111 (w0 w1 w2 w3 w4 w5 w6 w7 w8 w9 w10 w11 w12 w13 w14 w15 w16 w17 w18 w19 w20 w21 w22 w23 w24 w25 w26 w27 w28 w29 w30 w31 w32 w33 w34 w35 w36 w37 w38 w39 w40 w41 w42 w43 w44 w45 w46 w47 w48 w49 w50 w51 w52 w53 w54 w55 w56 w57 w58 w59 w60 w61 w62 w63 w64 w65 w66 w67 w68 w69 w70 w71 w72 w73 w74 w75 w76 w77 w78 w79 w80 w81 w82 w83 w84 w85 w86 w87 w88 w89 w90 w91 w92 w93 w94 w95 w96 w97 w98 w99 w100 w101 w102 w103 w104 w105 w106 w107 w108 w109 w110 : ℕ) : C.Spec 111 [w0,w1,w2,w3,w4,w5,w6,w7,w8,w9,w10,w11,w12,w13,w14,w15,w16,w17,w18,w19,w20,w21,w22,w23,w24,w25,w26,w27,w28,w29,w30,w31,w32,w … (4787 more characters)

-- Left out here: 12 repetitive declarations (lv110, lv109, lv108, …, lv99).
lemma lv98 (w0 w1 w2 w3 w4 w5 w6 w7 w8 w9 w10 w11 w12 w13 w14 w15 w16 w17 w18 w19 w20 w21 w22 w23 w24 w25 w26 w27 w28 w29 w30 w31 w32 w33 w34 w35 w36 w37 w38 w39 w40 w41 w42 w43 w44 w45 w46 w47 w48 w49 w50 w51 w52 w53 w54 w55 w56 w57 w58 w59 w60 w61 w62 w63 w64 w65 w66 w67 w68 w69 w70 w71 w72 w73 w74 w75 w76 w77 w78 w79 w80 w81 w82 w83 w84 w85 w86 w87 w88 w89 w90 w91 w92 w93 w94 w95 w96 w97 : ℕ) : C.Spec 98 [w0,w1,w2,w3,w4,w5,w6,w7,w8,w9,w10,w11,w12,w13,w14,w15,w16,w17,w18,w19,w20,w21,w22,w23,w24,w25,w26,w27,w28,w29,w30,w31,w32,w33,w34,w35,w36,w37,w38,w39,w40,w41,w42,w43,w44,w45,w46,w47,w48,w4 … (4136 more characters)

-- Left out here: 8 repetitive declarations (lv97, lv96, lv95, …, lv90).
lemma lv89 (w0 w1 w2 w3 w4 w5 w6 w7 w8 w9 w10 w11 w12 w13 w14 w15 w16 w17 w18 w19 w20 w21 w22 w23 w24 w25 w26 w27 w28 w29 w30 w31 w32 w33 w34 w35 w36 w37 w38 w39 w40 w41 w42 w43 w44 w45 w46 w47 w48 w49 w50 w51 w52 w53 w54 w55 w56 w57 w58 w59 w60 w61 w62 w63 w64 w65 w66 w67 w68 w69 w70 w71 w72 w73 w74 w75 w76 w77 w78 w79 w80 w81 w82 w83 w84 w85 w86 w87 w88 : ℕ) : C.Spec 89 [w0,w1,w2,w3,w4,w5,w6,w7,w8,w9,w10,w11,w12,w13,w14,w15,w16,w17,w18,w19,w20,w21,w22,w23,w24,w25,w26,w27,w28,w29,w30,w31,w32,w33,w34,w35,w36,w37,w38,w39,w40,w41,w42,w43,w44,w45,w46,w47,w48,w49,w50,w51,w52,w53,w54,w55,w56,w57,w5 … (3739 more characters)

-- Left out here: 56 repetitive declarations (lv88, lv87, lv86, …, lv33x0).
lemma lv33x1 (w0 w1 w2 w3 w4 w5 w6 w7 w8 w9 w10 w11 w12 w13 w14 w15 w16 w17 w18 w19 w20 w21 w22 w23 w24 w25 w26 w27 w28 w29 w30 w31 w32 : ℕ) : C.Spec 33 [w0,w1,w2,w3,w4,w5,w6,w7,w8,w9,w10,w11,w12,w13,w14,w15,w16,w17,w18,w19,w20,w21,w22,w23,w24,w25,w26,w27,w28,w29,w30,w31,w32] fun n E Q R l K H a r d => go33x1 d C.md n E Q R l K H a r w0 w1 w2 w3 w4 w5 w6 w7 w8 w9 w10 w11 w12 w13 w14 w15 w16 w17 w18 w19 w20 w21 w22 w23 w24 w25 w26 w27 w28 w29 w30 w31 w32 := by exact C.rx 33 7 w7 (((((fo8 C.md 0 w0 w1 w2 w3 w4 w5 w6 w7).app (fo8 C.md 8 w8 w9 w10 w11 w12 w13 w14 w15)).app (fo8 C.md 16 w16 w17 w18 w19 w20 w21 w22 w23)).app (fo8 C.md 24 w24 w25 w26 w27 w28 w29 w30 w31)).app (fo1 C.md 32 w32)) (fun v => lv33x0 C w0 w1 w2 w3 w4 w5 w6 v w8 w9 w10 w11 w12 w13 w14 w15 w16 w17 w18 w19 w20 w21 w22 w23 w24 w25 w26 w27 w28 w29 w30 w31 w32)

-- Left out here: 41 repetitive declarations (lv33x2, lv33x3, lv33x4, …, lv25x1).
lemma lv25x2 (w0 w1 w2 w3 w4 w5 w6 w7 w8 w9 w10 w11 w12 w13 w14 w15 w16 w17 w18 w19 w20 w21 w22 w23 w24 : ℕ) : C.Spec 25 [w0,w1,w2,w3,w4,w5,w6,w7,w8,w9,w10,w11,w12,w13,w14,w15,w16,w17,w18,w19,w20,w21,w22,w23,w24] fun n E Q R l K H a r d => go25x2 d C.md n E Q R l K H a r w0 w1 w2 w3 w4 w5 w6 w7 w8 w9 w10 w11 w12 w13 w14 w15 w16 w17 w18 w19 w20 w21 w22 w23 w24 := by exact C.rx 25 14 w14 ((((fo8 C.md 0 w0 w1 w2 w3 w4 w5 w6 w7).app (fo8 C.md 8 w8 w9 w10 w11 w12 w13 w14 w15)).app (fo8 C.md 16 w16 w17 w18 w19 w20 w21 w22 w23)).app (fo1 C.md 24 w24)) (fun v => lv25x1 C w0 w1 w2 w3 w4 w5 w6 w7 w8 w9 w10 w11 w12 w13 v w15 w16 w17 w18 w19 w20 w21 w22 w23 w24)

-- Left out here: 35 repetitive declarations (lv25x3, lv25x4, lv25x5, …, lv13).
lemma lv12 (w0 w1 w2 w3 w4 w5 w6 w7 w8 w9 w10 w11 : ℕ) : C.Spec 12 [w0,w1,w2,w3,w4,w5,w6,w7,w8,w9,w10,w11] fun n E Q R l K H a r d => go12 d C.md n E Q R l K H a r w0 w1 w2 w3 w4 w5 w6 w7 w8 w9 w10 w11 := by exact C.level 12 4 w4 true _ (by decide) (fun v => ((fo8 C.md 0 w0 w1 w2 w3 v w5 w6 w7).app (fo4 C.md 8 w8 w9 w10 w11))) (fun n => C.stop_ok 12 w0 w1 w2 w3 w4 w5 w6 w7 w8 w9 w10 w11 n n n n n n n n n n n n n n n n n n n n n n n n n n n n n n n n n n n n n n n n n n n n n n n n n n n n n n n n n n n n n n n n n n n n n n n n n n n n n n n n n n n n n n n n n n n n n n n n n n n n) (fun v u x => lv13 C (upd u w0) (upd u w1) (upd u w2) (upd u w3) (upd u v) (upd u w5) (upd u w6) (upd u w7) (upd u w8) (upd u w9) (upd u w10) (upd u w11) x) (fun v u x => lv13 C x (upd u w0) (upd u w1) (upd u w2) (upd u w3) (upd u v) (upd u w5) (upd u w6) (upd u w7) (upd u w8) (upd u w9) (upd u w10) (upd u w11))
lemma lv11 (w0 w1 w2 w3 w4 w5 w6 w7 w8 w9 w10 : ℕ) : C.Spec 11 [w0,w1,w2,w3,w4,w5,w6,w7,w8,w9,w10] fun n E Q R l K H a r d => go11 d C.md n E Q R l K H a r w0 w1 w2 w3 w4 w5 w6 w7 w8 w9 w10 := …  -- left out, as it's much like another proof
lemma lv10 (w0 w1 w2 w3 w4 w5 w6 w7 w8 w9 : ℕ) : C.Spec 10 [w0,w1,w2,w3,w4,w5,w6,w7,w8,w9] fun n E Q R l K H a r d => go10 d C.md n E Q R l K H a r w0 w1 w2 w3 w4 w5 w6 w7 w8 w9 := …  -- left out, as it's much like another proof
lemma lv9 (w0 w1 w2 w3 w4 w5 w6 w7 w8 : ℕ) : C.Spec 9 [w0,w1,w2,w3,w4,w5,w6,w7,w8] fun n E Q R l K H a r d => go9 d C.md n E Q R l K H a r w0 w1 w2 w3 w4 w5 w6 w7 w8 := …  -- left out, as it's much like another proof
lemma lv8 (w0 w1 w2 w3 w4 w5 w6 w7 : ℕ) : C.Spec 8 [w0,w1,w2,w3,w4,w5,w6,w7] fun n E Q R l K H a r d => go8 d C.md n E Q R l K H a r w0 w1 w2 w3 w4 w5 w6 w7 := by exact C.level 8 7 w7 true _ (by decide) (fun v => (fo8 C.md 0 w0 w1 w2 w3 w4 w5 w6 v)) (fun n => C.stop_ok 8 w0 w1 w2 w3 w4 w5 w6 w7 n n n n n n n n n n n n n n n n n n n n n n n n n n n n n n n n n n n n n n n n n n n n n n n n n n n n n n n n n n n n n n n n n n n n n n n n n n n n n n n n n n n n n n n n n n n n n n n n n n n n n n n n) (fun v u x => lv9 C (upd u w0) (upd u w1) (upd u w2) (upd u w3) (upd u w4) (upd u w5) (upd u w6) (upd u v) x) (fun v u x => lv9 C x (upd u w0) (upd u w1) (upd u w2) (upd u w3) (upd u w4) (upd u w5) (upd u w6) (upd u v))
lemma lv7 (w0 w1 w2 w3 w4 w5 w6 : ℕ) : C.Spec 7 [w0,w1,w2,w3,w4,w5,w6] fun n E Q R l K H a r d => go7 d C.md n E Q R l K H a r w0 w1 w2 w3 w4 w5 w6 := by exact C.level 7 2 w2 true _ (by decide) (fun v => (fo7 C.md 0 w0 w1 v w3 w4 w5 w6)) (fun n => C.stop_ok 7 w0 w1 w2 w3 w4 w5 w6 n n n n n n n n n n n n n n n n n n n n n n n n n n n n n n n n n n n n n n n n n n n n n n n n n n n n n n n n n n n n n n n n n n n n n n n n n n n n n n n n n n n n n n n n n n n n n n n n n n n n n n n n n) (fun v u x => lv8 C (upd u w0) (upd u w1) (upd u v) (upd u w3) (upd u w4) (upd u w5) (upd u w6) x) (fun v u x => lv8 C x (upd u w0) (upd u w1) (upd u v) (upd u w3) (upd u w4) (upd u w5) (upd u w6))
lemma lv6 (w0 w1 w2 w3 w4 w5 : ℕ) : C.Spec 6 [w0,w1,w2,w3,w4,w5] fun n E Q R l K H a r d => go6 d C.md n E Q R l K H a r w0 w1 w2 w3 w4 w5 := by exact C.level 6 4 w4 true _ (by decide) (fun v => (fo6 C.md 0 w0 w1 w2 w3 v w5)) (fun n => C.stop_ok 6 w0 w1 w2 w3 w4 w5 n n n n n n n n n n n n n n n n n n n n n n n n n n n n n n n n n n n n n n n n n n n n n n n n n n n n n n n n n n n n n n n n n n n n n n n n n n n n n n n n n n n n n n n n n n n n n n n n n n n n n n n n n n) (fun v u x => lv7 C (upd u w0) (upd u w1) (upd u w2) (upd u w3) (upd u v) (upd u w5) x) (fun v u x => lv7 C x (upd u w0) (upd u w1) (upd u w2) (upd u w3) (upd u v) (upd u w5))
lemma lv5 (w0 w1 w2 w3 w4 : ℕ) : C.Spec 5 [w0,w1,w2,w3,w4] fun n E Q R l K H a r d => go5 d C.md n E Q R l K H a r w0 w1 w2 w3 w4 := by exact C.level 5 0 w0 true _ (by decide) (fun v => (fo5 C.md 0 v w1 w2 w3 w4)) (fun n => C.stop_ok 5 w0 w1 w2 w3 w4 n n n n n n n n n n n n n n n n n n n n n n n n n n n n n n n n n n n n n n n n n n n n n n n n n n n n n n n n n n n n n n n n n n n n n n n n n n n n n n n n n n n n n n n n n n n n n n n n n n n n n n n n n n n) (fun v u x => lv6 C (upd u v) (upd u w1) (upd u w2) (upd u w3) (upd u w4) x) (fun v u x => lv6 C x (upd u v) (upd u w1) (upd u w2) (upd u w3) (upd u w4))
lemma lv4 (w0 w1 w2 w3 : ℕ) : C.Spec 4 [w0,w1,w2,w3] fun n E Q R l K H a r d => go4 d C.md n E Q R l K H a r w0 w1 w2 w3 := by exact C.level 4 1 w1 true _ (by decide) (fun v => (fo4 C.md 0 w0 v w2 w3)) (fun n => C.stop_ok 4 w0 w1 w2 w3 n n n n n n n n n n n n n n n n n n n n n n n n n n n n n n n n n n n n n n n n n n n n n n n n n n n n n n n n n n n n n n n n n n n n n n n n n n n n n n n n n n n n n n n n n n n n n n n n n n n n n n n n n n n n) (fun v u x => lv5 C (upd u w0) (upd u v) (upd u w2) (upd u w3) x) (fun v u x => lv5 C x (upd u w0) (upd u v) (upd u w2) (upd u w3))
lemma lv3 (w0 w1 w2 : ℕ) : C.Spec 3 [w0,w1,w2] fun n E Q R l K H a r d => go3 d C.md n E Q R l K H a r w0 w1 w2 := by exact C.level 3 2 w2 true _ (by decide) (fun v => (fo3 C.md 0 w0 w1 v)) (fun n => C.stop_ok 3 w0 w1 w2 n n n n n n n n n n n n n n n n n n n n n n n n n n n n n n n n n n n n n n n n n n n n n n n n n n n n n n n n n n n n n n n n n n n n n n n n n n n n n n n n n n n n n n n n n n n n n n n n n n n n n n n n n n n n n) (fun v u x => lv4 C (upd u w0) (upd u w1) (upd u v) x) (fun v u x => lv4 C x (upd u w0) (upd u w1) (upd u v))
lemma lv2 (w0 w1 : ℕ) : C.Spec 2 [w0,w1] fun n E Q R l K H a r d => go2 d C.md n E Q R l K H a r w0 w1 := by exact C.level 2 0 w0 true _ (by decide) (fun v => (fo2 C.md 0 v w1)) (fun n => C.stop_ok 2 w0 w1 n n n n n n n n n n n n n n n n n n n n n n n n n n n n n n n n n n n n n n n n n n n n n n n n n n n n n n n n n n n n n n n n n n n n n n n n n n n n n n n n n n n n n n n n n n n n n n n n n n n n n n n n n n n n n n) (fun v u x => lv3 C (upd u v) (upd u w1) x) (fun v u x => lv3 C x (upd u v) (upd u w1))
lemma lv1 (w0 : ℕ) : C.Spec 1 [w0] fun n E Q R l K H a r d => go1 d C.md n E Q R l K H a r w0 := by exact C.level 1 0 w0 true _ (by decide) (fun v => (fo1 C.md 0 v)) (fun n => C.stop_ok 1 w0 n n n n n n n n n n n n n n n n n n n n n n n n n n n n n n n n n n n n n n n n n n n n n n n n n n n n n n n n n n n n n n n n n n n n n n n n n n n n n n n n n n n n n n n n n n n n n n n n n n n n n n n n n n n n n n n) (fun v u x => lv2 C (upd u v) x) (fun v u x => lv2 C x (upd u v))

end P
end
end

section -- P.Leaf


noncomputable section
namespace P
open Finset Function
open scoped Classical
set_option autoImplicit false
set_option maxHeartbeats 400000
attribute [local irreducible] Ex Finset.sum Finset.prod Problem.box
open Numerics Chance
variable {md m n a p k : ℕ} {X : ℕ → Site} {z : ℕ → ℕ} {I O : Finset Site} {x v B : ℝ}
variable {r L : ℕ} {tr : Draw → ℝ}
lemma flo_ok (k) (z : ℕ) : (z ≤ x → flo k z x ≤ x) ∧ (x < z + 2 ^ k → x < flo k z x + 1) := by
  induction k generalizing z <;> rw [flo] <;> simp [P2]; rename_i k ih
  --> ih : ∀ (z : ℕ), (↑z ≤ x → ↑(flo k z x) ≤ x) ∧ (x < ↑z + 2 ^ k → x < ↑(flo k z x) + 1)
  --> ⊢ (↑z ≤ x → ↑(flo k (if x < ↑z + 2 ^ k then z else z + 2 ^ k) x) ≤ x) ∧ (x < ↑z + 2 ^ (k + 1) → x < ↑(flo k (if x < ↑z + 2 ^ k then z else z + 2 ^ k) x) + 1)
  split_ifs with h; /-> h : x < ↑z + 2 ^ k  ⊢ (↑z ≤ x → ↑(flo k z x) ≤ x) ∧ (x < ↑z + 2 ^ (k + 1) → x < ↑(flo k z x) + 1) -/ exact (ih _).imp_right fun a _ => a h
  --> h : ¬x < ↑z + 2 ^ k
  --> ⊢ (↑z ≤ x → ↑(flo k (z + 2 ^ k) x) ≤ x) ∧ (x < ↑z + 2 ^ (k + 1) → x < ↑(flo k (z + 2 ^ k) x) + 1)
  exact (ih _).imp (fun a _ => a (by simpa using h)) fun a b => a (by rw [pow_succ] at b; push_cast; /-> a : x < ↑(z + 2 ^ k) + 2 ^ k → x < ↑(flo k (z + 2 ^ k) x) + 1;  b : x < ↑z + 2 ^ k * 2  ⊢ x < ↑z + 2 ^ k + 2 ^ k -/ linarith)
lemma Hr.rnd {Y} (h : Hr 0 Y (fun y => 0 ≤ y ∧ (md ≠ 1 → y < 268435456 ∨ y ≤ xb md a L)) (fun y => Gv md r (if r = 0 ∨ md = 1 then y else min (r / U32) y)) (Gv md r v)) :
    Py 0 md r (fun d => rnd md a r L (Y d)) v := by
  refine (h.map _ 1 0 (by simp) fun y ⟨y0, y1⟩ => ⟨by simp +contextual [Numerics.rnd], ?_⟩).mono (by simp)
  --> y : ℝ;  x✝ : 0 ≤ y ∧ (md ≠ 1 → y < 268435456 ∨ y ≤ xb md a L);  y0 : 0 ≤ y
  --> y1 : md ≠ 1 → y < 268435456 ∨ y ≤ xb md a L
  --> ⊢ Gv md r (↑(Numerics.rnd md a r L y) / 4294967296) ≤ 1 * Gv md r (if r = 0 ∨ md = 1 then y else min (↑r / 4294967296) y) + 0
  rw [one_mul, add_zero]; apply Gv_le; by_cases z : y = 0; /-> z : y = 0  ⊢ (sg md * if r = 0 ∨ md = 1 then y else min (↑r / 4294967296) y) ≤ sg md * … -/ simp [Numerics.rnd, z, div_nonneg]
  --> z : ¬y = 0  ⊢ (sg md * if r = 0 ∨ md = 1 then y else min (↑r / 4294967296) y) ≤ sg md * …
  by_cases e : md = 1 <;> simp only [Numerics.rnd, sg, e, z, if_true, if_false, or_true, or_false, add_zero, one_mul] <;> generalize k : (if y < 268435456 then 60 else _) = n
  --> e : md = 1;  n : ℕ;  k : (if y < 268435456 then 60 else ll 1 + a + 33) = n
  --> ⊢ -1 * y ≤ -1 * (↑(flo n 0 (4294967296 * y)) / 4294967296)
  · linarith [(flo_ok (x := U32 * y) n 0).1 (by simpa)]
  --> e : ¬md = 1;  n : ℕ;  k : (if y < 268435456 then 60 else ll md + a + 33) = n
  --> ⊢ (if r = 0 then y else min (↑r / 4294967296) y) ≤ ↑(if r = 0 then flo n 0 (4294967296 * y) + 1 else min r (flo n 0 (4294967296 * y) + 1)) / 4294967296
  have := (flo_ok (x := U32 * y) n 0).2 ?_
  --> this : 4294967296 * y < ↑(flo n 0 (4294967296 * y)) + 1
  · split_ifs <;> push_cast; linarith; rw [← min_div_div_right (by simp)]; gcongr; /-> h✝ : ¬r = 0  ⊢ y ≤ (↑(flo n 0 (4294967296 * y)) + 1) / 4294967296 -/ linarith
  --> ⊢ 4294967296 * y < ↑0 + 2 ^ n
  subst k; split_ifs with c; simp; /-> c : y < 268435456  ⊢ 4294967296 * y < 2 ^ 60 -/ linarith
  --> c : ¬y < 268435456  ⊢ 4294967296 * y < ↑0 + 2 ^ (ll md + a + 33)
  grw [(y1 e).resolve_left c, pow_add, ← Real.rpow_natCast, Real.rpow_def_of_pos two_pos, xb, show (_ / 256 : ℝ) ≤ Real.log 2 * (ll md + a : ℕ) by
    nlinarith [Real.log_two_gt_d9, L.cast_nonneg (α := ℝ), (ll md + a).cast_nonneg (α := ℝ)], Nat.cast_zero]; /-> ⊢ 4294967296 * Real.exp (Real.log 2 * ↑(ll md + a)) < 0 + Real.exp (Real.log 2 * ↑(ll md + a)) * 2 ^ 33 -/ linarith [Real.exp_pos (Real.log 2 * (ll md + a : ℕ))]
variable [Hyp] in
lemma rnd_pay (p : Pre md a r L) (e : md ≠ 1) (v0 : 0 ≤ v) (h : v ≤ x) (l : x ≤ xb md a L) : (0 ≤ x ∧ (md ≠ 1 → x < 268435456 ∨ x ≤ xb md a L)) ∧ Gv md r (if r = 0 ∨ md = 1 then x else min (r / U32) x) ≤ Gv md r v := by
  refine ⟨by simp [l, v0.trans h], Gv_le ?_⟩; by_cases z : r = 0 <;> simp [sg, e, z, h]
  --> z : ¬r = 0  ⊢ v ≤ ↑r / 4294967296
  obtain ⟨p, q⟩ := p e z; have := (res_ok e a L).2 (by omega); rify at p; /-> q : r < 4294967296;  this : xb md a L * 66 ≤ ↑(res md a L) / 4294967296 * 64;  p : ↑(res md a L) ≤ ↑r -/ linarith
lemma Mn.var (h : Mn 0 tr v) {A} (A0 : 0 ≤ A) (N : ℕ) (a B b : ℝ) : Ev (fun d => (fun s => A * (s + a) ^ 2 + B * s + b) (∑ i ∈ range N, tr (part d i))) ≤ A * ((N * v + a) ^ 2 + N * v) + B * (N * v) + b := by
  induction N generalizing a b; simp; rename_i N ih
  --> ih : ∀ (a b : ℝ), (Ev fun d => (fun s => A * (s + a) ^ 2 + B * s + b) (∑ i ∈ range N, tr (part d i))) ≤ A * ((↑N * v + a) ^ 2 + ↑N * v) + B * (↑N * v) + b
  --> ⊢ (Ev fun d => … (∑ i ∈ range (N + 1), tr (part d i))) ≤ A * ((↑(N + 1) * v + a) ^ 2 + ↑(N + 1) * v) + B * (↑(N + 1) * v) + b
  have s : Sim (· < N) _ := .sum fun i (m : i ∈ range N) => (h.1.pt i).mono (by simpa using m)
  --> s : Sim (fun x => x < N) fun d => ∑ i ∈ range N, tr (part d i)
  let f (t s) := A * (s + (t + a)) ^ 2 + B * s + (B * t + b); have t := h.1.pt N
  --> t : At N fun d => tr (part d N)
  refine ((Ev_congr fun _ => by rw [sum_range_succ]; simp only [f]; ring).trans (t.ev_bind (fun t d => f t (∑ i ∈ range N, tr (part d i))) fun _ => s.map _)).trans_le
    (((t.map fun t => Ev fun d => f t (∑ i ∈ range N, tr (part d i))).le (t.map ((A * (2 * (N * v + a) + 1) + B) * · + (A * ((N * v + a) ^ 2 + N * v) + B * (N * v) + b))) fun d => (ih ..).trans ?_).trans ?_)
  --> d : Draw
  --> ⊢ A * ((↑N * v + (tr (part d N) + a)) ^ 2 + ↑N * v) + B * (↑N * v) + (B * tr (part d N) + b) ≤ (A * (2 * (↑N * v + a) + 1) + B) * tr (part d N) + (A * ((↑N * v + a) ^ 2 + ↑N * v) + B * (↑N * v) + b)
  · have := h.2.1 (part d N); /-> this : tr (part d N) ∈ Set.Icc 0 1 -/ linarith [mul_nonneg A0 (mul_nonneg this.1 (sub_nonneg.2 this.2))]
  --> ⊢ (Ev fun d => (A * (2 * (↑N * v + a) + 1) + B) * tr (part d N) + (A * ((↑N * v + a) ^ 2 + ↑N * v) + B * (↑N * v) + b)) ≤ …
  rw [t.add (_ * ·) fun _ => _, Ev_cmul, (h.pt N).2.2, Ev_const]; push_cast; /-> ⊢ (A * (2 * (↑N * v + a) + 1) + B) * v + … ≤ A * (((↑N + 1) * v + a) ^ 2 + (↑N + 1) * v) + B * ((↑N + 1) * v) + b -/ nlinarith [mul_nonneg A0 (sq_nonneg v)]
abbrev LF (md r : ℕ) (x B : ℝ) (tr : Draw → ℝ) (d : Draw) : ℝ := let R : ℝ := r / U32
  let N := 1 + flo 15 0 (B / min (if r = 0 ∨ md = 1 ∨ B < R then 0.3 else (R - x) ^ 2 / (4 * R)) (NTR md 0 * √(1 + B * NTR md 1))); let c := B / N
  let f := if md = 1 then if r = 0 then Real.log (1 + c) else c else if r = 0 then -Real.log (1 - min c 0.5) else if B < R then c else c + c * c / (3 * (R - x))
  if md = 1 ∨ B < NTR md 2 * x ∧ f * N < 1000000 ∧ if r = 0 then c < 0.5 else B < R ∨ c < f ∧ f * f * c < 4 * (f - c) * (R * c - f * x) then f * ∑ i ∈ range N, tr (part d i) else x
variable [Hyp] in
lemma Mn.LF {m} (h : Mn 0 tr m) (p : Pre md a r L) (v0 : 0 ≤ v) (B0 : 0 ≤ B) (v1 : md ≠ 1 → v ≤ xb md a L) (l : sg md * v ≤ sg md * (B * m)) :
    Py 0 md r (fun d => rnd md a r L (LF md r (xb md a L) B tr d)) v := by
  apply Hr.rnd; unfold P.LF; rw [show (0.5 : ℝ) = 1 / 2 by norm_num]; extract_lets R N c f
  --> R : ℝ;  N : ℕ;  c f : ℝ
  --> ⊢ Hr 0 (fun d => if md = 1 ∨ B < NTR md 2 * xb md a L ∧ f * ↑N < 1000000 ∧ if r = 0 then c < 1 / 2 else B < R ∨ c < f ∧ f * f * c < 4 * (f - c) * (R * c - f * xb md a L) then f * ∑ i ∈ range N, tr (part d i) else xb md a L) (fun y => 0 ≤ y ∧ (md ≠ 1 → y < 268435456 ∨ y ≤ xb md a L)) (fun y => Gv md r (if r = 0 ∨ md = 1 then y else min (↑r / 4294967296) y)) (Gv md r v)
  refine .ite (fun k => ?_) fun k => .const (rnd_pay p (k ∘ .inl) v0 (v1 (k ∘ .inl)) le_rfl)
  --> k : md = 1 ∨ B < NTR md 2 * xb md a L ∧ f * ↑N < 1000000 ∧ if r = 0 then c < 1 / 2 else B < R ∨ c < f ∧ f * f * c < 4 * (f - c) * (R * c - f * xb md a L)
  --> ⊢ Hr 0 (fun d => f * ∑ i ∈ range N, tr (part d i)) … … (Gv md r v)
  have c0 : 0 ≤ c := by positivity
  have eB : B = N * c := (mul_div_cancel₀ _ (by positivity)).symm
  have m0 := (Ev_nonneg (h.2.1 · |>.1)).trans_eq h.2.2
  --> m0 : 0 ≤ m
  clear_value (ef : f = _) c N; generalize xb md a L = x at *
  --> x : ℝ;  v1 : md ≠ 1 → v ≤ x
  --> k : md = 1 ∨ B < NTR md 2 * x ∧ f * ↑N < 1000000 ∧ if r = 0 then c < 1 / 2 else B < R ∨ c < f ∧ f * f * c < 4 * (f - c) * (R * c - f * x)
  --> ef : f = if md = 1 then if r = 0 then Real.log (1 + c) else c else if r = 0 then -Real.log (1 - min c (1 / 2)) else if B < R then c else c + c * c / (3 * (R - x))
  --> ⊢ Hr 0 … (fun y => 0 ≤ y ∧ (md ≠ 1 → y < 268435456 ∨ y ≤ x)) … (Gv md r v)
  have s : Sm 0 _ := .sum fun i (_ : i ∈ range N) => (h.1.pt i).mono
  --> s : Sm 0 fun d => ∑ i ∈ range N, tr (part d i)
  have S (d) : ∑ i ∈ range N, tr (part d i) ∈ Set.Icc 0 (N : ℝ) := ⟨sum_nonneg fun _ _ => (h.2.1 _).1, by grw [(h.2.1 _).2]; /-> d : Draw  ⊢ ∑ i ∈ range N, 1 ≤ ↑N -/ simp⟩
  have f0 : 0 ≤ f := by
    have a := @Real.log_nonneg (1 + c); have b := @Real.log_nonpos (1 - min c (1 / 2)); generalize c + c * c / _ = y at ef; clear * - a b ef k c0; /-> a : 1 ≤ 1 + c → 0 ≤ Real.log (1 + c);  b : 0 ≤ 1 - min c (1 / 2) → 1 - min c (1 / 2) ≤ 1 → Real.log (1 - min c (1 / 2)) ≤ 0;  y : ℝ;  ef : f = if md = 1 then … else if r = 0 then -Real.log (1 - min c (1 / 2)) else if B < R then c else y -/ grind
  refine ⟨s.map _, fun d => ⟨mul_nonneg f0 (S d).1, fun e => .inl (by nlinarith [(S d).2, (k.resolve_left e).2.1])⟩, ?_⟩
  --> ⊢ (Ev fun d => … ((fun d => f * ∑ i ∈ range N, tr (part d i)) d)) ≤ Gv md r v
  by_cases z : r = 0 <;> simp only [Gv, z, true_or, false_or, if_true, if_false] at k ef ⊢
  --> z : r = 0;  k : md = 1 ∨ B < NTR md 2 * x ∧ f * ↑N < 1000000 ∧ c < 1 / 2
  --> ef : f = if md = 1 then Real.log (1 + c) else -Real.log (1 - min c (1 / 2))
  --> ⊢ (Ev fun d => Real.exp (-(sg md * (f * ∑ i ∈ range N, tr (part d i))))) ≤ Real.exp (-(sg md * v))
  · have E : Real.exp (-(sg md * f)) = 1 - sg md * c := by
      by_cases e : md = 1 <;> simp [sg, ef, e] at k ⊢; exact Real.exp_log (by positivity); rw [min_eq_left k.2.2.le, Real.exp_log]; /-> e : ¬md = 1;  k : B < NTR md 2 * x ∧ -(Real.log (1 - min c 2⁻¹) * ↑N) < 1000000 ∧ c < 2⁻¹  ⊢ 0 < 1 - c -/ linarith
    simp only [mul_sum]; refine (Pays.sum (v := fun _ => sg md * c * m) fun _ _ => ⟨(h.1.map (f * ·)).map (sg md * ·), ?_⟩).2.trans (by simp; rw [eB] at l; /-> l : sg md * v ≤ sg md * (↑N * c * m)  ⊢ sg md * v ≤ ↑N * (sg md * c * m) -/ linarith)
    --> x✝ : x✝¹ < N  ⊢ (Ev fun d => Real.exp (-(sg md * (f * tr d)))) ≤ Real.exp (-(sg md * c * m))
    grw [← Real.one_sub_le_exp_neg (_ * m), ← h.2.2, ← Ev_cmul, ← (h.1.map _).csub]
    --> ⊢ (Ev fun d => Real.exp (-(sg md * (f * tr d)))) ≤ Ev fun d => 1 - sg md * c * tr d
    refine (h.1.map fun t => Real.exp (-(_ * (f * t)))).le ((h.1.map _).map _) fun d => ?_
    --> d : Draw  ⊢ Real.exp (-(sg md * (f * tr d))) ≤ 1 - sg md * c * tr d
    have := convexOn_exp.2 (x := -(sg md * f)) (y := 0) trivial trivial (h.2.1 d).1 (sub_nonneg.2 (h.2.1 d).2) (by simp); simp [E] at this; ring_nf at this ⊢; /-> this : Real.exp (-(tr d * sg md * f)) ≤ 1 - tr d * sg md * c  ⊢ Real.exp (-(tr d * sg md * f)) ≤ 1 - tr d * sg md * c -/ exact this
  --> z : ¬r = 0
  --> k : md = 1 ∨ B < NTR md 2 * x ∧ f * ↑N < 1000000 ∧ (B < R ∨ c < f ∧ f * f * c < 4 * (f - c) * (R * c - f * x))
  --> ef : f = if md = 1 then c else if B < R then c else c + c * c / (3 * (R - x))
  --> ⊢ (Ev fun d => 1 - sg md * if md = 1 then f * ∑ i ∈ range N, tr (part d i) else min (↑r / 4294967296) (f * ∑ i ∈ range N, tr (part d i))) ≤ 1 - sg md * v
  by_cases e : md = 1 ∨ B < R
  --> e : md = 1 ∨ B < R
  · obtain rfl : f = c := by clear * - ef e; grind
    rw [Ev_congr (g := fun d => 1 - sg md * (f * ∑ i ∈ range N, tr (part d i))) fun d => by have := mul_le_mul_of_nonneg_left (S d).2 f0; clear * - this e eB; /-> d : Draw;  this : f * ∑ i ∈ range N, tr (part d i) ≤ f * ↑N  ⊢ (1 - …) = 1 - sg md * (f * ∑ i ∈ range N, tr (part d i)) -/ grind]
    --> ⊢ (Ev fun d => 1 - sg md * (f * ∑ i ∈ range N, tr (part d i))) ≤ 1 - sg md * v
    exact (Ev_congr fun _ => by ring).trans_le ((h.var le_rfl N 0 (-(sg md * f)) 1).trans (by rw [eB] at l; /-> l : sg md * v ≤ sg md * (↑N * f * m)  ⊢ 0 * ((↑N * m + 0) ^ 2 + ↑N * m) + -(sg md * f) * (↑N * m) + 1 ≤ 1 - sg md * v -/ linarith))
  --> e : ¬(md = 1 ∨ B < R)
  obtain ⟨e, n⟩ := not_or.1 e; simp only [e, n, sg, if_false, false_or, one_mul] at k l ⊢; rw [eB] at l; obtain ⟨-, -, u, k⟩ := k; clear ef
  --> e : ¬md = 1;  n : ¬B < R;  l : v ≤ ↑N * c * m;  u : c < f
  --> k : f * f * c < 4 * (f - c) * (R * c - f * x)
  --> ⊢ (Ev fun d => 1 - min (↑r / 4294967296) (f * ∑ i ∈ range N, tr (part d i))) ≤ 1 - v
  obtain ⟨θ, t0, t1, rfl⟩ : ∃ θ, 0 ≤ θ ∧ θ ≤ 1 ∧ θ * (N * c * m) = v := ⟨_, by positivity, div_le_one_of_le₀ l (v0.trans l), div_mul_cancel_of_imp fun _ => by linarith⟩
  --> ⊢ (Ev fun d => 1 - min (↑r / 4294967296) (f * ∑ i ∈ range N, tr (part d i))) ≤ 1 - θ * (↑N * c * m)
  rw [← sub_pos] at u; grw [← v1 e] at k
  --> u : 0 < f - c;  k : f * f * c < 4 * (f - c) * (R * c - f * (θ * (↑N * c * m)))
  obtain ⟨D, eD⟩ : ∃ D, R = θ * f * (N * m) + D := ⟨_, (add_sub_cancel ..).symm⟩
  replace k : f * f < 4 * (f - c) * D := lt_of_mul_lt_mul_right (by rw [eD] at k; linarith) c0
  have D0 : 0 < D := pos_of_mul_pos_right ((mul_self_nonneg f).trans_lt k) (by positivity)
  refine ((s.map fun s => 1 - min R (f * s)).le (s.map fun s => (θ * f) ^ 2 / (4 * D) * (s + -(N * m)) ^ 2 + -(θ * f) * s + 1) fun d => ?_).trans ((h.var (A := (θ * f) ^ 2 / (4 * D)) (by positivity) N (-(N * m)) (-(θ * f)) 1).trans ?_)
  --> d : Draw
  --> ⊢ 1 - min R (f * ∑ i ∈ range N, tr (part d i)) ≤ (θ * f) ^ 2 / (4 * D) * (∑ i ∈ range N, tr (part d i) + -(↑N * m)) ^ 2 + -(θ * f) * ∑ i ∈ range N, tr (part d i) + 1
  · have := mul_nonneg f0 (S d).1; generalize ∑ i ∈ range N, tr _ = s at this; rw [sub_le_comm, le_min_iff, eD]; constructor
    --> s : ℝ;  this : 0 ≤ f * s
    --> ⊢ 1 - ((θ * f) ^ 2 / (4 * D) * (s + -(↑N * m)) ^ 2 + -(θ * f) * s + 1) ≤ θ * f * (↑N * m) + D
    · field_simp; /-> ⊢ 4 * D - (θ * f * (θ * f * (s + -(↑N * m)) ^ 2 + -(4 * D * s)) + 4 * D) ≤ 4 * D * (θ * f * ↑N * m + D) -/ linarith [sq_nonneg (θ * f * (s - N * m) - 2 * D)]
    --> s : ℝ;  this : 0 ≤ f * s
    --> ⊢ 1 - ((θ * f) ^ 2 / (4 * D) * (s + -(↑N * m)) ^ 2 + -(θ * f) * s + 1) ≤ f * s
    nlinarith [show 0 ≤ (θ * f) ^ 2 / (4 * D) * (s + -(N * m)) ^ 2 by positivity]
  --> ⊢ (θ * f) ^ 2 / (4 * D) * ((↑N * m + -(↑N * m)) ^ 2 + ↑N * m) + -(θ * f) * (↑N * m) + 1 ≤ 1 - θ * (↑N * c * m)
  have := mul_le_mul_of_nonneg_left ((mul_le_of_le_one_left (by positivity) t1).trans k.le) (show 0 ≤ θ * N * m by positivity); field_simp; /-> this : θ * ↑N * m * (θ * (f * f)) ≤ θ * ↑N * m * (4 * (f - c) * D)  ⊢ θ * f * ↑N * m * (θ * f * (↑N * m * (1 + -1) ^ 2 + 1) + -(4 * D)) + 4 * D ≤ 4 * D * (1 - θ * ↑N * m * c) -/ linarith
def Enm (n : ℕ) (X : ℕ → Site) (z : ℕ → ℕ) : Prop := (∀ k < n, ∀ l < n, X k = X l → k = l) ∧ ∀ k < n, Win 0 (X k) ∧ z k = ec (X k)
def LVl (md n : ℕ) (X : ℕ → Site) : ℝ := uN (ph md) (image X (range n)) * Rm2 md ⟨X, ⊤, n, 0, 0⟩ 0 n
abbrev srt (n : ℕ) (z : ℕ → ℕ) (k : ℕ) := ∑ l ∈ range n, if (∑ i ∈ range n, if z i < z l then 1 else 0) = k then z l else 0
abbrev LEAF (md r n : ℕ) (x L : ℝ) (z : ℕ → ℕ) : Draw → ℝ :=
  let tg (e) := ∑ k ∈ range n, if z k = z (e / 3) + 62 ^ (e % 3) then k + 1 else 0
  let sr (k a) := 3 * n - 1 - ∑ l ∈ range k, if tg (3 * l + a) = k + 1 then 3 * n - 1 - (3 * l + a) else 0
  let dg := INC sr (min 1 <| tg ·) (min 1 <| tg ·); let sw (e) := if tg e = 0 then 0 else if dg (e / 3) ≤ 2 ∨ dg (tg e - 1) ≤ 2 then 64 else 512
  let y (d) := (acc_leaf (ph md) n (∑ k ∈ range n, P2 k * min 1 (dg k)) tg sw sr d).1
  let G := RM (ph md) (om md 0) (RM (ph md) (om md 1) fun _ _ m _ => th md ^ m) (fun k => DG 0 (z k) + 256 * DG 1 (z k) + 65536 * DG 2 (z k) + 8421505) 0 n
  LF md r x (L * (pf (ph md) * ∏ k ∈ range n, HS (ph md) 0 (INC sr sw sw k))) fun d => if y (part d 0) = 0 ∨ md = 2 then y (part d 0) else y (part d 0) * G (part d 1)
def LW (md n : ℕ) (X : ℕ → Site) : ℝ := if md = 2 then uN (ph md) (image X (range n)) else LVl md n X
lemma Enm.inj (h : Enm n X z) (a : k < n) (b : m < n) (e : z k = z m) : k = m := h.1 k a m b <| by
  --> ⊢ X k = X m
  have := (h.2 k a).imp_left Win.ec; have := (h.2 m b).imp_left Win.ec; rw [site_eq]; /-> this✝ : (↑(ec (X k)) = X k 0 + 62 * X k 1 + 3844 * X k 2 ∧ (0 ≤ X k 0 ∧ X k 0 ≤ 30) ∧ (0 ≤ X k 1 ∧ X k 1 ≤ 30) ∧ 0 ≤ X k 2 ∧ X k 2 ≤ 30) ∧ z k = ec (X k);  this : (↑(ec (X m)) = X m 0 + 62 * X m 1 + 3844 * X m 2 ∧ (0 ≤ X m 0 ∧ X m 0 ≤ 30) ∧ (0 ≤ X m 1 ∧ X m 1 ≤ 30) ∧ 0 ≤ X m 2 ∧ X m 2 ≤ 30) ∧ z m = ec (X m)  ⊢ X k 0 = X m 0 ∧ X k 1 = X m 1 ∧ X k 2 = X m 2 -/ omega
lemma Enm.srt (h : Enm n X z) : ∃ Y, Enm n Y (srt n z) ∧ image X (range n) = image Y (range n) ∧ ∀ k < n, ∀ l < n, srt n z k < srt n z l → k < l := by
  let f (l) := #{i ∈ range n | z i < z l}
  have a (l) (u : l < n) : f l < n := (card_lt_card (filter_ssubset.2 ⟨l, by simpa⟩)).trans_eq (card_range n)
  have b (k l) (u : k < n) (e : z k < z l) : f k < f l := card_lt_card ((ssubset_iff_of_subset (by clear * - e; grind)).2 ⟨k, by simp [u, e]⟩)
  have c (k l) (u : k < n) (v : l < n) (e : f k = f l) : k = l := h.inj u v (by have := b k l u; have := b l k v; /-> k l : ℕ;  u : k < n;  v : l < n;  e : f k = f l;  this✝ : z k < z l → f k < f l;  this : z l < z k → f l < f k  ⊢ z k = z l -/ omega)
  have d : ∀ k < n, ∃ l < n, f l = k := by
    simpa [subset_iff] using (eq_of_subset_of_card_le (t := range n) (image_subset_iff.2 (by simpa)) (card_image_of_injOn fun k u l v => c k l (mem_range.1 u) (mem_range.1 v)).ge).ge
  choose! g u v using d
  --> g : ℕ → ℕ;  u : ∀ k < n, g k < n;  v : ∀ k < n, f (g k) = k
  have e (k) (l : k < n) : P.srt n z k = z (g k) := by
    simp only [P.srt, ← card_filter]; /-> ⊢ (∑ x ∈ range n, if #({i ∈ range n | z i < z x}) = k then z x else 0) = z (g k) -/ exact (sum_eq_single_of_mem _ (mem_range.2 (u k l)) fun i m e => if_neg fun x => e (c _ _ (mem_range.1 m) (u k l) (x.trans (v k l).symm))).trans (if_pos (v k l))
  clear_value f; simp +contextual only [Enm, e]; clear e
  --> ⊢ ∃ Y, ((∀ k < n, ∀ l < n, Y k = Y l → k = l) ∧ ∀ k < n, Win 0 (Y k) ∧ z (g k) = ec (Y k)) ∧ … ∧ ∀ k < n, ∀ l < n, z (g k) < z (g l) → k < l
  refine ⟨X ∘ g, ⟨fun k a l b e => by rw [← v k a, h.1 _ (u k a) _ (u l b) e, v l b], fun k l => h.2 _ (u k l)⟩, ?_, fun k a l d e => by simpa [v, a, d] using b _ _ (u k a) e⟩
  --> ⊢ image X (range n) = image (X ∘ g) (range n)
  rw [← image_image]; congr 1; ext k; simp; /-> k : ℕ  ⊢ k < n ↔ ∃ a < n, g a = k -/ exact ⟨fun l => ⟨_, a k l, c _ _ (u _ (a k l)) l (v _ (a k l))⟩, fun ⟨_, l, e⟩ => e ▸ u _ l⟩
lemma Win.DG {x} (h : Win 0 x) (i : Fin 3) : DG i (P.ec x) = x i ∧ DG (i + 3) (P.ec x) = 31 - x i := by have := h.ec; fin_cases i <;> simp [Numerics.DG, Numerics.dig] <;> omega
lemma mxd_eq (l : n ≤ 64) (i) : ap64 (mxd i n) z = (range n).sup (dg1 i <| z ·) := by
  obtain ⟨f, e⟩ : ∃ f, dg1 = f := ⟨_, rfl⟩; rw [mxd, e]
  have this (m k) (l : n ≤ k + m) : (List.range' k m).foldr (fun k x => if n ≤ k then 0 else max (f i (z k)) x) 0 = (Ico k n).sup (f i <| z ·) := by
    induction m generalizing k; simp [show n ≤ k from l]; rename_i ih
    --> ih : ∀ (k : ℕ), n ≤ k + n✝ → List.foldr (fun k x => if n ≤ k then 0 else max (f i (z k)) x) 0 (List.range' k n✝) = (Ico k n).sup fun x => f i (z x)
    --> l : n ≤ k + (n✝ + 1)  ⊢ List.foldr … 0 (List.range' k (n✝ + 1)) = (Ico k n).sup fun x => f i (z x)
    rw [List.range'_succ, List.foldr_cons, ih _ (by omega)]; split_ifs with h; simp [h]; /-> h : ¬n ≤ k  ⊢ max (f i (z k)) ((Ico (k + 1) n).sup fun x => f i (z x)) = (Ico k n).sup fun x => f i (z x) -/ rw [← insert_Ico_add_one_left_eq_Ico (not_le.1 h), sup_insert]
  rw [range_eq_Ico, ← this 64 0 l]; krfl
def Cons (I O : Finset Site) (n : Site → Prop) : Prop := (∀ x ∈ I, n x) ∧ ∀ x ∈ O, ¬n x
def vl {ι : Type} (s : Finset ι) (ν : ι → ℝ) (n : ι → Site → Prop) (I O : Finset Site) : ℝ := ∑ i ∈ s, ind (Cons I O (n i)) * ν i
structure Lst (md m n : ℕ) (X : ℕ → Site) (z : ℕ → ℕ) (I O : Finset Site) : Prop where
  (en : Enm m X z) (le : n ≤ m) (hI : I = image X (range n)) (hO : O = image X (Ico n m)) (root : c0 ∈ I) (wl : md < 2 → ∀ x ∈ I, 58605 ≤ ec x)
def sta (I O : Finset Site) (y : Site) : ℕ := if y ∈ I then 1 else if y ∈ O then 2 else 0
lemma Lst.att (h : Lst md m n X z I O) (l : k < n) {e} (u : e < 6) : att m n z (nbp (z k + 131072) e) = sta I O (X k + De e) ∧
    ∀ f < 6, att m n z (nbp (nbp (z k + 131072) e) f) = sta I O (X k + De e + De f) := by
  have H (y) (u : ℕ) (w : Win 15 y) (e : u = enc y + 131072) : P.att m n z u = sta I O y := by
    rw [att_eq, sum_congr rfl fun k l => have a := h.en.2 k (mem_range.1 l); if_congr (.trans (by have := a.1.enc; have := a.2; omega) (enc_inj a.1.mono w)) rfl rfl, sta, h.hI, h.hO]
    --> ⊢ (∑ k ∈ range m, if X k = y then if k < n then 1 else 2 else 0) = if y ∈ image X (range n) then 1 else if y ∈ image X (Ico n m) then 2 else 0
    have a := h.en.1; have b := h.le; clear * - a b
    --> a : ∀ k < m, ∀ l < m, X k = X l → k = l;  b : n ≤ m
    by_cases e : ∃ k < m, X k = y
    --> e : ∃ k < m, X k = y
    · obtain ⟨k, l, rfl⟩ := e
      --> l : k < m
      --> ⊢ (∑ k_1 ∈ range m, if X k_1 = X k then if k_1 < n then 1 else 2 else 0) = if X k ∈ image X (range n) then 1 else if X k ∈ image X (Ico n m) then 2 else 0
      have this (S) (s : S ⊆ range m) : X k ∈ image X S ↔ k ∈ S := by grind
      simp only [this _ (range_mono b), this (Ico n m) (by grind)]; clear this; /-> ⊢ … = if k ∈ range n then 1 else if k ∈ Ico n m then 2 else 0 -/ rw [sum_eq_single k] <;> grind
    --> e : ¬∃ k < m, X k = y
    · rw [sum_eq_zero] <;> grind
  obtain ⟨w, _⟩ := h.en.2 k (l.trans_le h.le); have := w.enc; have := nbp_eq u (z k + 131072)
  --> w : Win 0 (X k);  right✝ : z k = ec (X k);  this✝ : ↑(ec (X k)) = enc (X k) ∧ ec (X k) ≤ 117210
  --> this : nbp (z k + 131072) e = (↑(z k + 131072) + enc (De e)).toNat ∧ -3844 ≤ enc (De e)
  exact ⟨H _ _ (w.step _).mono (by rw [enc_add]; omega), fun f v => H _ _ ((w.step _).step _).mono (by
    --> f : ℕ;  v : f < 6  ⊢ ↑(nbp (nbp (z k + 131072) e) f) = enc (X k + De e + De f) + 131072
    have := nbp_eq v (nbp (z k + 131072) e); simp only [enc_add, ← De.eq_1]; /-> this : nbp (nbp (z k + 131072) e) f = (↑(nbp (z k + 131072) e) + enc (De f)).toNat ∧ -3844 ≤ enc (De f)  ⊢ ↑(nbp (nbp (z k + 131072) e) f) = enc (X k) + enc (De e) + enc (De f) + 131072 -/ omega)⟩
variable [Hyp]
namespace Enm
variable (h : Enm n X z)
include h
lemma mean {tg} (p2 : p < 2) (n0 : 0 < n) (a : ∀ t < 3 * n, ∀ l, tg t = l + 1 ↔ l < n ∧ X l = X (t / 3) + ee (.ofNat 3 t)) :
    Gph n tg ∧ ED0 p 0 n tg * Ev (ED1 p 0 n tg) = (Mp p).w (image X (range n)) := by
  obtain ⟨g, c⟩ := gph_of (tg := tg) ⊤ h.1 (by simpa using a)
  --> g : Gph n tg
  --> c : ∀ (e : ℕ × ℕ), e ∈ EG n tg ↔ e.1 < n ∧ e.2 < n ∧ ∃ i, ⊤ e.1 i ∧ X e.2 = X e.1 + ee i
  refine ⟨g, (g.mean p2 two_pos).2.2.trans ?_⟩; clear a g
  --> ⊢ ∑ G ∈ (EG n tg).powerset, ind (if 0 = 1 then G = EG n tg else ∀ k < n, deg G k ≠ 0) * ind (Conn ({k ∈ range n | deg (EG n tg) k ≠ 0}) G) * wG (Mp p).mu (Mp p).k (range n) G = (Mp p).w (image X (range n))
  rw [show EG n _ = eds (rX X) (range n) from Finset.ext fun e => by simp [c, mem_eds, rX, adj],
    w_image (r := rX X) _ fun k u l v => ⟨h.1 k (mem_range.1 u) l (mem_range.1 v), .rfl⟩, Wg, mul_sum]
  --> ⊢ ∑ G ∈ (eds (rX X) (range n)).powerset, ind (if 0 = 1 then G = eds (rX X) (range n) else ∀ k < n, deg G k ≠ 0) * ind (Conn ({k ∈ range n | deg (eds (rX X) (range n)) k ≠ 0}) G) * wG (Mp p).mu (Mp p).k (range n) G = ∑ i ∈ (eds (rX X) (range n)).powerset, ind (1 < #(range n)) * (ind (Conn (range n) i) * wG (Mp p).mu (Mp p).k (range n) i)
  simp only [← mul_assoc, ← ind_and]; congr! 3 with G m; rw [mem_powerset] at m
  --> G : Finset (ℕ × ℕ);  m : G ⊆ eds (rX X) (range n)  ⊢ … ∧ Conn … G ↔ 1 < #(range n) ∧ Conn (range n) G
  rw [and_congr_right fun d => by rw [filter_true_of_mem fun k l => by have := deg_mono m k; have := d k (mem_range.1 l); /-> d : if 0 = 1 then G = eds (rX X) (range n) else ∀ k < n, deg G k ≠ 0;  k : ℕ;  l : k ∈ range n;  this✝ : deg G k ≤ deg (eds (rX X) (range n)) k;  this : deg G k ≠ 0  ⊢ deg (eds (rX X) (range n)) k ≠ 0 -/ omega]]
  --> ⊢ … ∧ Conn (range n) G ↔ 1 < #(range n) ∧ Conn (range n) G
  refine and_congr_left fun c => ⟨fun d => ?_, fun e k l => c.deg e (mem_range.2 l)⟩
  --> c : Conn (range n) G;  d : if 0 = 1 then G = eds (rX X) (range n) else ∀ k < n, deg G k ≠ 0
  --> ⊢ 1 < #(range n)
  obtain ⟨e, u, -⟩ := deg_ne.1 (d 0 n0); have a := mem_eds.1 (m u); have b := adj_irrefl (X 0); unfold rX at a; clear * - a b; /-> e : ℕ × ℕ;  a : e.1 ∈ range n ∧ e.2 ∈ range n ∧ adj (X e.1) (X e.2);  b : ¬adj (X 0) (X 0) -/ grind
lemma leaf (n0 : 0 < n ∧ n ≤ 64) (o : ∀ k < n, ∀ l < n, z k < z l → k < l) (V : Vb md L v) (p : Pre md a r L) (f : ¬Fit (ph md) (image X (range n))) (k : sg md * v ≤ sg md * LW md n X) :
    Py 0 md r (fun d => rnd md a r L (LEAF md r n (xb md a L) (lam md a) z d)) (lam md a * v) := by
  generalize e : LEAF md r n _ _ z = F; unfold LEAF at e; extract_lets tg sr dg sw y G at e; subst e
  --> tg : ℕ → ℕ;  sr : ℕ → ℕ → ℕ;  dg sw : ℕ → ℕ;  y G : Draw → ℝ
  --> ⊢ Py 0 md r (fun d => rnd md a r L (LF md r (xb md a L) (lam md a * (↑(pf (ph md)) * ∏ k ∈ range n, HS (ph md) 0 (INC sr sw sw k))) (fun d => if y (part d 0) = 0 ∨ md = 2 then y (part d 0) else y (part d 0) * G (part d 1)) d)) (lam md a * v)
  have T (t l) : tg t = l + 1 ↔ l < n ∧ z l = z (t / 3) + 62 ^ (t % 3) := by
    have := fun k m => @inj m n k _ _ h; unfold tg; generalize z (t / 3) + _ = y; clear * - this
    --> this : ∀ (k m : ℕ), k < n → m < n → z k = z m → k = m;  y : ℕ
    --> ⊢ (∑ k ∈ range n, if z k = y then k + 1 else 0) = l + 1 ↔ l < n ∧ z l = y
    by_cases e : ∃ k < n, z k = y; (obtain ⟨k, _⟩ := e; rw [sum_eq_single k] <;> grind); /-> e : ¬∃ k < n, z k = y -/ rw [sum_eq_zero] <;> grind
  obtain ⟨g, c⟩ := h.mean (tg := tg) (phFact md).1 n0.1 fun t _ l => (T t l).trans (and_congr_right fun u => by
    --> t : ℕ;  x✝ : t < 3 * n;  l : ℕ;  u : l < n
    --> ⊢ z l = z (t / 3) + 62 ^ (t % 3) ↔ X l = X (t / 3) + ee (Fin.ofNat 3 t)
    have a := (h.2 l u).imp_left Win.ec; have b := (h.2 (t / 3) (by omega)).imp_left Win.ec; rw [← Fin.val_ofNat]; generalize Fin.ofNat 3 t = i
    --> p : Pre md a✝ r L
    --> a : (↑(ec (X l)) = X l 0 + 62 * X l 1 + 3844 * X l 2 ∧ (0 ≤ X l 0 ∧ X l 0 ≤ 30) ∧ (0 ≤ X l 1 ∧ X l 1 ≤ 30) ∧ 0 ≤ X l 2 ∧ X l 2 ≤ 30) ∧ z l = ec (X l)
    --> b : (↑(ec (X (t / 3))) = X (t / 3) 0 + 62 * X (t / 3) 1 + 3844 * X (t / 3) 2 ∧ (0 ≤ X (t / 3) 0 ∧ X (t / 3) 0 ≤ 30) ∧ (0 ≤ X (t / 3) 1 ∧ X (t / 3) 1 ≤ 30) ∧ 0 ≤ X (t / 3) 2 ∧ X (t / 3) 2 ≤ 30) ∧ z (t / 3) = ec (X (t / 3))
    --> i : Fin 3  ⊢ z l = z (t / 3) + 62 ^ ↑i ↔ X l = X (t / 3) + ee i
    clear * - a b; fin_cases i <;> simp [site_eq, ee_apply] <;> omega)
  --> g : Gph n tg;  c : ED0 (ph md) 0 n tg * Ev (ED1 (ph md) 0 n tg) = (Mp (ph md)).w (image X (range n))
  have U (t) (e : tg t ≠ 0) := (T t (tg t - 1)).1 (by omega)
  --> U : ∀ (t : ℕ), tg t ≠ 0 → tg t - 1 < n ∧ z (tg t - 1) = z (t / 3) + 62 ^ (t % 3)
  have W (t) (l : t < 3 * n) (e) := o (t / 3) (by omega) _ (U t e).1 (by simp [U t e])
  --> W : ∀ t < 3 * n, tg t ≠ 0 → t / 3 < tg t - 1
  have s : Sr n tg sr := ⟨W, fun k _ a _ => ⟨by unfold sr; omega, fun t l e => by
    --> p : Pre md a✝ r L;  k : ℕ;  x✝¹ : k < n;  x✝ : a < 3;  t : ℕ;  l : t < 3 * n;  e : tg t ≠ 0
    --> ⊢ t = sr k a ↔ t % 3 = a ∧ tg t - 1 = k
    have := W t l e; have := (U t e).1; unfold sr; by_cases c : ∃ l < k, tg (3 * l + a) = k + 1
    --> this✝ : t / 3 < tg t - 1;  this : tg t - 1 < n;  c : ∃ l < k, tg (3 * l + a) = k + 1
    --> ⊢ (t = 3 * n - 1 - ∑ l ∈ range k, if tg (3 * l + a) = k + 1 then 3 * n - 1 - (3 * l + a) else 0) ↔ t % 3 = a ∧ tg t - 1 = k
    · obtain ⟨l, u, c⟩ := c
      --> l : ℕ;  u : l < k;  c : tg (3 * l + a) = k + 1
      have this (i) (_ : i < k) (e : tg (3 * i + a) = k + 1) : i = l := h.inj (by omega) (by omega) (by rw [T] at c e; simp [Nat.mul_add_div, Nat.div_eq_of_lt ‹a < 3›] at c e; /-> i : ℕ;  x✝ : i < k;  c : k < n ∧ z k = z l + 62 ^ (a % 3);  e : k < n ∧ z k = z i + 62 ^ (a % 3)  ⊢ z i = z l -/ omega)
      rw [sum_eq_single_of_mem l (mem_range.2 u) fun i m e => if_neg (mt (this i (mem_range.1 m)) e), if_pos c, Nat.sub_sub_self (by omega)]
      --> ⊢ t = 3 * l + a ↔ t % 3 = a ∧ tg t - 1 = k
      exact ⟨by rintro rfl; omega, fun e => by have := this (t / 3) (by omega) (by rw [← e.1, t.div_add_mod]; omega); /-> e : t % 3 = a ∧ tg t - 1 = k;  this : t / 3 = l  ⊢ t = 3 * l + a -/ omega⟩
    --> this✝ : t / 3 < tg t - 1;  this : tg t - 1 < n;  c : ¬∃ l < k, tg (3 * l + a) = k + 1
    --> ⊢ (t = 3 * n - 1 - ∑ l ∈ range k, if tg (3 * l + a) = k + 1 then 3 * n - 1 - (3 * l + a) else 0) ↔ t % 3 = a ∧ tg t - 1 = k
    rw [sum_eq_zero fun i m => if_neg (c ⟨i, mem_range.1 m, ·⟩)]; /-> ⊢ t = 3 * n - 1 - 0 ↔ t % 3 = a ∧ tg t - 1 = k -/ exact iff_of_false (by omega) fun e => c ⟨t / 3, by rw [← e.1, t.div_add_mod]; /-> e : t % 3 = a ∧ tg t - 1 = k  ⊢ t / 3 < k ∧ tg t = k + 1 -/ omega⟩⟩⟩
  have D (k) (l : k < n) : dg k = edg n tg k := (s.inc1 _ (by omega) l).trans (sum_congr rfl fun e _ => by cases c : tg e <;> simp [einc, c])
  have S (e) (l : e < 3 * n) : sw e = if tg e = 0 then 0 else w5 (est 0 n tg e) := ite_congr rfl (fun _ => rfl) fun z => by simp [D, g.ends l z, est, apply_ite w5]; /-> h : Enm n X z✝;  o : ∀ k < n, ∀ l < n, z✝ k < z✝ l → k < l;  T : ∀ (t l : ℕ), tg t = l + 1 ↔ l < n ∧ z✝ l = z✝ (t / 3) + 62 ^ (t % 3);  U : ∀ (t : ℕ), tg t ≠ 0 → tg t - 1 < n ∧ z✝ (tg t - 1) = z✝ (t / 3) + 62 ^ (t % 3);  e : ℕ;  l : e < 3 * n;  z : ¬tg e = 0  ⊢ (if edg n tg (e / 3) ≤ 2 ∨ edg n tg (tg e - 1) ≤ 2 then 64 else 512) = if edg n tg (e / 3) ≤ 2 ∨ edg n tg (tg e - 1) ≤ 2 then w5 4 else w5 5 -/ rfl
  have Y : y = ED1 (ph md) 0 n tg := funext fun d => (acc_leaf ..).2.eq g s n0 (sum_congr rfl fun k l => by rw [D k (mem_range.1 l), P2]) S
  rw [prod_congr rfl fun k l => congrArg _ ((s.inc1 sw (fun _ _ => (if_pos ·)) (mem_range.1 l)).trans (sum_congr rfl (g := fun e => einc tg e k * w5 (est 0 n tg e)) fun e l => by
    --> k : ℕ;  l✝ : k ∈ range n;  e : ℕ;  l : e ∈ range (3 * n)
    --> ⊢ einc tg e k * sw e = einc tg e k * w5 (est 0 n tg e)
    rw [S e (mem_range.1 l)]; simp +contextual [einc])), ← ED0, Y]
  --> ⊢ Py 0 md r (fun d => rnd md a r L (LF md r (xb md a L) (lam md a * ED0 (ph md) 0 n tg) (fun d => if ED1 (ph md) 0 n tg (part d 0) = 0 ∨ md = 2 then ED1 (ph md) 0 n tg (part d 0) else ED1 (ph md) 0 n tg (part d 0) * G (part d 1)) d)) (lam md a * v)
  obtain ⟨u, w, -⟩ := g.mean (phFact md).1 two_pos
  --> u : Sm 0 (ED1 (ph md) 0 n tg);  w : ∀ (d : Draw), ED1 (ph md) 0 n tg d ∈ Set.Icc 0 1
  have R : Mn 0 G (Rm2 md ⟨X, ⊤, n, 0, 0⟩ 0 n) := by
   have O := om_rng md
   --> O : ∀ (i : ℕ), om md i ∈ Set.Icc 0 1 ∧ th md ^ i ∈ Set.Icc 0 1
   have R := RL.step (p := ph md) (r := 30 + 15) (G := fun _ _ m _ => th md ^ m) (F := fun _ _ m => th md ^ m) (fun _ _ _ _ m _ => .const (O m).2) (by simp) (O 1).1
   --> R : RL (30 + 15) (RM (ph md) (om md 1) fun x x_1 m x_2 => th md ^ m) (Rm (ph md) (om md 1) fun x x_1 m => th md ^ m)
   replace R := R.step (p := ph md) (by simp) (O 0).1; unfold RL at R
   --> R : ∀ ⦃σ : Cs⦄ ⦃Y : ℕ → ℕ⦄, σ.L 30 Y → ∀ (i m : ℕ), i + m ≤ σ.v → Mn 0 (RM (ph md) (om md 0) … Y i m) (Rm (ph md) (om md 0) … σ i m)
   replace R := R (σ := ⟨X, ⊤, n, 0, 0⟩) (Y := fun k => DG 0 (z k) + 256 * DG 1 (z k) + 65536 * DG 2 (z k) + 8421505) ⟨fun k l a => by have := (h.2 k l).1 a; simp; omega, fun k l => by have := all3.1 (h.2 k l).1.DG; simp at this; simp [h.2 k l, this, pk]⟩ 0 n (by simp)
   --> R : Mn 0 (RM (ph md) (om md 0) … (fun k => DG 0 (z k) + 256 * DG 1 (z k) + 65536 * DG 2 (z k) + 8421505) 0 n) (Rm (ph md) (om md 0) … { X := X, O := ⊤, v := n, lo := 0, hi := 0 } 0 n)
   unfold G Rm2; /-> ⊢ Mn 0 (RM (ph md) (om md 0) (RM (ph md) (om md 1) fun x x_1 m x_2 => th md ^ m) (fun k => DG 0 (z k) + 256 * DG 1 (z k) + 65536 * DG 2 (z k) + 8421505) 0 n) (Rm (ph md) (om md 0) (Rm (ph md) (om md 1) fun x x_1 m => th md ^ m) … 0 n) -/ with_reducible exact R
  clear_value G; have := lam0 md a
  --> this : 0 < lam md a
  refine Mn.LF (m := Ev (ED1 (ph md) 0 n tg) * if md = 2 then 1 else Ev G) ?_ p (mul_nonneg this.le V.1) (by unfold ED0 HS; positivity) (V.le · a) ?_
  --> ⊢ Mn 0 … (Ev (ED1 (ph md) 0 n tg) * if md = 2 then 1 else Ev G)
  · by_cases e : md = 2 <;> simp only [e, or_true, if_true, or_false, if_false, mul_one]; /-> e : md = 2  ⊢ Mn 0 (fun d => ED1 (ph 2) 0 n tg (part d 0)) (Ev (ED1 (ph 2) 0 n tg)) -/ exact Mn.pt (e ▸ ⟨u, w, rfl⟩) 0
    --> e : ¬md = 2
    --> ⊢ Mn 0 (fun d => if ED1 (ph md) 0 n tg (part d 0) = 0 then ED1 (ph md) 0 n tg (part d 0) else …) (Ev (ED1 (ph md) 0 n tg) * Ev G)
    simp only [show ∀ y r : ℝ, (if y = 0 then y else y * r) = y * r by simp +contextual]
    --> ⊢ Mn 0 (fun d => ED1 (ph md) 0 n tg (part d 0) * G (part d 1)) (Ev (ED1 (ph md) 0 n tg) * Ev G)
    exact ⟨(u.pt 0).mono.map2 (R.1.pt 1).mono _, fun _ => unitInterval.mul_mem (w _) (R.2.1 _), ((u.pt 0).mul (R.1.pt 1)).trans (congrArg₂ _ (u.ev_pt 0 id) (R.1.ev_pt 1 id))⟩
  --> ⊢ sg md * (lam md a * v) ≤ sg md * (lam md a * ED0 (ph md) 0 n tg * (Ev (ED1 (ph md) 0 n tg) * if md = 2 then 1 else Ev G))
  simp only [LW, LVl, uN, ind_pos f, ← c, ← R.2.2] at k; clear * - k this; /-> k : sg md * v ≤ sg md * if md = 2 then 1 * (ED0 (ph md) 0 n tg * Ev (ED1 (ph md) 0 n tg)) else 1 * (ED0 (ph md) 0 n tg * Ev (ED1 (ph md) 0 n tg)) * Ev G -/ split_ifs at k ⊢ <;> nlinarith
end Enm
lemma fin_ok (h : Enm n X (pos <| z ·)) (n0 : 0 < n) (V : Vb md L v) (k : md + side < 3 → n ≤ 64 → (∀ k < n, dg1 6 (z k) = 0) →
    ∀ Y, (∀ k < n, Win 0 (Y k)) → image X (range n) = image Y (range n) → sg md * v ≤ sg md * LW md n Y) : Low md L (fun a r d => ap64 (fin d md n a r L) z) v := fun a r p => by
  have v0 := mul_nonneg (lam0 md a).le V.1; simp only [fin]
  --> v0 : 0 ≤ lam md a * v  ⊢ (long)
  refine .ite (fun ⟨s, l, e⟩ => ?_) fun _ => .ite (fun e => Py.zero.mono (Gv_le (by simpa [sg, e] using v0))) fun e => Hr.rnd (.const (rnd_pay p e v0 (V.le e a) le_rfl))
  --> s : md + side < 3;  l : n ≤ 64  ⊢ (long)
  simp only [mxd_eq l] at e ⊢
  --> e : ((range n).sup fun x => dg1 6 (z x)) = 0  ⊢ (long)
  obtain ⟨Y, H, i, o⟩ := Enm.srt (z := fun k => pos (ap64 (sel k) z)) (h.imp_right fun h k m => by simpa only [sel_eq z (m.trans_le l)] using h k m)
  --> Y : ℕ → Site;  i : image X (range n) = image Y (range n)  ⊢ (long)
  replace k := k s l (by simpa using e) Y (H.2 · · |>.1) i
  --> k : sg md * v ≤ sg md * LW md n Y  ⊢ (long)
  obtain ⟨x, y, b⟩ := bb_ex (B := image X (range n)) (by simp [n0.ne'])
  --> x y : Site;  b : Bb (image X (range n)) x y  ⊢ (long)
  let M (i) := (range n).sup (dg1 i <| z ·)
  have F := (fit_iff (p := ph md) (e := fun i => M i + M (i + 3) - 31) fun i => ?_).trans b.fit.symm
  --> F : fit (ph md) (M 0 + M (0 + 3) - 31) (M 1 + M (1 + 3) - 31) (M 2 + M (2 + 3) - 31) ≠ 0 ↔ Fit (ph md) (image X (range n))
  --> ⊢ (long)
  · rw [i] at F; refine .ite (fun f => Py.zero.mono (Gv_le ?_)) fun f => (H.leaf ⟨n0, l⟩ o V p (mt F.2 f) k).of fun d => congrArg _ (by krfl)
    --> F : … ↔ Fit (ph md) (image Y (range n))
    --> f : fit (ph md) ((((range n).sup fun x => dg1 0 (z x)) + (range n).sup fun x => dg1 3 (z x)) - 31) ((((range n).sup fun x => dg1 1 (z x)) + (range n).sup fun x => dg1 4 (z x)) - 31) ((((range n).sup fun x => dg1 2 (z x)) + (range n).sup fun x => dg1 5 (z x)) - 31) ≠ 0
    --> ⊢ sg md * (lam md a * v) ≤ sg md * 0
    simp [LW, LVl, uN, F.1 f] at k; /-> k : sg md * v ≤ 0 -/ nlinarith [lam0 md a]
  --> i : Fin 3  ⊢ ↑(M ↑i + M (↑i + 3) - 31) = (y - x) i
  have b := b i; simp at b; obtain ⟨a, ⟨u, u1, u2⟩, v, v1, v2⟩ := b
  --> V : Vb md L v✝;  p : Pre md a✝ r L;  v0 : 0 ≤ lam md a✝ * v✝;  k : sg md * v✝ ≤ sg md * LW md n Y
  --> a : ∀ a < n, x i ≤ X a i ∧ X a i ≤ y i;  u : ℕ;  u1 : u < n;  u2 : X u i = x i;  v : ℕ;  v1 : v < n
  --> v2 : X v i = y i
  have e (k) (l : k < n) : dg1 i (z k) = X k i ∧ dg1 (i + 3) (z k) = 31 - X k i := by simp (disch := omega) only [dg1, if_neg, h.2 k l, (h.2 k l).1.DG, and_self]
  have K (i u) (l : u < n) (h : ∀ k < n, dg1 i (z k) ≤ dg1 i (z u)) : M i = dg1 i (z u) := le_antisymm (Finset.sup_le (by simpa)) (le_sup_of_le (mem_range.2 l) le_rfl)
  have := e u u1; have := e v v1
  --> this✝ : ↑(dg1 (↑i) (z u)) = X u i ∧ ↑(dg1 (↑i + 3) (z u)) = 31 - X u i
  --> this : ↑(dg1 (↑i) (z v)) = X v i ∧ ↑(dg1 (↑i + 3) (z v)) = 31 - X v i
  have := (h.2 u u1).1 i; have := a u u1
  --> this✝ : -0 ≤ X u i ∧ X u i ≤ 30 + 0;  this : x i ≤ X u i ∧ X u i ≤ y i
  rw [K i v v1, K (i + 3) u u1]; clear_value M; simp only [Pi.sub_apply] at *; omega; /-> ⊢ ∀ k < n, dg1 (↑i + 3) (z k) ≤ dg1 (↑i + 3) (z u) -/ all_goals intro k l; have := e k l; have := a k l; omega
def PV (md : ℕ) (v : ℝ) : Prop := Pays 0 (run · md) (Real.exp (-(sg md * lam md 0 * v)))

variable {ι : Type} (V : Vm md) (s : Finset ι) (ν : ι → ℝ) (N : ι → Site → Prop) (ν0 : ∀ i, 0 ≤ ν i) (wall : md < 2 → ∀ i ∈ s, ∀ y, Win 0 y → N i y → 58605 ≤ ec y)
include V ν0 wall
theorem run_ok (B : md ≠ 1 → (mdl md).Bound (vl s ν N)) (fin : ∀ m n X w I O L, Lst md m n X (pos <| w ·) I O → (∀ k < n, dg1 6 (w k) = 0 → ∀ d, X k + dv d ∈ I ∪ O) →
    Vb md L (vl s ν N I O) → Ub md L I O → Low md L (FIN md m n L w) (vl s ν N I O)) : PV md (vl s ν N {c0} ∅) := by
  let C : Ctx := ⟨md, vl s ν N, fun _ _ => sum_nonneg fun _ _ => mul_nonneg (by simp) (ν0 _), fun I O y => ?add, fun l I O y w e => ?wall, B, @fun xs s q m n E Q R w L h => ?fin⟩
  case add => simp only [vl, ← sum_add_distrib]; congr! 1 with i; /-> i : ι;  a✝ : i ∈ s  ⊢ ind (Cons I O (N i)) * ν i = ind (Cons I (insert y O) (N i)) * ν i + ind (Cons (insert y I) O (N i)) * ν i -/ by_cases h : N i y <;> simp [Cons, h]
  case wall => exact sum_eq_zero fun i m => by simp [Cons, mt (wall l i m y w) e.not_ge]
  case fin =>
    --> ⊢ let v := vl s✝ ν N (Ins xs.toFinset s) (Outs xs.toFinset s); Vb md L v → Ub md L (Ins xs.toFinset s) (Outs xs.toFinset s) → Low md L (FIN md m n L w) v
    let X (k) := xs.getD k 0
    have hm := h.hm.trans (List.toFinset_card_of_nodup h.nd)
    --> hm : m = xs.length
    have e : xs = (List.range m).map X := List.ext_getElem (by simp [hm]) (by simp +contextual [X])
    have S (k) (l : k < m) : s (X k) = 1 ↔ k < n := by
      rw [h.hn, List.sum_toFinset _ h.nd]; have a := h.srt; have b := h.h.s2; simp only [X]; rw [hm] at l; clear * - a b l
      --> l : k < xs.length;  a : List.Pairwise (fun x1 x2 => s x1 ≥ s x2) xs;  b : ∀ (x : Site), s x < 2
      --> ⊢ s (xs.getD k 0) = 1 ↔ k < (List.map (fun x => s x) xs).sum
      induction a generalizing k with
      --> l : k < [].length  ⊢ s ([].getD k 0) = 1 ↔ k < (List.map (fun x => s x) []).sum
      | nil => simp at l
      | @cons x xs a _ ih =>
        --> x : Site;  a : ∀ a' ∈ xs, s x ≥ s a'
        --> ih : ∀ k < xs.length, s (xs.getD k 0) = 1 ↔ k < (List.map (fun x => s x) xs).sum
        --> l : k < (x :: xs).length  ⊢ s ((x :: xs).getD k 0) = 1 ↔ k < (List.map (fun x => s x) (x :: xs)).sum
        have z (h : s x = 0) : (xs.map s).sum = 0 := List.sum_eq_zero (by simpa [h] using a)
        have := b x; rcases k with _ | k; (interval_cases e : s x <;> simp [e, z]); have e := ih k (by simpa using l); refine Iff.trans e ?_; change k < (xs.map s).sum ↔ k + 1 < s x + (xs.map s).sum; clear e ih; /-> this : s x < 2;  l : k + 1 < (x :: xs).length -/ omega
    have D : xs.toFinset = image X (range m) := by rw [e]; ext; /-> a✝ : Site  ⊢ a✝ ∈ (List.map X (List.range m)).toFinset ↔ a✝ ∈ image X (range m) -/ simp
    have le : n ≤ m := h.hn.trans_le ((sum_le_card_nsmul _ _ 1 fun x _ => Nat.le_of_lt_succ (h.h.s2 x)).trans (by simp [h.hm]))
    have inj := List.inj_on_of_nodup_map (e ▸ h.nd); simp at inj
    --> inj : ∀ ⦃x : ℕ⦄, x < m → ∀ ⦃y : ℕ⦄, y < m → X x = X y → x = y
    have W (k l) : w k = Wd md xs.toFinset s q (X k) := List.map_inj_left.1 (h.hl.trans ((congrArg _ e).trans List.map_map)) k (List.mem_range.2 l)
    have M (k) (l : k < m) : X k ∈ xs.toFinset := D ▸ mem_image_of_mem _ (mem_range.2 l)
    clear_value X
    have T : Lst md m n X (fun k => pos (w k)) (Ins xs.toFinset s) (Outs xs.toFinset s) :=
      ⟨⟨inj, fun k l => ⟨h.h.w _ (M k l), by simp only [W k l, h.h.dec (M k l)]⟩⟩, le, by rw [D]; clear * - S le; grind, by rw [D]; clear * - S; ext; simp; /-> a✝ : Site  ⊢ (∃ a < m, X a = a✝) ∧ ¬s a✝ = 1 ↔ ∃ a, (n ≤ a ∧ a < m) ∧ X a = a✝ -/ grind,
        h.root, fun l x m => (mem_filter.1 m).elim (h.wl l x)⟩
    refine fin _ _ _ _ _ _ _ T fun k l e d => ?_; replace l := l.trans_le le; obtain ⟨d, u, rfl⟩ := dir_surj d
    --> k : ℕ;  e : dg1 6 (w k) = 0;  l : k < m;  d : ℕ;  u : d < 6
    --> ⊢ X k + dv (dir d) ∈ Ins xs.toFinset s ∪ Outs xs.toFinset s
    rw [dg1, if_pos rfl, W k l, (h.h.dec (M k l)).2.2.2.1, cod, (Mk_lt ..).2, OP, sum_eq_zero_iff] at e; replace e := e d (mem_range.2 u)
    --> e : (if dig 4 (∑ e ∈ range 6, 4 ^ e * tyd (dgt (bxm md) xs.toFinset s (X k) e)) d = 3 then 1 else 0) = 0
    rw [(dig_sum _ fun _ _ => by unfold tyd; omg).2, if_pos u] at e; rw [filter_union_filter_not_eq, ← De]; by_contra c
    --> e : (if tyd (dgt (bxm md) xs.toFinset s (X k) d) = 3 then 1 else 0) = 0
    --> c : ¬X k + De d ∈ xs.toFinset  ⊢ False
    rw [dgt, if_neg c] at e; /-> e : (if tyd (0 + cnt (bxm md) xs.toFinset s (X k + De d) d) = 3 then 1 else 0) = 0 -/ simp [tyd, Nat.lt_succ_of_le (cnt_le u)] at e
  obtain ⟨c, a, b⟩ := (lv1 C 2147600859 (Sta.st (xs := [c0]) (s := 1) (q := 0) (n := 1) (E := 0) (Q := 8388608) (R := 8388608) (K := 0) ⟨by simp, by simp, by constructor <;> simp [C, V, c0_win, QZ], by simp, by simp, by simp,
    by simp [Wd_def, Mk, mk1_self, ec_c0], by simp [ec_c0]⟩ rfl (by simp)) 9224312823671160832 432345564227567616).top (by simp)
  --> c : ℕ → ℝ
  --> a : ∑ i ∈ range (2 ^ (16 - 1)), c i = lam C.md 0 * C.val (Ins [c0].toFinset 1) (Outs [c0].toFinset 1)
  --> b : ∀ i < 2 ^ (16 - 1), Py 0 C.md 0 ((fun n E Q R l K H a r d => go1 d C.md n E Q R l K H a r 2147600859) 1 0 8388608 8388608 (elb C.md 1 1 0 8388608 8388608 0) 9224312823671160832 432345564227567616 i 0) (c i)
  have := (py_iff (Py.sum b).1).1 (Py.sum b)
  --> this : Pays 0 (fun d => sg C.md * (↑(∑ i ∈ range (2 ^ (16 - 1)), (fun n E Q R l K H a r d => go1 d C.md n E Q R l K H a r 2147600859) 1 0 8388608 8388608 (elb C.md 1 1 0 8388608 8388608 0) 9224312823671160832 432345564227567616 i 0 (part d i)) / 4294967296)) (Real.exp (-(sg C.md * ∑ i ∈ range (2 ^ (16 - 1)), c i)))
  refine (this.of fun d => ?_).mono (by rw [a]; /-> ⊢ Real.exp (-(sg C.md * (lam C.md 0 * C.val (Ins [c0].toFinset 1) (Outs [c0].toFinset 1)))) ≤ Real.exp (-(sg md * lam md 0 * vl s ν N {c0} ∅)) -/ simp [C, Ins, Outs, mul_assoc])
  --> d : Draw
  --> ⊢ run d md = sg C.md * (↑(∑ i ∈ range (2 ^ (16 - 1)), (fun n E Q R l K H a r d => go1 d C.md n E Q R l K H a r 2147600859) 1 0 8388608 8388608 (elb C.md 1 1 0 8388608 8388608 0) 9224312823671160832 432345564227567616 i 0 (part d i)) / 4294967296)
  rw [Nat.cast_sum, sum_div]; /-> ⊢ run d md = sg C.md * ∑ i ∈ range (2 ^ (16 - 1)), ↑(… 1 0 8388608 8388608 (elb C.md 1 1 0 8388608 8388608 0) 9224312823671160832 432345564227567616 i 0 (part d i)) / 4294967296 -/ simp only [run, root, sg, C, Nat.reduceSub, Nat.reducePow]
theorem run_poly (l : md ≤ 3) (B : md ≠ 1 → (mdl md).Bound (vl s ν N)) (lf : md + side < 3 → ∀ m n X z I O, Lst md m n X z I O → n ≤ 64 →
    (∀ x ∈ I, ∀ d, x + dv d ∈ I ∪ O) → ∀ Y, (∀ k < n, Win 0 (Y k)) → I = image Y (range n) → sg md * vl s ν N I O ≤ sg md * LW md n Y) : PV md (vl s ν N {c0} ∅) := by
  refine run_ok V s ν N ν0 wall B fun m n X z I O L h c b _ => ?_; unfold FIN; simp only [l.not_gt, if_false]
  --> m n : ℕ;  X : ℕ → Site;  z : ℕ → ℕ;  I O : Finset Site;  L : ℕ
  --> h : Lst md m n X (fun x => pos (z x)) I O
  --> c : ∀ k < n, dg1 6 (z k) = 0 → ∀ (d : Dir), X k + dv d ∈ I ∪ O;  b : Vb md L (vl s ν N I O)
  --> x✝ : Ub md L I O  ⊢ (long)
  refine fin_ok (X := X) (by have a := h.en; have b := h.le; generalize (pos <| z ·) = z at a; unfold Enm at a ⊢; clear * - a b; grind) (by have := h.hI ▸ h.root; clear * - this; grind) b
    fun u v e => h.hI ▸ lf u _ _ _ _ _ _ h v fun x m => ?_
  --> h : Lst md m✝ n X (fun x => pos (z x)) I O;  u : md + side < 3;  v : n ≤ 64
  --> e : ∀ k < n, dg1 6 (z k) = 0;  x : Site;  m : x ∈ I  ⊢ ∀ (d : Dir), x + dv d ∈ I ∪ O
  obtain ⟨k, l, rfl⟩ := mem_image.1 (h.hI ▸ m); rw [mem_range] at l; /-> k : ℕ;  l : k < n;  m : X k ∈ I  ⊢ ∀ (d : Dir), X k + dv d ∈ I ∪ O -/ exact c k l (e k l)


end P
end
end

section -- P.Amb

noncomputable section
namespace P
open Finset Function
open scoped Classical
set_option autoImplicit false
set_option maxHeartbeats 400000
attribute [local irreducible] Ex Finset.sum Finset.prod Problem.box
open Numerics Chance Filter Topology
variable {md m n : ℕ} {X : ℕ → Site} {z : ℕ → ℕ} {I O : Finset Site} {N : Site → Prop} {ι : Type} [Fintype ι] {ν : ι → ℝ}
def Lam (md : ℕ) (n : Site → Prop) : ℝ := if md < 9 then ind (Far 15 c0 n) else (∑ j ∈ range 15, ind (Back j c0 n)) / 15
lemma Lst.win (h : Lst md m n X z I O) : ∀ x ∈ I, Win 0 x := h.hI ▸ forall_mem_image.2 fun k l => (h.en.2 k ((mem_range.1 l).trans_le h.le)).1
lemma Lst.frc (h : Lst md m n X z I O) (c : Cons I O N) : Lam md N ≤ frc md n z (P.att m n z) / 15 := by
  simp only [P.frc]; split <;> rename_i e
  --> e : (∑ x ∈ range n, ∑ x_1 ∈ range 6, ∑ x_2 ∈ range 6, if z x = 58605 ∧ P.att m n z (nbp (z x + 131072) x_1) = 0 ∨ P.att m n z (nbp (z x + 131072) x_1) = 2 ∧ x_2 % 3 ≠ x_1 % 3 ∧ (P.att m n z (nbp (z x + 131072) x_2) = 0 ∨ P.att m n z (nbp (z x + 131072) x_2) = 1 ∧ P.att m n z (nbp (nbp (z x + 131072) x_2) x_1) = 0) then 1 else 0) ≠ 0
  --> ⊢ Lam md N ≤ ↑15 / 15
  · rw [Lam]; split_ifs; simp; grw [ind_le]; /-> h✝ : ¬md < 9  ⊢ (∑ j ∈ range 15, 1) / 15 ≤ ↑15 / 15 -/ simp
  --> e : ¬(∑ x ∈ range n, ∑ x_1 ∈ range 6, ∑ x_2 ∈ range 6, if z x = 58605 ∧ P.att m n z (nbp (z x + 131072) x_1) = 0 ∨ P.att m n z (nbp (z x + 131072) x_1) = 2 ∧ x_2 % 3 ≠ x_1 % 3 ∧ (P.att m n z (nbp (z x + 131072) x_2) = 0 ∨ P.att m n z (nbp (z x + 131072) x_2) = 1 ∧ P.att m n z (nbp (nbp (z x + 131072) x_2) x_1) = 0) then 1 else 0) ≠ 0
  --> ⊢ Lam md N ≤ ↑(if md < 9 ∨ P.att m n z 189678 = 1 then 0 else ∑ j ∈ range 15, min 1 (∑ k ∈ range n, if 58606 + j < z k ∧ z k < 58621 then 1 else 0)) / 15
  simp only [not_not, sum_eq_zero_iff, mem_range] at e
  --> e : ∀ i < n, ∀ i_1 < 6, ∀ i_2 < 6, (if z i = 58605 ∧ P.att m n z (nbp (z i + 131072) i_1) = 0 ∨ P.att m n z (nbp (z i + 131072) i_1) = 2 ∧ i_2 % 3 ≠ i_1 % 3 ∧ (P.att m n z (nbp (z i + 131072) i_2) = 0 ∨ P.att m n z (nbp (z i + 131072) i_2) = 1 ∧ P.att m n z (nbp (nbp (z i + 131072) i_2) i_1) = 0) then 1 else 0) = 0
  have E (x) (i : x ∈ I) (d f : Dir) : ¬(x = c0 ∧ sta I O (x + dv d) = 0 ∨ sta I O (x + dv d) = 2 ∧ f.1 ≠ d.1 ∧ (sta I O (x + dv f) = 0 ∨ sta I O (x + dv f) = 1 ∧ sta I O (x + dv f + dv d) = 0)) := by
    obtain ⟨k, l, rfl⟩ := mem_image.1 (h.hI ▸ i); obtain ⟨d, u, rfl⟩ := dir_surj d; obtain ⟨f, v, rfl⟩ := dir_surj f; rw [mem_range] at l
    --> k : ℕ;  l : k < n;  i : X k ∈ I;  d : ℕ;  u : d < 6;  f : ℕ;  v : f < 6
    --> ⊢ ¬(X k = c0 ∧ sta I O (X k + dv (dir d)) = 0 ∨ sta I O (X k + dv (dir d)) = 2 ∧ (dir f).1 ≠ (dir d).1 ∧ (sta I O (X k + dv (dir f)) = 0 ∨ sta I O (X k + dv (dir f)) = 1 ∧ sta I O (X k + dv (dir f) + dv (dir d)) = 0))
    refine fun c => one_ne_zero ((if_pos ?_).symm.trans (e k l d u f v))
    --> c : X k = c0 ∧ sta I O (X k + dv (dir d)) = 0 ∨ sta I O (X k + dv (dir d)) = 2 ∧ (dir f).1 ≠ (dir d).1 ∧ (sta I O (X k + dv (dir f)) = 0 ∨ sta I O (X k + dv (dir f)) = 1 ∧ sta I O (X k + dv (dir f) + dv (dir d)) = 0)
    --> ⊢ z k = 58605 ∧ P.att m n z (nbp (z k + 131072) d) = 0 ∨ P.att m n z (nbp (z k + 131072) d) = 2 ∧ f % 3 ≠ d % 3 ∧ (P.att m n z (nbp (z k + 131072) f) = 0 ∨ P.att m n z (nbp (z k + 131072) f) = 1 ∧ P.att m n z (nbp (nbp (z k + 131072) f) d) = 0)
    rw [(h.att l u).1, (h.att l v).1, (h.att l v).2 d u, (h.en.2 k (l.trans_le h.le)).2]
    --> ⊢ ec (X k) = 58605 ∧ sta I O (X k + De d) = 0 ∨ sta I O (X k + De d) = 2 ∧ f % 3 ≠ d % 3 ∧ (sta I O (X k + De f) = 0 ∨ sta I O (X k + De f) = 1 ∧ sta I O (X k + De f + De d) = 0)
    exact c.imp (.imp_left (congrArg ec)) (.imp_right (.imp_left (mt (by simp +contextual [dir]))))
  have R (d b) (p : disc N (c0, d)) (q : Rch N ⊤ (c0, d) b) : b.1 ∈ I ∧ b.1 + dv b.2 ∈ O := by
    have r := h.root; clear e h; unfold sta at E
    --> E : ∀ x ∈ I, ∀ (d f : Dir), ¬(x = c0 ∧ (if x + dv d ∈ I then 1 else if x + dv d ∈ O then 2 else 0) = 0 ∨ (if x + dv d ∈ I then 1 else if x + dv d ∈ O then 2 else 0) = 2 ∧ f.1 ≠ d.1 ∧ ((if x + dv f ∈ I then 1 else if x + dv f ∈ O then 2 else 0) = 0 ∨ (if x + dv f ∈ I then 1 else if x + dv f ∈ O then 2 else 0) = 1 ∧ (if x + dv f + dv d ∈ I then 1 else if x + dv f + dv d ∈ O then 2 else 0) = 0))
    --> r : c0 ∈ I
    induction q with
    --> ⊢ (c0, d).1 ∈ I ∧ (c0, d).1 + dv (c0, d).2 ∈ O
    | refl => have := E _ r d d; have a := mt (c.1 _) p.2; clear * - this a r; /-> this : ¬(c0 = c0 ∧ (if c0 + dv d ∈ I then 1 else if c0 + dv d ∈ O then 2 else 0) = 0 ∨ (if c0 + dv d ∈ I then 1 else if c0 + dv d ∈ O then 2 else 0) = 2 ∧ d.1 ≠ d.1 ∧ ((if c0 + dv d ∈ I then 1 else if c0 + dv d ∈ O then 2 else 0) = 0 ∨ (if c0 + dv d ∈ I then 1 else if c0 + dv d ∈ O then 2 else 0) = 1 ∧ (if c0 + dv d + dv d ∈ I then 1 else if c0 + dv d + dv d ∈ O then 2 else 0) = 0));  a : (c0, d).1 + dv (c0, d).2 ∉ I -/ grind
    | @tail b _ _ s ih =>
      --> a✝ : Relation.ReflTransGen (fun a b => ⊤ b.1 ∧ ∃ f, f.1 ≠ a.2.1 ∧ b = next N a f) (c0, d) b
      --> s : ⊤ c✝.1 ∧ ∃ f, f.1 ≠ b.2.1 ∧ c✝ = next N b f;  ih : b.1 ∈ I ∧ b.1 + dv b.2 ∈ O
      --> ⊢ c✝.1 ∈ I ∧ c✝.1 + dv c✝.2 ∈ O
      obtain ⟨-, f, e, rfl⟩ := s
      --> f : Dir;  e : f.1 ≠ b.2.1  ⊢ (next N b f).1 ∈ I ∧ (next N b f).1 + dv (next N b f).2 ∈ O
      have := E _ ih.1 b.2 f; have a := mt (c.1 _) (c.2 _ ih.2); clear E; unfold Cons at c
      --> c : (∀ x ∈ I, N x) ∧ ∀ x ∈ O, ¬N x
      --> this : ¬(b.1 = c0 ∧ (if b.1 + dv b.2 ∈ I then 1 else if b.1 + dv b.2 ∈ O then 2 else 0) = 0 ∨ (if b.1 + dv b.2 ∈ I then 1 else if b.1 + dv b.2 ∈ O then 2 else 0) = 2 ∧ f.1 ≠ b.2.1 ∧ ((if b.1 + dv f ∈ I then 1 else if b.1 + dv f ∈ O then 2 else 0) = 0 ∨ (if b.1 + dv f ∈ I then 1 else if b.1 + dv f ∈ O then 2 else 0) = 1 ∧ (if b.1 + dv f + dv b.2 ∈ I then 1 else if b.1 + dv f + dv b.2 ∈ O then 2 else 0) = 0))
      --> a : b.1 + dv b.2 ∉ I
      unfold next; /-> ⊢ (if N (b.1 + dv f) then if N (b.1 + dv f + dv b.2) then (b.1 + dv f + dv b.2, f.1, !f.2) else (b.1 + dv f, b.2) else (b.1, f)).1 ∈ I ∧ (if N (b.1 + dv f) then if N (b.1 + dv f + dv b.2) then (b.1 + dv f + dv b.2, f.1, !f.2) else (b.1 + dv f, b.2) else (b.1, f)).1 + dv (if N (b.1 + dv f) then if N (b.1 + dv f + dv b.2) then (b.1 + dv f + dv b.2, f.1, !f.2) else (b.1 + dv f, b.2) else (b.1, f)).2 ∈ O -/ split_ifs <;> simp only [dv_opp, show b.1 + dv f + dv b.2 + -dv f = b.1 + dv b.2 by abel] <;> grind
  clear e E; rw [Lam]; by_cases l : md < 9 <;> simp only [l, true_or, false_or, if_true, if_false]
  --> l : md < 9  ⊢ ind (Far 15 c0 N) ≤ ↑0 / 15
  · rw [ind_neg fun ⟨d, b, p, q, r⟩ => r (mem_bx.2 fun i => by have := h.win _ (R d b p q).1 i; simp [c0]; omega)]; /-> ⊢ 0 ≤ ↑0 / 15 -/ simp
  --> l : ¬md < 9
  --> ⊢ (∑ j ∈ range 15, ind (Back j c0 N)) / 15 ≤ ↑(if P.att m n z 189678 = 1 then 0 else …) / 15
  gcongr ?_ / _; split_ifs with e
  --> e : P.att m n z 189678 = 1  ⊢ ∑ j ∈ range 15, ind (Back j c0 N) ≤ ↑0
  · obtain ⟨k, l, a⟩ := mem_image.1 (h.hI ▸ h.root); rw [mem_range] at l
    --> k : ℕ;  l : k < n;  a : X k = c0
    have := (h.att (e := 3) l (by simp)).1
    --> this : P.att m n z (nbp (z k + 131072) 3) = sta I O (X k + De 3)
    simp [(h.en.2 k (l.trans_le h.le)).2, a, ec_c0, nbp, e, De, dir, sta] at this
    --> this : c0 + ee 0 ∉ I → 1 = if c0 + ee 0 ∈ O then 2 else 0
    simp [Back, disc, c.1 (c0 + ee 0) (by clear * - this; /-> ⊢ c0 + ee 0 ∈ I -/ grind)]
  --> e : ¬P.att m n z 189678 = 1  ⊢ ∑ j ∈ range 15, ind (Back j c0 N) ≤ ↑(∑ j ∈ range 15, …)
  rw [Nat.cast_sum]; gcongr with j; rw [ind]; split_ifs with b; swap; /-> j : ℕ;  a✝ : j ∈ range 15;  b : ¬Back j c0 N  ⊢ 0 ≤ ↑(min 1 (∑ k ∈ range n, if 58606 + j < z k ∧ z k < 58621 then 1 else 0)) -/ positivity
  --> j : ℕ;  a✝ : j ∈ range 15;  b : Back j c0 N
  --> ⊢ 1 ≤ ↑(min 1 (∑ k ∈ range n, if 58606 + j < z k ∧ z k < 58621 then 1 else 0))
  obtain ⟨p, b, q, i, u, v⟩ := b
  --> p : disc N (c0, 0, true);  b : Face;  q : Rch N ⊤ (c0, 0, true) b;  i : ℕ;  u : j + 1 < i
  --> v : b.1 - c0 = i • ee 0
  obtain ⟨k, l, a⟩ := mem_image.1 (h.hI ▸ (R _ b p q).1); obtain ⟨w, _⟩ := h.en.2 k ((mem_range.1 l).trans_le h.le)
  --> k : ℕ;  l : k ∈ range n;  a : X k = b.1;  w : Win 0 (X k);  right✝ : z k = ec (X k)
  have := w.ec; simp [← a, site_eq, ee_apply, c0] at v
  --> this : ↑(ec (X k)) = X k 0 + 62 * X k 1 + 3844 * X k 2 ∧ (0 ≤ X k 0 ∧ X k 0 ≤ 30) ∧ (0 ≤ X k 1 ∧ X k 1 ≤ 30) ∧ 0 ≤ X k 2 ∧ X k 2 ≤ 30
  --> v : X k 0 - 15 = ↑i ∧ X k 1 - 15 = 0 ∧ X k 2 - 15 = 0
  exact Nat.one_le_cast.2 (le_min le_rfl ((single_le_sum (by simp) l).trans' (if_pos (by omega)).ge))
def beta : ℝ := betaD / 100000000000000
lemma beta0 : 0 ≤ beta := by unfold beta; /-> ⊢ 0 ≤ ↑betaD / 100000000000000 -/ positivity
lemma Node.un (h : Node I O) : ∀ x ∈ I ∪ O, Win 0 x := forall_mem_union.2 ⟨h.wI, h.wO⟩
lemma Pays.tail {j : ℕ} {f : Draw → ℝ} {v c M : ℝ} (h : Pays j f (Real.exp (-v))) (m : 0 < M) (l : c ≤ v) : M * law.real {d | f d + Real.log M ≤ c} ≤ 1 := by
  have : Real.exp (Real.log M + -v) * law.real {d | f d + Real.log M ≤ c} ≤ Real.exp (-v) := ((h.1.map fun x => Real.exp (-x)).markov
    (fun _ => Real.exp_nonneg _) (Real.exp_nonneg _) fun d (e : f d + Real.log M ≤ c) => by gcongr; linarith).trans h.2
  rw [Real.exp_add, Real.exp_log m] at this
  --> this : M * Real.exp (-v) * law.real {d | f d + Real.log M ≤ c} ≤ Real.exp (-v)
  exact le_of_mul_le_mul_left (by linarith) (Real.exp_pos (-v))
lemma Pays.test2 {i j : ℕ} {f : Draw → ℝ} {v c : ℝ} (h : Pays 0 f (Real.exp (-v))) {p : Draw → Prop} (k : 1 / 10 ^ 9 < law.real {d | p d})
    (l : ∀ d, p d → f (part d i) + Real.log 1250000000 ≤ c ∨ f (part d j) + Real.log 5000000000 ≤ c) : v < c := by
  by_contra! n
  --> n : c ≤ v  ⊢ False
  have a := (h.pt i).tail (M := 1250000000) (by norm_num) n
  --> a : 1250000000 * law.real {d | f (part d i) + Real.log 1250000000 ≤ c} ≤ 1
  have b := (h.pt j).tail (M := 5000000000) (by norm_num) n
  --> b : 5000000000 * law.real {d | f (part d j) + Real.log 5000000000 ≤ c} ≤ 1
  have := (MeasureTheory.measureReal_mono (μ := law) (s₁ := {d | p d}) (s₂ := {d | f (part d i) + Real.log 1250000000 ≤ c} ∪ {d | f (part d j) + Real.log 5000000000 ≤ c}) l).trans (MeasureTheory.measureReal_union_le _ _)
  --> this : law.real {d | p d} ≤ law.real {d | f (part d i) + Real.log 1250000000 ≤ c} + law.real {d | f (part d j) + Real.log 5000000000 ≤ c}
  linarith
variable [Hyp]
lemma f_test : 1 / 10 ^ 9 < law.real {d | Passes d} := by
  have := Hyp.h; unfold Facts at this; repeat first | with_reducible exact this.1 | replace this := this.2
lemma cheb {N : ι → Site → Prop} {p q : ι → Prop} {F : ι → ℝ} {g U : ℝ} (ν0 : ∀ i, 0 ≤ ν i) (g0 : 0 ≤ g) (h : ∑ i, ν i * (ind (q i) * Real.exp (Real.log (ww yy) / 2 * F i)) ≤ U)
    (k : ∀ i, Cons I O (N i) → p i → q i ∧ g ≤ F i) : vl univ (fun i => ν i * ind (p i)) N I O ≤ U * Real.exp (-(41850 / 65536) * g) := by
  grw [← h, sum_mul]; refine sum_le_sum fun i _ => ?_; have := ν0 i
  --> i : ι;  x✝ : i ∈ univ;  this : 0 ≤ ν i
  --> ⊢ ind (Cons I O (N i)) * (fun i => ν i * ind (p i)) i ≤ ν i * (ind (q i) * Real.exp (Real.log (ww yy) / 2 * F i)) * Real.exp (-(41850 / 65536) * g)
  rw [mul_left_comm, ← ind_and, ind]; split_ifs with e; swap; rw [mul_zero]; /-> e : ¬(Cons I O (N i) ∧ p i)  ⊢ 0 ≤ ν i * (ind (q i) * Real.exp (Real.log (ww yy) / 2 * F i)) * Real.exp (-(41850 / 65536) * g) -/ positivity
  --> e : Cons I O (N i) ∧ p i
  --> ⊢ ν i * 1 ≤ ν i * (ind (q i) * Real.exp (Real.log (ww yy) / 2 * F i)) * Real.exp (-(41850 / 65536) * g)
  obtain ⟨a, b⟩ := k i e.1 e.2; have : _ ≤ Real.log (ww yy) / 2 := f_zon.2.2.2
  --> a : q i;  b : g ≤ F i;  this : 41850 / 65536 ≤ Real.log (ww yy) / 2
  rw [ind_pos a, one_mul, mul_assoc, ← Real.exp_add]; gcongr; /-> ⊢ 1 ≤ Real.exp (Real.log (ww yy) / 2 * F i + -(41850 / 65536) * g) -/ exact Real.one_le_exp (by nlinarith)
variable (s1 : side = 1)
include s1
lemma five_ok {N} (A : Adm (Real.log (ww yy) / 2) (zz (zon 3)) ν N Wn) (hm : md = 4 ∨ md = 9) : Pays 0 (five · md) (Real.exp (-(lam md 0 * ∑ i, ν i * Lam md (N i)))) := by
  let u (i) := (∑ x ∈ Wn, ind (N i x)) / #Wn
  let μ (md i) := ν i * ind (ulo md / 1024 ≤ u i ∧ u i ≤ uhi md / 1024)
  have μ0 (md i) : 0 ≤ μ md i := mul_nonneg (A.1 i) (by simp)
  have L0 (md n) : 0 ≤ Lam md n := by unfold Lam; /-> ⊢ 0 ≤ if md < 9 then ind (Far 15 c0 n) else (∑ j ∈ range 15, ind (Back j c0 n)) / 15 -/ positivity
  have B (b) (l : b < 5) : (mdl (md + b)).Bound (vl univ (μ (md + b)) N) := by
    obtain ⟨m1, l3⟩ : md + b ≠ 1 ∧ 3 < md + b := by omega
    exact fun I O g n g0 _ ⟨q, c⟩ => le_add_of_le_of_nonneg (by
      --> I O : Finset Site;  g : ℝ;  n : Node I O;  g0 : 0 ≤ g;  x✝¹ : g ≤ (mdl (md + b)).cap * ↑(#I)
      --> x✝ : (mdl (md + b)).Cert I O g;  q : Site → ℝ
      --> c : ∀ (u : ℝ), (mdl (md + b)).lo ≤ u → u ≤ (mdl (md + b)).hi → g ≤ 2 * ∑ x ∈ I ∪ O, q x * ((if x ∈ I then 1 else (mdl (md + b)).x0) - u) - QF (mdl (md + b)).Kf (I ∪ O) q
      --> ⊢ vl univ (μ (md + b)) N I O ≤ (mdl (md + b)).U I O g
      obtain ⟨a, k⟩ := box_ok' l3 s1 _ n.un ((card_union_le ..).trans n.card) q
      --> a : Ed ℤ → ℝ
      --> k : ∀ (n : Site → ℝ), 2 * ∑ x ∈ I ∪ O, q x * (n x - (∑ z ∈ Wn, n z) / ↑(#Wn)) - QF (Kf (md + b)) (I ∪ O) q ≤ shA Wn a n
      refine (cheb A.1 g0 (A.2 I (fun x m => mem_Wn.2 (n.wI x m)) a) fun i u v => ⟨u.1, (c _ v.1 v.2).trans (le_of_eq_of_le ?_ (k _))⟩).trans ?_
      --> i : ι;  u : Cons I O (N i);  v : ↑(ulo (md + b)) / 1024 ≤ u✝ i ∧ u✝ i ≤ ↑(uhi (md + b)) / 1024
      --> ⊢ 2 * ∑ x ∈ I ∪ O, q x * ((if x ∈ I then 1 else (mdl (md + b)).x0) - u✝ i) - QF (mdl (md + b)).Kf (I ∪ O) q = 2 * ∑ x ∈ I ∪ O, q x * (ind (N i x) - (∑ z ∈ Wn, ind (N i z)) / ↑(#Wn)) - QF (Kf (md + b)) (I ∪ O) q
      · congr! 5 with x m; simp [mdl, x0, l3.not_gt]; clear * - u m; /-> x : Site;  m : x ∈ I ∪ O  ⊢ (if x ∈ I then 1 else 0) = ind (N i x) -/ grind [Cons, ind]
      --> ⊢ zz (zon 3) ^ #I * Real.exp (-(41850 / 65536) * g) ≤ (mdl (md + b)).U I O g
      have := f_zin.2.2 (md + b - 4) (by omega); rw [Nat.add_sub_cancel' l3] at this
      --> this : T3 (md + b) 0 = zon 3
      norm_num [Md.U, mdl, ph, s1, m1, zon.eq_1 (md + b), l3, show 2 < md + b by omega, this, zz]) (Real.exp_nonneg _)
  have L1 (md n) : Lam md n ≤ 1 := by unfold Lam; split_ifs; simp; grw [ind_le]; /-> h✝ : ¬md < 9  ⊢ (∑ j ∈ range 15, 1) / 15 ≤ 1 -/ simp
  refine (Pays.sum fun b (l : b < 5) => run_ok (md := md + b) (.inr ⟨s1, by omega⟩) univ (fun i => μ (md + b) i * Lam (md + b) (N i)) N (fun _ => mul_nonneg (μ0 ..) (L0 ..))
    (by omega) (fun _ I O g n a c e => le_trans (sum_le_sum fun i _ => mul_le_mul_of_nonneg_left (mul_le_of_le_one_right (μ0 ..) (L1 ..)) (by simp)) (B b l I O g n a c e))
    fun m n X z I O L h _ V U a r p => .ite (fun _ => ?_) (by omega)).mono ?_
  --> b : ℕ;  l : b < 5;  m n : ℕ;  X : ℕ → Site;  z : ℕ → ℕ;  I O : Finset Site;  L : ℕ
  --> h : Lst (md + b) m n X (fun x => pos (z x)) I O
  --> x✝¹ : ∀ k < n, dg1 6 (z k) = 0 → ∀ (d : Dir), X k + dv d ∈ I ∪ O
  --> V : Vb (md + b) L (vl univ (fun i => μ (md + b) i * Lam (md + b) (N i)) N I O);  U : Ub (md + b) L I O
  --> a r : ℕ;  p : Pre (md + b) a r L;  x✝ : 3 < md + b
  --> ⊢ Hr 0 (fun d => if frc (md + b) n (fun k => pos (z k)) (att m n fun k => pos (z k)) = 0 then 0 else rnd (md + b) a r L (xb (md + b) a L * (↑(frc (md + b) n (fun k => pos (z k)) (att m n fun k => pos (z k))) / 15))) (fun x => md + b ≠ 1 → r ≠ 0 → x ≤ r) (fun x => Gv (md + b) r (↑x / 4294967296)) (Gv (md + b) r (lam (md + b) a * vl univ (fun i => μ (md + b) i * Lam (md + b) (N i)) N I O))
  · have k (N) := h.frc (N := N); have m1 : md + b ≠ 1 := by omega
    --> k : ∀ (N : Site → Prop), Cons I O N → Lam (md + b) N ≤ ↑(frc (md + b) n (fun x => pos (z x)) (att m n fun x => pos (z x))) / 15
    generalize e : frc .. = f at k ⊢; have := lam0 (md + b) a
    --> f : ℕ;  e : frc (md + b) n (fun x => pos (z x)) (att m n fun x => pos (z x)) = f
    --> k : ∀ (N : Site → Prop), Cons I O N → Lam (md + b) N ≤ ↑f / 15;  this : 0 < lam (md + b) a
    --> ⊢ Hr 0 (fun d => if f = 0 then 0 else rnd (md + b) a r L (xb (md + b) a L * (↑f / 15))) … … …
    have f1 : f ≤ 15 := by simp only [← e, frc]; split_ifs; simp; simp; grw [min_le_left]; /-> h✝ : ¬(md + b < 9 ∨ att m n (fun x => pos (z x)) 189678 = 1)  ⊢ ∑ x ∈ range 15, 1 ≤ 15 -/ simp
    have u : lam (md + b) a * vl univ (fun i => μ (md + b) i * Lam (md + b) (N i)) N I O ≤ xb (md + b) a L * (f / 15) := by
      grw [← Vb.le ⟨sum_nonneg fun _ _ => mul_nonneg (by simp) (μ0 ..), fun _ => U _ (B b l)⟩ m1, mul_assoc, vl, sum_mul]; gcongr _ * ∑ i, ?_ with i
      --> i : ι;  a✝ : i ∈ univ
      --> ⊢ ind (Cons I O (N i)) * (μ (md + b) i * Lam (md + b) (N i)) ≤ ind (Cons I O (N i)) * μ (md + b) i * (↑f / 15)
      by_cases c : Cons I O (N i) <;> simp [c]; /-> c : Cons I O (N i)  ⊢ μ (md + b) i * Lam (md + b) (N i) ≤ μ (md + b) i * (↑f / 15) -/ exact mul_le_mul_of_nonneg_left (k _ c) (μ0 ..)
    exact .ite (fun e => Py.zero.mono (Gv_le (by simpa [sg, m1, e] using u))) fun _ =>
      Hr.rnd (.const (rnd_pay p m1 (mul_nonneg this.le V.1) u (mul_le_of_le_one_right (Real.exp_nonneg _) (by grw [f1]; /-> x✝ : ¬f = 0  ⊢ ↑15 / 15 ≤ 1 -/ simp))))
  --> ⊢ Real.exp (-∑ i ∈ range 5, sg (md + i) * lam (md + i) 0 * vl univ (fun i_1 => μ (md + i) i_1 * Lam (md + i) (N i_1)) N {c0} ∅) ≤ Real.exp …
  simp only [Real.exp_le_exp, neg_le_neg_iff]
  --> ⊢ lam md 0 * ∑ i, ν i * Lam md (N i) ≤ …
  rw [sum_congr (s₁ := range 5) (g := fun b => lam md 0 * ∑ i, μ (md + b) i * Lam md (N i)) rfl, ← mul_sum, sum_comm]
  --> ⊢ lam md 0 * ∑ i, ν i * Lam md (N i) ≤ lam md 0 * ∑ y, ∑ x ∈ range 5, μ (md + x) y * Lam md (N y)
  · have := lam0 md 0; gcongr with i; rw [← sum_mul, ← mul_sum]
    --> this : 0 < lam md 0;  i : ι;  a✝ : i ∈ univ
    --> ⊢ ν i * Lam md (N i) ≤ (ν i * ∑ i_1 ∈ range 5, ind (↑(ulo (md + i_1)) / 1024 ≤ u i ∧ u i ≤ ↑(uhi (md + i_1)) / 1024)) * Lam md (N i)
    refine mul_le_mul_of_nonneg_right (le_mul_of_one_le_right (A.1 i) (ind_true.ge.trans (ind_le_sum _ _ fun _ => ?_))) (L0 ..)
    --> x✝ : True  ⊢ ∃ i_1 ∈ range 5, ↑(ulo (md + i_1)) / 1024 ≤ u i ∧ u i ≤ ↑(uhi (md + i_1)) / 1024
    have : 0 ≤ u i ∧ u i ≤ 1 := ⟨by positivity, div_le_one_of_le₀ (by grw [ind_le]; simp) (by simp)⟩
    clear_value u; clear * - this hm; simp only [mem_range, Nat.exists_lt_succ_right]; /-> ⊢ (((((∃ m < 0, ↑(ulo (md + m)) / 1024 ≤ u i ∧ u i ≤ ↑(uhi (md + m)) / 1024) ∨ ↑(ulo (md + 0)) / 1024 ≤ u i ∧ u i ≤ ↑(uhi (md + 0)) / 1024) ∨ ↑(ulo (md + 1)) / 1024 ≤ u i ∧ u i ≤ ↑(uhi (md + 1)) / 1024) ∨ ↑(ulo (md + 2)) / 1024 ≤ u i ∧ u i ≤ ↑(uhi (md + 2)) / 1024) ∨ ↑(ulo (md + 3)) / 1024 ≤ u i ∧ u i ≤ ↑(uhi (md + 3)) / 1024) ∨ ↑(ulo (md + 4)) / 1024 ≤ u i ∧ u i ≤ ↑(uhi (md + 4)) / 1024 -/ rcases hm with rfl | rfl <;> simp [ulo, uhi, bine] <;> grind
  --> ⊢ ∀ x ∈ range 5, sg (md + x) * lam (md + x) 0 * vl univ (fun i => μ (md + x) i * Lam (md + x) (N i)) N {c0} ∅ = lam md 0 * ∑ i, μ (md + x) i * Lam md (N i)
  intro b l; rw [mem_range] at l; have := f_ll.2 b l
  --> b : ℕ;  l : b < 5;  this : ll (4 + b) = ll 4 ∧ ll (9 + b) = ll 9
  --> ⊢ sg (md + b) * lam (md + b) 0 * vl univ (fun i => μ (md + b) i * Lam (md + b) (N i)) N {c0} ∅ = lam md 0 * ∑ i, μ (md + b) i * Lam md (N i)
  refine congrArg₂ _ (by rw [sg, if_neg (by omega)]; rcases hm with rfl | rfl <;> simp [lam, this]) (sum_congr rfl fun i _ => ?_)
  --> i : ι;  x✝ : i ∈ univ
  --> ⊢ ind (Cons {c0} ∅ (N i)) * (fun i => μ (md + b) i * Lam (md + b) (N i)) i = μ (md + b) i * Lam md (N i)
  by_cases c : N i c0 <;> simp [Cons, Lam, c, show md + b < 9 ↔ md < 9 by omega, Far, Back, disc]
lemma ord_amb (o : Problem.Ordered beta) : ∀ᶠ L in atTop, ∀ [Lg L], ∀ h ≥ hh, EP L yy h (fun σ => ind (avg (fun x => ind (σ x = 0)) < 0.9455)) ≤ delta := by
  have s0 : side ≠ 0 := by omega
  obtain ⟨y1, y2, -⟩ := yr.pos
  --> y1 : 1 ≤ yy;  y2 : yy ≤ 4
  obtain ⟨h, m, h1, h2⟩ := ((magnetized (ξ := 0.174) beta0 y2 o f_zin.1
    (fun _ _ _ _ A => le_of_mul_le_mul_left ((five_ok s1 A (.inl rfl)).test2 f_test fun _ p => p.2.2.2.1.resolve_left s0).le (lam0 ..)) fun _ _ _ _ A => by
      --> x✝³ : Type;  x✝² : Fintype x✝³;  x✝¹ : x✝³ → ℝ;  x✝ : x✝³ → Pt ℤ → Prop
      --> A : Adm (Real.log (ww (Real.exp beta)) / 2) (zz (zon 3)) x✝¹ x✝ Wn
      --> ⊢ ∑ i, x✝¹ i * (fun n => ∑ j ∈ range 15, ind (Back j c0 n)) (x✝ i) ≤ 0.174
      have := le_of_mul_le_mul_left (((five_ok s1 A (.inr rfl)).pt 3).test f_test fun _ p => p.2.2.1.resolve_left s0).le (lam0 ..)
      --> this : ∑ i, x✝¹ i * Lam 9 (x✝ i) ≤ 0.174 / 15
      simp only [Lam, lt_irrefl, if_false, ← mul_div_assoc, ← sum_div] at this; linarith).and (self_mem_nhdsWithin : ∀ᶠ h : ℝ in 𝓝[>] 1, 1 < h) |>.and
    (nhdsWithin_le_nhds ((eventually_lt_nhds f_rng.2.2.2.2).and ((by fun_prop (disch := positivity) :
      ContinuousAt (fun h => h / (h + 29) * (30 * h / (yy + 29) * yy) ^ 3) 1).eventually_le_const (u := zz (zon 3)) (by norm_num; exact f_zin.1))).eventually_nhds)).exists.imp fun _ => and_assoc.1
  --> h : ℝ;  m : ∀ᶠ (L : ℕ) in atTop, ∀ [inst : Lg L], 0.98 - 0.174 ≤ m0 L (Real.exp beta) h;  h1 : 1 < h
  --> h2 : ∀ᶠ (x : ℝ) in 𝓝 h, x < hh ∧ x / (x + 29) * (30 * x / (yy + 29) * yy) ^ 3 ≤ zz (zon 3)
  obtain ⟨h', l, l', zi⟩ := h2.exists_gt
  --> h' : ℝ;  l : h < h';  l' : h' < hh;  zi : h' / (h' + 29) * (30 * h' / (yy + 29) * yy) ^ 3 ≤ zz (zon 3)
  have h3 := (h1.trans l).le; have e : (0 : ℝ) < 1e-4 := by positivity
  --> h3 : 1 ≤ h'
  filter_upwards [m, large_dev y1 h1.le l e e, large_dev y1 h3 l' e delta0, tor_ok le_rfl] with L m a b T hL k l
  --> L : ℕ;  m : ∀ [inst : Lg L], 0.98 - 0.174 ≤ m0 L (Real.exp beta) h
  --> a : ∀ [inst : Lg L], ∀ h'_1 ≥ h', (EP L yy h'_1 fun σ => ind ((avg fun x => ind (σ x = 0)) < m0 L yy h - 1e-4)) ≤ 1e-4
  --> b : ∀ [inst : Lg L], ∀ h'_1 ≥ hh, (EP L yy h'_1 fun σ => ind ((avg fun x => ind (σ x = 0)) < m0 L yy h' - 1e-4)) ≤ delta
  --> T : ∀ [inst : Lg L], TorOK (Kf 3) L;  hL : Lg L;  k : ℝ;  l : k ≥ hh
  --> ⊢ (EP L yy k fun σ => ind ((avg fun x => ind (σ x = 0)) < 0.9455)) ≤ delta
  suffices 0.9459 ≤ m0 L yy h' from (EP_mono y1 (by linarith) fun _ => ind_mono fun _ => by linarith).trans (b k l)
  --> ⊢ 0.9459 ≤ m0 L yy h'
  have av (σ : Tor L → Col) : avg (fun x => 1 - ind (σ x = 0)) = 1 - avg fun x => ind (σ x = 0) := by simp [avg, sub_div, NeZero.ne]
  have := ((run_poly (md := 3) (.inr ⟨s1, by simp⟩) univ (fun σ : Tor L → _ => pw yy h' σ * ind (m0 L yy h - 1e-4 ≤ avg fun x => ind (σ x = 0))) (fun σ x => σ (pr x) ≠ 0)
    (fun _ => mul_nonneg (pw0 y1 h3 _) (by simp)) (by simp) le_rfl (fun _ I O g n g0 _ c => le_add_of_le_of_nonneg ?_ (Real.exp_nonneg _)) (by omega)).pt 2).test f_test fun _ p => p.2.1.resolve_left s0
  --> this : sg 3 * lam 3 0 * vl univ (fun σ => pw yy h' σ * ind (m0 L yy h - 1e-4 ≤ avg fun x => ind (σ x = 0))) (fun σ x => σ (pr x) ≠ 0) {c0} ∅ < lam 3 0 * 54e-3
  · simp only [show sg 3 = 1 from rfl, one_mul, mul_lt_mul_iff_right₀ (lam0 ..)] at this
    --> this : … < 54e-3
    have := add_le_add this.le (add_le_add (a h' le_rfl) (EP_del (y := yy) (h := h') (pr c0 : Tor L)).le)
    --> this : … + ((EP L yy h' fun σ => ind ((avg fun x => ind (σ x = 0)) < m0 L yy h - 1e-4)) + EP L yy h' fun σ => ind (σ (pr c0) = 0)) ≤ 54e-3 + (1e-4 + m0 L yy h')
    have := ((EP_const (L := L) y1 h3 1).ge.trans ?_).trans this; /-> this : 1 ≤ 54e-3 + (1e-4 + m0 L yy h') -/ linarith
    --> ⊢ (EP L yy h' fun x => 1) ≤ vl univ (fun σ => pw yy h' σ * ind (m0 L yy h - 1e-4 ≤ avg fun x => ind (σ x = 0))) (fun σ x => σ (pr x) ≠ 0) {c0} ∅ + ((EP L yy h' fun σ => ind ((avg fun x => ind (σ x = 0)) < m0 L yy h - 1e-4)) + EP L yy h' fun σ => ind (σ (pr c0) = 0))
    generalize m0 L yy h - _ = c
    --> c : ℝ
    --> ⊢ (EP L yy h' fun x => 1) ≤ vl univ (fun σ => pw yy h' σ * ind (c ≤ avg fun x => ind (σ x = 0))) (fun σ x => σ (pr x) ≠ 0) {c0} ∅ + ((EP L yy h' fun σ => ind ((avg fun x => ind (σ x = 0)) < c)) + …)
    simp only [vl, m0, EP, ← sum_add_distrib]; gcongr with σ; have := pw0 y1 h3 σ; clear * - this; simp [Cons, ind_eq (_ ≤ _), ind_eq (_ < _), ind_not, ind_eq (σ (pr c0) = 0)]; /-> σ : Tor L → Col;  this : 0 ≤ pw yy h' σ  ⊢ pw yy h' σ ≤ (if c ≤ avg fun x => ind (σ x = 0) then (1 - if σ (pr c0) = 0 then 1 else 0) * pw yy h' σ else 0) + ((if (avg fun x => ind (σ x = 0)) < c then pw yy h' σ else 0) + if σ (pr c0) = 0 then pw yy h' σ else 0) -/ split_ifs <;> linarith
  --> x✝¹ : 3 ≠ 1;  I O : Finset Site;  g : ℝ;  n : Node I O;  g0 : 0 ≤ g;  x✝ : g ≤ (mdl 3).cap * ↑(#I)
  --> c : (mdl 3).Cert I O g
  --> ⊢ vl univ (fun σ => pw yy h' σ * ind (m0 L yy h - 1e-4 ≤ avg fun x => ind (σ x = 0))) (fun σ x => σ (pr x) ≠ 0) I O ≤ (mdl 3).U I O g
  obtain ⟨a, k⟩ := n.gain T c
  --> l : k✝ ≥ hh;  a : Ed (ZMod L) → ℝ
  --> k : ∀ (n : Tor L → ℝ), (∀ x ∈ I, n (pr x) = 1) → (∀ x ∈ O, n (pr x) = (mdl 3).x0) → (mdl 3).lo ≤ avg n → avg n ≤ (mdl 3).hi → g ≤ sh a n
  refine (cheb (pw0 y1 h3) g0 (potts_gd y1 y2 h3 zi (O.image pr) (-a)) fun σ u v => ⟨by simpa using u.2,
    (k (fun x => 1 - ind (σ x = 0)) (by simp +contextual [u.1]) (fun x m => by simp [mdl, x0, not_not.1 (u.2 x m)]) ?_ ?_).trans (sum_le_sum fun _ _ => by simp; linarith)⟩).trans ?_
  --> σ : Tor L → Col;  u : Cons I O fun x => σ (pr x) ≠ 0
  --> v : m0 L yy h - 1e-4 ≤ avg fun x => ind (σ x = 0)  ⊢ (mdl 3).lo ≤ avg fun x => 1 - ind (σ x = 0)
  · simp [mdl, ulo, ph, s1, avg, ← ind_not]; /-> ⊢ 0 ≤ (∑ x, ind ¬σ x = 0) / ↑L ^ 3 -/ positivity
  --> σ : Tor L → Col;  u : Cons I O fun x => σ (pr x) ≠ 0
  --> v : m0 L yy h - 1e-4 ≤ avg fun x => ind (σ x = 0)  ⊢ (avg fun x => 1 - ind (σ x = 0)) ≤ (mdl 3).hi
  · norm_num [av, mdl, uhi]; /-> ⊢ 1 ≤ 25 / 128 + avg fun x => ind (σ x = 0) -/ linarith [show _ ≤ m0 L yy h from @m hL]
  --> ⊢ zz (zon 3) ^ #(image (⇑pr) O) * Real.exp (-(41850 / 65536) * g) ≤ (mdl 3).U I O g
  norm_num [Md.U, mdl, ph, s1, f_zin.2.1, zz, card_image_of_injOn (pr_emb (L := L) n.wO (by have := hL.big; omega)).inj]

end P
end
end

section -- P.Aph

noncomputable section
namespace P
open Finset Function
open scoped Classical
set_option autoImplicit false
set_option maxHeartbeats 400000
attribute [local irreducible] Ex Finset.sum Finset.prod Problem.box
open Numerics Real
variable {L : ℕ} [Lg L] {y r c g p q γs : ℝ} {t : Dir → ℕ}
lemma Pr_mono (p0 : 0 ≤ p) (l : p ≤ q) (q1 : q ≤ 1) (u t) : Pr p (okt u t) ≤ Pr q (okt u t) := by
  rw [← sub_nonneg, Pr, Pr, dom _ _ fun _ => by simp [bern]]
  --> ⊢ 0 ≤ Ex (fun e o => o.elim (bern q false) fun b => if b = true then bern p true else bern p false - bern q false) univ fun τ => ind (okt u t fun e => (τ e).isSome) - ind (okt u t fun e => (τ e).getD false)
  exact Ex_nonneg (by rintro _ (_ | _ | _) <;> simp [bern] <;> linarith) (dom0 (F := fun b => ind (okt u t b)) fun a b h => ind_mono (okt_mono · fun _ _ => Bool.le_iff_imp.1 (h _)))
lemma code_ok (h : ∀ d, t d < 4) : code t < 4096 ∧ nd (code t) = #{d | t d ≠ 0} ∧ ∀ q u, prb q u (code t) = Pr q (okt u t) := by
  obtain ⟨a, b⟩ := dig_sum (n := 6) _ fun e _ => h (dir e)
  --> a : ∑ i ∈ range 6, 4 ^ i * t (dir i) < 4 ^ 6
  --> b : ∀ (k : ℕ), dig 4 (∑ i ∈ range 6, 4 ^ i * t (dir i)) k = if k < 6 then t (dir k) else 0
  replace b (e m) : dig 4 (code t) e = t (dir e) := (b e).trans (if_pos (mem_range.1 m))
  refine ⟨a, by simp +contextual only [nd, b, card_filter, sum_dir6], fun q u => ?_⟩
  --> q : ℝ;  u : ℕ
  obtain ⟨f, i, e⟩ : ∃ f : ℕ → Pat, (∀ a ∈ range 64, ∑ e ∈ range 6, 2 ^ e * (f a (dir e)).toNat = a) ∧ ∀ a, ∀ e ∈ range 6, f a (dir e) ↔ dig 2 a e = 1 :=
    ⟨fun a d => dig 2 a (d.1 + 3 * d.2.toNat) = 1, by decide +kernel, fun a e m => by fin_cases m <;> simp [dir]⟩
  have i : Set.InjOn f (range 64) := fun a u b v e => by rw [← i a u, e, i b v]
  rw [Pr, Ex_univ, ← eq_univ_of_card _ ((card_image_of_injOn i).trans (by simp)), sum_image i]
  --> ⊢ prb q u (code t) = ∑ x ∈ range 64, (∏ x_1, bern q (f x x_1)) * ind (okt u t (f x))
  refine sum_congr rfl fun a _ => ?_
  --> a : ℕ;  x✝ : a ∈ range 64
  --> ⊢ (if (∑ e ∈ range 6, if dig 4 (code t) e = 2 ∧ dig 2 a e = 0 then 1 else 0) = 0 ∧ 2 ≤ ∑ e ∈ range 6, if dig 4 (code t) e ≠ 0 ∧ (dig 2 a e = 1 ∨ dig 4 (code t) e = u) then 1 else 0 then ∏ e ∈ range 6, if dig 2 a e = 1 then q else 1 - q else 0) = (∏ x, bern q (f a x)) * ind (okt u t (f a))
  have this (e) : dig 2 a e = 0 ↔ ¬dig 2 a e = 1 := Nat.mod_two_ne_one.symm
  simp +contextual only [ind_eq, mul_boole, prod_dir6, okt, card_filter, sum_dir6, b, e, bern, this]
  --> ⊢ (if (∑ x ∈ range 6, if t (dir x) = 2 ∧ ¬dig 2 a x = 1 then 1 else 0) = 0 ∧ 2 ≤ ∑ x ∈ range 6, if t (dir x) ≠ 0 ∧ (dig 2 a x = 1 ∨ t (dir x) = u) then 1 else 0 then … else 0) = if (∀ (d : Dir), t d = 2 → f a d = true) ∧ 2 ≤ ∑ x ∈ range 6, if t (dir x) ≠ 0 ∧ (dig 2 a x = 1 ∨ t (dir x) = u) then 1 else 0 then ∏ e ∈ range 6, if dig 2 a e = 1 then q else 1 - q else 0
  refine if_congr (and_congr_left' ?_) rfl rfl
  --> ⊢ (∑ x ∈ range 6, if t (dir x) = 2 ∧ ¬dig 2 a x = 1 then 1 else 0) = 0 ↔ ∀ (d : Dir), t d = 2 → f a d = true
  simp +contextual only [← e]; rw [← sum_dir6 fun d => if t d = 2 ∧ ¬f a d then 1 else 0]; /-> ⊢ (∑ d, if t d = 2 ∧ ¬f a d = true then 1 else 0) = 0 ↔ ∀ (d : Dir), t d = 2 → f a d = true -/ simp
lemma K4_le {k : Col → Col → ℝ} (h : ∀ a b, 0 ≤ k (up a) (up b) ∧ k (up a) (up b) ≤ if a = b then 4.075 else 0.898) (j) : K4 (tw 0 (1 / 29)) k j ≤
    (∑ a ∈ range 29, ∑ b ∈ range 29, ∑ c ∈ range 29, ∑ e ∈ range 29, ((∑ x ∈ range 29, k4 a x * k4 b x * k4 c x * k4 e x : ℕ) / 29000000000000 : ℝ) ^ j) / 707281 := by
  have e (f : Col → ℝ) : ∑ a, tw 0 (1 / 29) a * f a = (∑ a ∈ range 29, f (up a)) / 29 := by
    rw [sum_up, show (univ : Finset (ZMod 29)) = (range 29).image Nat.cast by decide, sum_image (by unfold Set.InjOn; decide), sum_div]; /-> ⊢ tw 0 (1 / 29) 0 * f 0 + ∑ x ∈ range 29, tw 0 (1 / 29) (up ↑x) * f (up ↑x) = ∑ i ∈ range 29, f (up ↑i) / 29 -/ simp [tw, div_eq_inv_mul]
  replace h (a) (u : a ∈ range 29) (b) (v : b ∈ range 29) : |k (up a) (up b)| ≤ k4 a b / 1000 := by
    grw [abs_of_nonneg (h ..).1, (h ..).2]; simp at u v; simp only [ZMod.natCast_eq_natCast_iff', Nat.mod_eq_of_lt, u, v, k4]; /-> u : a < 29;  v : b < 29  ⊢ (if a = b then 4.075 else 0.898) ≤ ↑(if a = b then 4075 else 898) / 1000 -/ split_ifs <;> norm_num
  simp only [K4, Fin.prod_univ_four]; rw [show (univ : Finset (Fin 4)) = insert 0 (insert 1 (insert 2 (insert 3 ∅))) by decide]
  --> ⊢ (Ex (fun x => tw 0 (1 / 29)) (insert 0 (insert 1 (insert 2 (insert 3 ∅)))) fun c => (∑ x, tw 0 (1 / 29) x * (k (c 0) x * k (c 1) x * k (c 2) x * k (c 3) x)) ^ j) ≤ …
  simp (disch := decide) only [Ex_insert', Ex_empty]; simp +decide only [update_apply, if_true, if_false]; simp only [e, ← sum_div, div_div]
  --> ⊢ (∑ i ∈ range 29, ∑ i_1 ∈ range 29, ∑ i_2 ∈ range 29, ∑ a ∈ range 29, ((∑ a_1 ∈ range 29, k (up ↑i) (up ↑a_1) * k (up ↑i_1) (up ↑a_1) * k (up ↑i_2) (up ↑a_1) * k (up ↑a) (up ↑a_1)) / 29) ^ j) / (29 * 29 * 29 * 29) ≤ …
  refine div_le_div₀ (by positivity) ?_ (by simp) (by norm_num)
  --> ⊢ ∑ i ∈ range 29, … ≤ ∑ a ∈ range 29, …
  gcongr ∑ _ ∈ _, ∑ _ ∈ _, ∑ _ ∈ _, ∑ _ ∈ _, ?_
  --> a✝³ : x✝³ ∈ range 29;  a✝² : x✝² ∈ range 29;  a✝¹ : x✝¹ ∈ range 29;  a✝ : x✝ ∈ range 29
  --> ⊢ ((∑ a ∈ range 29, k (up ↑x✝³) (up ↑a) * k (up ↑x✝²) (up ↑a) * k (up ↑x✝¹) (up ↑a) * k (up ↑x✝) (up ↑a)) / 29) ^ j ≤ (↑(∑ x ∈ range 29, k4 x✝³ x * k4 x✝² x * k4 x✝¹ x * k4 x✝ x) / 29000000000000) ^ j
  refine (le_abs_self _).trans ((abs_pow ..).trans_le (pow_le_pow_left₀ (by simp) ?_ _))
  --> ⊢ |… / 29| ≤ … / 29000000000000
  grw [Nat.cast_sum, sum_div, sum_div, abs_sum_le_sum_abs]; refine sum_le_sum fun x m => ?_
  --> x : ℕ;  m : x ∈ range 29
  --> ⊢ |k (up ↑x✝³) (up ↑x) * k (up ↑x✝²) (up ↑x) * k (up ↑x✝¹) (up ↑x) * k (up ↑x✝) (up ↑x) / 29| ≤ ↑(k4 x✝³ x * k4 x✝² x * k4 x✝¹ x * k4 x✝ x) / 29000000000000
  simp only [abs_div, abs_mul]; iterate 4 grw [h _ ‹_› _ m]
  --> ⊢ ↑(k4 x✝³ x) / 1000 * (↑(k4 x✝² x) / 1000) * (↑(k4 x✝¹ x) / 1000) * (↑(k4 x✝ x) / 1000) / |29| ≤ …
  norm_num; /-> ⊢ … / 29 ≤ ↑(k4 x✝³ x) * ↑(k4 x✝² x) * ↑(k4 x✝¹ x) * ↑(k4 x✝ x) / 29000000000000 -/ linarith
lemma kap_rng (md) : 0 < kap md ∧ kap md ≤ 1 := by unfold kap; /-> ⊢ (0 < if md ≠ 0 then 1 else if side = 0 then 0.9973 else 0.9968) ∧ (if md ≠ 0 then 1 else if side = 0 then 0.9973 else 0.9968) ≤ 1 -/ split_ifs <;> norm_num
lemma gf_rem {ev hev c0 g0 y1 y2 md} (y3 : y ≤ 3.322) (g1 : 1 ≤ γs) (k : ∀ a, ev a → md = 0 → 3.0738 ≤ kap md ^ 2 * (γs ^ 2 * tw (c * g ^ 2 * y) (c * (y + 28) / 29) a)) (h : ∀ a, let G := γs ^ 2 * tw (c * g ^ 2 * y) (c * (y + 28) / 29) a
    if ev a then 0 < G ∧ 225 / 256 * log (ww y) ≤ log G else 1.005005 ≤ G) : (@gf c g y ev hev c0 g0 y1 y2).Rem ev (1 / 16) γs (kap md)⁻¹ := ⟨g1, fun a => by
  --> ⊢ 1 ≤ γs * (gf ev hev c0 g0 y1 y2).γ a * gau (gf ev hev c0 g0 y1 y2).J (1 / 16) ((gf ev hev c0 g0 y1 y2).n a) ∧ (ev a → (kap md)⁻¹ ≤ γs * (gf ev hev c0 g0 y1 y2).γ a * gau (gf ev hev c0 g0 y1 y2).J (1 / 16) ((gf ev hev c0 g0 y1 y2).n a))
  have h := h a; dsimp only [gf] at h ⊢; rw [← sqrt_sq (zero_le_one.trans g1), ← sqrt_mul (by positivity)]; have k := k a; generalize γs ^ 2 * _ = G at h k
  --> G : ℝ;  h : if ev a then 0 < G ∧ 225 / 256 * log (ww y) ≤ log G else 1.005005 ≤ G
  --> k : ev a → md = 0 → 3.0738 ≤ kap md ^ 2 * G
  --> ⊢ 1 ≤ √G * gau (log (ww y) / 2) (1 / 16) (ind (ev a)) ∧ (ev a → (kap md)⁻¹ ≤ √G * gau (log (ww y) / 2) (1 / 16) (ind (ev a)))
  obtain ⟨p, q⟩ : 0 < G ∧ (1 / 16 - ind (ev a)) ^ 2 * log (ww y) ≤ log G := by
    split_ifs at h with e <;> norm_num [e]; /-> e : ev a;  h : 0 < G ∧ 225 / 256 * log (ww y) ≤ log G  ⊢ 0 < G ∧ 225 / 256 * log (ww y) ≤ log G -/ exact h
    --> e : ¬ev a;  h : 1.005005 ≤ G  ⊢ 0 < G ∧ 1 / 256 * log (ww y) ≤ log G
    have : log (ww y) ≤ log (G ^ 256) := log_le_log (by unfold ww; positivity) (by grw [← h, ww, y3, y3]; /-> ⊢ 3.322 * (3.322 + 28) / 29 ≤ 1.005005 ^ 256 -/ norm_num)
    simp at this; /-> this : log (ww y) ≤ 256 * log G -/ constructor <;> linarith
  rw [← exp_log p, ← exp_half, gau, ← exp_add]; refine ⟨one_le_exp (by linarith), fun e => ?_⟩
  --> e : ev a  ⊢ (kap md)⁻¹ ≤ rexp (log G / 2 + -(log (ww y) / 2) * (1 / 16 - ind (ev a)) ^ 2)
  by_cases z : md = 0; swap; simp [kap, z]; /-> z : ¬md = 0  ⊢ log (ww y) / 2 * (16⁻¹ - ind (ev a)) ^ 2 ≤ log G / 2 -/ linarith
  --> z : md = 0
  have : log (ww y ^ 225) ≤ log ((kap md ^ 2 * G) ^ 256) := log_le_log (by unfold ww; positivity) (by grw [← k e z, ww, y3, y3]; /-> ⊢ (3.322 * (3.322 + 28) / 29) ^ 225 ≤ 3.0738 ^ 256 -/ norm_num)
  have k := (kap_rng md).1; simp [log_mul, k.ne', p.ne'] at this; rw [← log_le_iff_le_exp (by positivity), log_inv, ind_pos e]; /-> k : 0 < kap md;  this : 225 * log (ww y) ≤ 256 * (2 * log (kap md) + log G)  ⊢ -log (kap md) ≤ log G / 2 + -(log (ww y) / 2) * (1 / 16 - 1) ^ 2 -/ linarith⟩
lemma log_sub {a b : ℝ} (p : 0 < a) (q : 0 < b) : log b - log a ≤ (b - a) / a := by grw [← log_div q.ne' p.ne', log_le_sub_one_of_pos (by positivity)]; field_simp; /-> ⊢ b - a ≤ b - a -/ rfl
lemma log_ww (y1 : 1 ≤ y) : log (ww y) = log y + log (y + 28) - log 29 := by simp (disch := positivity) only [ww, log_mul, log_div]
def Model.Bd {m} [NeZero m] (M : Model m) (L) [Lg L] (md : ℕ) : Prop := ∀ H : Finset (Tor L), (mdl md).Bound fun I O => M.val H (I.image pr) (O.image pr)
variable [Hyp] {md : ℕ} (T : TorOK (Kf md) L)
include T
lemma dis_bd (s : side = 0) (y1 : 1 ≤ y) (l : y ≤ yy) (hm : md = 2 ∨ md = 0 ∧ y = yy) (R : (disM y).Rho L 1.013)
    (A : EP L y 1 (fun σ => ind (1e-4 < |avg (fun x => ind (σ x = 0)) - 1 / 30|)) ≤ delta) : (disM y).Bd L md := by
  have Y := yr.y2; have Y1 := yr.pos.1; have y3 := l.trans Y; have y2 : y ≤ 4 := by linarith
  --> Y : yy ≤ 3.322;  Y1 : 1 ≤ yy;  y3 : y ≤ 3.322
  have c0 : 0 ≤ 30 / (y + 29) := by positivity
  have m : md < 3 ∧ ¬2 < md ∧ ¬3 < md ∧ md ≠ 3 ∧ md ≠ 1 := by rcases hm with _ | ⟨_, -⟩ <;> omega
  have M : mdl md = ⟨Kf md, 41850 / 65536, 1 / 16, 33 / 1024, 35 / 1024, cap md, (30 : ℕ), zz (zon md), fun t => zz (T3 md (code t))⟩ := by norm_num [mdl, x0, ulo, uhi, ph, s, m]
  let e := 2 * (log (ww yy) - log (ww y))
  have e0 : 0 ≤ e := by simp [e, ww]; /-> ⊢ log (y * (y + 28) / 29) ≤ log (yy * (yy + 28) / 29) -/ gcongr
  rw [Model.Bd, M]
  --> ⊢ ∀ (H : Finset (Tor L)), { Kf := Kf md, J := 41850 / 65536, x0 := 1 / 16, lo := 33 / 1024, hi := 35 / 1024, cap := ↑(cap md), pref := ↑30, zo := zz (zon md), zi := fun t => zz (T3 md (code t)) }.Bound fun I O => (disM y).val H (image (⇑pr) I) (image (⇑pr) O)
  refine APH.win (F := gf (· = 0) (by simp) c0 zero_le_one y1 y2) (ev := (· = 0)) (γs := if md = 0 then 1.0013 else 1.0025) (od := False) (z := fun _ => zin / exp e)
    ⟨_, dis_rep y1 y2, _, _, 1, ?ev, (dis_rep y1 y2).ok.step3_dis ⟨rfl, rfl, rfl⟩ (p := 0.699) (by norm_num) (by norm_num) (by simp only [disM]; field_simp; push_cast; /-> ⊢ (1 - 0.699) * (y + 29 + (y - 1) * (30 - 1)) ≤ y + 29 - (y - 1) -/ linarith),
      by norm_num, le_rfl, (kap_rng md).1, (kap_rng md).2, by simp, gf_rem y3 (by split_ifs <;> norm_num) (by rintro _ rfl rfl; simp at hm; subst hm; have := yr.y1; norm_num [kap, s, tw]; field_simp; linarith) fun a => ?rem, fun _ => by unfold zin; positivity, by simp, by simp,
      by rintro _ _ rfl rfl; simp [KK, Ky]; field_simp; linarith, by simp, by simp, fun _ _ => .inr ⟨by simp +contextual [gf, C29], ?z⟩⟩
    1 (by norm_num) R (potts_rare (u := 1 / 30) (by simp) y1 le_rfl (by simp) c0 A) T (fun _ => rfl) (fun σ h => ?bad) (by simp) (by norm_num) (by simp) (fun t => ?two)
    (by have := f_zon; rcases hm with rfl | ⟨rfl, -⟩ <;> simp [crho, s] at this <;> simp [this]) e e0 ?cap fun t h => ?zi
  --> ⊢ ∀ (a : St 30), (disM y).mu a ≠ 0 → (a = (true, 0) ↔ a.2 = 0)
  case ev => rintro ⟨_ | _, _⟩ <;> simp [Model.mu, Model.nu, disM]
  --> a : Col
  --> ⊢ have G := (if md = 0 then 1.0013 else 1.0025) ^ 2 * tw (30 / (y + 29) * 1 ^ 2 * y) (30 / (y + 29) * (y + 28) / 29) a; if a = 0 then 0 < G ∧ 225 / 256 * log (ww y) ≤ log G else 1.005005 ≤ G
  case rem =>
    by_cases z : a = 0 <;> simp only [tw, z, if_true, if_false]; swap
    --> z : ¬a = 0  ⊢ 1.005005 ≤ (if md = 0 then 1.0013 else 1.0025) ^ 2 * (30 / (y + 29) * (y + 28) / 29)
    · have := yr.y1; /-> this : 3.321 ≤ yy -/ rcases hm with rfl | ⟨rfl, rfl⟩ <;> norm_num <;> field_simp <;> linarith
    --> z : a = 0
    --> ⊢ 0 < … * (30 / (y + 29) * 1 ^ 2 * y) ∧ 225 / 256 * log (ww y) ≤ log ((if md = 0 then 1.0013 else 1.0025) ^ 2 * (30 / (y + 29) * 1 ^ 2 * y))
    refine ⟨by positivity, ?_⟩; grw [← show 1.0013 ≤ (if md = 0 then 1.0013 else 1.0025 : ℝ) by split_ifs <;> norm_num]
    --> ⊢ 225 / 256 * log (ww y) ≤ log (1.0013 ^ 2 * (30 / (y + 29) * 1 ^ 2 * y))
    have a := log_le_log (by positivity) (rpow_one_add_le_one_add_mul_self (s := (1161 / 500)) (p := (y - 1) / (1161 / 500)) (by norm_num) (by linarith) (by linarith))
    --> z : a✝ = 0
    --> a : log ((1 + 1161 / 500) ^ ((y - 1) / (1161 / 500))) ≤ log (1 + (y - 1) / (1161 / 500) * (1161 / 500))
    have b : 6 ≤ log ((1 + (1161 / 500)) ^ 5) := by grw [le_log_iff_exp_le (by positivity), ← exp_one_rpow, exp_one_lt_d9]; /-> ⊢ 2.7182818286 ^ 6 ≤ (1 + 1161 / 500) ^ 5 -/ norm_num
    rw [log_rpow (by positivity), div_mul_cancel₀ _ (by positivity), add_sub_cancel] at a; rw [log_pow] at b; push_cast at b
    --> a : (y - 1) / (1161 / 500) * log (1 + 1161 / 500) ≤ log y;  b : 6 ≤ 5 * log (1 + 1161 / 500)
    simp (disch := positivity) only [ww, log_mul, log_div, one_pow, log_one, log_pow]; push_cast
    --> ⊢ 225 / 256 * (log y + log (y + 28) - log 29) ≤ 2 * log 1.0013 + (log 30 - log (y + 29) + 0 + log y)
    nlinarith [@log_sub 29 (y + 28) (by simp) (by linarith), @log_sub 30 (y + 29) (by simp) (by linarith), @log_sub 1.0013 1 (by positivity) one_pos, log_one]
  --> x✝¹ : Dir → ℕ;  x✝ : ¬False
  --> ⊢ ∑ a, 1 / 30 * (ind (a = 0) * (gf (fun x => x = 0) ⋯ c0 ⋯ y1 y2).γ a ^ 6) ≤ zin / rexp e
  case z =>
    trans 1 / 30 * (30 / (y + 29) * y) ^ 3
    --> ⊢ ∑ a, 1 / 30 * (ind (a = 0) * (gf (fun x => x = 0) ⋯ c0 ⋯ y1 y2).γ a ^ 6) ≤ 1 / 30 * (30 / (y + 29) * y) ^ 3
    · simp only [sum_up, gf, pow_mul _ 2 3]; simp [tw]; /-> ⊢ (√(30 / (y + 29) * y) ^ 2) ^ 3 ≤ (30 / (y + 29) * y) ^ 3 -/ rw [sq_sqrt (by positivity)]
    --> ⊢ 1 / 30 * (30 / (y + 29) * y) ^ 3 ≤ zin / rexp e
    rw [zin, ← log_le_log_iff (by positivity) (by positivity)]; simp (disch := positivity) only [e, ww, log_mul, log_div, log_pow, log_exp]
    --> ⊢ log 1 - log 30 + ↑3 * (log 30 - log (y + 29) + log y) ≤ log 1 - log 30 + ↑3 * (log 30 - log (yy + 29) + log yy) - 2 * (log yy + log (yy + 28) - log 29 - (log y + log (y + 28) - log 29))
    have this (c) (h : 0 ≤ c) := (@log_sub (y + c) (yy + c) (by positivity) (by positivity)).trans (div_le_div_of_nonneg_left (c := 1 + c) (by linarith) (by positivity) (by linarith))
    --> this : ∀ (c : ℝ), 0 ≤ c → log (yy + c) - log (y + c) ≤ (yy + c - (y + c)) / (1 + c)
    have a := (@log_sub yy y (by positivity) (by positivity)).trans (show _ ≤ (y - yy) / 4 by field_simp; /-> ⊢ (y - yy) * 4 ≤ yy * (y - yy) -/ nlinarith)
    --> a : log y - log yy ≤ (y - yy) / 4
    push_cast; /-> ⊢ log 1 - log 30 + 3 * (log 30 - log (y + 29) + log y) ≤ log 1 - log 30 + 3 * (log 30 - log (yy + 29) + log yy) - … -/ linarith [this 28 (by simp), this 29 (by simp)]
  --> σ : Tor L → Col;  h : ¬1e-4 < |(avg fun x => ind (σ x = 0)) - 1 / 30|  ⊢ (long)
  case bad => rw [not_lt, abs_le] at h; simp only [gf, comp_def]; /-> h : -1e-4 ≤ (avg fun x => ind (σ x = 0)) - 1 / 30 ∧ (avg fun x => ind (σ x = 0)) - 1 / 30 ≤ 1e-4  ⊢ (33 / 1024 = 0 ∨ 33 / 1024 + 1e-4 ≤ avg fun x => ind (σ x = 0)) ∧ (avg fun x => ind (σ x = 0)) ≤ 35 / 1024 - 1e-4 -/ exact ⟨.inr (by linarith [h.1]), by linarith [h.2]⟩
  --> t : Dir → ℕ  ⊢ √(Pr 0.699 (okt 4 t)) ≤ 2
  case two => rw [sqrt_le_left (by simp)]; /-> ⊢ Pr 0.699 (okt 4 t) ≤ 2 ^ 2 -/ exact (Ex_mono (fun _ => bern0 (by norm_num) (by norm_num)) fun _ => ind_le _).trans (by norm_num [Ex_one, bern])
  --> ⊢ (….J - (gf (fun x => x = 0) ⋯ c0 ⋯ y1 y2).J) * { Kf := Kf md, J := 41850 / 65536, x0 := 1 / 16, lo := 33 / 1024, hi := 35 / 1024, cap := ↑(cap md), pref := ↑30, zo := zz (zon md), zi := fun t => zz (T3 md (code t)) }.cap ≤ e
  case cap => have : _ ≤ log (ww yy) / 2 := f_zon.2.2.2; /-> this : 41850 / 65536 ≤ log (ww yy) / 2 -/ rcases hm with rfl | ⟨rfl, rfl⟩ <;> simp [cap, s, e, gf] <;> linarith
  --> t : Dir → ℕ;  h : ∀ (d : Dir), t d < 4
  --> ⊢ √(Pr 0.699 (okt 4 t)) * (zin / rexp e) * (1 * kap md ^ (6 - #{d | t d ≠ 0})) * rexp e ≤ ….zi t
  case zi =>
    have := f_T3 md m.1 _ (code_ok h).1
    --> this : md = 1 ∨ (if side = 0 then √(prb 0.699 4 (code t)) * zin else 1.0345 * zlow md (code t) * 1.002) * kap md ^ (6 - nd (code t)) ≤ zz (T3 md (code t))
    simp [m, s, crho, code_ok h] at this; refine le_of_eq_of_le ?_ this; /-> this : √(Pr 0.699 (okt 4 t)) * zin * kap md ^ (6 - #{x | ¬t x = 0}) ≤ zz (T3 md (code t))  ⊢ … = √(Pr 0.699 (okt 4 t)) * zin * kap md ^ (6 - #{x | ¬t x = 0}) -/ field_simp
omit T in
lemma ord_rng (p : 0 < r) (l : r ≤ rr) : Rng yy r ∧ (ordM yy r).ρ * (1 + (ordM yy r).a) ^ 3 ≤ 0.975 := by
  obtain ⟨_, _, _, -⟩ := yr.pos; have := p.trans_le l
  --> left✝² : 1 ≤ yy;  left✝¹ : yy ≤ 4;  left✝ : 0 < ww yy;  this : 0 < rr
  have e (r) (h : 0 < r) : (ordM yy r).ρ * (1 + (ordM yy r).a) ^ 3 = ww yy ^ 3 * (1 + 2 * r + ww yy * r ^ 2) ^ 2 * (r / (1 + ww yy * r) ^ 5) := by simp only [ordM, Ze]; field_simp; /-> ⊢ ((1 + r * ww yy) ^ 2 + (ww yy - 1)) ^ 3 = ww yy ^ 3 * (1 + r * 2 + r ^ 2 * ww yy) ^ 3 -/ ring
  refine ⟨{yr with r0 := p.le, r1 := l.trans yr.r1}, le_trans ?_ ((e _ this).ge.trans f_aM.2.1)⟩
  --> ⊢ … ≤ ww yy ^ 3 * (1 + 2 * rr + ww yy * rr ^ 2) ^ 2 * (rr / (1 + ww yy * rr) ^ 5)
  rw [e r p]; refine mul_le_mul (by gcongr) ?_ (by positivity) (by positivity)
  --> ⊢ r / (1 + ww yy * r) ^ 5 ≤ rr / (1 + ww yy * rr) ^ 5
  obtain ⟨u, u0, u1, rfl⟩ : ∃ u, 0 < u ∧ u ≤ 1 ∧ r = u * rr := ⟨r / rr, by positivity, by field_simp; exact l, by field_simp⟩
  --> ⊢ u * rr / (1 + ww yy * (u * rr)) ^ 5 ≤ rr / (1 + ww yy * rr) ^ 5
  have a : (1 + (u - 1) / 5) * (1 + ww yy * rr) ≤ 1 + ww yy * (u * rr) := by
    have : ww yy * rr ≤ 1 / 4 := by grw [yr.w.2, yr.r1]; norm_num
    nlinarith
  have : 0 < 1 + (u - 1) / 5 := by linarith
  grw [← a, mul_pow, ← (show u = 1 + (5 : ℕ) * ((u - 1) / 5) by push_cast; ring).trans_le (one_add_mul_le_pow (by linarith) 5)]; field_simp; /-> ⊢ 1 ≤ 1 -/ rfl
lemma ord_bd (s : side = 1) (r0 : 0 < r) (l : r ≤ rr) (hm : md = 2 ∨ md = 0 ∧ r = rr) (R : (ordM yy r).Rho L 1.002)
    (A : ∀ h ≥ hh, EP L yy h (fun σ => ind (avg (fun x => ind (σ x = 0)) < 0.9455)) ≤ delta) : (ordM yy r).Bd L md := by
  obtain ⟨k, W⟩ := ord_rng r0 l; obtain ⟨y1, y2, _, -, _, c0, g0⟩ := k.pos; obtain ⟨a0, a1, _⟩ := k.a
  --> k : Rng yy r;  W : (ordM yy r).ρ * (1 + (ordM yy r).a) ^ 3 ≤ 0.975;  y1 : 1 ≤ yy;  y2 : yy ≤ 4
  --> left✝¹ : 0 < ww yy;  left✝ : 0 < Ze yy r;  c0 : 0 < ordc yy r;  g0 : 0 < ordg yy r
  --> a0 : 2.08 ≤ (ordM yy r).a;  a1 : (ordM yy r).a ≤ 2.588;  right✝ : (ordM yy r).η ≤ 345e-4
  have H := yr.h_anti r0 l; have := k.ok.η0; have := k.ok.ρ0
  --> H : ordh yy rr ≤ ordh yy r;  this✝ : 0 ≤ (ordM yy r).η;  this : 0 ≤ (ordM yy r).ρ
  have m : md < 3 ∧ ¬2 < md ∧ ¬3 < md ∧ md ≠ 3 ∧ md ≠ 1 := by rcases hm with _ | ⟨_, -⟩ <;> omega
  have M : mdl md = ⟨Kf md, 41850 / 65536, 1 / 16, 0, 56 / 1024, cap md, 1, zz (zon md), fun t => zz (T3 md (code t))⟩ := by norm_num [mdl, x0, ulo, uhi, ph, s, m]
  have G : ordc yy r * (yy + 28) / 29 = 1 + (ordM yy r).a ∧ ordc yy r * ordg yy r ^ 2 * yy = 1 + (ww yy - 1) * (r / (1 + r)) ^ 2 := by
    simp only [ordc, ordg, ordM]; /-> ⊢ yy * Ze yy r / (1 + ww yy * r) ^ 2 * (yy + 28) / 29 = 1 + (ww yy - 1) / (1 + ww yy * r) ^ 2 ∧ yy * Ze yy r / (1 + ww yy * r) ^ 2 * ((1 + ww yy * r) / (yy * (1 + r))) ^ 2 * yy = 1 + (ww yy - 1) * (r / (1 + r)) ^ 2 -/ constructor <;> field_simp <;> simp only [Ze, ww] <;> ring
  let p := 1 - 1 / (1 + (ordM yy r).a); let q : ℝ := if md = 0 then 0.676 else 0.722
  have p0 : 0.6753 ≤ p := by unfold p; grw [← a0]; /-> ⊢ 0.6753 ≤ 1 - 1 / (1 + 2.08) -/ norm_num
  obtain ⟨pq, q1⟩ : p ≤ q ∧ q ≤ 0.722 := by
    unfold p; obtain rfl | ⟨rfl, rfl⟩ := hm; grw [a1]; norm_num [q]; grw [show (ordM yy rr).a ≤ _ from f_aM.1]; norm_num [q]
  let low (t : Dir → ℕ) := #{d | t d ≠ 0} ≤ 4
  have N (t) (h : low t) := f_N4 _ (Nat.lt_succ_of_le h)
  --> N : ∀ (t : Dir → ℕ), low t → 0 < N4 #{d | t d ≠ 0} ∧ (∀ i < #{d | t d ≠ 0} + 1, N4 i ≤ N4 #{d | t d ≠ 0}) ∧ ∑ a ∈ range 29, ∑ b ∈ range 29, ∑ c ∈ range 29, ∑ e ∈ range 29, (↑(∑ x ∈ range 29, k4 a x * k4 b x * k4 c x * k4 e x) / 29000000000000) ^ #{d | t d ≠ 0} ≤ 707281 * N4 #{d | t d ≠ 0} ^ 8
  let z (t) := if low t then 0.975 * (√(Pr q (okt 3 t)) * N4 #{d | t d ≠ 0}) + 0.000000000001 else 1
  have z0 (t) : 0 < z t := by unfold z; split_ifs with h; have := (N t h).1; positivity; /-> h : ¬low t  ⊢ 0 < 1 -/ simp
  rw [Model.Bd, M]
  --> ⊢ ∀ (H : Finset (Tor L)), { Kf := Kf md, J := 41850 / 65536, x0 := 1 / 16, lo := 0, hi := 56 / 1024, cap := ↑(cap md), pref := 1, zo := zz (zon md), zi := fun t => zz (T3 md (code t)) }.Bound fun I O => (ordM yy r).val H (image (⇑pr) I) (image (⇑pr) O)
  refine APH.win (F := gf (· ≠ 0) (by simp [not_iff_not]) c0.le g0.le y1 y2) (ev := (· ≠ 0)) (od := True) (γs := if md = 0 then 1.0013 else 1.0025)
    ⟨_, k.rep, _, low, p, ?ev, k.ok.step3_ord k.ord _, by linarith, by linarith, (kap_rng md).1, (kap_rng md).2, by simp, gf_rem k.y2 (by split_ifs <;> norm_num) (by
        --> ⊢ ∀ (a : Col), a ≠ 0 → md = 0 → 3.0738 ≤ kap md ^ 2 * ((if md = 0 then 1.0013 else 1.0025) ^ 2 * tw (ordc yy r * ordg yy r ^ 2 * yy) (ordc yy r * (yy + 28) / 29) a)
        rintro a (e : ¬a = 0) rfl; simp at hm; subst hm; grw [tw, if_neg e, G.1, ← show _ ≤ (ordM yy rr).a from f_aM.2.2]; norm_num [kap, s]) fun a => ?rem, z0, by simp, fun _ => by positivity,
      fun a b u v => ?K, fun _ a b u v => ?pp, fun t h => ?low, fun t h => .inl (if_neg h).ge⟩
    1.002 (by norm_num) R (potts_rare (k.link r0) y1 (f_rng.2.2.2.2.le.trans H) (by positivity) c0.le (A _ H)) T (fun _ => rfl) (fun σ h => ⟨.inl rfl, ?bad⟩) (by simp) (by norm_num) (by simp)
    (fun t => by linarith) (by have := f_zon; rcases hm with rfl | ⟨rfl, -⟩ <;> simp [crho, s] at this <;> simp [this]) 0 le_rfl
    (mul_nonpos_of_nonpos_of_nonneg (sub_nonpos.2 f_zon.2.2.2) (by simp)) fun t h => ?zi
  --> ⊢ ∀ (a : St 29), (ordM yy r).mu a ≠ 0 → (a.1 = true ↔ (if a.1 = true then up a.2 else 0) ≠ 0)
  case ev => rintro ⟨_ | _, _⟩ <;> simp
  --> a : Col
  --> ⊢ have G := (if md = 0 then 1.0013 else 1.0025) ^ 2 * tw (ordc yy r * ordg yy r ^ 2 * yy) (ordc yy r * (yy + 28) / 29) a; if a ≠ 0 then 0 < G ∧ 225 / 256 * log (ww yy) ≤ log G else 1.005005 ≤ G
  case rem =>
    have := k.w.1; by_cases z : a = 0 <;> simp only [tw, z, G, ne_eq, not_true, not_false_iff, if_true, if_false]
    --> z0 : ∀ (t : Dir → ℕ), 0 < z✝ t;  this : 3.586 ≤ ww yy;  z : a = 0
    --> ⊢ 1.005005 ≤ (if md = 0 then 1.0013 else 1.0025) ^ 2 * (1 + (ww yy - 1) * (r / (1 + r)) ^ 2)
    · grw [← this]; obtain rfl | ⟨rfl, rfl⟩ := hm; grw [← sq_nonneg (r / _)]; /-> T : TorOK (Kf 2) L;  m : 2 < 3 ∧ ¬2 < 2 ∧ ¬3 < 2 ∧ 2 ≠ 3 ∧ 2 ≠ 1;  M : mdl 2 = { Kf := Kf 2, J := 41850 / 65536, x0 := 1 / 16, lo := 0, hi := 56 / 1024, cap := ↑(cap 2), pref := 1, zo := zz (zon 2), zi := fun t => zz (T3 2 (code t)) };  z : (Dir → ℕ) → ℝ;  z0 : ∀ (t : Dir → ℕ), 0 < z t  ⊢ 1.005005 ≤ (if 2 = 0 then 1.0013 else 1.0025) ^ 2 * (1 + (3.586 - 1) * 0) -/ norm_num
      --> T : TorOK (Kf 0) L;  m : 0 < 3 ∧ ¬2 < 0 ∧ ¬3 < 0 ∧ 0 ≠ 3 ∧ 0 ≠ 1
      --> M : mdl 0 = { Kf := Kf 0, J := 41850 / 65536, x0 := 1 / 16, lo := 0, hi := 56 / 1024, cap := ↑(cap 0), pref := 1, zo := zz (zon 0), zi := fun t => zz (T3 0 (code t)) }
      --> z : (Dir → ℕ) → ℝ;  z0 : ∀ (t : Dir → ℕ), 0 < z t;  r0 : 0 < rr;  l : rr ≤ rr
      --> R : (ordM yy rr).Rho L 1.002;  k : Rng yy rr;  W : (ordM yy rr).ρ * (1 + (ordM yy rr).a) ^ 3 ≤ 0.975
      --> left✝ : 0 < Ze yy rr;  c0 : 0 < ordc yy rr;  g0 : 0 < ordg yy rr;  a0 : 2.08 ≤ (ordM yy rr).a
      --> a1 : (ordM yy rr).a ≤ 2.588;  right✝ : (ordM yy rr).η ≤ 345e-4;  H : ordh yy rr ≤ ordh yy rr
      --> this✝ : 0 ≤ (ordM yy rr).η;  this : 0 ≤ (ordM yy rr).ρ
      --> G : ordc yy rr * (yy + 28) / 29 = 1 + (ordM yy rr).a ∧ ordc yy rr * ordg yy rr ^ 2 * yy = 1 + (ww yy - 1) * (rr / (1 + rr)) ^ 2
      --> ⊢ 1.005005 ≤ (if 0 = 0 then 1.0013 else 1.0025) ^ 2 * (1 + (3.586 - 1) * (rr / (1 + rr)) ^ 2)
      nth_grw 1 [← f_rng.2.2.1]; grw [k.r1]; /-> ⊢ 1.005005 ≤ (if 0 = 0 then 1.0013 else 1.0025) ^ 2 * (1 + (3.586 - 1) * (316e-4 / (1 + 318e-4)) ^ 2) -/ norm_num
    --> z0 : ∀ (t : Dir → ℕ), 0 < z✝ t;  this : 3.586 ≤ ww yy;  z : ¬a = 0
    --> ⊢ 0 < … * (1 + (ordM yy r).a) ∧ 225 / 256 * log (ww yy) ≤ log ((if md = 0 then 1.0013 else 1.0025) ^ 2 * (1 + (ordM yy r).a))
    refine ⟨by positivity, ?_⟩; grw [← show 1 ≤ (if md = 0 then 1.0013 else 1.0025 : ℝ) by split_ifs <;> norm_num, ← a0, k.w.2]
    --> ⊢ 225 / 256 * log 3.588 ≤ log (1 ^ 2 * (1 + 2.08))
    have := @log_le_log (3.588 ^ 225) ((1 + 2.08) ^ 256) (by positivity) (by norm_num); simp at this ⊢; /-> this : 225 * log 3.588 ≤ 256 * log (1 + 2.08)  ⊢ 225 / 256 * log 3.588 ≤ log (1 + 2.08) -/ linarith
  --> a b : Col;  u : a ≠ 0;  v : b ≠ 0  ⊢ 1 ≤ KK (ordc yy r) (ordg yy r) yy a b
  case K => simp only [KK, Ky.eq_1 (ordg ..), u, v, if_false, mul_one]; grw [← Ky1 y1]; /-> ⊢ 1 ≤ ordc yy r * 1 -/ nlinarith [G.1]
  --> x✝ : ∃ t, low t;  a b : Col;  u : a ≠ 0;  v : b ≠ 0
  --> ⊢ (gf (fun x => x ≠ 0) ⋯ ⋯ ⋯ y1 y2).γ a * (gf (fun x => x ≠ 0) ⋯ ⋯ ⋯ y1 y2).γ b * gau (gf (fun x => x ≠ 0) ⋯ ⋯ ⋯ y1 y2).J ((gf (fun x => x ≠ 0) ⋯ ⋯ ⋯ y1 y2).n a) ((gf (fun x => x ≠ 0) ⋯ ⋯ ⋯ y1 y2).n b) * (1 - p) = 1
  case pp => simp only [gf, tw, G, u, v, if_false, ind_pos u, ind_pos v, gau_self, p]; rw [mul_self_sqrt (by positivity)]; field_simp; /-> ⊢ 1 + (ordM yy r).a - (1 + (ordM yy r).a - 1) = 1 -/ ring
  case bad => simp [gf, avg, ind_not, sub_div, NeZero.ne] at h ⊢; /-> σ : Tor L → Col;  h : 0.9455 ≤ (∑ x, ind (σ x = 0)) / ↑L ^ 3  ⊢ 1 ≤ 56 / 1024 - 1e-4 + (∑ x, ind (σ x = 0)) / ↑L ^ 3 -/ linarith
  case zi =>
    --> t : Dir → ℕ;  h : ∀ (d : Dir), t d < 4
    --> ⊢ (1 + (ordM yy r).η) * z t * (1.002 * kap md ^ (6 - #{d | t d ≠ 0})) * rexp 0 ≤ ….zi t
    have := (f_T3 md m.1 _ (code_ok h).1).resolve_left m.2.2.2.2
    --> this : (if side = 0 then √(prb 0.699 4 (code t)) * zin else 1.0345 * zlow md (code t) * 1.002) * kap md ^ (6 - nd (code t)) ≤ zz (T3 md (code t))
    simp only [s, crho, zlow, code_ok h] at this; refine le_trans (b := 1.0345 * z t * 1.002 * _) ?_ this; rw [exp_zero, mul_one, ← mul_assoc]; /-> this : (if 1 = 0 then √(Pr 0.699 (okt 4 t)) * zin else (1.0345 * if #{d | t d ≠ 0} ≤ 4 then 0.975 * (√(Pr (if md = 0 then 0.676 else 0.722) (okt 3 t)) * N4 #{d | t d ≠ 0}) + 1e-12 else 1) * 1.002) * kap md ^ (6 - #{d | t d ≠ 0}) ≤ zz (T3 md (code t))  ⊢ (1 + (ordM yy r).η) * z t * 1.002 * kap md ^ (6 - #{d | t d ≠ 0}) ≤ 1.0345 * z t * 1.002 * kap md ^ (6 - #{d | t d ≠ 0}) -/ exact mul_le_mul_of_nonneg_right (by nlinarith [z0 t]) (pow_pos (kap_rng _).1 _).le
  --> t : Dir → ℕ;  h : low t
  --> ⊢ (gf (fun x => x ≠ 0) ⋯ ⋯ ⋯ y1 y2).Low (fun a => ordmu yy r a * (ind (a ≠ 0) * (gf (fun x => x ≠ 0) ⋯ ⋯ ⋯ y1 y2).γ a ^ 6)) p (okt 3 t) (#{d | t d ≠ 0}) (z t)
  have := (N t h).1
  --> this : 0 < N4 #{d | t d ≠ 0}
  refine ⟨h, (ordM yy r).ρ * (1 + (ordM yy r).a) ^ 3, _, tw 0 (1 / 29), by positivity, this.le, fun _ => ite_nonneg le_rfl (by simp), by simp [sum_up, tw], funext fun a => ?_, fun j l => ?_, ?_⟩
  --> a : Col  ⊢ … = tw 0 (1 / 29) a * ((ordM yy r).ρ * (1 + (ordM yy r).a) ^ 3)
  · by_cases z : a = 0; /-> z0 : ∀ (t : Dir → ℕ), 0 < z✝ t;  z : a = 0 -/ simp [z, tw]
    --> z0 : ∀ (t : Dir → ℕ), 0 < z✝ t;  z : ¬a = 0
    simp only [gf, ordmu, tw, G, z, if_false, ind_pos z, pow_mul _ 2 3]; rw [sq_sqrt (by positivity)]; /-> ⊢ (ordM yy r).ρ / 29 * (1 * (1 + (ordM yy r).a) ^ 3) = 1 / 29 * ((ordM yy r).ρ * (1 + (ordM yy r).a) ^ 3) -/ ring
  --> j : ℕ;  l : j ≤ #{d | t d ≠ 0}
  --> ⊢ K4 (tw 0 (1 / 29)) (fun x1 x2 => 1 + (gf (fun x => x ≠ 0) ⋯ ⋯ ⋯ y1 y2).C x1 x2 / p) j ≤ N4 #{d | t d ≠ 0} ^ 8
  · obtain ⟨a, -, b⟩ := f_N4 j (Nat.lt_succ_of_le (l.trans h))
    --> a : 0 < N4 j
    --> b : ∑ a ∈ range 29, ∑ b ∈ range 29, ∑ c ∈ range 29, ∑ e ∈ range 29, (↑(∑ x ∈ range 29, k4 a x * k4 b x * k4 c x * k4 e x) / 29000000000000) ^ j ≤ 707281 * N4 j ^ 8
    refine (K4_le (fun a b => ?_) j).trans (by grw [b, (N t h).2.1 j (Nat.lt_succ_of_le l)]; /-> ⊢ 707281 * N4 #{d | t d ≠ 0} ^ 8 / 707281 ≤ N4 #{d | t d ≠ 0} ^ 8 -/ simp)
    --> a b : ZMod 29
    --> ⊢ 0 ≤ 1 + (gf (fun x => x ≠ 0) ⋯ ⋯ ⋯ y1 y2).C (up a) (up b) / p ∧ 1 + (gf (fun x => x ≠ 0) ⋯ ⋯ ⋯ y1 y2).C (up a) (up b) / p ≤ if a = b then 4.075 else 0.898
    have := k.y1; have := k.y2; clear_value p; simp [gf, C29]; /-> this✝ : 3.321 ≤ yy;  this : yy ≤ 3.322  ⊢ 0 ≤ 1 + (if a = b then (yy - 1) / (yy + 28) * 28 else -((yy - 1) / (yy + 28))) / p ∧ 1 + (if a = b then (yy - 1) / (yy + 28) * 28 else -((yy - 1) / (yy + 28))) / p ≤ if a = b then 4.075 else 0.898 -/ split_ifs <;> constructor <;> field_simp <;> nlinarith
  --> ⊢ (ordM yy r).ρ * (1 + (ordM yy r).a) ^ 3 * (√(Pr p (okt 3 t)) * N4 #{d | t d ≠ 0}) ≤ z t
  simp only [z, if_pos h]; grw [W, Pr_mono (by linarith) pq (by linarith)]; /-> ⊢ 0.975 * (√(Pr q (okt 3 t)) * N4 #{d | t d ≠ 0}) ≤ 0.975 * (√(Pr q (okt 3 t)) * N4 #{d | t d ≠ 0}) + 1e-12 -/ norm_num

end P
end
end

section -- P.Boot

noncomputable section
namespace P
open Finset Function
open scoped Classical
set_option autoImplicit false
set_option maxHeartbeats 400000
attribute [local irreducible] Ex Finset.sum Finset.prod Problem.box
open Numerics Chance Filter Topology
variable {R : Type} [CommRing R] [DecidableEq R] {m L : ℕ} [NeZero m] [hL : Lg L] {M : Model m}
def Model.av (M : Model m) (H : Finset (Pt R)) (p : Finset (Pt R) → Prop) : ℝ := ∑ A ∈ H.powerset, ind (p A) * (M.w A * (M.Z (H \ A) / M.Z H))
lemma Model.OK.nu0 (ok : M.OK) (H A : Finset (Pt R)) : 0 ≤ M.w A * (M.Z (H \ A) / M.Z H) := mul_nonneg (ok.w0 _) (div_pos ok.Zg0 ok.Zg0).le
lemma Model.OK.av_le (ok : M.OK) {φ : Site → Pt R} {H} {p q : _ → Prop} (h : Emb adj adj φ H) (k : ∀ A ⊆ H, p A → q (A.image φ)) : M.av H p ≤ M.av (H.image φ) q := by
  rw [av, av, sum_powerset_image h.inj]; refine sum_le_sum fun A s => ?_; rw [mem_powerset] at s
  --> A : Finset (Pt ℤ);  s : A ⊆ H
  --> ⊢ ind (p A) * (M.w A * (M.Z (H \ A) / M.Z H)) ≤ ind (q (image φ A)) * (M.w (image φ A) * (M.Z (image φ H \ image φ A) / M.Z (image φ H)))
  simp only [Z, ← image_sdiff_of_injOn h.inj s, Zg_image h, Zg_image (h.mono sdiff_subset), w_image _ (h.mono s)]
  --> ⊢ ind (p A) * (M.w A * (Zg M.mu M.k adj (H \ A) / Zg M.mu M.k adj H)) ≤ ind (q (image φ A)) * (ind (1 < #A) * Wg M.mu M.k adj A * (Zg M.mu M.k adj (H \ A) / Zg M.mu M.k adj H))
  exact mul_le_mul_of_nonneg_right (ind_mono (k A s)) (ok.nu0 ..)
lemma w_pr {I} (h : ∀ x ∈ I, Win 0 x) : M.w (image (pr (L := L)) I) = M.w I := w_image _ (pr_emb h (by have := hL.big; /-> this : 200 ≤ L  ⊢ 2 * 0 + 32 < ↑L -/ omega))
lemma vl_closed (M : Model m) {φ : Site → Pt R} (e : ∀ x d, φ x + dv d = φ (x + dv d)) {s ν I O} (ν0 : ∀ A, 0 ≤ ν A) (h : ∀ A, M.w A = 0 → ν A = 0) (r : c0 ∈ I)
    (c : ∀ x ∈ I, ∀ d, x + dv d ∈ I ∪ O) : vl s ν (fun A x => φ x ∈ A) I O ≤ ν (I.image φ) := by
  refine (sum_le_sum (g := fun A => if A = I.image φ then ν A else 0) fun A _ => ?_).trans (by simp; /-> ⊢ (if image φ I ∈ s then ν (image φ I) else 0) ≤ ν (image φ I) -/ split_ifs <;> simp [ν0])
  --> A : Finset (Pt R);  x✝ : A ∈ s
  --> ⊢ ind (Cons I O ((fun A x => φ x ∈ A) A)) * ν A ≤ if A = image φ I then ν A else 0
  by_cases k : Cons I O (φ · ∈ A) <;> split_ifs with n <;> simp [k, ν0]
  --> k : Cons I O fun x => φ x ∈ A;  n : ¬A = image φ I  ⊢ ν A ≤ 0
  have s := image_subset_iff.2 k.1
  --> x✝ : A ∈ s✝;  s : image φ I ⊆ A
  have this (x d) (m : x + dv d ∈ A) : x ∈ I.image φ → x + dv d ∈ I.image φ := fun i => by
    --> M : Model m✝;  x : Pt R;  d : Dir;  m : x + dv d ∈ A;  i : x ∈ image φ I  ⊢ x + dv d ∈ image φ I
    obtain ⟨x, j, rfl⟩ := mem_image.1 i; rw [e] at m ⊢; /-> x : Site;  j : x ∈ I;  m : φ (x + dv d) ∈ A;  i : φ x ∈ image φ I  ⊢ φ (x + dv d) ∈ image φ I -/ exact mem_image_of_mem _ ((mem_union.1 (c x j d)).resolve_right (k.2 _ · m))
  refine (h A (mul_eq_zero_of_right _ (sum_eq_zero fun G m => mul_eq_zero_of_left (ind_neg fun C => n (s.antisymm' fun x i => ?_)) _))).le
  --> M : Model m✝;  G : Finset (Pt R × Pt R);  m : G ∈ (eds adj A).powerset;  C : Conn A G;  x : Pt R
  --> i : x ∈ A  ⊢ x ∈ image φ I
  refine (C x i _ (k.1 _ r) (· ∈ I.image φ) fun e a => ?_).2 (mem_image_of_mem _ r)
  --> e : Pt R × Pt R;  a : e ∈ G  ⊢ e.1 ∈ image φ I ↔ e.2 ∈ image φ I
  obtain ⟨a, b, i, c⟩ := mem_eds.1 (mem_powerset.1 m a); rw [c] at b ⊢
  --> a : e.1 ∈ A;  i : Fin 3;  b : e.1 + ee i ∈ A;  c : e.2 = e.1 + ee i
  --> ⊢ e.1 ∈ image φ I ↔ e.1 + ee i ∈ image φ I
  exact ⟨this _ (i, true) b, by have := this (e.1 + ee i) (i, false); rw [dv_false, show e.1 + ee i + -ee i = e.1 by ring] at this; /-> this : e.1 ∈ A → e.1 + ee i ∈ image φ I → e.1 ∈ image φ I  ⊢ e.1 + ee i ∈ image φ I → e.1 ∈ image φ I -/ exact this a⟩
def Bad (A : Finset (Tor L)) : Prop := side = 0 → ∀ I ⊆ Wn, c0 ∈ I → Fit side I → I.image pr ≠ A
def Model.Dm' (M : Model m) (p : ℕ) : Prop := M.OK ∧ (p = 0 → ∀ I : Finset Site, M.w I ≤ (Mp p).w I)
def Model.Dm (M : Model m) := M.Dm' side
variable [Hyp]
instance sideFact : Fact (side < 2) := ⟨f_side⟩
lemma Model.Dm.mc2 (h : M.Dm) (B : M.Bd L 2) (H : Finset (Tor L)) : M.av H (fun A => pr c0 ∈ A ∧ Bad A) ≤ ep2 := by
  have ν0 (A) := mul_nonneg (ind_nonneg (Bad A)) (h.1.nu0 H A)
  --> ν0 : ∀ (A : Finset (Tor L)), 0 ≤ ind (Bad A) * (M.w A * (M.Z (H \ A) / M.Z H))
  have := ((run_poly (md := 2) (.inl (by simp)) H.powerset _ (fun A x => pr x ∈ A) ν0 (by simp) (by simp) (fun _ I O g a b c d => le_trans (sum_le_sum fun A _ => ?_) (B H I O g a b c d))
    fun s _ n X _ I O k _ c _ _ e => ?_).pt 1).test f_test fun _ p => p.1
  --> this : sg 2 * lam 2 0 * vl H.powerset (fun i => ind (Bad i) * (M.w i * (M.Z (H \ i) / M.Z H))) (fun A x => pr x ∈ A) {c0} ∅ < lam 2 0 * ep2
  · simpa [sg, lam0, vl, Cons, av, ind_and, mul_assoc] using this.le
  --> x✝¹ : 2 ≠ 1;  I O : Finset Site;  g : ℝ;  a : Node I O;  b : 0 ≤ g;  c : g ≤ (mdl 2).cap * ↑(#I)
  --> d : (mdl 2).Cert I O g;  A : Finset (Tor L);  x✝ : A ∈ H.powerset
  --> ⊢ ind (Cons I O ((fun A x => pr x ∈ A) A)) * (fun i => ind (Bad i) * (M.w i * (M.Z (H \ i) / M.Z H))) A ≤ ind (image (⇑pr) I ⊆ A ∧ Disjoint (image (⇑pr) O) A) * (M.w A * (M.Z (H \ A) / M.Z H))
  · rw [← mul_assoc, ← ind_and]; /-> ⊢ ind (Cons I O ((fun A x => pr x ∈ A) A) ∧ Bad A) * (M.w A * (M.Z (H \ A) / M.Z H)) ≤ … -/ exact mul_le_mul_of_nonneg_right (ind_mono (by simp +contextual [Cons, subset_iff, disjoint_left])) (h.1.nu0 ..)
  --> s : 2 + side < 3;  n : ℕ;  X : ℕ → Site;  x✝³ : ℕ → ℕ;  I O : Finset Site;  k : Lst 2 x✝⁴ n X x✝³ I O
  --> x✝² : n ≤ 64;  c : ∀ x ∈ I, ∀ (d : Dir), x + dv d ∈ I ∪ O;  x✝¹ : ℕ → Site
  --> x✝ : ∀ k < n, Win 0 (x✝¹ k);  e : I = image x✝¹ (range n)
  --> ⊢ sg 2 * vl H.powerset (fun i => ind (Bad i) * (M.w i * (M.Z (H \ i) / M.Z H))) (fun A x => pr x ∈ A) I O ≤ sg 2 * LW 2 n x✝¹
  replace s : side = 0 := by omega
  simp [sg, LW, ph, ← e]
  --> ⊢ vl H.powerset (fun i => ind (Bad i) * (M.w i * (M.Z (H \ i) / M.Z H))) (fun A x => pr x ∈ A) I O ≤ uN side I
  refine (vl_closed M (by simp) ν0 (by simp +contextual) k.root c).trans (mul_le_mul (ind_mono fun b f => b s I (fun x m => mem_Wn.2 (k.win x m)) k.root f rfl) ?_ (h.1.nu0 ..) (by simp))
  --> ⊢ M.w (image (⇑pr) I) * (M.Z (H \ image (⇑pr) I) / M.Z H) ≤ (Mp side).w I
  rw [w_pr k.win]; /-> ⊢ M.w I * (M.Z (H \ image (⇑pr) I) / M.Z H) ≤ (Mp side).w I -/ exact (mul_le_of_le_one_right (h.1.w0 _) (div_le_one_of_le₀ (h.1.Zg_mono sdiff_subset) h.1.Zg0.le)).trans (h.2 s I)
lemma Model.Dm.boot (h : M.Dm) (B : M.Bd L 2) (H : Finset (Tor L)) : M.Z H < crho side * M.Z (H \ {pr c0}) := by
  have a := h.mc2 B H; have w0 := h.1.w0 (R := ZMod L)
  --> a : (M.av H fun A => pr c0 ∈ A ∧ Bad A) ≤ ep2;  w0 : ∀ (A : Finset (Pt (ZMod L))), 0 ≤ M.w A
  simp only [av, ← mul_div_assoc, ← sum_div, M.Z_Xi, div_le_iff₀ (Xi0 w0 _), ← mul_assoc] at a ⊢
  --> a : ∑ i ∈ H.powerset, ind (pr c0 ∈ i ∧ Bad i) * M.w i * Xi M.w (H \ i) ≤ ep2 * Xi M.w H
  --> ⊢ Xi M.w H < crho side * Xi M.w (H \ {pr c0})
  have u0 (I A) : 0 ≤ ind (image (pr (L := L)) I = A) * at_ c0 (uF side) I := mul_nonneg (by simp) (mul_nonneg (by simp) (uF0 _))
  have b := cnv_le' w0 (fun A => mul_nonneg (ind_nonneg (side = 0)) (sum_nonneg (s := Wn.powerset) fun I _ => u0 I A)) (pr c0) H
  --> b : cnv (at_ (pr c0) fun A => ind (side = 0) * ∑ i ∈ Wn.powerset, ind (image (⇑pr) i = A) * at_ c0 (uF side) i) (Xi M.w) H ≤ (∑ A ∈ H.powerset, at_ (pr c0) (fun A => ind (side = 0) * ∑ i ∈ Wn.powerset, ind (image (⇑pr) i = A) * at_ c0 (uF side) i) A) * Xi M.w (H \ {pr c0})
  have Z := Xi0 w0 (H \ {pr c0})
  --> Z : 0 < Xi M.w (H \ {pr c0})
  have c := b.trans (mul_le_mul_of_nonneg_right (c := if side = 0 then EE 0 1 0 1 else 0) ?_ Z.le)
  --> c : cnv (at_ (pr c0) fun A => ind (side = 0) * ∑ i ∈ Wn.powerset, ind (image (⇑pr) i = A) * at_ c0 (uF side) i) (Xi M.w) H ≤ (if side = 0 then EE 0 1 0 1 else 0) * Xi M.w (H \ {pr c0})
  · have := le_trans (a := cnv (at_ (pr c0) M.w) (Xi M.w) H) ?_ (add_le_add a c)
    --> this : cnv (at_ (pr c0) M.w) (Xi M.w) H ≤ ep2 * Xi M.w H + (if side = 0 then EE 0 1 0 1 else 0) * Xi M.w (H \ {pr c0})
    · exact lt_of_mul_lt_mul_left (a := 1 - ep2) (by linarith [Xi_rec M.w (pr c0) H, mul_lt_mul_of_pos_right f_rho Z]) (by rw [ep2]; /-> ⊢ 0 ≤ 1 - if side = 0 then 1e-4 else 19e-4 -/ split_ifs <;> norm_num)
    --> ⊢ cnv (at_ (pr c0) M.w) (Xi M.w) H ≤ ∑ i ∈ H.powerset, ind (pr c0 ∈ i ∧ Bad i) * M.w i * Xi M.w (H \ i) + cnv (at_ (pr c0) fun A => ind (side = 0) * ∑ i ∈ Wn.powerset, ind (image (⇑pr) i = A) * at_ c0 (uF side) i) (Xi M.w) H
    simp only [cnv, ← sum_add_distrib, ← add_mul]; refine cnv_le w0 fun A _ => ?_
    --> A : Finset (Tor L);  x✝ : A ⊆ H
    --> ⊢ at_ (pr c0) M.w A ≤ ind (pr c0 ∈ A ∧ Bad A) * M.w A + at_ (pr c0) (fun A => …) A
    by_cases m : pr c0 ∈ A <;> simp [at_.eq_1 (pr c0), m]
    --> M : Model m✝;  m : pr c0 ∈ A
    --> ⊢ M.w A ≤ ind (Bad A) * M.w A + ind (side = 0) * ∑ i ∈ Wn.powerset, ind (image (⇑pr) i = A) * at_ c0 (uF side) i
    by_cases b : Bad A <;> simp [b]; /-> b : Bad A  ⊢ 0 ≤ ind (side = 0) * ∑ i ∈ Wn.powerset, ind (image (⇑pr) i = A) * at_ c0 (uF side) i -/ exact mul_nonneg (by simp) (sum_nonneg fun _ _ => u0 ..)
    --> b : ¬Bad A
    --> ⊢ M.w A ≤ ind (side = 0) * ∑ i ∈ Wn.powerset, ind (image (⇑pr) i = A) * at_ c0 (uF side) i
    simp [Bad] at b; obtain ⟨s, I, t, i, f, rfl⟩ := b
    --> b : cnv (at_ (pr c0) fun A => ind (side = 0) * ∑ i ∈ Wn.powerset, ind (image (⇑pr) i = A) * at_ c0 (uF side) i) (Xi M.w) H ≤ (∑ A ∈ H.powerset, at_ (pr c0) (fun A => ind (side = 0) * ∑ i ∈ Wn.powerset, ind (image (⇑pr) i = A) * at_ c0 (uF side) i) A) * Xi M.w (H \ {pr c0})
    --> s : side = 0;  I : Finset Site;  t : I ⊆ Wn;  i : c0 ∈ I;  f : Fit side I;  x✝ : image (⇑pr) I ⊆ H
    --> m : pr c0 ∈ image (⇑pr) I
    --> ⊢ M.w (image (⇑pr) I) ≤ ind (side = 0) * ∑ i ∈ Wn.powerset, ind (image (⇑pr) i = image (⇑pr) I) * at_ c0 (uF side) i
    grw [← single_le_sum (fun _ _ => u0 ..) (mem_powerset.2 t)]
    --> ⊢ M.w (image (⇑pr) I) ≤ ind (side = 0) * (ind (image (⇑pr) I = image (⇑pr) I) * at_ c0 (uF side) I)
    simpa [ind_pos s, at_, uF, i, f, w_pr fun x m => mem_Wn.1 (t m)] using h.2 s I
  --> ⊢ ∑ A ∈ H.powerset, at_ (pr c0) (fun A => ind (side = 0) * ∑ i ∈ Wn.powerset, ind (image (⇑pr) i = A) * at_ c0 (uF side) i) A ≤ if side = 0 then EE 0 1 0 1 else 0
  split_ifs with s; swap; /-> s : ¬side = 0  ⊢ ∑ A ∈ H.powerset, at_ (pr c0) (fun A => ind (side = 0) * ∑ i ∈ Wn.powerset, ind (image (⇑pr) i = A) * at_ c0 (uF side) i) A ≤ 0 -/ simp [at_, s]
  --> s : side = 0  ⊢ … ≤ EE 0 1 0 1
  refine (sum_le_sum fun A _ => mul_le_of_le_one_left (mul_nonneg (by simp) (sum_nonneg fun _ _ => u0 ..)) (ind_le _)).trans (le_trans ?_ ((sum_uF (p := side) c0 Wn).trans (by rw [s])))
  --> ⊢ ∑ i ∈ H.powerset, ind (side = 0) * ∑ i_1 ∈ Wn.powerset, ind (image (⇑pr) i_1 = i) * at_ c0 (uF side) i_1 ≤ ∑ B ∈ Wn.powerset, at_ c0 (uF side) B
  simp only [ind_pos s, one_mul]; rw [sum_comm]; gcongr with I; simp [ind_eq]; split_ifs; rfl; /-> I : Finset Site;  a✝ : I ∈ Wn.powerset;  h✝ : ¬image (⇑pr) I ⊆ H  ⊢ 0 ≤ at_ c0 (uF side) I -/ exact mul_nonneg (by simp) (uF0 _)
lemma path (M : ℝ → Model m) {a b} (l : a ≤ b) (c : ∀ t ∈ Set.Icc a b, ContinuousAt (M · |>.ρ) t ∧ ContinuousAt (M · |>.η) t ∧ ContinuousAt (M · |>.a) t ∧ ContinuousAt (M · |>.t) t)
    (z : ∀ x y, (M a).mu x ≠ 0 → (M a).mu y ≠ 0 → (M a).k x y = 1) (ok : (M a).OK) (h : ∀ t, a < t → t ≤ b → (M t).Dm ∧ ((M t).Rho L (crho side) → (M t).Bd L 2)) : (M b).Rho L (crho side) := by
  let g (t) := (M t).Z (univ : Finset (Tor L)) - crho side * (M t).Z (univ \ {(pr c0 : Tor L)})
  have R (t) (h : g t ≤ 0) : (M t).Rho L (crho side) := fun x => (sub_nonpos.1 h).trans_eq (congrArg _ ((Zg_image (emb_shift (x - pr c0) _)).symm.trans (by
    --> t : ℝ;  h : g t ≤ 0;  x : Tor L
    --> ⊢ Zg (M t).mu (M t).k adj (image (fun x_1 => x - pr c0 + x_1) (univ \ {pr c0})) = (M t).Z (univ \ {x})
    congr 1; ext; simp; /-> a✝ : Pt (ZMod L)  ⊢ ¬pr c0 - x + a✝ = pr c0 ↔ ¬a✝ = x -/ grind)))
  have C (H : Finset (Tor L)) : ContinuousOn (fun t => (M t).Z H) (.Icc a b) := fun t m => ContinuousAt.continuousWithinAt <| by
    --> M : ℝ → Model m✝;  z : ∀ (x y : St m✝), (M a).mu x ≠ 0 → (M a).mu y ≠ 0 → (M a).k x y = 1
    --> H : Finset (Tor L);  t : ℝ;  m : t ∈ Set.Icc a b  ⊢ ContinuousAt (fun t => (M t).Z H) t
    obtain ⟨_, _, _, _⟩ := c t m
    --> left✝² : ContinuousAt (fun x => (M x).ρ) t;  left✝¹ : ContinuousAt (fun x => (M x).η) t
    --> left✝ : ContinuousAt (fun x => (M x).a) t;  right✝ : ContinuousAt (fun x => (M x).t) t
    have this (b) : ContinuousAt (fun t => (M t).nu b) t := by cases b <;> simp [Model.nu] <;> fun_prop
    have s (b) : ContinuousAt (fun t => (M t).s b) t := by cases b <;> simp [Model.s] <;> fun_prop
    simp only [Zg, Ex, PK, Model.mu, Model.k, Model.b]
    --> ⊢ ContinuousAt (fun t => ∑ σ ∈ cfgs H, (∏ x ∈ H, (M t).nu (σ x).1 * (↑m✝)⁻¹) * ∏ e ∈ eds adj H, (1 + ((M t).a * ((M t).s (σ e.1).1 * (M t).s (σ e.2).1) + (1 + (M t).a) * (M t).t * (nn (σ e.1).1 * nn (σ e.2).1) * CC (σ e.1).2 (σ e.2).2))) t
    refine tendsto_finset_sum _ fun _ _ => .mul ?_ ?_ <;> exact tendsto_finset_prod _ fun _ _ => ContinuousAt.tendsto (by fun_prop)
  have A : g a < 0 := sub_neg.2 <| ((Ex_ae (fun _ => ok.mu0) fun σ h => (prod_eq_one fun e m => z _ _ (h _ (by simp)) (h _ (by simp))).le).trans_eq
    (Ex_const (fun _ => (M a).mu_sum) 1)).trans_lt (one_lt_mul_of_lt_of_le (by rw [crho]; split_ifs <;> norm_num) ok.Zg1)
  refine R _ (not_lt.1 fun B => ?_)
  --> B : 0 < g b  ⊢ False
  obtain ⟨t, m, e : g t = 0⟩ := intermediate_value_Ioo l ((C _).sub (continuousOn_const.mul (C _))) ⟨A, B⟩
  --> M : ℝ → Model m✝;  z : ∀ (x y : St m✝), (M a).mu x ≠ 0 → (M a).mu y ≠ 0 → (M a).k x y = 1;  t : ℝ
  --> m : t ∈ Set.Ioo a b;  e : g t = 0
  obtain ⟨u, v⟩ := h t m.1 m.2.le
  --> u : (M t).Dm;  v : (M t).Rho L (crho side) → (M t).Bd L 2
  exact (u.boot (v (R t e.le)) _).ne (sub_eq_zero.1 e)
def Prim' (p : ℕ) : Prop := ∀ᶠ L in atTop, ∀ [Lg L], (Mp p).Rho L (crho p) ∧ (Mp p).Bd L 0 ∧ (Mp p).Bd L 2
def Prim := Prim' side
theorem prim (h : side = 1 ↔ Problem.Ordered beta) : Prim := by
  obtain ⟨y1, y2, _, r0, -⟩ := yr.pos
  --> y1 : 1 ≤ yy;  y2 : yy ≤ 4;  left✝ : 0 < ww yy;  r0 : 0 ≤ rr
  obtain s | s : side = 0 ∨ side = 1 := by have := f_side; /-> this : side < 2 -/ omega
  · filter_upwards [tor_ok (md := 2) (by simp), dis_amb beta0 (by simp [← h, s]) delta0] with L T A hL
    --> L : ℕ;  T : ∀ [inst : Lg L], TorOK (Kf 2) L
    --> A : ∀ [inst : Lg L] (y : ℝ), 1 ≤ y → y ≤ Real.exp beta → (EP L y 1 fun σ => ind (1e-4 < |(avg fun x => ind (σ x = 0)) - 1 / 30|)) ≤ delta
    --> hL : Lg L  ⊢ (Mp side).Rho L (crho side) ∧ (Mp side).Bd L 0 ∧ (Mp side).Bd L 2
    have ok (y) (a : 1 ≤ y) (b : y ≤ yy) := (dis_rep a (b.trans y2)).ok
    --> ok : ∀ (y : ℝ), 1 ≤ y → y ≤ yy → (disM y).OK
    have R := path (L := L) disM y1 (fun t ⟨_, _⟩ => by refine ⟨?_, ?_, ?_, ?_⟩ <;> simp only [disM] <;> fun_prop (disch := positivity)) (by simp [Model.k, Model.b, disM]) (ok _ le_rfl y1)
      fun y a b => ⟨⟨ok y a.le b, fun _ I => ?_⟩, fun R => dis_bd T s a.le b (.inl rfl) (by rwa [s] at R) (A y a.le b)⟩
    --> R : (disM yy).Rho L (crho side)
    · rw [s] at R ⊢; rw [Mp0]; /-> R : (disM yy).Rho L (crho 0)  ⊢ (disM yy).Rho L (crho 0) ∧ (disM yy).Bd L 0 ∧ (disM yy).Bd L 2 -/ exact ⟨R, dis_bd (md := 0) T s y1 le_rfl (by simp) R (A _ y1 le_rfl), dis_bd T s y1 le_rfl (by simp) R (A _ y1 le_rfl)⟩
    --> y : ℝ;  a : 1 < y;  b : y ≤ yy;  I : Finset Site  ⊢ (disM y).w I ≤ (Mp side).w I
    rw [s, Mp0]; simp only [Model.w, Wg]; gcongr with G m
    --> G : Finset (Pt ℤ × Pt ℤ);  m : G ∈ (eds adj I).powerset
    --> ⊢ wG (disM y).mu (disM y).k I G ≤ wG (disM yy).mu (disM yy).k I G
    have this (y) := (disM y).expand (on_eds (mem_powerset.1 m)) fun _ _ => 1
    --> this : ∀ (y : ℝ), (Ex (fun x => (disM y).mu) I fun σ => (∏ x ∈ I, 1) * PK (fun x1 x2 => (disM y).k x1 x2 - 1) G σ) = ∑ G' ∈ G.powerset, (disM y).a ^ #G' * (disM y).b ^ #(G \ G') * ((∏ x ∈ I, (disM y).site (deg G' x) (deg (G \ G') x) fun x => 1) * NF 30 I (G \ G') 0)
    simp only [prod_const_one, one_mul] at this; simp only [wG, this]
    --> this : ∀ (y : ℝ), (Ex (fun x => (disM y).mu) I fun σ => …) = …
    --> ⊢ ∑ G' ∈ G.powerset, (disM y).a ^ #G' * (disM y).b ^ #(G \ G') * ((∏ x ∈ I, (disM y).site (deg G' x) (deg (G \ G') x) fun x => 1) * NF 30 I (G \ G') 0) ≤ ∑ G' ∈ G.powerset, (disM yy).a ^ #G' * (disM yy).b ^ #(G \ G') * ((∏ x ∈ I, (disM yy).site (deg G' x) (deg (G \ G') x) fun x => 1) * NF 30 I (G \ G') 0)
    refine sum_le_sum fun _ _ => mul_le_mul_of_nonneg_right (mul_le_mul_of_nonneg_left (pow_le_pow_left₀ (ok y a.le b).b0 ?_ _) (pow_nonneg le_rfl _))
      (mul_nonneg (prod_nonneg fun _ _ => (ok y a.le b).site0 ..) (NF_nonneg _))
    --> x✝ : x✝¹ ∈ G.powerset  ⊢ (disM y).b ≤ (disM yy).b
    simp [Model.b, disM]; field_simp; /-> ⊢ (y - 1) * (yy + 29) ≤ (y + 29) * (yy - 1) -/ linarith
  filter_upwards [tor_ok (md := 2) (by simp), ord_amb s (h.1 s)] with L T A hL
  --> L : ℕ;  T : ∀ [inst : Lg L], TorOK (Kf 2) L
  --> A : ∀ [inst : Lg L], ∀ h ≥ hh, (EP L yy h fun σ => ind ((avg fun x => ind (σ x = 0)) < 0.9455)) ≤ delta
  --> hL : Lg L  ⊢ (Mp side).Rho L (crho side) ∧ (Mp side).Bd L 0 ∧ (Mp side).Bd L 2
  have R := path (L := L) (ordM yy) r0 (fun t ⟨_, _⟩ => by refine ⟨?_, ?_, ?_, ?_⟩ <;> simp only [ordM, Ze] <;> fun_prop (disch := positivity))
    (by simp [Model.k, Model.mu, Model.nu, Model.s, ordM]) (Rng.ok {yr with r0 := le_rfl, r1 := by norm_num})
    fun r a b => ⟨⟨(ord_rng a b).1.ok, by omega⟩, fun R => ord_bd T s a b (.inl rfl) (by rwa [s] at R) A⟩
  --> R : (ordM yy rr).Rho L (crho side)
  have r0 : 0 < rr := by linarith [f_rng.2.2.1]
  rw [s] at R ⊢; /-> R : (ordM yy rr).Rho L (crho 1)  ⊢ (Mp 1).Rho L (crho 1) ∧ (Mp 1).Bd L 0 ∧ (Mp 1).Bd L 2 -/ exact ⟨R, ord_bd (md := 0) T s r0 le_rfl (by simp) R A, ord_bd T s r0 le_rfl (by simp) R A⟩

end P
end
end

section -- P.Hyb

noncomputable section
namespace P
open Finset Function
open scoped Classical
set_option autoImplicit false
set_option maxHeartbeats 400000
attribute [local irreducible] Ex Finset.sum Finset.prod Problem.box
open Numerics Chance Filter Topology
variable {p : ℕ} {S H : Finset Site} {U : ℝ}
def uS (p : ℕ) (S A : Finset Site) : ℝ := uF p A + ind (A ⊆ S) * uN p A
lemma uFN (p A) : uF p A + uN p A = (Mp p).w A := by rw [uF, uN, ind_not]; /-> ⊢ ind (Fit p A) * (Mp p).w A + (1 - ind (Fit p A)) * (Mp p).w A = (Mp p).w A -/ ring
lemma uS_Z (s : H ⊆ S) : Xi (uS p S) H = (Mp p).Z H := (Xi_congr fun A t => by simp [uS, t.trans s, uFN]).trans (Model.Z_Xi ..).symm
lemma occ_eq (X z n) : occ X ⊤ z n = (image X (range n)).image (z + ·) := by rw [image_image, occ]; congr 1; /-> ⊢ {v ∈ range n | ⊤ v} = range n -/ simp
lemma Xi_rec2 (u v : Finset Site → ℝ) (x H) : let g := Xi fun A => u A + v A; g H = g (H \ {x}) + (cnv (at_ x u) g H + cnv (at_ x v) g H) := by
  intro g; rw [show g H = _ from Xi_rec _ x H]; /-> g : Finset Site → ℝ  ⊢ Xi (fun A => u A + v A) (H \ {x}) + cnv (at_ x fun A => u A + v A) (Xi fun A => u A + v A) H = … -/ simp only [cnv_at, add_mul, sum_add_distrib, g]
variable [Hyp] [p2 : Fact (p < 2)]
lemma uS0 (S A) : 0 ≤ uS p S A := add_nonneg (uF0 _) (mul_nonneg (by simp) (uN0 _))
lemma Prim.mix (h : Prim) (z) (q : Finset Site → Prop) (k : ∀ L [Lg L], (Mp side).Bd L 0 → (Mp side).Bd L 2 → ∃ r, (∀ H : Finset (Tor L), (Mp side).av H r ≤ U) ∧
    ∀ A, Set.InjOn (pr (L := L)) (A ∪ Wn : Finset _) → q (A.image (z + ·)) → ¬Fit side A → r (A.image pr)) (S H) :
    cnv (fun A => ind (q A) * (ind (A ⊆ S) * uN side A)) (Xi (uS side S)) H ≤ U * Xi (uS side S) H := by
  refine Xi_mix (uS0 S) S (by simp +contextual [ind_eq]) (fun H s => ?_) H
  --> s : H ⊆ S
  have ok := Mp_ok f_side
  --> ok : (Mp side).OK
  rw [← div_le_iff₀ (Xi0 (uS0 S) _), cnv, sum_div]; trans (Mp side).av H fun A => q A ∧ ¬Fit side A
  --> ⊢ ∑ i ∈ H.powerset, ind (q i) * (ind (i ⊆ S) * uN side i) * Xi (uS side S) (H \ i) / Xi (uS side S) H ≤ (Mp side).av H fun A => q A ∧ ¬Fit side A
  · refine (sum_congr rfl fun A m => ?_).le; rw [uS_Z s, uS_Z (sdiff_subset.trans s), ind_pos ((mem_powerset.1 m).trans s), ind_and, uN]; /-> A : Finset Site;  m : A ∈ H.powerset  ⊢ ind (q A) * (1 * ((ind ¬Fit side A) * (Mp side).w A)) * (Mp side).Z (H \ A) / (Mp side).Z H = (ind (q A) * ind ¬Fit side A) * ((Mp side).w A * ((Mp side).Z (H \ A) / (Mp side).Z H)) -/ ring
  --> ⊢ ((Mp side).av H fun A => q A ∧ ¬Fit side A) ≤ U
  obtain ⟨r, w⟩ := ((H.image (-z + ·) ∪ Wn).eventually_all.2 fun x _ => eventually_all.2 fun i => (eventually_ge_atTop |x i|).mono fun _ => abs_le.1).exists
  --> r : ℤ;  w : ∀ i ∈ image (fun x => -z + x) H ∪ Wn, ∀ (i_1 : Fin 3), -r ≤ i i_1 ∧ i i_1 ≤ r
  obtain ⟨L, _, l, -, a, b⟩ := exists_L ((eventually_gt_atTop (2 * r + 32).toNat).mp (h.mono fun L h l hL => And.intro l (@h hL)))
  --> L : ℕ;  w✝ : Lg L;  l : (2 * r + 32).toNat < L;  a : (Mp side).Bd L 0;  b : (Mp side).Bd L 2
  obtain ⟨t, a, b⟩ := k L a b; have e := pr_emb (L := L) (r := r) (fun x m i => (w x m i).imp_right (by omega)) (by omega)
  --> t : Finset (Pt (ZMod L)) → Prop;  a : ∀ (H : Finset (Tor L)), (Mp side).av H t ≤ U
  --> b : ∀ (A : Finset Site), Set.InjOn ⇑pr ↑(A ∪ Wn) → q (image (fun x => z + x) A) → ¬Fit side A → t (image (⇑pr) A)
  --> e : Emb adj adj (⇑pr) (image (fun x => -z + x) H ∪ Wn)
  refine (ok.av_le (q := fun A => t (A.image pr)) (emb_shift (-z) _) fun A s h => ?_).trans ((ok.av_le (e.mono subset_union_left) fun _ _ => id).trans (a _))
  --> A : Finset (Pt ℤ);  s : A ⊆ H;  h : q A ∧ ¬Fit side A  ⊢ t (image (⇑pr) (image (fun x => -z + x) A))
  exact b _ (e.mono (by gcongr)).inj (by simpa [-image_add_left, -image_add_left', image_image, comp_def] using h.1) (mt fit_shift.1 h.2)
lemma ga_of {v : Finset Site → ℝ} (v0 : ∀ A, 0 ≤ v A) : let g := Xi fun A => uF p A + v A; (∀ H x, cnv (at_ x v) g H ≤ U * g H) → Ga p g U := fun h H => by
  --> ⊢ 0 < Xi (fun A => uF p A + v A) H ∧ (∀ (A : Finset Site), Xi (fun A => uF p A + v A) (H \ A) ≤ Xi (fun A => uF p A + v A) H) ∧ ∀ (x : Site), Xi (fun A => uF p A + v A) H - Xi (fun A => uF p A + v A) (H \ {x}) - cnv (at_ x (uF p)) (Xi fun A => uF p A + v A) H ∈ Set.Icc 0 (U * Xi (fun A => uF p A + v A) H)
  have u (A) := add_nonneg (uF0 (p := p) A) (v0 A)
  --> u : ∀ (A : Finset Site), 0 ≤ uF p A + v A
  refine ⟨Xi0 u H, Xi_sub u H, fun x => ?_⟩; convert Set.mem_Icc.2 ⟨sum_nonneg fun _ _ => mul_nonneg (mul_nonneg (ind_nonneg _) (v0 _)) (Xi0 u _).le, h H x⟩ using 1
  --> x : Site  ⊢ … = ∑ i ∈ H.powerset, at_ x v i * Xi (fun A => uF p A + v A) (H \ i)
  rw [sub_sub, sub_eq_iff_eq_add', add_assoc]; /-> ⊢ Xi (fun A => uF p A + v A) H = … + (… + …) -/ exact Xi_rec2 ..
lemma Ga.leaf {md g n X z} (G : Ga (ph md) g (if md = 1 then 64e-7 else ep2)) (s : ∀ y ∈ bx 60, z + y ∈ H) (w : ∀ k < n, Win 0 (X k)) :
    sg md * (uN (ph md) (image X (range n)) * (g (H \ (image X (range n)).image (z + ·)) / g H)) ≤ sg md * LVl md n X := by
  have := (G.rooms s ⟨X, ⊤, n, 0, 0⟩ 0 n).2 (fun k l a => by have := w k l a; simp; omega) (by simp)
  --> this : sg md * g (H \ occ { X := X, O := ⊤, v := n, lo := 0, hi := 0 }.X { X := X, O := ⊤, v := n, lo := 0, hi := 0 }.O z (0 + n)) ≤ Rm2 md { X := X, O := ⊤, v := n, lo := 0, hi := 0 } 0 n * (sg md * g (H \ occ { X := X, O := ⊤, v := n, lo := 0, hi := 0 }.X { X := X, O := ⊤, v := n, lo := 0, hi := 0 }.O z 0))
  simp only [occ_eq, zero_add, range_zero, image_empty, sdiff_empty] at this
  --> this : sg md * g (H \ image (fun x => z + x) (image X (range n))) ≤ … * (sg md * g H)
  rw [LVl, mul_left_comm, mul_left_comm (sg _)]; refine mul_le_mul_of_nonneg_left ?_ (uN0 _); rw [← mul_div_assoc, div_le_iff₀ (G H).1]; /-> ⊢ sg md * … ≤ sg md * Rm2 md { X := X, O := ⊤, v := n, lo := 0, hi := 0 } 0 n * g H -/ linarith
lemma Prim.ga (h : Prim) (S) : Ga side (Xi (uS side S)) ep2 := ga_of (fun _ => mul_nonneg (by simp) (uN0 _)) fun H x => by
  --> ⊢ cnv (at_ x fun A => ind (A ⊆ S) * uN side A) (Xi fun A => uF side A + ind (A ⊆ S) * uN side A) H ≤ ep2 * Xi (fun A => uF side A + ind (A ⊆ S) * uN side A) H
  have a := h.mix (x - c0) (x ∈ ·) (fun L _ _ B => ⟨_, Model.Dm.mc2 ⟨Mp_ok f_side, by simp⟩ B, fun A i m f => ⟨mem_image_of_mem _ (by simpa using m), fun _ I s _ k e =>
    f (image_injOn_powerset_of_injOn i (mem_powerset.2 (s.trans subset_union_right)) (mem_powerset.2 subset_union_left) e ▸ k)⟩⟩) S H
  --> a : cnv (fun A => ind (x ∈ A) * (ind (A ⊆ S) * uN side A)) (Xi (uS side S)) H ≤ ep2 * Xi (uS side S) H
  exact a
lemma Prim.upper (h : Prim) (U0 : 0 ≤ U) (U1 : U ≤ 1e-7) (k : ∀ v, PV 0 v → v ≤ U) (n) : (Mp side).Z (bx n) ≤ Real.exp (U + 15e-15) ^ #(bx n) * Xi (uF side) (bx (n + 100)) := by
  suffices ∀ S ⊆ bx n, Xi (uS side S) (bx (n + 100)) ≤ Real.exp (U + 15e-15) ^ #S * Xi (uF side) (bx (n + 100)) by
    --> this : ∀ S ⊆ bx n, Xi (uS side S) (bx (n + 100)) ≤ Real.exp (U + 15e-15) ^ #S * Xi (uF side) (bx (n + 100))
    grw [← this _ Subset.rfl, ← Xi_sub (uS0 _) _ (bx (n + 100) \ bx n), Finset.sdiff_sdiff_eq_self fun _ m => bx_mono m, uS_Z Subset.rfl]
  intro S s
  --> S : Finset Site;  s : S ⊆ bx n
  induction S using induction_on_min_value fun x : Site => toLex (x 2, toLex (x 1, x 0)) with
  --> s : ∅ ⊆ bx n
  --> ⊢ Xi (uS side ∅) (bx (n + 100)) ≤ Real.exp (U + 15e-15) ^ #∅ * Xi (uF side) (bx (n + 100))
  | empty => rw [Xi_congr (v := uF side) (by simp +contextual [uS, uN, Model.w, ind_eq]; rintro _ - h - rfl; simp at h)]; /-> ⊢ Xi (uF side) (bx (n + 100)) ≤ Real.exp (U + 15e-15) ^ #∅ * Xi (uF side) (bx (n + 100)) -/ simp
  | insert x S m o ih =>
    --> x : Site;  m : x ∉ S
    --> o : ∀ x_1 ∈ S, toLex (x 2, toLex (x 1, x 0)) ≤ toLex (x_1 2, toLex (x_1 1, x_1 0))
    --> ih : S ⊆ bx n → Xi (uS side S) (bx (n + 100)) ≤ Real.exp (U + 15e-15) ^ #S * Xi (uF side) (bx (n + 100))
    --> s : insert x S ⊆ bx n
    --> ⊢ Xi (uS side (insert x S)) (bx (n + 100)) ≤ Real.exp (U + 15e-15) ^ #(insert x S) * Xi (uF side) (bx (n + 100))
    rw [insert_subset_iff] at s
    --> s : x ∈ bx n ∧ S ⊆ bx n
    grw [card_insert_of_notMem m, pow_succ', mul_assoc, ← ih s.2]
    --> ⊢ Xi (uS side (insert x S)) (bx (n + 100)) ≤ Real.exp (U + 15e-15) * Xi (uS side S) (bx (n + 100))
    replace s (y) (m : y ∈ bx 60) : x - c0 + y ∈ bx (n + 100) := mem_bx.2 fun i => by have := mem_bx.1 m i; have := mem_bx.1 s.1 i; simp [c0]; /-> y : Site;  m : y ∈ bx 60;  i : Fin 3;  this✝ : -↑60 ≤ y i ∧ y i ≤ ↑60;  this : -↑n ≤ x i ∧ x i ≤ ↑n  ⊢ -100 ≤ x i - 15 + y i + ↑n ∧ x i - 15 + y i ≤ ↑n + 100 -/ omega
    generalize bx (n + 100) = H at s; clear ih
    --> H : Finset Site;  s : ∀ y ∈ bx 60, x - c0 + y ∈ H
    --> ⊢ Xi (uS side (insert x S)) H ≤ Real.exp (U + 15e-15) * Xi (uS side S) H
    have Z := Xi0 (uS0 (p := side) (insert x S))
    --> Z : ∀ (H : Finset Site), 0 < Xi (uS side (insert x S)) H
    let f := at_ x fun A => ind (A ⊆ insert x S) * uN side A
    have e : Xi (uS side S) H = Xi (uS side (insert x S)) H - cnv f (Xi (uS side (insert x S))) H := by
      rw [Xi_add (x := x) (u := uS side (insert x S)) (f := fun A => -(ind (A ⊆ insert x S) * uN side A))]; /-> ⊢ Xi (uS side (insert x S)) H + cnv (at_ x fun A => -(ind (A ⊆ insert x S) * uN side A)) (Xi (uS side (insert x S))) H = … -/ simp [f, cnv_at, sub_eq_add_neg]
      --> ⊢ ∀ (A : Finset Site), uS side S A = uS side (insert x S) A + at_ x (fun A => -(ind (A ⊆ insert x S) * uN side A)) A
      intro A; by_cases i : x ∈ A <;> simp [uS, at_, i, subset_insert_iff_of_notMem, add_assoc]; /-> A : Finset Site;  i : x ∈ A  ⊢ ind (A ⊆ S) = 0 ∨ uN side A = 0 -/ exact .inl (ind_neg (m <| · i))
    have ν0 (A) : 0 ≤ uN side A * Xi (uS side (insert x S)) (H \ A) / Xi (uS side (insert x S)) H := div_nonneg (mul_nonneg (uN0 _) (Z _).le) (Z _).le
    have v (I O) : vl {A ∈ H.powerset | A ⊆ insert x S} (fun A => uN side A * Xi (uS side (insert x S)) (H \ A) / Xi (uS side (insert x S)) H) (fun A y => x - c0 + y ∈ A) I O =
        cnv (fun A => ind (Cons I O (x - c0 + · ∈ A)) * (ind (A ⊆ insert x S) * uN side A)) (Xi (uS side (insert x S))) H / Xi (uS side (insert x S)) H := by
      rw [vl, ← sum_ind, cnv, sum_div]; congr! 1; /-> a✝ : x✝ ∈ H.powerset  ⊢ ind (x✝ ⊆ insert x S) * (ind (Cons I O fun y => x - c0 + y ∈ x✝) * (uN side x✝ * Xi (uS side (insert x S)) (H \ x✝) / Xi (uS side (insert x S)) H)) = ind (Cons I O fun x_1 => x - c0 + x_1 ∈ x✝) * (ind (x✝ ⊆ insert x S) * uN side x✝) * Xi (uS side (insert x S)) (H \ x✝) / Xi (uS side (insert x S)) H -/ ring
    have := k _ (run_poly (.inl (by simp)) {A ∈ H.powerset | A ⊆ insert x S} _ (fun A y => x - c0 + y ∈ A) ν0 (fun _ A m y w i => ?_) (by simp) (fun _ I O g N a b c => ?_) fun _ _ n _ _ I O l _ c X w e => ?_)
    --> this : vl ({A ∈ H.powerset | A ⊆ insert x S}) (fun i => uN side i * Xi (uS side (insert x S)) (H \ i) / Xi (uS side (insert x S)) H) (fun A y => x - c0 + y ∈ A) {c0} ∅ ≤ U
    · rw [v] at this; simp [Cons, div_le_iff₀ (Z _)] at this; grw [e, show cnv f _ _ ≤ _ from this, ← one_sub_mul, ← mul_assoc]
      --> this : cnv (fun A => ind (x ∈ A) * (ind (A ⊆ insert x S) * uN side A)) (Xi (uS side (insert x S))) H ≤ U * Xi (uS side (insert x S)) H
      --> ⊢ Xi (uS side (insert x S)) H ≤ Real.exp (U + 15e-15) * (1 - U) * Xi (uS side (insert x S)) H
      exact le_mul_of_one_le_left (Z _).le (by nlinarith [Real.add_one_le_exp (U + 15e-15)])
    --> x✝ : 0 < 2;  A : Finset Site;  m : A ∈ {A ∈ H.powerset | A ⊆ insert x S};  y : Site;  w : Win 0 y
    --> i : x - c0 + y ∈ A  ⊢ 58605 ≤ ec y
    · have a := w.ec; /-> a : ↑(ec y) = y 0 + 62 * y 1 + 3844 * y 2 ∧ (0 ≤ y 0 ∧ y 0 ≤ 30) ∧ (0 ≤ y 1 ∧ y 1 ≤ 30) ∧ 0 ≤ y 2 ∧ y 2 ≤ 30 -/ obtain e | e := (mem_insert.1 ((mem_filter.1 m).2 i)).imp_right (o _) <;> simp [site_eq, Prod.Lex.toLex_le_toLex, c0] at e <;> omega
    --> x✝ : 0 ≠ 1;  I O : Finset Site;  g : ℝ;  N : Node I O;  a : 0 ≤ g;  b : g ≤ (mdl 0).cap * ↑(#I)
    --> c : (mdl 0).Cert I O g
    --> ⊢ vl ({A ∈ H.powerset | A ⊆ insert x S}) (fun i => uN side i * Xi (uS side (insert x S)) (H \ i) / Xi (uS side (insert x S)) H) (fun A y => x - c0 + y ∈ A) I O ≤ (mdl 0).U I O g + Real.exp (-600)
    · rw [v, div_le_iff₀ (Z _)]; refine h.mix (x - c0) _ (fun L _ B _ => ⟨_, (B · I O g N a b c), fun A i k _ => ?_⟩) ..
      --> L : ℕ;  x✝² : Lg L;  B : (Mp side).Bd L 0;  x✝¹ : (Mp side).Bd L 2;  A : Finset Site
      --> i : Set.InjOn ⇑pr ↑(A ∪ Wn);  k : Cons I O fun x_1 => x - c0 + x_1 ∈ image (fun x_2 => x - c0 + x_2) A
      --> x✝ : ¬Fit side A  ⊢ image (⇑pr) I ⊆ image (⇑pr) A ∧ Disjoint (image (⇑pr) O) (image (⇑pr) A)
      simp only [(add_right_injective _).mem_finset_image] at k
      --> k : Cons I O fun x => x ∈ A
      exact ⟨image_subset_image k.1, disjoint_left.2 (forall_mem_image.2 fun y m => mt (mem_image_of_injOn i subset_union_left (mem_union_right _ (mem_Wn.2 (N.wO y m)))).1 (k.2 y m))⟩
    --> x✝⁴ : 0 + side < 3;  x✝² : ℕ → Site;  x✝¹ : ℕ → ℕ;  I O : Finset Site;  l : Lst 0 x✝³ n x✝² x✝¹ I O
    --> x✝ : n ≤ 64;  c : ∀ x ∈ I, ∀ (d : Dir), x + dv d ∈ I ∪ O;  X : ℕ → Site;  w : ∀ k < n, Win 0 (X k)
    --> e : I = image X (range n)
    --> ⊢ sg 0 * vl ({A ∈ H.powerset | A ⊆ insert x S}) (fun i => uN side i * Xi (uS side (insert x S)) (H \ i) / Xi (uS side (insert x S)) H) (fun A y => x - c0 + y ∈ A) I O ≤ sg 0 * LW 0 n X
    refine mul_le_mul_of_nonneg_left ((vl_closed (Mp side) (φ := (x - c0 + ·)) (fun _ _ => add_assoc ..) ν0 (by simp +contextual [uN]) l.root c).trans ?_) zero_le_one
    --> ⊢ uN side (image (fun x_1 => x - c0 + x_1) I) * Xi (uS side (insert x S)) (H \ image (fun x_1 => x - c0 + x_1) I) / Xi (uS side (insert x S)) H ≤ LW 0 n X
    rw [uN_shift, e, mul_div_assoc]; /-> ⊢ uN side (image X (range n)) * (Xi (uS side (insert x S)) (H \ image (fun x_1 => x - c0 + x_1) (image X (range n))) / Xi (uS side (insert x S)) H) ≤ LW 0 n X -/ exact le_of_mul_le_mul_left (Ga.leaf (md := 0) (h.ga _) s w) one_pos

lemma lower_ok (U1 : U ≤ 25e-9) (k : ∀ v, PV 1 v → U ≤ v) (n) : Real.exp (U - 1e-14) ^ #(bx n) * Xi (uF (ph 1)) (bx (n + 100)) ≤ (Mp (ph 1)).Z (bx (n + 100)) := by
  obtain ⟨F, hF⟩ : ∃ F : Finset _, ∀ A, A ∈ F ↔ #A ≤ 64 ∧ c0 ∈ A ∧ ∀ y ∈ A, Win 0 y ∧ 58605 ≤ ec y :=
    ⟨Wn.powerset.filter _, fun A => mem_filter.trans (and_iff_right_of_imp fun h => mem_powerset.2 fun y m => mem_Wn.2 (h.2.2 y m).1)⟩
  --> F : Finset (Finset Site)
  --> hF : ∀ (A : Finset Site), A ∈ F ↔ #A ≤ 64 ∧ c0 ∈ A ∧ ∀ y ∈ A, Win 0 y ∧ 58605 ≤ ec y
  have N0 := uN0 (p := ph 1)
  --> N0 : ∀ (B : Finset Site), 0 ≤ uN (ph 1) B
  obtain ⟨s, s0, s1, s2, s3⟩ : ∃ s : ℝ, 0 ≤ s ∧ s ≤ 1 ∧ s * ∑ A ∈ F, uN (ph 1) A ≤ 1e-7 ∧ (s = 1 ∨ s * ∑ A ∈ F, uN (ph 1) A = 1e-7) := by
    generalize ∑ A ∈ F, uN (ph 1) A = T; obtain l | l := le_total T 1e-7; use 1; /-> T : ℝ;  l : T ≤ 1e-7  ⊢ 0 ≤ 1 ∧ 1 ≤ 1 ∧ 1 * T ≤ 1e-7 ∧ (1 = 1 ∨ 1 * T = 1e-7) -/ simpa
    --> T : ℝ;  l : 1e-7 ≤ T  ⊢ ∃ s, 0 ≤ s ∧ s ≤ 1 ∧ s * T ≤ 1e-7 ∧ (s = 1 ∨ s * T = 1e-7)
    refine ⟨1e-7 / T, by positivity, ?_, ?_, .inr ?_⟩ <;> field_simp <;> linarith
  let g (S : Finset Site) (B) := ∑ z ∈ S, ∑ A ∈ F, ind (A.image (z + ·) = B) * (s * uN (ph 1) A)
  have g0 (S B) : 0 ≤ g S B := sum_nonneg fun _ _ => sum_nonneg fun A _ => by have := N0 A; /-> S B : Finset Site;  x✝² : Site;  x✝¹ : x✝² ∈ S;  A : Finset Site;  x✝ : A ∈ F;  this : 0 ≤ uN (ph 1) A  ⊢ 0 ≤ ind (image (fun x => x✝² + x) A = B) * (s * uN (ph 1) A) -/ positivity
  have u0 (S B) := add_nonneg (uF0 (p := ph 1) B) (g0 S B)
  --> u0 : ∀ (S B : Finset Site), 0 ≤ uF (ph 1) B + g S B
  let Z (S) := Xi fun B => uF (ph 1) B + g S B
  suffices ∀ S ⊆ bx n, Real.exp (U - 1e-14) ^ #S * Xi (uF (ph 1)) (bx (n + 100)) ≤ Z S (bx (n + 100)) by
    --> this : ∀ S ⊆ bx n, Real.exp (U - 1e-14) ^ #S * Xi (uF (ph 1)) (bx (n + 100)) ≤ Z S (bx (n + 100))
    grw [this _ Subset.rfl, Model.Z_Xi]; refine Xi_le (u0 _) (fun B => ?_) _
    --> B : Finset Site  ⊢ uF (ph 1) B + g (bx n) B ≤ (Mp (ph 1)).w B
    simp only [g, ← uFN, ← sum_product', add_le_add_iff_left]; rw [sum_ind]
    --> ⊢ ∑ i ∈ bx n ×ˢ F with image (fun x => i.1 + x) i.2 = B, s * uN (ph 1) i.2 ≤ uN (ph 1) B
    refine (sum_le_card_nsmul _ _ (uN (ph 1) B) fun a m => ?_).trans ((nsmul_le_nsmul_left (N0 _) (card_le_one.2 ?_)).trans_eq (one_nsmul _))
    --> a : Site × Finset Site;  m : a ∈ {i ∈ bx n ×ˢ F | image (fun x => i.1 + x) i.2 = B}
    --> ⊢ s * uN (ph 1) a.2 ≤ uN (ph 1) B
    · rw [← (mem_filter.1 m).2, uN_shift]; /-> ⊢ s * uN (ph 1) a.2 ≤ uN (ph 1) a.2 -/ exact mul_le_of_le_one_left (N0 _) s1
    --> ⊢ ∀ a ∈ {i ∈ bx n ×ˢ F | image (fun x => i.1 + x) i.2 = B}, ∀ b ∈ {i ∈ bx n ×ˢ F | image (fun x => i.1 + x) i.2 = B}, a = b
    simp only [mem_filter, mem_product, hF]; rintro ⟨x, A⟩ ⟨⟨-, -, a, b⟩, rfl⟩ ⟨y, B⟩ ⟨⟨-, -, c, d⟩, e⟩; dsimp only at *
    --> x : Site;  A : Finset Site;  a : c0 ∈ A;  b : ∀ y ∈ A, Win 0 y ∧ 58605 ≤ ec y;  y : Site
    --> e : image (fun x => y + x) B = image (fun x_1 => x + x_1) A;  c : c0 ∈ B
    --> d : ∀ y ∈ B, Win 0 y ∧ 58605 ≤ ec y  ⊢ (x, A) = (y, B)
    obtain ⟨u, i, p⟩ := mem_image.1 (e.ge (mem_image_of_mem _ a)); obtain ⟨v, j, q⟩ := mem_image.1 (e.le (mem_image_of_mem _ c))
    --> u : Site;  i : u ∈ B;  p : y + u = x + c0;  v : Site;  j : v ∈ A;  q : x + v = y + c0
    obtain rfl : x = y := by have := (d u i).imp_left Win.ec; have := (b v j).imp_left Win.ec; simp [site_eq, c0] at p q ⊢; omega
    --> ⊢ (x, A) = (x, B)
    rw [image_injective (add_right_injective x) e]
  intro S t
  --> S : Finset Site;  t : S ⊆ bx n
  induction S using Finset.induction with
  --> t : ∅ ⊆ bx n  ⊢ Real.exp (U - 1e-14) ^ #∅ * Xi (uF (ph 1)) (bx (n + 100)) ≤ Z ∅ (bx (n + 100))
  | empty => simp [Z, g]
  | insert z S m ih =>
    --> z : Site;  m : z ∉ S
    --> ih : S ⊆ bx n → Real.exp (U - 1e-14) ^ #S * Xi (uF (ph 1)) (bx (n + 100)) ≤ Z S (bx (n + 100))
    --> t : insert z S ⊆ bx n
    --> ⊢ Real.exp (U - 1e-14) ^ #(insert z S) * Xi (uF (ph 1)) (bx (n + 100)) ≤ Z (insert z S) (bx (n + 100))
    rw [insert_subset_iff] at t
    --> t : z ∈ bx n ∧ S ⊆ bx n
    grw [card_insert_of_notMem m, pow_succ', mul_assoc, ih t.2]
    --> ⊢ Real.exp (U - 1e-14) * Z S (bx (n + 100)) ≤ Z (insert z S) (bx (n + 100))
    have t' (y) (m : y ∈ bx 60) : z + y ∈ bx (n + 100) := mem_bx.2 fun i => by have := mem_bx.1 m i; have := mem_bx.1 t.1 i; simp; /-> y : Site;  m : y ∈ bx 60;  i : Fin 3;  this✝ : -↑60 ≤ y i ∧ y i ≤ ↑60;  this : -↑n ≤ z i ∧ z i ≤ ↑n  ⊢ -100 ≤ z i + y i + ↑n ∧ z i + y i ≤ ↑n + 100 -/ omega
    replace t (A) (m : A ∈ F) : A.image (z + ·) ⊆ bx (n + 100) := image_subset_iff.2 fun y j => mem_bx.2 fun i => by
      --> A : Finset Site;  m : A ∈ F;  y : Site;  j : y ∈ A;  i : Fin 3
      --> ⊢ -↑(n + 100) ≤ (z + y) i ∧ (z + y) i ≤ ↑(n + 100)
      have := (((hF A).1 m).2.2 y j).1 i; have := mem_bx.1 t.1 i; simp; /-> this✝ : -0 ≤ y i ∧ y i ≤ 30 + 0;  this : -↑n ≤ z i ∧ z i ≤ ↑n  ⊢ -100 ≤ z i + y i + ↑n ∧ z i + y i ≤ ↑n + 100 -/ omega
    generalize bx (n + 100) = H at t t'; clear ih
    --> H : Finset Site;  t : ∀ A ∈ F, image (fun x => z + x) A ⊆ H;  t' : ∀ y ∈ bx 60, z + y ∈ H
    --> ⊢ Real.exp (U - 1e-14) * Z S H ≤ Z (insert z S) H
    have Z0 (H) : 0 < Z S H := Xi0 (u0 S) H
    have Z1 (H A) : Z S (H \ A) ≤ Z S H := Xi_sub (u0 S) H A
    have R : Ga (ph 1) (Z S) 64e-7 := ga_of (g0 S) fun H x => by
      --> t : ∀ A ∈ F, image (fun x => z + x) A ⊆ H✝;  t' : ∀ y ∈ bx 60, z + y ∈ H✝;  x : Site
      --> ⊢ cnv (at_ x (g S)) (Xi fun A => uF (ph 1) A + g S A) H ≤ 64e-7 * Xi (fun A => uF (ph 1) A + g S A) H
      refine (cnv_le' (u0 S) (g0 S) x H).trans (mul_le_mul (le_trans (b := 64 * 1e-7) ?_ (by norm_num)) (Z1 ..) (Z0 _).le (by positivity))
      --> ⊢ ∑ A ∈ H.powerset, at_ x (g S) A ≤ 64 * 1e-7
      grw [← s2]; simp only [at_, g, mul_sum, sum_comm (t := F)]; refine sum_le_sum fun A m => ?_
      --> A : Finset Site;  m : A ∈ F
      --> ⊢ ∑ x_1 ∈ H.powerset, ∑ i ∈ S, ind (x ∈ x_1) * (ind (image (fun x => i + x) A = x_1) * (s * uN (ph 1) A)) ≤ 64 * (s * uN (ph 1) A)
      simp only [← mul_assoc, ← sum_mul]; have := N0 A; gcongr; rw [sum_comm]
      --> this : 0 ≤ uN (ph 1) A
      --> ⊢ ∑ y ∈ S, ∑ x_1 ∈ H.powerset, ind (x ∈ x_1) * ind (image (fun x => y + x) A = x_1) ≤ 64
      trans ∑ z ∈ S, ∑ y ∈ A, ind (z = x - y)
      --> ⊢ … ≤ ∑ z ∈ S, ∑ y ∈ A, ind (z = x - y)
      · refine sum_le_sum fun z _ => le_trans ?_ (ind_le_sum (q := x ∈ A.image (z + ·)) _ _ (by simp only [mem_image, eq_sub_iff_add_eq, imp_self]))
        --> m✝ : z✝ ∉ S;  t : ∀ A ∈ F, image (fun x => z✝ + x) A ⊆ H✝;  t' : ∀ y ∈ bx 60, z✝ + y ∈ H✝;  x✝ : z ∈ S
        --> ⊢ ∑ x_1 ∈ H.powerset, ind (x ∈ x_1) * ind (image (fun x => z + x) A = x_1) ≤ ind (x ∈ image (fun x => z + x) A)
        simp only [ind_eq (_ = _), mul_boole, sum_ite_eq]; split_ifs; rfl; /-> h✝ : image (fun x => z + x) A ∉ H.powerset  ⊢ 0 ≤ ind (x ∈ image (fun x => z + x) A) -/ simp
      --> ⊢ ∑ z ∈ S, ∑ y ∈ A, ind (z = x - y) ≤ 64
      rw [sum_comm]; /-> ⊢ ∑ y ∈ A, ∑ x_1 ∈ S, ind (x_1 = x - y) ≤ 64 -/ exact (sum_le_card_nsmul _ _ 1 fun _ _ => by simp [ind_eq]; split_ifs <;> simp).trans (by simpa using ((hF A).1 m).1)
    have ν0 (A) : 0 ≤ uN (ph 1) A * (Z S (H \ A.image (z + ·)) / Z S H) := mul_nonneg (N0 _) (div_pos (Z0 _) (Z0 _)).le
    have v := k _ (run_poly (.inl (by simp)) F _ (fun A x => x ∈ A) ν0 (fun _ A m y _ i => (((hF A).1 m).2.2 y i).2) (by simp) (by simp) fun _ _ n _ _ I O l c _ X w e => ?_); swap
    --> x✝⁴ : 1 + side < 3;  x✝² : ℕ → Site;  x✝¹ : ℕ → ℕ;  I O : Finset Site;  l : Lst 1 x✝³ n x✝² x✝¹ I O
    --> c : n ≤ 64;  x✝ : ∀ x ∈ I, ∀ (d : Dir), x + dv d ∈ I ∪ O;  X : ℕ → Site;  w : ∀ k < n, Win 0 (X k)
    --> e : I = image X (range n)
    --> ⊢ sg 1 * vl F (fun i => uN (ph 1) i * (Z S (H \ image (fun x => z + x) i) / Z S H)) (fun A x => x ∈ A) I O ≤ sg 1 * LW 1 n X
    · refine le_trans ?_ (Ga.leaf (md := 1) R t' w); simp only [sg, if_true, neg_one_mul, neg_le_neg_iff]
      --> ⊢ uN (ph 1) (image X (range n)) * (Z S (H \ image (fun x => z + x) (image X (range n))) / Z S H) ≤ …
      refine le_trans ?_ (single_le_sum (fun _ _ => mul_nonneg (by simp) (ν0 _)) ((hF I).2 ⟨l.hI ▸ card_image_le.trans (by simpa), l.root, fun y m => ⟨l.win y m, l.wl (by simp) y m⟩⟩))
      --> ⊢ … ≤ ind (Cons I O ((fun A x => x ∈ A) I)) * (uN (ph 1) I * (Z S (H \ image (fun x => z + x) I) / Z S H))
      rw [ind_pos ⟨fun _ => id, by have a := l.en.1; rw [l.hI, l.hO]; clear * - a; simp; grind⟩, one_mul, e]
    --> v : U ≤ vl F (fun i => uN (ph 1) i * (Z S (H \ image (fun x => z + x) i) / Z S H)) (fun A x => x ∈ A) {c0} ∅
    rw [vl, sum_congr rfl fun A m => by rw [ind_pos (by simp [Cons, (hF A).1 m]), one_mul]] at v
    --> v : U ≤ ∑ A ∈ F, uN (ph 1) A * (Z S (H \ image (fun x => z + x) A) / Z S H)
    have v0 := mul_nonneg s0 (sum_nonneg (s := F) fun A _ => ν0 A)
    --> v0 : 0 ≤ s * ∑ i ∈ F, uN (ph 1) i * (Z S (H \ image (fun x => z + x) i) / Z S H)
    set V := ∑ A ∈ F, uN (ph 1) A * _ with eV
    replace v : U ≤ s * V := by
      obtain rfl | e := s3; /-> s0 : 0 ≤ 1;  s1 : 1 ≤ 1;  s2 : 1 * ∑ A ∈ F, uN (ph 1) A ≤ 1e-7;  v0 : 0 ≤ 1 * V  ⊢ U ≤ 1 * V -/ linarith
      --> e : s * ∑ A ∈ F, uN (ph 1) A = 1e-7
      suffices (∑ A ∈ F, uN (ph 1) A) * 0.25 ≤ V by nlinarith
      rw [sum_mul]; refine sum_le_sum fun A m => mul_le_mul_of_nonneg_left (le_trans ?_ ((le_div_iff₀ (Z0 _)).2 (Xi_pow (θ := 0.979) (by positivity) (fun H x => ?_) ..))) (N0 _)
      --> A : Finset Site;  m : A ∈ F  ⊢ 0.25 ≤ 0.979 ^ #(image (fun x => z + x) A)
      · exact le_trans (by norm_num) (pow_le_pow_of_le_one (by positivity) (by norm_num) (card_image_le.trans ((hF A).1 m).1))
      --> t : ∀ A ∈ F, image (fun x => z + x) A ⊆ H✝;  t' : ∀ y ∈ bx 60, z + y ∈ H✝
      --> ν0 : ∀ (A : Finset Site), 0 ≤ uN (ph 1) A * (Z S (H✝ \ image (fun x => z + x) A) / Z S H✝)
      --> eV : V = ∑ A ∈ F, uN (ph 1) A * (Z S (H✝ \ image (fun x => z + x) A) / Z S H✝);  A : Finset Site
      --> m : A ∈ F;  x : Site  ⊢ 0.979 * Z S H ≤ Z S (H \ {x})
      exact R.one H x
    have := Z0 H
    --> this : 0 < Z S H
    trans (1 + s * V) * Z S H
    --> ⊢ Real.exp (U - 1e-14) * Z S H ≤ (1 + s * V) * Z S H
    · gcongr; grw [← max_le v v0]; nth_grw 1 [le_max_left U 0]
      --> ⊢ Real.exp (max U 0 - 1e-14) ≤ 1 + max U 0
      have a := le_max_right U 0; have b := max_le U1 (b := 0) (by positivity)
      --> a : 0 ≤ max U 0;  b : max U 0 ≤ 25e-9
      grw [← Real.le_log_iff_exp_le (by positivity), ← Real.one_sub_inv_le_log_of_pos (by positivity)]; clear * - a b; field_simp; /-> ⊢ (max U 0 - 1e-14) * (1 + max U 0) ≤ 1 + max U 0 - 1 -/ nlinarith
    --> ⊢ (1 + s * V) * Z S H ≤ Z (insert z S) H
    have e : at_ (z + c0) (g {z}) = g {z} := funext fun B => by
      --> B : Finset Site  ⊢ at_ (z + c0) (g {z}) B = g {z} B
      simp only [at_, g, sum_singleton, mul_sum, ← mul_assoc, ← ind_and]; congr! 4 with A m; /-> A : Finset Site;  m : A ∈ F  ⊢ z + c0 ∈ B ∧ image (fun x => z + x) A = B ↔ image (fun x => z + x) A = B -/ exact and_iff_right_of_imp (· ▸ mem_image_of_mem _ ((hF A).1 m).2.1)
    refine le_of_eq (.trans ?_ (Xi_add (u := fun B => uF (ph 1) B + g S B) (x := z + c0) (f := g {z}) (fun B => by rw [e]; simp only [g, sum_insert m, sum_singleton]; ring) H).symm)
    --> ⊢ (1 + s * V) * Z S H = Xi (fun B => uF (ph 1) B + g S B) H + cnv (at_ (z + c0) (g {z})) (Xi fun B => uF (ph 1) B + g S B) H
    rw [e, one_add_mul]; refine congrArg _ (Eq.trans (b := cnv (g {z}) (Z S) H) ?_ rfl)
    --> ⊢ s * V * Z S H = cnv (g {z}) (Z S) H
    simp only [cnv, g, sum_singleton, eV, mul_sum, sum_mul]; rw [sum_comm]; congr! 1 with A m
    --> A : Finset Site;  m : A ∈ F
    --> ⊢ s * (uN (ph 1) A * (Z S (H \ image (fun x => z + x) A) / Z S H)) * Z S H = ∑ x ∈ H.powerset, ind (image (fun x => z + x) A = x) * (s * uN (ph 1) A) * Z S (H \ x)
    simp only [ind_eq, ite_mul, zero_mul, sum_ite_eq, mem_powerset, t A m, if_true]; /-> ⊢ … = 1 * (s * uN (ph 1) A) * Z S (H \ image (fun x => z + x) A) -/ field_simp

end P
end
end

section -- P.FLM

noncomputable section
namespace P
open Finset Function
open scoped Classical
set_option autoImplicit false
set_option maxHeartbeats 400000
attribute [local irreducible] Ex Finset.sum Finset.prod Problem.box
open Numerics
variable {p s : ℕ}
def muC (p : ℕ) (a : Col) : ℝ := muM p a.val
def KC (p : ℕ) := KK (cM p) (gM p) yy
def cns (c : ℕ) (h : ℕ → ℕ) (i : ℕ) : ℕ := if i = 0 then 31 else if i = 1 then c else h (i - 1)
def ZZ (p W : ℕ) (B : ℕ → ℕ) : ℕ → (ℕ → ℕ) → ℝ
  | 0, _ => 1
  | u + 1, h => ∑ c ∈ range 30, w3 p (h (B (u + 1) % 2)) (h (min W (B (u + 1) / 2))) c * kM p (h W) c * ZZ p W B u (cns c h)
def Pm (p : ℕ) (π : ℕ → ℕ) : Prop := Injective π ∧ ∀ x, (x < 30 → π x < 30) ∧ (π x = 31 ↔ x = 31) ∧ (p ≠ 0 → (π x = 0 ↔ x = 0))
lemma Pm.ZZ {π W} (P : Pm p π) (w : 0 < W) (B u) {h k : ℕ → ℕ} (e : ∀ i ≤ W, k i = π (h i)) : ZZ p W B u k = ZZ p W B u h := by
  induction u generalizing h k; rfl; rename_i u ih
  --> ih : ∀ {h k : ℕ → ℕ}, (∀ i ≤ W, k i = π (h i)) → _root_.P.ZZ p W B u k = _root_.P.ZZ p W B u h
  --> ⊢ _root_.P.ZZ p W B (u + 1) k = _root_.P.ZZ p W B (u + 1) h
  simp only [_root_.P.ZZ]; nth_rw 1 [← eq_of_subset_of_card_le (image_subset_iff.2 (by simp +contextual [P.2])) (card_image_of_injective (range 30) P.1).ge, sum_image P.1.injOn]
  --> ⊢ ∑ x ∈ range 30, w3 p (k (B (u + 1) % 2)) (k (min W (B (u + 1) / 2))) (π x) * kM p (k W) (π x) * _root_.P.ZZ p W B u (cns (π x) k) = ∑ c ∈ range 30, w3 p (h (B (u + 1) % 2)) (h (min W (B (u + 1) / 2))) c * kM p (h W) c * _root_.P.ZZ p W B u (cns c h)
  refine sum_congr rfl fun c _ => congrArg₂ _ ?_ (ih (by have := P.2 31; unfold cns; clear ih; /-> c : ℕ;  x✝ : c ∈ range 30;  this : (31 < 30 → π 31 < 30) ∧ (π 31 = 31 ↔ 31 = 31) ∧ (p ≠ 0 → (π 31 = 0 ↔ 31 = 0))  ⊢ ∀ i ≤ W, (if i = 0 then 31 else if i = 1 then π c else k (i - 1)) = π (if i = 0 then 31 else if i = 1 then c else h (i - 1)) -/ grind))
  --> c : ℕ;  x✝ : c ∈ range 30
  --> ⊢ w3 p (k (B (u + 1) % 2)) (k (min W (B (u + 1) / 2))) (π c) * kM p (k W) (π c) = …
  rw [e, e, e] <;> try omega
  --> ⊢ w3 p (π (h (B (u + 1) % 2))) (π (h (min W (B (u + 1) / 2)))) (π c) * kM p (π (h W)) (π c) = …
  by_cases z : p = 0 <;> simp [w3, muM, kM, gM, P.2, P.1.eq_iff, z]
lemma KC_eq (a b) : KC p a b = kM p a.val b.val := by
  simp [kM, KC, KK, Ky, (ZMod.val_injective _).eq_iff, show a.val ≠ 31 by have := a.val_lt; /-> this : ZMod.val a < 30 -/ omega]
lemma Shp.le (S : Shp s) (a) : Numerics.std s a - 1 < Numerics.std s 2 :=
  Nat.sub_one_lt_of_le (S.std a) (by have := lt3.1 S.2.2.2; simp [Numerics.std]; /-> this : (0 < SD s 0 ∧ SD s 0 < 17) ∧ (0 < SD s 1 ∧ SD s 1 < 17) ∧ 0 < SD s 2 ∧ SD s 2 < 17  ⊢ (if a = 0 then 1 else if a = 1 then SD s 0 else SD s 0 * SD s 1) ≤ SD s 0 * SD s 1 -/ split_ifs <;> nlinarith [this.1.1, this.2.1.1])
lemma Shp.ZZ (S : Shp s) {B : ℕ → ℕ} (eB : ∀ t < vol s, B (vol s - t) = min 1 (lc s t 0) + 2 * (min 1 (lc s t 1) * SD s 0)) :
    Zg (muC p) (KC p) (rX (LC s)) (range (vol s)) = ZZ p (Numerics.std s 2) B (vol s) fun _ => 31 := by
  let H (t) (σ : ℕ → Col) (u) := if 0 < u ∧ u ≤ t then (σ (t - u)).val else 31
  suffices ∀ u t, t + u = vol s → Zg (muC p) (KC p) (rX (LC s)) (range (vol s)) = Ex (fun _ => muC p) (range t) fun σ => PK (KC p) (eds (rX (LC s)) (range t)) σ * P.ZZ p (Numerics.std s 2) B u (H t σ) by
    --> this : ∀ (u t : ℕ), t + u = vol s → Zg (muC p) (KC p) (rX (LC s)) (range (vol s)) = Ex (fun x => muC p) (range t) fun σ => PK (KC p) (eds (rX (LC s)) (range t)) σ * P.ZZ p (Numerics.std s 2) B u (H t σ)
    simp [this _ 0 (zero_add _), PK, eds, H, pos_iff_ne_zero]
  --> ⊢ ∀ (u t : ℕ), t + u = vol s → … = Ex (fun x => muC p) (range t) fun σ => PK (KC p) (eds (rX (LC s)) (range t)) σ * P.ZZ p (Numerics.std s 2) B u (H t σ)
  intro u t e
  --> u t : ℕ;  e : t + u = vol s
  induction u generalizing t with
  --> e : t + 0 = vol s
  --> ⊢ … = Ex (fun x => muC p) (range t) fun σ => … * P.ZZ p (Numerics.std s 2) B 0 (H t σ)
  | zero => simp [P.ZZ, ← e, Zg]
  | succ u ih =>
    --> ih : ∀ (t : ℕ), t + u = vol s → Zg (muC p) (KC p) (rX (LC s)) (range (vol s)) = Ex (fun x => muC p) (range t) fun σ => PK (KC p) (eds (rX (LC s)) (range t)) σ * P.ZZ p (Numerics.std s 2) B u (H t σ)
    --> e : t + (u + 1) = vol s
    --> ⊢ … = Ex (fun x => muC p) (range t) fun σ => … * P.ZZ p (Numerics.std s 2) B (u + 1) (H t σ)
    rw [ih (t + 1) (by omega), range_add_one, Ex_insert (by simp)]; refine Ex_congr fun σ => ?_
    --> σ : ℕ → Col
    --> ⊢ ∑ a, muC p a * (PK (KC p) (eds (rX (LC s)) (insert t (range t))) (update σ t a) * P.ZZ p (Numerics.std s 2) B u (H (t + 1) (update σ t a))) = …
    rw [P.ZZ, mul_sum, show range 30 = (univ : Finset Col).image ZMod.val by decide, sum_image (ZMod.val_injective _).injOn]; refine sum_congr rfl fun c _ => ?_
    --> c : Col;  x✝ : c ∈ univ
    --> ⊢ muC p c * (PK (KC p) … (update σ t c) * P.ZZ p (Numerics.std s 2) B u (H (t + 1) (update σ t c))) = … * (w3 p (H t σ (B (u + 1) % 2)) (H t σ (min (Numerics.std s 2) (B (u + 1) / 2))) (ZMod.val c) * kM p (H t σ (Numerics.std s 2)) (ZMod.val c) * P.ZZ p (Numerics.std s 2) B u (cns (ZMod.val c) (H t σ)))
    rw [w3, mul_assoc (muM ..), mul_assoc (muM ..), mul_left_comm (PK ..), ← mul_assoc (PK ..)]; clear ih; have z := S.std; congr 2; swap
    --> z : ∀ (i : ℕ), 0 < Numerics.std s i
    --> ⊢ P.ZZ p (Numerics.std s 2) B u (H (t + 1) (update σ t c)) = P.ZZ p (Numerics.std s 2) B u (cns (ZMod.val c) (H t σ))
    · congr 1; ext; simp only [H, cns]; clear * -; /-> ⊢ (if 0 < x✝ ∧ x✝ ≤ t + 1 then ZMod.val (update σ t c (t + 1 - x✝)) else 31) = if x✝ = 0 then 31 else if x✝ = 1 then ZMod.val c else if 0 < x✝ - 1 ∧ x✝ - 1 ≤ t then ZMod.val (σ (t - (x✝ - 1))) else 31 -/ grind
    --> z : ∀ (i : ℕ), 0 < Numerics.std s i
    --> ⊢ … = … * (kM p (H t σ (B (u + 1) % 2)) (ZMod.val c) * kM p … (ZMod.val c) * …)
    have l : t < vol s := by omega
    have A (k c) (a : k ≤ t) (b : c ≤ t) (i) := lc_adj (i := i) (a.trans_lt l) (b.trans_lt l)
    --> A : ∀ (k c : ℕ), k ≤ t → c ≤ t → ∀ (i : Fin 3), LC s c = LC s k + ee i → c = k + Numerics.std s ↑i ∧ lc s c ↑i = lc s k ↑i + 1
    have B (i : Fin 3) (h : lc s t i ≠ 0) : Numerics.std s i ≤ t ∧ LC s t = LC s (t - Numerics.std s i) + ee i := by
      obtain ⟨k, a, b⟩ := S.nb t (i, false) h
      --> k : ℕ;  a : k < vol s;  b : LC s k = LC s t + dv (i, false)
      have := (lc_adj a l (i := i) (by simp [b])).1
      --> this : t = k + Numerics.std s ↑i
      simp [show t - Numerics.std s i = k by omega, b]; /-> ⊢ Numerics.std s ↑i ≤ t -/ omega
    --> ⊢ … = … * (kM p (H t σ (B✝ (u + 1) % 2)) (ZMod.val c) * kM p (H t σ (min (Numerics.std s 2) (B✝ (u + 1) / 2))) (ZMod.val c) * …)
    rw [PK, ← prod_sdiff (s₁ := eds (rX (LC s)) (range t)) (by clear * -; grind), mul_comm]
    --> ⊢ (∏ x ∈ eds (rX (LC s)) (range t), KC p (update σ t c x.1) (update σ t c x.2)) * ∏ x ∈ eds (rX (LC s)) (insert t (range t)) \ eds (rX (LC s)) (range t), KC p (update σ t c x.1) (update σ t c x.2) = …
    refine congrArg₂ _ (prod_congr rfl (by clear * -; grind)) (.symm ?_)
    --> ⊢ … * … = ∏ x ∈ eds (rX (LC s)) (insert t (range t)) \ eds (rX (LC s)) (range t), KC p (update σ t c x.1) (update σ t c x.2)
    trans ∏ i : Fin 3, if lc s t i = 0 then 1 else kM p (H t σ (Numerics.std s i)) c.val
    --> ⊢ … = ∏ i, if lc s t ↑i = 0 then 1 else kM p (H t σ (Numerics.std s ↑i)) (ZMod.val c)
    · have a := eB t l; rw [show vol s - t = u + 1 by omega] at a
      --> a : B✝ (u + 1) = min 1 (lc s t 0) + 2 * (min 1 (lc s t 1) * SD s 0)
      have this (i j) (h : j = if lc s t i = 0 then 0 else Numerics.std s i) : kM p (H t σ j) c.val = if lc s t i = 0 then 1 else kM p (H t σ (Numerics.std s i)) c.val := by subst h; /-> ⊢ kM p (H t σ (if lc s t i = 0 then 0 else Numerics.std s i)) (ZMod.val c) = … -/ split_ifs <;> rfl
      rw [Fin.prod_univ_three, this 0 (_ % 2) (by simp [Numerics.std]; omg), this 1 (min ..) (by have := S.le 1; have b : Numerics.std s 1 = SD s 0 := rfl; rw [a]; /-> this : Numerics.std s 1 - 1 < Numerics.std s 2  ⊢ min (Numerics.std s 2) ((min 1 (lc s t 0) + 2 * (min 1 (lc s t 1) * SD s 0)) / 2) = if lc s t 1 = 0 then 0 else Numerics.std s 1 -/ cases lc s t 1 <;> simp <;> omega)]
      --> ⊢ ((if lc s t 0 = 0 then 1 else kM p (H t σ (Numerics.std s 0)) (ZMod.val c)) * if lc s t 1 = 0 then 1 else kM p (H t σ (Numerics.std s 1)) (ZMod.val c)) * … = ((if lc s t ↑0 = 0 then 1 else kM p (H t σ (Numerics.std s ↑0)) (ZMod.val c)) * if lc s t ↑1 = 0 then 1 else kM p (H t σ (Numerics.std s ↑1)) (ZMod.val c)) * if lc s t ↑2 = 0 then 1 else kM p (H t σ (Numerics.std s ↑2)) (ZMod.val c)
      exact congrArg _ (ite_eq_right_iff.2 fun h => by simp [(lc_sum l).1, (z 2).ne'] at h; simp [H, h.not_ge, kM]).symm
    --> ⊢ (∏ i, if lc s t ↑i = 0 then 1 else kM p (H t σ (Numerics.std s ↑i)) (ZMod.val c)) = …
    rw [prod_ite, prod_const_one, one_mul]
    --> ⊢ ∏ x with ¬lc s t ↑x = 0, kM p (H t σ (Numerics.std s ↑x)) (ZMod.val c) = …
    refine prod_bij (fun i _ => (t - Numerics.std s i, t)) ?_ ?_ ?_ ?_ <;> simp [mem_eds, rX, adj]
    --> ⊢ ∀ (a : Fin 3), ¬lc s t ↑a = 0 → (t - Numerics.std s ↑a = t ∨ 0 < t ∧ 0 < Numerics.std s ↑a) ∧ ∃ i, LC s t = LC s (t - Numerics.std s ↑a) + ee i
    · exact fun i h => ⟨by omega, i, (B i h).2⟩
    --> ⊢ ∀ (a₁ : Fin 3), ¬lc s t ↑a₁ = 0 → ∀ (a₂ : Fin 3), ¬lc s t ↑a₂ = 0 → t - Numerics.std s ↑a₁ = t - Numerics.std s ↑a₂ → a₁ = a₂
    · exact fun i a j b e => ee_inj (add_left_cancel ((B i a).2.symm.trans (e ▸ (B j b).2)))
    --> ⊢ ∀ (a b : ℕ), a = t ∨ a < t → b = t ∨ b < t → ∀ (x : Fin 3), LC s b = LC s a + ee x → (a < t → b < t → ∀ (x : Fin 3), ¬LC s b = LC s a + ee x) → ∃ a_4, ¬lc s t ↑a_4 = 0 ∧ t - Numerics.std s ↑a_4 = a ∧ t = b
    · intro a b u v i e h; have := A a b (by omega) (by omega) i e; use i; clear * - this e h u v; /-> a b : ℕ;  u : a = t ∨ a < t;  v : b = t ∨ b < t;  i : Fin 3;  e : LC s b = LC s a + ee i;  h : a < t → b < t → ∀ (x : Fin 3), ¬LC s b = LC s a + ee x;  this : b = a + Numerics.std s ↑i ∧ lc s b ↑i = lc s a ↑i + 1  ⊢ ¬lc s t ↑i = 0 ∧ t - Numerics.std s ↑i = a ∧ t = b -/ grind
    --> ⊢ ∀ (a : Fin 3), ¬lc s t ↑a = 0 → kM p (H t σ (Numerics.std s ↑a)) (ZMod.val c) = KC p (update σ t c (t - Numerics.std s ↑a)) c
    intro i h; have := z i; have := (B i h).1
    --> i : Fin 3;  h : ¬lc s t ↑i = 0;  this✝ : 0 < Numerics.std s ↑i;  this : Numerics.std s ↑i ≤ t
    --> ⊢ kM p (H t σ (Numerics.std s ↑i)) (ZMod.val c) = KC p (update σ t c (t - Numerics.std s ↑i)) c
    simp (disch := omega) only [H, KC_eq, if_pos, update_of_ne, Nat.sub_add_cancel]
lemma mh_ok (x y : ℕ) : |(mh x y : ℝ) - x * y / 2 ^ 62| ≤ 1.1 := by
  obtain ⟨a, b, u, v⟩ : ∃ a b, x / 2147483648 = a ∧ x % 2147483648 = b := by simp
  obtain ⟨c, d, w, z⟩ : ∃ a b, y / 2147483648 = a ∧ y % 2147483648 = b := by simp
  have e := congr($(x.div_add_mod 2147483648) * $(y.div_add_mod 2147483648)); have m := mh.eq_1 x y; rw [u, v, w, z] at e m
  --> e : (2147483648 * a + b) * (2147483648 * c + d) = x * y
  --> m : mh x y = a * c + (a * d / 2 + b * c / 2) / 1073741824 + 1
  have l : b * d < 2 ^ 31 * 2 ^ 31 := Nat.mul_lt_mul'' (by omega) (by omega)
  have : 2 ^ 31 * mh x y ≤ 2 ^ 31 * (a * c + 1) + a * d + b * c ∧ 2 ^ 31 * (a * c) + a * d + b * c ≤ 2 ^ 31 * mh x y := by clear * - m; omega
  rify at this l e; rw [abs_le]; /-> this : 2 ^ 31 * ↑(mh x y) ≤ 2 ^ 31 * (↑a * ↑c + 1) + ↑a * ↑d + ↑b * ↑c ∧ 2 ^ 31 * (↑a * ↑c) + ↑a * ↑d + ↑b * ↑c ≤ 2 ^ 31 * ↑(mh x y);  l : ↑b * ↑d < 2 ^ 31 * 2 ^ 31;  e : (2147483648 * ↑a + ↑b) * (2147483648 * ↑c + ↑d) = ↑x * ↑y  ⊢ -1.1 ≤ ↑(mh x y) - ↑x * ↑y / 2 ^ 62 ∧ ↑(mh x y) - ↑x * ↑y / 2 ^ 62 ≤ 1.1 -/ constructor <;> linarith [show (0 : ℝ) ≤ b * d by positivity]
def lab (g i : ℕ) : ℕ := if h : dep (TN g) ≠ 0 ∧ pa (TN g) < g then if i = dep (TN g) then la (TN g) else lab (pa (TN g)) i else 31
decreasing_by exact h.2
def Vn (p g : ℕ) : Prop := g < LV 1 13 ∧ pha (TN g) = p
lemma kM_min {a k c} (h : a < k ∨ a = 31) (l : p ≤ k) : kM p a (min c k) = kM p a c ∧ muM p (min c k) = muM p c := by
  by_cases z : p = 0 <;> by_cases e : a = 31 <;> simp (disch := omega) only [kM, muM, gM, z, e, if_true, if_false, ite_self, true_and,
    show p ≠ 0 → (min c k = 0 ↔ c = 0) by omega, show a ≠ 31 → (a = min c k ↔ a = c) by omega]
variable [Hyp] [p2 : Fact (p < 2)]
lemma Mp_rep : ∃ κ, Rep (Mp p) (muC p) (KC p) κ := by
  have := p2.1; interval_cases p; /-> p2 : Fact (0 < 2);  this : 0 < 2  ⊢ ∃ κ, Rep (Mp 0) (muC 0) (KC 0) κ -/ exact ⟨_, Mp0 ▸ dis_rep yr.pos.1 yr.pos.2.1⟩
  --> p2 : Fact (1 < 2);  this : 1 < 2  ⊢ ∃ κ, Rep (Mp 1) (muC 1) (KC 1) κ
  rw [show muC 1 = ordmu yy rr from funext fun a => if_congr (ZMod.val_eq_zero a) rfl rfl]; /-> ⊢ ∃ κ, Rep (Mp 1) (ordmu yy rr) (KC 1) κ -/ exact ⟨_, yr.rep⟩
variable {g c : ℕ}
lemma Vn.ok (h : Vn p g) : let w := TN g; LV p 0 ≤ g ∧ g < LV p (dep w + 1) ∧ (dep w ≠ 0 → Vn p (pa w) ∧ pa w < g ∧ dep (TN (pa w)) + 1 = dep w ∧ la w ≤ nl (TN (pa w)) ∧ FC (pa w) + la w = g) ∧
    p ≤ nl w ∧ nl w ≤ dep w + p ∧ ∀ i, (i < 4 → lb w i = lab g i) ∧ if 0 < i ∧ i ≤ dep w then lab g i < nl w else lab g i = 31 := by
  induction g using Nat.strong_induction_on with | _ g ih
  --> ih : ∀ m < g, Vn p m → let w := TN m; LV p 0 ≤ m ∧ m < LV p (dep w + 1) ∧ (dep w ≠ 0 → Vn p (pa w) ∧ pa w < m ∧ dep (TN (pa w)) + 1 = dep w ∧ la w ≤ nl (TN (pa w)) ∧ FC (pa w) + la w = m) ∧ p ≤ nl w ∧ nl w ≤ dep w + p ∧ ∀ (i : ℕ), (i < 4 → lb w i = lab m i) ∧ if 0 < i ∧ i ≤ dep w then lab m i < nl w else lab m i = 31
  have := (f_lab g h.1).1; simp only [ok1, ite_eq_left_iff, zero_ne_one, imp_false, not_not, h.2] at this
  --> this : LV p 0 ≤ g ∧ g < LV p (dep (TN g) + 1) ∧ (if dep (TN g) = 0 then nl (TN g) = p else pa (TN g) < g ∧ pha (TN (pa (TN g))) = p ∧ dep (TN (pa (TN g))) + 1 = dep (TN g) ∧ la (TN g) ≤ nl (TN (pa (TN g))) ∧ nl (TN g) = max (nl (TN (pa (TN g)))) (la (TN g) + 1) ∧ FC (pa (TN g)) + la (TN g) = g) ∧ ∀ i < 3, lb (TN g) (i + 1) = if dep (TN g) = 0 then 31 else if i + 1 = dep (TN g) then la (TN g) else lb (TN (pa (TN g))) (i + 1)
  obtain ⟨a, b, c, d⟩ := this; have l := h.1
  --> a : LV p 0 ≤ g;  b : g < LV p (dep (TN g) + 1)
  --> c : if dep (TN g) = 0 then nl (TN g) = p else pa (TN g) < g ∧ pha (TN (pa (TN g))) = p ∧ dep (TN (pa (TN g))) + 1 = dep (TN g) ∧ la (TN g) ≤ nl (TN (pa (TN g))) ∧ nl (TN g) = max (nl (TN (pa (TN g)))) (la (TN g) + 1) ∧ FC (pa (TN g)) + la (TN g) = g
  --> d : ∀ i < 3, lb (TN g) (i + 1) = if dep (TN g) = 0 then 31 else if i + 1 = dep (TN g) then la (TN g) else lb (TN (pa (TN g))) (i + 1)
  --> l : g < LV 1 13
  replace d (i) (l : i < 4) : lb (TN g) i = if dep (TN g) = 0 then 31 else if i = dep (TN g) then la (TN g) else lb (TN (pa (TN g))) i := by
    cases i; simp [lb]; omg; /-> l : n✝ + 1 < 4  ⊢ lb (TN g) (n✝ + 1) = if dep (TN g) = 0 then 31 else if n✝ + 1 = dep (TN g) then la (TN g) else lb (TN (pa (TN g))) (n✝ + 1) -/ exact d _ (by omega)
  split_ifs at c with z; simp +contextual only [d, a, b, lab.eq_1 g]; /-> z : dep (TN g) = 0;  c : nl (TN g) = p  ⊢ (long) -/ simp [z, c, pos_iff_ne_zero]
  --> z : ¬dep (TN g) = 0
  --> c : pa (TN g) < g ∧ pha (TN (pa (TN g))) = p ∧ dep (TN (pa (TN g))) + 1 = dep (TN g) ∧ la (TN g) ≤ nl (TN (pa (TN g))) ∧ nl (TN g) = max (nl (TN (pa (TN g)))) (la (TN g) + 1) ∧ FC (pa (TN g)) + la (TN g) = g
  have v : Vn p (pa (TN g)) := ⟨by omega, c.2.1⟩; obtain ⟨-, -, -, _, _, k⟩ := ih _ c.1 v
  --> left✝¹ : p ≤ nl (TN (pa (TN g)));  left✝ : nl (TN (pa (TN g))) ≤ dep (TN (pa (TN g))) + p
  --> k : ∀ (i : ℕ), (i < 4 → lb (TN (pa (TN g))) i = lab (pa (TN g)) i) ∧ if 0 < i ∧ i ≤ dep (TN (pa (TN g))) then lab (pa (TN g)) i < nl (TN (pa (TN g))) else lab (pa (TN g)) i = 31
  exact ⟨a, b, fun _ => ⟨v, by omega⟩, by omega, by omega, fun i => by have k := k i; have d := d i; rw [lab]; clear * - k d c z; grind⟩
lemma Vn.nx (h : Vn p g) (l : dep (TN g) < 12) (u : c ≤ nl (TN g)) : let x := NX (FC g + c)
    Vn p x ∧ g < x ∧ dep (TN x) = dep (TN g) + 1 ∧ ∀ i, lab x i = rot p c (cns c (lab g) i) := by
  induction g using Nat.strong_induction_on generalizing c with | _ g ih
  --> ih : ∀ m < g, ∀ {c : ℕ}, Vn p m → dep (TN m) < 12 → c ≤ nl (TN m) → let x := NX (FC m + c); Vn p x ∧ m < x ∧ dep (TN x) = dep (TN m) + 1 ∧ ∀ (i : ℕ), lab x i = rot p c (cns c (lab m) i)
  have := (f_lab g h.1).2.resolve_left l.ne c (by omega); simp only [ok2, ite_eq_left_iff, zero_ne_one, imp_false, not_not, h.2] at this
  --> this : g < NX (FC g + c) ∧ NX (FC g + c) < LV 1 13 ∧ pha (TN (NX (FC g + c))) = p ∧ dep (TN (NX (FC g + c))) = dep (TN g) + 1 ∧ la (TN (NX (FC g + c))) = rot p c (if dep (TN g) = 0 then c else la (TN g)) ∧ (dep (TN g) = 0 ∨ pa (TN (NX (FC g + c))) = NX (sib (TN g) c))
  dsimp only; generalize NX (FC g + c) = x at this; obtain ⟨a, b, k, d, e, f⟩ := this
  --> x : ℕ;  a : g < x;  b : x < LV 1 13;  k : pha (TN x) = p;  d : dep (TN x) = dep (TN g) + 1
  --> e : la (TN x) = rot p c (if dep (TN g) = 0 then c else la (TN g))
  --> f : dep (TN g) = 0 ∨ pa (TN x) = NX (sib (TN g) c)
  --> ⊢ Vn p x ∧ g < x ∧ dep (TN x) = dep (TN g) + 1 ∧ ∀ (i : ℕ), lab x i = rot p c (cns c (lab g) i)
  obtain ⟨-, -, h, _, _, -⟩ := h.ok; obtain ⟨-, q, r, -⟩ := (Vn.ok ⟨b, k⟩).2.2.1 (by omega); have := p2.1
  --> h : dep (TN g) ≠ 0 → Vn p (pa (TN g)) ∧ pa (TN g) < g ∧ dep (TN (pa (TN g))) + 1 = dep (TN g) ∧ la (TN g) ≤ nl (TN (pa (TN g))) ∧ FC (pa (TN g)) + la (TN g) = g
  --> left✝¹ : p ≤ nl (TN g);  left✝ : nl (TN g) ≤ dep (TN g) + p;  q : pa (TN x) < x
  --> r : dep (TN (pa (TN x))) + 1 = dep (TN x);  this : p < 2
  refine ⟨⟨b, k⟩, a, d, fun i => ?_⟩; rw [lab, dif_pos (by omega), e, d, cns, lab.eq_1 g]
  --> i : ℕ
  --> ⊢ (if i = dep (TN g) + 1 then rot p c (if dep (TN g) = 0 then c else la (TN g)) else lab (pa (TN x)) i) = rot p c (if i = 0 then 31 else if i = 1 then c else if h : dep (TN g) ≠ 0 ∧ pa (TN g) < g then if i - 1 = dep (TN g) then la (TN g) else lab (pa (TN g)) (i - 1) else 31)
  by_cases z : dep (TN g) = 0; rw [lab, dif_neg (by omega)]; clear ih h f e; /-> h : Vn p g;  z : dep (TN g) = 0  ⊢ (if i = dep (TN g) + 1 then … else 31) = … -/ grind [rot]
  --> z : ¬dep (TN g) = 0
  obtain ⟨v, m, _, -⟩ := h z; obtain ⟨-, -, -, _, -, k⟩ := v.ok; replace k := (k (i - 1)).2
  --> v : Vn p (pa (TN g));  m : pa (TN g) < g;  left✝¹ : dep (TN (pa (TN g))) + 1 = dep (TN g)
  --> left✝ : p ≤ nl (TN (pa (TN g)))
  --> k : if 0 < i - 1 ∧ i - 1 ≤ dep (TN (pa (TN g))) then lab (pa (TN g)) (i - 1) < nl (TN (pa (TN g))) else lab (pa (TN g)) (i - 1) = 31
  rw [f.resolve_left z, sib, (ih _ m v (by omega) (min_le_right ..)).2.2.2, cns]; clear ih h f e; /-> h : Vn p g  ⊢ (if i = dep (TN g) + 1 then … else rot p (min c (nl (TN (pa (TN g))))) (if i = 0 then 31 else if i = 1 then min c (nl (TN (pa (TN g)))) else lab (pa (TN g)) (i - 1))) = … -/ grind (splits := 40) [rot]
lemma wf_ok {a b k y : ℕ} (h : (a < k ∨ a = 31) ∧ (b < k ∨ b = 31) ∧ p ≤ k ∧ k < 16 ∧ c ≤ k) (l : y ≤ 12 * 2 ^ 60) :
    |mh (WF (wx p a b + (16 * k + c))) y - wf p a b k c * y| ≤ 3 ∧ (k ≠ 13 ∨ |wf p a b k c| ≤ 0.715) := by
  obtain _ | _ | _ | w := f_WF p p2.1 a (by omega) b (by omega) k (by omega) c (by omega); omega; omega; /-> h✝ : b = k -/ omega
  --> w : |↑(WF (wx p a b + (16 * k + c))) - 4611686018427387904 * wf p a b k c| ≤ 0.501 ∧ (k ≠ 13 ∨ |wf p a b k c| ≤ 0.715)
  refine w.imp_left fun a => ?_; clear * - a l; generalize WF _ = x at *
  --> x : ℕ;  a : |↑x - 4611686018427387904 * wf p a✝ b k c| ≤ 0.501
  --> ⊢ |↑(mh x y) - wf p a✝ b k c * ↑y| ≤ 3
  have := abs_le.1 (mh_ok x y); rw [abs_le] at *; rify at l a; /-> a : -0.501 ≤ ↑x - 4611686018427387904 * wf p a✝ b k c ∧ ↑x - 4611686018427387904 * wf p a✝ b k c ≤ 0.501;  this : -1.1 ≤ ↑(mh x y) - ↑x * ↑y / 2 ^ 62 ∧ ↑(mh x y) - ↑x * ↑y / 2 ^ 62 ≤ 1.1;  l : ↑y ≤ 12 * 2 ^ 60  ⊢ -3 ≤ ↑(mh x y) - wf p a✝ b k c * ↑y ∧ ↑(mh x y) - wf p a✝ b k c * ↑y ≤ 3 -/ constructor <;> nlinarith [y.cast_nonneg (α := ℝ)]
def Rg (p s : ℕ) (T : N2) : Prop := ∀ r < vol s - std s 2 + 1, ∀ x < LV p (std s 2 + 1) - 1 + 1 - LV p 0, sc p s / 16 * 15 ≤ T r x ∧ T r x ≤ 12 * 2 ^ 60
lemma flm_ok (S : Shp s) (s4 : SD s 0 < 4) {W} (eW : std s 2 = W) (R : Rg p s (flm.T p s W (LV p (W + 1) - 1))) (u r) (v : Vn p g) (h : dep (TN g) ≤ W ∧ u + dep (TN g) = r + W ∧ r ≤ vol s - W) :
    let T : ℝ := flm.T p s W (LV p (W + 1) - 1) r (LV p (W + 1) - 1 - g); |T - sc p s * ZZ p W (BK s) u (lab g)| ≤ u * (159 / sc p s) * T := by
  have W1 := S.2.1; have W0 := S.std 2; have W2 : SD s 0 - 1 < _ := S.le 1; have := S.1; have := p2.1; rw [Rg] at R; rw [eW] at W0 W1 W2 R
  --> R : ∀ r < vol s - W + 1, ∀ x < LV p (W + 1) - 1 + 1 - LV p 0, sc p s / 16 * 15 ≤ flm.T p s W (LV p (W + 1) - 1) r x ∧ flm.T p s W (LV p (W + 1) - 1) r x ≤ 12 * 2 ^ 60
  --> W1 : W < 13;  W0 : 0 < W;  W2 : SD s 0 - 1 < W;  this✝ : vol s < 64;  this : p < 2
  have L {g} (v : Vn p g) (l : dep (TN g) ≤ W) := Nat.le_sub_one_of_lt (v.ok.2.1.trans_le ((f_lab0 p p2.1).2.2.2 W W1 _ (by omega)))
  --> L : ∀ {g : ℕ}, Vn p g → dep (TN g) ≤ W → g ≤ LV p (W + 1) - 1
  generalize LV p (W + 1) - 1 = N at *
  --> N : ℕ
  --> R : ∀ r < vol s - W + 1, ∀ x < N + 1 - LV p 0, sc p s / 16 * 15 ≤ flm.T p s W N r x ∧ flm.T p s W N r x ≤ 12 * 2 ^ 60
  --> L : ∀ {g : ℕ}, Vn p g → dep (TN g) ≤ W → g ≤ N
  --> ⊢ let T := ↑(flm.T p s W N r (N - g)); |T - ↑(sc p s) * ZZ p W (BK s) u (lab g)| ≤ ↑u * (159 / ↑(sc p s)) * T
  replace R {r g} (v : Vn p g) (l : dep (TN g) ≤ W ∧ r ≤ vol s - W) := R r (by omega) (N - g) (by have := L v l.1; have := v.ok.1; /-> v✝ : Vn p g✝;  h : dep (TN g✝) ≤ W ∧ u + dep (TN g✝) = r✝ + W ∧ r✝ ≤ vol s - W;  l : dep (TN g) ≤ W ∧ r ≤ vol s - W;  this✝ : g ≤ N;  this : LV p 0 ≤ g  ⊢ N - g < N + 1 - LV p 0 -/ omega)
  --> R : ∀ {r g : ℕ}, Vn p g → dep (TN g) ≤ W ∧ r ≤ vol s - W → sc p s / 16 * 15 ≤ flm.T p s W N r (N - g) ∧ flm.T p s W N r (N - g) ≤ 12 * 2 ^ 60
  have E := flm.T.eq_def p s W N; generalize flm.T p s W N = T at *
  --> T : ℕ → ℕ → ℕ
  --> R : ∀ {r g : ℕ}, Vn p g → dep (TN g) ≤ W ∧ r ≤ vol s - W → sc p s / 16 * 15 ≤ T r (N - g) ∧ T r (N - g) ≤ 12 * 2 ^ 60
  --> ⊢ let T := ↑(T r (N - g)); |T - ↑(sc p s) * ZZ p W (BK s) u (lab g)| ≤ ↑u * (159 / ↑(sc p s)) * T
  induction u generalizing r g with
  --> h : dep (TN g) ≤ W ∧ 0 + dep (TN g) = r + W ∧ r ≤ vol s - W
  --> ⊢ let T := ↑(T r (N - g)); |T - ↑(sc p s) * ZZ p W (BK s) 0 (lab g)| ≤ ↑0 * (159 / ↑(sc p s)) * T
  | zero => rw [E]; simp [Nat.sub_sub_self (L v h.1), show r = 0 ∧ dep (TN g) = W by omega, ZZ]
  | succ u ih =>
    --> ih : ∀ {g : ℕ} (r : ℕ), Vn p g → dep (TN g) ≤ W ∧ u + dep (TN g) = r + W ∧ r ≤ vol s - W → let T := ↑(T r (N - g)); |T - ↑(sc p s) * ZZ p W (BK s) u (lab g)| ≤ ↑u * (159 / ↑(sc p s)) * T
    --> h : dep (TN g) ≤ W ∧ u + 1 + dep (TN g) = r + W ∧ r ≤ vol s - W
    --> ⊢ let T := ↑(T r (N - g)); |T - ↑(sc p s) * ZZ p W (BK s) (u + 1) (lab g)| ≤ ↑(u + 1) * (159 / ↑(sc p s)) * T
    have B : BK s (u + 1) / 2 ≤ SD s 0 := by rw [BK]; /-> ⊢ (min 1 (lc s (vol s - (u + 1)) 0) + 2 * (min 1 (lc s (vol s - (u + 1)) 1) * SD s 0)) / 2 ≤ SD s 0 -/ cases lc s _ 1 <;> simp <;> omega
    simp only [ZZ, min_eq_right (B.trans (Nat.le_of_pred_lt W2))]
    --> ⊢ |↑(T r (N - g)) - ↑(sc p s) * ∑ x ∈ range 30, w3 p (lab g (BK s (u + 1) % 2)) (lab g (BK s (u + 1) / 2)) x * kM p (lab g W) x * ZZ p W (BK s) u (cns x (lab g))| ≤ ↑(u + 1) * (159 / ↑(sc p s)) * ↑(T r (N - g))
    have B' : BK s (u + 1) % 2 ≠ W ∧ BK s (u + 1) / 2 ≠ W := by
      rw [BK, ← eW]; have := all3.1 (S.lt (vol s - (u + 1))); simp [std] at this ⊢; obtain e | e := (lc s (vol s - (u + 1)) 1).eq_zero_or_pos
      --> this : (lc s (vol s - (u + 1)) 0 < SD s 0 ∧ SD s 0 < 17) ∧ (lc s (vol s - (u + 1)) 1 < SD s 1 ∧ SD s 1 < 17) ∧ lc s (vol s - (u + 1)) 2 < SD s 2 ∧ SD s 2 < 17
      --> e : lc s (vol s - (u + 1)) 1 = 0
      --> ⊢ ¬min 1 (lc s (vol s - (u + 1)) 0) % 2 = SD s 0 * SD s 1 ∧ ¬(min 1 (lc s (vol s - (u + 1)) 0) + 2 * (min 1 (lc s (vol s - (u + 1)) 1) * SD s 0)) / 2 = SD s 0 * SD s 1
      · have := Nat.le_mul_of_pos_right (SD s 0) this.2.1.1.pos; simp only [e, Nat.min_zero]; /-> this : SD s 0 ≤ SD s 0 * SD s 1  ⊢ … ∧ ¬(min 1 (lc s (vol s - (u + 1)) 0) + 2 * (0 * SD s 0)) / 2 = SD s 0 * SD s 1 -/ omega
      --> this : (lc s (vol s - (u + 1)) 0 < SD s 0 ∧ SD s 0 < 17) ∧ (lc s (vol s - (u + 1)) 1 < SD s 1 ∧ SD s 1 < 17) ∧ lc s (vol s - (u + 1)) 2 < SD s 2 ∧ SD s 2 < 17
      --> e : lc s (vol s - (u + 1)) 1 > 0
      --> ⊢ ¬min 1 (lc s (vol s - (u + 1)) 0) % 2 = SD s 0 * SD s 1 ∧ ¬(min 1 (lc s (vol s - (u + 1)) 0) + 2 * (min 1 (lc s (vol s - (u + 1)) 1) * SD s 0)) / 2 = SD s 0 * SD s 1
      have := Nat.mul_le_mul_left (SD s 0) (show 2 ≤ SD s 1 by omega); rw [min_eq_left (Nat.one_le_of_lt e)]; /-> this : SD s 0 * 2 ≤ SD s 0 * SD s 1  ⊢ … ∧ ¬(min 1 (lc s (vol s - (u + 1)) 0) + 2 * (1 * SD s 0)) / 2 = SD s 0 * SD s 1 -/ omega
    let w (g) := w3 p (lab g (BK s (u + 1) % 2)) (lab g (BK s (u + 1) / 2)); let X (r g c) := T r (N - NX (FC g + min c (nl (TN g))))
    have O {g} (v : Vn p g) (i) : lab g i < nl (TN g) ∨ lab g i = 31 := by have := (v.ok.2.2.2.2.2 i).2; revert this; /-> ⊢ (if 0 < i ∧ i ≤ dep (TN g) then lab g i < nl (TN g) else lab g i = 31) → lab g i < nl (TN g) ∨ lab g i = 31 -/ omg
    have A {r g} (v : Vn p g) (h : dep (TN g) < W ∧ r + W - dep (TN g) = u + 1 ∧ r ≤ vol s - W) : |T r (N - g) - ∑ c ∈ range 30, w g c * X r g c| ≤ 39 := by
      obtain ⟨-, -, -, a, b, k⟩ := v.ok
      --> a : p ≤ nl (TN g);  b : nl (TN g) ≤ dep (TN g) + p
      --> k : ∀ (i : ℕ), (i < 4 → lb (TN g) i = lab g i) ∧ if 0 < i ∧ i ≤ dep (TN g) then lab g i < nl (TN g) else lab g i = 31
      have this (f : ℕ → ℝ) : ∑ c ∈ range 30, f (min c (nl (TN g))) = ∑ c ∈ range (nl (TN g) + 1), (if c < nl (TN g) then 1 else 30 - nl (TN g) : ℕ) * f c := by
        rw [← Nat.add_sub_cancel' (show nl (TN g) ≤ 30 by omega), sum_range_add, sum_range_succ]; /-> ⊢ ∑ x ∈ range (nl (TN g)), f (min x (nl (TN g))) + ∑ x ∈ range (30 - nl (TN g)), f (min (nl (TN g) + x) (nl (TN g))) = ∑ x ∈ range (nl (TN g)), ↑(if x < nl (TN g) then 1 else nl (TN g) + (30 - nl (TN g)) - nl (TN g)) * f x + ↑(if nl (TN g) < nl (TN g) then 1 else nl (TN g) + (30 - nl (TN g)) - nl (TN g)) * f (nl (TN g)) -/ simp [sum_range]
      replace this := this fun c => w g c * T r (N - NX (FC g + c)); simp only [w, w3, kM_min (O v _) a, kM_min (.inr rfl) a] at this
      --> this : ∑ x ∈ range 30, muM p x * (kM p (lab g (BK s (u + 1) % 2)) x * kM p (lab g (BK s (u + 1) / 2)) x) * ↑(T r (N - NX (FC g + min x (nl (TN g))))) = ∑ x ∈ range (nl (TN g) + 1), ↑(if x < nl (TN g) then 1 else 30 - nl (TN g)) * (muM p x * (kM p (lab g (BK s (u + 1) % 2)) x * kM p (lab g (BK s (u + 1) / 2)) x) * ↑(T r (N - NX (FC g + x))))
      rw [E]; simp only [w, X, w3, this, Nat.sub_sub_self (L v h.1.le), h, if_true]; rw [(k _).1 (by omega), (k _).1 (by omega), Nat.cast_sum, ← sum_sub_distrib]
      --> ⊢ |∑ x ∈ range (nl (TN g) + 1), (↑(mh (WF (wx p (lab g (BK s (u + 1) % 2)) (lab g (BK s (u + 1) / 2)) + (16 * nl (TN g) + x))) (if N - NX (FC g + x) < N - g then T r (N - NX (FC g + x)) else 0)) - ↑(if x < nl (TN g) then 1 else 30 - nl (TN g)) * (muM p x * (kM p (lab g (BK s (u + 1) % 2)) x * kM p (lab g (BK s (u + 1) / 2)) x) * ↑(T r (N - NX (FC g + x)))))| ≤ 39
      refine (abs_sum_le_sum_abs ..).trans ((sum_le_card_nsmul _ _ 3 fun c l => ?_).trans (by simp; norm_cast; omega)); rw [mem_range_succ_iff] at l
      --> c : ℕ;  l : c ≤ nl (TN g)
      --> ⊢ |↑(mh (WF (… + (16 * nl (TN g) + c))) (if N - NX (FC g + c) < N - g then T r (N - NX (FC g + c)) else 0)) - ↑(if c < nl (TN g) then 1 else 30 - nl (TN g)) * (muM p c * (kM p (lab g (BK s (u + 1) % 2)) c * kM p (lab g (BK s (u + 1) / 2)) c) * ↑(T r (N - NX (FC g + c))))| ≤ 3
      obtain ⟨x, _, _, -⟩ := v.nx (by omega) l; rw [if_pos (by have := L x (by omega); omega), ← mul_assoc]
      --> x : Vn p (NX (FC g + c));  left✝¹ : g < NX (FC g + c)
      --> left✝ : dep (TN (NX (FC g + c))) = dep (TN g) + 1
      --> ⊢ |↑(mh … (T r (N - NX (FC g + c)))) - … * (muM p c * …) * ↑(T r (N - NX (FC g + c)))| ≤ 3
      simpa only [wf, w3, if_pos (show nl (TN g) < 13 by omega)] using (wf_ok (c := c) ⟨O v _, O v _, a, by omega⟩ (R (r := r) x (by omega)).2).1
    obtain ⟨r', g', v', h', e, b⟩ : ∃ r' g', Vn p g' ∧ (dep (TN g') < W ∧ r' + W - dep (TN g') = u + 1 ∧ r' ≤ vol s - W) ∧ (∀ i < W, lab g i = lab g' i) ∧
        |T r (N - g) - ∑ c ∈ range 30, w g c * kM p (lab g W) c * X r' g' c| ≤ 148 := by
      obtain ⟨-, -, q, -, _, k⟩ := v.ok; obtain l | l := h.1.lt_or_eq
      --> q : dep (TN g) ≠ 0 → Vn p (pa (TN g)) ∧ pa (TN g) < g ∧ dep (TN (pa (TN g))) + 1 = dep (TN g) ∧ la (TN g) ≤ nl (TN (pa (TN g))) ∧ FC (pa (TN g)) + la (TN g) = g
      --> left✝ : nl (TN g) ≤ dep (TN g) + p
      --> k : ∀ (i : ℕ), (i < 4 → lb (TN g) i = lab g i) ∧ if 0 < i ∧ i ≤ dep (TN g) then lab g i < nl (TN g) else lab g i = 31
      --> l : dep (TN g) < W
      · refine ⟨r, g, v, by omega, by simp, ?_⟩; simp only [(if_neg (by omega)).mp (k W).2, kM, if_true, mul_one]; /-> ⊢ |↑(T r (N - g)) - ∑ x ∈ range 30, w g x * ↑(X r g x)| ≤ 148 -/ linarith [A (r := r) v (by omega)]
      --> q : dep (TN g) ≠ 0 → Vn p (pa (TN g)) ∧ pa (TN g) < g ∧ dep (TN (pa (TN g))) + 1 = dep (TN g) ∧ la (TN g) ≤ nl (TN (pa (TN g))) ∧ FC (pa (TN g)) + la (TN g) = g
      --> left✝ : nl (TN g) ≤ dep (TN g) + p
      --> k : ∀ (i : ℕ), (i < 4 → lb (TN g) i = lab g i) ∧ if 0 < i ∧ i ≤ dep (TN g) then lab g i < nl (TN g) else lab g i = 31
      --> l : dep (TN g) = W
      obtain ⟨x, a, b, c, d⟩ := q (by omega); have e (i) := (lab.eq_1 g i).trans (dif_pos (by omega)); rw [l] at e
      --> x : Vn p (pa (TN g));  a : pa (TN g) < g;  b : dep (TN (pa (TN g))) + 1 = dep (TN g)
      --> c : la (TN g) ≤ nl (TN (pa (TN g)));  d : FC (pa (TN g)) + la (TN g) = g
      --> e : ∀ (i : ℕ), lab g i = if i = W then la (TN g) else lab (pa (TN g)) i
      refine ⟨r - 1, _, x, by omega, fun i l => by simp [e, l.ne], ?_⟩
      --> ⊢ |↑(T r (N - g)) - ∑ c ∈ range 30, w g c * kM p (lab g W) c * ↑(X (r - 1) (pa (TN g)) c)| ≤ 148
      have A := A (r := r - 1) x (by omega); have := x.ok.2.2.2.2.1
      --> A : |↑(T (r - 1) (N - pa (TN g))) - ∑ c ∈ range 30, w (pa (TN g)) c * ↑(X (r - 1) (pa (TN g)) c)| ≤ 39
      --> this : nl (TN (pa (TN g))) ≤ dep (TN (pa (TN g))) + p
      have K (k y) (l : 13 ≤ k ∧ k < 16) := wf_ok (p := p) (a := lab g (BK s (u + 1) % 2)) (b := lab g (BK s (u + 1) / 2)) (k := k) (c := la (TN g)) (y := y) ⟨(O v _).imp_left (by omega), (O v _).imp_left (by omega), by omega⟩
      --> K : ∀ (k y : ℕ), 13 ≤ k ∧ k < 16 → y ≤ 12 * 2 ^ 60 → |↑(mh (WF (wx p (lab g (BK s (u + 1) % 2)) (lab g (BK s (u + 1) / 2)) + (16 * k + la (TN g)))) y) - wf p (lab g (BK s (u + 1) % 2)) (lab g (BK s (u + 1) / 2)) k (la (TN g)) * ↑y| ≤ 3 ∧ (k ≠ 13 ∨ |wf p (lab g (BK s (u + 1) % 2)) (lab g (BK s (u + 1) / 2)) k (la (TN g))| ≤ 0.715)
      have Q (c l) := have ⟨a, _, _, _⟩ := x.nx (c := c) (by omega) l; (R (r := r - 1) (g := NX (FC (pa (TN g)) + c)) a (by omega)).2
      --> Q : ∀ c ≤ nl (TN (pa (TN g))), T (r - 1) (N - NX (FC (pa (TN g)) + c)) ≤ 12 * 2 ^ 60
      obtain ⟨k1, k0⟩ := K 13 _ (by simp) (R (r := r - 1) x (by omega)).2; have k2 := (K 14 _ (by simp) (Q _ c)).1; have k3 := (K 15 _ (by simp) (Q 0 (by simp))).1
      --> k1 : |↑(mh (WF (wx p (lab g (BK s (u + 1) % 2)) (lab g (BK s (u + 1) / 2)) + (16 * 13 + la (TN g)))) (T (r - 1) (N - pa (TN g)))) - wf p (lab g (BK s (u + 1) % 2)) (lab g (BK s (u + 1) / 2)) 13 (la (TN g)) * ↑(T (r - 1) (N - pa (TN g)))| ≤ 3
      --> k0 : 13 ≠ 13 ∨ |wf p (lab g (BK s (u + 1) % 2)) (lab g (BK s (u + 1) / 2)) 13 (la (TN g))| ≤ 0.715
      --> k2 : |↑(mh (WF (wx p (lab g (BK s (u + 1) % 2)) (lab g (BK s (u + 1) / 2)) + (16 * 14 + la (TN g)))) (T (r - 1) (N - NX (FC (pa (TN g)) + la (TN g))))) - wf p (lab g (BK s (u + 1) % 2)) (lab g (BK s (u + 1) / 2)) 14 (la (TN g)) * ↑(T (r - 1) (N - NX (FC (pa (TN g)) + la (TN g))))| ≤ 3
      --> k3 : |↑(mh (WF (wx p (lab g (BK s (u + 1) % 2)) (lab g (BK s (u + 1) / 2)) + (16 * 15 + la (TN g)))) (T (r - 1) (N - NX (FC (pa (TN g)) + 0)))) - wf p (lab g (BK s (u + 1) % 2)) (lab g (BK s (u + 1) / 2)) 15 (la (TN g)) * ↑(T (r - 1) (N - NX (FC (pa (TN g)) + 0)))| ≤ 3
      replace A := (abs_mul ..).trans_le (mul_le_mul (k0.resolve_left (by simp)) A (by simp) (by positivity))
      --> A : |wf p (lab g (BK s (u + 1) % 2)) (lab g (BK s (u + 1) / 2)) 13 (la (TN g)) * (↑(T (r - 1) (N - pa (TN g))) - …)| ≤ 0.715 * 39
      rw [show w (pa (TN g)) = w g by simp only [w, e, B', if_false], mul_sub, mul_sum] at A
      --> A : |… * ↑(T (r - 1) (N - pa (TN g))) - ∑ i ∈ range 30, wf p (lab g (BK s (u + 1) % 2)) (lab g (BK s (u + 1) / 2)) 13 (la (TN g)) * (w g i * ↑(X (r - 1) (pa (TN g)) i))| ≤ 0.715 * 39
      have t := E r (N - g); simp only [Nat.sub_sub_self (L v h.1), show ¬dep (TN g) < W ∧ r ≠ 0 ∧ 0 < r ∧ r + W - dep (TN g) = u + 1 ∧ g - la (TN g) = FC (pa (TN g)) by omega, if_true, if_false, show ∀ i x y z, mh3 i x y z = 4 * (mh (WF (i + 208)) x + mh (WF (i + 224)) y - mh (WF (i + 240)) z) by simp only [mh3, mh, implies_true]] at t
      --> t : T r (N - g) = 4 * (mh (WF (wx p (lb (TN g) (BK s (u + 1) % 2)) (lb (TN g) (BK s (u + 1) / 2)) + la (TN g) + 208)) (T (r - 1) (N - pa (TN g))) + mh (WF (wx p (lb (TN g) (BK s (u + 1) % 2)) (lb (TN g) (BK s (u + 1) / 2)) + la (TN g) + 224)) (T (r - 1) (N - NX g)) - mh (WF (wx p (lb (TN g) (BK s (u + 1) % 2)) (lb (TN g) (BK s (u + 1) / 2)) + la (TN g) + 240)) (T (r - 1) (N - NX (FC (pa (TN g))))))
      rw [(k _).1 (by omega), (k _).1 (by omega)] at t; simp only [add_assoc, add_comm (la _), Nat.reduceMul, d, add_zero] at t k1 k2 k3
      --> k1 : |↑(mh (WF (… + (208 + la (TN g)))) (T (r - 1) (N - pa (TN g)))) - …| ≤ 3
      --> t : T r (N - g) = 4 * (mh (WF (wx p (lab g (BK s (u + 1) % 2)) (lab g (BK s (u + 1) / 2)) + (208 + la (TN g)))) (T (r - 1) (N - pa (TN g))) + mh (WF (wx p (lab g (BK s (u + 1) % 2)) (lab g (BK s (u + 1) / 2)) + (224 + la (TN g)))) (T (r - 1) (N - NX g)) - mh (WF (wx p (lab g (BK s (u + 1) % 2)) (lab g (BK s (u + 1) / 2)) + (240 + la (TN g)))) …)
      --> k2 : |↑(mh (WF (… + (224 + la (TN g)))) (T (r - 1) (N - NX g))) - … * ↑(T (r - 1) (N - NX g))| ≤ 3
      --> k3 : |↑(mh (WF (… + (240 + la (TN g)))) (T (r - 1) (N - NX (FC (pa (TN g)))))) - … * ↑(T (r - 1) (N - NX (FC (pa (TN g)))))| ≤ 3
      have z := (R (r := r) v (by omega)).1; rw [e, if_pos rfl]; simp only [w] at A ⊢
      --> z : sc p s / 16 * 15 ≤ T r (N - g)
      --> A : |… - ∑ x ∈ range 30, … * (w3 p (lab g (BK s (u + 1) % 2)) (lab g (BK s (u + 1) / 2)) x * ↑(X (r - 1) (pa (TN g)) x))| ≤ 0.715 * 39
      --> ⊢ |↑(T r (N - g)) - ∑ x ∈ range 30, w3 p (lab g (BK s (u + 1) % 2)) (lab g (BK s (u + 1) / 2)) x * kM p (la (TN g)) x * ↑(X (r - 1) (pa (TN g)) x)| ≤ 148
      generalize lab g (_ % 2) = a, lab g (_ / 2) = b at t k1 k2 k3 A ⊢
      --> a b : ℕ
      --> t : T r (N - g) = 4 * (mh (WF (wx p a b + (208 + la (TN g)))) (T (r - 1) (N - pa (TN g))) + mh (WF (wx p a b + (224 + la (TN g)))) (T (r - 1) (N - NX g)) - mh (WF (wx p a b + (240 + la (TN g)))) …)
      --> k1 : |↑(mh (WF (wx p a b + (208 + la (TN g)))) (T (r - 1) (N - pa (TN g)))) - wf p a b 13 (la (TN g)) * ↑(T (r - 1) (N - pa (TN g)))| ≤ 3
      --> k2 : |↑(mh (WF (wx p a b + (224 + la (TN g)))) (T (r - 1) (N - NX g))) - wf p a b 14 (la (TN g)) * ↑(T (r - 1) (N - NX g))| ≤ 3
      --> k3 : |↑(mh (WF (wx p a b + (240 + la (TN g)))) …) - wf p a b 15 (la (TN g)) * …| ≤ 3
      --> A : |wf p a b 13 (la (TN g)) * ↑(T (r - 1) (N - pa (TN g))) - ∑ x ∈ range 30, wf p a b 13 (la (TN g)) * (w3 p a b x * ↑(X (r - 1) (pa (TN g)) x))| ≤ 0.715 * 39
      --> ⊢ |↑(T r (N - g)) - ∑ x ∈ range 30, w3 p a b x * kM p (la (TN g)) x * ↑(X (r - 1) (pa (TN g)) x)| ≤ 148
      rw [sum_congr rfl (g := fun c => wf p a b 13 (la (TN g)) * (w3 p a b c * X (r - 1) (pa (TN g)) c) * 4 + ((if c = la (TN g) then 4 * wf p a b 14 (la (TN g)) * T (r - 1) (N - NX g) else 0) -
        if c = 0 then 4 * wf p a b 15 (la (TN g)) * T (r - 1) (N - NX (FC (pa (TN g)))) else 0)), sum_add_distrib, sum_sub_distrib, ← sum_mul, sum_ite_eq', sum_ite_eq', if_pos (by simp; omega), if_pos (by simp)]
      --> ⊢ |↑(T r (N - g)) - ((∑ i ∈ range 30, wf p a b 13 (la (TN g)) * (w3 p a b i * ↑(X (r - 1) (pa (TN g)) i))) * 4 + (4 * wf p a b 14 (la (TN g)) * ↑(T (r - 1) (N - NX g)) - 4 * wf p a b 15 (la (TN g)) * ↑(T (r - 1) (N - NX (FC (pa (TN g)))))))| ≤ 148
      · rw [t, Nat.cast_mul, Nat.cast_sub (by revert z; unfold sc; omg)]; clear * - A k1 k2 k3; rw [abs_le] at *; push_cast; constructor <;> linarith
      --> ⊢ ∀ x ∈ range 30, … = wf p a b 13 (la (TN g)) * (w3 p a b x * ↑(X (r - 1) (pa (TN g)) x)) * 4 + ((if x = la (TN g) then 4 * wf p a b 14 (la (TN g)) * ↑(T (r - 1) (N - NX g)) else 0) - if x = 0 then 4 * wf p a b 15 (la (TN g)) * ↑(T (r - 1) (N - NX (FC (pa (TN g))))) else 0)
      intro i _; have : yy ≠ 0 := Real.exp_ne_zero _; have n : la (TN g) ≠ 29 ∧ la (TN g) ≠ 31 := by omega
      --> i : ℕ;  a✝ : i ∈ range 30
      --> ⊢ w3 p a b i * kM p (la (TN g)) i * ↑(X (r - 1) (pa (TN g)) i) = wf p a b 13 (la (TN g)) * (w3 p a b i * ↑(X (r - 1) (pa (TN g)) i)) * 4 + ((if i = la (TN g) then … else 0) - if i = 0 then … else 0)
      clear * - c d n this; generalize la (TN g) = j at *
      --> j : ℕ;  c : j ≤ nl (TN (pa (TN g)));  d : FC (pa (TN g)) + j = g;  n : j ≠ 29 ∧ j ≠ 31
      --> ⊢ w3 p a b i * kM p j i * ↑(X (r - 1) (pa (TN g)) i) = wf p a b 13 j * … * 4 + ((if i = j then 4 * wf p a b 14 j * ↑(T (r - 1) (N - NX g)) else 0) - if i = 0 then 4 * wf p a b 15 j * … else 0)
      obtain rfl | u := eq_or_ne i j <;> obtain rfl | v := eq_or_ne i 0 <;> simp_all [wf, kM, X, Ne.symm] <;> (try split_ifs) <;> field_simp <;> ring
    have a : |∑ c ∈ range 30, w g c * kM p (lab g W) c * X r' g' c - sc p s * ∑ c ∈ range 30, w g c * kM p (lab g W) c * ZZ p W (BK s) u (cns c (lab g))| ≤ u * (159 / sc p s) * ∑ c ∈ range 30, w g c * kM p (lab g W) c * X r' g' c := by
      rw [mul_sum, mul_sum, ← sum_sub_distrib]
      --> ⊢ |∑ x ∈ range 30, (w g x * kM p (lab g W) x * ↑(X r' g' x) - ↑(sc p s) * (w g x * kM p (lab g W) x * ZZ p W (BK s) u (cns x (lab g))))| ≤ ∑ i ∈ range 30, ↑u * (159 / ↑(sc p s)) * (w g i * kM p (lab g W) i * ↑(X r' g' i))
      refine (abs_sum_le_sum_abs ..).trans (sum_le_sum fun c l => ?_); rw [mem_range] at l
      --> c : ℕ;  l : c < 30
      --> ⊢ |w g c * kM p (lab g W) c * ↑(X r' g' c) - ↑(sc p s) * (w g c * kM p (lab g W) c * ZZ p W (BK s) u (cns c (lab g)))| ≤ ↑u * (159 / ↑(sc p s)) * (w g c * kM p (lab g W) c * ↑(X r' g' c))
      have k0 (a) : 0 ≤ kM p a c := by
        obtain ⟨_, _, _, _, -⟩ := yr.pos; unfold kM cM gM ze wq; positivity
      have m0 : 0 ≤ muM p c := by simpa [muC, Nat.mod_eq_of_lt l] using (Mp_rep (p := p)).choose_spec.mu0 c
      have w0 : 0 ≤ w g c * kM p (lab g W) c := mul_nonneg (mul_nonneg m0 (mul_nonneg (k0 _) (k0 _))) (k0 _)
      obtain ⟨x, -, _, k⟩ := v'.nx (by omega) (min_le_right c _); obtain ⟨-, -, -, n0, _, -⟩ := v'.ok; have n1 : nl (TN g') < 30 := by omega
      --> x : Vn p (NX (FC g' + min c (nl (TN g'))))
      --> left✝¹ : dep (TN (NX (FC g' + min c (nl (TN g'))))) = dep (TN g') + 1
      --> k : ∀ (i : ℕ), lab (NX (FC g' + min c (nl (TN g')))) i = rot p (min c (nl (TN g'))) (cns (min c (nl (TN g'))) (lab g') i)
      --> n0 : p ≤ nl (TN g');  left✝ : nl (TN g') ≤ dep (TN g') + p
      rw [mul_left_comm, ← mul_sub, abs_mul, abs_of_nonneg w0, mul_left_comm, Pm.ZZ (π := Equiv.swap c (min c (nl (TN g')))) (h := cns (min c (nl (TN g'))) (lab g')) ⟨Equiv.injective _, ?_⟩ W0, ← Pm.ZZ ?_ W0 _ _ fun i _ => k i]
      --> ⊢ w g c * kM p (lab g W) c * |↑(X r' g' c) - ↑(sc p s) * ZZ p W (BK s) u (lab (NX (FC g' + min c (nl (TN g')))))| ≤ w g c * kM p (lab g W) c * (↑u * (159 / ↑(sc p s)) * ↑(X r' g' c))
      · exact mul_le_mul_of_nonneg_left (ih _ x (by omega)) w0
      --> ⊢ Pm p (rot p (min c (nl (TN g'))))
      all_goals have o := O v'; clear * - e o n0 n1 l; grind (splits := 30) [Pm, Injective, rot, cns]
    have c := (R (r := r) v (by omega)).1; have d : u ≤ 99 := by omega
    --> c : sc p s / 16 * 15 ≤ T r (N - g)
    simp only [w] at a b; generalize ∑ c ∈ range 30, _ * (X r' g' c : ℝ) = x at a b; clear * - a b c d
    --> x : ℝ
    --> a : |x - ↑(sc p s) * ∑ x ∈ range 30, w3 p (lab g (BK s (u + 1) % 2)) (lab g (BK s (u + 1) / 2)) x * kM p (lab g W) x * ZZ p W (BK s) u (cns x (lab g))| ≤ ↑u * (159 / ↑(sc p s)) * x
    --> b : |↑(T r (N - g)) - x| ≤ 148
    rw [abs_le] at *; rw [sc] at *; /-> c : (if p * std s 2 = 12 then 576460752303423488 else 1152921504606846976) / 16 * 15 ≤ T r (N - g);  b : -148 ≤ ↑(T r (N - g)) - x ∧ ↑(T r (N - g)) - x ≤ 148  ⊢ (long) -/ split_ifs at * <;> norm_num at c <;> rify at a c d ⊢ <;> constructor <;> nlinarith [u.cast_nonneg (α := ℝ)]
def pfit (p : ℕ) : ℝ := ∑ s ∈ range 64, flj p s
def FL (p s : ℕ) : ℝ := let N := LV p (std (BG s) 2 + 1) - 1; Real.log (flm.T p (BG s) (std (BG s) 2) N (vol s - std (BG s) 2) (N - LV p 0) / sc p (BG s))
lemma pfit_ok (H : ∀ s < 64, flj p s < 999) : |pfit p + Ser p (NFt p) - Ser p 1| + Er p ≤ perr p := by
  obtain ⟨B, n, n'⟩ := f_BG
  --> B : ∀ s < NS 0, BG s < NS 0 ∧ BG (BG s) = BG s ∧ vol s ≤ vol (BG s) ∧ SD s 0 < 4 ∧ ∀ a < 2, SD (BG s) a = SD s a ∧ ∀ t < vol s, lc (BG s) (vol (BG s) - (vol s - t)) a = lc s t a
  --> n : NS 1 = NS 0;  n' : NS 0 < 64
  replace B (j l) := B (SI p j) (by have := (f_box p p2.1 j l).1; have := p2.1; /-> j : ℕ;  l : j < ND p;  this✝ : SI p j < NS p;  this : p < 2  ⊢ SI p j < NS 0 -/ interval_cases p <;> omega)
  --> B : ∀ j < ND p, BG (SI p j) < NS 0 ∧ BG (BG (SI p j)) = BG (SI p j) ∧ vol (SI p j) ≤ vol (BG (SI p j)) ∧ SD (SI p j) 0 < 4 ∧ ∀ a < 2, SD (BG (SI p j)) a = SD (SI p j) a ∧ ∀ t < vol (SI p j), lc (BG (SI p j)) (vol (BG (SI p j)) - (vol (SI p j) - t)) a = lc (SI p j) t a
  replace H (s) (h : s < NS 0 ∧ BG s = s) : Rg p s (flm.T p s (std s 2) (LV p (std s 2 + 1) - 1)) ∧ flm p s = ∑ j ∈ range (ND p), if BG (SI p j) = s then CF p j * FL p (SI p j) else 0 := by
    have := H s (by omega); rw [flj, if_pos h] at this; revert this; simp only [flm]; split <;> rename_i e; swap; /-> e : ¬(∑ x ∈ range (vol s - std s 2 + 1), ∑ x_1 ∈ range (LV p (std s 2 + 1) - 1 + 1 - LV p 0), if sc p s / 16 * 15 ≤ flm.T p s (std s 2) (LV p (std s 2 + 1) - 1) x x_1 ∧ flm.T p s (std s 2) (LV p (std s 2 + 1) - 1) x x_1 ≤ 13835058055282163712 then 0 else 1) = 0  ⊢ 1000 < 999 → … ∧ 1000 = … -/ norm_num
    --> e : (∑ x ∈ range (vol s - std s 2 + 1), ∑ x_1 ∈ range (LV p (std s 2 + 1) - 1 + 1 - LV p 0), if sc p s / 16 * 15 ≤ flm.T p s (std s 2) (LV p (std s 2 + 1) - 1) x x_1 ∧ flm.T p s (std s 2) (LV p (std s 2 + 1) - 1) x x_1 ≤ 13835058055282163712 then 0 else 1) = 0
    --> ⊢ (∑ j ∈ range (ND p), if BG (SI p j) = s then CF p j * Real.log (↑(flm.T p s (std s 2) (LV p (std s 2 + 1) - 1) (vol (SI p j) - std s 2) (LV p (std s 2 + 1) - 1 - LV p 0)) / ↑(sc p s)) else 0) < 999 → … ∧ (∑ j ∈ range (ND p), if BG (SI p j) = s then CF p j * Real.log (↑(flm.T p s (std s 2) (LV p (std s 2 + 1) - 1) (vol (SI p j) - std s 2) (LV p (std s 2 + 1) - 1 - LV p 0)) / ↑(sc p s)) else 0) = …
    exact fun _ => ⟨by simpa [Rg] using e, by simp +contextual only [FL]⟩
  have e : pfit p = ∑ j ∈ range (ND p), CF p j * FL p (SI p j) := by
    rw [← sum_fiberwise_of_maps_to fun j l => mem_range.2 ((B j (mem_range.1 l)).1.trans n')]; refine sum_congr rfl fun s _ => ?_
    --> s : ℕ;  x✝ : s ∈ range 64
    --> ⊢ flj p s = ∑ i ∈ range (ND p) with BG (SI p i) = s, CF p i * FL p (SI p i)
    rw [flj, sum_filter]; split_ifs with h; /-> h : s < NS 0 ∧ BG s = s  ⊢ flm p s = ∑ a ∈ range (ND p), if BG (SI p a) = s then CF p a * FL p (SI p a) else 0 -/ exact (H s h).2
    --> h : ¬(s < NS 0 ∧ BG s = s)
    --> ⊢ 0 = ∑ a ∈ range (ND p), if BG (SI p a) = s then CF p a * FL p (SI p a) else 0
    exact (sum_eq_zero fun j l => if_neg fun (e : _ = s) => h (e ▸ (B j (mem_range.1 l)).imp_right (·.1))).symm
  have K (j) (l : j < ND p) : |FL p (SI p j) - Real.log (Zg (Mp p).mu (Mp p).k (rX (LC (SI p j))) (range (vol (SI p j))))| ≤ vol (SI p j) * (160 / sc p (SI p j)) := by
    obtain ⟨a, b, c, d, e⟩ := B j l; have S := (jx l).1; generalize SI p j = s at *
    --> s : ℕ;  a : BG s < NS 0;  b : BG (BG s) = BG s;  c : vol s ≤ vol (BG s);  d : SD s 0 < 4
    --> e : ∀ a < 2, SD (BG s) a = SD s a ∧ ∀ t < vol s, lc (BG s) (vol (BG s) - (vol s - t)) a = lc s t a
    --> S : Shp s
    --> ⊢ |FL p s - Real.log (Zg (Mp p).mu (Mp p).k (rX (LC s)) (range (vol s)))| ≤ ↑(vol s) * (160 / ↑(sc p s))
    have e0 := e 0 two_pos; have e1 := e 1 one_lt_two; have W : std (BG s) 2 = std s 2 := by simp [std, e0, e1]
    --> e0 : SD (BG s) 0 = SD s 0 ∧ ∀ t < vol s, lc (BG s) (vol (BG s) - (vol s - t)) 0 = lc s t 0
    --> e1 : SD (BG s) 1 = SD s 1 ∧ ∀ t < vol s, lc (BG s) (vol (BG s) - (vol s - t)) 1 = lc s t 1
    obtain ⟨x, y, z, L⟩ := f_lab0 p p2.1; have R := (H _ ⟨a, b⟩).1; have : std s 2 ≤ vol s := Nat.le_mul_of_pos_right _ S.2.2.1.pos
    --> x : LV p 0 < LV 1 13;  y : pha (TN (LV p 0)) = p;  z : dep (TN (LV p 0)) = 0
    --> L : ∀ n < 13, ∀ i < n + 1, LV p (i + 1) ≤ LV p (n + 1)
    --> R : Rg p (BG s) (flm.T p (BG s) (std (BG s) 2) (LV p (std (BG s) 2 + 1) - 1))
    have k := flm_ok (shp two_pos a) (by omega) rfl R (vol s) (vol s - std s 2) ⟨x, y⟩ (by omega)
    --> k : have T := ↑(flm.T p (BG s) (std (BG s) 2) (LV p (std (BG s) 2 + 1) - 1) (vol s - std s 2) (LV p (std (BG s) 2 + 1) - 1 - LV p 0)); |T - ↑(sc p (BG s)) * ZZ p (std (BG s) 2) (BK (BG s)) (vol s) (lab (LV p 0))| ≤ ↑(vol s) * (159 / ↑(sc p (BG s))) * T
    have c := (R (vol s - std s 2) (by omega) (LV p (std s 2 + 1) - 1 - LV p 0) (by have := (Vn.ok ⟨x, y⟩).2.1.trans_le (L _ S.2.1 _ (by omega)); rw [W]; omega)).1
    --> c : sc p (BG s) / 16 * 15 ≤ flm.T p (BG s) (std (BG s) 2) (LV p (std (BG s) 2 + 1) - 1) (vol s - std s 2) (LV p (std s 2 + 1) - 1 - LV p 0)
    rw [Mp_rep.choose_spec.Zg, S.ZZ (B := BK (BG s)) (by simp +contextual [BK, e0, e1])]
    --> ⊢ |FL p s - Real.log (ZZ p (std s 2) (BK (BG s)) (vol s) fun x => 31)| ≤ ↑(vol s) * (160 / ↑(sc p s))
    simp only [FL, sc, W, show lab (LV p 0) = fun _ => 31 by ext; rw [lab]; simp [z]] at k c ⊢
    --> c : (if p * std s 2 = 12 then 576460752303423488 else 1152921504606846976) / 16 * 15 ≤ flm.T p (BG s) (std s 2) (LV p (std s 2 + 1) - 1) (vol s - std s 2) (LV p (std s 2 + 1) - 1 - LV p 0)
    --> ⊢ |Real.log (↑(flm.T p (BG s) (std s 2) (LV p (std s 2 + 1) - 1) (vol s - std s 2) (LV p (std s 2 + 1) - 1 - LV p 0)) / ↑(if p * std s 2 = 12 then 576460752303423488 else 1152921504606846976)) - …| ≤ ↑(vol s) * (160 / ↑(if p * std s 2 = 12 then 576460752303423488 else 1152921504606846976))
    have v := S.1; clear * - v k c; generalize flm.T .. = x, ZZ _ _ _ _ _ = y at *; rw [abs_le] at k
    --> v : vol s < 64;  x : ℕ;  y : ℝ
    --> k : -(↑(vol s) * (159 / ↑(if p * std s 2 = 12 then 576460752303423488 else 1152921504606846976)) * ↑x) ≤ ↑x - ↑(if p * std s 2 = 12 then 576460752303423488 else 1152921504606846976) * y ∧ ↑x - ↑(if p * std s 2 = 12 then 576460752303423488 else 1152921504606846976) * y ≤ ↑(vol s) * (159 / ↑(if p * std s 2 = 12 then 576460752303423488 else 1152921504606846976)) * ↑x
    --> c : (if p * std s 2 = 12 then 576460752303423488 else 1152921504606846976) / 16 * 15 ≤ x
    --> ⊢ |Real.log (↑x / …) - Real.log y| ≤ …
    split_ifs at * <;> norm_num at c <;> rify at c v k ⊢
    --> h✝ : p * std s 2 = 12
    --> k : -(↑(vol s) * (159 / 576460752303423488) * ↑x) ≤ ↑x - 576460752303423488 * y ∧ ↑x - 576460752303423488 * y ≤ ↑(vol s) * (159 / 576460752303423488) * ↑x
    --> c : 540431955284459520 ≤ ↑x;  v : ↑(vol s) < 64
    --> ⊢ |Real.log (↑x / 576460752303423488) - Real.log y| ≤ ↑(vol s) * (160 / 576460752303423488)
    all_goals
      have y0 : 0 < y := by nlinarith
      rw [abs_sub_le_iff]; constructor <;> grw [← Real.log_div (by positivity) (by positivity), Real.log_le_sub_one_of_pos (by positivity)] <;> field_simp <;> nlinarith [(vol s).cast_nonneg (α := ℝ), mul_le_mul_of_nonneg_left v.le (show (0 : ℝ) ≤ vol s * x by positivity)]
  rw [add_sub_assoc, ← neg_sub, ← Ser_fit, e, ← sub_eq_add_neg, ← sum_sub_distrib]
  --> ⊢ |∑ x ∈ range (ND p), (CF p x * FL p (SI p x) - CF p x * Ser p fun σ => ↑(#(σ.T 0 (Ext p x))))| + Er p ≤ perr p
  refine add_le_add ((abs_sum_le_sum_abs ..).trans (sum_le_sum fun j l => ?_)) (by simp [Er]); rw [mem_range] at l
  --> j : ℕ;  l : j < ND p
  --> ⊢ |CF p j * FL p (SI p j) - CF p j * Ser p fun σ => ↑(#(σ.T 0 (Ext p j)))| ≤ |CF p j| * (↑(vj p j) * (160 / ↑(sc p (SI p j)) + E0 p (KX p) 0 / ↑(KX p + 1)))
  have := Ser_box (p := p) 0 (Ext p j)
  --> this : |Real.log (Xi (uF p) (Icc 0 (Ext p j))) - Ser p fun σ => ↑(#(σ.T 0 (Ext p j)))| ≤ ↑(#(Icc 0 (Ext p j))) * Er p
  rw [Xi_box l, ← zero_add (Ext p j), ← Cl_img l, card_image_of_injOn (Cl_emb l 0).inj, card_range, zero_add] at this
  --> this : |Real.log (Zg (Mp p).mu (Mp p).k (rX (LC (SI p j))) (range (vj p j))) - …| ≤ ↑(vj p j) * Er p
  rw [← mul_sub, abs_mul]; gcongr; rw [mul_add]; /-> ⊢ |FL p (SI p j) - …| ≤ ↑(vj p j) * (160 / ↑(sc p (SI p j))) + ↑(vj p j) * (E0 p (KX p) 0 / ↑(KX p + 1)) -/ exact (abs_sub_le ..).trans (add_le_add (K j l) (by push_cast; /-> ⊢ |Real.log (Zg (Mp p).mu (Mp p).k (rX (LC (SI p j))) (range (vol (SI p j)))) - …| ≤ ↑(vj p j) * (E0 p (KX p) 0 / (↑(KX p) + 1)) -/ exact this))

end P
end
end

section -- P.Main


noncomputable section
namespace P
open Finset Function
open scoped Classical
set_option autoImplicit false
set_option maxHeartbeats 400000
attribute [local irreducible] Ex Finset.sum Finset.prod Problem.box
open Numerics Chance Filter Topology
variable [Hyp] {md p L n : ℕ} [hL : Lg L]
lemma multi_ok (l : md < 2) : Pays 0 (multi · md) (Real.exp (-((-1) ^ md * lam 0 0 * Ser (ph md) (NFt (ph md))))) := by
  let b (k) := ph md = 0 ∧ k < 5; let X (k d) : ℝ := if k = 0 then 0 else if b k then clu2 d k else clu d (ph md) k
  have this (k) (m : k < KX (ph md)) : Sm 0 (X k) ∧ (∀ d, dc md k * X k d < 1) ∧ (if b k then 1 else E0 (ph md) k (s0 (ph md))) * Ev (X k) = CK (ph md) k (NFt (ph md)) := by
    unfold X; by_cases z : k = 0
    --> z : k = 0
    --> ⊢ (Sm 0 fun d => if k = 0 then 0 else if b k then clu2 d k else ↑(clu d (ph md) k)) ∧ (∀ (d : Draw), (dc md k * if k = 0 then 0 else if b k then clu2 d k else ↑(clu d (ph md) k)) < 1) ∧ (… * Ev fun d => if k = 0 then 0 else if b k then clu2 d k else ↑(clu d (ph md) k)) = CK (ph md) k (NFt (ph md))
    · simp [z, Sim.const]; refine (sum_eq_zero fun b m => mul_eq_zero_of_right _ (ind_neg (not_not.2 ⟨_, (mem_BS.1 m).1, ?_⟩))).symm
      --> b : Bq;  m : b ∈ BS (ph md)
      --> ⊢ Ext (ph md) b.fst = (cs0.nx (ph md) 0 b 0).hi - (cs0.nx (ph md) 0 b 0).lo
      simp [Cs.nx, cs0, (Ext_pos (mem_BS.1 m).1).le]
    --> z : ¬k = 0
    --> ⊢ (Sm 0 fun d => if k = 0 then 0 else if b k then clu2 d k else ↑(clu d (ph md) k)) ∧ (∀ (d : Draw), (dc md k * if k = 0 then 0 else if b k then clu2 d k else ↑(clu d (ph md) k)) < 1) ∧ (… * Ev fun d => if k = 0 then 0 else if b k then clu2 d k else ↑(clu d (ph md) k)) = CK (ph md) k (NFt (ph md))
    have a := (f_dc md l k m).2.resolve_left z
    --> a : (dc md k * if ph md = 0 ∧ k < 5 then BD (k + 1) 15 0 else 1) < 1
    have this {c B x : ℝ} (a : c * B < 1) (h : x ∈ Set.Icc 0 B) : c * x < 1 := by cases le_total c 0 <;> nlinarith [h.1, h.2]
    by_cases e : ph md = 0 ∧ k < 5 <;> simp only [z, b, e, and_self, if_true, if_false] at a ⊢
    --> e : ph md = 0 ∧ k < 5;  a : dc md k * BD (k + 1) 15 0 < 1
    --> ⊢ (Sm 0 fun d => clu2 d k) ∧ (∀ (d : Draw), dc md k * clu2 d k < 1) ∧ (1 * Ev fun d => clu2 d k) = CK 0 k (NFt 0)
    · have k := clu2_law z e.2; /-> m : k✝ < KX (ph md);  z : ¬k✝ = 0;  e : ph md = 0 ∧ k✝ < 5;  a : dc md k✝ * BD (k✝ + 1) 15 0 < 1;  k : (Sm 0 fun x => clu2 x k✝) ∧ (∀ (d : Draw), clu2 d k✝ ∈ Set.Icc 0 (BD (k✝ + 1) 15 0)) ∧ (Ev fun x => clu2 x k✝) = CK 0 k✝ (NFt 0)  ⊢ (Sm 0 fun d => clu2 d k✝) ∧ (∀ (d : Draw), dc md k✝ * clu2 d k✝ < 1) ∧ (1 * Ev fun d => clu2 d k✝) = CK 0 k✝ (NFt 0) -/ exact ⟨k.1, fun d => this a (k.2.1 d), (one_mul _).trans k.2.2⟩
    --> e : ¬(ph md = 0 ∧ k < 5);  a : dc md k * 1 < 1
    --> ⊢ (Sm 0 fun d => ↑(clu d (ph md) k)) ∧ (∀ (d : Draw), dc md k * ↑(clu d (ph md) k) < 1) ∧ (E0 (ph md) k (s0 (ph md)) * Ev fun d => ↑(clu d (ph md) k)) = CK (ph md) k (NFt (ph md))
    exact (clu_law m).imp_right (.imp_left fun h d => this a (by simp [h]))
  refine ((Pays.sum fun k m => Pays.sum (n := DN (ph md) k) fun _ _ => ((this k m).1.pays1 (this k m).2.1).mono (Real.one_sub_le_exp_neg _)).of
    fun d => sum_congr rfl fun k m => sum_congr rfl fun _ _ => by by_cases z : k = 0 <;> simp [X, b, z]).mono (le_of_eq ?_)
  --> ⊢ Real.exp (-∑ i ∈ range (KX (ph md)), ∑ i_1 ∈ range (DN (ph md) i), dc md i * Ev (X i)) = Real.exp …
  rw [Ser, mul_sum]; congr! 3 with k m; rw [mem_range] at m; have _ := (f_dc md l k m).1
  --> k : ℕ;  m : k < KX (ph md);  x✝ : 0 < DN (ph md) k
  --> ⊢ ∑ i ∈ range (DN (ph md) k), dc md k * Ev (X k) = (-1) ^ md * lam 0 0 * ((-1) ^ k / (↑k + 1) * CK (ph md) k (NFt (ph md)))
  rw [← (this k m).2.2, sum_const, card_range, nsmul_eq_mul, dc, pow_add]; push_cast [b]; /-> ⊢ ↑(DN (ph md) k) * (((-1) ^ md * (-1) ^ k * lam 0 0 * if ph md = 0 ∧ k < 5 then 1 else E0 (ph md) k (s0 (ph md))) / (↑k + 1) / ↑(DN (ph md) k) * Ev (X k)) = (-1) ^ md * lam 0 0 * ((-1) ^ k / (↑k + 1) * ((if ph md = 0 ∧ k < 5 then 1 else E0 (ph md) k (s0 (ph md))) * Ev (X k))) -/ field_simp
lemma test_ok : (∀ p < 2, ∀ s < 64, flj p s < 999) ∧ ∃ U, 0 ≤ U ∧ U ≤ 25e-9 ∧ (∀ v, PV 0 v → v ≤ U) ∧
    let m := U + (Ser side (NFt side) - Ser (ph 1) (NFt (ph 1)) - (slack + (pfit (ph 1) - pfit side))); m ≤ 25e-9 ∧ ∀ v, PV 1 v → m ≤ v := by
  have Q {f : Draw → ℝ} {v c : ℝ} (h : Pays 0 f (Real.exp (-v))) (l : ∀ d g, test d g = 1 → f d + g ≤ c) : v < c := h.test2 (i := 0) (j := 6) f_test fun d p => p.2.2.2.2.1.imp (l _ _) (l _ _)
  have T (d g) (p : test d g = 1) := not_not.1 (mt (if_neg · : _ → test d g = 0) (p.trans_ne one_ne_zero))
  have J (p) (l : p < 2) (s) (m : s < 64) : 128 * s + 64 * p < 8192 ∧ (128 * s + 64 * p) % 64 = 0 ∧ (128 * s + 64 * p) / 64 % 2 = p ∧ (128 * s + 64 * p) / 128 = s := by omega
  have R (d) : ∑ i ∈ range 32768, (root d 0 i / U32 : ℝ) = run d 0 := by simp only [run, zero_ne_one, if_false, one_mul]
  simp +contextual only [J, fun p l s m => J p l s (mem_range.1 m), f_side, show 1 - side = ph 1 from rfl, (phFact 1).1, if_true, if_false, add_lt_iff_neg_right, Nat.not_lt_zero, Nat.add_sub_cancel, R, sum_sub_distrib, ← pfit.eq_1] at T
  --> T : ∀ (d : Draw) (g : ℝ), test d g = 1 → run (part d 0) 0 + (run (part d 1) 1 + (multi (part d 2) 0 + multi (part d 3) 1)) + g ≤ lam 0 0 * (slack + (pfit (ph 1) - pfit side)) ∧ run (part d 0) 0 + g ≤ lam 0 0 * 25e-9 ∧ run (part d 0) 0 + (multi (part d 2) 0 + multi (part d 3) 1) + g ≤ lam 0 0 * (slack + (pfit (ph 1) - pfit side) + 25e-9) ∧ ∀ p < 2, ∀ s < 64, flj p s < 999
  refine ⟨by_contra fun c => ?_, ?_⟩; /-> c : ¬∀ p < 2, ∀ s < 64, flj p s < 999  ⊢ False -/ (have := f_test; have n (d) : ¬Passes d := (fun p => p.2.2.2.2.1.elim (fun e => c (T _ _ e).2.2.2) fun e => c (T _ _ e).2.2.2); /-> this : 1 / 10 ^ 9 < law.real {d | Passes d} -/ norm_num [n] at this)
  --> ⊢ ∃ U, 0 ≤ U ∧ U ≤ 25e-9 ∧ (∀ (v : ℝ), PV 0 v → v ≤ U) ∧ let m := U + (Ser side (NFt side) - Ser (ph 1) (NFt (ph 1)) - (slack + (pfit (ph 1) - pfit side))); m ≤ 25e-9 ∧ ∀ (v : ℝ), PV 1 v → m ≤ v
  have z : PV 0 _ := run_poly (.inl (by simp)) (∅ : Finset ℕ) 0 ⊥ (by simp) (by simp) (by simp) (fun _ _ _ _ _ _ _ _ => by simp only [vl, sum_empty, Md.U, mdl, zz]; /-> x✝⁷ : 0 ≠ 1;  x✝⁶ x✝⁵ : Finset Site;  x✝⁴ : ℝ;  x✝³ : Node x✝⁶ x✝⁵;  x✝² : 0 ≤ x✝⁴;  x✝¹ : x✝⁴ ≤ (mdl 0).cap * ↑(#x✝⁶);  x✝ : (mdl 0).Cert x✝⁶ x✝⁵ x✝⁴  ⊢ 0 ≤ ((if ph 0 = 0 then 30 else 1) * Real.exp (1 / 8 - ↑(zon 0) / 4294967296) ^ #x✝⁵ * ∏ x ∈ x✝⁶, Real.exp (1 / 8 - ↑(T3 0 (if 2 < 0 then 0 else code (ty x✝⁶ x✝⁵ x))) / 4294967296)) * Real.exp (-(41850 / 65536) * x✝⁴) + Real.exp (-600) -/ positivity)
    fun _ _ _ _ _ _ _ _ _ _ _ _ _ => by
      --> x✝¹² : 0 + side < 3;  x✝¹¹ x✝¹⁰ : ℕ;  x✝⁹ : ℕ → Site;  x✝⁸ : ℕ → ℕ;  x✝⁷ x✝⁶ : Finset Site
      --> x✝⁵ : Lst 0 x✝¹¹ x✝¹⁰ x✝⁹ x✝⁸ x✝⁷ x✝⁶;  x✝⁴ : x✝¹⁰ ≤ 64
      --> x✝³ : ∀ x ∈ x✝⁷, ∀ (d : Dir), x + dv d ∈ x✝⁷ ∪ x✝⁶;  x✝² : ℕ → Site;  x✝¹ : ∀ k < x✝¹⁰, Win 0 (x✝² k)
      --> x✝ : x✝⁷ = image x✝² (range x✝¹⁰)  ⊢ sg 0 * vl ∅ 0 ⊥ x✝⁷ x✝⁶ ≤ sg 0 * LW 0 x✝¹⁰ x✝²
      simp [vl, sg, LW]; /-> ⊢ 0 ≤ LVl 0 x✝¹⁰ x✝² -/ exact mul_nonneg (uN0 _) (Ga.rooms (H := bx 60) (z := 0) (ga_of (v := 0) (by simp) fun H _ => by simpa [cnv_at] using mul_nonneg (by unfold ep2; positivity : 0 ≤ ep2) (Xi0 uF0 H).le) (by simp) ..).1.1
  --> z : PV 0 (vl ∅ 0 ⊥ {c0} ∅)
  rw [vl, sum_empty] at z
  --> z : PV 0 0
  have M := (multi_ok two_pos).add ((multi_ok one_lt_two).pt 3)
  --> M : Pays 2 (fun d => multi (part d 2) 0 + multi (part d 3) 1) (Real.exp (-((-1) ^ 0 * lam 0 0 * Ser (ph 0) (NFt (ph 0)) + (-1) ^ 1 * lam 0 0 * Ser (ph 1) (NFt (ph 1)))))
  have C {a b} (h : lam 0 0 * a ≤ lam 0 0 * b) := le_of_mul_le_mul_left h (lam0 0 0)
  --> C : ∀ {a b : ℝ}, lam 0 0 * a ≤ lam 0 0 * b → a ≤ b
  have A (v) (h : PV 0 v) : v ≤ 25e-9 := C (by have := Q (h.pt 0) fun d g p => (T d g p).2.1; simp [sg] at this; /-> v : ℝ;  h : PV 0 v;  this : lam 0 0 * v < lam 0 0 * 25e-9  ⊢ lam 0 0 * v ≤ lam 0 0 * 25e-9 -/ linarith)
  have B (v) := le_csSup (s := {v | PV 0 v}) (a := v) ⟨_, A⟩
  --> B : ∀ v ∈ {v | PV 0 v}, v ≤ sSup {v | PV 0 v}
  have S {a} := csSup_le (s := {v | PV 0 v}) (a := a) ⟨_, z⟩
  --> S : ∀ {a : ℝ}, (∀ b ∈ {v | PV 0 v}, b ≤ a) → sSup {v | PV 0 v} ≤ a
  refine ⟨_, B _ z, S A, B, add_le_of_le_sub_right (S fun u h => C ?_), fun v k => add_le_of_le_sub_right (S fun u h => C ?_)⟩
  --> u : ℝ;  h : u ∈ {v | PV 0 v}  ⊢ lam 0 0 * u ≤ lam 0 0 * (25e-9 - …)
  · have := Q (h.add (j := 0) ⟨M.1.mono, M.2⟩) fun d g p => (T d g p).2.2.1
    --> this : sg 0 * lam 0 0 * u + ((-1) ^ 0 * lam 0 0 * Ser (ph 0) (NFt (ph 0)) + (-1) ^ 1 * lam 0 0 * Ser (ph 1) (NFt (ph 1))) < lam 0 0 * (slack + (pfit (ph 1) - pfit side) + 25e-9)
    rw [show ph 0 = side from rfl] at this; simp [sg] at this; /-> this : lam 0 0 * u + (lam 0 0 * Ser side (NFt side) + -(lam 0 0 * Ser (ph 1) (NFt (ph 1)))) < … -/ linarith
  --> v : ℝ;  k : PV 1 v;  u : ℝ;  h : u ∈ {v | PV 0 v}  ⊢ lam 0 0 * u ≤ lam 0 0 * (v - …)
  have := Q (h.add (j := 0) (k.add M)) fun d g p => (T d g p).1
  --> this : sg 0 * lam 0 0 * u + (sg 1 * lam 1 0 * v + ((-1) ^ 0 * lam 0 0 * Ser (ph 0) (NFt (ph 0)) + (-1) ^ 1 * lam 0 0 * Ser (ph 1) (NFt (ph 1)))) < lam 0 0 * (slack + (pfit (ph 1) - pfit side))
  rw [show ph 0 = side from rfl, lam.eq_1 1, f_ll.1, ← lam] at this; simp [sg] at this; /-> this : lam 0 0 * u + (-(lam 0 0 * v) + (lam 0 0 * Ser side (NFt side) + -(lam 0 0 * Ser (ph 1) (NFt (ph 1))))) < … -/ linarith
lemma tor_box (p) [p2 : Fact (p < 2)] (l : 2 * n + 2 < L) : (Mp p).Z (bx n) ≤ (Mp p).Z (univ : Finset (Tor L)) ∧ ∀ c > 0, (Mp p).Rho L c →
    Real.log ((Mp p).Z (univ : Finset (Tor L))) ≤ (L ^ 3 - #(bx n)) * Real.log c + Real.log ((Mp p).Z (bx n)) := by
  have ok := Mp_ok p2.1
  --> ok : (Mp p).OK
  have this {x y} (a : x ∈ bx n) (b : y ∈ bx (n + 1)) := pr_inj (L := L) (x := x) (y := y) fun i => by have := mem_bx.1 a i; have := mem_bx.1 b i; rw [abs_lt]; /-> x y : Site;  a : x ∈ bx n;  b : y ∈ bx (n + 1);  i : Fin 3;  this✝ : -↑n ≤ x i ∧ x i ≤ ↑n;  this : -↑(n + 1) ≤ y i ∧ y i ≤ ↑(n + 1)  ⊢ -↑L < y i - x i ∧ y i - x i < ↑L -/ omega
  --> this : ∀ {x y : Site}, x ∈ bx n → y ∈ bx (n + 1) → (pr x = pr y ↔ x = y)
  have e : Emb adj adj (pr (L := L)) (bx n) := fun x a y b => ⟨(this a (bx_mono b)).1, exists_congr fun i => by simpa using this b (bx_step a (i, true))⟩
  simp only [Model.Z, ← Zg_image e]
  --> ⊢ Zg (Mp p).mu (Mp p).k adj (image (⇑pr) (bx n)) ≤ Zg (Mp p).mu (Mp p).k adj univ ∧ ∀ c > 0, (Mp p).Rho L c → Real.log (Zg (Mp p).mu (Mp p).k adj univ) ≤ (↑L ^ 3 - ↑(#(bx n))) * Real.log c + Real.log (Zg (Mp p).mu (Mp p).k adj (image (⇑pr) (bx n)))
  refine ⟨ok.Zg_mono (subset_univ _), fun c p R => (Real.log_le_log ok.Zg0 (ok.remove (B := ((bx n).image pr)ᶜ) p.le R Subset.rfl)).trans ?_⟩
  --> p2 : Fact (p✝ < 2);  ok : (Mp p✝).OK;  c : ℝ;  p : c > 0;  R : (Mp p✝).Rho L c
  --> ⊢ Real.log (c ^ #(image (⇑pr) (bx n))ᶜ * Zg (Mp p✝).mu (Mp p✝).k adj (univ \ (image (⇑pr) (bx n))ᶜ)) ≤ (↑L ^ 3 - ↑(#(bx n))) * Real.log c + Real.log (Zg (Mp p✝).mu (Mp p✝).k adj (image (⇑pr) (bx n)))
  rw [Real.log_mul (by positivity) ok.Zg0.ne', Real.log_pow, card_compl, Nat.cast_sub (card_le_univ _), card_image_of_injOn e.inj]; /-> ⊢ (↑(Fintype.card (Tor L)) - ↑(#(bx n))) * Real.log c + Real.log (Zg (Mp p✝).mu (Mp p✝).k adj (univ \ (image (⇑pr) (bx n))ᶜ)) ≤ … -/ simp
lemma tor_link (p) [p2 : Fact (p < 2)] : Real.log ((Mp p).Z (univ : Finset (Tor L))) - L ^ 3 * (fe p) ∈ Set.Icc (Real.log (ZP L yy 1)) (Real.log (ZP L yy 1) + L ^ 3 * Real.log hh) := by
  obtain ⟨y1, y2, -⟩ := yr.pos; have h1 := f_rng.2.2.2.2.le
  --> y1 : 1 ≤ yy;  y2 : yy ≤ 4;  h1 : 1 ≤ hh
  obtain ⟨h, a, b, e⟩ : ∃ h, 1 ≤ h ∧ h ≤ hh ∧ (Mp p).Z (univ : Finset (Tor L)) = (muM p 1 * cM p ^ 3) ^ L ^ 3 * ZP L yy h := by
    have := p2.1; interval_cases p; /-> p2 : Fact (0 < 2);  this : 0 < 2  ⊢ ∃ h, 1 ≤ h ∧ h ≤ hh ∧ (Mp 0).Z univ = (muM 0 1 * cM 0 ^ 3) ^ L ^ 3 * ZP L yy h -/ exacts [⟨1, le_rfl, h1, Mp0 ▸ dis_ZP y1 y2⟩, ⟨hh, h1, le_rfl, ord_ZP yr (by linarith [f_rng.2.2.1]) h1⟩]
  have z := mul_ne_zero_iff.1 (e.symm.trans_ne (Mp_ok p2.1).Zg0.ne'); have := ZP0 (L := L) y1 le_rfl
  --> z : (muM p 1 * cM p ^ 3) ^ L ^ 3 ≠ 0 ∧ ZP L yy h ≠ 0;  this : 0 < ZP L yy 1
  have u := Real.log_le_log this (ZP_mono y1 a).1; have v := Real.log_le_log (ZP0 (L := L) y1 a) (ZP_mono y1 a).2
  --> u : Real.log (ZP L yy 1) ≤ Real.log (ZP L yy h)
  --> v : Real.log (ZP L yy h) ≤ Real.log (ZP L yy 1 * h ^ L ^ 3)
  rw [Real.log_mul this.ne' (by positivity)] at v; rw [e, Real.log_mul z.1 z.2]; simp [fe, u] at v ⊢; /-> v : Real.log (ZP L yy h) ≤ Real.log (ZP L yy 1) + ↑L ^ 3 * Real.log h  ⊢ Real.log (ZP L yy h) ≤ Real.log (ZP L yy 1) + ↑L ^ 3 * Real.log hh -/ grw [v, b]
theorem not_prim : ¬Prim := fun h => by
  --> ⊢ False
  obtain ⟨F, U, U0, U1, a, m1, b⟩ := test_ok
  --> F : ∀ p < 2, ∀ s < 64, flj p s < 999;  U : ℝ;  U0 : 0 ≤ U;  U1 : U ≤ 25e-9
  --> a : ∀ (v : ℝ), PV 0 v → v ≤ U
  --> m1 : U + (Ser side (NFt side) - Ser (ph 1) (NFt (ph 1)) - (slack + (pfit (ph 1) - pfit side))) ≤ 25e-9
  --> b : ∀ (v : ℝ), PV 1 v → U + (Ser side (NFt side) - Ser (ph 1) (NFt (ph 1)) - (slack + (pfit (ph 1) - pfit side))) ≤ v
  obtain ⟨x, x1, x2⟩ := bulk (p := side); obtain ⟨y, y1, y2⟩ := bulk (p := ph 1)
  --> x : ℕ → ℝ;  x1 : Tendsto x atTop (𝓝 (Ser side 1))
  --> x2 : ∀ (n : ℕ), |Real.log (Xi (uF side) (bx n)) - ↑(#(bx n)) * x n| ≤ ↑(#(bx n)) * Er side;  y : ℕ → ℝ
  --> y1 : Tendsto y atTop (𝓝 (Ser (ph 1) 1))
  --> y2 : ∀ (n : ℕ), |Real.log (Xi (uF (ph 1)) (bx n)) - ↑(#(bx n)) * y n| ≤ ↑(#(bx n)) * Er (ph 1)
  generalize em : U + _ = m at m1 b
  --> m : ℝ
  --> em : U + (Ser side (NFt side) - Ser (ph 1) (NFt (ph 1)) - (slack + (pfit (ph 1) - pfit side))) = m
  --> m1 : m ≤ 25e-9;  b : ∀ (v : ℝ), PV 1 v → m ≤ v
  have := ge_of_tendsto (b := fe side - (fe (ph 1)) - Real.log hh - Real.log (crho side))
    ((((lim3 1 204).pow 3).mul_const (U + 25e-15 - m - Real.log (crho side))).add (((lim3 201 204).pow 3).mul (((x1.sub y1).add_const (Er side + Er (ph 1))).comp (tendsto_add_atTop_nat 100)))) ?_
  --> this : fe side - fe (ph 1) - Real.log hh - Real.log (crho side) ≤ 1 ^ 3 * (U + 25e-15 - m - Real.log (crho side)) + 1 ^ 3 * (Ser side 1 - Ser (ph 1) 1 + (Er side + Er (ph 1)))
  · have e : perr 0 + perr 1 = perr side + perr (ph 1) := by have := f_side; rw [ph]; interval_cases side; rfl; exact add_comm ..
    rw [slack, e, show 1 - side = ph 1 from rfl] at em
    --> em : U + (… - (fe side - fe (ph 1) - (perr side + perr (ph 1)) - Real.log hh - 3e-14 + (pfit (ph 1) - pfit side))) = m
    linarith [abs_le.1 (le_sub_right_of_add_le (pfit_ok (F _ f_side))), abs_le.1 (le_sub_right_of_add_le (pfit_ok (F _ (phFact 1).1)))]
  --> ⊢ ∀ᶠ (c : ℕ) in atTop, fe side - fe (ph 1) - Real.log hh - Real.log (crho side) ≤ ((1 + 2 * ↑c) / (204 + 2 * ↑c)) ^ 3 * (U + 25e-15 - m - Real.log (crho side)) + ((201 + 2 * ↑c) / (204 + 2 * ↑c)) ^ 3 * ((fun x_1 => x x_1 - y x_1 + (Er side + Er (ph 1))) ∘ fun a => a + 100) c
  obtain ⟨N, k⟩ := eventually_atTop.1 h
  --> N : ℕ
  --> k : ∀ (b : ℕ), N ≤ b → ∀ [inst : Lg b], (Mp side).Rho b (crho side) ∧ (Mp side).Bd b 0 ∧ (Mp side).Bd b 2
  filter_upwards [eventually_ge_atTop N] with n l
  --> n : ℕ;  l : N ≤ n
  --> ⊢ … ≤ ((1 + 2 * ↑n) / (204 + 2 * ↑n)) ^ 3 * … + ((201 + 2 * ↑n) / (204 + 2 * ↑n)) ^ 3 * … n
  obtain ⟨L, e⟩ : ∃ L, L = 2 * (n + 102) := ⟨_, rfl⟩
  have hL : Lg L := ⟨by simp [e], by omega⟩
  have u := Real.log_le_log (Mp_ok f_side).Zg0 (h.upper U0 (by linarith) a n)
  --> u : Real.log (Zg (Mp side).mu (Mp side).k adj (bx n)) ≤ Real.log (Real.exp (U + 15e-15) ^ #(bx n) * Xi (uF side) (bx (n + 100)))
  have v := Real.log_le_log (mul_pos (by positivity) (Xi0 uF0 _)) ((lower_ok m1 b n).trans (tor_box (L := L) _ (by omega)).1)
  --> v : Real.log (Real.exp (m - 1e-14) ^ #(bx n) * Xi (uF (ph 1)) (bx (n + 100))) ≤ Real.log ((Mp (ph 1)).Z univ)
  rw [Real.log_mul (by positivity) (Xi0 uF0 _).ne', Real.log_pow, Real.log_exp] at u v
  --> u : … ≤ ↑(#(bx n)) * (U + 15e-15) + Real.log (Xi (uF side) (bx (n + 100)))
  --> v : ↑(#(bx n)) * (m - 1e-14) + Real.log (Xi (uF (ph 1)) (bx (n + 100))) ≤ Real.log ((Mp (ph 1)).Z univ)
  have w := (tor_box (L := L) (n := n) side (by omega)).2 _ (by rw [crho]; positivity) (k L (by omega)).1
  --> w : Real.log ((Mp side).Z univ) ≤ (↑L ^ 3 - ↑(#(bx n))) * Real.log (crho side) + Real.log ((Mp side).Z (bx n))
  have p := (abs_le.1 (x2 (n + 100))).2; have q := (abs_le.1 (y2 (n + 100))).1
  --> p : Real.log (Xi (uF side) (bx (n + 100))) - ↑(#(bx (n + 100))) * x (n + 100) ≤ ↑(#(bx (n + 100))) * Er side
  --> q : -(↑(#(bx (n + 100))) * Er (ph 1)) ≤ Real.log (Xi (uF (ph 1)) (bx (n + 100))) - ↑(#(bx (n + 100))) * y (n + 100)
  rw [show (204 + 2 * n : ℝ) = L by simp [e]; ring, comp_apply]; have := NeZero.pos L; field_simp
  --> this : 0 < L
  --> ⊢ (fe side - fe (ph 1) - Real.log hh - Real.log (crho side)) * ↑L ^ 3 ≤ (1 + 2 * ↑n) ^ 3 * … + (201 + 2 * ↑n) ^ 3 * (x (n + 100) - y (n + 100) + (Er side + Er (ph 1)))
  push_cast [card_bx] at u v w p q
  --> u : … ≤ (2 * ↑n + 1) ^ 3 * (U + 15e-15) + …
  --> v : (2 * ↑n + 1) ^ 3 * (m - 1e-14) + Real.log (Xi (uF (ph 1)) (bx (n + 100))) ≤ Real.log ((Mp (ph 1)).Z univ)
  --> w : Real.log ((Mp side).Z univ) ≤ (↑L ^ 3 - (2 * ↑n + 1) ^ 3) * Real.log (crho side) + Real.log ((Mp side).Z (bx n))
  --> p : … - (2 * (↑n + 100) + 1) ^ 3 * x (n + 100) ≤ (2 * (↑n + 100) + 1) ^ 3 * Er side
  --> q : -((2 * (↑n + 100) + 1) ^ 3 * Er (ph 1)) ≤ … - (2 * (↑n + 100) + 1) ^ 3 * y (n + 100)
  linarith [(tor_link (L := L) side).1, (tor_link (L := L) (ph 1)).2]
omit [Hyp] in
theorem final (h : Facts) {s b} (e : side = s ∧ betaD = b) {x : ℝ} (k : (b : ℝ) / 100000000000000 = x ∧ x ≤ 2) : if s = 1 then Lower x else Upper x := by
  have : Hyp := ⟨h⟩; obtain ⟨rfl, rfl⟩ := e; obtain ⟨rfl : beta = x, k⟩ := k; have n := mt prim not_prim
  --> k : beta ≤ 2;  n : ¬(side = 1 ↔ Problem.Ordered beta)  ⊢ if side = 1 then Lower beta else Upper beta
  split_ifs with s <;> simp [s] at n
  --> s : side = 1;  n : ¬Problem.Ordered beta  ⊢ Lower beta
  · exact le_csInf (by simp) (Set.forall_mem_insert.2 ⟨k, fun x o => le_of_not_ge fun l => n (ordered_mono o.1 l o.2)⟩)
  --> s : ¬side = 1;  n : Problem.Ordered beta  ⊢ Upper beta
  exact csInf_le (.insert _ ⟨0, fun _ => And.left⟩) (.inr ⟨beta0, n⟩)

end P
end
end
theorem main : Facts → Lower (1.20033072203000) := fun h => P.final h h.1 (x := 1.20033072203000) (by norm_num)
```

## Numerical facts for the upper bound

The proof assumes some finite numerical facts, as the proposition `Facts`, with their definitions in the namespace `Numerics`. They were checked in ball arithmetic by a generated program, which isn't shown.

Some assertions are random. `Passes d` says that those hold for a draw `d` of independent uniform numbers, whose law is `Chance.law`. Of them, `Facts` says only that they hold with probability above 10⁻⁹.

## Proof for the upper bound

What is the same as in the lower bound's proof, or nearly so, is left out.

```lean
-- Left out here: 1396 repetitive declarations (Hyp, f_side, f_nb, …, final).
theorem main : Facts → Upper (1.20033072274000) := fun h => P.final h h.1 (x := 1.20033072274000) (by norm_num)
```
